# Two isomers of CH₂BeN: bounds proved in Lean

## Problem

I want rigorous lower and upper bounds on the ground-state energy of CH₂BeN at a geometry A minus that at a geometry B, in hartree. A is the radical CH₂BeN (SMILES [Be]=[C]N). B is the radical CH₂BeN (SMILES [BeH][N]=[CH]). The Hamiltonian is the nonrelativistic Coulomb one, with fixed point nuclei, and each energy includes their repulsion. The Lean file below gives their positions in bohr. Each energy is the infimum over states of every spin.

## Result

The exact value is between -2.04454 and 2.08219.

## The claim in Lean 4

```lean
import Mathlib

open MeasureTheory

abbrev Space := EuclideanSpace ℝ (Fin 3)

/-- `N` quantum particles: their masses, their potential energy, and a condition on their wave function. -/
structure Particles (N : ℕ) where
  mass : Fin N → ℝ
  potential : (Fin N → Space) → ℝ
  Allowed : ((Fin N → Space) → ℝ) → Prop

def Particles.IsState {N : ℕ} (S : Particles N) (ψ : (Fin N → Space) → ℝ) : Prop :=
  ContDiff ℝ (⊤ : ℕ∞) ψ ∧ HasCompactSupport ψ ∧ S.Allowed ψ ∧ ∫ x, ψ x ^ 2 = 1

noncomputable def kinetic {N : ℕ} (mass : Fin N → ℝ) (ψ : (Fin N → Space) → ℝ)
    (x : Fin N → Space) : ℝ :=
  ∑ i, ∑ k, fderiv ℝ ψ x (Pi.single i (EuclideanSpace.single k 1)) ^ 2 / (2 * mass i)

noncomputable def Particles.energy {N : ℕ} (S : Particles N) (ψ : (Fin N → Space) → ℝ) : ℝ :=
  ∫ x, (kinetic S.mass ψ x + S.potential x * ψ x ^ 2)

noncomputable def Particles.groundEnergy {N : ℕ} (S : Particles N) : ℝ :=
  sInf (S.energy '' {ψ | S.IsState ψ})

/-- The Pauli principle for electrons, of which the first `up` have spin up and the rest spin down. -/
def Pauli {N : ℕ} (up : ℕ) (ψ : (Fin N → Space) → ℝ) : Prop :=
  ∀ i j : Fin N, i ≠ j → (i.val < up ↔ j.val < up) → ∀ x, ψ (x ∘ Equiv.swap i j) = -ψ x

/-- The Coulomb energy of electrons at `x`, among nuclei given as (charge, position). -/
noncomputable def coulomb {N : ℕ} (nuclei : List (ℝ × Space)) (x : Fin N → Space) : ℝ :=
  ∑ i, ((∑ j ∈ Finset.Iio i, 1 / ‖x i - x j‖) - (nuclei.map fun n => n.1 / ‖x i - n.2‖).sum)

/-- The Coulomb repulsion of the nuclei, with each pair counted once. -/
noncomputable def nuclearRepulsion : List (ℝ × Space) → ℝ
  | [] => 0
  | n :: rest => (rest.map fun m => n.1 * m.1 / ‖n.2 - m.2‖).sum + nuclearRepulsion rest

/-- `N` electrons, `up` of them with spin up, among fixed nuclei. -/
noncomputable def molecule (N up : ℕ) (nuclei : List (ℝ × Space)) : Particles N where
  mass _ := 1
  potential x := coulomb nuclei x + nuclearRepulsion nuclei
  Allowed := Pauli up

/-- The same particles, with a further condition on their wave function. -/
def Particles.restrict {N : ℕ} (S : Particles N) (P : ((Fin N → Space) → ℝ) → Prop) : Particles N :=
  { S with Allowed := fun ψ => S.Allowed ψ ∧ P ψ }

/-- The same particles, with `V` added to their potential energy. -/
def Particles.perturb {N : ℕ} (S : Particles N) (V : (Fin N → Space) → ℝ) : Particles N :=
  { S with potential := fun x => S.potential x + V x }

/-- The energy levels, by the min-max principle. They are counted from 0, with multiplicity. -/
noncomputable def Particles.level {N : ℕ} (S : Particles N) (k : ℕ) : ℝ :=
  sInf {E | ∃ ψ : Fin (k + 1) → (Fin N → Space) → ℝ, ∀ c : Fin (k + 1) → ℝ, ∑ a, c a ^ 2 = 1 →
    S.IsState (∑ a, c a • ψ a) ∧ S.energy (∑ a, c a • ψ a) ≤ E}

noncomputable def mean {N : ℕ} (f ψ : (Fin N → Space) → ℝ) : ℝ :=
  ∫ x, f x * ψ x ^ 2

/-- The value of `A` in the ground state, or its least value if there are several: the lower limit of
`A ψ` as the energy of `ψ` tends to the lowest. -/
noncomputable def Particles.groundValue {N : ℕ} (S : Particles N) (A : ((Fin N → Space) → ℝ) → ℝ) : ℝ :=
  sSup {a | ∃ ε > 0, ∀ ψ, S.IsState ψ → S.energy ψ ≤ S.groundEnergy + ε → a ≤ A ψ}

noncomputable def geometryA : List (ℝ × Space) :=
  [(4, !₂[-3.638, -0.015, 0]), (6, !₂[-0.621, 0.024, 0]), (7, !₂[1.789, -0.006, 0]),
   (1, !₂[2.896, 1.6, 0]), (1, !₂[2.855, -1.64, 0])]

noncomputable def geometryB : List (ℝ × Space) :=
  [(4, !₂[-2.889, 0.032, 0]), (7, !₂[-0.037, 0.042, 0]), (6, !₂[2.243, -0.28, 0]),
   (1, !₂[-5.385, 0.062, 0]), (1, !₂[3.741, 1.197, 0])]

noncomputable def quantity : ℝ :=
  (molecule 19 10 geometryA).groundEnergy
    - (molecule 19 10 geometryB).groundEnergy

def Claim (bound : ℝ) : Prop :=
  bound ≤ quantity
```

## Numerical facts

These assertions were checked in ball arithmetic. The proof assumes them, as the proposition `Facts` about exact real numbers, with their definitions in the namespace `Numerics`. A body of `...` stands for an array in the certificate.

```python
# Left out here: 94 repetitive lines, which define qm_gauss_derivative, qm_gauss_coefficient, qm_boys_down, qm_hermite_coulomb, qm_expansion, qm_product, qm_overlap, qm_slopes, qm_triple, qm_cell, qm_below_gaussian, qm_below_shell and more.

def hfk(t: Real, m: Real, s: Real, d: Real, n: Nat) -> Real:
    w = 1 / (m + t * s)
    u = t * m * w
    return w * sqrt(w) * exp(u * d) * u ** n

def bxE(t: Real, x: Real) -> Real:
    return sqrt(pi) / 2 * erf(sqrt(t) * x) / sqrt(t)

def bxH(t: Real, x: Real) -> Real:
    return x * bxE(t, x) + exp(-t * x ** 2) / (2 * t)

def bxA(n: Nat, t: Real, x: Real) -> Real:
    return bxE(t, x) if n == 0 else qm_gauss_derivative(n - 1, t, x) * exp(-t * x ** 2)

def ng_() -> Nat: ...
ng = ng_()
def nS_() -> Nat: ...
nS = nS_()
def nF_() -> Nat: ...
nF = nF_()
def tr(a: Nat) -> Nat:
    return a * (a + 1) // 2
def tri(a: Nat, b: Nat) -> Nat:
    return tr(max(a, b)) + min(a, b)
@table(20200)
def pp(i: Nat) -> Nat:
    return 0 if i == 0 else pp(i - 1) + 1 if tr(pp(i - 1) + 1) <= i else pp(i - 1)
@table(20200)
def pq(i: Nat) -> Nat:
    return i - tr(pp(i))
def ival(a: Nat, o: Nat) -> Real:
    return real(a % (2 * o)) - real(o)
def ipr(a: Nat, b: Nat, o: Nat, p: Nat) -> Nat:
    return a % (2 * o) * (b % (2 * p)) + 2 * o * p - (p * (a % (2 * o)) + o * (b % (2 * p)))
def isub(a: Nat, b: Nat) -> Real:
    return real(a - b) if b <= a else -real(b - a)
def bis(x: Real, lo: Nat, w: Nat, k: Nat) -> Nat:
    return lo if k == 0 else bis(x, lo, w // 2, k - 1) if x < real(lo + w) else bis(x, lo + w, w // 2, k - 1)
def flo(x: Real) -> Nat:
    return 0 if x < 1 else bis(x, 0, 2048, 12) if x < 4096 else bis(x, 0, 2097152, 22) if x < 4194304 else bis(x, 0, 536870912, 30) if x < 1073741824 else bis(x, 0, 137438953472, 38) if x < 274877906944 else bis(x, 0, 70368744177664, 47)
def rnd(x: Real, o: Nat) -> Nat:
    return o + flo(x + 0.5) if -0.25 < x else o - flo(0.5 - x)
def ipr_140737488355328_256(a: Nat, b: Nat) -> Nat:
    return a % (2 * 140737488355328) * (b % (2 * 256)) + 2 * 140737488355328 * 256 - (256 * (a % (2 * 140737488355328)) + 140737488355328 * (b % (2 * 256)))
def ipr_140737488355328_512(a: Nat, b: Nat) -> Nat:
    return a % (2 * 140737488355328) * (b % (2 * 512)) + 2 * 140737488355328 * 512 - (512 * (a % (2 * 140737488355328)) + 140737488355328 * (b % (2 * 512)))
def ipr_33554432_33554432(a: Nat, b: Nat) -> Nat:
    return a % (2 * 33554432) * (b % (2 * 33554432)) + 2 * 33554432 * 33554432 - (33554432 * (a % (2 * 33554432)) + 33554432 * (b % (2 * 33554432)))
def ipr_16384_16384(a: Nat, b: Nat) -> Nat:
    return a % (2 * 16384) * (b % (2 * 16384)) + 2 * 16384 * 16384 - (16384 * (a % (2 * 16384)) + 16384 * (b % (2 * 16384)))
def ipr_268435456_268435456(a: Nat, b: Nat) -> Nat:
    return a % (2 * 268435456) * (b % (2 * 268435456)) + 2 * 268435456 * 268435456 - (268435456 * (a % (2 * 268435456)) + 268435456 * (b % (2 * 268435456)))
def ZA(g: Nat,  A: Nat) -> Real:
    return (real(4) if A == 0 else real(6) if A == 1 else real(7) if A == 2 else real(1) if A == 3 else real(1)) if g == 0 else (real(4) if A == 0 else real(7) if A == 1 else real(6) if A == 2 else real(1) if A == 3 else real(1))
@table(ng,  5, 3)
def XA(g: Nat,  A: Nat, d: Nat) -> Real:
    return ((real(-3.638) if d == 0 else real(-0.015) if d == 1 else real(0)) if A == 0 else (real(-0.621) if d == 0 else real(0.024) if d == 1 else real(0)) if A == 1 else (real(1.789) if d == 0 else real(-0.006) if d == 1 else real(0)) if A == 2 else (real(2.896) if d == 0 else real(1.6) if d == 1 else real(0)) if A == 3 else (real(2.855) if d == 0 else real(-1.64) if d == 1 else real(0))) if g == 0 else ((real(-2.889) if d == 0 else real(0.032) if d == 1 else real(0)) if A == 0 else (real(-0.037) if d == 0 else real(0.042) if d == 1 else real(0)) if A == 1 else (real(2.243) if d == 0 else real(-0.28) if d == 1 else real(0)) if A == 2 else (real(-5.385) if d == 0 else real(0.062) if d == 1 else real(0)) if A == 3 else (real(3.741) if d == 0 else real(1.197) if d == 1 else real(0)))
def enuc(g: Nat) -> Real:
    return sum(ZA(g, a) * ZA(g, b) / sqrt(sum((XA(g, a, k) - XA(g, b, k)) ** 2 for k in range(3))) for a in range(5) for b in range(a))
def hloc(g: Nat, i: Nat, j: Nat, k: Nat) -> Nat: ...
def sat(g: Nat, i: Nat) -> Nat: ...
def fs_d(g: Nat, i: Nat) -> Nat: ...
def fl_d(g: Nat, i: Nat, j: Nat) -> Nat: ...
def sl(g: Nat, i: Nat) -> Real: ...
def so(g: Nat, i: Nat, j: Nat) -> Real: ...
def fn_d(g: Nat, i: Nat) -> Real: ...
@table(ng,  nS)
def sa(g: Nat,  s: Nat) -> Real:
    return exp(sl(g, s))
@table(ng,  nS)
def sb(g: Nat,  s: Nat) -> Real:
    return real(0) if s == 0 else sa(g, s)
@table(ng,  nS, 3)
def sx(g: Nat,  s: Nat, d: Nat) -> Real:
    return XA(g, sat(g, s), d) + so(g, s, d)
@table(ng,  nF)
def fsh(g: Nat,  f: Nat) -> Nat:
    return 0 if f == 0 else fs_d(g, f) + 1
@table(ng,  nF, 3)
def fl(g: Nat,  f: Nat, d: Nat) -> Nat:
    return 0 if f == 0 else fl_d(g, f, d)
@table(ng,  nF)
def fnr(g: Nat,  f: Nat) -> Real:
    return real(1) if f == 0 else fn_d(g, f)
def px(g: Nat,  s: Nat, r: Nat, d: Nat) -> Real:
    return (sa(g, s) * sx(g, s, d) + sb(g, r) * sx(g, r, d)) / (sa(g, s) + sb(g, r))
@table(ng,  nS)
def spl(g: Nat,  s: Nat) -> Nat:
    return 1 if sx(g, s, 2) == 0 else 0
def ist(g: Nat,  f: Nat, k: Nat) -> Nat:
    return 2 if spl(g, fsh(g, f)) == 1 and spl(g, fsh(g, k)) == 1 else 1
def inz(g: Nat,  f: Nat, k: Nat) -> Nat:
    return (fl(g, f, 2) + fl(g, k, 2)) // ist(g, f, k) + 1
def iln(g: Nat,  f: Nat, k: Nat) -> Nat:
    return (fl(g, f, 0) + fl(g, k, 0) + 1) * (fl(g, f, 1) + fl(g, k, 1) + 1) * inz(g, f, k)
def ih0(g: Nat,  f: Nat, k: Nat, e: Nat, d: Nat) -> Nat:
    return e // inz(g, f, k) // (fl(g, f, 1) + fl(g, k, 1) + 1) if d == 0 else e // inz(g, f, k) % (fl(g, f, 1) + fl(g, k, 1) + 1) if d == 1 else ist(g, f, k) * (e % inz(g, f, k)) + (fl(g, f, 2) + fl(g, k, 2)) % ist(g, f, k)
def ih(g: Nat,  f: Nat, k: Nat, c: Nat, e: Nat, d: Nat) -> Nat:
    return ih0(g, f, k, e, d) + (2 if c == d + 1 else 0)
def ic1(g: Nat,  f: Nat, k: Nat, e: Nat, d: Nat) -> Real:
    return qm_product(sa(g, fsh(g, f)), sx(g, fsh(g, f), d), fl(g, f, d), sb(g, fsh(g, k)), sx(g, fsh(g, k), d), fl(g, k, d), ih0(g, f, k, e, d))
def ico(g: Nat,  f: Nat, k: Nat, e: Nat) -> Real:
    return fnr(g, f) * fnr(g, k) * (ic1(g, f, k, e, 0) * ic1(g, f, k, e, 1) * ic1(g, f, k, e, 2))
assert all(0 < nS for g in range(ng)) # core

def mu_() -> Nat: ...
mu = mu_()
def mue_() -> Nat: ...
mue = mue_()
def fW_() -> Nat: ...
fW = fW_()
n10 = 10
s2_ = 2
nco = tr(20)
mq = tr(mu)
def oi(g: Nat, i: Nat) -> Nat: ...
def CU(g: Nat, i: Nat, j: Nat) -> Real: ...
def upper(g: Nat) -> Real: ...
def tI(g: Nat, c: Nat, a: Nat, b: Nat) -> Nat: ...
@table(ng,  mu)
def pu(g: Nat,  a: Nat) -> Nat:
    return fl(g, fW + a + 1, 2)
@table(ng,  10)
def po(g: Nat,  i: Nat) -> Nat:
    return pu(g, oi(g, i))
def pQ(g: Nat,  i: Nat) -> Nat:
    return pu(g, pp(i)) + pu(g, pq(i))
@table(ng,  nco)
def pco(g: Nat,  c: Nat) -> Nat:
    return po(g, pp(c) // 2) + po(g, pq(c) // 2)
assert all(all(spl(g, fsh(g, fW + a + 1)) == 1 for a in range(mu)) for g in range(ng)) # uplanar
assert all(oi(g, i) < mu and (oi(g, i) != oi(g, j) or i == j) for g in range(ng) for i in range(10) for j in range(10)) # oi
def DU_ns_() -> Nat: ...
DU_ns = DU_ns_()
def DU_nh_() -> Nat: ...
DU_nh = DU_nh_()
def DU_nr_() -> Nat: ...
DU_nr = DU_nr_()
def DU_w_() -> Nat: ...
DU_w = DU_w_()
def DU_mr_() -> Nat: ...
DU_mr = DU_mr_()
def DU_mw_() -> Nat: ...
DU_mw = DU_mw_()
def DU_s1(g: Nat, i: Nat) -> Nat: ...
def DU_s2(g: Nat, i: Nat) -> Nat: ...
def DU_L(g: Nat, i: Nat) -> Nat: ...
def DU_lo(g: Nat, i: Nat) -> Nat: ...
def DU_r0(g: Nat, i: Nat) -> Nat: ...
def DU_rs(g: Nat, i: Nat) -> Nat: ...
def DU_hs(g: Nat, i: Nat) -> Nat: ...
def DU_c0(g: Nat, i: Nat) -> Nat: ...
def DU_row(g: Nat, i: Nat) -> Nat: ...
def DU_off(g: Nat, i: Nat) -> Nat: ...
def DU_ra(g: Nat, i: Nat) -> Nat: ...
def DU_rb(g: Nat, i: Nat) -> Nat: ...
def DU_ht(g: Nat, i: Nat, j: Nat) -> Nat: ...
def DU_hb(g: Nat, i: Nat, j: Nat) -> Nat: ...
@table(ng,  DU_ns)
def DU_p(g: Nat,  s: Nat) -> Real:
    return sa(g, DU_s1(g, s)) + sb(g, DU_s2(g, s))
@table(ng,  DU_ns, 3)
def DU_x(g: Nat,  s: Nat, d: Nat) -> Real:
    return px(g, DU_s1(g, s), DU_s2(g, s), d)
@table(ng,  DU_ns)
def DU_pl(g: Nat,  s: Nat) -> Nat:
    return 1 if DU_x(g, s, 2) == 0 else 0
def US_Ff(g: Nat,  s: Nat, r: Nat, n: Nat) -> Real:
    return hf0(DU_p(g, s), DU_p(g, r), (DU_x(g, s, 0) - DU_x(g, r, 0)) ** 2 + (DU_x(g, s, 1) - DU_x(g, r, 1)) ** 2 + (DU_x(g, s, 2) - DU_x(g, r, 2)) ** 2, n)
@table(ng,  DU_nr, DU_w + 1)
def US_Ft(g: Nat,  w: Nat, c: Nat) -> Real:
    s = DU_rs(g, w)
    k = w - DU_r0(g, s)
    r = DU_lo(g, s) + c
    return US_Ff(g, s, r, k) if r <= s else real(0) if k == 0 else US_Ff(g, r - 1, s, DU_L(g, r - 1) + k)
def US_F(g: Nat,  s: Nat, r: Nat, n: Nat) -> Real:
    k = n - DU_L(g, s)
    return US_Ft(g, DU_r0(g, s) + n, r - DU_lo(g, s)) if k == 0 and r <= s and DU_lo(g, s) <= r and DU_rs(g, DU_r0(g, s) + n) == s else US_Ft(g, DU_r0(g, r) + k, s + 1 - DU_lo(g, r)) if k != 0 and r <= s and DU_lo(g, r) <= s and DU_rs(g, DU_r0(g, r) + k) == r else US_Ff(g, s, r, n)
def US_rx(g: Nat,  s: Nat, r: Nat, t: Nat, x: Real, n: Nat) -> Real:
    return (US_F(g, s, r, n) if t == 0 else x * US_F(g, s, r, n + 1) if t == 1 else x * x * US_F(g, s, r, n + 2) + US_F(g, s, r, n + 1) if t == 2 else sum(hcf(t, i) * x ** (t - 2 * i) * US_F(g, s, r, n + (t - i)) for i in range(t // 2 + 1)))
def US_ry(g: Nat,  s: Nat, r: Nat, t: Nat, u: Nat, x: Real, y: Real, n: Nat) -> Real:
    return (US_rx(g, s, r, t, x, n) if u == 0 else y * US_rx(g, s, r, t, x, n + 1) if u == 1 else y * y * US_rx(g, s, r, t, x, n + 2) + US_rx(g, s, r, t, x, n + 1) if u == 2 else sum(hcf(u, i) * y ** (u - 2 * i) * US_rx(g, s, r, t, x, n + (u - i)) for i in range(u // 2 + 1)))
def US_rz(g: Nat,  s: Nat, r: Nat, t: Nat, u: Nat, v: Nat, x: Real, y: Real, z: Real, n: Nat) -> Real:
    return (US_ry(g, s, r, t, u, x, y, n) if v == 0 else z * US_ry(g, s, r, t, u, x, y, n + 1) if v == 1 else z * z * US_ry(g, s, r, t, u, x, y, n + 2) + US_ry(g, s, r, t, u, x, y, n + 1) if v == 2 else sum(hcf(v, i) * z ** (v - 2 * i) * US_ry(g, s, r, t, u, x, y, n + (v - i)) for i in range(v // 2 + 1)))
def US_Rp(g: Nat,  s: Nat, r: Nat, t: Nat, u: Nat, v: Nat) -> Real:
    return (US_ry(g, s, r, t, u, (DU_x(g, s, 0) - DU_x(g, r, 0)), (DU_x(g, s, 1) - DU_x(g, r, 1)), 0) if v == 0 else hcf(v, v // 2) * US_ry(g, s, r, t, u, (DU_x(g, s, 0) - DU_x(g, r, 0)), (DU_x(g, s, 1) - DU_x(g, r, 1)), 0 + (v - v // 2)) if v % 2 == 0 else real(0)) if DU_pl(g, s) == 1 and DU_pl(g, r) == 1 else US_rz(g, s, r, t, u, v, (DU_x(g, s, 0) - DU_x(g, r, 0)), (DU_x(g, s, 1) - DU_x(g, r, 1)), (DU_x(g, s, 2) - DU_x(g, r, 2)), 0)
def US_Rc(g: Nat,  h: Nat, k: Nat) -> Real:
    return US_Rp(g, DU_hs(g, h), DU_hs(g, k), DU_ht(g, h, 0) + DU_ht(g, k, 0), DU_ht(g, h, 1) + DU_ht(g, k, 1), DU_ht(g, h, 2) + DU_ht(g, k, 2)) if (DU_ht(g, k, 0) + DU_ht(g, k, 1) + DU_ht(g, k, 2)) % 2 == 0 else -US_Rp(g, DU_hs(g, h), DU_hs(g, k), DU_ht(g, h, 0) + DU_ht(g, k, 0), DU_ht(g, h, 1) + DU_ht(g, k, 1), DU_ht(g, h, 2) + DU_ht(g, k, 2))
def US_R(g: Nat,  h: Nat, k: Nat) -> Real:
    return US_Rc(g, h, k) if DU_hs(g, k) <= DU_hs(g, h) else US_Rc(g, k, h)
def sW_sh(g: Nat, i: Nat, j: Nat) -> Nat: ...
@table(ng,  mu, 4)
def sW_ln(g: Nat,  f: Nat, d: Nat) -> Nat:
    return iln(g, fW + f + 1, 0)
@table(ng,  mu, 4, 8)
def sW_co(g: Nat,  f: Nat, d: Nat, e: Nat) -> Real:
    return ico(g, fW + f + 1, 0, e) if e < sW_ln(g, f, d) else real(0)
@table(ng,  mu, 4, 8)
def sW_ix(g: Nat,  f: Nat, d: Nat, e: Nat) -> Nat:
    return DU_hb(g, sW_sh(g, f, d), ih(g, fW + f + 1, 0, d, e, 2) % 2) + hloc(g, ih(g, fW + f + 1, 0, d, e, 0), ih(g, fW + f + 1, 0, d, e, 1), ih(g, fW + f + 1, 0, d, e, 2)) if e < sW_ln(g, f, d) else 0
assert all(DU_s1(g, DU_hs(g, sW_ix(g, f, d, e))) == fsh(g, fW + f + 1) and DU_s2(g, DU_hs(g, sW_ix(g, f, d, e))) == fsh(g, 0) and DU_ht(g, sW_ix(g, f, d, e), 0) == ih(g, fW + f + 1, 0, d, e, 0) and DU_ht(g, sW_ix(g, f, d, e), 1) == ih(g, fW + f + 1, 0, d, e, 1) and DU_ht(g, sW_ix(g, f, d, e), 2) == ih(g, fW + f + 1, 0, d, e, 2) for g in range(ng) for f in range(mu) for d in range(4) for e in range(sW_ln(g, f,d))) # sW
def pu1(g: Nat,  i: Nat) -> Nat:
    return pp(i) if fsh(g, fW + pq(i) + 1) <= fsh(g, fW + pp(i) + 1) else pq(i)
def pu2(g: Nat,  i: Nat) -> Nat:
    return pq(i) if fsh(g, fW + pq(i) + 1) <= fsh(g, fW + pp(i) + 1) else pp(i)
def nW_sh(g: Nat, i: Nat) -> Nat: ...
@table(ng,  mq)
def nW_ln(g: Nat,  i: Nat) -> Nat:
    return iln(g, fW + pu1(g, i) + 1, fW + pu2(g, i) + 1)
@table(ng,  mq, 32)
def nW_co(g: Nat,  i: Nat, e: Nat) -> Real:
    return ico(g, fW + pu1(g, i) + 1, fW + pu2(g, i) + 1, e) if e < nW_ln(g, i) else real(0)
@table(ng,  mq, 32)
def nW_ix(g: Nat,  i: Nat, e: Nat) -> Nat:
    return DU_hb(g, nW_sh(g, i), ih(g, fW + pu1(g, i) + 1, fW + pu2(g, i) + 1, 0, e, 2) % 2) + hloc(g, ih(g, fW + pu1(g, i) + 1, fW + pu2(g, i) + 1, 0, e, 0), ih(g, fW + pu1(g, i) + 1, fW + pu2(g, i) + 1, 0, e, 1), ih(g, fW + pu1(g, i) + 1, fW + pu2(g, i) + 1, 0, e, 2)) if e < nW_ln(g, i) else 0
assert all(DU_s1(g, DU_hs(g, nW_ix(g, i, e))) == fsh(g, fW + pu1(g, i) + 1) and DU_s2(g, DU_hs(g, nW_ix(g, i, e))) == fsh(g, fW + pu2(g, i) + 1) and DU_ht(g, nW_ix(g, i, e), 0) == ih(g, fW + pu1(g, i) + 1, fW + pu2(g, i) + 1, 0, e, 0) and DU_ht(g, nW_ix(g, i, e), 1) == ih(g, fW + pu1(g, i) + 1, fW + pu2(g, i) + 1, 0, e, 1) and DU_ht(g, nW_ix(g, i, e), 2) == ih(g, fW + pu1(g, i) + 1, fW + pu2(g, i) + 1, 0, e, 2) for g in range(ng) for i in range(mq) for e in range(nW_ln(g, i))) # nW
def c_mu(g: Nat,  p: Nat) -> Nat:
    return mue if p == 0 else mu - mue
def l_mu(g: Nat,  p: Nat, k: Nat) -> Nat:
    return k + p * mue
def r_mu(g: Nat,  j: Nat) -> Nat:
    return j if j < mue else j - mue
assert all(all(l_mu(g, p,k) < mu and pu(g, l_mu(g, p,k)) % 2 == p and r_mu(g, l_mu(g, p,k)) == k for p in range(2) for k in range(c_mu(g, p))) and all(r_mu(g, j) < c_mu(g, pu(g, j) % 2) and l_mu(g, pu(g, j) % 2, r_mu(g, j)) == j for j in range(mu)) for g in range(ng)) # l_mu
@table(ng,  2)
def c_n10(g: Nat,  p: Nat) -> Nat:
    return sum(1 if po(g, j) % 2 == p else 0 for j in range(n10))
@table(ng,  n10)
def r_n10(g: Nat,  j: Nat) -> Nat:
    return sum(1 if po(g, i) % 2 == po(g, j) % 2 else 0 for i in range(j))
@table(ng,  2, n10)
def l_n10(g: Nat,  p: Nat, k: Nat) -> Nat:
    return sum(j if po(g, j) % 2 == p and r_n10(g, j) == k else 0 for j in range(n10))
assert all(all(l_n10(g, p,k) < n10 and po(g, l_n10(g, p,k)) % 2 == p and r_n10(g, l_n10(g, p,k)) == k for p in range(2) for k in range(c_n10(g, p))) and all(r_n10(g, j) < c_n10(g, po(g, j) % 2) and l_n10(g, po(g, j) % 2, r_n10(g, j)) == j for j in range(n10)) for g in range(ng)) # l_n10
@table(ng,  2)
def c_nco(g: Nat,  p: Nat) -> Nat:
    return sum(1 if pco(g, j) % 2 == p else 0 for j in range(nco))
@table(ng,  nco)
def r_nco(g: Nat,  j: Nat) -> Nat:
    return sum(1 if pco(g, i) % 2 == pco(g, j) % 2 else 0 for i in range(j))
@table(ng,  2, nco)
def l_nco(g: Nat,  p: Nat, k: Nat) -> Nat:
    return sum(j if pco(g, j) % 2 == p and r_nco(g, j) == k else 0 for j in range(nco))
assert all(all(l_nco(g, p,k) < nco and pco(g, l_nco(g, p,k)) % 2 == p and r_nco(g, l_nco(g, p,k)) == k for p in range(2) for k in range(c_nco(g, p))) and all(r_nco(g, j) < c_nco(g, pco(g, j) % 2) and l_nco(g, pco(g, j) % 2, r_nco(g, j)) == j for j in range(nco)) for g in range(ng)) # l_nco
@table(ng,  DU_nh, mu)
def hSu(g: Nat,  h: Nat, f: Nat) -> Real:
    return sum(sW_co(g, f, 0, e) * US_R(g, h, sW_ix(g, f, 0, e)) for e in range(sW_ln(g, f, 0)))
@table(ng,  mu, mu)
def Su(g: Nat,  a: Nat, b: Nat) -> Real:
    return sum(sW_co(g, a, 0, e) * hSu(g, sW_ix(g, a, 0, e), b) for e in range(sW_ln(g, a, 0)))
@table(ng,  DU_nh)
def hVu(g: Nat,  h: Nat) -> Real:
    s = DU_hs(g, h)
    return sum(ZA(g, A) * (2 * pi / DU_p(g, s) * qm_hermite_coulomb(DU_p(g, s), DU_ht(g, h, 0), DU_ht(g, h, 1), DU_ht(g, h, 2), DU_x(g, s, 0) - XA(g, A, 0), DU_x(g, s, 1) - XA(g, A, 1), DU_x(g, s, 2) - XA(g, A, 2))) for A in range(5))
@table(ng,  mu, mu)
def hu(g: Nat,  a: Nat, b: Nat) -> Real:
    return -(1 / 2 * sum(sum(sW_co(g, a, d + 1, e) * hSu(g, sW_ix(g, a, d + 1, e), b) for e in range(sW_ln(g, a, d + 1))) for d in range(3))) - sum(nW_co(g, tri(a, b), e) * hVu(g, nW_ix(g, tri(a, b), e)) for e in range(nW_ln(g, tri(a, b))))
@table(ng,  mu, mu)
def SC(g: Nat,  i: Nat, p: Nat) -> Real:
    return sum(Su(g, p, q) * CU(g, i, q) for q in range(mu))
@table(ng,  mu, mu)
def GW0(g: Nat,  i: Nat, j: Nat) -> Real:
    return sum(CU(g, j, p) * SC(g, i, p) for p in range(mu))
@table(ng,  mu, mu)
def GWu(g: Nat,  i: Nat, j: Nat) -> Real:
    return GW0(g, i, j) - sum(GWu(g, k, j) * GWu(g, k, i) / GWu(g, k, k) for k in range(i))
@table(ng,  mu, mu)
def GU(g: Nat,  i: Nat, p: Nat) -> Real:
    return (CU(g, i, p) - sum(GWu(g, k, i) / sqrt(GWu(g, k, k)) * GU(g, k, p) for k in range(i))) / sqrt(GWu(g, i, i))
assert all(0 < GWu(g, i, i) for g in range(ng) for i in range(mu)) # GW
assert all((pu(g, p) + pu(g, i)) % 2 == 0 or GU(g, i, p) == 0 for g in range(ng) for i in range(mu) for p in range(mu)) # GU
@table(ng,  mu, mu)
def Cu(g: Nat,  x: Nat, a: Nat) -> Real:
    return (GU(g, x, a)) if (pu(g, a) + pu(g, x)) % 2 == 0 else real(0)
@table(ng,  mu, mu)
def hm1(g: Nat,  x: Nat, b: Nat) -> Real:
    return sum(Cu(g, x, a) * hu(g, a, b) for a in range(mu))
@table(ng,  mu, mu)
def hm(g: Nat,  x: Nat, y: Nat) -> Real:
    return (sum(hm1(g, x, b) * Cu(g, y, b) for b in range(mu))) if (pu(g, x) + pu(g, y)) % 2 == 0 else real(0)
assert all((pu(g, x) + pu(g, y)) % 2 == 0 or sum(hm1(g, x, b) * Cu(g, y, b) for b in range(mu)) == 0 for g in range(ng) for x in range(mu) for y in range(mu)) # hm
@table(ng,  s2_, s2_, n10, n10, mu, mu)
def tn_n(g: Nat,  s: Nat, t: Nat, i: Nat, j: Nat, x: Nat, y: Nat) -> Nat:
    return (tI(g, tri(2 * i + s, 2 * j + t), x, y) if 2 * j + t <= 2 * i + s else tI(g, tri(2 * i + s, 2 * j + t), y, x)) if (po(g, i) + po(g, j) + pu(g, x) + pu(g, y)) % 2 == 0 else 16384
def tn(g: Nat,  s: Nat, t: Nat, i: Nat, j: Nat, x: Nat, y: Nat) -> Real:
    return ival(tn_n(g, s,t,i,j,x,y), 16384)
@table(ng,  s2_, n10)
def wo(g: Nat,  s: Nat, i: Nat) -> Real:
    return real(1) if 2 * i + s < 19 else real(0)
@table(ng,  s2_, s2_)
def ws(g: Nat,  s: Nat, t: Nat) -> Real:
    return 1 / 4 if s == t else 1 / 2
@table(ng,  mq)
def wq2(g: Nat,  P: Nat) -> Real:
    return 1 / 2 if pp(P) == pq(P) else real(1)
@table(ng,  s2_, n10, n10, mu, mu)
def tm_n(g: Nat,  s: Nat, i: Nat, j: Nat, x: Nat, y: Nat) -> Nat:
    return (tn_n(g, s, 1 - s, i, j, y, x)) if (po(g, i) + po(g, j) + pu(g, x) + pu(g, y)) % 2 == 0 else 16384
def tm(g: Nat,  s: Nat, i: Nat, j: Nat, x: Nat, y: Nat) -> Real:
    return ival(tm_n(g, s,i,j,x,y), 16384)
assert all(tn(g, s, t, i, j, x, y) == tn(g, t, s, j, i, y, x) and (s != t or tn(g, s, t, i, j, x, y) == -tn(g, s, t, i, j, y, x)) and (tn(g, s, t, i, j, x, y) == 0 or 2 * i + s < 19 and all(19 <= 2 * k + s or x != oi(g, k) for k in range(10))) for g in range(ng) for i in range(10) for j in range(10) for s in range(2) for t in range(2) for x in range(mu) for y in range(mu)) # tn
@table(ng,  nco)
def wcs(g: Nat,  c: Nat) -> Real:
    return sqrt(2 * wq2(g, c) * ws(g, pp(c) % 2, pq(c) % 2)) / 16384
def tc(g: Nat,  cc: Nat, x: Nat, y: Nat) -> Real:
    return (tn(g, pp(cc) % 2, pq(cc) % 2, pp(cc) // 2, pq(cc) // 2, x, y) * wcs(g, cc)) if (pco(g, cc) + pu(g, x) + pu(g, y)) % 2 == 0 else real(0)
def cPhi(p: Real, q: Real, d: Real, n: Nat) -> Real:
    return 2 * pi ** 2 * sqrt(pi / (p + q)) / (p * q) * ((-2 * (p * q / (p + q))) ** n * boys(n, p * q / (p + q) * d))
assert all((pQ(g, i) + DU_ht(g, nW_ix(g, i, e), 2)) % 2 == 0 for g in range(ng) for i in range(mq) for e in range(nW_ln(g, i))) # upar
def upfun(g: Nat) -> Real:
    def UC_Ff(s: Nat, r: Nat, n: Nat) -> Real:
        return cPhi(DU_p(g, s), DU_p(g, r), (DU_x(g, s, 0) - DU_x(g, r, 0)) ** 2 + (DU_x(g, s, 1) - DU_x(g, r, 1)) ** 2 + (DU_x(g, s, 2) - DU_x(g, r, 2)) ** 2, n)
    @table(DU_nr, DU_w + 1)
    def UC_Ft(w: Nat, c: Nat) -> Real:
        s = DU_rs(g, w)
        k = w - DU_r0(g, s)
        r = DU_lo(g, s) + c
        return UC_Ff(s, r, k) if r <= s else real(0) if k == 0 else UC_Ff(r - 1, s, DU_L(g, r - 1) + k)
    def UC_F(s: Nat, r: Nat, n: Nat) -> Real:
        k = n - DU_L(g, s)
        return UC_Ft(DU_r0(g, s) + n, r - DU_lo(g, s)) if k == 0 and r <= s and DU_lo(g, s) <= r and DU_rs(g, DU_r0(g, s) + n) == s else UC_Ft(DU_r0(g, r) + k, s + 1 - DU_lo(g, r)) if k != 0 and r <= s and DU_lo(g, r) <= s and DU_rs(g, DU_r0(g, r) + k) == r else UC_Ff(s, r, n)
    def UC_rx(s: Nat, r: Nat, t: Nat, x: Real, n: Nat) -> Real:
        return (UC_F(s, r, n) if t == 0 else x * UC_F(s, r, n + 1) if t == 1 else x * x * UC_F(s, r, n + 2) + UC_F(s, r, n + 1) if t == 2 else sum(hcf(t, i) * x ** (t - 2 * i) * UC_F(s, r, n + (t - i)) for i in range(t // 2 + 1)))
    def UC_ry(s: Nat, r: Nat, t: Nat, u: Nat, x: Real, y: Real, n: Nat) -> Real:
        return (UC_rx(s, r, t, x, n) if u == 0 else y * UC_rx(s, r, t, x, n + 1) if u == 1 else y * y * UC_rx(s, r, t, x, n + 2) + UC_rx(s, r, t, x, n + 1) if u == 2 else sum(hcf(u, i) * y ** (u - 2 * i) * UC_rx(s, r, t, x, n + (u - i)) for i in range(u // 2 + 1)))
    def UC_rz(s: Nat, r: Nat, t: Nat, u: Nat, v: Nat, x: Real, y: Real, z: Real, n: Nat) -> Real:
        return (UC_ry(s, r, t, u, x, y, n) if v == 0 else z * UC_ry(s, r, t, u, x, y, n + 1) if v == 1 else z * z * UC_ry(s, r, t, u, x, y, n + 2) + UC_ry(s, r, t, u, x, y, n + 1) if v == 2 else sum(hcf(v, i) * z ** (v - 2 * i) * UC_ry(s, r, t, u, x, y, n + (v - i)) for i in range(v // 2 + 1)))
    def UC_Rp(s: Nat, r: Nat, t: Nat, u: Nat, v: Nat) -> Real:
        return (UC_ry(s, r, t, u, (DU_x(g, s, 0) - DU_x(g, r, 0)), (DU_x(g, s, 1) - DU_x(g, r, 1)), 0) if v == 0 else hcf(v, v // 2) * UC_ry(s, r, t, u, (DU_x(g, s, 0) - DU_x(g, r, 0)), (DU_x(g, s, 1) - DU_x(g, r, 1)), 0 + (v - v // 2)) if v % 2 == 0 else real(0)) if DU_pl(g, s) == 1 and DU_pl(g, r) == 1 else UC_rz(s, r, t, u, v, (DU_x(g, s, 0) - DU_x(g, r, 0)), (DU_x(g, s, 1) - DU_x(g, r, 1)), (DU_x(g, s, 2) - DU_x(g, r, 2)), 0)
    def UC_Rc(h: Nat, k: Nat) -> Real:
        return UC_Rp(DU_hs(g, h), DU_hs(g, k), DU_ht(g, h, 0) + DU_ht(g, k, 0), DU_ht(g, h, 1) + DU_ht(g, k, 1), DU_ht(g, h, 2) + DU_ht(g, k, 2)) if (DU_ht(g, k, 0) + DU_ht(g, k, 1) + DU_ht(g, k, 2)) % 2 == 0 else -UC_Rp(DU_hs(g, h), DU_hs(g, k), DU_ht(g, h, 0) + DU_ht(g, k, 0), DU_ht(g, h, 1) + DU_ht(g, k, 1), DU_ht(g, h, 2) + DU_ht(g, k, 2))
    def UC_d1(w: Nat, c: Nat) -> Nat:
        return DU_ra(g, w) if DU_c0(g, DU_ra(g, w)) + c <= DU_ra(g, w) else DU_rb(g, w)
    @table(DU_mr, DU_mw)
    def UC_Rt(w: Nat, c: Nat) -> Real:
        h = UC_d1(w, c)
        k = c + DU_c0(g, h) - DU_off(g, h)
        return UC_Rc(h, k) if k <= h else real(0)
    def UC_Rm(h: Nat, k: Nat) -> Real:
        c = k + DU_off(g, h) - DU_c0(g, h)
        w = DU_row(g, h)
        return UC_Rt(w, c) if DU_c0(g, h) <= k and k <= h and UC_d1(w, c) == h else UC_Rc(h, k)
    def UC_R(h: Nat, k: Nat) -> Real:
        return UC_Rm(h, k) if k <= h else UC_Rm(k, h)
    @table(mq, DU_nh)
    def hCu(i: Nat, h: Nat) -> Real:
        return sum(nW_co(g, i, e) * UC_R(h, nW_ix(g, i, e)) for e in range(nW_ln(g, i))) if (pQ(g, i) + DU_ht(g, h, 2)) % 2 == 0 else real(0)
    @table(mq, mq)
    def El(i: Nat, j: Nat) -> Real:
        return sum(nW_co(g, j, e) * hCu(i, nW_ix(g, j, e)) for e in range(nW_ln(g, j))) if j <= i and (pQ(g, i) + pQ(g, j)) % 2 == 0 else real(0)
    @table(mq, mq)
    def Eu(P: Nat, Q: Nat) -> Real:
        return (El(P, Q) if Q <= P else El(Q, P)) if (pu(g, pp(P)) + pu(g, pq(P)) + pu(g, pp(Q)) + pu(g, pq(Q))) % 2 == 0 else real(0)
    @table(n10, mu)
    def Co(i: Nat, a: Nat) -> Real:
        return Cu(g, oi(g, i), a) if (po(g, i) + pu(g, a)) % 2 == 0 else real(0)
    @table(mq, n10, mu)
    def Qu(P: Nat, i: Nat, b: Nat) -> Real:
        par0 = (po(g, i)) % 2
        return sum((Co(i, l_mu(g, par0, d)) * Eu(P, tri(b, l_mu(g, par0, d)))) for d in range(c_mu(g, par0))) if (po(g, i) + pu(g, b) + pu(g, pp(P)) + pu(g, pq(P))) % 2 == 0 else real(0)
    @table(n10, n10, mq)
    def Ja(i: Nat, j: Nat, P: Nat) -> Real:
        par0 = (po(g, j)) % 2
        return sum((Co(j, l_mu(g, par0, b)) * Qu(P, i, l_mu(g, par0, b))) for b in range(c_mu(g, par0))) if (po(g, i) + po(g, j) + pu(g, pp(P)) + pu(g, pq(P))) % 2 == 0 else real(0)
    @table(n10, n10, mu, mu)
    def Ka(i: Nat, j: Nat, b: Nat, a: Nat) -> Real:
        par0 = (po(g, i)) % 2
        return sum((Co(i, l_mu(g, par0, c)) * Qu(tri(a, l_mu(g, par0, c)), j, b)) for c in range(c_mu(g, par0))) if (po(g, i) + po(g, j) + pu(g, a) + pu(g, b)) % 2 == 0 else real(0)
    @table(n10, n10, mu, mu)
    def Jb(i: Nat, j: Nat, x: Nat, b: Nat) -> Real:
        par0 = (pu(g, x)) % 2
        return sum((Cu(g, x, l_mu(g, par0, a)) * Ja(i, j, tri(l_mu(g, par0, a), b))) for a in range(c_mu(g, par0))) if (po(g, i) + po(g, j) + pu(g, b) + pu(g, x)) % 2 == 0 else real(0)
    @table(n10, n10, mu, mu)
    def Kb(i: Nat, j: Nat, x: Nat, b: Nat) -> Real:
        par0 = (pu(g, x)) % 2
        return sum((Cu(g, x, l_mu(g, par0, a)) * Ka(i, j, b, l_mu(g, par0, a))) for a in range(c_mu(g, par0))) if (po(g, i) + po(g, j) + pu(g, b) + pu(g, x)) % 2 == 0 else real(0)
    @table(n10, n10, mu, mu)
    def Ju(i: Nat, j: Nat, x: Nat, y: Nat) -> Real:
        par0 = (pu(g, y)) % 2
        return sum((Cu(g, y, l_mu(g, par0, b)) * Jb(i, j, x, l_mu(g, par0, b))) for b in range(c_mu(g, par0))) if (po(g, i) + po(g, j) + pu(g, x) + pu(g, y)) % 2 == 0 else real(0)
    @table(n10, n10, mu, mu)
    def Ku(i: Nat, j: Nat, x: Nat, y: Nat) -> Real:
        par0 = (pu(g, y)) % 2
        return sum((Cu(g, y, l_mu(g, par0, b)) * Kb(i, j, x, l_mu(g, par0, b))) for b in range(c_mu(g, par0))) if (po(g, i) + po(g, j) + pu(g, x) + pu(g, y)) % 2 == 0 else real(0)
    @table(s2_, mu, mu)
    def Fu(s: Nat, x: Nat, y: Nat) -> Real:
        return (hm(g, x, y) + sum(((sum(wo(g, t, i) for t in range(s2_)) * Ju(i, i, x, y)) - (wo(g, s, i) * Ku(i, i, x, y))) for i in range(n10))) if (pu(g, x) + pu(g, y)) % 2 == 0 else real(0)
    def Gu_f(i: Nat, k: Nat, s: Nat, r: Nat, x: Nat, z: Nat) -> Real:
        return sum(sum(isub(sum(ipr_16384_16384(tn_n(g, s, t, i, j, x, l_mu(g, (po(g, i) + po(g, j) + pu(g, x)) % 2, y)), tn_n(g, r, t, k, j, z, l_mu(g, (po(g, i) + po(g, j) + pu(g, x)) % 2, y))) for y in range(c_mu(g, (po(g, i) + po(g, j) + pu(g, x)) % 2))), c_mu(g, (po(g, i) + po(g, j) + pu(g, x)) % 2) * (16384 * 16384)) for j in range(n10)) for t in range(s2_)) if (po(g, i) + po(g, k) + pu(g, x) + pu(g, z)) % 2 == 0 else real(0)
    @table(n10, n10, s2_, s2_, mu, mu)
    def Gu_t(i: Nat, k: Nat, s: Nat, r: Nat, x: Nat, z: Nat) -> Real:
        return Gu_f(i, k, s, r, x, z) if k <= i else real(0)
    def Gu(i: Nat, k: Nat, s: Nat, r: Nat, x: Nat, z: Nat) -> Real:
        return Gu_t(i, k, s, r, x, z) if k <= i else Gu_t(k, i, r, s, z, x)
    def Gv_f(i: Nat, k: Nat, s: Nat, x: Nat, z: Nat) -> Real:
        return sum(isub(sum(ipr_16384_16384(tm_n(g, s, i, j, x, l_mu(g, (po(g, i) + po(g, j) + pu(g, x)) % 2, y)), tm_n(g, s, k, j, z, l_mu(g, (po(g, i) + po(g, j) + pu(g, x)) % 2, y))) for y in range(c_mu(g, (po(g, i) + po(g, j) + pu(g, x)) % 2))), c_mu(g, (po(g, i) + po(g, j) + pu(g, x)) % 2) * (16384 * 16384)) for j in range(n10)) if (po(g, i) + po(g, k) + pu(g, x) + pu(g, z)) % 2 == 0 else real(0)
    @table(n10, n10, s2_, mu, mu)
    def Gv_t(i: Nat, k: Nat, s: Nat, x: Nat, z: Nat) -> Real:
        return Gv_f(i, k, s, x, z) if k <= i else real(0)
    def Gv(i: Nat, k: Nat, s: Nat, x: Nat, z: Nat) -> Real:
        return Gv_t(i, k, s, x, z) if k <= i else Gv_t(k, i, s, z, x)
    @table(n10, n10, n10, n10)
    def Hu(i: Nat, j: Nat, k: Nat, l: Nat) -> Real:
        return sum(sum((ws(g, s, t) * sum(isub(sum(ipr_16384_16384(tn_n(g, s, t, i, j, x, l_mu(g, (po(g, i) + po(g, j) + pu(g, x)) % 2, y)), tn_n(g, s, t, k, l, x, l_mu(g, (po(g, i) + po(g, j) + pu(g, x)) % 2, y))) for y in range(c_mu(g, (po(g, i) + po(g, j) + pu(g, x)) % 2))), c_mu(g, (po(g, i) + po(g, j) + pu(g, x)) % 2) * (16384 * 16384)) for x in range(mu))) for t in range(s2_)) for s in range(s2_)) if (po(g, i) + po(g, j) + po(g, k) + po(g, l)) % 2 == 0 else real(0)
    @table(nco, mu, mu)
    def tcc(cc: Nat, x: Nat, y: Nat) -> Real:
        return tc(g, cc, x, y) if (pco(g, cc) + pu(g, x) + pu(g, y)) % 2 == 0 else real(0)
    @table(nco, mu, mu)
    def uB(cc: Nat, b: Nat, x: Nat) -> Real:
        par0 = (pu(g, b)) % 2
        return sum((Cu(g, l_mu(g, par0, y), b) * tcc(cc, x, l_mu(g, par0, y))) for y in range(c_mu(g, par0))) if (pco(g, cc) + pu(g, b) + pu(g, x)) % 2 == 0 else real(0)
    @table(mu, mu, nco)
    def uA(a: Nat, b: Nat, cc: Nat) -> Real:
        par0 = (pu(g, a)) % 2
        return sum((Cu(g, l_mu(g, par0, x), a) * uB(cc, b, l_mu(g, par0, x))) for x in range(c_mu(g, par0))) if (pco(g, cc) + pu(g, a) + pu(g, b)) % 2 == 0 else real(0)
    @table(mu, mu, nco)
    def un_n(a: Nat, b: Nat, cc: Nat) -> Nat:
        return (rnd(uA(a, b, cc) * 134217728, 268435456)) if (pco(g, cc) + pu(g, a) + pu(g, b)) % 2 == 0 else 268435456
    def un(a: Nat, b: Nat, cc: Nat) -> Real:
        return ival(un_n(a,b,cc), 268435456)
    def unn(a: Nat, b: Nat, c: Nat, d: Nat) -> Real:
        par0 = (pu(g, a) + pu(g, b)) % 2
        return isub(sum(ipr_268435456_268435456(un_n(a, b, l_nco(g, par0, cc)), un_n(c, d, l_nco(g, par0, cc))) for cc in range(c_nco(g, par0))), c_nco(g, par0) * (268435456 * 268435456)) if (pu(g, a) + pu(g, b) + pu(g, c) + pu(g, d)) % 2 == 0 else real(0)
    @table(mq)
    def LaP(P: Nat) -> Real:
        return sum(sum((Eu(P, tri(b, l_mu(g, (pu(g, b) + pu(g, pp(P)) + pu(g, pq(P))) % 2, d))) * unn(pp(P), b, pq(P), l_mu(g, (pu(g, b) + pu(g, pp(P)) + pu(g, pq(P))) % 2, d))) for d in range(c_mu(g, (pu(g, b) + pu(g, pp(P)) + pu(g, pq(P))) % 2))) for b in range(mu))
    LaE = sum(sum(sum(((uA(a, b, l_nco(g, (pu(g, a) + pu(g, b)) % 2, cc)) - (un(a, b, l_nco(g, (pu(g, a) + pu(g, b)) % 2, cc)) / real(134217728))) * (uA(a, b, l_nco(g, (pu(g, a) + pu(g, b)) % 2, cc)) - (un(a, b, l_nco(g, (pu(g, a) + pu(g, b)) % 2, cc)) / real(134217728)))) for cc in range(c_nco(g, (pu(g, a) + pu(g, b)) % 2))) for b in range(mu)) for a in range(mu))
    @table(mq)
    def LaF(P: Nat) -> Real:
        return sum(sum((Eu(P, tri(b, l_mu(g, (pu(g, b) + pu(g, pp(P)) + pu(g, pq(P))) % 2, d))) * Eu(P, tri(b, l_mu(g, (pu(g, b) + pu(g, pp(P)) + pu(g, pq(P))) % 2, d)))) for d in range(c_mu(g, (pu(g, b) + pu(g, pp(P)) + pu(g, pq(P))) % 2))) for b in range(mu))
    Lad = ((((real(1001) / real(1000)) * sum(((real(2) * wq2(g, P)) * LaP(P)) for P in range(mq))) / real(18014398509481984)) + ((real(1001) * (((real(10000000000000) * LaE) * LaE) + (sum(((real(2) * wq2(g, P)) * LaF(P)) for P in range(mq)) / real(10000000000000)))) / real(2)))
    Nu = (real(1) + (sum(sum(Hu(i, j, i, j) for j in range(n10)) for i in range(n10)) / real(268435456)))
    E0u = (enuc(g) + (sum(sum((wo(g, s, i) * (hm(g, oi(g, i), oi(g, i)) + Fu(s, oi(g, i), oi(g, i)))) for i in range(n10)) for s in range(s2_)) / real(2)))
    E1u = (sum(sum(sum(sum(sum(sum((tn(g, s, t, i, j, x, l_mu(g, (po(g, i) + po(g, j) + pu(g, x)) % 2, y)) * Ku(i, j, x, l_mu(g, (po(g, i) + po(g, j) + pu(g, x)) % 2, y))) for y in range(c_mu(g, (po(g, i) + po(g, j) + pu(g, x)) % 2))) for x in range(mu)) for t in range(s2_)) for s in range(s2_)) for j in range(n10)) for i in range(n10)) / real(16384))
    E2u = sum(sum(sum(sum((sum(((sum(Gu(i, k, s, r, x, z) for r in range(s2_)) * Ku(i, k, x, z)) - ((Gu(i, k, s, s, x, z) + Gv(i, k, s, x, z)) * Ju(i, k, x, z))) for z in range(mu)) - ((Fu(s, oi(g, i), oi(g, k)) * (Gu(i, k, s, s, x, x) + Gv(i, k, s, x, x))) / real(2))) for x in range(mu)) for s in range(s2_)) for k in range(n10)) for i in range(n10))
    E3u = ((sum(sum(sum(sum(((Gu(i, i, s, s, x, z) * Fu(s, x, z)) + (Gv(i, i, s, x, z) * (sum(Fu(t, x, z) for t in range(s2_)) - Fu(s, x, z)))) for z in range(mu)) for x in range(mu)) for s in range(s2_)) for i in range(n10)) / real(2)) + sum(sum(sum(sum((Hu(i, j, k, l_n10(g, (po(g, i) + po(g, j) + po(g, k)) % 2, l)) * Ku(i, j, oi(g, k), oi(g, l_n10(g, (po(g, i) + po(g, j) + po(g, k)) % 2, l)))) for l in range(c_n10(g, (po(g, i) + po(g, j) + po(g, k)) % 2))) for k in range(n10)) for j in range(n10)) for i in range(n10)))
    Etot = ((((E0u * Nu) + E1u) + ((E2u + E3u) / real(268435456))) + Lad)
    return Etot - upper(g) * Nu
assert all(show(upfun(g)) < 0 for g in range(ng)) # upper

def no_() -> Nat: ...
no = no_()
def na_() -> Nat: ...
na = na_()
def m0_() -> Nat: ...
m0 = m0_()
def m0e_() -> Nat: ...
m0e = m0e_()
def m1_() -> Nat: ...
m1 = m1_()
def nT_() -> Nat: ...
nT = nT_()
def nl_() -> Nat: ...
nl = nl_()
def nf_() -> Nat: ...
nf = nf_()
def nm_() -> Nat: ...
nm = nm_()
def nk_() -> Nat: ...
nk = nk_()
def nH_() -> Nat: ...
nH = nH_()
def nC_() -> Nat: ...
nC = nC_()
def nG_() -> Nat: ...
nG = nG_()
def nU_() -> Nat: ...
nU = nU_()
def fF_() -> Nat: ...
fF = fF_()
def fH_() -> Nat: ...
fH = fH_()
def fC_() -> Nat: ...
fC = fC_()
def fG_() -> Nat: ...
fG = fG_()
def fU_() -> Nat: ...
fU = fU_()
def fT_() -> Nat: ...
fT = fT_()
def nb_() -> Nat: ...
nb = nb_()
def nbx_() -> Nat: ...
nbx = nbx_()
def nd_() -> Nat: ...
nd = nd_()
def nkk_() -> Nat: ...
nkk = nkk_()
def nr_() -> Nat: ...
nr = nr_()
def nrk_() -> Nat: ...
nrk = nrk_()
nc = 3
n2 = 2
sg_ = 2
nx = m0
nu = m1
nt = 2 * nT
nz = m0 + nt
np = tr(na)
ns = tr(no)
mp = tr(m0)
nb2 = 2 * nb
na1 = na + 1
assert all(nc <= no and no <= na and na <= m0 and m0 <= m1 for g in range(ng)) # sizes
def kn(g: Nat, i: Nat) -> Nat: ...
def pm(g: Nat, i: Nat) -> Nat: ...
def pl(g: Nat, i: Nat) -> Nat: ...
def pmm(g: Nat, i: Nat) -> Nat: ...
def pkk(g: Nat, i: Nat) -> Nat: ...
def pka(g: Nat, i: Nat) -> Nat: ...
def kc(g: Nat, i: Nat, j: Nat) -> Real: ...
def kl(g: Nat, i: Nat, j: Nat) -> Real: ...
def ke(g: Nat, i: Nat) -> Real: ...
def kapt(g: Nat) -> Real: ...
def k1(g: Nat) -> Real: ...
def d1(g: Nat) -> Real: ...
def d0(g: Nat) -> Real: ...
def th0(g: Nat) -> Real: ...
def th1(g: Nat) -> Real: ...
def th2(g: Nat) -> Real: ...
def xb(g: Nat) -> Real: ...
def et(g: Nat) -> Real: ...
def lower(g: Nat) -> Real: ...
def hep(g: Nat, i: Nat) -> Real: ...
def hde(g: Nat, i: Nat) -> Real: ...
@table(ng)
def kap(g: Nat) -> Real:
    return kapt(g)
@table(ng,  5, 16)
def kt(g: Nat,  i: Nat, k: Nat) -> Real:
    return exp(kl(g, i, k))
def Phi(g: Nat,  i: Nat, p: Real, q: Real, d: Real, n: Nat) -> Real:
    m = p * q
    s = p + q
    e = -d
    return pi ** 3 * (-2) ** n * sum(kc(g, i, k) * hfk(kt(g, i, k), m, s, e, n) for k in range(kn(g, i))) + ke(g, i) * hf0(p, q, d, n)
@table(ng,  16)
def ktN(g: Nat,  k: Nat) -> Real:
    return abs(kl(g, 3, k))
def PhiN(g: Nat,  p: Real, q: Real, d: Real, n: Nat) -> Real:
    m = p * q
    s = p + q
    e = -d
    return pi ** 3 * (-2) ** n * sum(kc(g, 3, k) * hfk(ktN(g, k), m, s, e, n) for k in range(kn(g, 3)))
def pb(g: Nat,  e: Nat) -> Nat:
    return fl(g, e + 1, 2)
@table(ng,  nz)
def pz(g: Nat,  z: Nat) -> Nat:
    return pb(g, z) if z < m0 else z - m0
def pid(g: Nat,  i: Nat) -> Nat:
    return i
def pF(g: Nat,  j: Nat) -> Nat:
    return fl(g, fF + j + 1, 2)
def pP(g: Nat,  i: Nat) -> Nat:
    return pm(g, pp(i)) + pm(g, pq(i))
def pA(g: Nat,  i: Nat) -> Nat:
    return pz(g, pp(i)) + pz(g, pq(i))
assert all(all(spl(g, fsh(g, e + 1)) == 1 for e in range(m1)) and all(spl(g, fsh(g, fF + j + 1)) == 1 for j in range(nf)) and spl(g, fsh(g, 0)) == 1 for g in range(ng)) # planar
assert all(fnr(g, fT + (2 * a + 1) + 1) == fnr(g, fT + 2 * a + 1) and sl(g, fsh(g, fT + (2 * a + 1) + 1)) == sl(g, fsh(g, fT + 2 * a + 1)) and sat(g, fsh(g, fT + (2 * a + 1) + 1)) == sat(g, fsh(g, fT + 2 * a + 1)) and so(g, fsh(g, fT + (2 * a + 1) + 1), 0) == so(g, fsh(g, fT + 2 * a + 1), 0) and so(g, fsh(g, fT + (2 * a + 1) + 1), 1) == so(g, fsh(g, fT + 2 * a + 1), 1) and sx(g, fsh(g, fT + (2 * a + 1) + 1), 2) == -sx(g, fsh(g, fT + 2 * a + 1), 2) and all(fl(g, fT + (2 * a + 1) + 1, d) == 0 and fl(g, fT + 2 * a + 1, d) == 0 for d in range(3)) for g in range(ng) for a in range(nT)) # mirror
def DZ_ns_() -> Nat: ...
DZ_ns = DZ_ns_()
def DZ_nh_() -> Nat: ...
DZ_nh = DZ_nh_()
def DZ_nr_() -> Nat: ...
DZ_nr = DZ_nr_()
def DZ_w_() -> Nat: ...
DZ_w = DZ_w_()
def DZ_mr_() -> Nat: ...
DZ_mr = DZ_mr_()
def DZ_mw_() -> Nat: ...
DZ_mw = DZ_mw_()
def DZ_s1(g: Nat, i: Nat) -> Nat: ...
def DZ_s2(g: Nat, i: Nat) -> Nat: ...
def DZ_L(g: Nat, i: Nat) -> Nat: ...
def DZ_lo(g: Nat, i: Nat) -> Nat: ...
def DZ_r0(g: Nat, i: Nat) -> Nat: ...
def DZ_rs(g: Nat, i: Nat) -> Nat: ...
def DZ_hs(g: Nat, i: Nat) -> Nat: ...
def DZ_c0(g: Nat, i: Nat) -> Nat: ...
def DZ_row(g: Nat, i: Nat) -> Nat: ...
def DZ_off(g: Nat, i: Nat) -> Nat: ...
def DZ_ra(g: Nat, i: Nat) -> Nat: ...
def DZ_rb(g: Nat, i: Nat) -> Nat: ...
def DZ_ht(g: Nat, i: Nat, j: Nat) -> Nat: ...
def DZ_hb(g: Nat, i: Nat, j: Nat) -> Nat: ...
@table(ng,  DZ_ns)
def DZ_p(g: Nat,  s: Nat) -> Real:
    return sa(g, DZ_s1(g, s)) + sb(g, DZ_s2(g, s))
@table(ng,  DZ_ns, 3)
def DZ_x(g: Nat,  s: Nat, d: Nat) -> Real:
    return px(g, DZ_s1(g, s), DZ_s2(g, s), d)
@table(ng,  DZ_ns)
def DZ_pl(g: Nat,  s: Nat) -> Nat:
    return 1 if DZ_x(g, s, 2) == 0 else 0
def DV_ns_() -> Nat: ...
DV_ns = DV_ns_()
def DV_nh_() -> Nat: ...
DV_nh = DV_nh_()
def DV_nr_() -> Nat: ...
DV_nr = DV_nr_()
def DV_w_() -> Nat: ...
DV_w = DV_w_()
def DV_mr_() -> Nat: ...
DV_mr = DV_mr_()
def DV_mw_() -> Nat: ...
DV_mw = DV_mw_()
def DV_s1(g: Nat, i: Nat) -> Nat: ...
def DV_s2(g: Nat, i: Nat) -> Nat: ...
def DV_L(g: Nat, i: Nat) -> Nat: ...
def DV_lo(g: Nat, i: Nat) -> Nat: ...
def DV_r0(g: Nat, i: Nat) -> Nat: ...
def DV_rs(g: Nat, i: Nat) -> Nat: ...
def DV_hs(g: Nat, i: Nat) -> Nat: ...
def DV_c0(g: Nat, i: Nat) -> Nat: ...
def DV_row(g: Nat, i: Nat) -> Nat: ...
def DV_off(g: Nat, i: Nat) -> Nat: ...
def DV_ra(g: Nat, i: Nat) -> Nat: ...
def DV_rb(g: Nat, i: Nat) -> Nat: ...
def DV_ht(g: Nat, i: Nat, j: Nat) -> Nat: ...
def DV_hb(g: Nat, i: Nat, j: Nat) -> Nat: ...
@table(ng,  DV_ns)
def DV_p(g: Nat,  s: Nat) -> Real:
    return sa(g, DV_s1(g, s)) + sb(g, DV_s2(g, s))
@table(ng,  DV_ns, 3)
def DV_x(g: Nat,  s: Nat, d: Nat) -> Real:
    return px(g, DV_s1(g, s), DV_s2(g, s), d)
@table(ng,  DV_ns)
def DV_pl(g: Nat,  s: Nat) -> Nat:
    return 1 if DV_x(g, s, 2) == 0 else 0
def DY_ns_() -> Nat: ...
DY_ns = DY_ns_()
def DY_nh_() -> Nat: ...
DY_nh = DY_nh_()
def DY_nr_() -> Nat: ...
DY_nr = DY_nr_()
def DY_w_() -> Nat: ...
DY_w = DY_w_()
def DY_mr_() -> Nat: ...
DY_mr = DY_mr_()
def DY_mw_() -> Nat: ...
DY_mw = DY_mw_()
def DY_s1(g: Nat, i: Nat) -> Nat: ...
def DY_s2(g: Nat, i: Nat) -> Nat: ...
def DY_L(g: Nat, i: Nat) -> Nat: ...
def DY_lo(g: Nat, i: Nat) -> Nat: ...
def DY_r0(g: Nat, i: Nat) -> Nat: ...
def DY_rs(g: Nat, i: Nat) -> Nat: ...
def DY_hs(g: Nat, i: Nat) -> Nat: ...
def DY_c0(g: Nat, i: Nat) -> Nat: ...
def DY_row(g: Nat, i: Nat) -> Nat: ...
def DY_off(g: Nat, i: Nat) -> Nat: ...
def DY_ra(g: Nat, i: Nat) -> Nat: ...
def DY_rb(g: Nat, i: Nat) -> Nat: ...
def DY_ht(g: Nat, i: Nat, j: Nat) -> Nat: ...
def DY_hb(g: Nat, i: Nat, j: Nat) -> Nat: ...
@table(ng,  DY_ns)
def DY_p(g: Nat,  s: Nat) -> Real:
    return sa(g, DY_s1(g, s)) + sb(g, DY_s2(g, s))
@table(ng,  DY_ns, 3)
def DY_x(g: Nat,  s: Nat, d: Nat) -> Real:
    return px(g, DY_s1(g, s), DY_s2(g, s), d)
@table(ng,  DY_ns)
def DY_pl(g: Nat,  s: Nat) -> Nat:
    return 1 if DY_x(g, s, 2) == 0 else 0
def DN_ns_() -> Nat: ...
DN_ns = DN_ns_()
def DN_nh_() -> Nat: ...
DN_nh = DN_nh_()
def DN_nr_() -> Nat: ...
DN_nr = DN_nr_()
def DN_w_() -> Nat: ...
DN_w = DN_w_()
def DN_mr_() -> Nat: ...
DN_mr = DN_mr_()
def DN_mw_() -> Nat: ...
DN_mw = DN_mw_()
def DN_s1(g: Nat, i: Nat) -> Nat: ...
def DN_s2(g: Nat, i: Nat) -> Nat: ...
def DN_L(g: Nat, i: Nat) -> Nat: ...
def DN_lo(g: Nat, i: Nat) -> Nat: ...
def DN_r0(g: Nat, i: Nat) -> Nat: ...
def DN_rs(g: Nat, i: Nat) -> Nat: ...
def DN_hs(g: Nat, i: Nat) -> Nat: ...
def DN_c0(g: Nat, i: Nat) -> Nat: ...
def DN_row(g: Nat, i: Nat) -> Nat: ...
def DN_off(g: Nat, i: Nat) -> Nat: ...
def DN_ra(g: Nat, i: Nat) -> Nat: ...
def DN_rb(g: Nat, i: Nat) -> Nat: ...
def DN_ht(g: Nat, i: Nat, j: Nat) -> Nat: ...
def DN_hb(g: Nat, i: Nat, j: Nat) -> Nat: ...
@table(ng,  DN_ns)
def DN_p(g: Nat,  s: Nat) -> Real:
    return sa(g, DN_s1(g, s)) + sb(g, DN_s2(g, s))
@table(ng,  DN_ns, 3)
def DN_x(g: Nat,  s: Nat, d: Nat) -> Real:
    return px(g, DN_s1(g, s), DN_s2(g, s), d)
@table(ng,  DN_ns)
def DN_pl(g: Nat,  s: Nat) -> Nat:
    return 1 if DN_x(g, s, 2) == 0 else 0
def DT_ns_() -> Nat: ...
DT_ns = DT_ns_()
def DT_nh_() -> Nat: ...
DT_nh = DT_nh_()
def DT_nr_() -> Nat: ...
DT_nr = DT_nr_()
def DT_w_() -> Nat: ...
DT_w = DT_w_()
def DT_mr_() -> Nat: ...
DT_mr = DT_mr_()
def DT_mw_() -> Nat: ...
DT_mw = DT_mw_()
def DT_s1(g: Nat, i: Nat) -> Nat: ...
def DT_s2(g: Nat, i: Nat) -> Nat: ...
def DT_L(g: Nat, i: Nat) -> Nat: ...
def DT_lo(g: Nat, i: Nat) -> Nat: ...
def DT_r0(g: Nat, i: Nat) -> Nat: ...
def DT_rs(g: Nat, i: Nat) -> Nat: ...
def DT_hs(g: Nat, i: Nat) -> Nat: ...
def DT_c0(g: Nat, i: Nat) -> Nat: ...
def DT_row(g: Nat, i: Nat) -> Nat: ...
def DT_off(g: Nat, i: Nat) -> Nat: ...
def DT_ra(g: Nat, i: Nat) -> Nat: ...
def DT_rb(g: Nat, i: Nat) -> Nat: ...
def DT_ht(g: Nat, i: Nat, j: Nat) -> Nat: ...
def DT_hb(g: Nat, i: Nat, j: Nat) -> Nat: ...
@table(ng,  DT_ns)
def DT_p(g: Nat,  s: Nat) -> Real:
    return sa(g, DT_s1(g, s)) + sb(g, DT_s2(g, s))
@table(ng,  DT_ns, 3)
def DT_x(g: Nat,  s: Nat, d: Nat) -> Real:
    return px(g, DT_s1(g, s), DT_s2(g, s), d)
@table(ng,  DT_ns)
def DT_pl(g: Nat,  s: Nat) -> Nat:
    return 1 if DT_x(g, s, 2) == 0 else 0
def DX_ns_() -> Nat: ...
DX_ns = DX_ns_()
def DX_nh_() -> Nat: ...
DX_nh = DX_nh_()
def DX_nr_() -> Nat: ...
DX_nr = DX_nr_()
def DX_w_() -> Nat: ...
DX_w = DX_w_()
def DX_mr_() -> Nat: ...
DX_mr = DX_mr_()
def DX_mw_() -> Nat: ...
DX_mw = DX_mw_()
def DX_s1(g: Nat, i: Nat) -> Nat: ...
def DX_s2(g: Nat, i: Nat) -> Nat: ...
def DX_L(g: Nat, i: Nat) -> Nat: ...
def DX_lo(g: Nat, i: Nat) -> Nat: ...
def DX_r0(g: Nat, i: Nat) -> Nat: ...
def DX_rs(g: Nat, i: Nat) -> Nat: ...
def DX_hs(g: Nat, i: Nat) -> Nat: ...
def DX_c0(g: Nat, i: Nat) -> Nat: ...
def DX_row(g: Nat, i: Nat) -> Nat: ...
def DX_off(g: Nat, i: Nat) -> Nat: ...
def DX_ra(g: Nat, i: Nat) -> Nat: ...
def DX_rb(g: Nat, i: Nat) -> Nat: ...
def DX_ht(g: Nat, i: Nat, j: Nat) -> Nat: ...
def DX_hb(g: Nat, i: Nat, j: Nat) -> Nat: ...
@table(ng,  DX_ns)
def DX_p(g: Nat,  s: Nat) -> Real:
    return sa(g, DX_s1(g, s)) + sb(g, DX_s2(g, s))
@table(ng,  DX_ns, 3)
def DX_x(g: Nat,  s: Nat, d: Nat) -> Real:
    return px(g, DX_s1(g, s), DX_s2(g, s), d)
@table(ng,  DX_ns)
def DX_pl(g: Nat,  s: Nat) -> Nat:
    return 1 if DX_x(g, s, 2) == 0 else 0
def ZS_Ff(g: Nat,  s: Nat, r: Nat, n: Nat) -> Real:
    return hf0(DZ_p(g, s), DZ_p(g, r), (DZ_x(g, s, 0) - DZ_x(g, r, 0)) ** 2 + (DZ_x(g, s, 1) - DZ_x(g, r, 1)) ** 2 + (DZ_x(g, s, 2) - DZ_x(g, r, 2)) ** 2, n)
@table(ng,  DZ_nr, DZ_w + 1)
def ZS_Ft(g: Nat,  w: Nat, c: Nat) -> Real:
    s = DZ_rs(g, w)
    k = w - DZ_r0(g, s)
    r = DZ_lo(g, s) + c
    return ZS_Ff(g, s, r, k) if r <= s else real(0) if k == 0 else ZS_Ff(g, r - 1, s, DZ_L(g, r - 1) + k)
def ZS_F(g: Nat,  s: Nat, r: Nat, n: Nat) -> Real:
    k = n - DZ_L(g, s)
    return ZS_Ft(g, DZ_r0(g, s) + n, r - DZ_lo(g, s)) if k == 0 and r <= s and DZ_lo(g, s) <= r and DZ_rs(g, DZ_r0(g, s) + n) == s else ZS_Ft(g, DZ_r0(g, r) + k, s + 1 - DZ_lo(g, r)) if k != 0 and r <= s and DZ_lo(g, r) <= s and DZ_rs(g, DZ_r0(g, r) + k) == r else ZS_Ff(g, s, r, n)
def ZS_rx(g: Nat,  s: Nat, r: Nat, t: Nat, x: Real, n: Nat) -> Real:
    return (ZS_F(g, s, r, n) if t == 0 else x * ZS_F(g, s, r, n + 1) if t == 1 else x * x * ZS_F(g, s, r, n + 2) + ZS_F(g, s, r, n + 1) if t == 2 else sum(hcf(t, i) * x ** (t - 2 * i) * ZS_F(g, s, r, n + (t - i)) for i in range(t // 2 + 1)))
def ZS_ry(g: Nat,  s: Nat, r: Nat, t: Nat, u: Nat, x: Real, y: Real, n: Nat) -> Real:
    return (ZS_rx(g, s, r, t, x, n) if u == 0 else y * ZS_rx(g, s, r, t, x, n + 1) if u == 1 else y * y * ZS_rx(g, s, r, t, x, n + 2) + ZS_rx(g, s, r, t, x, n + 1) if u == 2 else sum(hcf(u, i) * y ** (u - 2 * i) * ZS_rx(g, s, r, t, x, n + (u - i)) for i in range(u // 2 + 1)))
def ZS_rz(g: Nat,  s: Nat, r: Nat, t: Nat, u: Nat, v: Nat, x: Real, y: Real, z: Real, n: Nat) -> Real:
    return (ZS_ry(g, s, r, t, u, x, y, n) if v == 0 else z * ZS_ry(g, s, r, t, u, x, y, n + 1) if v == 1 else z * z * ZS_ry(g, s, r, t, u, x, y, n + 2) + ZS_ry(g, s, r, t, u, x, y, n + 1) if v == 2 else sum(hcf(v, i) * z ** (v - 2 * i) * ZS_ry(g, s, r, t, u, x, y, n + (v - i)) for i in range(v // 2 + 1)))
def ZS_Rp(g: Nat,  s: Nat, r: Nat, t: Nat, u: Nat, v: Nat) -> Real:
    return (ZS_ry(g, s, r, t, u, (DZ_x(g, s, 0) - DZ_x(g, r, 0)), (DZ_x(g, s, 1) - DZ_x(g, r, 1)), 0) if v == 0 else hcf(v, v // 2) * ZS_ry(g, s, r, t, u, (DZ_x(g, s, 0) - DZ_x(g, r, 0)), (DZ_x(g, s, 1) - DZ_x(g, r, 1)), 0 + (v - v // 2)) if v % 2 == 0 else real(0)) if DZ_pl(g, s) == 1 and DZ_pl(g, r) == 1 else ZS_rz(g, s, r, t, u, v, (DZ_x(g, s, 0) - DZ_x(g, r, 0)), (DZ_x(g, s, 1) - DZ_x(g, r, 1)), (DZ_x(g, s, 2) - DZ_x(g, r, 2)), 0)
def ZS_Rc(g: Nat,  h: Nat, k: Nat) -> Real:
    return ZS_Rp(g, DZ_hs(g, h), DZ_hs(g, k), DZ_ht(g, h, 0) + DZ_ht(g, k, 0), DZ_ht(g, h, 1) + DZ_ht(g, k, 1), DZ_ht(g, h, 2) + DZ_ht(g, k, 2)) if (DZ_ht(g, k, 0) + DZ_ht(g, k, 1) + DZ_ht(g, k, 2)) % 2 == 0 else -ZS_Rp(g, DZ_hs(g, h), DZ_hs(g, k), DZ_ht(g, h, 0) + DZ_ht(g, k, 0), DZ_ht(g, h, 1) + DZ_ht(g, k, 1), DZ_ht(g, h, 2) + DZ_ht(g, k, 2))
def ZS_R(g: Nat,  h: Nat, k: Nat) -> Real:
    return ZS_Rc(g, h, k) if DZ_hs(g, k) <= DZ_hs(g, h) else ZS_Rc(g, k, h)
def YS_Ff(g: Nat,  s: Nat, r: Nat, n: Nat) -> Real:
    return hf0(DY_p(g, s), DY_p(g, r), (DY_x(g, s, 0) - DY_x(g, r, 0)) ** 2 + (DY_x(g, s, 1) - DY_x(g, r, 1)) ** 2 + (DY_x(g, s, 2) - DY_x(g, r, 2)) ** 2, n)
@table(ng,  DY_nr, DY_w + 1)
def YS_Ft(g: Nat,  w: Nat, c: Nat) -> Real:
    s = DY_rs(g, w)
    k = w - DY_r0(g, s)
    r = DY_lo(g, s) + c
    return YS_Ff(g, s, r, k) if r <= s else real(0) if k == 0 else YS_Ff(g, r - 1, s, DY_L(g, r - 1) + k)
def YS_F(g: Nat,  s: Nat, r: Nat, n: Nat) -> Real:
    k = n - DY_L(g, s)
    return YS_Ft(g, DY_r0(g, s) + n, r - DY_lo(g, s)) if k == 0 and r <= s and DY_lo(g, s) <= r and DY_rs(g, DY_r0(g, s) + n) == s else YS_Ft(g, DY_r0(g, r) + k, s + 1 - DY_lo(g, r)) if k != 0 and r <= s and DY_lo(g, r) <= s and DY_rs(g, DY_r0(g, r) + k) == r else YS_Ff(g, s, r, n)
def YS_rx(g: Nat,  s: Nat, r: Nat, t: Nat, x: Real, n: Nat) -> Real:
    return (YS_F(g, s, r, n) if t == 0 else x * YS_F(g, s, r, n + 1) if t == 1 else x * x * YS_F(g, s, r, n + 2) + YS_F(g, s, r, n + 1) if t == 2 else sum(hcf(t, i) * x ** (t - 2 * i) * YS_F(g, s, r, n + (t - i)) for i in range(t // 2 + 1)))
def YS_ry(g: Nat,  s: Nat, r: Nat, t: Nat, u: Nat, x: Real, y: Real, n: Nat) -> Real:
    return (YS_rx(g, s, r, t, x, n) if u == 0 else y * YS_rx(g, s, r, t, x, n + 1) if u == 1 else y * y * YS_rx(g, s, r, t, x, n + 2) + YS_rx(g, s, r, t, x, n + 1) if u == 2 else sum(hcf(u, i) * y ** (u - 2 * i) * YS_rx(g, s, r, t, x, n + (u - i)) for i in range(u // 2 + 1)))
def YS_rz(g: Nat,  s: Nat, r: Nat, t: Nat, u: Nat, v: Nat, x: Real, y: Real, z: Real, n: Nat) -> Real:
    return (YS_ry(g, s, r, t, u, x, y, n) if v == 0 else z * YS_ry(g, s, r, t, u, x, y, n + 1) if v == 1 else z * z * YS_ry(g, s, r, t, u, x, y, n + 2) + YS_ry(g, s, r, t, u, x, y, n + 1) if v == 2 else sum(hcf(v, i) * z ** (v - 2 * i) * YS_ry(g, s, r, t, u, x, y, n + (v - i)) for i in range(v // 2 + 1)))
def YS_Rp(g: Nat,  s: Nat, r: Nat, t: Nat, u: Nat, v: Nat) -> Real:
    return (YS_ry(g, s, r, t, u, (DY_x(g, s, 0) - DY_x(g, r, 0)), (DY_x(g, s, 1) - DY_x(g, r, 1)), 0) if v == 0 else hcf(v, v // 2) * YS_ry(g, s, r, t, u, (DY_x(g, s, 0) - DY_x(g, r, 0)), (DY_x(g, s, 1) - DY_x(g, r, 1)), 0 + (v - v // 2)) if v % 2 == 0 else real(0)) if DY_pl(g, s) == 1 and DY_pl(g, r) == 1 else YS_rz(g, s, r, t, u, v, (DY_x(g, s, 0) - DY_x(g, r, 0)), (DY_x(g, s, 1) - DY_x(g, r, 1)), (DY_x(g, s, 2) - DY_x(g, r, 2)), 0)
def YS_Rc(g: Nat,  h: Nat, k: Nat) -> Real:
    return YS_Rp(g, DY_hs(g, h), DY_hs(g, k), DY_ht(g, h, 0) + DY_ht(g, k, 0), DY_ht(g, h, 1) + DY_ht(g, k, 1), DY_ht(g, h, 2) + DY_ht(g, k, 2)) if (DY_ht(g, k, 0) + DY_ht(g, k, 1) + DY_ht(g, k, 2)) % 2 == 0 else -YS_Rp(g, DY_hs(g, h), DY_hs(g, k), DY_ht(g, h, 0) + DY_ht(g, k, 0), DY_ht(g, h, 1) + DY_ht(g, k, 1), DY_ht(g, h, 2) + DY_ht(g, k, 2))
def YS_R(g: Nat,  h: Nat, k: Nat) -> Real:
    return YS_Rc(g, h, k) if DY_hs(g, k) <= DY_hs(g, h) else YS_Rc(g, k, h)
def ZG_Ff(g: Nat,  s: Nat, r: Nat, n: Nat) -> Real:
    return Phi(g, 1, DZ_p(g, s), DZ_p(g, r), (DZ_x(g, s, 0) - DZ_x(g, r, 0)) ** 2 + (DZ_x(g, s, 1) - DZ_x(g, r, 1)) ** 2 + (DZ_x(g, s, 2) - DZ_x(g, r, 2)) ** 2, n)
@table(ng,  DZ_nr, DZ_w + 1)
def ZG_Ft(g: Nat,  w: Nat, c: Nat) -> Real:
    s = DZ_rs(g, w)
    k = w - DZ_r0(g, s)
    r = DZ_lo(g, s) + c
    return ZG_Ff(g, s, r, k) if r <= s else real(0) if k == 0 else ZG_Ff(g, r - 1, s, DZ_L(g, r - 1) + k)
def ZG_F(g: Nat,  s: Nat, r: Nat, n: Nat) -> Real:
    k = n - DZ_L(g, s)
    return ZG_Ft(g, DZ_r0(g, s) + n, r - DZ_lo(g, s)) if k == 0 and r <= s and DZ_lo(g, s) <= r and DZ_rs(g, DZ_r0(g, s) + n) == s else ZG_Ft(g, DZ_r0(g, r) + k, s + 1 - DZ_lo(g, r)) if k != 0 and r <= s and DZ_lo(g, r) <= s and DZ_rs(g, DZ_r0(g, r) + k) == r else ZG_Ff(g, s, r, n)
def ZG_rx(g: Nat,  s: Nat, r: Nat, t: Nat, x: Real, n: Nat) -> Real:
    return (ZG_F(g, s, r, n) if t == 0 else x * ZG_F(g, s, r, n + 1) if t == 1 else x * x * ZG_F(g, s, r, n + 2) + ZG_F(g, s, r, n + 1) if t == 2 else sum(hcf(t, i) * x ** (t - 2 * i) * ZG_F(g, s, r, n + (t - i)) for i in range(t // 2 + 1)))
def ZG_ry(g: Nat,  s: Nat, r: Nat, t: Nat, u: Nat, x: Real, y: Real, n: Nat) -> Real:
    return (ZG_rx(g, s, r, t, x, n) if u == 0 else y * ZG_rx(g, s, r, t, x, n + 1) if u == 1 else y * y * ZG_rx(g, s, r, t, x, n + 2) + ZG_rx(g, s, r, t, x, n + 1) if u == 2 else sum(hcf(u, i) * y ** (u - 2 * i) * ZG_rx(g, s, r, t, x, n + (u - i)) for i in range(u // 2 + 1)))
def ZG_rz(g: Nat,  s: Nat, r: Nat, t: Nat, u: Nat, v: Nat, x: Real, y: Real, z: Real, n: Nat) -> Real:
    return (ZG_ry(g, s, r, t, u, x, y, n) if v == 0 else z * ZG_ry(g, s, r, t, u, x, y, n + 1) if v == 1 else z * z * ZG_ry(g, s, r, t, u, x, y, n + 2) + ZG_ry(g, s, r, t, u, x, y, n + 1) if v == 2 else sum(hcf(v, i) * z ** (v - 2 * i) * ZG_ry(g, s, r, t, u, x, y, n + (v - i)) for i in range(v // 2 + 1)))
def ZG_Rp(g: Nat,  s: Nat, r: Nat, t: Nat, u: Nat, v: Nat) -> Real:
    return (ZG_ry(g, s, r, t, u, (DZ_x(g, s, 0) - DZ_x(g, r, 0)), (DZ_x(g, s, 1) - DZ_x(g, r, 1)), 0) if v == 0 else hcf(v, v // 2) * ZG_ry(g, s, r, t, u, (DZ_x(g, s, 0) - DZ_x(g, r, 0)), (DZ_x(g, s, 1) - DZ_x(g, r, 1)), 0 + (v - v // 2)) if v % 2 == 0 else real(0)) if DZ_pl(g, s) == 1 and DZ_pl(g, r) == 1 else ZG_rz(g, s, r, t, u, v, (DZ_x(g, s, 0) - DZ_x(g, r, 0)), (DZ_x(g, s, 1) - DZ_x(g, r, 1)), (DZ_x(g, s, 2) - DZ_x(g, r, 2)), 0)
def ZG_Rc(g: Nat,  h: Nat, k: Nat) -> Real:
    return ZG_Rp(g, DZ_hs(g, h), DZ_hs(g, k), DZ_ht(g, h, 0) + DZ_ht(g, k, 0), DZ_ht(g, h, 1) + DZ_ht(g, k, 1), DZ_ht(g, h, 2) + DZ_ht(g, k, 2)) if (DZ_ht(g, k, 0) + DZ_ht(g, k, 1) + DZ_ht(g, k, 2)) % 2 == 0 else -ZG_Rp(g, DZ_hs(g, h), DZ_hs(g, k), DZ_ht(g, h, 0) + DZ_ht(g, k, 0), DZ_ht(g, h, 1) + DZ_ht(g, k, 1), DZ_ht(g, h, 2) + DZ_ht(g, k, 2))
def ZG_R(g: Nat,  h: Nat, k: Nat) -> Real:
    return ZG_Rc(g, h, k) if DZ_hs(g, k) <= DZ_hs(g, h) else ZG_Rc(g, k, h)
def VG_Ff(g: Nat,  s: Nat, r: Nat, n: Nat) -> Real:
    return Phi(g, 1, DV_p(g, s), DV_p(g, r), (DV_x(g, s, 0) - DV_x(g, r, 0)) ** 2 + (DV_x(g, s, 1) - DV_x(g, r, 1)) ** 2 + (DV_x(g, s, 2) - DV_x(g, r, 2)) ** 2, n)
@table(ng,  DV_nr, DV_w + 1)
def VG_Ft(g: Nat,  w: Nat, c: Nat) -> Real:
    s = DV_rs(g, w)
    k = w - DV_r0(g, s)
    r = DV_lo(g, s) + c
    return VG_Ff(g, s, r, k) if r <= s else real(0) if k == 0 else VG_Ff(g, r - 1, s, DV_L(g, r - 1) + k)
def VG_F(g: Nat,  s: Nat, r: Nat, n: Nat) -> Real:
    k = n - DV_L(g, s)
    return VG_Ft(g, DV_r0(g, s) + n, r - DV_lo(g, s)) if k == 0 and r <= s and DV_lo(g, s) <= r and DV_rs(g, DV_r0(g, s) + n) == s else VG_Ft(g, DV_r0(g, r) + k, s + 1 - DV_lo(g, r)) if k != 0 and r <= s and DV_lo(g, r) <= s and DV_rs(g, DV_r0(g, r) + k) == r else VG_Ff(g, s, r, n)
def VG_rx(g: Nat,  s: Nat, r: Nat, t: Nat, x: Real, n: Nat) -> Real:
    return (VG_F(g, s, r, n) if t == 0 else x * VG_F(g, s, r, n + 1) if t == 1 else x * x * VG_F(g, s, r, n + 2) + VG_F(g, s, r, n + 1) if t == 2 else sum(hcf(t, i) * x ** (t - 2 * i) * VG_F(g, s, r, n + (t - i)) for i in range(t // 2 + 1)))
def VG_ry(g: Nat,  s: Nat, r: Nat, t: Nat, u: Nat, x: Real, y: Real, n: Nat) -> Real:
    return (VG_rx(g, s, r, t, x, n) if u == 0 else y * VG_rx(g, s, r, t, x, n + 1) if u == 1 else y * y * VG_rx(g, s, r, t, x, n + 2) + VG_rx(g, s, r, t, x, n + 1) if u == 2 else sum(hcf(u, i) * y ** (u - 2 * i) * VG_rx(g, s, r, t, x, n + (u - i)) for i in range(u // 2 + 1)))
def VG_rz(g: Nat,  s: Nat, r: Nat, t: Nat, u: Nat, v: Nat, x: Real, y: Real, z: Real, n: Nat) -> Real:
    return (VG_ry(g, s, r, t, u, x, y, n) if v == 0 else z * VG_ry(g, s, r, t, u, x, y, n + 1) if v == 1 else z * z * VG_ry(g, s, r, t, u, x, y, n + 2) + VG_ry(g, s, r, t, u, x, y, n + 1) if v == 2 else sum(hcf(v, i) * z ** (v - 2 * i) * VG_ry(g, s, r, t, u, x, y, n + (v - i)) for i in range(v // 2 + 1)))
def VG_Rp(g: Nat,  s: Nat, r: Nat, t: Nat, u: Nat, v: Nat) -> Real:
    return (VG_ry(g, s, r, t, u, (DV_x(g, s, 0) - DV_x(g, r, 0)), (DV_x(g, s, 1) - DV_x(g, r, 1)), 0) if v == 0 else hcf(v, v // 2) * VG_ry(g, s, r, t, u, (DV_x(g, s, 0) - DV_x(g, r, 0)), (DV_x(g, s, 1) - DV_x(g, r, 1)), 0 + (v - v // 2)) if v % 2 == 0 else real(0)) if DV_pl(g, s) == 1 and DV_pl(g, r) == 1 else VG_rz(g, s, r, t, u, v, (DV_x(g, s, 0) - DV_x(g, r, 0)), (DV_x(g, s, 1) - DV_x(g, r, 1)), (DV_x(g, s, 2) - DV_x(g, r, 2)), 0)
def VG_Rc(g: Nat,  h: Nat, k: Nat) -> Real:
    return VG_Rp(g, DV_hs(g, h), DV_hs(g, k), DV_ht(g, h, 0) + DV_ht(g, k, 0), DV_ht(g, h, 1) + DV_ht(g, k, 1), DV_ht(g, h, 2) + DV_ht(g, k, 2)) if (DV_ht(g, k, 0) + DV_ht(g, k, 1) + DV_ht(g, k, 2)) % 2 == 0 else -VG_Rp(g, DV_hs(g, h), DV_hs(g, k), DV_ht(g, h, 0) + DV_ht(g, k, 0), DV_ht(g, h, 1) + DV_ht(g, k, 1), DV_ht(g, h, 2) + DV_ht(g, k, 2))
def VG_d1(g: Nat,  w: Nat, c: Nat) -> Nat:
    return DV_ra(g, w) if DV_c0(g, DV_ra(g, w)) + c <= DV_ra(g, w) else DV_rb(g, w)
@table(ng,  DV_mr, DV_mw)
def VG_Rt(g: Nat,  w: Nat, c: Nat) -> Real:
    h = VG_d1(g, w, c)
    k = c + DV_c0(g, h) - DV_off(g, h)
    return VG_Rc(g, h, k) if k <= h else real(0)
def VG_Rm(g: Nat,  h: Nat, k: Nat) -> Real:
    c = k + DV_off(g, h) - DV_c0(g, h)
    w = DV_row(g, h)
    return VG_Rt(g, w, c) if DV_c0(g, h) <= k and k <= h and VG_d1(g, w, c) == h else VG_Rc(g, h, k)
def VG_R(g: Nat,  h: Nat, k: Nat) -> Real:
    return VG_Rm(g, h, k) if k <= h else VG_Rm(g, k, h)
def YG_Ff(g: Nat,  s: Nat, r: Nat, n: Nat) -> Real:
    return Phi(g, 1, DY_p(g, s), DY_p(g, r), (DY_x(g, s, 0) - DY_x(g, r, 0)) ** 2 + (DY_x(g, s, 1) - DY_x(g, r, 1)) ** 2 + (DY_x(g, s, 2) - DY_x(g, r, 2)) ** 2, n)
@table(ng,  DY_nr, DY_w + 1)
def YG_Ft(g: Nat,  w: Nat, c: Nat) -> Real:
    s = DY_rs(g, w)
    k = w - DY_r0(g, s)
    r = DY_lo(g, s) + c
    return YG_Ff(g, s, r, k) if r <= s else real(0) if k == 0 else YG_Ff(g, r - 1, s, DY_L(g, r - 1) + k)
def YG_F(g: Nat,  s: Nat, r: Nat, n: Nat) -> Real:
    k = n - DY_L(g, s)
    return YG_Ft(g, DY_r0(g, s) + n, r - DY_lo(g, s)) if k == 0 and r <= s and DY_lo(g, s) <= r and DY_rs(g, DY_r0(g, s) + n) == s else YG_Ft(g, DY_r0(g, r) + k, s + 1 - DY_lo(g, r)) if k != 0 and r <= s and DY_lo(g, r) <= s and DY_rs(g, DY_r0(g, r) + k) == r else YG_Ff(g, s, r, n)
def YG_rx(g: Nat,  s: Nat, r: Nat, t: Nat, x: Real, n: Nat) -> Real:
    return (YG_F(g, s, r, n) if t == 0 else x * YG_F(g, s, r, n + 1) if t == 1 else x * x * YG_F(g, s, r, n + 2) + YG_F(g, s, r, n + 1) if t == 2 else sum(hcf(t, i) * x ** (t - 2 * i) * YG_F(g, s, r, n + (t - i)) for i in range(t // 2 + 1)))
def YG_ry(g: Nat,  s: Nat, r: Nat, t: Nat, u: Nat, x: Real, y: Real, n: Nat) -> Real:
    return (YG_rx(g, s, r, t, x, n) if u == 0 else y * YG_rx(g, s, r, t, x, n + 1) if u == 1 else y * y * YG_rx(g, s, r, t, x, n + 2) + YG_rx(g, s, r, t, x, n + 1) if u == 2 else sum(hcf(u, i) * y ** (u - 2 * i) * YG_rx(g, s, r, t, x, n + (u - i)) for i in range(u // 2 + 1)))
def YG_rz(g: Nat,  s: Nat, r: Nat, t: Nat, u: Nat, v: Nat, x: Real, y: Real, z: Real, n: Nat) -> Real:
    return (YG_ry(g, s, r, t, u, x, y, n) if v == 0 else z * YG_ry(g, s, r, t, u, x, y, n + 1) if v == 1 else z * z * YG_ry(g, s, r, t, u, x, y, n + 2) + YG_ry(g, s, r, t, u, x, y, n + 1) if v == 2 else sum(hcf(v, i) * z ** (v - 2 * i) * YG_ry(g, s, r, t, u, x, y, n + (v - i)) for i in range(v // 2 + 1)))
def YG_Rp(g: Nat,  s: Nat, r: Nat, t: Nat, u: Nat, v: Nat) -> Real:
    return (YG_ry(g, s, r, t, u, (DY_x(g, s, 0) - DY_x(g, r, 0)), (DY_x(g, s, 1) - DY_x(g, r, 1)), 0) if v == 0 else hcf(v, v // 2) * YG_ry(g, s, r, t, u, (DY_x(g, s, 0) - DY_x(g, r, 0)), (DY_x(g, s, 1) - DY_x(g, r, 1)), 0 + (v - v // 2)) if v % 2 == 0 else real(0)) if DY_pl(g, s) == 1 and DY_pl(g, r) == 1 else YG_rz(g, s, r, t, u, v, (DY_x(g, s, 0) - DY_x(g, r, 0)), (DY_x(g, s, 1) - DY_x(g, r, 1)), (DY_x(g, s, 2) - DY_x(g, r, 2)), 0)
def YG_Rc(g: Nat,  h: Nat, k: Nat) -> Real:
    return YG_Rp(g, DY_hs(g, h), DY_hs(g, k), DY_ht(g, h, 0) + DY_ht(g, k, 0), DY_ht(g, h, 1) + DY_ht(g, k, 1), DY_ht(g, h, 2) + DY_ht(g, k, 2)) if (DY_ht(g, k, 0) + DY_ht(g, k, 1) + DY_ht(g, k, 2)) % 2 == 0 else -YG_Rp(g, DY_hs(g, h), DY_hs(g, k), DY_ht(g, h, 0) + DY_ht(g, k, 0), DY_ht(g, h, 1) + DY_ht(g, k, 1), DY_ht(g, h, 2) + DY_ht(g, k, 2))
def YG_d1(g: Nat,  w: Nat, c: Nat) -> Nat:
    return DY_ra(g, w) if DY_c0(g, DY_ra(g, w)) + c <= DY_ra(g, w) else DY_rb(g, w)
@table(ng,  DY_mr, DY_mw)
def YG_Rt(g: Nat,  w: Nat, c: Nat) -> Real:
    h = YG_d1(g, w, c)
    k = c + DY_c0(g, h) - DY_off(g, h)
    return YG_Rc(g, h, k) if k <= h else real(0)
def YG_Rm(g: Nat,  h: Nat, k: Nat) -> Real:
    c = k + DY_off(g, h) - DY_c0(g, h)
    w = DY_row(g, h)
    return YG_Rt(g, w, c) if DY_c0(g, h) <= k and k <= h and YG_d1(g, w, c) == h else YG_Rc(g, h, k)
def YG_R(g: Nat,  h: Nat, k: Nat) -> Real:
    return YG_Rm(g, h, k) if k <= h else YG_Rm(g, k, h)
def NN_Ff(g: Nat,  s: Nat, r: Nat, n: Nat) -> Real:
    return PhiN(g, DN_p(g, s), DN_p(g, r), (DN_x(g, s, 0) - DN_x(g, r, 0)) ** 2 + (DN_x(g, s, 1) - DN_x(g, r, 1)) ** 2 + (DN_x(g, s, 2) - DN_x(g, r, 2)) ** 2, n)
@table(ng,  DN_nr, DN_w + 1)
def NN_Ft(g: Nat,  w: Nat, c: Nat) -> Real:
    s = DN_rs(g, w)
    k = w - DN_r0(g, s)
    r = DN_lo(g, s) + c
    return NN_Ff(g, s, r, k) if r <= s else real(0) if k == 0 else NN_Ff(g, r - 1, s, DN_L(g, r - 1) + k)
def NN_F(g: Nat,  s: Nat, r: Nat, n: Nat) -> Real:
    k = n - DN_L(g, s)
    return NN_Ft(g, DN_r0(g, s) + n, r - DN_lo(g, s)) if k == 0 and r <= s and DN_lo(g, s) <= r and DN_rs(g, DN_r0(g, s) + n) == s else NN_Ft(g, DN_r0(g, r) + k, s + 1 - DN_lo(g, r)) if k != 0 and r <= s and DN_lo(g, r) <= s and DN_rs(g, DN_r0(g, r) + k) == r else NN_Ff(g, s, r, n)
def NN_rx(g: Nat,  s: Nat, r: Nat, t: Nat, x: Real, n: Nat) -> Real:
    return (NN_F(g, s, r, n) if t == 0 else x * NN_F(g, s, r, n + 1) if t == 1 else x * x * NN_F(g, s, r, n + 2) + NN_F(g, s, r, n + 1) if t == 2 else sum(hcf(t, i) * x ** (t - 2 * i) * NN_F(g, s, r, n + (t - i)) for i in range(t // 2 + 1)))
def NN_ry(g: Nat,  s: Nat, r: Nat, t: Nat, u: Nat, x: Real, y: Real, n: Nat) -> Real:
    return (NN_rx(g, s, r, t, x, n) if u == 0 else y * NN_rx(g, s, r, t, x, n + 1) if u == 1 else y * y * NN_rx(g, s, r, t, x, n + 2) + NN_rx(g, s, r, t, x, n + 1) if u == 2 else sum(hcf(u, i) * y ** (u - 2 * i) * NN_rx(g, s, r, t, x, n + (u - i)) for i in range(u // 2 + 1)))
def NN_rz(g: Nat,  s: Nat, r: Nat, t: Nat, u: Nat, v: Nat, x: Real, y: Real, z: Real, n: Nat) -> Real:
    return (NN_ry(g, s, r, t, u, x, y, n) if v == 0 else z * NN_ry(g, s, r, t, u, x, y, n + 1) if v == 1 else z * z * NN_ry(g, s, r, t, u, x, y, n + 2) + NN_ry(g, s, r, t, u, x, y, n + 1) if v == 2 else sum(hcf(v, i) * z ** (v - 2 * i) * NN_ry(g, s, r, t, u, x, y, n + (v - i)) for i in range(v // 2 + 1)))
def NN_Rp(g: Nat,  s: Nat, r: Nat, t: Nat, u: Nat, v: Nat) -> Real:
    return (NN_ry(g, s, r, t, u, (DN_x(g, s, 0) - DN_x(g, r, 0)), (DN_x(g, s, 1) - DN_x(g, r, 1)), 0) if v == 0 else hcf(v, v // 2) * NN_ry(g, s, r, t, u, (DN_x(g, s, 0) - DN_x(g, r, 0)), (DN_x(g, s, 1) - DN_x(g, r, 1)), 0 + (v - v // 2)) if v % 2 == 0 else real(0)) if DN_pl(g, s) == 1 and DN_pl(g, r) == 1 else NN_rz(g, s, r, t, u, v, (DN_x(g, s, 0) - DN_x(g, r, 0)), (DN_x(g, s, 1) - DN_x(g, r, 1)), (DN_x(g, s, 2) - DN_x(g, r, 2)), 0)
def NN_Rc(g: Nat,  h: Nat, k: Nat) -> Real:
    return NN_Rp(g, DN_hs(g, h), DN_hs(g, k), DN_ht(g, h, 0) + DN_ht(g, k, 0), DN_ht(g, h, 1) + DN_ht(g, k, 1), DN_ht(g, h, 2) + DN_ht(g, k, 2)) if (DN_ht(g, k, 0) + DN_ht(g, k, 1) + DN_ht(g, k, 2)) % 2 == 0 else -NN_Rp(g, DN_hs(g, h), DN_hs(g, k), DN_ht(g, h, 0) + DN_ht(g, k, 0), DN_ht(g, h, 1) + DN_ht(g, k, 1), DN_ht(g, h, 2) + DN_ht(g, k, 2))
def NN_d1(g: Nat,  w: Nat, c: Nat) -> Nat:
    return DN_ra(g, w) if DN_c0(g, DN_ra(g, w)) + c <= DN_ra(g, w) else DN_rb(g, w)
@table(ng,  DN_mr, DN_mw)
def NN_Rt(g: Nat,  w: Nat, c: Nat) -> Real:
    h = NN_d1(g, w, c)
    k = c + DN_c0(g, h) - DN_off(g, h)
    return NN_Rc(g, h, k) if k <= h else real(0)
def NN_Rm(g: Nat,  h: Nat, k: Nat) -> Real:
    c = k + DN_off(g, h) - DN_c0(g, h)
    w = DN_row(g, h)
    return NN_Rt(g, w, c) if DN_c0(g, h) <= k and k <= h and NN_d1(g, w, c) == h else NN_Rc(g, h, k)
def NN_R(g: Nat,  h: Nat, k: Nat) -> Real:
    return NN_Rm(g, h, k) if k <= h else NN_Rm(g, k, h)
def TN_Ff(g: Nat,  s: Nat, r: Nat, n: Nat) -> Real:
    return PhiN(g, DT_p(g, s), DT_p(g, r), (DT_x(g, s, 0) - DT_x(g, r, 0)) ** 2 + (DT_x(g, s, 1) - DT_x(g, r, 1)) ** 2 + (DT_x(g, s, 2) - DT_x(g, r, 2)) ** 2, n)
@table(ng,  DT_nr, DT_w + 1)
def TN_Ft(g: Nat,  w: Nat, c: Nat) -> Real:
    s = DT_rs(g, w)
    k = w - DT_r0(g, s)
    r = DT_lo(g, s) + c
    return TN_Ff(g, s, r, k) if r <= s else real(0) if k == 0 else TN_Ff(g, r - 1, s, DT_L(g, r - 1) + k)
def TN_F(g: Nat,  s: Nat, r: Nat, n: Nat) -> Real:
    k = n - DT_L(g, s)
    return TN_Ft(g, DT_r0(g, s) + n, r - DT_lo(g, s)) if k == 0 and r <= s and DT_lo(g, s) <= r and DT_rs(g, DT_r0(g, s) + n) == s else TN_Ft(g, DT_r0(g, r) + k, s + 1 - DT_lo(g, r)) if k != 0 and r <= s and DT_lo(g, r) <= s and DT_rs(g, DT_r0(g, r) + k) == r else TN_Ff(g, s, r, n)
def TN_rx(g: Nat,  s: Nat, r: Nat, t: Nat, x: Real, n: Nat) -> Real:
    return (TN_F(g, s, r, n) if t == 0 else x * TN_F(g, s, r, n + 1) if t == 1 else x * x * TN_F(g, s, r, n + 2) + TN_F(g, s, r, n + 1) if t == 2 else sum(hcf(t, i) * x ** (t - 2 * i) * TN_F(g, s, r, n + (t - i)) for i in range(t // 2 + 1)))
def TN_ry(g: Nat,  s: Nat, r: Nat, t: Nat, u: Nat, x: Real, y: Real, n: Nat) -> Real:
    return (TN_rx(g, s, r, t, x, n) if u == 0 else y * TN_rx(g, s, r, t, x, n + 1) if u == 1 else y * y * TN_rx(g, s, r, t, x, n + 2) + TN_rx(g, s, r, t, x, n + 1) if u == 2 else sum(hcf(u, i) * y ** (u - 2 * i) * TN_rx(g, s, r, t, x, n + (u - i)) for i in range(u // 2 + 1)))
def TN_rz(g: Nat,  s: Nat, r: Nat, t: Nat, u: Nat, v: Nat, x: Real, y: Real, z: Real, n: Nat) -> Real:
    return (TN_ry(g, s, r, t, u, x, y, n) if v == 0 else z * TN_ry(g, s, r, t, u, x, y, n + 1) if v == 1 else z * z * TN_ry(g, s, r, t, u, x, y, n + 2) + TN_ry(g, s, r, t, u, x, y, n + 1) if v == 2 else sum(hcf(v, i) * z ** (v - 2 * i) * TN_ry(g, s, r, t, u, x, y, n + (v - i)) for i in range(v // 2 + 1)))
def TN_Rp(g: Nat,  s: Nat, r: Nat, t: Nat, u: Nat, v: Nat) -> Real:
    return (TN_ry(g, s, r, t, u, (DT_x(g, s, 0) - DT_x(g, r, 0)), (DT_x(g, s, 1) - DT_x(g, r, 1)), 0) if v == 0 else hcf(v, v // 2) * TN_ry(g, s, r, t, u, (DT_x(g, s, 0) - DT_x(g, r, 0)), (DT_x(g, s, 1) - DT_x(g, r, 1)), 0 + (v - v // 2)) if v % 2 == 0 else real(0)) if DT_pl(g, s) == 1 and DT_pl(g, r) == 1 else TN_rz(g, s, r, t, u, v, (DT_x(g, s, 0) - DT_x(g, r, 0)), (DT_x(g, s, 1) - DT_x(g, r, 1)), (DT_x(g, s, 2) - DT_x(g, r, 2)), 0)
def TN_Rc(g: Nat,  h: Nat, k: Nat) -> Real:
    return TN_Rp(g, DT_hs(g, h), DT_hs(g, k), DT_ht(g, h, 0) + DT_ht(g, k, 0), DT_ht(g, h, 1) + DT_ht(g, k, 1), DT_ht(g, h, 2) + DT_ht(g, k, 2)) if (DT_ht(g, k, 0) + DT_ht(g, k, 1) + DT_ht(g, k, 2)) % 2 == 0 else -TN_Rp(g, DT_hs(g, h), DT_hs(g, k), DT_ht(g, h, 0) + DT_ht(g, k, 0), DT_ht(g, h, 1) + DT_ht(g, k, 1), DT_ht(g, h, 2) + DT_ht(g, k, 2))
def TN_d1(g: Nat,  w: Nat, c: Nat) -> Nat:
    return DT_ra(g, w) if DT_c0(g, DT_ra(g, w)) + c <= DT_ra(g, w) else DT_rb(g, w)
@table(ng,  DT_mr, DT_mw)
def TN_Rt(g: Nat,  w: Nat, c: Nat) -> Real:
    h = TN_d1(g, w, c)
    k = c + DT_c0(g, h) - DT_off(g, h)
    return TN_Rc(g, h, k) if k <= h else real(0)
def TN_Rm(g: Nat,  h: Nat, k: Nat) -> Real:
    c = k + DT_off(g, h) - DT_c0(g, h)
    w = DT_row(g, h)
    return TN_Rt(g, w, c) if DT_c0(g, h) <= k and k <= h and TN_d1(g, w, c) == h else TN_Rc(g, h, k)
def TN_R(g: Nat,  h: Nat, k: Nat) -> Real:
    return TN_Rm(g, h, k) if k <= h else TN_Rm(g, k, h)
def bZ_sh(g: Nat, i: Nat, j: Nat) -> Nat: ...
@table(ng,  m1, 4)
def bZ_ln(g: Nat,  f: Nat, d: Nat) -> Nat:
    return iln(g, f + 1, 0)
@table(ng,  m1, 4, 8)
def bZ_co(g: Nat,  f: Nat, d: Nat, e: Nat) -> Real:
    return ico(g, f + 1, 0, e) if e < bZ_ln(g, f, d) else real(0)
@table(ng,  m1, 4, 8)
def bZ_ix(g: Nat,  f: Nat, d: Nat, e: Nat) -> Nat:
    return DZ_hb(g, bZ_sh(g, f, d), ih(g, f + 1, 0, d, e, 2) % 2) + hloc(g, ih(g, f + 1, 0, d, e, 0), ih(g, f + 1, 0, d, e, 1), ih(g, f + 1, 0, d, e, 2)) if e < bZ_ln(g, f, d) else 0
assert all(DZ_s1(g, DZ_hs(g, bZ_ix(g, f, d, e))) == fsh(g, f + 1) and DZ_s2(g, DZ_hs(g, bZ_ix(g, f, d, e))) == fsh(g, 0) and DZ_ht(g, bZ_ix(g, f, d, e), 0) == ih(g, f + 1, 0, d, e, 0) and DZ_ht(g, bZ_ix(g, f, d, e), 1) == ih(g, f + 1, 0, d, e, 1) and DZ_ht(g, bZ_ix(g, f, d, e), 2) == ih(g, f + 1, 0, d, e, 2) for g in range(ng) for f in range(m1) for d in range(4) for e in range(bZ_ln(g, f,d))) # bZ
def bV_sh(g: Nat, i: Nat, j: Nat) -> Nat: ...
@table(ng,  m1, 4)
def bV_ln(g: Nat,  f: Nat, d: Nat) -> Nat:
    return iln(g, f + 1, 0)
@table(ng,  m1, 4, 8)
def bV_co(g: Nat,  f: Nat, d: Nat, e: Nat) -> Real:
    return ico(g, f + 1, 0, e) if e < bV_ln(g, f, d) else real(0)
@table(ng,  m1, 4, 8)
def bV_ix(g: Nat,  f: Nat, d: Nat, e: Nat) -> Nat:
    return DV_hb(g, bV_sh(g, f, d), ih(g, f + 1, 0, d, e, 2) % 2) + hloc(g, ih(g, f + 1, 0, d, e, 0), ih(g, f + 1, 0, d, e, 1), ih(g, f + 1, 0, d, e, 2)) if e < bV_ln(g, f, d) else 0
assert all(DV_s1(g, DV_hs(g, bV_ix(g, f, d, e))) == fsh(g, f + 1) and DV_s2(g, DV_hs(g, bV_ix(g, f, d, e))) == fsh(g, 0) and DV_ht(g, bV_ix(g, f, d, e), 0) == ih(g, f + 1, 0, d, e, 0) and DV_ht(g, bV_ix(g, f, d, e), 1) == ih(g, f + 1, 0, d, e, 1) and DV_ht(g, bV_ix(g, f, d, e), 2) == ih(g, f + 1, 0, d, e, 2) for g in range(ng) for f in range(m1) for d in range(4) for e in range(bV_ln(g, f,d))) # bV
def bY_sh(g: Nat, i: Nat, j: Nat) -> Nat: ...
@table(ng,  m1, 4)
def bY_ln(g: Nat,  f: Nat, d: Nat) -> Nat:
    return iln(g, f + 1, 0)
@table(ng,  m1, 4, 8)
def bY_co(g: Nat,  f: Nat, d: Nat, e: Nat) -> Real:
    return ico(g, f + 1, 0, e) if e < bY_ln(g, f, d) else real(0)
@table(ng,  m1, 4, 8)
def bY_ix(g: Nat,  f: Nat, d: Nat, e: Nat) -> Nat:
    return DY_hb(g, bY_sh(g, f, d), ih(g, f + 1, 0, d, e, 2) % 2) + hloc(g, ih(g, f + 1, 0, d, e, 0), ih(g, f + 1, 0, d, e, 1), ih(g, f + 1, 0, d, e, 2)) if e < bY_ln(g, f, d) else 0
assert all(DY_s1(g, DY_hs(g, bY_ix(g, f, d, e))) == fsh(g, f + 1) and DY_s2(g, DY_hs(g, bY_ix(g, f, d, e))) == fsh(g, 0) and DY_ht(g, bY_ix(g, f, d, e), 0) == ih(g, f + 1, 0, d, e, 0) and DY_ht(g, bY_ix(g, f, d, e), 1) == ih(g, f + 1, 0, d, e, 1) and DY_ht(g, bY_ix(g, f, d, e), 2) == ih(g, f + 1, 0, d, e, 2) for g in range(ng) for f in range(m1) for d in range(4) for e in range(bY_ln(g, f,d))) # bY
def bX_sh(g: Nat, i: Nat, j: Nat) -> Nat: ...
@table(ng,  m1, 4)
def bX_ln(g: Nat,  f: Nat, d: Nat) -> Nat:
    return iln(g, f + 1, 0)
@table(ng,  m1, 4, 8)
def bX_co(g: Nat,  f: Nat, d: Nat, e: Nat) -> Real:
    return ico(g, f + 1, 0, e) if e < bX_ln(g, f, d) else real(0)
@table(ng,  m1, 4, 8)
def bX_ix(g: Nat,  f: Nat, d: Nat, e: Nat) -> Nat:
    return DX_hb(g, bX_sh(g, f, d), ih(g, f + 1, 0, d, e, 2) % 2) + hloc(g, ih(g, f + 1, 0, d, e, 0), ih(g, f + 1, 0, d, e, 1), ih(g, f + 1, 0, d, e, 2)) if e < bX_ln(g, f, d) else 0
assert all(DX_s1(g, DX_hs(g, bX_ix(g, f, d, e))) == fsh(g, f + 1) and DX_s2(g, DX_hs(g, bX_ix(g, f, d, e))) == fsh(g, 0) and DX_ht(g, bX_ix(g, f, d, e), 0) == ih(g, f + 1, 0, d, e, 0) and DX_ht(g, bX_ix(g, f, d, e), 1) == ih(g, f + 1, 0, d, e, 1) and DX_ht(g, bX_ix(g, f, d, e), 2) == ih(g, f + 1, 0, d, e, 2) for g in range(ng) for f in range(m1) for d in range(4) for e in range(bX_ln(g, f,d))) # bX
def tZ_sh(g: Nat, i: Nat) -> Nat: ...
@table(ng,  nt)
def tZ_ln(g: Nat,  a: Nat) -> Nat:
    return iln(g, fT + a + 1, 0)
@table(ng,  nt, 1)
def tZ_co(g: Nat,  a: Nat, e: Nat) -> Real:
    return ico(g, fT + a + 1, 0, e) if e < tZ_ln(g, a) else real(0)
@table(ng,  nt, 1)
def tZ_ix(g: Nat,  a: Nat, e: Nat) -> Nat:
    return DZ_hb(g, tZ_sh(g, a), ih(g, fT + a + 1, 0, 0, e, 2) % 2) + hloc(g, ih(g, fT + a + 1, 0, 0, e, 0), ih(g, fT + a + 1, 0, 0, e, 1), ih(g, fT + a + 1, 0, 0, e, 2)) if e < tZ_ln(g, a) else 0
assert all(DZ_s1(g, DZ_hs(g, tZ_ix(g, a, e))) == fsh(g, fT + a + 1) and DZ_s2(g, DZ_hs(g, tZ_ix(g, a, e))) == fsh(g, 0) and DZ_ht(g, tZ_ix(g, a, e), 0) == ih(g, fT + a + 1, 0, 0, e, 0) and DZ_ht(g, tZ_ix(g, a, e), 1) == ih(g, fT + a + 1, 0, 0, e, 1) and DZ_ht(g, tZ_ix(g, a, e), 2) == ih(g, fT + a + 1, 0, 0, e, 2) for g in range(ng) for a in range(nt) for e in range(tZ_ln(g, a))) # tZ
def vV_sh(g: Nat, i: Nat, j: Nat) -> Nat: ...
@table(ng,  m1, nH)
def vV_ln(g: Nat,  f: Nat, j: Nat) -> Nat:
    return iln(g, f + 1, fH + j + 1)
@table(ng,  m1, nH, 8)
def vV_co(g: Nat,  f: Nat, j: Nat, e: Nat) -> Real:
    return ico(g, f + 1, fH + j + 1, e) if e < vV_ln(g, f, j) else real(0)
@table(ng,  m1, nH, 8)
def vV_ix(g: Nat,  f: Nat, j: Nat, e: Nat) -> Nat:
    return DV_hb(g, vV_sh(g, f, j), ih(g, f + 1, fH + j + 1, 0, e, 2) % 2) + hloc(g, ih(g, f + 1, fH + j + 1, 0, e, 0), ih(g, f + 1, fH + j + 1, 0, e, 1), ih(g, f + 1, fH + j + 1, 0, e, 2)) if e < vV_ln(g, f, j) else 0
assert all(DV_s1(g, DV_hs(g, vV_ix(g, f, j, e))) == fsh(g, f + 1) and DV_s2(g, DV_hs(g, vV_ix(g, f, j, e))) == fsh(g, fH + j + 1) and DV_ht(g, vV_ix(g, f, j, e), 0) == ih(g, f + 1, fH + j + 1, 0, e, 0) and DV_ht(g, vV_ix(g, f, j, e), 1) == ih(g, f + 1, fH + j + 1, 0, e, 1) and DV_ht(g, vV_ix(g, f, j, e), 2) == ih(g, f + 1, fH + j + 1, 0, e, 2) for g in range(ng) for f in range(m1) for j in range(nH) for e in range(vV_ln(g, f,j))) # vV
def yY_sh(g: Nat, i: Nat, j: Nat) -> Nat: ...
@table(ng,  nf, m0)
def yY_ln(g: Nat,  j: Nat, a: Nat) -> Nat:
    return iln(g, a + 1, fF + j + 1)
@table(ng,  nf, m0, 32)
def yY_co(g: Nat,  j: Nat, a: Nat, e: Nat) -> Real:
    return ico(g, a + 1, fF + j + 1, e) if e < yY_ln(g, j, a) else real(0)
@table(ng,  nf, m0, 32)
def yY_ix(g: Nat,  j: Nat, a: Nat, e: Nat) -> Nat:
    return DY_hb(g, yY_sh(g, j, a), ih(g, a + 1, fF + j + 1, 0, e, 2) % 2) + hloc(g, ih(g, a + 1, fF + j + 1, 0, e, 0), ih(g, a + 1, fF + j + 1, 0, e, 1), ih(g, a + 1, fF + j + 1, 0, e, 2)) if e < yY_ln(g, j, a) else 0
assert all(DY_s1(g, DY_hs(g, yY_ix(g, j, a, e))) == fsh(g, a + 1) and DY_s2(g, DY_hs(g, yY_ix(g, j, a, e))) == fsh(g, fF + j + 1) and DY_ht(g, yY_ix(g, j, a, e), 0) == ih(g, a + 1, fF + j + 1, 0, e, 0) and DY_ht(g, yY_ix(g, j, a, e), 1) == ih(g, a + 1, fF + j + 1, 0, e, 1) and DY_ht(g, yY_ix(g, j, a, e), 2) == ih(g, a + 1, fF + j + 1, 0, e, 2) for g in range(ng) for j in range(nf) for a in range(m0) for e in range(yY_ln(g, j,a))) # yY
def tT_sh(g: Nat, i: Nat, j: Nat) -> Nat: ...
@table(ng,  nT, m0)
def tT_ln(g: Nat,  t: Nat, a: Nat) -> Nat:
    return iln(g, a + 1, fT + 2 * t + 1)
@table(ng,  nT, m0, 8)
def tT_co(g: Nat,  t: Nat, a: Nat, e: Nat) -> Real:
    return ico(g, a + 1, fT + 2 * t + 1, e) if e < tT_ln(g, t, a) else real(0)
@table(ng,  nT, m0, 8)
def tT_ix(g: Nat,  t: Nat, a: Nat, e: Nat) -> Nat:
    return DT_hb(g, tT_sh(g, t, a), ih(g, a + 1, fT + 2 * t + 1, 0, e, 2) % 2) + hloc(g, ih(g, a + 1, fT + 2 * t + 1, 0, e, 0), ih(g, a + 1, fT + 2 * t + 1, 0, e, 1), ih(g, a + 1, fT + 2 * t + 1, 0, e, 2)) if e < tT_ln(g, t, a) else 0
assert all(DT_s1(g, DT_hs(g, tT_ix(g, t, a, e))) == fsh(g, a + 1) and DT_s2(g, DT_hs(g, tT_ix(g, t, a, e))) == fsh(g, fT + 2 * t + 1) and DT_ht(g, tT_ix(g, t, a, e), 0) == ih(g, a + 1, fT + 2 * t + 1, 0, e, 0) and DT_ht(g, tT_ix(g, t, a, e), 1) == ih(g, a + 1, fT + 2 * t + 1, 0, e, 1) and DT_ht(g, tT_ix(g, t, a, e), 2) == ih(g, a + 1, fT + 2 * t + 1, 0, e, 2) for g in range(ng) for t in range(nT) for a in range(m0) for e in range(tT_ln(g, t,a))) # tT
def pa1(g: Nat,  i: Nat) -> Nat:
    return pp(i) if fsh(g, pq(i) + 1) <= fsh(g, pp(i) + 1) else pq(i)
def pa2(g: Nat,  i: Nat) -> Nat:
    return pq(i) if fsh(g, pq(i) + 1) <= fsh(g, pp(i) + 1) else pp(i)
def nN_sh(g: Nat, i: Nat) -> Nat: ...
@table(ng,  mp)
def nN_ln(g: Nat,  i: Nat) -> Nat:
    return iln(g, pa1(g, i) + 1, pa2(g, i) + 1)
@table(ng,  mp, 32)
def nN_co(g: Nat,  i: Nat, e: Nat) -> Real:
    return ico(g, pa1(g, i) + 1, pa2(g, i) + 1, e) if e < nN_ln(g, i) else real(0)
@table(ng,  mp, 32)
def nN_ix(g: Nat,  i: Nat, e: Nat) -> Nat:
    return DN_hb(g, nN_sh(g, i), ih(g, pa1(g, i) + 1, pa2(g, i) + 1, 0, e, 2) % 2) + hloc(g, ih(g, pa1(g, i) + 1, pa2(g, i) + 1, 0, e, 0), ih(g, pa1(g, i) + 1, pa2(g, i) + 1, 0, e, 1), ih(g, pa1(g, i) + 1, pa2(g, i) + 1, 0, e, 2)) if e < nN_ln(g, i) else 0
assert all(DN_s1(g, DN_hs(g, nN_ix(g, i, e))) == fsh(g, pa1(g, i) + 1) and DN_s2(g, DN_hs(g, nN_ix(g, i, e))) == fsh(g, pa2(g, i) + 1) and DN_ht(g, nN_ix(g, i, e), 0) == ih(g, pa1(g, i) + 1, pa2(g, i) + 1, 0, e, 0) and DN_ht(g, nN_ix(g, i, e), 1) == ih(g, pa1(g, i) + 1, pa2(g, i) + 1, 0, e, 1) and DN_ht(g, nN_ix(g, i, e), 2) == ih(g, pa1(g, i) + 1, pa2(g, i) + 1, 0, e, 2) for g in range(ng) for i in range(mp) for e in range(nN_ln(g, i))) # nN
@table(ng,  DZ_nh, nz)
def hSz(g: Nat,  h: Nat, w: Nat) -> Real:
    return (sum(bZ_co(g, w, 0, e) * ZS_R(g, h, bZ_ix(g, w, 0, e)) for e in range(bZ_ln(g, w, 0))) if w < m0 else 1 / 2 * (sum(tZ_co(g, 2 * ((w - m0) // 2), e) * ZS_R(g, h, tZ_ix(g, 2 * ((w - m0) // 2), e)) for e in range(tZ_ln(g, 2 * ((w - m0) // 2)))) + (-1) ** (w - m0) * sum(tZ_co(g, 2 * ((w - m0) // 2) + 1, e) * ZS_R(g, h, tZ_ix(g, 2 * ((w - m0) // 2) + 1, e)) for e in range(tZ_ln(g, 2 * ((w - m0) // 2) + 1)))))
@table(ng,  DZ_nh, nz)
def hGz(g: Nat,  h: Nat, w: Nat) -> Real:
    return (sum(bZ_co(g, w, 0, e) * ZG_R(g, h, bZ_ix(g, w, 0, e)) for e in range(bZ_ln(g, w, 0))) if w < m0 else 1 / 2 * (sum(tZ_co(g, 2 * ((w - m0) // 2), e) * ZG_R(g, h, tZ_ix(g, 2 * ((w - m0) // 2), e)) for e in range(tZ_ln(g, 2 * ((w - m0) // 2)))) + (-1) ** (w - m0) * sum(tZ_co(g, 2 * ((w - m0) // 2) + 1, e) * ZG_R(g, h, tZ_ix(g, 2 * ((w - m0) // 2) + 1, e)) for e in range(tZ_ln(g, 2 * ((w - m0) // 2) + 1)))))
@table(ng,  DZ_nh, m1)
def hSb(g: Nat,  h: Nat, f: Nat) -> Real:
    return sum(bZ_co(g, f, 0, e) * ZS_R(g, h, bZ_ix(g, f, 0, e)) for e in range(bZ_ln(g, f, 0)))
@table(ng,  DZ_nh, m1)
def hGt(g: Nat,  h: Nat, f: Nat) -> Real:
    return (kap(g) * sum(bZ_co(g, f, 0, e) * ZG_R(g, h, bZ_ix(g, f, 0, e)) for e in range(bZ_ln(g, f, 0))) - 1 / 2 * sum(sum(bZ_co(g, f, d + 1, e) * ZG_R(g, h, bZ_ix(g, f, d + 1, e)) for e in range(bZ_ln(g, f, d + 1))) for d in range(3)))
@table(ng,  DV_nh, m1)
def hGv(g: Nat,  h: Nat, f: Nat) -> Real:
    return sum(sum(vV_co(g, f, j, e) * VG_R(g, h, vV_ix(g, f, j, e)) for e in range(vV_ln(g, f, j))) for j in range(nH))
@table(ng,  2)
def c_no(g: Nat,  p: Nat) -> Nat:
    return sum(1 if pm(g, j) % 2 == p else 0 for j in range(no))
@table(ng,  no)
def r_no(g: Nat,  j: Nat) -> Nat:
    return sum(1 if pm(g, i) % 2 == pm(g, j) % 2 else 0 for i in range(j))
@table(ng,  2, no)
def l_no(g: Nat,  p: Nat, k: Nat) -> Nat:
    return sum(j if pm(g, j) % 2 == p and r_no(g, j) == k else 0 for j in range(no))
assert all(all(l_no(g, p,k) < no and pm(g, l_no(g, p,k)) % 2 == p and r_no(g, l_no(g, p,k)) == k for p in range(2) for k in range(c_no(g, p))) and all(r_no(g, j) < c_no(g, pm(g, j) % 2) and l_no(g, pm(g, j) % 2, r_no(g, j)) == j for j in range(no)) for g in range(ng)) # l_no
@table(ng,  2)
def c_na(g: Nat,  p: Nat) -> Nat:
    return sum(1 if pm(g, j) % 2 == p else 0 for j in range(na))
@table(ng,  na)
def r_na(g: Nat,  j: Nat) -> Nat:
    return sum(1 if pm(g, i) % 2 == pm(g, j) % 2 else 0 for i in range(j))
@table(ng,  2, na)
def l_na(g: Nat,  p: Nat, k: Nat) -> Nat:
    return sum(j if pm(g, j) % 2 == p and r_na(g, j) == k else 0 for j in range(na))
assert all(all(l_na(g, p,k) < na and pm(g, l_na(g, p,k)) % 2 == p and r_na(g, l_na(g, p,k)) == k for p in range(2) for k in range(c_na(g, p))) and all(r_na(g, j) < c_na(g, pm(g, j) % 2) and l_na(g, pm(g, j) % 2, r_na(g, j)) == j for j in range(na)) for g in range(ng)) # l_na
@table(ng,  2)
def c_nx(g: Nat,  p: Nat) -> Nat:
    return sum(1 if pm(g, j) % 2 == p else 0 for j in range(nx))
@table(ng,  nx)
def r_nx(g: Nat,  j: Nat) -> Nat:
    return sum(1 if pm(g, i) % 2 == pm(g, j) % 2 else 0 for i in range(j))
@table(ng,  2, nx)
def l_nx(g: Nat,  p: Nat, k: Nat) -> Nat:
    return sum(j if pm(g, j) % 2 == p and r_nx(g, j) == k else 0 for j in range(nx))
assert all(all(l_nx(g, p,k) < nx and pm(g, l_nx(g, p,k)) % 2 == p and r_nx(g, l_nx(g, p,k)) == k for p in range(2) for k in range(c_nx(g, p))) and all(r_nx(g, j) < c_nx(g, pm(g, j) % 2) and l_nx(g, pm(g, j) % 2, r_nx(g, j)) == j for j in range(nx)) for g in range(ng)) # l_nx
@table(ng,  2)
def c_nu(g: Nat,  p: Nat) -> Nat:
    return sum(1 if pm(g, j) % 2 == p else 0 for j in range(nu))
@table(ng,  nu)
def r_nu(g: Nat,  j: Nat) -> Nat:
    return sum(1 if pm(g, i) % 2 == pm(g, j) % 2 else 0 for i in range(j))
@table(ng,  2, nu)
def l_nu(g: Nat,  p: Nat, k: Nat) -> Nat:
    return sum(j if pm(g, j) % 2 == p and r_nu(g, j) == k else 0 for j in range(nu))
assert all(all(l_nu(g, p,k) < nu and pm(g, l_nu(g, p,k)) % 2 == p and r_nu(g, l_nu(g, p,k)) == k for p in range(2) for k in range(c_nu(g, p))) and all(r_nu(g, j) < c_nu(g, pm(g, j) % 2) and l_nu(g, pm(g, j) % 2, r_nu(g, j)) == j for j in range(nu)) for g in range(ng)) # l_nu
@table(ng,  2)
def c_nc(g: Nat,  p: Nat) -> Nat:
    return sum(1 if pm(g, j) % 2 == p else 0 for j in range(nc))
@table(ng,  nc)
def r_nc(g: Nat,  j: Nat) -> Nat:
    return sum(1 if pm(g, i) % 2 == pm(g, j) % 2 else 0 for i in range(j))
@table(ng,  2, nc)
def l_nc(g: Nat,  p: Nat, k: Nat) -> Nat:
    return sum(j if pm(g, j) % 2 == p and r_nc(g, j) == k else 0 for j in range(nc))
assert all(all(l_nc(g, p,k) < nc and pm(g, l_nc(g, p,k)) % 2 == p and r_nc(g, l_nc(g, p,k)) == k for p in range(2) for k in range(c_nc(g, p))) and all(r_nc(g, j) < c_nc(g, pm(g, j) % 2) and l_nc(g, pm(g, j) % 2, r_nc(g, j)) == j for j in range(nc)) for g in range(ng)) # l_nc
def c_m0(g: Nat,  p: Nat) -> Nat:
    return m0e if p == 0 else m0 - m0e
def l_m0(g: Nat,  p: Nat, k: Nat) -> Nat:
    return k + p * m0e
def r_m0(g: Nat,  j: Nat) -> Nat:
    return j if j < m0e else j - m0e
assert all(all(l_m0(g, p,k) < m0 and pz(g, l_m0(g, p,k)) % 2 == p and r_m0(g, l_m0(g, p,k)) == k for p in range(2) for k in range(c_m0(g, p))) and all(r_m0(g, j) < c_m0(g, pz(g, j) % 2) and l_m0(g, pz(g, j) % 2, r_m0(g, j)) == j for j in range(m0)) for g in range(ng)) # l_m0
@table(ng,  2)
def c_nz(g: Nat,  p: Nat) -> Nat:
    return sum(1 if pz(g, j) % 2 == p else 0 for j in range(nz))
@table(ng,  nz)
def r_nz(g: Nat,  j: Nat) -> Nat:
    return sum(1 if pz(g, i) % 2 == pz(g, j) % 2 else 0 for i in range(j))
@table(ng,  2, nz)
def l_nz(g: Nat,  p: Nat, k: Nat) -> Nat:
    return sum(j if pz(g, j) % 2 == p and r_nz(g, j) == k else 0 for j in range(nz))
assert all(all(l_nz(g, p,k) < nz and pz(g, l_nz(g, p,k)) % 2 == p and r_nz(g, l_nz(g, p,k)) == k for p in range(2) for k in range(c_nz(g, p))) and all(r_nz(g, j) < c_nz(g, pz(g, j) % 2) and l_nz(g, pz(g, j) % 2, r_nz(g, j)) == j for j in range(nz)) for g in range(ng)) # l_nz
@table(ng,  2)
def c_m1(g: Nat,  p: Nat) -> Nat:
    return sum(1 if pb(g, j) % 2 == p else 0 for j in range(m1))
@table(ng,  m1)
def r_m1(g: Nat,  j: Nat) -> Nat:
    return sum(1 if pb(g, i) % 2 == pb(g, j) % 2 else 0 for i in range(j))
@table(ng,  2, m1)
def l_m1(g: Nat,  p: Nat, k: Nat) -> Nat:
    return sum(j if pb(g, j) % 2 == p and r_m1(g, j) == k else 0 for j in range(m1))
assert all(all(l_m1(g, p,k) < m1 and pb(g, l_m1(g, p,k)) % 2 == p and r_m1(g, l_m1(g, p,k)) == k for p in range(2) for k in range(c_m1(g, p))) and all(r_m1(g, j) < c_m1(g, pb(g, j) % 2) and l_m1(g, pb(g, j) % 2, r_m1(g, j)) == j for j in range(m1)) for g in range(ng)) # l_m1
@table(ng,  2)
def c_nt(g: Nat,  p: Nat) -> Nat:
    return sum(1 if pid(g, j) % 2 == p else 0 for j in range(nt))
@table(ng,  nt)
def r_nt(g: Nat,  j: Nat) -> Nat:
    return sum(1 if pid(g, i) % 2 == pid(g, j) % 2 else 0 for i in range(j))
@table(ng,  2, nt)
def l_nt(g: Nat,  p: Nat, k: Nat) -> Nat:
    return sum(j if pid(g, j) % 2 == p and r_nt(g, j) == k else 0 for j in range(nt))
assert all(all(l_nt(g, p,k) < nt and pid(g, l_nt(g, p,k)) % 2 == p and r_nt(g, l_nt(g, p,k)) == k for p in range(2) for k in range(c_nt(g, p))) and all(r_nt(g, j) < c_nt(g, pid(g, j) % 2) and l_nt(g, pid(g, j) % 2, r_nt(g, j)) == j for j in range(nt)) for g in range(ng)) # l_nt
@table(ng,  2)
def c_n2(g: Nat,  p: Nat) -> Nat:
    return sum(1 if pid(g, j) % 2 == p else 0 for j in range(n2))
@table(ng,  n2)
def r_n2(g: Nat,  j: Nat) -> Nat:
    return sum(1 if pid(g, i) % 2 == pid(g, j) % 2 else 0 for i in range(j))
@table(ng,  2, n2)
def l_n2(g: Nat,  p: Nat, k: Nat) -> Nat:
    return sum(j if pid(g, j) % 2 == p and r_n2(g, j) == k else 0 for j in range(n2))
assert all(all(l_n2(g, p,k) < n2 and pid(g, l_n2(g, p,k)) % 2 == p and r_n2(g, l_n2(g, p,k)) == k for p in range(2) for k in range(c_n2(g, p))) and all(r_n2(g, j) < c_n2(g, pid(g, j) % 2) and l_n2(g, pid(g, j) % 2, r_n2(g, j)) == j for j in range(n2)) for g in range(ng)) # l_n2
@table(ng,  2)
def c_nl(g: Nat,  p: Nat) -> Nat:
    return sum(1 if pl(g, j) % 2 == p else 0 for j in range(nl))
@table(ng,  nl)
def r_nl(g: Nat,  j: Nat) -> Nat:
    return sum(1 if pl(g, i) % 2 == pl(g, j) % 2 else 0 for i in range(j))
@table(ng,  2, nl)
def l_nl(g: Nat,  p: Nat, k: Nat) -> Nat:
    return sum(j if pl(g, j) % 2 == p and r_nl(g, j) == k else 0 for j in range(nl))
assert all(all(l_nl(g, p,k) < nl and pl(g, l_nl(g, p,k)) % 2 == p and r_nl(g, l_nl(g, p,k)) == k for p in range(2) for k in range(c_nl(g, p))) and all(r_nl(g, j) < c_nl(g, pl(g, j) % 2) and l_nl(g, pl(g, j) % 2, r_nl(g, j)) == j for j in range(nl)) for g in range(ng)) # l_nl
@table(ng,  2)
def c_nf(g: Nat,  p: Nat) -> Nat:
    return sum(1 if pF(g, j) % 2 == p else 0 for j in range(nf))
@table(ng,  nf)
def r_nf(g: Nat,  j: Nat) -> Nat:
    return sum(1 if pF(g, i) % 2 == pF(g, j) % 2 else 0 for i in range(j))
@table(ng,  2, nf)
def l_nf(g: Nat,  p: Nat, k: Nat) -> Nat:
    return sum(j if pF(g, j) % 2 == p and r_nf(g, j) == k else 0 for j in range(nf))
assert all(all(l_nf(g, p,k) < nf and pF(g, l_nf(g, p,k)) % 2 == p and r_nf(g, l_nf(g, p,k)) == k for p in range(2) for k in range(c_nf(g, p))) and all(r_nf(g, j) < c_nf(g, pF(g, j) % 2) and l_nf(g, pF(g, j) % 2, r_nf(g, j)) == j for j in range(nf)) for g in range(ng)) # l_nf
@table(ng,  2)
def c_nm(g: Nat,  p: Nat) -> Nat:
    return sum(1 if pmm(g, j) % 2 == p else 0 for j in range(nm))
@table(ng,  nm)
def r_nm(g: Nat,  j: Nat) -> Nat:
    return sum(1 if pmm(g, i) % 2 == pmm(g, j) % 2 else 0 for i in range(j))
@table(ng,  2, nm)
def l_nm(g: Nat,  p: Nat, k: Nat) -> Nat:
    return sum(j if pmm(g, j) % 2 == p and r_nm(g, j) == k else 0 for j in range(nm))
assert all(all(l_nm(g, p,k) < nm and pmm(g, l_nm(g, p,k)) % 2 == p and r_nm(g, l_nm(g, p,k)) == k for p in range(2) for k in range(c_nm(g, p))) and all(r_nm(g, j) < c_nm(g, pmm(g, j) % 2) and l_nm(g, pmm(g, j) % 2, r_nm(g, j)) == j for j in range(nm)) for g in range(ng)) # l_nm
@table(ng,  2)
def c_nk(g: Nat,  p: Nat) -> Nat:
    return sum(1 if pkk(g, j) % 2 == p else 0 for j in range(nk))
@table(ng,  nk)
def r_nk(g: Nat,  j: Nat) -> Nat:
    return sum(1 if pkk(g, i) % 2 == pkk(g, j) % 2 else 0 for i in range(j))
@table(ng,  2, nk)
def l_nk(g: Nat,  p: Nat, k: Nat) -> Nat:
    return sum(j if pkk(g, j) % 2 == p and r_nk(g, j) == k else 0 for j in range(nk))
assert all(all(l_nk(g, p,k) < nk and pkk(g, l_nk(g, p,k)) % 2 == p and r_nk(g, l_nk(g, p,k)) == k for p in range(2) for k in range(c_nk(g, p))) and all(r_nk(g, j) < c_nk(g, pkk(g, j) % 2) and l_nk(g, pkk(g, j) % 2, r_nk(g, j)) == j for j in range(nk)) for g in range(ng)) # l_nk
@table(ng,  2)
def c_np(g: Nat,  p: Nat) -> Nat:
    return sum(1 if pP(g, j) % 2 == p else 0 for j in range(np))
@table(ng,  np)
def r_np(g: Nat,  j: Nat) -> Nat:
    return sum(1 if pP(g, i) % 2 == pP(g, j) % 2 else 0 for i in range(j))
@table(ng,  2, np)
def l_np(g: Nat,  p: Nat, k: Nat) -> Nat:
    return sum(j if pP(g, j) % 2 == p and r_np(g, j) == k else 0 for j in range(np))
assert all(all(l_np(g, p,k) < np and pP(g, l_np(g, p,k)) % 2 == p and r_np(g, l_np(g, p,k)) == k for p in range(2) for k in range(c_np(g, p))) and all(r_np(g, j) < c_np(g, pP(g, j) % 2) and l_np(g, pP(g, j) % 2, r_np(g, j)) == j for j in range(np)) for g in range(ng)) # l_np
@table(ng,  2)
def c_ns(g: Nat,  p: Nat) -> Nat:
    return sum(1 if pP(g, j) % 2 == p else 0 for j in range(ns))
@table(ng,  ns)
def r_ns(g: Nat,  j: Nat) -> Nat:
    return sum(1 if pP(g, i) % 2 == pP(g, j) % 2 else 0 for i in range(j))
@table(ng,  2, ns)
def l_ns(g: Nat,  p: Nat, k: Nat) -> Nat:
    return sum(j if pP(g, j) % 2 == p and r_ns(g, j) == k else 0 for j in range(ns))
assert all(all(l_ns(g, p,k) < ns and pP(g, l_ns(g, p,k)) % 2 == p and r_ns(g, l_ns(g, p,k)) == k for p in range(2) for k in range(c_ns(g, p))) and all(r_ns(g, j) < c_ns(g, pP(g, j) % 2) and l_ns(g, pP(g, j) % 2, r_ns(g, j)) == j for j in range(ns)) for g in range(ng)) # l_ns
@table(ng,  2)
def c_nkk(g: Nat,  p: Nat) -> Nat:
    return sum(1 if pka(g, j) % 2 == p else 0 for j in range(nkk))
@table(ng,  nkk)
def r_nkk(g: Nat,  j: Nat) -> Nat:
    return sum(1 if pka(g, i) % 2 == pka(g, j) % 2 else 0 for i in range(j))
@table(ng,  2, nkk)
def l_nkk(g: Nat,  p: Nat, k: Nat) -> Nat:
    return sum(j if pka(g, j) % 2 == p and r_nkk(g, j) == k else 0 for j in range(nkk))
assert all(all(l_nkk(g, p,k) < nkk and pka(g, l_nkk(g, p,k)) % 2 == p and r_nkk(g, l_nkk(g, p,k)) == k for p in range(2) for k in range(c_nkk(g, p))) and all(r_nkk(g, j) < c_nkk(g, pka(g, j) % 2) and l_nkk(g, pka(g, j) % 2, r_nkk(g, j)) == j for j in range(nkk)) for g in range(ng)) # l_nkk
hy = DY_nh
def phy(g: Nat,  h: Nat) -> Nat:
    return DY_ht(g, h, 2)
@table(ng,  2)
def c_hy(g: Nat,  p: Nat) -> Nat:
    return sum(1 if phy(g, j) % 2 == p else 0 for j in range(hy))
@table(ng,  hy)
def r_hy(g: Nat,  j: Nat) -> Nat:
    return sum(1 if phy(g, i) % 2 == phy(g, j) % 2 else 0 for i in range(j))
@table(ng,  2, hy)
def l_hy(g: Nat,  p: Nat, k: Nat) -> Nat:
    return sum(j if phy(g, j) % 2 == p and r_hy(g, j) == k else 0 for j in range(hy))
assert all(all(l_hy(g, p,k) < hy and phy(g, l_hy(g, p,k)) % 2 == p and r_hy(g, l_hy(g, p,k)) == k for p in range(2) for k in range(c_hy(g, p))) and all(r_hy(g, j) < c_hy(g, phy(g, j) % 2) and l_hy(g, phy(g, j) % 2, r_hy(g, j)) == j for j in range(hy)) for g in range(ng)) # l_hy
def z1(a: Nat, p: Nat) -> Nat:
    return m0 + (a // 2 * 2 + p)
def z2(a: Nat, p: Nat) -> Nat:
    return m0 + (a // 2 * 2 + (a + p) % 2)
@table(ng,  nz, nz)
def SZ(g: Nat,  z: Nat, w: Nat) -> Real:
    return ((sum(bZ_co(g, max(z, w), 0, e) * hSz(g, bZ_ix(g, max(z, w), 0, e), min(z, w)) for e in range(bZ_ln(g, max(z, w), 0))) if max(z, w) < m0 else 1 / 2 * (sum(tZ_co(g, 2 * ((max(z, w) - m0) // 2), e) * hSz(g, tZ_ix(g, 2 * ((max(z, w) - m0) // 2), e), min(z, w)) for e in range(tZ_ln(g, 2 * ((max(z, w) - m0) // 2)))) + (-1) ** (max(z, w) - m0) * sum(tZ_co(g, 2 * ((max(z, w) - m0) // 2) + 1, e) * hSz(g, tZ_ix(g, 2 * ((max(z, w) - m0) // 2) + 1, e), min(z, w)) for e in range(tZ_ln(g, 2 * ((max(z, w) - m0) // 2) + 1)))))) if (pz(g, w) + pz(g, z)) % 2 == 0 else real(0)
@table(ng,  nz, nz)
def GZ(g: Nat,  z: Nat, w: Nat) -> Real:
    return ((sum(bZ_co(g, max(z, w), 0, e) * hGz(g, bZ_ix(g, max(z, w), 0, e), min(z, w)) for e in range(bZ_ln(g, max(z, w), 0))) if max(z, w) < m0 else 1 / 2 * (sum(tZ_co(g, 2 * ((max(z, w) - m0) // 2), e) * hGz(g, tZ_ix(g, 2 * ((max(z, w) - m0) // 2), e), min(z, w)) for e in range(tZ_ln(g, 2 * ((max(z, w) - m0) // 2)))) + (-1) ** (max(z, w) - m0) * sum(tZ_co(g, 2 * ((max(z, w) - m0) // 2) + 1, e) * hGz(g, tZ_ix(g, 2 * ((max(z, w) - m0) // 2) + 1, e), min(z, w)) for e in range(tZ_ln(g, 2 * ((max(z, w) - m0) // 2) + 1)))))) if (pz(g, w) + pz(g, z)) % 2 == 0 else real(0)
@table(ng,  nz, m1)
def SZb(g: Nat,  z: Nat, f: Nat) -> Real:
    return ((sum(bZ_co(g, z, 0, e) * hSb(g, bZ_ix(g, z, 0, e), f) for e in range(bZ_ln(g, z, 0))) if z < m0 else 1 / 2 * (sum(tZ_co(g, 2 * ((z - m0) // 2), e) * hSb(g, tZ_ix(g, 2 * ((z - m0) // 2), e), f) for e in range(tZ_ln(g, 2 * ((z - m0) // 2)))) + (-1) ** (z - m0) * sum(tZ_co(g, 2 * ((z - m0) // 2) + 1, e) * hSb(g, tZ_ix(g, 2 * ((z - m0) // 2) + 1, e), f) for e in range(tZ_ln(g, 2 * ((z - m0) // 2) + 1)))))) if (pb(g, f) + pz(g, z)) % 2 == 0 else real(0)
@table(ng,  nz, m1)
def GZt(g: Nat,  z: Nat, f: Nat) -> Real:
    return ((sum(bZ_co(g, z, 0, e) * hGt(g, bZ_ix(g, z, 0, e), f) for e in range(bZ_ln(g, z, 0))) if z < m0 else 1 / 2 * (sum(tZ_co(g, 2 * ((z - m0) // 2), e) * hGt(g, tZ_ix(g, 2 * ((z - m0) // 2), e), f) for e in range(tZ_ln(g, 2 * ((z - m0) // 2)))) + (-1) ** (z - m0) * sum(tZ_co(g, 2 * ((z - m0) // 2) + 1, e) * hGt(g, tZ_ix(g, 2 * ((z - m0) // 2) + 1, e), f) for e in range(tZ_ln(g, 2 * ((z - m0) // 2) + 1)))))) if (pb(g, f) + pz(g, z)) % 2 == 0 else real(0)
@table(ng,  m1, m1)
def Gtt(g: Nat,  e1: Nat, f: Nat) -> Real:
    return ((kap(g) * sum(bZ_co(g, e1, 0, e) * hGt(g, bZ_ix(g, e1, 0, e), f) for e in range(bZ_ln(g, e1, 0))) - 1 / 2 * sum(sum(bZ_co(g, e1, d + 1, e) * hGt(g, bZ_ix(g, e1, d + 1, e), f) for e in range(bZ_ln(g, e1, d + 1))) for d in range(3)))) if (pb(g, e1) + pb(g, f)) % 2 == 0 else real(0)
@table(ng,  m1, m1)
def Gvv(g: Nat,  e1: Nat, f: Nat) -> Real:
    return (sum(sum(vV_co(g, e1, j, e) * hGv(g, vV_ix(g, e1, j, e), f) for e in range(vV_ln(g, e1, j))) for j in range(nH))) if (pb(g, e1) + pb(g, f)) % 2 == 0 else real(0)
@table(ng,  m1, m1)
def Gvt(g: Nat,  f: Nat, e1: Nat) -> Real:
    return ((kap(g) * sum(bV_co(g, e1, 0, e) * hGv(g, bV_ix(g, e1, 0, e), f) for e in range(bV_ln(g, e1, 0))) - 1 / 2 * sum(sum(bV_co(g, e1, d + 1, e) * hGv(g, bV_ix(g, e1, d + 1, e), f) for e in range(bV_ln(g, e1, d + 1))) for d in range(3)))) if (pb(g, e1) + pb(g, f)) % 2 == 0 else real(0)
@table(ng,  m1, m0)
def Gvb(g: Nat,  f: Nat, a: Nat) -> Real:
    return (sum(bV_co(g, a, 0, e) * hGv(g, bV_ix(g, a, 0, e), f) for e in range(bV_ln(g, a, 0)))) if (pb(g, f) + pz(g, a)) % 2 == 0 else real(0)
def nS1_() -> Nat: ...
nS1 = nS1_()
@table(ng,  nS1, nS1, 5, 7)
def VF_F(g: Nat,  s: Nat, r: Nat, A: Nat, n: Nat) -> Real:
    p = sa(g, s) + sb(g, r)
    d = (px(g, s, r, 0) - XA(g, A, 0)) ** 2 + (px(g, s, r, 1) - XA(g, A, 1)) ** 2 + (px(g, s, r, 2) - XA(g, A, 2)) ** 2
    return sum(fnr(g, fG + j + 1) * hf0(p, sa(g, fsh(g, fG + j + 1)), d, n) if sat(g, fsh(g, fG + j + 1)) == A else real(0) for j in range(nG))
def VF_rx(g: Nat,  s: Nat, r: Nat, A: Nat, t: Nat, x: Real, n: Nat) -> Real:
    return (VF_F(g, s, r, A, n) if t == 0 else x * VF_F(g, s, r, A, n + 1) if t == 1 else x * x * VF_F(g, s, r, A, n + 2) + VF_F(g, s, r, A, n + 1) if t == 2 else sum(hcf(t, i) * x ** (t - 2 * i) * VF_F(g, s, r, A, n + (t - i)) for i in range(t // 2 + 1)))
def VF_ry(g: Nat,  s: Nat, r: Nat, A: Nat, t: Nat, u: Nat, x: Real, y: Real, n: Nat) -> Real:
    return (VF_rx(g, s, r, A, t, x, n) if u == 0 else y * VF_rx(g, s, r, A, t, x, n + 1) if u == 1 else y * y * VF_rx(g, s, r, A, t, x, n + 2) + VF_rx(g, s, r, A, t, x, n + 1) if u == 2 else sum(hcf(u, i) * y ** (u - 2 * i) * VF_rx(g, s, r, A, t, x, n + (u - i)) for i in range(u // 2 + 1)))
def VF_rz(g: Nat,  s: Nat, r: Nat, A: Nat, t: Nat, u: Nat, v: Nat, x: Real, y: Real, z: Real, n: Nat) -> Real:
    return (VF_ry(g, s, r, A, t, u, x, y, n) if v == 0 else z * VF_ry(g, s, r, A, t, u, x, y, n + 1) if v == 1 else z * z * VF_ry(g, s, r, A, t, u, x, y, n + 2) + VF_ry(g, s, r, A, t, u, x, y, n + 1) if v == 2 else sum(hcf(v, i) * z ** (v - 2 * i) * VF_ry(g, s, r, A, t, u, x, y, n + (v - i)) for i in range(v // 2 + 1)))
def VFh(g: Nat,  s: Nat, r: Nat, t: Nat, u: Nat, v: Nat) -> Real:
    return sum(VF_rz(g, s, r, A, t, u, v, (px(g, s, r, 0) - XA(g, A, 0)), (px(g, s, r, 1) - XA(g, A, 1)), (px(g, s, r, 2) - XA(g, A, 2)), 0) for A in range(5))
def VFi(g: Nat,  f: Nat, k: Nat) -> Real:
    return sum(ico(g, f, k, e) * VFh(g, fsh(g, f), fsh(g, k), ih(g, f, k, 0, e, 0), ih(g, f, k, 0, e, 1), ih(g, f, k, 0, e, 2)) for e in range(iln(g, f,k)))
@table(ng)
def alf(g: Nat) -> Real:
    return 1 - sum(hep(g, A) for A in range(5))
@table(ng)
def alr(g: Nat) -> Real:
    return 1 - sum(hde(g, A) for A in range(5)) - d1(g)
@table(ng,  m1, m1)
def Hk(g: Nat,  e1: Nat, f: Nat) -> Real:
    return (alf(g) * (kap(g) * sum(bZ_co(g, e1, 0, e) * hSb(g, bZ_ix(g, e1, 0, e), f) for e in range(bZ_ln(g, e1, 0))) - 1 / 2 * sum(sum(bZ_co(g, e1, d + 1, e) * hSb(g, bZ_ix(g, e1, d + 1, e), f) for e in range(bZ_ln(g, e1, d + 1))) for d in range(3))) + (kapt(g) - 5 / 100000000 - alf(g) * kap(g)) * sum(bZ_co(g, e1, 0, e) * hSb(g, bZ_ix(g, e1, 0, e), f) for e in range(bZ_ln(g, e1, 0))) + VFi(g, e1 + 1, f + 1)) if (pb(g, e1) + pb(g, f)) % 2 == 0 else real(0)
def B_d(g: Nat, i: Nat, j: Nat) -> Real: ...
@table(ng,  nu, m1)
def B(g: Nat,  u: Nat, e: Nat) -> Real:
    return (B_d(g, u,e)) if (pb(g, e) + pm(g, u)) % 2 == 0 else real(0)
def Cd_d(g: Nat, i: Nat, j: Nat) -> Real: ...
@table(ng,  nu, nu)
def Cd(g: Nat,  u: Nat, v: Nat) -> Real:
    return (Cd_d(g, u,v)) if (pm(g, u) + pm(g, v)) % 2 == 0 else real(0)
def Pm_d(g: Nat, i: Nat, j: Nat) -> Real: ...
@table(ng,  na, nu)
def Pm(g: Nat,  p: Nat, u: Nat) -> Real:
    return (Pm_d(g, p,u)) if (pm(g, p) + pm(g, u)) % 2 == 0 else real(0)
def wq(g: Nat, i: Nat) -> Real: ...
def wA(g: Nat, i: Nat) -> Real: ...
def eh(g: Nat, i: Nat) -> Real: ...
def Cz_d(g: Nat, i: Nat, j: Nat) -> Real: ...
@table(ng,  nm, nz)
def Cz(g: Nat,  m: Nat, z: Nat) -> Real:
    return (Cz_d(g, m,z)) if (pmm(g, m) + pz(g, z)) % 2 == 0 else real(0)
def tA_d(g: Nat, i: Nat, j: Nat, k: Nat, l: Nat) -> Real: ...
@table(ng,  nc, no, nk, nx)
def tA(g: Nat,  h: Nat, j: Nat, n: Nat, x: Nat) -> Real:
    return (tA_d(g, h,j,n,x)) if (pkk(g, n) + pm(g, x)) % 2 == 0 else real(0)
def tB_d(g: Nat, i: Nat, j: Nat, k: Nat, l: Nat) -> Real: ...
@table(ng,  nc, no, nk, nx)
def tB(g: Nat,  h: Nat, j: Nat, n: Nat, y: Nat) -> Real:
    return (tB_d(g, h,j,n,y)) if (pkk(g, n) + pm(g, h) + pm(g, j) + pm(g, y)) % 2 == 0 else real(0)
def l0_d(g: Nat, i: Nat, j: Nat) -> Real: ...
@table(ng,  nm, no)
def l0(g: Nat,  m: Nat, i: Nat) -> Real:
    return (l0_d(g, m,i)) if (pm(g, i) + pmm(g, m)) % 2 == 0 else real(0)
def y0_d(g: Nat, i: Nat, j: Nat, k: Nat) -> Real: ...
@table(ng,  nl, na, na)
def y0(g: Nat,  la: Nat, p: Nat, q: Nat) -> Real:
    return (y0_d(g, la,p,q)) if (pl(g, la) + pm(g, p) + pm(g, q)) % 2 == 0 else real(0)
def Uf_d(g: Nat, i: Nat, j: Nat) -> Real: ...
@table(ng,  nl, nf)
def Uf(g: Nat,  la: Nat, fj: Nat) -> Real:
    return (Uf_d(g, la,fj)) if (pF(g, fj) + pl(g, la)) % 2 == 0 else real(0)
def La1_d(g: Nat, i: Nat, j: Nat) -> Real: ...
@table(ng,  nx, nu)
def La1(g: Nat,  x: Nat, u: Nat) -> Real:
    return (La1_d(g, x,u)) if (pm(g, u) + pm(g, x)) % 2 == 0 else real(0)
def La2_d(g: Nat, i: Nat, j: Nat) -> Real: ...
@table(ng,  nx, nx)
def La2(g: Nat,  x: Nat, y: Nat) -> Real:
    return (La2_d(g, x,y)) if (pm(g, x) + pm(g, y)) % 2 == 0 else real(0)
def C1_d(g: Nat, i: Nat, j: Nat) -> Real: ...
@table(ng,  na, na)
def C1(g: Nat,  p: Nat, q: Nat) -> Real:
    return (C1_d(g, p,q)) if (pm(g, p) + pm(g, q)) % 2 == 0 else real(0)
def C2_d(g: Nat, i: Nat, j: Nat) -> Real: ...
@table(ng,  na, na)
def C2(g: Nat,  p: Nat, q: Nat) -> Real:
    return (C2_d(g, p,q)) if (pm(g, p) + pm(g, q)) % 2 == 0 else real(0)
def H1_d(g: Nat, i: Nat, j: Nat) -> Real: ...
@table(ng,  na, na)
def H1(g: Nat,  p: Nat, q: Nat) -> Real:
    return (H1_d(g, p,q)) if (pm(g, p) + pm(g, q)) % 2 == 0 else real(0)
def Da0_d(g: Nat, i: Nat, j: Nat) -> Real: ...
@table(ng,  nkk, nu)
def Da0(g: Nat,  kk: Nat, u: Nat) -> Real:
    return (Da0_d(g, kk,u)) if (pka(g, kk) + pm(g, u)) % 2 == 0 else real(0)
def Cs(g: Nat, i: Nat) -> Real: ...
def Ci(g: Nat, i: Nat, j: Nat) -> Nat: ...
def gI(g: Nat, i: Nat, j: Nat, k: Nat) -> Nat: ...
def gS_d(g: Nat, i: Nat) -> Real: ...
def cT_d(g: Nat, i: Nat, j: Nat) -> Real: ...
@table(ng,  np)
def wt(g: Nat,  I: Nat) -> Real:
    return 1 / 2 if pp(I) == pq(I) else real(1)
@table(ng,  no, no, nt)
def cT(g: Nat,  i: Nat, j: Nat, al: Nat) -> Real:
    return (cT_d(g, tri(i, j), al // 2)) if (pid(g, al) + pm(g, i) + pm(g, j)) % 2 == 0 else real(0)
@table(ng,  no, no)
def gS(g: Nat,  i: Nat, j: Nat) -> Real:
    return gS_d(g, tri(i, j))
@table(ng,  sg_)
def sn(g: Nat,  sg: Nat) -> Real:
    return (-1) ** sg
def gN(g: Nat,  i: Nat, j: Nat, a: Nat, b: Nat) -> Nat:
    return gI(g, tri(i, j), a, b) if j < i or j == i and b <= a else gI(g, tri(i, j), b, a)
@table(ng,  nx, m0)
def Cl0_n(g: Nat,  x: Nat, a: Nat) -> Nat:
    return (Ci(g, x, a) // 1) if (pm(g, x) + pz(g, a)) % 2 == 0 else 256
def Cl0(g: Nat,  x: Nat, a: Nat) -> Real:
    return ival(Cl0_n(g, x,a), 256)
@table(ng,  nx, m0)
def Cl1_n(g: Nat,  x: Nat, a: Nat) -> Nat:
    return (Ci(g, x, a) // 512) if (pm(g, x) + pz(g, a)) % 2 == 0 else 256
def Cl1(g: Nat,  x: Nat, a: Nat) -> Real:
    return ival(Cl1_n(g, x,a), 256)
@table(ng,  nx, m0)
def Cl2_n(g: Nat,  x: Nat, a: Nat) -> Nat:
    return (Ci(g, x, a) // 262144) if (pm(g, x) + pz(g, a)) % 2 == 0 else 512
def Cl2(g: Nat,  x: Nat, a: Nat) -> Real:
    return ival(Cl2_n(g, x,a), 512)
@table(ng,  no, no, m0, m0)
def gl0_n(g: Nat,  i: Nat, j: Nat, a: Nat, b: Nat) -> Nat:
    return (gN(g, i, j, a, b) // 1) if (pm(g, i) + pm(g, j) + pz(g, a) + pz(g, b)) % 2 == 0 else 256
def gl0(g: Nat,  i: Nat, j: Nat, a: Nat, b: Nat) -> Real:
    return ival(gl0_n(g, i,j,a,b), 256)
@table(ng,  no, no, m0, m0)
def gl1_n(g: Nat,  i: Nat, j: Nat, a: Nat, b: Nat) -> Nat:
    return (gN(g, i, j, a, b) // 512) if (pm(g, i) + pm(g, j) + pz(g, a) + pz(g, b)) % 2 == 0 else 512
def gl1(g: Nat,  i: Nat, j: Nat, a: Nat, b: Nat) -> Real:
    return ival(gl1_n(g, i,j,a,b), 512)
def eri(g: Nat,  i: Nat, j: Nat) -> Real:
    return sum(nN_co(g, i, e) * sum(nN_co(g, j, f) * NN_R(g, nN_ix(g, i, e), nN_ix(g, j, f)) for f in range(nN_ln(g, j))) for e in range(nN_ln(g, i)))
def erl(g: Nat,  i: Nat, j: Nat) -> Nat:
    x = eri(g, i, j) * 137438953472
    n = rnd(x, 140737488355328)
    return n if abs(x - (real(n) - 140737488355328)) <= 1 and n + m0 * m0 < 281474976710656 else 0
@table(ng,  mp, mp)
def ert(g: Nat,  i: Nat, j: Nat) -> Nat:
    return erl(g, i, j) if j <= i and (pA(g, i) + pA(g, j)) % 2 == 0 else 1
assert all(0 < ert(g, i, j) for g in range(ng) for i in range(mp) for j in range(mp)) # ert
def ern(g: Nat,  i: Nat, j: Nat) -> Nat:
    return (ert(g, i, j) if j <= i else ert(g, j, i)) + (m0 * m0 if pp(i) == pq(i) and pp(j) == pq(j) else 0)
@table(ng,  mp, m0, m0)
def En_n(g: Nat,  P: Nat, b: Nat, d: Nat) -> Nat:
    return (ern(g, P, tri(b, d))) if (pz(g, b) + pz(g, d) + pz(g, pp(P)) + pz(g, pq(P))) % 2 == 0 else 140737488355328
def En(g: Nat,  P: Nat, b: Nat, d: Nat) -> Real:
    return ival(En_n(g, P,b,d), 140737488355328)
@table(ng,  mp, nT)
def PCt(g: Nat,  i: Nat, t: Nat) -> Real:
    return sum(tT_co(g, t, pp(i), e) * sum(tT_co(g, t, pq(i), f) * TN_R(g, tT_ix(g, t, pp(i), e), tT_ix(g, t, pq(i), f)) for f in range(tT_ln(g, t, pq(i)))) for e in range(tT_ln(g, t, pp(i))))
def PCp(g: Nat,  P: Nat, al: Nat) -> Real:
    return (PCt(g, P, al // 2)) if (pid(g, al) + pz(g, pp(P)) + pz(g, pq(P))) % 2 == 0 else real(0)
def ssn(g: Nat,  f: Nat, k: Nat) -> Real:
    p = sa(g, fsh(g, f)) + sb(g, fsh(g, k))
    return ico(g, f, k, 0) ** 2 * PhiN(g, p, p, 0, 0)
@table(ng,  nT, nt)
def TTt(g: Nat,  a: Nat, b: Nat) -> Real:
    return ssn(g, fT + 2 * a + 1, fT + b + 1)
@table(ng,  nt, nt)
def TTm(g: Nat,  al: Nat, be: Nat) -> Real:
    return ((TTt(g, al // 2, 2 * (be // 2)) + (-1) ** al * TTt(g, al // 2, 2 * (be // 2) + 1)) / 2) if (pid(g, al) + pid(g, be)) % 2 == 0 else real(0)
def M0_i(g: Nat, i: Nat, j: Nat, k: Nat) -> Nat: ...
def M0_k(g: Nat, i: Nat) -> Nat: ...
def M0_s(g: Nat, i: Nat, j: Nat) -> Real: ...
def M0_f(g: Nat,  p: Nat, q: Nat, r: Nat, s: Nat) -> Real:
    return M0_s(g, p, q) * M0_s(g, r, s) * isub(sum(ipr_33554432_33554432(M0_i(g, p, q, k), M0_i(g, r, s, k)) for k in range(M0_k(g, (pm(g, p) + pm(g, q)) % 2))), M0_k(g, (pm(g, p) + pm(g, q)) % 2) * (33554432 * 33554432)) if (pm(g, p) + pm(g, q) + pm(g, r) + pm(g, s)) % 2 == 0 else real(0)
@table(ng,  na, na, na, na)
def M0(g: Nat,  p: Nat, q: Nat, r: Nat, s: Nat) -> Real:
    return (M0_f(g, p, q, r, s)) if (pm(g, p) + pm(g, q) + pm(g, r) + pm(g, s)) % 2 == 0 else real(0)
def M1_i(g: Nat, i: Nat, j: Nat, k: Nat) -> Nat: ...
def M1_k(g: Nat, i: Nat) -> Nat: ...
def M1_s(g: Nat, i: Nat, j: Nat) -> Real: ...
def M1_f(g: Nat,  p: Nat, q: Nat, r: Nat, s: Nat) -> Real:
    return M1_s(g, p, q) * M1_s(g, r, s) * isub(sum(ipr_33554432_33554432(M1_i(g, p, q, k), M1_i(g, r, s, k)) for k in range(M1_k(g, (pm(g, p) + pm(g, q)) % 2))), M1_k(g, (pm(g, p) + pm(g, q)) % 2) * (33554432 * 33554432)) if (pm(g, p) + pm(g, q) + pm(g, r) + pm(g, s)) % 2 == 0 else real(0)
@table(ng,  na, na, na, na)
def M1(g: Nat,  p: Nat, q: Nat, r: Nat, s: Nat) -> Real:
    return (M1_f(g, p, q, r, s)) if (pm(g, p) + pm(g, q) + pm(g, r) + pm(g, s)) % 2 == 0 else real(0)
def MQ_i(g: Nat, i: Nat, j: Nat, k: Nat) -> Nat: ...
def MQ_k(g: Nat, i: Nat) -> Nat: ...
def MQ_s(g: Nat, i: Nat, j: Nat) -> Real: ...
def MQ_f(g: Nat,  p: Nat, q: Nat, r: Nat, s: Nat) -> Real:
    return MQ_s(g, p, q) * MQ_s(g, r, s) * isub(sum(ipr_33554432_33554432(MQ_i(g, p, q, k), MQ_i(g, r, s, k)) for k in range(MQ_k(g, (pm(g, p) + pm(g, q)) % 2))), MQ_k(g, (pm(g, p) + pm(g, q)) % 2) * (33554432 * 33554432)) if (pm(g, p) + pm(g, q) + pm(g, r) + pm(g, s)) % 2 == 0 else real(0)
@table(ng,  na, na, na, na)
def MQ(g: Nat,  p: Nat, q: Nat, r: Nat, s: Nat) -> Real:
    return (MQ_f(g, p, q, r, s)) if (pm(g, p) + pm(g, q) + pm(g, r) + pm(g, s)) % 2 == 0 else real(0)
@table(ng,  na, na)
def M0c(g: Nat,  p: Nat, q: Nat) -> Real:
    return (M0_f(g, p, q, na, na)) if (pm(g, p) + pm(g, q)) % 2 == 0 else real(0)
@table(ng)
def M0e(g: Nat) -> Real:
    return M0_f(g, na, na, na, na)
@table(ng,  nx, m0)
def Cx(g: Nat,  x: Nat, a: Nat) -> Real:
    return (((Cl0(g, x, a) + (real(512) * Cl1(g, x, a))) + (real(262144) * Cl2(g, x, a))) * Cs(g, x)) if (pm(g, x) + pz(g, a)) % 2 == 0 else real(0)
@table(ng,  no, no, m0, m0)
def gM(g: Nat,  i: Nat, j: Nat, a: Nat, b: Nat) -> Real:
    return ((gl0(g, i, j, a, b) + (real(512) * gl1(g, i, j, a, b))) * gS(g, i, j)) if (pm(g, i) + pm(g, j) + pz(g, a) + pz(g, b)) % 2 == 0 else real(0)
@table(ng,  nz, nx)
def SxZ(g: Nat,  z: Nat, x: Nat) -> Real:
    par0 = (pz(g, z)) % 2
    return sum((SZ(g, z, l_m0(g, par0, a)) * Cx(g, x, l_m0(g, par0, a))) for a in range(c_m0(g, par0))) if (pm(g, x) + pz(g, z)) % 2 == 0 else real(0)
@table(ng,  nx, nx)
def Sx(g: Nat,  x: Nat, y: Nat) -> Real:
    par0 = (pm(g, x)) % 2
    return sum((Cx(g, x, l_m0(g, par0, a)) * SxZ(g, l_m0(g, par0, a), y)) for a in range(c_m0(g, par0))) if (pm(g, x) + pm(g, y)) % 2 == 0 else real(0)
@table(ng,  nz, nu)
def O(g: Nat,  z: Nat, u: Nat) -> Real:
    par0 = (pz(g, z)) % 2
    return sum((SZb(g, z, l_m1(g, par0, e)) * B(g, u, l_m1(g, par0, e))) for e in range(c_m1(g, par0))) if (pm(g, u) + pz(g, z)) % 2 == 0 else real(0)
@table(ng,  nx, nu)
def Ph(g: Nat,  x: Nat, u: Nat) -> Real:
    par0 = (pm(g, x)) % 2
    return sum((Cx(g, x, l_m0(g, par0, a)) * O(g, l_m0(g, par0, a), u)) for a in range(c_m0(g, par0))) if (pm(g, u) + pm(g, x)) % 2 == 0 else real(0)
@table(ng,  nz, na)
def Pi(g: Nat,  z: Nat, p: Nat) -> Real:
    par0 = (pz(g, z)) % 2
    return sum((O(g, z, l_nu(g, par0, u)) * Pm(g, p, l_nu(g, par0, u))) for u in range(c_nu(g, par0))) if (pm(g, p) + pz(g, z)) % 2 == 0 else real(0)
@table(ng,  nz, nu)
def Jz(g: Nat,  z: Nat, u: Nat) -> Real:
    par0 = (pz(g, z)) % 2
    return (O(g, z, u) - sum((Pi(g, z, l_na(g, par0, p)) * Ph(g, l_na(g, par0, p), u)) for p in range(c_na(g, par0)))) if (pm(g, u) + pz(g, z)) % 2 == 0 else real(0)
@table(ng,  nz, nu)
def Jw(g: Nat,  z: Nat, u: Nat) -> Real:
    return (Jz(g, z, u) * wq(g, u)) if (pm(g, u) + pz(g, z)) % 2 == 0 else real(0)
@table(ng,  nu, m1)
def Dd(g: Nat,  u: Nat, e: Nat) -> Real:
    par0 = (pm(g, u)) % 2
    return sum((Cd(g, u, l_nu(g, par0, v)) * B(g, l_nu(g, par0, v), e)) for v in range(c_nu(g, par0))) if (pb(g, e) + pm(g, u)) % 2 == 0 else real(0)
@table(ng,  m1, nu)
def Gtd(g: Nat,  e: Nat, u: Nat) -> Real:
    par0 = (pb(g, e)) % 2
    return sum((Gtt(g, e, l_m1(g, par0, f)) * Dd(g, u, l_m1(g, par0, f))) for f in range(c_m1(g, par0))) if (pb(g, e) + pm(g, u)) % 2 == 0 else real(0)
@table(ng,  nu, nu)
def Gdd(g: Nat,  u: Nat, v: Nat) -> Real:
    par0 = (pm(g, u)) % 2
    return sum((Dd(g, u, l_m1(g, par0, e)) * Gtd(g, l_m1(g, par0, e), v)) for e in range(c_m1(g, par0))) if (pm(g, u) + pm(g, v)) % 2 == 0 else real(0)
@table(ng,  nz, nu)
def QZ(g: Nat,  z: Nat, u: Nat) -> Real:
    par0 = (pz(g, z)) % 2
    return sum((GZt(g, z, l_m1(g, par0, e)) * Dd(g, u, l_m1(g, par0, e))) for e in range(c_m1(g, par0))) if (pm(g, u) + pz(g, z)) % 2 == 0 else real(0)
def QQ_f(g: Nat,  z: Nat, w: Nat) -> Real:
    par0 = (pz(g, z)) % 2
    return sum((QZ(g, z, l_nu(g, par0, u)) * QZ(g, w, l_nu(g, par0, u))) for u in range(c_nu(g, par0))) if (pz(g, w) + pz(g, z)) % 2 == 0 else real(0)
@table(ng,  nz, nz)
def QQ_t(g: Nat,  z: Nat, w: Nat) -> Real:
    return QQ_f(g, z, w) if w <= z else real(0)
def QQ(g: Nat,  z: Nat, w: Nat) -> Real:
    return QQ_t(g, z, w) if w <= z else QQ_t(g, w, z)
def X0(g: Nat,  z: Nat, w: Nat) -> Real:
    return (GZ(g, z, w) - QQ(g, z, w)) if (pz(g, w) + pz(g, z)) % 2 == 0 else real(0)
@table(ng,  nz, nx)
def X0x(g: Nat,  z: Nat, x: Nat) -> Real:
    par0 = (pz(g, z)) % 2
    return sum((X0(g, z, l_m0(g, par0, a)) * Cx(g, x, l_m0(g, par0, a))) for a in range(c_m0(g, par0))) if (pm(g, x) + pz(g, z)) % 2 == 0 else real(0)
@table(ng,  nx, nx)
def Zxx(g: Nat,  x: Nat, y: Nat) -> Real:
    par0 = (pm(g, x)) % 2
    return sum((Cx(g, x, l_m0(g, par0, a)) * X0x(g, l_m0(g, par0, a), y)) for a in range(c_m0(g, par0))) if (pm(g, x) + pm(g, y)) % 2 == 0 else real(0)
@table(ng,  nz, na)
def HX(g: Nat,  z: Nat, p: Nat) -> Real:
    par0 = (pz(g, z)) % 2
    return (X0x(g, z, p) - sum((Pi(g, z, l_na(g, par0, q)) * Zxx(g, l_na(g, par0, q), p)) for q in range(c_na(g, par0)))) if (pm(g, p) + pz(g, z)) % 2 == 0 else real(0)
@table(ng,  nz, nz)
def XO(g: Nat,  z: Nat, w: Nat) -> Real:
    par0 = (pz(g, z)) % 2
    return ((X0(g, z, w) - sum((Pi(g, z, l_na(g, par0, p)) * X0x(g, w, l_na(g, par0, p))) for p in range(c_na(g, par0)))) - sum((HX(g, z, l_na(g, par0, p)) * Pi(g, w, l_na(g, par0, p))) for p in range(c_na(g, par0)))) if (pz(g, w) + pz(g, z)) % 2 == 0 else real(0)
def JJ_f(g: Nat,  z: Nat, w: Nat) -> Real:
    par0 = (pz(g, z)) % 2
    return sum((Jw(g, z, l_nu(g, par0, u)) * Jw(g, w, l_nu(g, par0, u))) for u in range(c_nu(g, par0))) if (pz(g, w) + pz(g, z)) % 2 == 0 else real(0)
@table(ng,  nz, nz)
def JJ_t(g: Nat,  z: Nat, w: Nat) -> Real:
    return JJ_f(g, z, w) if w <= z else real(0)
def JJ(g: Nat,  z: Nat, w: Nat) -> Real:
    return JJ_t(g, z, w) if w <= z else JJ_t(g, w, z)
@table(ng,  nz, nz)
def XX(g: Nat,  z: Nat, w: Nat) -> Real:
    return ((JJ(g, z, w) + (XO(g, z, w) / th0(g))) + ((real(1) / real(1000000000000)) if z == w else real(0))) if (pz(g, w) + pz(g, z)) % 2 == 0 else real(0)
@table(ng,  nz, nm)
def Jm(g: Nat,  z: Nat, m: Nat) -> Real:
    par0 = (pz(g, z)) % 2
    return sum((XX(g, z, l_nz(g, par0, w)) * Cz(g, m, l_nz(g, par0, w))) for w in range(c_nz(g, par0))) if (pmm(g, m) + pz(g, z)) % 2 == 0 else real(0)
def JmJ_f(g: Nat,  z: Nat, w: Nat) -> Real:
    par0 = (pz(g, z)) % 2
    return sum((Jm(g, z, l_nm(g, par0, m)) * Jm(g, w, l_nm(g, par0, m))) for m in range(c_nm(g, par0))) if (pz(g, w) + pz(g, z)) % 2 == 0 else real(0)
@table(ng,  nz, nz)
def JmJ_t(g: Nat,  z: Nat, w: Nat) -> Real:
    return JmJ_f(g, z, w) if w <= z else real(0)
def JmJ(g: Nat,  z: Nat, w: Nat) -> Real:
    return JmJ_t(g, z, w) if w <= z else JmJ_t(g, w, z)
@table(ng,  nz, nz)
def XR(g: Nat,  z: Nat, w: Nat) -> Real:
    return (XX(g, z, w) - JmJ(g, z, w)) if (pz(g, w) + pz(g, z)) % 2 == 0 else real(0)
@table(ng,  nz, na)
def HY(g: Nat,  z: Nat, p: Nat) -> Real:
    par0 = (pz(g, z)) % 2
    return (SxZ(g, z, p) + sum((Pi(g, z, l_na(g, par0, q)) * Sx(g, l_na(g, par0, q), p)) for q in range(c_na(g, par0)))) if (pm(g, p) + pz(g, z)) % 2 == 0 else real(0)
@table(ng,  nz, nz)
def YY(g: Nat,  z: Nat, w: Nat) -> Real:
    par0 = (pz(g, z)) % 2
    return (((SZ(g, z, w) + sum((Pi(g, z, l_na(g, par0, p)) * SxZ(g, w, l_na(g, par0, p))) for p in range(c_na(g, par0)))) + sum((HY(g, z, l_na(g, par0, p)) * Pi(g, w, l_na(g, par0, p))) for p in range(c_na(g, par0)))) / real(4)) if (pz(g, w) + pz(g, z)) % 2 == 0 else real(0)
@table(ng,  nz, na)
def Pw(g: Nat,  z: Nat, p: Nat) -> Real:
    return (Pi(g, z, p) / wA(g, p)) if (pm(g, p) + pz(g, z)) % 2 == 0 else real(0)
@table(ng,  nz, nz)
def YA(g: Nat,  z: Nat, w: Nat) -> Real:
    par0 = (pz(g, z)) % 2
    return sum((Pw(g, z, l_na(g, par0, p)) * Pi(g, w, l_na(g, par0, p))) for p in range(c_na(g, par0))) if (pz(g, w) + pz(g, z)) % 2 == 0 else real(0)
@table(ng,  nc, no, nx, nx)
def tH(g: Nat,  h: Nat, j: Nat, x: Nat, y: Nat) -> Real:
    par0 = (pm(g, x)) % 2
    return sum((tA(g, h, j, l_nk(g, par0, n), x) * tB(g, h, j, l_nk(g, par0, n), y)) for n in range(c_nk(g, par0))) if (pm(g, h) + pm(g, j) + pm(g, x) + pm(g, y)) % 2 == 0 else real(0)
@table(ng,  nc, no)
def tN(g: Nat,  h: Nat, j: Nat) -> Real:
    return (real(2) * sum(sum((tB(g, h, j, n, l_nx(g, (pkk(g, n) + pm(g, h) + pm(g, j)) % 2, y)) * tB(g, h, j, n, l_nx(g, (pkk(g, n) + pm(g, h) + pm(g, j)) % 2, y))) for y in range(c_nx(g, (pkk(g, n) + pm(g, h) + pm(g, j)) % 2))) for n in range(nk)))
@table(ng,  nc, no, nx, m0)
def tha(g: Nat,  h: Nat, j: Nat, x: Nat, b: Nat) -> Real:
    par0 = (pm(g, h) + pm(g, j) + pm(g, x)) % 2
    return sum((tH(g, h, j, x, l_nx(g, par0, y)) * Cx(g, l_nx(g, par0, y), b)) for y in range(c_nx(g, par0))) if (pm(g, h) + pm(g, j) + pm(g, x) + pz(g, b)) % 2 == 0 else real(0)
@table(ng,  nc, no, m0, m0)
def thb(g: Nat,  h: Nat, j: Nat, a: Nat, b: Nat) -> Real:
    par0 = (pm(g, h) + pm(g, j) + pz(g, b)) % 2
    return sum((tha(g, h, j, l_nx(g, par0, x), b) * Cx(g, l_nx(g, par0, x), a)) for x in range(c_nx(g, par0))) if (pm(g, h) + pm(g, j) + pz(g, a) + pz(g, b)) % 2 == 0 else real(0)
@table(ng,  no, no, m0, m0)
def Gp(g: Nat,  i: Nat, j: Nat, a: Nat, b: Nat) -> Real:
    return ((gM(g, i, j, a, b) - (thb(g, i, j, a, b) if i < nc else real(0))) - (thb(g, j, i, b, a) if j < nc else real(0))) if (pm(g, i) + pm(g, j) + pz(g, a) + pz(g, b)) % 2 == 0 else real(0)
@table(ng,  no, no, m0, na)
def GPi(g: Nat,  i: Nat, j: Nat, a: Nat, p: Nat) -> Real:
    par0 = (pm(g, i) + pm(g, j) + pz(g, a)) % 2
    return sum((Gp(g, i, j, a, l_m0(g, par0, b)) * Pi(g, l_m0(g, par0, b), p)) for b in range(c_m0(g, par0))) if (pm(g, i) + pm(g, j) + pm(g, p) + pz(g, a)) % 2 == 0 else real(0)
def gAt_f(g: Nat,  i: Nat, j: Nat, p: Nat, q: Nat) -> Real:
    par0 = (pm(g, i) + pm(g, j)) % 2
    par1 = (pm(g, p)) % 2
    return sum(sum((cT(g, i, j, l_nt(g, par0, al)) * (Pi(g, z1(l_nt(g, par0, al), l_n2(g, par1, pi1)), p) * Pi(g, z2(l_nt(g, par0, al), l_n2(g, par1, pi1)), q))) for al in range(c_nt(g, par0))) for pi1 in range(c_n2(g, par1))) if (pm(g, i) + pm(g, j) + pm(g, p) + pm(g, q)) % 2 == 0 else real(0)
@table(ng,  no, no, na, na)
def gAt_t(g: Nat,  i: Nat, j: Nat, p: Nat, q: Nat) -> Real:
    return gAt_f(g, i, j, p, q) if j <= i else real(0)
def gAt(g: Nat,  i: Nat, j: Nat, p: Nat, q: Nat) -> Real:
    return gAt_t(g, i, j, p, q) if j <= i else gAt_t(g, j, i, p, q)
@table(ng,  no, no, na, na)
def gA(g: Nat,  i: Nat, j: Nat, p: Nat, q: Nat) -> Real:
    par0 = (pm(g, i) + pm(g, j) + pm(g, q)) % 2
    return (sum((GPi(g, i, j, l_m0(g, par0, a), q) * Pi(g, l_m0(g, par0, a), p)) for a in range(c_m0(g, par0))) + gAt(g, i, j, p, q)) if (pm(g, i) + pm(g, j) + pm(g, p) + pm(g, q)) % 2 == 0 else real(0)
def Ut_f(g: Nat,  i: Nat, j: Nat, m: Nat, p: Nat) -> Real:
    par0 = (pm(g, i) + pm(g, j)) % 2
    par1 = (pmm(g, m)) % 2
    return sum(sum((cT(g, i, j, l_nt(g, par0, al)) * (Jm(g, z1(l_nt(g, par0, al), l_n2(g, par1, pi1)), m) * Pi(g, z2(l_nt(g, par0, al), l_n2(g, par1, pi1)), p))) for al in range(c_nt(g, par0))) for pi1 in range(c_n2(g, par1))) if (pm(g, i) + pm(g, j) + pm(g, p) + pmm(g, m)) % 2 == 0 else real(0)
@table(ng,  no, no, nm, na)
def Ut_t(g: Nat,  i: Nat, j: Nat, m: Nat, p: Nat) -> Real:
    return Ut_f(g, i, j, m, p) if j <= i else real(0)
def Ut(g: Nat,  i: Nat, j: Nat, m: Nat, p: Nat) -> Real:
    return Ut_t(g, i, j, m, p) if j <= i else Ut_t(g, j, i, m, p)
@table(ng,  no, no, na, nm)
def UU(g: Nat,  i: Nat, j: Nat, p: Nat, m: Nat) -> Real:
    par0 = (pm(g, i) + pm(g, j) + pm(g, p)) % 2
    return (sum((GPi(g, i, j, l_m0(g, par0, a), p) * Jm(g, l_m0(g, par0, a), m)) for a in range(c_m0(g, par0))) + Ut(g, i, j, m, p)) if (pm(g, i) + pm(g, j) + pm(g, p) + pmm(g, m)) % 2 == 0 else real(0)
@table(ng,  no, no, na, nm)
def Ub(g: Nat,  i: Nat, j: Nat, p: Nat, m: Nat) -> Real:
    return ((real(2) * UU(g, i, j, p, m)) - UU(g, j, i, p, m)) if (pm(g, i) + pm(g, j) + pm(g, p) + pmm(g, m)) % 2 == 0 else real(0)
@table(ng,  no, no, m0, m0)
def GY(g: Nat,  i: Nat, j: Nat, a: Nat, d: Nat) -> Real:
    par0 = (pm(g, i) + pm(g, j) + pz(g, a)) % 2
    return sum((Gp(g, i, j, a, l_m0(g, par0, b)) * YY(g, l_m0(g, par0, b), d)) for b in range(c_m0(g, par0))) if (pm(g, i) + pm(g, j) + pz(g, a) + pz(g, d)) % 2 == 0 else real(0)
@table(ng,  no, no, m0, m0)
def XGY(g: Nat,  i: Nat, j: Nat, c: Nat, d: Nat) -> Real:
    par0 = (pm(g, i) + pm(g, j) + pz(g, d)) % 2
    return sum((GY(g, i, j, l_m0(g, par0, a), d) * XX(g, l_m0(g, par0, a), c)) for a in range(c_m0(g, par0))) if (pm(g, i) + pm(g, j) + pz(g, c) + pz(g, d)) % 2 == 0 else real(0)
def XtY_f(g: Nat,  i: Nat, j: Nat, a: Nat, b: Nat) -> Real:
    par0 = (pm(g, i) + pm(g, j)) % 2
    par1 = (pz(g, a)) % 2
    return sum(sum((cT(g, i, j, l_nt(g, par0, al)) * (XX(g, a, z1(l_nt(g, par0, al), l_n2(g, par1, pi1))) * YY(g, b, z2(l_nt(g, par0, al), l_n2(g, par1, pi1))))) for al in range(c_nt(g, par0))) for pi1 in range(c_n2(g, par1))) if (pm(g, i) + pm(g, j) + pz(g, a) + pz(g, b)) % 2 == 0 else real(0)
@table(ng,  no, no, m0, m0)
def XtY_t(g: Nat,  i: Nat, j: Nat, a: Nat, b: Nat) -> Real:
    return XtY_f(g, i, j, a, b) if j <= i else real(0)
def XtY(g: Nat,  i: Nat, j: Nat, a: Nat, b: Nat) -> Real:
    return XtY_t(g, i, j, a, b) if j <= i else XtY_t(g, j, i, a, b)
@table(ng,  nt, nt)
def Kt(g: Nat,  al: Nat, be: Nat) -> Real:
    return sum(sum((XX(g, z1(al, pi1), z1(be, l_n2(g, (pid(g, pi1)) % 2, pi2))) * YY(g, z2(al, pi1), z2(be, l_n2(g, (pid(g, pi1)) % 2, pi2)))) for pi2 in range(c_n2(g, (pid(g, pi1)) % 2))) for pi1 in range(n2)) if (pid(g, al) + pid(g, be)) % 2 == 0 else real(0)
@table(ng,  no, no, nt)
def Ktc(g: Nat,  i: Nat, j: Nat, al: Nat) -> Real:
    par0 = (pm(g, i) + pm(g, j)) % 2
    return sum((cT(g, i, j, l_nt(g, par0, be)) * Kt(g, al, l_nt(g, par0, be))) for be in range(c_nt(g, par0))) if (pid(g, al) + pm(g, i) + pm(g, j)) % 2 == 0 else real(0)
@table(ng,  no, no, no, no)
def T1x(g: Nat,  i: Nat, j: Nat, k: Nat, l: Nat) -> Real:
    return sum(sum((XtY(g, i, j, a, l_m0(g, (pm(g, i) + pm(g, j) + pz(g, a)) % 2, b)) * Gp(g, k, l, a, l_m0(g, (pm(g, i) + pm(g, j) + pz(g, a)) % 2, b))) for b in range(c_m0(g, (pm(g, i) + pm(g, j) + pz(g, a)) % 2))) for a in range(m0)) if (pm(g, i) + pm(g, j) + pm(g, k) + pm(g, l)) % 2 == 0 else real(0)
@table(ng,  no, no, no, no)
def T1(g: Nat,  i: Nat, j: Nat, k: Nat, l: Nat) -> Real:
    par0 = (pm(g, i) + pm(g, j)) % 2
    return (((sum(sum((XGY(g, i, j, a, l_m0(g, (pm(g, i) + pm(g, j) + pz(g, a)) % 2, b)) * Gp(g, k, l, a, l_m0(g, (pm(g, i) + pm(g, j) + pz(g, a)) % 2, b))) for b in range(c_m0(g, (pm(g, i) + pm(g, j) + pz(g, a)) % 2))) for a in range(m0)) + T1x(g, i, j, k, l)) + T1x(g, k, l, i, j)) + sum((cT(g, i, j, l_nt(g, par0, al)) * Ktc(g, k, l, l_nt(g, par0, al))) for al in range(c_nt(g, par0)))) if (pm(g, i) + pm(g, j) + pm(g, k) + pm(g, l)) % 2 == 0 else real(0)
@table(ng,  no, no, m0, m0)
def G7(g: Nat,  i: Nat, j: Nat, a: Nat, b: Nat) -> Real:
    return ((real(7) * Gp(g, i, j, a, b)) - (real(4) * Gp(g, j, i, a, b))) if (pm(g, i) + pm(g, j) + pz(g, a) + pz(g, b)) % 2 == 0 else real(0)
@table(ng,  no, no, m0, m0)
def GX(g: Nat,  i: Nat, j: Nat, a: Nat, d: Nat) -> Real:
    par0 = (pm(g, i) + pm(g, j) + pz(g, a)) % 2
    return sum((Gp(g, i, j, a, l_m0(g, par0, b)) * XX(g, l_m0(g, par0, b), d)) for b in range(c_m0(g, par0))) if (pm(g, i) + pm(g, j) + pz(g, a) + pz(g, d)) % 2 == 0 else real(0)
@table(ng,  no, no, m0, m0)
def GA(g: Nat,  i: Nat, j: Nat, a: Nat, d: Nat) -> Real:
    par0 = (pm(g, i) + pm(g, j) + pz(g, a)) % 2
    return sum((Gp(g, i, j, a, l_m0(g, par0, b)) * YA(g, l_m0(g, par0, b), d)) for b in range(c_m0(g, par0))) if (pm(g, i) + pm(g, j) + pz(g, a) + pz(g, d)) % 2 == 0 else real(0)
@table(ng,  no, no, m0, m0)
def GW(g: Nat,  i: Nat, j: Nat, c: Nat, d: Nat) -> Real:
    par0 = (pm(g, i) + pm(g, j) + pz(g, d)) % 2
    return ((sum((GX(g, i, j, l_m0(g, par0, a), d) * XX(g, l_m0(g, par0, a), c)) for a in range(c_m0(g, par0))) / (real(4) * xb(g))) + sum((GA(g, i, j, l_m0(g, par0, a), d) * XR(g, l_m0(g, par0, a), c)) for a in range(c_m0(g, par0)))) if (pm(g, i) + pm(g, j) + pz(g, c) + pz(g, d)) % 2 == 0 else real(0)
@table(ng,  m0, m0, ns)
def Gs(g: Nat,  a: Nat, b: Nat, I0: Nat) -> Real:
    return (wt(g, I0) * (G7(g, pp(I0), pq(I0), a, b) + G7(g, pq(I0), pp(I0), a, b))) if (pm(g, pp(I0)) + pm(g, pq(I0)) + pz(g, a) + pz(g, b)) % 2 == 0 else real(0)
@table(ng,  nt, ns)
def cs(g: Nat,  al: Nat, I0: Nat) -> Real:
    return cT(g, pp(I0), pq(I0), al) if (pid(g, al) + pm(g, pp(I0)) + pm(g, pq(I0))) % 2 == 0 else real(0)
@table(ng,  nt, ns)
def cw(g: Nat,  al: Nat, I0: Nat) -> Real:
    return ((real(6) * wt(g, I0)) * cs(g, al, I0)) if (pid(g, al) + pm(g, pp(I0)) + pm(g, pq(I0))) % 2 == 0 else real(0)
@table(ng,  nt)
def xc(g: Nat,  al: Nat) -> Real:
    par0 = (pid(g, al)) % 2
    return sum(sum((sum((cs(g, al, l_ns(g, par0, I0)) * Gs(g, a, l_m0(g, (pid(g, al) + pz(g, a)) % 2, b), l_ns(g, par0, I0))) for I0 in range(c_ns(g, par0))) * sum((((XX(g, a, z1(al, pi1)) * XX(g, l_m0(g, (pid(g, al) + pz(g, a)) % 2, b), z2(al, pi1))) / (real(4) * xb(g))) + (XR(g, a, z1(al, pi1)) * YA(g, l_m0(g, (pid(g, al) + pz(g, a)) % 2, b), z2(al, pi1)))) for pi1 in range(n2))) for b in range(c_m0(g, (pid(g, al) + pz(g, a)) % 2))) for a in range(m0))
@table(ng,  nt)
def xt(g: Nat,  al: Nat) -> Real:
    par0 = (pid(g, al)) % 2
    return sum((sum((cs(g, al, l_ns(g, par0, I0)) * cw(g, l_nt(g, par0, be), l_ns(g, par0, I0))) for I0 in range(c_ns(g, par0))) * sum(sum((((XX(g, z1(al, pi1), z1(l_nt(g, par0, be), pi2)) * XX(g, z2(al, pi1), z2(l_nt(g, par0, be), pi2))) / (real(4) * xb(g))) + (XR(g, z1(al, pi1), z1(l_nt(g, par0, be), pi2)) * YA(g, z2(al, pi1), z2(l_nt(g, par0, be), pi2)))) for pi2 in range(n2)) for pi1 in range(n2))) for be in range(c_nt(g, par0)))
@table(ng)
def xR(g: Nat) -> Real:
    return (sum(sum(sum(sum((GW(g, i, j, a, l_m0(g, (pm(g, i) + pm(g, j) + pz(g, a)) % 2, b)) * G7(g, i, j, a, l_m0(g, (pm(g, i) + pm(g, j) + pz(g, a)) % 2, b))) for b in range(c_m0(g, (pm(g, i) + pm(g, j) + pz(g, a)) % 2))) for a in range(m0)) for j in range(no)) for i in range(no)) + sum(((real(2) * xc(g, al)) + xt(g, al)) for al in range(nt)))
@table(ng,  no, no, no, nz)
def UJ(g: Nat,  i: Nat, j: Nat, k: Nat, z: Nat) -> Real:
    par0 = (pm(g, i) + pm(g, j) + pm(g, k)) % 2
    return sum((Ub(g, i, j, k, l_nm(g, par0, m)) * Jm(g, z, l_nm(g, par0, m))) for m in range(c_nm(g, par0))) if (pm(g, i) + pm(g, j) + pm(g, k) + pz(g, z)) % 2 == 0 else real(0)
@table(ng,  no, m0)
def omM(g: Nat,  k: Nat, b: Nat) -> Real:
    return (sum(sum(sum((Gp(g, i, j, l_m0(g, (pm(g, i) + pm(g, j) + pz(g, b)) % 2, a), b) * UJ(g, i, j, k, l_m0(g, (pm(g, i) + pm(g, j) + pz(g, b)) % 2, a))) for a in range(c_m0(g, (pm(g, i) + pm(g, j) + pz(g, b)) % 2))) for j in range(no)) for i in range(no)) / real(2)) if (pm(g, k) + pz(g, b)) % 2 == 0 else real(0)
@table(ng,  no, nt, n2)
def omT(g: Nat,  k: Nat, al: Nat, pi1: Nat) -> Real:
    return (sum(sum((cT(g, i, l_no(g, (pid(g, al) + pm(g, i)) % 2, j), al) * UJ(g, i, l_no(g, (pid(g, al) + pm(g, i)) % 2, j), k, z1(al, pi1))) for j in range(c_no(g, (pid(g, al) + pm(g, i)) % 2))) for i in range(no)) / real(2)) if (pid(g, al) + pid(g, pi1) + pm(g, k)) % 2 == 0 else real(0)
@table(ng,  no, nz)
def om(g: Nat,  k: Nat, w: Nat) -> Real:
    par0 = (pm(g, k)) % 2
    return (((omM(g, k, w) if w < m0 else real(0)) + sum(sum((omT(g, k, al, pi1) if z2(al, pi1) == w else real(0)) for al in range(nt)) for pi1 in range(n2))) - sum((l0(g, l_nm(g, par0, m), k) * Cz(g, l_nm(g, par0, m), w)) for m in range(c_nm(g, par0)))) if (pm(g, k) + pz(g, w)) % 2 == 0 else real(0)
@table(ng,  no, nu)
def omJ(g: Nat,  k: Nat, u: Nat) -> Real:
    par0 = (pm(g, k)) % 2
    return sum((om(g, k, l_nz(g, par0, w)) * Jz(g, l_nz(g, par0, w), u)) for w in range(c_nz(g, par0))) if (pm(g, k) + pm(g, u)) % 2 == 0 else real(0)
@table(ng,  no, nz)
def omX(g: Nat,  k: Nat, w: Nat) -> Real:
    par0 = (pm(g, k)) % 2
    return sum((om(g, k, l_nz(g, par0, z)) * XO(g, l_nz(g, par0, z), w)) for z in range(c_nz(g, par0))) if (pm(g, k) + pz(g, w)) % 2 == 0 else real(0)
@table(ng,  no, no)
def omZ(g: Nat,  k: Nat, l: Nat) -> Real:
    par0 = (pm(g, k)) % 2
    return sum((omX(g, k, l_nz(g, par0, w)) * om(g, l, l_nz(g, par0, w))) for w in range(c_nz(g, par0))) if (pm(g, k) + pm(g, l)) % 2 == 0 else real(0)
def Ms_f(g: Nat,  p: Nat, j: Nat, q: Nat, k: Nat) -> Real:
    return sum(sum((Ub(g, i, j, p, l_nm(g, (pm(g, i) + pm(g, j) + pm(g, p)) % 2, m)) * Ub(g, i, k, q, l_nm(g, (pm(g, i) + pm(g, j) + pm(g, p)) % 2, m))) for m in range(c_nm(g, (pm(g, i) + pm(g, j) + pm(g, p)) % 2))) for i in range(no)) if (pm(g, j) + pm(g, k) + pm(g, p) + pm(g, q)) % 2 == 0 else real(0)
@table(ng,  na, no, na, no)
def Ms_t(g: Nat,  p: Nat, j: Nat, q: Nat, k: Nat) -> Real:
    return Ms_f(g, p, j, q, k) if q <= p else real(0)
def Ms(g: Nat,  p: Nat, j: Nat, q: Nat, k: Nat) -> Real:
    return Ms_t(g, p, j, q, k) if q <= p else Ms_t(g, q, k, p, j)
def Mt_f(g: Nat,  p: Nat, j: Nat, q: Nat, k: Nat) -> Real:
    return sum(sum((UU(g, j, i, p, l_nm(g, (pm(g, i) + pm(g, j) + pm(g, p)) % 2, m)) * UU(g, k, i, q, l_nm(g, (pm(g, i) + pm(g, j) + pm(g, p)) % 2, m))) for m in range(c_nm(g, (pm(g, i) + pm(g, j) + pm(g, p)) % 2))) for i in range(no)) if (pm(g, j) + pm(g, k) + pm(g, p) + pm(g, q)) % 2 == 0 else real(0)
@table(ng,  na, no, na, no)
def Mt_t(g: Nat,  p: Nat, j: Nat, q: Nat, k: Nat) -> Real:
    return Mt_f(g, p, j, q, k) if q <= p else real(0)
def Mt(g: Nat,  p: Nat, j: Nat, q: Nat, k: Nat) -> Real:
    return Mt_t(g, p, j, q, k) if q <= p else Mt_t(g, q, k, p, j)
@table(ng,  na, no)
def hT1(g: Nat,  p: Nat, j: Nat) -> Real:
    return sum(sum((Ub(g, i, j, p, l_nm(g, (pm(g, i) + pm(g, j) + pm(g, p)) % 2, m)) * l0(g, l_nm(g, (pm(g, i) + pm(g, j) + pm(g, p)) % 2, m), i)) for m in range(c_nm(g, (pm(g, i) + pm(g, j) + pm(g, p)) % 2))) for i in range(no)) if (pm(g, j) + pm(g, p)) % 2 == 0 else real(0)
@table(ng,  na, no)
def hT3(g: Nat,  p: Nat, k: Nat) -> Real:
    return sum(sum(sum((UU(g, i, j, p, l_nm(g, (pm(g, i) + pm(g, j) + pm(g, p)) % 2, m)) * Ub(g, i, j, k, l_nm(g, (pm(g, i) + pm(g, j) + pm(g, p)) % 2, m))) for m in range(c_nm(g, (pm(g, i) + pm(g, j) + pm(g, p)) % 2))) for j in range(no)) for i in range(no)) if (pm(g, k) + pm(g, p)) % 2 == 0 else real(0)
def hT4(g: Nat,  j: Nat, k: Nat) -> Real:
    return hT3(g, j, k) if (pm(g, j) + pm(g, k)) % 2 == 0 else real(0)
@table(ng,  nl, na, na)
def yy(g: Nat,  la: Nat, p: Nat, q: Nat) -> Real:
    return (y0(g, la, p, q) - y0(g, la, q, p)) if (pl(g, la) + pm(g, p) + pm(g, q)) % 2 == 0 else real(0)
@table(ng,  na, na, na, na)
def My(g: Nat,  p: Nat, q: Nat, r: Nat, s: Nat) -> Real:
    par0 = (pm(g, p) + pm(g, q)) % 2
    return sum((yy(g, l_nl(g, par0, la), p, q) * yy(g, l_nl(g, par0, la), r, s)) for la in range(c_nl(g, par0))) if (pm(g, p) + pm(g, q) + pm(g, r) + pm(g, s)) % 2 == 0 else real(0)
@table(ng,  na, nf, na)
def Uy(g: Nat,  p: Nat, fj: Nat, q: Nat) -> Real:
    par0 = (pF(g, fj)) % 2
    return sum((Uf(g, l_nl(g, par0, la), fj) * yy(g, l_nl(g, par0, la), p, q)) for la in range(c_nl(g, par0))) if (pF(g, fj) + pm(g, p) + pm(g, q)) % 2 == 0 else real(0)
@table(ng,  na, nf, m0)
def Cy(g: Nat,  p: Nat, fj: Nat, a: Nat) -> Real:
    par0 = (pF(g, fj) + pm(g, p)) % 2
    return (sum((Uy(g, p, fj, l_na(g, par0, q)) * Cx(g, l_na(g, par0, q), a)) for q in range(c_na(g, par0))) / (real(0) - real(2))) if (pF(g, fj) + pm(g, p) + pz(g, a)) % 2 == 0 else real(0)
def ycf(g: Nat,  p: Nat, h: Nat) -> Real:
    return sum((sum((sum(Cy(g, p, j, a) * yY_co(g, j, a, e) if yY_ix(g, j, a, e) == h else real(0) for e in range(yY_ln(g, j,a)))) if DY_s1(g, DY_hs(g, h)) == fsh(g, a + 1) else real(0) for a in range(m0))) if DY_s2(g, DY_hs(g, h)) == fsh(g, fF + j + 1) else real(0) for j in range(nf))
@table(ng,  na, hy)
def cy(g: Nat,  p: Nat, h1: Nat) -> Real:
    return (ycf(g, p, h1)) if (phy(g, h1) + pm(g, p)) % 2 == 0 else real(0)
assert all(yY_ix(g, j, a, e) < hy and (phy(g, yY_ix(g, j, a, e)) + pF(g, j) + pz(g, a)) % 2 == 0 for g in range(ng) for j in range(nf) for a in range(m0) for e in range(yY_ln(g, j,a))) # yix
assert all(DY_x(g, DY_hs(g, h), 2) == 0 for g in range(ng) for h in range(hy)) # ypl
def Ry(g: Nat,  h1: Nat, h2: Nat) -> Real:
    return (YG_R(g, h1, h2)) if (phy(g, h1) + phy(g, h2)) % 2 == 0 else real(0)
@table(ng,  hy, m1)
def yGt(g: Nat,  h1: Nat, f: Nat) -> Real:
    return ((kap(g) * sum(bY_co(g, f, 0, e) * YG_R(g, h1, bY_ix(g, f, 0, e)) for e in range(bY_ln(g, f, 0))) - 1 / 2 * sum(sum(bY_co(g, f, d + 1, e) * YG_R(g, h1, bY_ix(g, f, d + 1, e)) for e in range(bY_ln(g, f, d + 1))) for d in range(3)))) if (pb(g, f) + phy(g, h1)) % 2 == 0 else real(0)
@table(ng,  hy, m1)
def ySb(g: Nat,  h1: Nat, f: Nat) -> Real:
    return (sum(bY_co(g, f, 0, e) * YS_R(g, h1, bY_ix(g, f, 0, e)) for e in range(bY_ln(g, f, 0)))) if (pb(g, f) + phy(g, h1)) % 2 == 0 else real(0)
@table(ng,  hy, na)
def Rcy(g: Nat,  h1: Nat, p: Nat) -> Real:
    par0 = (pm(g, p)) % 2
    return sum((cy(g, p, l_hy(g, par0, h2)) * Ry(g, h1, l_hy(g, par0, h2))) for h2 in range(c_hy(g, par0))) if (phy(g, h1) + pm(g, p)) % 2 == 0 else real(0)
@table(ng,  na, na)
def Gyy(g: Nat,  p: Nat, q: Nat) -> Real:
    par0 = (pm(g, p)) % 2
    return sum((cy(g, p, l_hy(g, par0, h1)) * Rcy(g, l_hy(g, par0, h1), q)) for h1 in range(c_hy(g, par0))) if (pm(g, p) + pm(g, q)) % 2 == 0 else real(0)
@table(ng,  na, m1)
def Gyt(g: Nat,  p: Nat, e: Nat) -> Real:
    par0 = (pm(g, p)) % 2
    return sum((cy(g, p, l_hy(g, par0, h1)) * yGt(g, l_hy(g, par0, h1), e)) for h1 in range(c_hy(g, par0))) if (pb(g, e) + pm(g, p)) % 2 == 0 else real(0)
@table(ng,  na, m1)
def Syb(g: Nat,  p: Nat, e: Nat) -> Real:
    par0 = (pm(g, p)) % 2
    return sum((cy(g, p, l_hy(g, par0, h1)) * ySb(g, l_hy(g, par0, h1), e)) for h1 in range(c_hy(g, par0))) if (pb(g, e) + pm(g, p)) % 2 == 0 else real(0)
@table(ng,  no, no)
def hH(g: Nat,  j: Nat, k: Nat) -> Real:
    return sum((sum(sum((tH(g, h, j, x, l_nx(g, (pm(g, h) + pm(g, j) + pm(g, x)) % 2, y)) * ((real(2) * tH(g, h, k, x, l_nx(g, (pm(g, h) + pm(g, j) + pm(g, x)) % 2, y))) - tH(g, h, k, l_nx(g, (pm(g, h) + pm(g, j) + pm(g, x)) % 2, y), x))) for y in range(c_nx(g, (pm(g, h) + pm(g, j) + pm(g, x)) % 2))) for x in range(nx)) / eh(g, h)) for h in range(nc)) if (pm(g, j) + pm(g, k)) % 2 == 0 else real(0)
@table(ng,  nx, nx)
def KH(g: Nat,  x: Nat, y: Nat) -> Real:
    par0 = (pm(g, x)) % 2
    return sum((sum(((tN(g, h, j) * sum((tA(g, h, j, l_nk(g, par0, n), x) * tA(g, h, j, l_nk(g, par0, n), y)) for n in range(c_nk(g, par0)))) + sum(((tH(g, h, j, x, x2) * ((((real(3) * real(no)) - real(2)) * tH(g, h, j, y, x2)) - (((real(2) * real(no)) - real(1)) * tH(g, h, j, x2, y)))) + (tH(g, h, j, x2, x) * ((((real(4) * real(no)) - real(2)) * tH(g, h, j, x2, y)) - (((real(2) * real(no)) - real(1)) * tH(g, h, j, y, x2))))) for x2 in range(nx))) for j in range(no)) / eh(g, h)) for h in range(nc)) if (pm(g, x) + pm(g, y)) % 2 == 0 else real(0)
@table(ng,  na, na)
def C12(g: Nat,  p: Nat, q: Nat) -> Real:
    return (C1(g, p, q) - C2(g, p, q)) if (pm(g, p) + pm(g, q)) % 2 == 0 else real(0)
@table(ng)
def trC(g: Nat) -> Real:
    return sum(C2(g, p, p) for p in range(na))
def WS(g: Nat,  p: Nat, q: Nat, r: Nat, s: Nat) -> Real:
    return ((((M0(g, p, r, s, q) - M1(g, p, s, r, q)) - (M1(g, p, r, s, q) / real(2))) + MQ(g, p, q, r, s)) - (C12(g, p, r) if q == s else real(0))) if (pm(g, p) + pm(g, q) + pm(g, r) + pm(g, s)) % 2 == 0 else real(0)
@table(ng,  na, na)
def hS(g: Nat,  p: Nat, r: Nat) -> Real:
    return ((((sum((((((M0(g, p, q, r, q) + ((real(3) / real(2)) * M1(g, p, q, r, q))) - (real(2) * MQ(g, q, p, q, r))) - (real(2) * MQ(g, p, q, r, q))) + MQ(g, q, p, r, q)) + MQ(g, p, q, q, r)) for q in range(na)) + (real(2) * M0c(g, p, r))) + (real(18) * C12(g, p, r))) - ((real(2) * trC(g)) if p == r else real(0))) - H1(g, p, r)) if (pm(g, p) + pm(g, r)) % 2 == 0 else real(0)
@table(ng)
def eS(g: Nat) -> Real:
    return (((M0e(g) + sum(sum(((real(4) * MQ(g, p, q, p, q)) - (real(2) * MQ(g, p, q, q, p))) for q in range(na)) for p in range(na))) + (real(38) * trC(g))) + (real(2) * sum(H1(g, p, p) for p in range(na))))
def WT(g: Nat,  p: Nat, q: Nat, r: Nat, s: Nat) -> Real:
    return ((((((T1(g, p, q, r, s) if s < no else real(0)) if r < no else real(0)) if q < no else real(0)) if p < no else real(0)) + (((real(1) + et(g)) / real(2)) * ((((Ms(g, p, r, s, q) if q < no else real(0)) if r < no else real(0)) - (real(2) * ((Mt(g, p, s, r, q) if q < no else real(0)) if s < no else real(0)))) - ((Mt(g, p, r, s, q) if q < no else real(0)) if r < no else real(0))))) - ((gA(g, r, s, p, q) if s < no else real(0)) if r < no else real(0))) if (pm(g, p) + pm(g, q) + pm(g, r) + pm(g, s)) % 2 == 0 else real(0)
@table(ng,  na, na)
def hT(g: Nat,  p: Nat, r: Nat) -> Real:
    return ((((((real(1) + et(g)) / real(2)) * (sum((Ms(g, p, j, r, j) + (real(3) * Mt(g, p, j, r, j))) for j in range(no)) + (real(4) * (hT1(g, p, r) if r < no else real(0))))) - (real(2) * (hT3(g, p, r) if r < no else real(0)))) + ((hT4(g, p, r) if r < no else real(0)) if p < no else real(0))) + (wA(g, p) if p == r else real(0))) if (pm(g, p) + pm(g, r)) % 2 == 0 else real(0)
@table(ng)
def eT(g: Nat) -> Real:
    return ((real(2) * (real(1) + et(g))) * sum(sum((l0(g, m, l_no(g, (pmm(g, m)) % 2, i)) * l0(g, m, l_no(g, (pmm(g, m)) % 2, i))) for i in range(c_no(g, (pmm(g, m)) % 2))) for m in range(nm)))
def WW(g: Nat,  p: Nat, q: Nat, r: Nat, s: Nat) -> Real:
    return ((WS(g, p, q, r, s) + WT(g, p, q, r, s)) + (My(g, p, r, s, q) / real(2))) if (pm(g, p) + pm(g, q) + pm(g, r) + pm(g, s)) % 2 == 0 else real(0)
@table(ng,  na, na)
def hA(g: Nat,  p: Nat, r: Nat) -> Real:
    return ((((hS(g, p, r) + hT(g, p, r)) + (sum(My(g, p, q, r, q) for q in range(na)) / real(2))) + ((hH(g, p, r) if r < no else real(0)) if p < no else real(0))) - ((eh(g, p) if p < nc else real(0)) if p == r else real(0))) if (pm(g, p) + pm(g, r)) % 2 == 0 else real(0)
@table(ng)
def eA(g: Nat) -> Real:
    return ((eS(g) + eT(g)) + (real(2) * sum(eh(g, h) for h in range(nc))))
@table(ng,  m1, nu)
def Hb1(g: Nat,  e: Nat, v: Nat) -> Real:
    par0 = (pb(g, e)) % 2
    return sum((Hk(g, e, l_m1(g, par0, f)) * B(g, v, l_m1(g, par0, f))) for f in range(c_m1(g, par0))) if (pb(g, e) + pm(g, v)) % 2 == 0 else real(0)
@table(ng,  nu, nu)
def Hb(g: Nat,  u: Nat, v: Nat) -> Real:
    par0 = (pm(g, u)) % 2
    return sum((B(g, u, l_m1(g, par0, e)) * Hb1(g, l_m1(g, par0, e), v)) for e in range(c_m1(g, par0))) if (pm(g, u) + pm(g, v)) % 2 == 0 else real(0)
@table(ng,  m1, nu)
def Qv(g: Nat,  e: Nat, t: Nat) -> Real:
    par0 = (pb(g, e)) % 2
    return sum((Gvt(g, e, l_m1(g, par0, f)) * Dd(g, t, l_m1(g, par0, f))) for f in range(c_m1(g, par0))) if (pb(g, e) + pm(g, t)) % 2 == 0 else real(0)
@table(ng,  m1, m1)
def Zv0(g: Nat,  e: Nat, f: Nat) -> Real:
    par0 = (pb(g, e)) % 2
    return (Gvv(g, e, f) - sum((Qv(g, e, l_nu(g, par0, t)) * Qv(g, f, l_nu(g, par0, t))) for t in range(c_nu(g, par0)))) if (pb(g, e) + pb(g, f)) % 2 == 0 else real(0)
@table(ng,  m1, nu)
def Zv1(g: Nat,  e: Nat, v: Nat) -> Real:
    par0 = (pb(g, e)) % 2
    return sum((Zv0(g, e, l_m1(g, par0, f)) * B(g, v, l_m1(g, par0, f))) for f in range(c_m1(g, par0))) if (pb(g, e) + pm(g, v)) % 2 == 0 else real(0)
@table(ng,  nu, nu)
def Zvv(g: Nat,  u: Nat, v: Nat) -> Real:
    par0 = (pm(g, u)) % 2
    return sum((B(g, u, l_m1(g, par0, e)) * Zv1(g, l_m1(g, par0, e), v)) for e in range(c_m1(g, par0))) if (pm(g, u) + pm(g, v)) % 2 == 0 else real(0)
@table(ng,  m1, m0)
def Zx0(g: Nat,  e: Nat, a: Nat) -> Real:
    par0 = (pb(g, e)) % 2
    return (Gvb(g, e, a) - sum((Qv(g, e, l_nu(g, par0, t)) * QZ(g, a, l_nu(g, par0, t))) for t in range(c_nu(g, par0)))) if (pb(g, e) + pz(g, a)) % 2 == 0 else real(0)
@table(ng,  m1, nx)
def Zx1(g: Nat,  e: Nat, x: Nat) -> Real:
    par0 = (pb(g, e)) % 2
    return sum((Zx0(g, e, l_m0(g, par0, a)) * Cx(g, x, l_m0(g, par0, a))) for a in range(c_m0(g, par0))) if (pb(g, e) + pm(g, x)) % 2 == 0 else real(0)
@table(ng,  nu, nx)
def Zvx(g: Nat,  u: Nat, x: Nat) -> Real:
    par0 = (pm(g, u)) % 2
    return sum((B(g, u, l_m1(g, par0, e)) * Zx1(g, l_m1(g, par0, e), x)) for e in range(c_m1(g, par0))) if (pm(g, u) + pm(g, x)) % 2 == 0 else real(0)
@table(ng,  na, nu)
def Qy(g: Nat,  p: Nat, t: Nat) -> Real:
    par0 = (pm(g, p)) % 2
    return sum((Gyt(g, p, l_m1(g, par0, e)) * Dd(g, t, l_m1(g, par0, e))) for e in range(c_m1(g, par0))) if (pm(g, p) + pm(g, t)) % 2 == 0 else real(0)
@table(ng,  na, na)
def Zy(g: Nat,  p: Nat, q: Nat) -> Real:
    par0 = (pm(g, p)) % 2
    return (Gyy(g, p, q) - sum((Qy(g, p, l_nu(g, par0, t)) * Qy(g, q, l_nu(g, par0, t))) for t in range(c_nu(g, par0)))) if (pm(g, p) + pm(g, q)) % 2 == 0 else real(0)
@table(ng,  na, nu)
def Oy(g: Nat,  p: Nat, u: Nat) -> Real:
    par0 = (pm(g, p)) % 2
    return sum((Syb(g, p, l_m1(g, par0, e)) * B(g, u, l_m1(g, par0, e))) for e in range(c_m1(g, par0))) if (pm(g, p) + pm(g, u)) % 2 == 0 else real(0)
@table(ng,  nx, nu)
def Cc(g: Nat,  x: Nat, u: Nat) -> Real:
    return ((Oy(g, x, u) if x < na else real(0)) + (omJ(g, x, u) if x < no else real(0))) if (pm(g, u) + pm(g, x)) % 2 == 0 else real(0)
@table(ng,  nx, nx)
def KK(g: Nat,  x: Nat, y: Nat) -> Real:
    return ((KH(g, x, y) + ((hA(g, x, y) if y < na else real(0)) if x < na else real(0))) + ((((Zy(g, x, y) if y < na else real(0)) if x < na else real(0)) + ((omZ(g, x, y) if y < no else real(0)) if x < no else real(0))) / th2(g))) if (pm(g, x) + pm(g, y)) % 2 == 0 else real(0)
@table(ng,  nx, nu)
def ZL1(g: Nat,  x: Nat, u: Nat) -> Real:
    par0 = (pm(g, x)) % 2
    return sum((Zxx(g, x, l_nx(g, par0, y)) * La1(g, l_nx(g, par0, y), u)) for y in range(c_nx(g, par0))) if (pm(g, u) + pm(g, x)) % 2 == 0 else real(0)
@table(ng,  nx, nx)
def ZL2(g: Nat,  x: Nat, y: Nat) -> Real:
    par0 = (pm(g, x)) % 2
    return sum((Zxx(g, x, l_nx(g, par0, x2)) * La2(g, l_nx(g, par0, x2), y)) for x2 in range(c_nx(g, par0))) if (pm(g, x) + pm(g, y)) % 2 == 0 else real(0)
@table(ng,  nu, nu)
def O11(g: Nat,  u: Nat, v: Nat) -> Real:
    par0 = (pm(g, u)) % 2
    return ((Hb(g, u, v) - (Zvv(g, u, v) / th1(g))) + sum((La1(g, l_nx(g, par0, x), u) * ((real(2) * Ph(g, l_nx(g, par0, x), v)) - (((real(2) * Zvx(g, v, l_nx(g, par0, x))) + ZL1(g, l_nx(g, par0, x), v)) / th1(g)))) for x in range(c_nx(g, par0)))) if (pm(g, u) + pm(g, v)) % 2 == 0 else real(0)
@table(ng,  nu, nx)
def O12(g: Nat,  u: Nat, y: Nat) -> Real:
    par0 = (pm(g, y)) % 2
    return ((Cc(g, y, u) - La1(g, y, u)) + sum((La2(g, l_nx(g, par0, x), y) * (Ph(g, l_nx(g, par0, x), u) - ((Zvx(g, u, l_nx(g, par0, x)) + ZL1(g, l_nx(g, par0, x), u)) / th1(g)))) for x in range(c_nx(g, par0)))) if (pm(g, u) + pm(g, y)) % 2 == 0 else real(0)
@table(ng,  nx, nx)
def O22(g: Nat,  x: Nat, y: Nat) -> Real:
    par0 = (pm(g, x)) % 2
    return (((real(0) - (real(2) * La2(g, x, y))) - (sum((La2(g, l_nx(g, par0, x2), x) * ZL2(g, l_nx(g, par0, x2), y)) for x2 in range(c_nx(g, par0))) / th1(g))) - KK(g, x, y)) if (pm(g, x) + pm(g, y)) % 2 == 0 else real(0)
def Q1_f(g: Nat,  P: Nat, b: Nat, p: Nat) -> Real:
    par0 = (pz(g, b) + pz(g, pp(P)) + pz(g, pq(P))) % 2
    return (((isub(sum(ipr_140737488355328_256(En_n(g, P, b, l_m0(g, par0, d)), Cl0_n(g, p, l_m0(g, par0, d))) for d in range(c_m0(g, par0))), c_m0(g, par0) * (140737488355328 * 256)) + (real(512) * isub(sum(ipr_140737488355328_256(En_n(g, P, b, l_m0(g, par0, d)), Cl1_n(g, p, l_m0(g, par0, d))) for d in range(c_m0(g, par0))), c_m0(g, par0) * (140737488355328 * 256)))) + (real(262144) * isub(sum(ipr_140737488355328_512(En_n(g, P, b, l_m0(g, par0, d)), Cl2_n(g, p, l_m0(g, par0, d))) for d in range(c_m0(g, par0))), c_m0(g, par0) * (140737488355328 * 512)))) * Cs(g, p)) if (pm(g, p) + pz(g, b) + pz(g, pp(P)) + pz(g, pq(P))) % 2 == 0 else real(0)
w_Q1 = max(max(c_na(0, 0), c_na(0, 1)), max(c_na(ng - 1, 0), c_na(ng - 1, 1)))
@table(ng,  mp, m0, w_Q1)
def Q1_t(g: Nat,  P: Nat, b: Nat, p: Nat) -> Real:
    return Q1_f(g, P, b, l_na(g, (pz(g, b) + pz(g, pp(P)) + pz(g, pq(P))) % 2, p)) if p < c_na(g, (pz(g, b) + pz(g, pp(P)) + pz(g, pq(P))) % 2) else real(0)
def Q1(g: Nat,  P: Nat, b: Nat, p: Nat) -> Real:
    par0 = (pz(g, b) + pz(g, pp(P)) + pz(g, pq(P))) % 2
    k0 = r_na(g, p)
    return Q1_t(g, P, b, k0) if k0 < c_na(g, par0) and l_na(g, par0, k0) == p else Q1_f(g, P, b, p)
def Q2_f(g: Nat,  P: Nat, I: Nat) -> Real:
    par0 = (pm(g, pq(I))) % 2
    return sum((Cx(g, pq(I), l_m0(g, par0, b)) * Q1(g, P, l_m0(g, par0, b), pp(I))) for b in range(c_m0(g, par0))) if (pm(g, pp(I)) + pm(g, pq(I)) + pz(g, pp(P)) + pz(g, pq(P))) % 2 == 0 else real(0)
w_Q2 = max(max(c_np(0, 0), c_np(0, 1)), max(c_np(ng - 1, 0), c_np(ng - 1, 1)))
@table(ng,  mp, w_Q2)
def Q2_t(g: Nat,  P: Nat, I: Nat) -> Real:
    return Q2_f(g, P, l_np(g, (pz(g, pp(P)) + pz(g, pq(P))) % 2, I)) if I < c_np(g, (pz(g, pp(P)) + pz(g, pq(P))) % 2) else real(0)
def Q2(g: Nat,  P: Nat, I: Nat) -> Real:
    par0 = (pz(g, pp(P)) + pz(g, pq(P))) % 2
    k0 = r_np(g, I)
    return Q2_t(g, P, k0) if k0 < c_np(g, par0) and l_np(g, par0, k0) == I else Q2_f(g, P, I)
@table(ng,  np, na, m0)
def Q3(g: Nat,  I: Nat, r: Nat, a: Nat) -> Real:
    par0 = (pm(g, r)) % 2
    return sum((Cx(g, r, l_m0(g, par0, c)) * Q2(g, tri(a, l_m0(g, par0, c)), I)) for c in range(c_m0(g, par0))) if (pm(g, r) + pm(g, pp(I)) + pm(g, pq(I)) + pz(g, a)) % 2 == 0 else real(0)
@table(ng,  np, np)
def Q4(g: Nat,  I: Nat, J: Nat) -> Real:
    par0 = (pm(g, pq(J))) % 2
    return (sum((Cx(g, pq(J), l_m0(g, par0, a)) * Q3(g, I, pp(J), l_m0(g, par0, a))) for a in range(c_m0(g, par0))) / real(137438953472)) if (pm(g, pp(I)) + pm(g, pq(I)) + pm(g, pp(J)) + pm(g, pq(J))) % 2 == 0 else real(0)
def NA(g: Nat,  p: Nat, q: Nat, r: Nat, s: Nat) -> Real:
    return Q4(g, tri(q, s), tri(p, r)) if (pm(g, p) + pm(g, q) + pm(g, r) + pm(g, s)) % 2 == 0 else real(0)
def ngr(g: Nat,  P: Nat, b: Nat, i: Nat, j: Nat, c: Nat) -> Real:
    par0 = (pz(g, b) + pz(g, pp(P)) + pz(g, pq(P))) % 2
    return (isub(sum(ipr_140737488355328_256(En_n(g, P, b, l_m0(g, par0, d)), gl0_n(g, i, j, c, l_m0(g, par0, d))) for d in range(c_m0(g, par0))), c_m0(g, par0) * (140737488355328 * 256)) + (real(512) * isub(sum(ipr_140737488355328_512(En_n(g, P, b, l_m0(g, par0, d)), gl1_n(g, i, j, c, l_m0(g, par0, d))) for d in range(c_m0(g, par0))), c_m0(g, par0) * (140737488355328 * 512)))) if (pm(g, i) + pm(g, j) + pz(g, b) + pz(g, c) + pz(g, pp(P)) + pz(g, pq(P))) % 2 == 0 else real(0)
@table(ng,  mp, no, no)
def ngP(g: Nat,  P: Nat, i: Nat, j: Nat) -> Real:
    return ((sum(ngr(g, tri(pp(P), c), pq(P), i, j, c) for c in range(m0)) * gS(g, i, j)) / real(137438953472)) if (pm(g, i) + pm(g, j) + pz(g, pp(P)) + pz(g, pq(P))) % 2 == 0 else real(0)
def ncP_f(g: Nat,  i: Nat, j: Nat, P: Nat) -> Real:
    par0 = (pm(g, i) + pm(g, j)) % 2
    return sum((cT(g, i, j, l_nt(g, par0, al)) * PCp(g, P, l_nt(g, par0, al))) for al in range(c_nt(g, par0))) if (pm(g, i) + pm(g, j) + pz(g, pp(P)) + pz(g, pq(P))) % 2 == 0 else real(0)
@table(ng,  no, no, mp)
def ncP_t(g: Nat,  i: Nat, j: Nat, P: Nat) -> Real:
    return ncP_f(g, i, j, P) if j <= i else real(0)
def ncP(g: Nat,  i: Nat, j: Nat, P: Nat) -> Real:
    return ncP_t(g, i, j, P) if j <= i else ncP_t(g, j, i, P)
def ngM(g: Nat,  i: Nat, j: Nat, a: Nat, b: Nat) -> Real:
    return (ngP(g, tri(a, b), i, j) if b <= a else ngP(g, tri(a, b), j, i)) if (pm(g, i) + pm(g, j) + pz(g, a) + pz(g, b)) % 2 == 0 else real(0)
@table(ng,  no, no, m0, m0)
def ncM(g: Nat,  i: Nat, j: Nat, a: Nat, b: Nat) -> Real:
    return ncP(g, i, j, tri(a, b)) if (pm(g, i) + pm(g, j) + pz(g, a) + pz(g, b)) % 2 == 0 else real(0)
@table(ng,  no, no, m0, m0)
def ngT(g: Nat,  i: Nat, j: Nat, a: Nat, b: Nat) -> Real:
    return (ngM(g, i, j, a, b) + ncM(g, i, j, a, b)) if (pm(g, i) + pm(g, j) + pz(g, a) + pz(g, b)) % 2 == 0 else real(0)
@table(ng,  no, no, m0, na)
def Bg1(g: Nat,  i: Nat, j: Nat, a: Nat, q: Nat) -> Real:
    par0 = (pm(g, i) + pm(g, j) + pz(g, a)) % 2
    return sum((ngT(g, i, j, a, l_m0(g, par0, b)) * Cx(g, q, l_m0(g, par0, b))) for b in range(c_m0(g, par0))) if (pm(g, i) + pm(g, j) + pm(g, q) + pz(g, a)) % 2 == 0 else real(0)
@table(ng,  na, na, no, no)
def Bg(g: Nat,  p: Nat, q: Nat, i: Nat, j: Nat) -> Real:
    par0 = (pm(g, i) + pm(g, j) + pm(g, q)) % 2
    return sum((Bg1(g, i, j, l_m0(g, par0, a), q) * Cx(g, p, l_m0(g, par0, a))) for a in range(c_m0(g, par0))) if (pm(g, i) + pm(g, j) + pm(g, p) + pm(g, q)) % 2 == 0 else real(0)
@table(ng,  no, no, nt)
def TTc(g: Nat,  i: Nat, j: Nat, al: Nat) -> Real:
    par0 = (pm(g, i) + pm(g, j)) % 2
    return sum((cT(g, i, j, l_nt(g, par0, be)) * TTm(g, al, l_nt(g, par0, be))) for be in range(c_nt(g, par0))) if (pid(g, al) + pm(g, i) + pm(g, j)) % 2 == 0 else real(0)
@table(ng,  no, no, no, no)
def Cg(g: Nat,  i: Nat, j: Nat, k: Nat, l: Nat) -> Real:
    par0 = (pm(g, i) + pm(g, j)) % 2
    return (sum(sum(((gM(g, i, j, a, b) * ngT(g, k, l, a, b)) + (gM(g, k, l, a, b) * ncM(g, i, j, a, b))) for b in range(m0)) for a in range(m0)) + sum((cT(g, i, j, l_nt(g, par0, al)) * TTc(g, k, l, l_nt(g, par0, al))) for al in range(c_nt(g, par0)))) if (pm(g, i) + pm(g, j) + pm(g, k) + pm(g, l)) % 2 == 0 else real(0)
@table(ng,  sg_, np, np)
def Nn(g: Nat,  sg: Nat, I: Nat, J: Nat) -> Real:
    return ((((NA(g, pp(I), pq(I), pp(J), pq(J)) + NA(g, pq(I), pp(I), pq(J), pp(J))) + (sn(g, sg) * (NA(g, pq(I), pp(I), pp(J), pq(J)) + NA(g, pp(I), pq(I), pq(J), pp(J))))) / real(4)) + ((real(1) / real(10000000000)) if I == J else real(0))) if (pm(g, pp(I)) + pm(g, pq(I)) + pm(g, pp(J)) + pm(g, pq(J))) % 2 == 0 else real(0)
@table(ng,  sg_, np, ns)
def Bn(g: Nat,  sg: Nat, I: Nat, J0: Nat) -> Real:
    return ((((Bg(g, pp(I), pq(I), pp(J0), pq(J0)) + Bg(g, pq(I), pp(I), pq(J0), pp(J0))) + (sn(g, sg) * (Bg(g, pq(I), pp(I), pp(J0), pq(J0)) + Bg(g, pp(I), pq(I), pq(J0), pp(J0))))) * wt(g, J0)) / real(2)) if (pm(g, pp(I)) + pm(g, pq(I)) + pm(g, pp(J0)) + pm(g, pq(J0))) % 2 == 0 else real(0)
@table(ng,  sg_, ns, ns)
def Cn(g: Nat,  sg: Nat, I0: Nat, J0: Nat) -> Real:
    return ((((Cg(g, pp(I0), pq(I0), pp(J0), pq(J0)) + Cg(g, pq(I0), pp(I0), pq(J0), pp(J0))) + (sn(g, sg) * (Cg(g, pq(I0), pp(I0), pp(J0), pq(J0)) + Cg(g, pp(I0), pq(I0), pq(J0), pp(J0))))) * wt(g, I0)) * wt(g, J0)) if (pm(g, pp(I0)) + pm(g, pq(I0)) + pm(g, pp(J0)) + pm(g, pq(J0))) % 2 == 0 else real(0)
@table(ng,  np)
def rho(g: Nat,  I: Nat) -> Real:
    return real(10000000000) if I < ns else real(0)
@table(ng,  sg_, np, np)
def Wn0(g: Nat,  sg: Nat, I: Nat, J: Nat) -> Real:
    return ((((WW(g, pp(I), pq(I), pp(J), pq(J)) + WW(g, pq(I), pp(I), pq(J), pp(J))) + (sn(g, sg) * (WW(g, pq(I), pp(I), pp(J), pq(J)) + WW(g, pp(I), pq(I), pq(J), pp(J))))) * wt(g, I)) * wt(g, J)) if (pm(g, pp(I)) + pm(g, pq(I)) + pm(g, pp(J)) + pm(g, pq(J))) % 2 == 0 else real(0)
@table(ng,  sg_, np, np)
def Wn(g: Nat,  sg: Nat, I: Nat, J: Nat) -> Real:
    return ((Wn0(g, sg, I, J) + Wn0(g, sg, J, I)) - (rho(g, I) if I == J else real(0))) if (pm(g, pp(I)) + pm(g, pq(I)) + pm(g, pp(J)) + pm(g, pq(J))) % 2 == 0 else real(0)
@table(ng,  sg_, np, np)
def WN(g: Nat,  sg: Nat, J: Nat, I: Nat) -> Real:
    par0 = (pm(g, pp(I)) + pm(g, pq(I))) % 2
    return sum((Wn(g, sg, I, l_np(g, par0, K)) * Nn(g, sg, J, l_np(g, par0, K))) for K in range(c_np(g, par0))) if (pm(g, pp(I)) + pm(g, pq(I)) + pm(g, pp(J)) + pm(g, pq(J))) % 2 == 0 else real(0)
@table(ng,  sg_, ns, np)
def WB(g: Nat,  sg: Nat, J0: Nat, I: Nat) -> Real:
    par0 = (pm(g, pp(I)) + pm(g, pq(I))) % 2
    return sum((Wn(g, sg, I, l_np(g, par0, K)) * Bn(g, sg, l_np(g, par0, K), J0)) for K in range(c_np(g, par0))) if (pm(g, pp(I)) + pm(g, pq(I)) + pm(g, pp(J0)) + pm(g, pq(J0))) % 2 == 0 else real(0)
def P11(g: Nat,  sg: Nat, I: Nat, J: Nat) -> Real:
    par0 = (pm(g, pp(I)) + pm(g, pq(I))) % 2
    return (Nn(g, sg, I, J) - sum((Nn(g, sg, I, l_np(g, par0, K)) * WN(g, sg, J, l_np(g, par0, K))) for K in range(c_np(g, par0)))) if (pm(g, pp(I)) + pm(g, pq(I)) + pm(g, pp(J)) + pm(g, pq(J))) % 2 == 0 else real(0)
def P12(g: Nat,  sg: Nat, I: Nat, J0: Nat) -> Real:
    par0 = (pm(g, pp(I)) + pm(g, pq(I))) % 2
    return ((real(0) - sum((Nn(g, sg, I, l_np(g, par0, K)) * WB(g, sg, J0, l_np(g, par0, K))) for K in range(c_np(g, par0)))) - (real(10000000000) * Nn(g, sg, I, J0))) if (pm(g, pp(I)) + pm(g, pq(I)) + pm(g, pp(J0)) + pm(g, pq(J0))) % 2 == 0 else real(0)
def P22(g: Nat,  sg: Nat, I0: Nat, J0: Nat) -> Real:
    par0 = (pm(g, pp(I0)) + pm(g, pq(I0))) % 2
    return ((((real(10000000000) if I0 == J0 else real(0)) - sum((Bn(g, sg, l_np(g, par0, K), I0) * WB(g, sg, J0, l_np(g, par0, K))) for K in range(c_np(g, par0)))) - (real(20000000000) * Bn(g, sg, I0, J0))) - Cn(g, sg, I0, J0)) if (pm(g, pp(I0)) + pm(g, pq(I0)) + pm(g, pp(J0)) + pm(g, pq(J0))) % 2 == 0 else real(0)
assert all(0 < th0(g) and 0 < th1(g) and 0 < th2(g) and 0 < xb(g) and 0 < et(g) and et(g) <= 1 and 0 < d1(g) and th1(g) + 2 * th2(g) + (1 + xb(g)) * th0(g) <= 1 and (1 + 1 / et(g)) * show(xR(g)) <= 1 for g in range(ng)) # pos
assert all(0 < wA(g, p) for g in range(ng) for p in range(na)) # wA
assert all(0 < wq(g, u) for g in range(ng) for u in range(nu)) # wq
assert all(0 < eh(g, h) for g in range(ng) for h in range(nc)) # eh
assert all(tH(g, h, j, h, x) == 0 and tH(g, h, j, x, h) == 0 for g in range(ng) for h in range(nc) for j in range(no) for x in range(nx)) # tH
assert all(psd(nx, lambda i, j: (real(1) if i == j else real(0)) - Sx(g, i, j)) for g in range(ng)) # Sx
assert all(psd(nu, lambda i, j: (real(1) if i == j else real(0)) - Gdd(g, i, j)) for g in range(ng)) # Gdd
assert all(psd(nz, lambda i, j: XR(g, i, j) - (1 / 10000000000000000000000 if i == j else real(0))) for g in range(ng)) # XR
assert all(psd(na, lambda i, j: C1(g, i, j)) for g in range(ng)) # C1
assert all(psd(na, lambda i, j: C2(g, i, j)) for g in range(ng)) # C2
assert all(psd(na, lambda i, j: H1(g, i, j)) for g in range(ng)) # H1
assert all(psd(nu + nx, lambda i, j: ((O11(g, i, j) - ((1 + xb(g)) / wq(g, i) ** 2 if i == j else real(0)) if j < nu else 2 * O12(g, i, j - nu)) if i < nu else (real(0) if j < nu else O22(g, i - nu, j - nu)))) for g in range(ng)) # one
assert all(psd(np, lambda i, j: Nn(g, s, i, j) - (1 / 100000000000 if i == j else real(0))) for g in range(ng) for s in range(2)) # Nn
assert all(psd(np + ns, lambda i, j: (((2 * (P11(g, s, i, j)) if j < i else P11(g, s, i, j) if i == j else real(0)) if j < np else 2 * P12(g, s, i, j - np)) if i < np else (real(0) if j < np else P22(g, s, i - np, j - np)))) for g in range(ng) for s in range(2)) # PP
def fkk(g: Nat, i: Nat) -> Nat: ...
@table(ng,  16)
def ckp(g: Nat,  k: Nat) -> Real:
    return kc(g, 4, k) / sqrt(pi / (2 * kt(g, 4, k) + 2 * kt(g, 4, k))) ** 3
def rkp(g: Nat,  f: Nat) -> Real:
    return 2 * kt(g, 4, fkk(g, f)) * sa(g, fsh(g, f)) / (2 * kt(g, 4, fkk(g, f)) - sa(g, fsh(g, f)))
def rkc(g: Nat,  f: Nat) -> Real:
    return 1 / (ckp(g, fkk(g, f)) * sqrt(pi / (rkp(g, f) + 2 * kt(g, 4, fkk(g, f)))) ** 3)
def RK_F(g: Nat,  f: Nat, k: Nat, n: Nat) -> Real:
    return hf0(rkp(g, f), rkp(g, k), (px(g, fsh(g, f), fsh(g, 0), 0) - px(g, fsh(g, k), fsh(g, 0), 0)) ** 2 + (px(g, fsh(g, f), fsh(g, 0), 1) - px(g, fsh(g, k), fsh(g, 0), 1)) ** 2 + (px(g, fsh(g, f), fsh(g, 0), 2) - px(g, fsh(g, k), fsh(g, 0), 2)) ** 2, n)
def RK_rx(g: Nat,  f: Nat, k: Nat, t: Nat, x: Real, n: Nat) -> Real:
    return (RK_F(g, f, k, n) if t == 0 else x * RK_F(g, f, k, n + 1) if t == 1 else x * x * RK_F(g, f, k, n + 2) + RK_F(g, f, k, n + 1) if t == 2 else sum(hcf(t, i) * x ** (t - 2 * i) * RK_F(g, f, k, n + (t - i)) for i in range(t // 2 + 1)))
def RK_ry(g: Nat,  f: Nat, k: Nat, t: Nat, u: Nat, x: Real, y: Real, n: Nat) -> Real:
    return (RK_rx(g, f, k, t, x, n) if u == 0 else y * RK_rx(g, f, k, t, x, n + 1) if u == 1 else y * y * RK_rx(g, f, k, t, x, n + 2) + RK_rx(g, f, k, t, x, n + 1) if u == 2 else sum(hcf(u, i) * y ** (u - 2 * i) * RK_rx(g, f, k, t, x, n + (u - i)) for i in range(u // 2 + 1)))
def RK_rz(g: Nat,  f: Nat, k: Nat, t: Nat, u: Nat, v: Nat, x: Real, y: Real, z: Real, n: Nat) -> Real:
    return (RK_ry(g, f, k, t, u, x, y, n) if v == 0 else z * RK_ry(g, f, k, t, u, x, y, n + 1) if v == 1 else z * z * RK_ry(g, f, k, t, u, x, y, n + 2) + RK_ry(g, f, k, t, u, x, y, n + 1) if v == 2 else sum(hcf(v, i) * z ** (v - 2 * i) * RK_ry(g, f, k, t, u, x, y, n + (v - i)) for i in range(v // 2 + 1)))
def rkg(g: Nat,  f: Nat, k: Nat) -> Real:
    return ckp(g, fkk(g, f)) * (rkc(g, f) * (rkc(g, k) * sum(ico(g, f, 0, a) * sum(ico(g, k, 0, b) * ((-1) ** (ih(g, k, 0, 0, b, 0) + ih(g, k, 0, 0, b, 1) + ih(g, k, 0, 0, b, 2)) * RK_rz(g, f, k, ih(g, f, 0, 0, a, 0) + ih(g, k, 0, 0, b, 0), ih(g, f, 0, 0, a, 1) + ih(g, k, 0, 0, b, 1), ih(g, f, 0, 0, a, 2) + ih(g, k, 0, 0, b, 2), (px(g, fsh(g, f), fsh(g, 0), 0) - px(g, fsh(g, k), fsh(g, 0), 0)), (px(g, fsh(g, f), fsh(g, 0), 1) - px(g, fsh(g, k), fsh(g, 0), 1)), (px(g, fsh(g, f), fsh(g, 0), 2) - px(g, fsh(g, k), fsh(g, 0), 2)), 0)) for b in range(iln(g, k,0))) for a in range(iln(g, f,0))))) if fkk(g, f) == fkk(g, k) else real(0)
@table(ng,  nf, nf)
def GamF(g: Nat,  i: Nat, j: Nat) -> Real:
    return rkg(g, fF + i + 1, fF + j + 1)
@table(ng,  nC, nC)
def GamC(g: Nat,  i: Nat, j: Nat) -> Real:
    return rkg(g, fC + i + 1, fC + j + 1)
@table(ng,  nf, nl)
def GamU(g: Nat,  i: Nat, l: Nat) -> Real:
    return sum(Uf(g, l, j) * GamF(g, i, j) for j in range(nf))
assert all(psd(nl, lambda i, j: (real(1) if i == j else real(0)) - sum(Uf(g, i, k) * GamU(g, k, j) for k in range(nf))) for g in range(ng)) # Uf
assert all(fkk(g, fF + j + 1) < kn(g, 4) and sa(g, fsh(g, fF + j + 1)) < 2 * kt(g, 4, fkk(g, fF + j + 1)) for g in range(ng) for j in range(nf)) # rkF
assert all(fkk(g, fC + j + 1) < kn(g, 4) and sa(g, fsh(g, fC + j + 1)) < 2 * kt(g, 4, fkk(g, fC + j + 1)) for g in range(ng) for j in range(nC)) # rkC
assert all(0 < kc(g, 4, k) for g in range(ng) for k in range(kn(g, 4))) # kc
assert all(ke(g, 3) == 0 for g in range(ng)) # ke
assert all(sat(g, fsh(g, fH + j + 1)) < 5 and all(fl(g, fH + j + 1, d) == 0 and so(g, fsh(g, fH + j + 1), d) == 0 for d in range(3)) for g in range(ng) for j in range(nH)) # radH
assert all(sat(g, fsh(g, fC + j + 1)) < 5 and all(fl(g, fC + j + 1, d) == 0 and so(g, fsh(g, fC + j + 1), d) == 0 for d in range(3)) for g in range(ng) for j in range(nC)) # radC
assert all(sat(g, fsh(g, fG + j + 1)) < 5 and all(fl(g, fG + j + 1, d) == 0 and so(g, fsh(g, fG + j + 1), d) == 0 for d in range(3)) for g in range(ng) for j in range(nG)) # radG
assert all(sat(g, fsh(g, fU + j + 1)) < 5 and all(fl(g, fU + j + 1, d) == 0 and so(g, fsh(g, fU + j + 1), d) == 0 for d in range(3)) for g in range(ng) for j in range(nU)) # radU
def rmesh(g: Nat, i: Nat) -> Real: ...
def rlam(g: Nat, i: Nat, j: Nat) -> Real: ...
def nmesh(g: Nat, i: Nat) -> Real: ...
def nlo(g: Nat, i: Nat) -> Real: ...
def nhi(g: Nat, i: Nat) -> Real: ...
def gmesh(g: Nat, i: Nat) -> Real: ...
def ga(g: Nat, i: Nat) -> Real: ...
def gb(g: Nat, i: Nat) -> Real: ...
def nmn_() -> Nat: ...
nmn = nmn_()
def gmn_() -> Nat: ...
gmn = gmn_()
def grp(g: Nat,  A: Nat, f: Nat, n: Nat, w: Real, r: Real, R: Real, k: Nat) -> Real:
    return sum(qm_below_gaussian(w * fnr(g, f + j + 1), sa(g, fsh(g, f + j + 1)), 6, r, R, k) if sat(g, fsh(g, f + j + 1)) == A else real(0) for j in range(n))
def rP(g: Nat,  A: Nat, y: Real, a: Real, b: Real, f: Nat, n: Nat, c: Real, i: Nat, k: Nat) -> Real:
    return qm_below_poles(y, -a * ZA(g, A), 6, rmesh(g, i), rmesh(g, i + 1), k) + grp(g, A, fC, nC, a, rmesh(g, i), rmesh(g, i + 1), k) + grp(g, A, fH, nH, b, rmesh(g, i), rmesh(g, i + 1), k) + grp(g, A, f, n, c, rmesh(g, i), rmesh(g, i + 1), k)
def rlow(g: Nat,  A: Nat, y: Real, a: Real, b: Real, f: Nat, n: Nat, c: Real, i: Nat) -> Real:
    return rP(g, A, y, a, b, f, n, c, i, 0) + sum(min(0, rP(g, A, y, a, b, f, n, c, i, k + 1)) for k in range(6))
assert all(rmesh(g, 0) == 0 and rmesh(g, nr) == 0 and 0 < nr and nmesh(g, 0) == 0 and nmesh(g, nmn) == 0 and 0 < nmn and gmesh(g, 0) == 0 and gmesh(g, gmn) == 0 and 0 < gmn and 0 <= alr(g) and 0 <= kap(g) for g in range(ng)) # mesh
assert all(0 < hep(g, A) and 0 < hde(g, A) for g in range(ng) for A in range(5)) # hardy
assert all(0 < rlam(g, A, i) and all(-(rlam(g, A, i) / 100000000) <= rlow(g, A, rlam(g, A, i) * hep(g, A) / 8, rlam(g, A, i) + (-1) ** s, -(-1) ** s, fG, nG, -rlam(g, A, i), i) and -(1 / rlam(g, A, i) / 100000000) <= rlow(g, A, hde(g, A) / 8 / rlam(g, A, i), 1 / rlam(g, A, i) + (-1) ** s, -(-1) ** s, fU, nU, 1 / rlam(g, A, i), i) for s in range(2)) for g in range(ng) for A in range(5) for i in range(nr)) # radial
def kP(g: Nat,  c: Nat, w: Real, r: Real, R: Real, k: Nat) -> Real:
    return sum(qm_below_gaussian(w * kc(g, c, j), kt(g, c, j), 6, r, R, k) for j in range(kn(g, c)))
def kN(g: Nat,  w: Real, r: Real, R: Real, k: Nat) -> Real:
    return sum((w * kc(g, 3, j) if k == 0 else real(0)) if ktN(g, j) == 0 else qm_below_gaussian(w * kc(g, 3, j), ktN(g, j), 6, r, R, k) for j in range(kn(g, 3)))
assert all(0 < nlo(g, i) and nlo(g, i) <= kN(g, 1, nmesh(g, i), nmesh(g, i + 1), 0) + sum(min(0, kN(g, 1, nmesh(g, i), nmesh(g, i + 1), k + 1)) for k in range(6)) and -nhi(g, i) <= kN(g, -1, nmesh(g, i), nmesh(g, i + 1), 0) + sum(min(0, kN(g, -1, nmesh(g, i), nmesh(g, i + 1), k + 1)) for k in range(6)) and (nlo(g, i) + nhi(g, i)) / (nlo(g, i) * nhi(g, i)) - d0(g) <= (qm_below_poles(0, 1, 6, nmesh(g, i), nmesh(g, i + 1), 0) + kP(g, 4, -1, nmesh(g, i), nmesh(g, i + 1), 0) + kN(g, 1 / (nlo(g, i) * nhi(g, i)), nmesh(g, i), nmesh(g, i + 1), 0)) + sum(min(0, (qm_below_poles(0, 1, 6, nmesh(g, i), nmesh(g, i + 1), k + 1) + kP(g, 4, -1, nmesh(g, i), nmesh(g, i + 1), k + 1) + kN(g, 1 / (nlo(g, i) * nhi(g, i)), nmesh(g, i), nmesh(g, i + 1), k + 1))) for k in range(6)) for g in range(ng) for i in range(nmn)) # nu
def gP(g: Nat,  c: Nat, i: Nat, k: Nat) -> Real:
    return sum(qm_below_gaussian(kc(g, c, j) * sqrt(pi / kt(g, c, j)) ** 3, 1 / (4 * kt(g, c, j)), 6, gmesh(g, i), gmesh(g, i + 1), k) for j in range(kn(g, c)))
assert all(0 < ga(g, i) and 0 < gb(g, i) and ga(g, i) - ke(g, 2) <= gP(g, 2, i, 0) + sum(min(0, gP(g, 2, i, k + 1)) for k in range(6)) and gb(g, i) - ke(g, 1) <= gP(g, 1, i, 0) + sum(min(0, gP(g, 1, i, k + 1)) for k in range(6)) and 1 / ga(g, i) + 1 / gb(g, i) <= alr(g) * gmesh(g, i) ** 2 / 2 + (kapt(g) - 5 / 100000000 - k1(g)) for g in range(ng) for i in range(gmn)) # green
def node(g: Nat, i: Nat, j: Nat) -> Real: ...
def bs(g: Nat, i: Nat) -> Real: ...
def bW(g: Nat, i: Nat) -> Real: ...
def blo(g: Nat, i: Nat, j: Nat) -> Nat: ...
def bhi(g: Nat, i: Nat, j: Nat) -> Nat: ...
def bax(g: Nat, i: Nat) -> Nat: ...
def bl(g: Nat, i: Nat) -> Nat: ...
def br(g: Nat, i: Nat) -> Nat: ...
def b0(g: Nat, i: Nat) -> Nat: ...
def b1(g: Nat, i: Nat) -> Nat: ...
@table(ng,  nbx, 3)
def bxl(g: Nat,  c: Nat, d: Nat) -> Real:
    return node(g, d, blo(g, c, d))
@table(ng,  nbx, 3)
def bxh(g: Nat,  c: Nat, d: Nat) -> Real:
    return node(g, d, bhi(g, c, d))
assert all(b0(g, c) == c and b1(g, c) == c + 1 and 0 < bW(g, c) and all(bxl(g, c, d) < bxh(g, c, d) and 2 * bW(g, c) / d1(g) <= (pi / (bxh(g, c, d) - bxl(g, c, d))) ** 2 for d in range(3)) for g in range(ng) for c in range(nb)) # leaf
assert all(c < nb or bl(g, c) < c and br(g, c) < c and bax(g, c) < 3 and b0(g, bl(g, c)) == b0(g, c) and b1(g, bl(g, c)) == b0(g, br(g, c)) and b1(g, br(g, c)) == b1(g, c) and all(blo(g, bl(g, c), d) == blo(g, c, d) and bhi(g, br(g, c), d) == bhi(g, c, d) and (bhi(g, bl(g, c), d) == blo(g, br(g, c), d) if d == bax(g, c) else bhi(g, bl(g, c), d) == bhi(g, c, d) and blo(g, br(g, c), d) == blo(g, c, d)) for d in range(3)) for g in range(ng) for c in range(nbx)) # tree
def bsub(g: Nat,  c: Nat, d: Nat, i: Nat) -> Real:
    return bxl(g, c, d) + i * ((bxh(g, c, d) - bxl(g, c, d)) / 4)
@table(ng,  nb, 3, 4, 5)
def bd(g: Nat,  c: Nat, d: Nat, i: Nat, A: Nat) -> Real:
    return max(0, max(bsub(g, c, d, i) - XA(g, A, d), XA(g, A, d) - bsub(g, c, d, i + 1))) ** 2
@table(ng,  nb, 4, 4, 4)
def bU(g: Nat,  c: Nat, i: Nat, j: Nat, k: Nat) -> Real:
    return sum(fnr(g, fU + u + 1) * exp(-sa(g, fsh(g, fU + u + 1)) * (bd(g, c, 0, i, sat(g, fsh(g, fU + u + 1))) + bd(g, c, 1, j, sat(g, fsh(g, fU + u + 1))) + bd(g, c, 2, k, sat(g, fsh(g, fU + u + 1))))) for u in range(nU)) - k1(g)
def bvol(g: Nat,  c: Nat) -> Real:
    return (bxh(g, c, 0) - bxl(g, c, 0)) * (bxh(g, c, 1) - bxl(g, c, 1)) * (bxh(g, c, 2) - bxl(g, c, 2))
assert all(0 <= fnr(g, fU + u + 1) for g in range(ng) for u in range(nU)) # Upos
assert all(all(bU(g, c, i, j, k) < bW(g, c) for i in range(4) for j in range(4) for k in range(4)) and bW(g, c) / bvol(g, c) - 1 / sum(bvol(g, c) / 64 / (bW(g, c) - bU(g, c, i, j, k)) for i in range(4) for j in range(4) for k in range(4)) <= 2 * bs(g, c) ** 2 for g in range(ng) for c in range(nb)) # sub
def bL(g: Nat) -> Real: ...
assert all(0 < nbx and b0(g, nbx - 1) == 0 and b1(g, nbx - 1) == nb and bxl(g, nbx - 1, 2) == 0 and 0 <= bL(g) and sum(fnr(g, fU + u + 1) * exp(-sa(g, fsh(g, fU + u + 1)) * bL(g) ** 2) for u in range(nU)) <= k1(g) and all(XA(g, A, 2) == 0 and all(XA(g, A, d) + bL(g) <= bxh(g, nbx - 1, d) and (d == 2 or bxl(g, nbx - 1, d) + bL(g) <= XA(g, A, d)) for d in range(3)) for A in range(5)) for g in range(ng)) # root
def nka_() -> Nat: ...
nka = nka_()
@table(ng,  4, nka, nd, nd)
def bH(g: Nat,  d: Nat, k: Nat, i: Nat, j: Nat) -> Real:
    return bxH(kt(g, 2, k), node(g, d, i) - node(g, d, j)) if d < 3 else -bxH(kt(g, 2, k), node(g, 2, i) + node(g, 2, j))
@table(ng,  4, nd, nd)
def bE(g: Nat,  d: Nat, i: Nat, j: Nat) -> Real:
    return abs(node(g, d, i) - node(g, d, j)) / 2 if d < 3 else -(abs(node(g, 2, i) + node(g, 2, j)) / 2)
def bHd(g: Nat,  a: Nat, b: Nat, k: Nat, d: Nat, e: Nat) -> Real:
    return bH(g, d, k, bhi(g, a, e), blo(g, b, e)) - bH(g, d, k, bhi(g, a, e), bhi(g, b, e)) - bH(g, d, k, blo(g, a, e), blo(g, b, e)) + bH(g, d, k, blo(g, a, e), bhi(g, b, e))
def bEd(g: Nat,  a: Nat, b: Nat, d: Nat, e: Nat) -> Real:
    return bE(g, d, bhi(g, a, e), blo(g, b, e)) - bE(g, d, bhi(g, a, e), bhi(g, b, e)) - bE(g, d, blo(g, a, e), blo(g, b, e)) + bE(g, d, blo(g, a, e), bhi(g, b, e))
def Gcc(g: Nat,  c1: Nat, c2: Nat) -> Real:
    a = c1 // 2
    b = c2 // 2
    s = (-1) ** c2
    return (2 * bs(g, a) * bs(g, b) * (sum(kc(g, 2, k) * (bHd(g, a, b, k, 0, 0) * bHd(g, a, b, k, 1, 1) * (bHd(g, a, b, k, 2, 2) + s * bHd(g, a, b, k, 3, 2))) for k in range(kn(g, 2))) + ke(g, 2) * (bEd(g, a, b, 0, 0) * bEd(g, a, b, 1, 1) * (bEd(g, a, b, 2, 2) + s * bEd(g, a, b, 3, 2))))) if (pid(g, c1) + pid(g, c2)) % 2 == 0 else real(0)
@table(ng,  DX_ns, nka + 1)
def bmu(g: Nat,  s: Nat, k: Nat) -> Real:
    return DX_p(g, s) if k == kn(g, 2) else DX_p(g, s) * kt(g, 2, k) / (DX_p(g, s) + kt(g, 2, k))
@table(ng,  DX_ns, nka + 1)
def bpf(g: Nat,  s: Nat, k: Nat) -> Real:
    return ke(g, 2) if k == kn(g, 2) else kc(g, 2, k) * sqrt(pi / (DX_p(g, s) + kt(g, 2, k))) ** 3
@table(ng,  DX_ns, nka + 1, 3, 6, nd)
def bA(g: Nat,  s: Nat, k: Nat, d: Nat, n: Nat, i: Nat) -> Real:
    return bxA(n, bmu(g, s, k), DX_x(g, s, d) - node(g, d, i))
def bAd(g: Nat,  c: Nat, h: Nat, k: Nat, d: Nat) -> Real:
    return bA(g, DX_hs(g, h), k, d, DX_ht(g, h, d), blo(g, c, d)) - bA(g, DX_hs(g, h), k, d, DX_ht(g, h, d), bhi(g, c, d))
@table(ng,  nb, DX_nh)
def bG(g: Nat,  c: Nat, h: Nat) -> Real:
    return sum(bpf(g, DX_hs(g, h), k) * (bAd(g, c, h, k, 0) * bAd(g, c, h, k, 1) * bAd(g, c, h, k, 2)) for k in range(kn(g, 2)+1))
@table(ng,  nb2, m1)
def Gct(g: Nat,  c1: Nat, f: Nat) -> Real:
    return (2 * bs(g, c1 // 2) * (kap(g) * sum(bX_co(g, f, 0, e) * bG(g, c1 // 2, bX_ix(g, f, 0, e)) for e in range(bX_ln(g, f, 0))) - 1 / 2 * sum(sum(bX_co(g, f, d + 1, e) * bG(g, c1 // 2, bX_ix(g, f, d + 1, e)) for e in range(bX_ln(g, f, d + 1))) for d in range(3)))) if (pb(g, f) + pid(g, c1)) % 2 == 0 else real(0)
def XG_Ff(g: Nat,  s: Nat, r: Nat, n: Nat) -> Real:
    return Phi(g, 2, DX_p(g, s), DX_p(g, r), (DX_x(g, s, 0) - DX_x(g, r, 0)) ** 2 + (DX_x(g, s, 1) - DX_x(g, r, 1)) ** 2 + (DX_x(g, s, 2) - DX_x(g, r, 2)) ** 2, n)
@table(ng,  DX_nr, DX_w + 1)
def XG_Ft(g: Nat,  w: Nat, c: Nat) -> Real:
    s = DX_rs(g, w)
    k = w - DX_r0(g, s)
    r = DX_lo(g, s) + c
    return XG_Ff(g, s, r, k) if r <= s else real(0) if k == 0 else XG_Ff(g, r - 1, s, DX_L(g, r - 1) + k)
def XG_F(g: Nat,  s: Nat, r: Nat, n: Nat) -> Real:
    k = n - DX_L(g, s)
    return XG_Ft(g, DX_r0(g, s) + n, r - DX_lo(g, s)) if k == 0 and r <= s and DX_lo(g, s) <= r and DX_rs(g, DX_r0(g, s) + n) == s else XG_Ft(g, DX_r0(g, r) + k, s + 1 - DX_lo(g, r)) if k != 0 and r <= s and DX_lo(g, r) <= s and DX_rs(g, DX_r0(g, r) + k) == r else XG_Ff(g, s, r, n)
def XG_rx(g: Nat,  s: Nat, r: Nat, t: Nat, x: Real, n: Nat) -> Real:
    return (XG_F(g, s, r, n) if t == 0 else x * XG_F(g, s, r, n + 1) if t == 1 else x * x * XG_F(g, s, r, n + 2) + XG_F(g, s, r, n + 1) if t == 2 else sum(hcf(t, i) * x ** (t - 2 * i) * XG_F(g, s, r, n + (t - i)) for i in range(t // 2 + 1)))
def XG_ry(g: Nat,  s: Nat, r: Nat, t: Nat, u: Nat, x: Real, y: Real, n: Nat) -> Real:
    return (XG_rx(g, s, r, t, x, n) if u == 0 else y * XG_rx(g, s, r, t, x, n + 1) if u == 1 else y * y * XG_rx(g, s, r, t, x, n + 2) + XG_rx(g, s, r, t, x, n + 1) if u == 2 else sum(hcf(u, i) * y ** (u - 2 * i) * XG_rx(g, s, r, t, x, n + (u - i)) for i in range(u // 2 + 1)))
def XG_rz(g: Nat,  s: Nat, r: Nat, t: Nat, u: Nat, v: Nat, x: Real, y: Real, z: Real, n: Nat) -> Real:
    return (XG_ry(g, s, r, t, u, x, y, n) if v == 0 else z * XG_ry(g, s, r, t, u, x, y, n + 1) if v == 1 else z * z * XG_ry(g, s, r, t, u, x, y, n + 2) + XG_ry(g, s, r, t, u, x, y, n + 1) if v == 2 else sum(hcf(v, i) * z ** (v - 2 * i) * XG_ry(g, s, r, t, u, x, y, n + (v - i)) for i in range(v // 2 + 1)))
def XG_Rp(g: Nat,  s: Nat, r: Nat, t: Nat, u: Nat, v: Nat) -> Real:
    return (XG_ry(g, s, r, t, u, (DX_x(g, s, 0) - DX_x(g, r, 0)), (DX_x(g, s, 1) - DX_x(g, r, 1)), 0) if v == 0 else hcf(v, v // 2) * XG_ry(g, s, r, t, u, (DX_x(g, s, 0) - DX_x(g, r, 0)), (DX_x(g, s, 1) - DX_x(g, r, 1)), 0 + (v - v // 2)) if v % 2 == 0 else real(0)) if DX_pl(g, s) == 1 and DX_pl(g, r) == 1 else XG_rz(g, s, r, t, u, v, (DX_x(g, s, 0) - DX_x(g, r, 0)), (DX_x(g, s, 1) - DX_x(g, r, 1)), (DX_x(g, s, 2) - DX_x(g, r, 2)), 0)
def XG_Rc(g: Nat,  h: Nat, k: Nat) -> Real:
    return XG_Rp(g, DX_hs(g, h), DX_hs(g, k), DX_ht(g, h, 0) + DX_ht(g, k, 0), DX_ht(g, h, 1) + DX_ht(g, k, 1), DX_ht(g, h, 2) + DX_ht(g, k, 2)) if (DX_ht(g, k, 0) + DX_ht(g, k, 1) + DX_ht(g, k, 2)) % 2 == 0 else -XG_Rp(g, DX_hs(g, h), DX_hs(g, k), DX_ht(g, h, 0) + DX_ht(g, k, 0), DX_ht(g, h, 1) + DX_ht(g, k, 1), DX_ht(g, h, 2) + DX_ht(g, k, 2))
def XG_R(g: Nat,  h: Nat, k: Nat) -> Real:
    return XG_Rc(g, h, k) if DX_hs(g, k) <= DX_hs(g, h) else XG_Rc(g, k, h)
@table(ng,  DX_nh, m1)
def hAt(g: Nat,  h: Nat, f: Nat) -> Real:
    return (kap(g) * sum(bX_co(g, f, 0, e) * XG_R(g, h, bX_ix(g, f, 0, e)) for e in range(bX_ln(g, f, 0))) - 1 / 2 * sum(sum(bX_co(g, f, d + 1, e) * XG_R(g, h, bX_ix(g, f, d + 1, e)) for e in range(bX_ln(g, f, d + 1))) for d in range(3)))
@table(ng,  m1, m1)
def Gaa(g: Nat,  e1: Nat, f: Nat) -> Real:
    return ((kap(g) * sum(bX_co(g, e1, 0, e) * hAt(g, bX_ix(g, e1, 0, e), f) for e in range(bX_ln(g, e1, 0))) - 1 / 2 * sum(sum(bX_co(g, e1, d + 1, e) * hAt(g, bX_ix(g, e1, d + 1, e), f) for e in range(bX_ln(g, e1, d + 1))) for d in range(3)))) if (pb(g, e1) + pb(g, f)) % 2 == 0 else real(0)
@table(ng,  nkk, m1)
def Da(g: Nat,  kk: Nat, e: Nat) -> Real:
    par0 = (pka(g, kk)) % 2
    return sum((Da0(g, kk, l_nu(g, par0, u)) * B(g, l_nu(g, par0, u), e)) for u in range(c_nu(g, par0))) if (pb(g, e) + pka(g, kk)) % 2 == 0 else real(0)
@table(ng,  m1, nkk)
def Ga1(g: Nat,  e: Nat, kk: Nat) -> Real:
    par0 = (pb(g, e)) % 2
    return sum((Gaa(g, e, l_m1(g, par0, f)) * Da(g, kk, l_m1(g, par0, f))) for f in range(c_m1(g, par0))) if (pb(g, e) + pka(g, kk)) % 2 == 0 else real(0)
@table(ng,  nb2, nkk)
def QC(g: Nat,  c1: Nat, kk: Nat) -> Real:
    par0 = (pid(g, c1)) % 2
    return sum((Gct(g, c1, l_m1(g, par0, e)) * Da(g, kk, l_m1(g, par0, e))) for e in range(c_m1(g, par0))) if (pid(g, c1) + pka(g, kk)) % 2 == 0 else real(0)
def Bcc(g: Nat,  c1: Nat, c2: Nat) -> Real:
    par0 = (pid(g, c1)) % 2
    return (((real(1) if c1 == c2 else real(0)) - Gcc(g, c1, c2)) + sum((QC(g, c1, l_nkk(g, par0, kk)) * QC(g, c2, l_nkk(g, par0, kk))) for kk in range(c_nkk(g, par0)))) if (pid(g, c1) + pid(g, c2)) % 2 == 0 else real(0)
@table(ng,  nkk, nkk)
def Ga2(g: Nat,  k2: Nat, kk: Nat) -> Real:
    par0 = (pka(g, k2)) % 2
    return sum((Da(g, k2, l_m1(g, par0, e)) * Ga1(g, l_m1(g, par0, e), kk)) for e in range(c_m1(g, par0))) if (pka(g, k2) + pka(g, kk)) % 2 == 0 else real(0)
assert all(psd(nkk, lambda i, j: (real(1) if i == j else real(0)) - Ga2(g, i, j)) for g in range(ng)) # Ga2
assert all(psd(nb, lambda i, j: (2 * (Bcc(g, 2 * i + p, 2 * j + p)) if j < i else Bcc(g, 2 * i + p, 2 * j + p) if i == j else real(0))) for g in range(ng) for p in range(2)) # Bcc
assert all(lower(g) <= show(enuc(g) - 171 * d0(g) - sum(GamC(g, i, j) for i in range(nC) for j in range(nC)) / 2 - 19 * (kapt(g) + sum(kc(g, 4, k) for k in range(kn(g, 4))) / 2) - eA(g)) for g in range(ng)) # lower

assert ng == 2
assert -2.04454 <= lower(0) - upper(1) and upper(0) - lower(1) <= 2.08219
```

## Proof

Comments that start with `-->` or `/->` are Lean's own output: what is new in the first goal and its hypotheses before the next tactic, apart from very long entries. In them, … is a subterm that hasn't changed since that goal or hypothesis was last shown.

```lean
-- Left out here: 1291 repetitive declarations (quad, quad_add, quad_sub, …, newton_shells).
section
namespace TN
open Lean Meta Elab Tactic

theorem sc {ι : Type} (s : Finset ι) (f g : ι → ℝ) (h : ∀ i, f i = g i) : s.sum f = s.sum g :=
  Finset.sum_congr rfl fun i _ => h i
theorem sw {ι κ : Type} (s : Finset ι) (t : Finset κ) (f : ι → κ → ℝ) :
    ∑ i ∈ s, ∑ j ∈ t, f i j = ∑ j ∈ t, ∑ i ∈ s, f i j := Finset.sum_comm
theorem sp {ι : Type} (s : Finset ι) (c : ℝ) (f g : ι → ℝ) (h : ∀ i, f i = c * g i) :
    s.sum f = c * s.sum g := by
  rw [Finset.mul_sum]; exact Finset.sum_congr rfl fun i _ => h i

structure Bd where
  (x ty s hd : Expr)
  deriving Inhabited

def mkS (l : List Bd) (b : Expr) : MetaM Expr :=
  l.foldrM (fun d b => do return mkApp d.hd (← mkLambdaFVars #[d.x] b)) b

def under (d : Bd) (l l' : List Bd) (b p : Expr) : MetaM Expr := do
  return mkAppN (mkConst ``sc) #[d.ty, d.s, ← mkLambdaFVars #[d.x] (← mkS l b),
    ← mkLambdaFVars #[d.x] (← mkS l' b), ← mkLambdaFVars #[d.x] p]

def pull (t : Bd) (b : Expr) : List Bd → MetaM (List Bd × Expr)
  | [] => throwError "pull"
  | d :: l => do
    if d.x == t.x then return (l, ← mkEqRefl (← mkS (d :: l) b))
    let (r, p) ← pull t b l
    let q := mkAppN (mkConst ``sw) #[d.ty, t.ty, d.s, t.s, ← mkLambdaFVars #[d.x, t.x] (← mkS r b)]
    return (d :: r, mkAppN (mkConst ``Eq.trans [1]) #[mkConst ``Real, ← mkS (d :: l) b,
      ← mkS (d :: t :: r) b, ← mkS (t :: d :: r) b, ← under d l (t :: r) b p, q])

def perm (b : Expr) (l : List Bd) : List Bd → MetaM Expr
  | [] => mkEqRefl b
  | t :: ts => do
    let (r, p) ← pull t b l
    return mkAppN (mkConst ``Eq.trans [1]) #[mkConst ``Real, ← mkS l b, ← mkS (t :: r) b,
      ← mkS (t :: ts) b, p, ← under t r ts b (← perm b r ts)]

def atoms : Nat → Expr → List Expr
  | 0, e => [e]
  | n + 1, e => if e.isAppOfArity ``HMul.hMul 6 then atoms n e.appFn!.appArg! ++ atoms n e.appArg! else [e]

def rew (f : Expr → MetaM (Expr × Expr)) : Nat → Expr → MetaM (Expr × Expr)
  | 0, e => f e
  | n + 1, e => do
    if e.isAppOfArity ``HMul.hMul 6 then
      let (a, p) ← rew f n e.appFn!.appArg!
      let (b, q) ← rew f n e.appArg!
      return (mkApp2 e.appFn!.appFn! a b, ← mkCongr (← mkCongrArg e.appFn!.appFn! p) q)
    else f e

def skel : Nat → Expr → MetaM Expr
  | 0, e => return e
  | n + 1, e => do
    let e := e.consumeMData
    if !e.isApp then return e
    let i ← getFunInfoNArgs e.getAppFn e.getAppNumArgs
    let mut r := match e.getAppFn with | .const c _ => mkConst c | f => f
    for (a, k) in e.getAppArgs.zipIdx do
      if (i.paramInfo[k]?.map (·.isExplicit)).getD true then r := mkApp r (← skel n a)
    return r

def orbit (sy : Array Expr) (e : Expr) : MetaM (Array (Expr × Expr × Expr)) := do
  let mut o := #[(e, ← mkEqRefl e)]
  for i in [0:16] do
    if i < o.size then
      for s in sy do
        let (a, p) := o[i]!
        let (ms, _, t) ← forallMetaTelescope (← inferType s)
        let some (_, l, r) := t.eq? | throwError "symmetry"
        if l.getAppFn == a.getAppFn then
         if ← withReducible (isDefEq l a) then
          let r ← instantiateMVars r
          unless o.any (·.1 == r) do
            o := o.push (r, ← mkEqTrans p (← instantiateMVars (mkAppN s ms)))
  o.mapM fun a => do return (← skel 30 a.1, a)

def best (o : Array (Expr × Expr × Expr)) (xs vs : Array Expr) : UInt64 × Expr × Expr :=
  let cs := o.map fun a => ((a.1.replaceFVars xs vs).hash, a.2)
  cs.foldl (fun a b => if b.1 < a.1 then b else a) cs[0]!

def key (os : Array (Array (Expr × Expr × Expr))) (xs vs : Array Expr) : UInt64 :=
  ((os.map fun o => (best o xs vs).1).qsort (· < ·)).foldl mixHash 7

def lit (i : Nat) : Expr := mkConst (Name.num `v i)

def canon (sy : Array Expr) : Nat → Array Bd → Expr → MetaM Simp.Result
  | 0, _, _ => throwError "deep"
  | n + 1, ds, e => do
    let xs := ds.map (·.x)
    let dep (a : Expr) := a.hasAnyFVar fun v => xs.contains (mkFVar v)
    if e.isAppOfArity ``Finset.sum 5 && !dep (e.getArg! 3) then
      withLocalDeclD `i (e.getArg! 0) fun x =>
        canon sy n (ds.push ⟨x, e.getArg! 0, e.getArg! 3, e.appFn!⟩) (e.appArg!.beta #[x])
    else
      let al := atoms 50 e
      let va := (al.filter dep).toArray
      let os ← va.mapM (orbit sy)
      let inv := (ds.map fun d => (mixHash d.s.hash (key os xs (xs.map fun x => lit (if x == d.x then 1 else 0))), d)).qsort (·.1 < ·.1)
      let gs := inv.toList.splitBy (·.1 == ·.1)
      let ps : List (List Bd) := gs.foldr (fun g r => (g.map (·.2)).permutations.flatMap fun p => r.map (p ++ ·)) [[]]
      let vs := (Array.range xs.size).map lit
      let ks := ps.map fun p => (key os (p.map (·.x)).toArray vs, p)
      let p := (ks.foldl (fun a b => if b.1 < a.1 then b else a) ks.head!).2
      let bs := os.map fun o => best o (p.map (·.x)).toArray vs
      let (e', p1) ← rew (fun a => do
        match va.idxOf? a with
        | some i => return bs[i]!.2
        | none => return (a, ← mkEqRefl a)) 50 e
      let one ← mkNumeral (mkConst ``Real) 1
      let b ← (bs.qsort (·.1 < ·.1)).foldlM (fun a b => mkMul a b.2.1) one
      let c ← (al.filter (!dep ·)).foldlM (fun a b => mkMul a b) one
      let g ← mkFreshExprMVar (← mkEq e' (← mkMul c b))
      Mathlib.Tactic.AtomM.run .reducible (Mathlib.Tactic.Ring.proveEq g.mvarId!)
      let (_, r, q) ← p.foldrM (fun d (l, r, q) => do
        let l ← mkLambdaFVars #[d.x] l
        let r ← mkLambdaFVars #[d.x] r
        return (mkApp d.hd l, mkApp d.hd r, mkAppN (mkConst ``sp) #[d.ty, d.s, c, l, r, ← mkLambdaFVars #[d.x] q]))
        (e, b, ← mkEqTrans p1 (← instantiateMVars g))
      return { expr := ← mkMul c r, proof? := some (← mkEqTrans (← perm e ds.toList p) q) }

elab "tcanon" "[" ts:term,* "]" : tactic => withMainContext do
  let sy ← ts.getElems.mapM fun t => do instantiateMVars (← elabTerm t none)
  let g ← getMainGoal
  let t ← instantiateMVars (← g.getType)
  let pre : Simp.Simproc := fun e => do
    if e.isAppOfArity ``Finset.sum 5 then return .done (← canon sy 30 #[] e) else return .continue
  let (r, _) ← Simp.main t (← Simp.mkContext { maxSteps := 10000000 }) (methods := { pre })
  replaceMainGoal [← applySimpResultToTarget g t r]

macro "tflat" : tactic => `(tactic| try simp (maxSteps := 10000000) only [div_eq_mul_inv, mul_add, add_mul, mul_sub, sub_mul, neg_mul, mul_neg,
  Finset.mul_sum, Finset.sum_mul, Finset.sum_add_distrib, Finset.sum_sub_distrib, Finset.sum_neg_distrib,
  mul_zero, zero_mul, Finset.sum_const_zero, pow_two])
syntax "tensor" ("[" term,* "]")? : tactic
macro_rules
  | `(tactic| tensor) => `(tactic| tensor [])
  | `(tactic| tensor [$ts,*]) => `(tactic| (tflat <;> tcanon [$ts,*] <;> first | ring1 | (apply le_of_eq; ring1) | (intros; linarith)))
macro "kr" : tactic => `(tactic| (
  try simp +contextual only [mul_ite, ite_mul, mul_zero, zero_mul, mul_one, one_mul, Finset.sum_ite_irrel, Finset.sum_const_zero,
    Finset.sum_ite_eq, Finset.sum_ite_eq', if_true]))
end TN
end

-- Module Fast
section
namespace TN
open Lean Meta Elab Tactic
theorem f_add (a b x y : ℝ) (p : a = x) (q : b = y) : a + b = x + y := by rw [p, q]
theorem f_mul (a b x y z : ℝ) (p : a = x) (q : b = y) (r : x * y = z) : a * b = z := by rw [p, q, r]
theorem f_sub (a b z : ℝ) (r : a + (-1) * b = z) : a - b = z := by rw [← r]; ring
theorem f_neg (a z : ℝ) (r : (-1) * a = z) : -a = z := by rw [← r]; ring
theorem f_div (a b z : ℝ) (r : a * b⁻¹ = z) : a / b = z := by rw [← r]; ring
theorem f_sq (a z : ℝ) (r : a * a = z) : a ^ 2 = z := by rw [← r]; ring
theorem f_am (a b c x y : ℝ) (p : a * c = x) (q : b * c = y) : (a + b) * c = x + y := by rw [← p, ← q]; ring
theorem f_ma (a b c x y : ℝ) (p : c * a = x) (q : c * b = y) : c * (a + b) = x + y := by rw [← p, ← q]; ring
theorem f_sm {ι : Type} (s : Finset ι) (c : ℝ) (f g : ι → ℝ) (h : ∀ i, f i * c = g i) : s.sum f * c = s.sum g := by
  rw [Finset.sum_mul]; exact sc _ _ _ h
theorem f_ms {ι : Type} (s : Finset ι) (c : ℝ) (f g : ι → ℝ) (h : ∀ i, c * f i = g i) : c * s.sum f = s.sum g := by
  rw [Finset.mul_sum]; exact sc _ _ _ h
theorem f_sa {ι : Type} (s : Finset ι) (f g : ι → ℝ) (x y : ℝ) (p : s.sum f = x) (q : s.sum g = y) : ∑ i ∈ s, (f i + g i) = x + y := by
  rw [← p, ← q, Finset.sum_add_distrib]
theorem f_sum {ι : Type} (s : Finset ι) (f g : ι → ℝ) (x : ℝ) (h : ∀ i, f i = g i) (p : s.sum g = x) : s.sum f = x := (sc s f g h).trans p
structure Ops where
  (add mul inv m1 : Expr)
def fmul (o : Ops) : Nat → Expr → Expr → MetaM (Expr × Expr)
  | 0, _, _ => throwError "deep"
  | n + 1, a, b => do
    if a.isAppOfArity ``HAdd.hAdd 6 then
      let (x, p) ← fmul o n a.appFn!.appArg! b
      let (y, q) ← fmul o n a.appArg! b
      return (mkApp2 o.add x y, mkAppN (mkConst ``f_am) #[a.appFn!.appArg!, a.appArg!, b, x, y, p, q])
    if b.isAppOfArity ``HAdd.hAdd 6 then
      let (x, p) ← fmul o n a b.appFn!.appArg!
      let (y, q) ← fmul o n a b.appArg!
      return (mkApp2 o.add x y, mkAppN (mkConst ``f_ma) #[b.appFn!.appArg!, b.appArg!, a, x, y, p, q])
    if a.isAppOfArity ``Finset.sum 5 then
      return ← withLocalDeclD `i (a.getArg! 0) fun i => do
        let (x, p) ← fmul o n (a.appArg!.beta #[i]) b
        let g := mkLambda `i .default (a.getArg! 0) (x.abstract #[i])
        return (mkApp a.appFn! g, mkAppN (mkConst ``f_sm) #[a.getArg! 0, a.getArg! 3, b, a.appArg!, g, mkLambda `i .default (a.getArg! 0) (p.abstract #[i])])
    if b.isAppOfArity ``Finset.sum 5 then
      return ← withLocalDeclD `i (b.getArg! 0) fun i => do
        let (x, p) ← fmul o n a (b.appArg!.beta #[i])
        let g := mkLambda `i .default (b.getArg! 0) (x.abstract #[i])
        return (mkApp b.appFn! g, mkAppN (mkConst ``f_ms) #[b.getArg! 0, b.getArg! 3, a, b.appArg!, g, mkLambda `i .default (b.getArg! 0) (p.abstract #[i])])
    let e := mkApp2 o.mul a b
    return (e, mkApp2 (mkConst ``Eq.refl [1]) (mkConst ``Real) e)
def fdist (o : Ops) (hd i : Expr) : Nat → Expr → Expr × Expr
  | 0, e => (e, e)
  | n + 1, e =>
    let lam (x : Expr) := mkLambda `i .default (hd.getArg! 0) (x.abstract #[i])
    if e.isAppOfArity ``HAdd.hAdd 6 then
      let (x, p) := fdist o hd i n e.appFn!.appArg!
      let (y, q) := fdist o hd i n e.appArg!
      (mkApp2 o.add x y, mkAppN (mkConst ``f_sa) #[hd.getArg! 0, hd.getArg! 3, lam e.appFn!.appArg!, lam e.appArg!, x, y, p, q])
    else
      let r := mkApp hd (lam e)
      (r, mkApp2 (mkConst ``Eq.refl [1]) (mkConst ``Real) r)
def flat (o : Ops) : Nat → Expr → MetaM (Expr × Expr)
  | 0, _ => throwError "deep"
  | n + 1, e => do
    let e := e.consumeMData.headBeta.consumeMData
    let via (c : Name) (as : Array Expr) (t : Expr) : MetaM (Expr × Expr) := do
      let (z, r) ← flat o n t
      return (z, mkAppN (mkConst c) (as ++ #[z, r]))
    if e.isAppOfArity ``HAdd.hAdd 6 then
      let (x, p) ← flat o n e.appFn!.appArg!
      let (y, q) ← flat o n e.appArg!
      return (mkApp2 o.add x y, mkAppN (mkConst ``f_add) #[e.appFn!.appArg!, e.appArg!, x, y, p, q])
    if e.isAppOfArity ``HMul.hMul 6 then
      let (x, p) ← flat o n e.appFn!.appArg!
      let (y, q) ← flat o n e.appArg!
      let (z, r) ← fmul o 10000 x y
      return (z, mkAppN (mkConst ``f_mul) #[e.appFn!.appArg!, e.appArg!, x, y, z, p, q, r])
    if e.isAppOfArity ``HSub.hSub 6 then
      return ← via ``f_sub #[e.appFn!.appArg!, e.appArg!] (mkApp2 o.add e.appFn!.appArg! (mkApp2 o.mul o.m1 e.appArg!))
    if e.isAppOfArity ``Neg.neg 3 && e.appArg!.nat?.isNone then
      return ← via ``f_neg #[e.appArg!] (mkApp2 o.mul o.m1 e.appArg!)
    if e.isAppOfArity ``HDiv.hDiv 6 then
      return ← via ``f_div #[e.appFn!.appArg!, e.appArg!] (mkApp2 o.mul e.appFn!.appArg! (mkApp o.inv e.appArg!))
    if e.isAppOfArity ``HPow.hPow 6 && e.appArg!.nat? == some 2 then
      return ← via ``f_sq #[e.appFn!.appArg!] (mkApp2 o.mul e.appFn!.appArg! e.appFn!.appArg!)
    if e.isAppOfArity ``Finset.sum 5 then
      return ← withLocalDeclD `i (e.getArg! 0) fun i => do
        let (x, p) ← flat o n (e.appArg!.beta #[i])
        let (z, r) := fdist o e.appFn! i 10000 x
        let lam (x : Expr) := mkLambda `i .default (e.getArg! 0) (x.abstract #[i])
        return (z, mkAppN (mkConst ``f_sum) #[e.getArg! 0, e.getArg! 3, e.appArg!, lam x, z, lam p, r])
    return (e, mkApp2 (mkConst ``Eq.refl [1]) (mkConst ``Real) e)
elab "tflat2" : tactic => withMainContext do
  let el (s : TacticM Term) : TacticM Expr := do instantiateMVars (← elabTerm (← s) none)
  let o : Ops := ⟨(← el `((1 : ℝ) + 1)).appFn!.appFn!, (← el `((1 : ℝ) * 1)).appFn!.appFn!, (← el `((1 : ℝ)⁻¹)).appFn!, ← el `((-1 : ℝ))⟩
  let g ← getMainGoal
  let t ← instantiateMVars (← g.getType)
  let pre : Simp.Simproc := fun e => do
    if (← whnfR (← inferType e)).isConstOf ``Real then
      let (x, p) ← flat o 10000 e
      return .done { expr := x, proof? := some p }
    else return .continue
  let (r, _) ← Simp.main t (← Simp.mkContext { maxSteps := 10000000 }) (methods := { pre })
  replaceMainGoal [← applySimpResultToTarget g t r]
syntax "tens" ("[" term,* "]")? : tactic
macro_rules
  | `(tactic| tens) => `(tactic| tens [])
  | `(tactic| tens [$ts,*]) => `(tactic| (tflat2; tcanon [$ts,*]; first | ring1 | (apply le_of_eq; ring1) | (intro h; linarith only [h]) | (rw [← sub_eq_zero]; ring_nf) | (rw [← sub_nonneg]; ring_nf)))
end TN
example (n m : ℕ) (A S : ℕ → ℕ → ℝ) (hS : ∀ i j, S i j = S j i) (x : ℕ → ℝ) (c : ℝ) :
    ∑ i ∈ Finset.range n, ∑ j ∈ Finset.range n, -(x i + ∑ k ∈ Finset.range m, A i k * x k) ^ 2 * S i j * (x j - c * ∑ k ∈ Finset.range m, A j k * x k) / 2 =
    ∑ i ∈ Finset.range n, ∑ j ∈ Finset.range n, -(x j + ∑ k ∈ Finset.range m, A j k * x k) ^ 2 / 2 * S i j * (x i - ∑ k ∈ Finset.range m, c * A i k * x k) := by
  tflat2; tcanon [hS]; ring1
end

-- Module Base
section
noncomputable section
namespace TN
open Finset QM
variable {E : Type} [AddCommGroup E] [Module ℝ E]
structure BF (E : Type) [AddCommGroup E] [Module ℝ E] where
  f : E → E → ℝ
  symm : ∀ x y, f x y = f y x
  lin : ∀ g, IsLinearMap ℝ (f · g)
theorem BF.lin' (B : BF E) (g : E) : IsLinearMap ℝ (B.f g ·) := by simpa only [B.symm g] using B.lin g
structure St (E : Type) [AddCommGroup E] [Module ℝ E] where
  γ : BF E
  D : E → E → E → E → ℝ
  sw : ∀ a b c d, D a b c d = D b a d c
  he : ∀ a b c d, D a b c d = D c d a b
  l0 : ∀ f g h, IsLinearMap ℝ (D · f g h)
theorem St.l1 (S : St E) (f g h : E) : IsLinearMap ℝ (S.D f · g h) := by
  convert S.l0 f h g using 2; /-> ⊢ S.D f x✝ g h = S.D x✝ f h g -/ exact S.sw ..
theorem St.l2 (S : St E) (f g h : E) : IsLinearMap ℝ (S.D f g · h) := by
  convert S.l0 h f g using 2; /-> ⊢ S.D f g x✝ h = S.D x✝ h f g -/ exact S.he ..
theorem St.l3 (S : St E) (f g h : E) : IsLinearMap ℝ (S.D f g h ·) := by
  convert S.l1 h f g using 2; /-> ⊢ S.D f g h x✝ = S.D h x✝ f g -/ exact S.he ..
theorem bl_add (B : BF E) (g : E) (x y : E) : B.f (x + y) g = B.f x g + B.f y g := map_add (IsLinearMap.mk' _ (B.lin g)) x y
theorem bl_sub (B : BF E) (g : E) (x y : E) : B.f (x - y) g = B.f x g - B.f y g := map_sub (IsLinearMap.mk' _ (B.lin g)) x y
theorem bl_neg (B : BF E) (g : E) (x : E) : B.f (-x) g = -B.f x g := map_neg (IsLinearMap.mk' _ (B.lin g)) x
theorem bl_zero (B : BF E) (g : E)  : B.f (0) g = 0 := map_zero (IsLinearMap.mk' _ (B.lin g)) 
theorem bl_smul (B : BF E) (g : E) (c : ℝ) (x : E) : B.f (c • x) g = c * B.f x g := map_smul (IsLinearMap.mk' _ (B.lin g)) c x
theorem bl_sum (B : BF E) (g : E) {ι : Type} (s : Finset ι) (x : ι → E) : B.f (∑ i ∈ s, x i) g = ∑ i ∈ s, B.f (x i) g := map_sum (IsLinearMap.mk' _ (B.lin g)) x s
theorem br_add (B : BF E) (g : E) (x y : E) : B.f g (x + y) = B.f g x + B.f g y := map_add (IsLinearMap.mk' _ (B.lin' g)) x y
theorem br_sub (B : BF E) (g : E) (x y : E) : B.f g (x - y) = B.f g x - B.f g y := map_sub (IsLinearMap.mk' _ (B.lin' g)) x y
theorem br_neg (B : BF E) (g : E) (x : E) : B.f g (-x) = -B.f g x := map_neg (IsLinearMap.mk' _ (B.lin' g)) x
theorem br_zero (B : BF E) (g : E)  : B.f g (0) = 0 := map_zero (IsLinearMap.mk' _ (B.lin' g)) 
theorem br_smul (B : BF E) (g : E) (c : ℝ) (x : E) : B.f g (c • x) = c * B.f g x := map_smul (IsLinearMap.mk' _ (B.lin' g)) c x
theorem br_sum (B : BF E) (g : E) {ι : Type} (s : Finset ι) (x : ι → E) : B.f g (∑ i ∈ s, x i) = ∑ i ∈ s, B.f g (x i) := map_sum (IsLinearMap.mk' _ (B.lin' g)) x s
theorem d0_add (S : St E) (f g h : E) (x y : E) : S.D (x + y) f g h = S.D x f g h + S.D y f g h := map_add (IsLinearMap.mk' _ (S.l0 f g h)) x y
theorem d0_sub (S : St E) (f g h : E) (x y : E) : S.D (x - y) f g h = S.D x f g h - S.D y f g h := map_sub (IsLinearMap.mk' _ (S.l0 f g h)) x y
theorem d0_neg (S : St E) (f g h : E) (x : E) : S.D (-x) f g h = -S.D x f g h := map_neg (IsLinearMap.mk' _ (S.l0 f g h)) x
theorem d0_zero (S : St E) (f g h : E)  : S.D (0) f g h = 0 := map_zero (IsLinearMap.mk' _ (S.l0 f g h)) 
theorem d0_smul (S : St E) (f g h : E) (c : ℝ) (x : E) : S.D (c • x) f g h = c * S.D x f g h := map_smul (IsLinearMap.mk' _ (S.l0 f g h)) c x
theorem d0_sum (S : St E) (f g h : E) {ι : Type} (s : Finset ι) (x : ι → E) : S.D (∑ i ∈ s, x i) f g h = ∑ i ∈ s, S.D (x i) f g h := map_sum (IsLinearMap.mk' _ (S.l0 f g h)) x s
theorem d1_add (S : St E) (f g h : E) (x y : E) : S.D f (x + y) g h = S.D f x g h + S.D f y g h := map_add (IsLinearMap.mk' _ (S.l1 f g h)) x y
theorem d1_sub (S : St E) (f g h : E) (x y : E) : S.D f (x - y) g h = S.D f x g h - S.D f y g h := map_sub (IsLinearMap.mk' _ (S.l1 f g h)) x y
theorem d1_neg (S : St E) (f g h : E) (x : E) : S.D f (-x) g h = -S.D f x g h := map_neg (IsLinearMap.mk' _ (S.l1 f g h)) x
theorem d1_zero (S : St E) (f g h : E)  : S.D f (0) g h = 0 := map_zero (IsLinearMap.mk' _ (S.l1 f g h)) 
theorem d1_smul (S : St E) (f g h : E) (c : ℝ) (x : E) : S.D f (c • x) g h = c * S.D f x g h := map_smul (IsLinearMap.mk' _ (S.l1 f g h)) c x
theorem d1_sum (S : St E) (f g h : E) {ι : Type} (s : Finset ι) (x : ι → E) : S.D f (∑ i ∈ s, x i) g h = ∑ i ∈ s, S.D f (x i) g h := map_sum (IsLinearMap.mk' _ (S.l1 f g h)) x s
theorem d2_add (S : St E) (f g h : E) (x y : E) : S.D f g (x + y) h = S.D f g x h + S.D f g y h := map_add (IsLinearMap.mk' _ (S.l2 f g h)) x y
theorem d2_sub (S : St E) (f g h : E) (x y : E) : S.D f g (x - y) h = S.D f g x h - S.D f g y h := map_sub (IsLinearMap.mk' _ (S.l2 f g h)) x y
theorem d2_neg (S : St E) (f g h : E) (x : E) : S.D f g (-x) h = -S.D f g x h := map_neg (IsLinearMap.mk' _ (S.l2 f g h)) x
theorem d2_zero (S : St E) (f g h : E)  : S.D f g (0) h = 0 := map_zero (IsLinearMap.mk' _ (S.l2 f g h)) 
theorem d2_smul (S : St E) (f g h : E) (c : ℝ) (x : E) : S.D f g (c • x) h = c * S.D f g x h := map_smul (IsLinearMap.mk' _ (S.l2 f g h)) c x
theorem d2_sum (S : St E) (f g h : E) {ι : Type} (s : Finset ι) (x : ι → E) : S.D f g (∑ i ∈ s, x i) h = ∑ i ∈ s, S.D f g (x i) h := map_sum (IsLinearMap.mk' _ (S.l2 f g h)) x s
theorem d3_add (S : St E) (f g h : E) (x y : E) : S.D f g h (x + y) = S.D f g h x + S.D f g h y := map_add (IsLinearMap.mk' _ (S.l3 f g h)) x y
theorem d3_sub (S : St E) (f g h : E) (x y : E) : S.D f g h (x - y) = S.D f g h x - S.D f g h y := map_sub (IsLinearMap.mk' _ (S.l3 f g h)) x y
theorem d3_neg (S : St E) (f g h : E) (x : E) : S.D f g h (-x) = -S.D f g h x := map_neg (IsLinearMap.mk' _ (S.l3 f g h)) x
theorem d3_zero (S : St E) (f g h : E)  : S.D f g h (0) = 0 := map_zero (IsLinearMap.mk' _ (S.l3 f g h)) 
theorem d3_smul (S : St E) (f g h : E) (c : ℝ) (x : E) : S.D f g h (c • x) = c * S.D f g h x := map_smul (IsLinearMap.mk' _ (S.l3 f g h)) c x
theorem d3_sum (S : St E) (f g h : E) {ι : Type} (s : Finset ι) (x : ι → E) : S.D f g h (∑ i ∈ s, x i) = ∑ i ∈ s, S.D f g h (x i) := map_sum (IsLinearMap.mk' _ (S.l3 f g h)) x s
macro "lin" loc:(Lean.Parser.Tactic.location)? : tactic => `(tactic| try simp only [bl_add, bl_sub, bl_neg, bl_zero, bl_smul, bl_sum, br_add, br_sub, br_neg, br_zero, br_smul, br_sum, d0_add, d0_sub, d0_neg, d0_zero, d0_smul, d0_sum, d1_add, d1_sub, d1_neg, d1_zero, d1_smul, d1_sum, d2_add, d2_sub, d2_neg, d2_zero, d2_smul, d2_sum, d3_add, d3_sub, d3_neg, d3_zero, d3_smul, d3_sum] $[$loc]?)
def rapidSub : Submodule ℝ (Space → ℝ) where
  carrier := {f | Rapid f}
  add_mem' := fun a b => Rapid.add a b
  zero_mem' := Rapid.zero
  smul_mem' := fun c _ h => Rapid.const_mul h c
def Fn : Type := rapidSub
instance : AddCommGroup Fn := inferInstanceAs (AddCommGroup rapidSub)
instance : Module ℝ Fn := inferInstanceAs (Module ℝ rapidSub)
def Fn.v (f : Fn) (x : Space) : ℝ := (show rapidSub from f).1 x
@[fun_prop] theorem Fn.rapid (f : Fn) : Rapid f.v := (show rapidSub from f).2
@[ext] theorem Fn.ext {f g : Fn} (h : ∀ x, f.v x = g.v x) : f = g := Subtype.ext (funext h)
@[simp] theorem v_add (f g : Fn) (x) : (f + g).v x = f.v x + g.v x := rfl
@[simp] theorem v_sub (f g : Fn) (x) : (f - g).v x = f.v x - g.v x := rfl
@[simp] theorem v_neg (f : Fn) (x) : (-f).v x = -f.v x := rfl
@[simp] theorem v_zero (x) : (0 : Fn).v x = 0 := rfl
@[simp] theorem v_smul (c : ℝ) (f : Fn) (x) : (c • f).v x = c * f.v x := rfl
@[simp] theorem v_sum {ι : Type} (s : Finset ι) (f : ι → Fn) (x) : (∑ i ∈ s, f i).v x = ∑ i ∈ s, (f i).v x :=
  map_sum (AddMonoidHom.mk' (fun f : Fn => f.v x) fun _ _ => rfl) f s
def Fn.mk (f : Space → ℝ) (h : Rapid f) : Fn := (⟨f, h⟩ : rapidSub)
open Classical in
def fn (f : Space → ℝ) : Fn := if h : Rapid f then Fn.mk f h else 0
theorem v_fn {f : Space → ℝ} (h : Rapid f) : (fn f).v = f := by unfold fn; rw [dif_pos h]; /-> ⊢ (Fn.mk f h).v = f -/ rfl
def Fn.mul (f g : Fn) : Fn := fn fun x => f.v x * g.v x
@[simp] theorem v_mul (f g : Fn) (x) : (f.mul g).v x = f.v x * g.v x := by
  rw [Fn.mul, v_fn (f.rapid.mul_slow g.rapid.slow)]
theorem Fn.mul_comm (f g : Fn) : f.mul g = g.mul f := by ext; /-> x✝ : Space  ⊢ (f.mul g).v x✝ = (g.mul f).v x✝ -/ simp [_root_.mul_comm]
def potB (V : Space → ℝ) (hV : Weight V) : BF Fn where
  f f g := ∫ x, V x * (f.v x * g.v x)
  symm f g := by simp only [mul_comm]
  lin g := ⟨fun a b => by
    --> ⊢ ∫ (x : Space), V x * ((a + b).v x * g.v x) = (∫ (x : Space), V x * (a.v x * g.v x)) + ∫ (x : Space), V x * (b.v x * g.v x)
    have := a.rapid; have := b.rapid; have := g.rapid
    --> this✝¹ : Rapid a.v;  this✝ : Rapid b.v;  this : Rapid g.v
    simp only [v_add, add_mul, mul_add]; /-> ⊢ ∫ (x : Space), V x * (a.v x * g.v x) + V x * (b.v x * g.v x) = … -/ exact integral_add (by fun_prop) (by fun_prop),
    fun c a => by simp only [v_smul, smul_eq_mul, ← integral_const_mul]; congr 1; ext; /-> x✝ : Space  ⊢ V x✝ * (c * a.v x✝ * g.v x✝) = c * (V x✝ * (a.v x✝ * g.v x✝)) -/ ring⟩
def ov : BF Fn where
  f f g := ∫ x, f.v x * g.v x
  symm f g := by simp only [mul_comm]
  lin g := by simpa [potB] using (potB (fun _ => 1) (by fun_prop)).lin g
def dl (i j : ℕ) : ℝ := if i = j then 1 else 0
theorem dl_comm (i j : ℕ) : dl i j = dl j i := by simp [dl, eq_comm]
def St.G0 (S : St E) (n : ℕ) (φ τ : ℕ → E) (l : ℝ) : ℝ :=
  ∑ q ∈ range n, S.γ.f (τ q) (τ q) + ∑ q ∈ range n, ∑ s ∈ range n, S.D (τ q) (φ s) (φ q) (τ s) +
    2 * l * ∑ q ∈ range n, S.γ.f (τ q) (φ q) + l * l
def St.G1 (S : St E) (n : ℕ) (φ τ : ℕ → E) : ℝ :=
  3 / 2 * ∑ q ∈ range n, S.γ.f (τ q) (τ q) -
    ∑ q ∈ range n, ∑ s ∈ range n, (S.D (τ q) (φ s) (τ s) (φ q) + S.D (τ q) (φ s) (φ q) (τ s) / 2)
def St.A2 (S : St E) (ip : BF E) (n : ℕ) (φ : ℕ → E) (τ : ℕ → ℕ → E) (l : ℕ → ℝ) : ℝ :=
  ∑ i ∈ range n, ∑ j ∈ range n, ∑ k ∈ range n, ∑ m ∈ range n, ip.f (τ i j) (τ k m) * S.D (φ i) (φ j) (φ k) (φ m) +
  ∑ i ∈ range n, (2 * S.G0 n φ (fun j => τ i j - (1 / 2 : ℝ) • τ j i) (l i) + S.G1 n φ (fun j => τ j i)) -
  ∑ i ∈ range n, ∑ j ∈ range n, (2 * S.γ.f (τ i j) (τ i j) - S.γ.f (τ i j) (τ j i))
def cmb (n : ℕ) (f : ℕ → E) (c : ℕ → ℝ) : E := ∑ i ∈ range n, c i • f i
def St.Dq (S : St E) (n : ℕ) (φ : ℕ → E) (t : ℕ → ℕ → ℝ) : ℝ :=
  ∑ p ∈ range n, ∑ q ∈ range n, ∑ r ∈ range n, ∑ s ∈ range n, t p q * t r s * S.D (φ p) (φ q) (φ r) (φ s)
def zeroB : BF E := ⟨fun _ _ => 0, fun _ _ => rfl, fun _ => ⟨by simp, by simp⟩⟩
structure Pos (S : St E) (ip : BF E) (m : ℕ) (φ : ℕ → E) : Prop where
  γ : ∀ f, 0 ≤ S.γ.f f f
  D : ∀ (ι : Type) (s : Finset ι) (f g : ι → E), 0 ≤ ∑ i ∈ s, ∑ j ∈ s, S.D (f i) (g i) (f j) (g j)
  g0 : ∀ n ≤ m, ∀ τ l, 0 ≤ S.G0 n φ τ l
  g1 : ∀ n ≤ m, ∀ τ, 0 ≤ S.G1 n φ τ
  b : ∀ n ≤ m, ∀ (K : ℕ) (ξ : ℕ → E) (t : ℕ → ℕ → ℝ),
    S.G0 n φ (fun q => cmb K ξ (t q)) 0 ≤ 2 * (∑ a ∈ range K, ∑ q ∈ range n, t q a * t q a) * ∑ a ∈ range K, S.γ.f (ξ a) (ξ a) ∧
    S.G1 n φ (fun q => cmb K ξ (t q)) ≤ 2 * (∑ a ∈ range K, ∑ q ∈ range n, t q a * t q a) * ∑ a ∈ range K, S.γ.f (ξ a) (ξ a)
  q : ∀ n ≤ m, ∀ t : ℕ → ℕ → ℝ, 0 ≤ S.Dq n φ t + ∑ p ∈ range n, ∑ q ∈ range n, t p q * (4 * t p q - 2 * t q p) +
    ∑ p ∈ range n, ∑ r ∈ range n, ∑ q ∈ range n,
      (t q p * t r q + t p q * t q r - 2 * t q p * t q r - 2 * t p q * t r q) * S.γ.f (φ p) (φ r)
  t2 : ∀ n ≤ m, ∀ ξ τ l, 0 ≤ S.γ.f ξ ξ + 2 * S.γ.f ξ (cmb n φ l) +
    2 * ∑ i ∈ range n, ∑ j ∈ range n, S.D ξ (τ i j) (φ i) (φ j) + S.A2 ip n φ τ l
  hole : ∀ n ≤ m, ∀ c < m, ∀ t : ℕ → ℕ → ℕ → ℝ, (∀ j x, t j c x = 0 ∧ t j x c = 0) →
    0 ≤ 2 - S.γ.f (φ c) (φ c) + 2 * ∑ x ∈ range m, ∑ y ∈ range m, S.D (φ c) (cmb n φ (t · x y)) (φ x) (φ y) +
      ∑ j ∈ range n, S.Dq m φ (t j) + S.A2 zeroB m φ (fun x y => cmb n φ (t · x y)) (fun _ => 0)
  h1 : ∀ n ≤ m, ∀ x, S.γ.f (cmb n φ x) (cmb n φ x) ≤ 2 * ∑ p ∈ range n, x p * x p
  c1 : ∀ n ≤ m, ∀ g, ∑ q ∈ range n, S.D g (φ q) g (φ q) ≤ 18 * S.γ.f g g
  c2 : ∀ n ≤ m, ∀ x, 18 * S.γ.f (cmb n φ x) (cmb n φ x) - ∑ q ∈ range n, S.D (cmb n φ x) (φ q) (cmb n φ x) (φ q) ≤
    2 * (∑ p ∈ range n, x p * x p) * (19 - ∑ p ∈ range n, S.γ.f (φ p) (φ p))
  pn : ∀ (K : ℕ) (α : ℕ → E) (β : ℕ → ℕ → ℝ), ∑ p ∈ range K, ∑ q ∈ range K, S.D (α p) (cmb m φ (β p)) (α q) (cmb m φ (β q)) ≤
    2 * (∑ p ∈ range K, ∑ x ∈ range m, β p x * β p x) * ∑ p ∈ range K, S.γ.f (α p) (α p)
end TN
end
end

-- Module Herm
section
noncomputable section
namespace TN
open Finset QM Real Numerics HermiteGaussian
def BF.add {E : Type} [AddCommGroup E] [Module ℝ E] (A : BF E) (c : ℝ) (B : BF E) : BF E :=
  ⟨fun f g => A.f f g + c * B.f f g, fun f g => by rw [A.symm, B.symm], fun g => ⟨fun a b => by lin; ring, fun c a => by lin; simp only [smul_eq_mul]; /-> ⊢ c * A.f a g + c✝ * (c * B.f a g) = c * (A.f a g + c✝ * B.f a g) -/ ring⟩⟩
def BF.sum {E : Type} [AddCommGroup E] [Module ℝ E] (n : ℕ) (c : ℕ → ℝ) (B : ℕ → BF E) : BF E :=
  ⟨fun f g => ∑ k ∈ range n, c k * (B k).f f g, fun f g => by simp only [BF.symm _ f], fun g => ⟨fun a b => by lin; tensor, fun c a => by lin; simp only [smul_eq_mul]; /-> ⊢ ∑ x ∈ range n, c✝ x * (c * (B x).f a g) = c * ∑ k ∈ range n, c✝ k * (B k).f a g -/ tensor⟩⟩
theorem wg (l : ℝ) : Weight fun x : Space => exp (-exp l * ‖x‖ ^ 2) := by fun_prop (disch := positivity)
def ker1 (l : ℝ) : BF Fn where
  f f g := ∫ x, ∫ y, f.v x * g.v y * exp (-exp l * ‖x - y‖ ^ 2)
  symm f g := by
    --> ⊢ ∫ (x : Space) (y : Space), f.v x * g.v y * rexp (-rexp l * ‖x - y‖ ^ 2) = ∫ (x : Space) (y : Space), g.v x * f.v y * rexp (-rexp l * ‖x - y‖ ^ 2)
    rw [integral_integral_swap (by simpa only [mul_comm (rexp _), Function.uncurry_def] using integrable_pair (wg l) f.rapid g.rapid)]
    --> ⊢ ∫ (y : Space) (x : Space), … = …
    congr 1; ext x; congr 1; ext y; rw [norm_sub_rev]; /-> x y : Space  ⊢ f.v y * g.v x * rexp (-rexp l * ‖x - y‖ ^ 2) = g.v x * f.v y * rexp (-rexp l * ‖x - y‖ ^ 2) -/ ring
  lin g := by
    --> ⊢ IsLinearMap ℝ fun x => ∫ (x_1 : Space) (y : Space), x.v x_1 * g.v y * rexp (-rexp l * ‖x_1 - y‖ ^ 2)
    have k (a b : Fn) (c d : ℝ) := interaction_sum_sum (ρ := ![a.v, b.v]) (σ := fun _ : Unit => g.v) (wg l) univ univ ![c, d] (fun _ => 1)
      (by simp [Fn.rapid]) (by simp [Fn.rapid])
    --> k : ∀ (a b : Fn) (c d : ℝ), ∫ (x : Space) (y : Space), ((∑ i, ![c, d] i * ![a.v, b.v] i x) * ∑ j, 1 * g.v y) * rexp (-rexp l * ‖x - y‖ ^ 2) = ∑ i, ![c, d] i * ∑ j, 1 * ∫ (x : Space) (y : Space), ![a.v, b.v] i x * g.v y * rexp (-rexp l * ‖x - y‖ ^ 2)
    exact ⟨fun a b => by simpa using k a b 1 1, fun c a => by simpa using k a a c 0⟩
def kerG (n : ℕ) (c l : ℕ → ℝ) (ε : ℝ) : BF Fn := (BF.sum n c fun k => ker1 (l k)).add ε ov
def rf : Space ≃ₗᵢ[ℝ] Space := LinearIsometryEquiv.piLpCongrRight 2 fun k : Fin 3 => if k = 2 then .neg ℝ else .refl ℝ ℝ
@[simp] theorem rf0 (x : Space) : rf x 0 = x 0 := by simp [rf]
@[simp] theorem rf1 (x : Space) : rf x 1 = x 1 := by simp [rf]
@[simp] theorem rf2 (x : Space) : rf x 2 = -x 2 := by simp [rf]
theorem int_rf (f : Space → ℝ) : ∫ x, f (rf x) = ∫ x, f x := MeasureTheory.integral_comp rf f
def Mir (f g : Fn) : Prop := ∀ x, f.v (rf x) = g.v x
theorem Mir.symm {f g : Fn} (h : Mir f g) : Mir g f := fun x => by
  --> ⊢ g.v (rf x) = f.v x
  rw [← h]; congr 1; ext k; /-> k : Fin 3  ⊢ (rf (rf x)).ofLp k = x.ofLp k -/ fin_cases k <;> simp
def Par (f : Fn) (k : ℕ) : Prop := Mir f ((-1 : ℝ) ^ k • f)
def Invar (B : BF Fn) : Prop := ∀ f f' g g', Mir f f' → Mir g g' → B.f f' g' = B.f f g
theorem inv_ov : Invar ov := fun f f' g g' a b => by
  --> ⊢ ov.f f' g' = ov.f f g
  simp only [ov, ← a _, ← b _]; /-> ⊢ ∫ (x : Space), f.v (rf x) * g.v (rf x) = ∫ (x : Space), f.v x * g.v x -/ exact int_rf fun x => f.v x * g.v x
theorem inv_ker (n c l ε) : Invar (kerG n c l ε) := fun f f' g g' a b => by
  --> ⊢ (kerG n c l ε).f f' g' = (kerG n c l ε).f f g
  simp only [kerG, BF.add, BF.sum, inv_ov f f' g g' a b]
  --> ⊢ ∑ x ∈ range n, c x * (ker1 (l x)).f f' g' + ε * ov.f f g = ∑ x ∈ range n, c x * (ker1 (l x)).f f g + ε * ov.f f g
  congr 1; refine sum_congr rfl fun k _ => congrArg _ ?_
  --> k : ℕ;  x✝ : k ∈ range n  ⊢ (ker1 (l k)).f f' g' = (ker1 (l k)).f f g
  simp only [ker1, ← a _, ← b _]; refine .trans ?_ (int_rf _); congr 1; ext x; refine .trans ?_ (int_rf _)
  --> x : Space
  --> ⊢ ∫ (y : Space), f.v (rf x) * g.v (rf y) * rexp (-rexp (l k) * ‖x - y‖ ^ 2) = ∫ (x_1 : Space), f.v (rf x) * g.v (rf x_1) * rexp (-rexp (l k) * ‖rf x - rf x_1‖ ^ 2)
  simp only [← map_sub, LinearIsometryEquiv.norm_map]
theorem Invar.zero {B : BF Fn} (h : Invar B) {f g : Fn} {a b : ℕ} (hf : Par f a) (hg : Par g b) (hab : ¬(a + b) % 2 = 0) : B.f f g = 0 := by
  have := h _ _ _ _ hf hg; lin at this
  --> this : (-1) ^ b * ((-1) ^ a * B.f f g) = B.f f g
  rw [← mul_assoc, ← pow_add, Odd.neg_one_pow (Nat.odd_iff.2 (by omega))] at this; /-> this : -1 * B.f f g = B.f f g -/ linarith
theorem Mir.mul {f g f' g' : Fn} (a : Mir f f') (b : Mir g g') : Mir (f.mul g) (f'.mul g') := fun x => by simp [a x, b x]
theorem Par.mul {f g : Fn} {a b : ℕ} (hf : Par f a) (hg : Par g b) : Par (f.mul g) (a + b) := fun x => by
  --> ⊢ (f.mul g).v (rf x) = ((-1) ^ (a + b) • f.mul g).v x
  simp [hf x, hg x]; /-> ⊢ (-1) ^ a * f.v x * ((-1) ^ b * g.v x) = (-1) ^ (a + b) * (f.v x * g.v x) -/ ring
theorem Par.cast {f : Fn} {a b : ℕ} (hf : Par f a) (h : a % 2 = b % 2) : Par f b := by
  unfold Par at *; /-> hf : Mir f ((-1) ^ a • f)  ⊢ Mir f ((-1) ^ b • f) -/ rwa [neg_one_pow_eq_pow_mod_two, ← h, ← neg_one_pow_eq_pow_mod_two]
theorem Par.smul {f : Fn} {a : ℕ} (hf : Par f a) (c : ℝ) : Par (c • f) a := fun x => by simp [hf x]; /-> ⊢ c * ((-1) ^ a * f.v x) = (-1) ^ a * (c * f.v x) -/ ring
theorem Par.sum {f : ℕ → Fn} {a n : ℕ} (hf : ∀ i < n, Par (f i) a) : Par (∑ i ∈ range n, f i) a := fun x => by
  --> ⊢ (∑ i ∈ range n, f i).v (rf x) = ((-1) ^ a • ∑ i ∈ range n, f i).v x
  simp only [v_sum, v_smul, mul_sum]; /-> ⊢ ∑ i ∈ range n, (f i).v (rf x) = ∑ i ∈ range n, (-1) ^ a * (f i).v x -/ exact sum_congr rfl fun i hi => hf i (mem_range.1 hi) x
theorem Mir.par {f g : Fn} (h : Mir f g) (k : ℕ) : Par (f + (-1 : ℝ) ^ k • g) k := fun x => by
  --> ⊢ (f + (-1) ^ k • g).v (rf x) = ((-1) ^ k • (f + (-1) ^ k • g)).v x
  rcases neg_one_pow_eq_or ℝ k with e | e <;> simp [h x, h.symm x, e, add_comm]
def hg (p x y z : ℝ) (t u v : ℕ) : Fn := fn fun r => hermiteGauss p ![t, u, v] (!₂[x, y, z] - r)
theorem v_hg {p : ℝ} (hp : 0 < p) (x y z t u v r) : (hg p x y z t u v).v r = hermiteGauss p ![t, u, v] (!₂[x, y, z] - r) := by
  rw [hg, v_fn (by fun_prop (disch := positivity))]
theorem hG (p : ℝ) (l : Fin 3 → ℕ) (X : Space) : hermiteGauss p l X = D (l 0) p (X 0) * D (l 1) p (X 1) * D (l 2) p (X 2) := by
  rw [hermiteGauss_eq_prod, Fin.prod_univ_three]
theorem par_hg {p : ℝ} (hp : 0 < p) (x y t u v) : Par (hg p x y 0 t u v) v := fun r => by
  --> ⊢ (hg p x y 0 t u v).v (rf r) = ((-1) ^ v • hg p x y 0 t u v).v r
  simp [v_hg hp, hG, D_neg]; /-> ⊢ D t p (x - r.ofLp 0) * D u p (y - r.ofLp 1) * D v p (r.ofLp 2) = (-1) ^ v * (D t p (x - r.ofLp 0) * D u p (y - r.ofLp 1) * ((-1) ^ v * D v p (r.ofLp 2))) -/ rcases neg_one_pow_eq_or ℝ v with e | e <;> simp [e]
theorem coef_pow (t n : ℕ) (x : ℝ) : qm_gauss_coefficient t n x = qm_gauss_coefficient t n 1 * x ^ (2 * n - t) := …  -- left out, as it's proved elsewhere
def r1 (t : ℕ) (x : ℝ) (n : ℕ) (F : ℕ → ℝ) : ℝ := ∑ i ∈ range (t / 2 + 1), hcf t i * x ^ (t - 2 * i) * F (n + (t - i))
theorem hcf00 : hcf 0 0 = 1 := by rw [hcf, qm_gauss_coefficient]; /-> ⊢ (if 0 < 0 - 0 ∨ 2 * (0 - 0) < 0 then 0 else if 0 - 0 = 0 then 1 else 1 * qm_gauss_coefficient (0 - 1) (0 - 0 - 1) 1 + ↑(0 - 1) * qm_gauss_coefficient (0 - 2) (0 - 0 - 1) 1) = 1 -/ simp
theorem r1_fast (t x n F) : r1 t x n F = if t = 0 then F n else if t = 1 then x * F (n + 1) else if t = 2 then x * x * F (n + 2) + F (n + 1) else
    ∑ i ∈ range (t / 2 + 1), hcf t i * x ^ (t - 2 * i) * F (n + (t - i)) := by
  have h0 : qm_gauss_coefficient 0 0 1 = 1 := hcf00
  split_ifs <;> subst_vars
  --> ⊢ r1 0 x n F = F n
  · simp [r1, hcf00]
  --> h✝ : ¬1 = 0  ⊢ r1 1 x n F = x * F (n + 1)
  · simp [r1, hcf, coefficient_succ 0 0, h0]
  --> h✝¹ : ¬2 = 0;  h✝ : ¬2 = 1  ⊢ r1 2 x n F = x * x * F (n + 2) + F (n + 1)
  · simp [r1, hcf, sum_range_succ, coefficient_succ 0 0, coefficient_succ 1 1, coefficient_succ 1 0, h0, coefficient_eq_zero (t := 1) (n := 0) (by omega), coefficient_eq_zero (t := 0) (n := 1) (by omega), sq]
  --> h✝² : ¬t = 0;  h✝¹ : ¬t = 1;  h✝ : ¬t = 2
  --> ⊢ r1 t x n F = ∑ i ∈ range (t / 2 + 1), hcf t i * x ^ (t - 2 * i) * F (n + (t - i))
  · rfl
theorem r1_zero (t n F) : r1 t 0 n F = if t = 0 then F n else if t % 2 = 0 then hcf t (t / 2) * F (n + (t - t / 2)) else 0 := by
  split_ifs with h h2
  --> h : t = 0  ⊢ r1 t 0 n F = F n
  · simp [r1_fast, h]
  --> h : ¬t = 0;  h2 : t % 2 = 0  ⊢ r1 t 0 n F = hcf t (t / 2) * F (n + (t - t / 2))
  · rw [r1, sum_range_succ, sum_eq_zero fun i hi => by rw [zero_pow (by grind)]; ring, show t - 2 * (t / 2) = 0 by omega]; /-> ⊢ 0 + hcf t (t / 2) * 0 ^ 0 * F (n + (t - t / 2)) = hcf t (t / 2) * F (n + (t - t / 2)) -/ ring
  --> h : ¬t = 0;  h2 : ¬t % 2 = 0  ⊢ r1 t 0 n F = 0
  · exact sum_eq_zero fun i hi => by rw [zero_pow (by grind)]; /-> i : ℕ;  hi : i ∈ range (t / 2 + 1)  ⊢ hcf t i * 0 * F (n + (t - i)) = 0 -/ ring
theorem r1_pow (t : ℕ) (x p c : ℝ) (n : ℕ) : r1 t x n (fun n => c * (-2 * p) ^ n) = c * qm_gauss_derivative t p x * (-2 * p) ^ n := by
  have := D_eq_sum (Nat.lt_succ_self t) p x
  --> this : D t p x = ∑ n ∈ range t.succ, qm_gauss_coefficient t n x * ((-2 * p) ^ n * rexp (-p * x ^ 2))
  simp only [D, ← mul_assoc, ← sum_mul, mul_left_inj' (exp_ne_zero _)] at this
  --> this : qm_gauss_derivative t p x = ∑ i ∈ range t.succ, qm_gauss_coefficient t i x * (-2 * p) ^ i
  rw [this, ← sum_range_reflect, r1, ← sum_subset (range_subset_range.2 (show t / 2 + 1 ≤ t.succ by omega)) fun i a b => by
    --> i : ℕ;  a : i ∈ range t.succ;  b : i ∉ range (t / 2 + 1)
    --> ⊢ qm_gauss_coefficient t (t.succ - 1 - i) x * (-2 * p) ^ (t.succ - 1 - i) = 0
    rw [coefficient_eq_zero (by grind), zero_mul], mul_sum, sum_mul]
  --> ⊢ ∑ i ∈ range (t / 2 + 1), hcf t i * x ^ (t - 2 * i) * (c * (-2 * p) ^ (n + (t - i))) = ∑ i ∈ range (t / 2 + 1), c * (qm_gauss_coefficient t (t.succ - 1 - i) x * (-2 * p) ^ (t.succ - 1 - i)) * (-2 * p) ^ n
  refine sum_congr rfl fun i hi => ?_
  --> i : ℕ;  hi : i ∈ range (t / 2 + 1)
  --> ⊢ hcf t i * x ^ (t - 2 * i) * (c * (-2 * p) ^ (n + (t - i))) = c * (qm_gauss_coefficient t (t.succ - 1 - i) x * (-2 * p) ^ (t.succ - 1 - i)) * (-2 * p) ^ n
  rw [coef_pow, hcf, Nat.succ_sub_one, show 2 * (t - i) - t = t - 2 * i by omega]; /-> ⊢ qm_gauss_coefficient t (t - i) 1 * x ^ (t - 2 * i) * (c * (-2 * p) ^ (n + (t - i))) = c * (qm_gauss_coefficient t (t - i) 1 * x ^ (t - 2 * i) * (-2 * p) ^ (t - i)) * (-2 * p) ^ n -/ ring
def rad (F : ℕ → ℝ) (t u v : ℕ) (x y z : ℝ) : ℝ := r1 v z 0 fun n => r1 u y n fun n => r1 t x n F
theorem rad_hg (c p : ℝ) (l : Fin 3 → ℕ) (X : Space) : c * hermiteGauss p l X =
    rad (fun n => c * exp (-p * (X 0 ^ 2 + X 1 ^ 2 + X 2 ^ 2)) * (-2 * p) ^ n) (l 0) (l 1) (l 2) (X 0) (X 1) (X 2) := by
  simp only [rad, r1_pow, hermiteGauss, Fin.prod_univ_three, EuclideanSpace.real_norm_sq_eq, Fin.sum_univ_three]; /-> ⊢ c * (qm_gauss_derivative (l 0) p (X.ofLp 0) * qm_gauss_derivative (l 1) p (X.ofLp 1) * qm_gauss_derivative (l 2) p (X.ofLp 2) * …) = c * rexp (-p * (X.ofLp 0 ^ 2 + X.ofLp 1 ^ 2 + X.ofLp 2 ^ 2)) * qm_gauss_derivative (l 0) p (X.ofLp 0) * qm_gauss_derivative (l 1) p (X.ofLp 1) * qm_gauss_derivative (l 2) p (X.ofLp 2) * (-2 * p) ^ 0 -/ ring
theorem rad_lin (n : ℕ) (c : ℕ → ℝ) (F : ℕ → ℕ → ℝ) (e : ℝ) (G : ℕ → ℝ) (t u v x y z) :
    ∑ k ∈ range n, c k * rad (F k) t u v x y z + e * rad G t u v x y z = rad (fun m => ∑ k ∈ range n, c k * F k m + e * G m) t u v x y z := by
  simp only [rad, r1]; tensor
variable {p q : ℝ}
theorem ov_hg (hp : 0 < p) (hq : 0 < q) (x y z x' y' z' t u v t' u' v') : ov.f (hg p x y z t u v) (hg q x' y' z' t' u' v') =
    (-1) ^ (t' + u' + v') * rad (hf0 p q ((x - x') ^ 2 + (y - y') ^ 2 + (z - z') ^ 2)) (t + t') (u + u') (v + v') (x - x') (y - y') (z - z') := by
  simp only [ov, v_hg hp, v_hg hq, hermiteGauss_overlap hp hq.le]; rw [mul_assoc, rad_hg]; rfl
theorem ker1_hg (hp : 0 < p) (hq : 0 < q) (l x y z x' y' z' t u v t' u' v') : (ker1 l).f (hg p x y z t u v) (hg q x' y' z' t' u' v') =
    (-1) ^ (t' + u' + v') * rad (fun n => π ^ 3 * (-2) ^ n * hfk (exp l) (p * q) (p + q) (-((x - x') ^ 2 + (y - y') ^ 2 + (z - z') ^ 2)) n) (t + t') (u + u') (v + v') (x - x') (y - y') (z - z') := by
  simp only [ker1, v_hg hp, v_hg hq]
  --> ⊢ ∫ (x_1 : Space) (y_1 : Space), hermiteGauss p ![t, u, v] (!₂[x, y, z] - x_1) * hermiteGauss q ![t', u', v'] (!₂[x', y', z'] - y_1) * rexp (-rexp l * ‖x_1 - y_1‖ ^ 2) = …
  rw [hermiteGauss_interaction hp hq (wg l), hermiteGauss_gaussian (by positivity) (exp_pos l).le, mul_assoc, ← mul_assoc (√_ ^ 3), rad_hg]
  have := exp_pos l
  --> this : 0 < rexp l  ⊢ (long)
  have e : p * q / (p + q) * exp l / (p * q / (p + q) + exp l) = exp l * (p * q) * (1 / (p * q + exp l * (p + q))) := by field_simp
  have e2 : √(π / (p + q)) ^ 3 * √(π / (p * q / (p + q) + exp l)) ^ 3 = π ^ 3 * (1 / (p * q + exp l * (p + q)) * √(1 / (p * q + exp l * (p + q)))) := by
    rw [← mul_pow, ← sqrt_mul (by positivity), show π / (p + q) * (π / (p * q / (p + q) + exp l)) = π ^ 2 * (1 / (p * q + exp l * (p + q))) by field_simp,
      sqrt_mul (by positivity), sqrt_sq pi_pos.le, mul_pow, pow_succ (√_), sq_sqrt (by positivity)]
  rw [e, e2]; congr 2; ext n; rw [mul_pow (-2 : ℝ)]; simp [hfk]; /-> n : ℕ  ⊢ (long) -/ ring_nf
theorem ker_hg (hp : 0 < p) (hq : 0 < q) (K c l ε x y z x' y' z' t u v t' u' v') : (kerG K c l ε).f (hg p x y z t u v) (hg q x' y' z' t' u' v') =
    (-1) ^ (t' + u' + v') * rad (fun n => π ^ 3 * (-2) ^ n * ∑ k ∈ range K, c k * hfk (exp (l k)) (p * q) (p + q) (-((x - x') ^ 2 + (y - y') ^ 2 + (z - z') ^ 2)) n +
      ε * hf0 p q ((x - x') ^ 2 + (y - y') ^ 2 + (z - z') ^ 2) n) (t + t') (u + u') (v + v') (x - x') (y - y') (z - z') := by
  simp only [kerG, BF.add, BF.sum, ov_hg hp hq, ker1_hg hp hq, mul_left_comm _ ((-1 : ℝ) ^ _), ← mul_sum, ← mul_add, rad_lin]
  congr 2; ext n; /-> n : ℕ  ⊢ ∑ k ∈ range K, c k * (π ^ 3 * (-2) ^ n * …) + … = π ^ 3 * (-2) ^ n * ∑ k ∈ range K, c k * hfk (rexp (l k)) (p * q) (p + q) (-((x - x') ^ 2 + (y - y') ^ 2 + (z - z') ^ 2)) n + ε * hf0 p q ((x - x') ^ 2 + (y - y') ^ 2 + (z - z') ^ 2) n -/ simp only [mul_sum, mul_left_comm]
theorem exp_par (i j t : ℕ) (h : ℝ) (o : (i + j + t) % 2 = 1) : qm_expansion i j t h 0 0 = 0 := by
  obtain ⟨n, hn⟩ : ∃ n, i + j = n := ⟨_, rfl⟩
  induction n generalizing i j t with
  | zero => rw [qm_expansion, if_pos (by omega)]
  | succ n ih =>
    rw [qm_expansion]
    split_ifs <;> first | omega | simp (disch := omega) [ih]
theorem sum_step (n s : ℕ) (f : ℕ → ℝ) (h : s = 1 ∨ s = 2 ∧ ∀ t, (n + t) % 2 = 1 → f t = 0) :
    ∑ t ∈ range (n + 1), f t = ∑ k ∈ range (n / s + 1), f (s * k + n % s) := by
  rcases h with rfl | ⟨rfl, h⟩
  --> ⊢ ∑ t ∈ range (n + 1), f t = ∑ k ∈ range (n / 1 + 1), f (1 * k + n % 1)
  · simp [Nat.mod_one]
  --> h : ∀ (t : ℕ), (n + t) % 2 = 1 → f t = 0
  --> ⊢ ∑ t ∈ range (n + 1), f t = ∑ k ∈ range (n / 2 + 1), f (2 * k + n % 2)
  · rw [← sum_image (g := fun k => 2 * k + n % 2) (f := f) (fun a _ b _ => by simp)]
    --> ⊢ ∑ t ∈ range (n + 1), f t = ∑ x ∈ image (fun k => 2 * k + n % 2) (range (n / 2 + 1)), f x
    refine (sum_subset (fun t => by simp; omega) fun t a b => h t ?_).symm
    --> t : ℕ;  a : t ∈ range (n + 1);  b : t ∉ image (fun k => 2 * k + n % 2) (range (n / 2 + 1))
    --> ⊢ (n + t) % 2 = 1
    by_contra c; /-> c : ¬(n + t) % 2 = 1  ⊢ False -/ exact b (mem_image.2 ⟨t / 2, by grind, by omega⟩)
theorem gto_exp {a b : ℝ} (hp : 0 < a + b) (x y z x' y' z' : ℝ) (i j k i' j' k' s : ℕ) (hs : s = 1 ∨ s = 2 ∧ z = 0 ∧ z' = 0) (r : Space) :
    gto a !₂[x, y, z] ![i, j, k] r * gto b !₂[x', y', z'] ![i', j', k'] r =
    ∑ e ∈ range ((i + i' + 1) * (j + j' + 1) * ((k + k') / s + 1)),
      qm_product a x i b x' i' (e / ((k + k') / s + 1) / (j + j' + 1)) * qm_product a y j b y' j' (e / ((k + k') / s + 1) % (j + j' + 1)) *
      qm_product a z k b z' k' (s * (e % ((k + k') / s + 1)) + (k + k') % s) *
      (hg (a + b) ((a * x + b * x') / (a + b)) ((a * y + b * y') / (a + b)) ((a * z + b * z') / (a + b))
        (e / ((k + k') / s + 1) / (j + j' + 1)) (e / ((k + k') / s + 1) % (j + j' + 1)) (s * (e % ((k + k') / s + 1)) + (k + k') % s)).v r := by
  let F (t u v : ℕ) := qm_product a x i b x' i' t * qm_product a y j b y' j' u * qm_product a z k b z' k' v *
    (hg (a + b) ((a * x + b * x') / (a + b)) ((a * y + b * y') / (a + b)) ((a * z + b * z') / (a + b)) t u v).v r
  refine .trans ?_ (sum_range_div_mod _ _ fun m v => F (m / (j + j' + 1)) (m % (j + j' + 1)) (s * v + (k + k') % s)).symm
  --> ⊢ … = ∑ i ∈ range ((i + i' + 1) * (j + j' + 1)), ∑ j_1 ∈ range ((k + k') / s + 1), F (i / (j + j' + 1)) (i % (j + j' + 1)) (s * j_1 + (k + k') % s)
  refine .trans ?_ (sum_range_div_mod _ _ fun t u => ∑ v ∈ range ((k + k') / s + 1), F t u (s * v + (k + k') % s)).symm
  --> ⊢ … = ∑ i ∈ range (i + i' + 1), ∑ j ∈ range (j + j' + 1), ∑ v ∈ range ((k + k') / s + 1), F i j (s * v + (k + k') % s)
  rw [gto_mul hp, hermiteSum]; simp only [mul_sum]
  refine sum_congr rfl fun t _ => sum_congr rfl fun u _ => .trans ?_ (sum_step _ s (F t u) (hs.imp_right ?_))
  --> t : ℕ;  x✝¹ : t ∈ range (i + i' + 1);  u : ℕ;  x✝ : u ∈ range (j + j' + 1)  ⊢ (long)
  · refine sum_congr rfl fun v _ => ?_
    --> v : ℕ;  x✝ : v ∈ range (k + k' + 1)
    --> ⊢ qm_product a (![x, y, z] 0) (![i, j, k] 0) b (![x', y', z'] 0) (![i', j', k'] 0) t * (qm_product a (![x, y, z] 1) (![i, j, k] 1) b (![x', y', z'] 1) (![i', j', k'] 1) u * (qm_product a (![x, y, z] 2) (![i, j, k] 2) b (![x', y', z'] 2) (![i', j', k'] 2) v * hermiteGauss (a + b) ![t, u, v] (productCentre a !₂[x, y, z] b !₂[x', y', z'] - r))) = F t u v
    simp [F, v_hg hp, hG, productCentre, mul_assoc]
  --> t : ℕ;  x✝¹ : t ∈ range (i + i' + 1);  u : ℕ;  x✝ : u ∈ range (j + j' + 1)
  --> ⊢ s = 2 ∧ z = 0 ∧ z' = 0 → s = 2 ∧ ∀ (t_1 : ℕ), (k + k' + t_1) % 2 = 1 → F t u t_1 = 0
  · rintro ⟨h, rfl, rfl⟩; /-> h : s = 2;  hs : s = 1 ∨ s = 2 ∧ 0 = 0 ∧ 0 = 0 -/ exact ⟨h, fun v o => by simp [F, qm_product, exp_par _ _ _ _ o]⟩
end TN
end
end

-- Module Grn
section
set_option maxHeartbeats 200000
noncomputable section
namespace TN
open Finset QM Real
open scoped FourierTransform RealInnerProductSpace ComplexConjugate
def ft (f : Fn) (k : Space) : ℂ := 𝓕 (fun x => (f.v x : ℂ)) k
theorem ft_eq (f : Fn) (k : Space) : ft f k = ∫ x, Complex.exp ((-2 * π * ⟪x, k⟫ : ℝ) * Complex.I) * f.v x := by
  rw [ft, Real.fourier_eq']; /-> ⊢ ∫ (v : Space), Complex.exp (↑(-2 * π * ⟪v, k⟫) * Complex.I) • ↑(f.v v) = … -/ rfl
theorem ft_cont (f : Fn) : Continuous (ft f) :=
  VectorFourier.fourierIntegral_continuous Real.continuous_fourierChar (by exact continuous_inner) f.rapid.integrable.ofReal
theorem ft_L2 (f : Fn) : ∃ F : Lp ℂ 2 (volume : Measure Space), (⇑F =ᵐ[volume] fun x => (f.v x : ℂ)) ∧ ⇑(𝓕 F : Lp ℂ 2 (volume : Measure Space)) =ᵐ[volume] ft f := by
  have m : MemLp (fun x => (f.v x : ℂ)) 2 := f.rapid.memLp.ofReal
  refine ⟨m.toLp, m.coeFn_toLp, ae_eq_of_integral_contDiff_smul_eq ((Lp.memLp _).locallyIntegrable (by norm_num)) (ft_cont f).locallyIntegrable fun g hg hc => ?_⟩
  --> g : Space → ℝ;  hg : ContDiff ℝ (↑⊤) g;  hc : HasCompactSupport g
  --> ⊢ ∫ (x : Space), g x • ↑↑(𝓕 (MemLp.toLp (fun x => ↑(f.v x)) m)) x = ∫ (x : Space), g x • ft f x
  let G : SchwartzMap Space ℂ := (hc.comp_left Complex.ofReal_zero).toSchwartzMap (Complex.ofRealCLM.contDiff.comp hg)
  have h := congrArg (fun T => T G) (Lp.fourier_toTemperedDistribution_eq m.toLp)
  --> h : (𝓕 (Lp.toTemperedDistribution (MemLp.toLp (fun x => ↑(f.v x)) m))) G = (Lp.toTemperedDistribution (𝓕 (MemLp.toLp (fun x => ↑(f.v x)) m))) G
  simp only [TemperedDistribution.fourier_apply, Lp.toTemperedDistribution_apply] at h
  --> h : ∫ (x : Space), (𝓕 G) x • ↑↑(MemLp.toLp (fun x => ↑(f.v x)) m) x = ∫ (x : Space), G x • ↑↑… x
  have k := VectorFourier.integral_fourierIntegral_smul_eq_flip (L := innerₗ Space) (μ := volume) (ν := volume) (g := fun x => (f.v x : ℂ)) Real.continuous_fourierChar continuous_inner G.integrable f.rapid.integrable.ofReal
  --> k : ∫ (ξ : Space), VectorFourier.fourierIntegral 𝐞 volume (innerₗ Space) (⇑G) ξ • ↑(f.v ξ) = ∫ (x : Space), G x • VectorFourier.fourierIntegral 𝐞 volume (innerₗ Space).flip (fun x => ↑(f.v x)) x
  rw [flip_innerₗ] at k
  --> k : … = ∫ (x : Space), G x • VectorFourier.fourierIntegral 𝐞 volume (innerₗ Space) (fun x => ↑(f.v x)) x
  simp only [Complex.real_smul]
  --> ⊢ ∫ (x : Space), ↑(g x) * ↑↑(𝓕 (MemLp.toLp (fun x => ↑(f.v x)) m)) x = ∫ (x : Space), ↑(g x) * ft f x
  refine (h.symm.trans (integral_congr_ae ?_)).trans k
  --> ⊢ (fun x => (𝓕 G) x • ↑↑(MemLp.toLp (fun x => ↑(f.v x)) m) x) =ᵐ[volume] fun a => VectorFourier.fourierIntegral 𝐞 volume (innerₗ Space) (⇑G) a • ↑(f.v a)
  filter_upwards [m.coeFn_toLp] with x hx; rw [hx]; /-> x : Space;  hx : ↑↑(MemLp.toLp (fun x => ↑(f.v x)) m) x = ↑(f.v x)  ⊢ (𝓕 G) x • ↑(f.v x) = VectorFourier.fourierIntegral 𝐞 volume (innerₗ Space) (⇑G) x • ↑(f.v x) -/ rfl
theorem planch (f g : Fn) : Integrable (fun k => ⟪ft f k, ft g k⟫) ∧ ∫ k, ⟪ft f k, ft g k⟫ = ov.f f g := by
  obtain ⟨F, a, b⟩ := ft_L2 f; obtain ⟨G, c, d⟩ := ft_L2 g
  --> F : ↥(Lp ℂ 2 volume);  a : ↑↑F =ᵐ[volume] fun x => ↑(f.v x);  b : ↑↑(𝓕 F) =ᵐ[volume] ft f
  --> G : ↥(Lp ℂ 2 volume);  c : ↑↑G =ᵐ[volume] fun x => ↑(g.v x);  d : ↑↑(𝓕 G) =ᵐ[volume] ft g
  have e : (fun k => RCLike.re (inner ℂ ((𝓕 F : Lp ℂ 2 (volume : Measure Space)) k) ((𝓕 G : Lp ℂ 2 (volume : Measure Space)) k))) =ᵐ[volume] fun k => ⟪ft f k, ft g k⟫ := by
    filter_upwards [b, d] with x u v; rw [u, v]; /-> x : Space;  u : ↑↑(𝓕 F) x = ft f x;  v : ↑↑(𝓕 G) x = ft g x  ⊢ RCLike.re (inner ℂ (ft f x) (ft g x)) = ⟪ft f x, ft g x⟫ -/ simp
  refine ⟨(L2.integrable_inner (𝕜 := ℂ) _ _).re.congr e, ?_⟩
  --> ⊢ ∫ (k : Space), ⟪ft f k, ft g k⟫ = ov.f f g
  rw [← integral_congr_ae e, integral_re (L2.integrable_inner _ _), ← L2.inner_def, Lp.inner_fourier_eq, L2.inner_def, ← integral_re (L2.integrable_inner _ _)]
  --> ⊢ ∫ (x : Space), RCLike.re (inner ℂ (↑↑F x) (↑↑G x)) = ov.f f g
  refine integral_congr_ae ?_
  --> ⊢ (fun x => RCLike.re (inner ℂ (↑↑F x) (↑↑G x))) =ᵐ[volume] fun x => f.v x * g.v x
  filter_upwards [a, c] with x u v; rw [u, v]; /-> x : Space;  u : ↑↑F x = ↑(f.v x);  v : ↑↑G x = ↑(g.v x)  ⊢ RCLike.re (inner ℂ ↑(f.v x) ↑(g.v x)) = f.v x * g.v x -/ simp [mul_comm]
theorem ft_re (f : Fn) (k : Space) : (ft f k).re = ∫ x, cos (-2 * π * ⟪x, k⟫) * f.v x ∧ (ft f k).im = ∫ x, sin (-2 * π * ⟪x, k⟫) * f.v x := by
  have : Integrable fun x => Complex.exp ((-2 * π * ⟪x, k⟫ : ℝ) * Complex.I) * f.v x :=
    f.rapid.integrable.ofReal.bdd_mul (c := 1) (by fun_prop) (.of_forall fun x => (Complex.norm_exp_ofReal_mul_I _).le)
  rw [ft_eq]; constructor
  --> ⊢ (∫ (x : Space), Complex.exp (↑(-2 * π * ⟪x, k⟫) * Complex.I) * ↑(f.v x)).re = …
  · refine (integral_re this).symm.trans ?_
    --> ⊢ ∫ (x : Space), RCLike.re (… * ↑(f.v x)) = …
    simp only [RCLike.re_to_complex, Complex.re_mul_ofReal, Complex.exp_ofReal_mul_I_re]
  --> ⊢ (∫ (x : Space), Complex.exp (↑(-2 * π * ⟪x, k⟫) * Complex.I) * ↑(f.v x)).im = …
  · refine (integral_im this).symm.trans ?_
    --> ⊢ ∫ (x : Space), RCLike.im (… * ↑(f.v x)) = …
    simp only [RCLike.im_to_complex, Complex.im_mul_ofReal, Complex.exp_ofReal_mul_I_im]
theorem ft_sq (z : ℂ) : ⟪z, z⟫ = z.re * z.re + z.im * z.im := by
  rw [real_inner_self_eq_norm_sq, Complex.sq_norm]; /-> ⊢ Complex.normSq z = z.re * z.re + z.im * z.im -/ rfl
theorem ft_pd {u : Fn} (hu : Trial u.v) (j : Fin 3) (k : Space) :
    ⟪ft (fn (pd (unit j) u.v)) k, ft (fn (pd (unit j) u.v)) k⟫ = (2 * π * k j) ^ 2 * ⟪ft u k, ft u k⟫ := by
  have t : Tempered fun x : Space => -2 * π * ⟪x, k⟫ := by fun_prop
  have d (x) : HasFDerivAt (fun x : Space => -2 * π * ⟪x, k⟫) ((-2 * π) • innerSL ℝ k) x := by
    simp only [real_inner_comm k]; /-> ⊢ HasFDerivAt (fun x => -2 * π * ⟪k, x⟫) ((-2 * π) • (innerSL ℝ) k) x -/ exact (innerSL ℝ k).hasFDerivAt.const_mul _
  have e (x) : pd (unit j) (fun x : Space => -2 * π * ⟪x, k⟫) x = -2 * π * k j := by
    rw [pd, (d x).fderiv]; /-> ⊢ ((-2 * π) • (innerSL ℝ) k) (unit j) = -2 * π * k.ofLp j -/ simp [unit, EuclideanSpace.inner_single_right]
  simp only [ft_sq, ft_re, v_fn (show Rapid (pd (unit j) u.v) by fun_prop), by_parts t.cos hu, by_parts t.sin hu,
    pd_comp (hasDerivAt_cos _) (d _).differentiableAt, pd_comp (hasDerivAt_sin _) (d _).differentiableAt, e]
  simp only [mul_right_comm _ (-2 * π * k j), integral_mul_const]
  simp only [neg_mul, integral_neg]; ring
theorem gcos {τ : ℝ} (h : 0 < τ) (w : Space) : ∫ k : Space, exp (-τ * (2 * π * ‖k‖) ^ 2) * cos (-2 * π * ⟪w, k⟫) = √(1 / (4 * τ) / π) ^ 3 * exp (-(1 / (4 * τ)) * ‖w‖ ^ 2) := by
  have b : 0 < ((4 * π ^ 2 * τ : ℝ) : ℂ).re := by rw [Complex.ofReal_re]; /-> ⊢ 0 < 4 * π ^ 2 * τ -/ positivity
  have := integral_re (GaussianFourier.integrable_cexp_neg_mul_sq_norm_add b ((-2 * π : ℝ) * Complex.I) w)
  --> this : ∫ (x : Space), RCLike.re (Complex.exp (-↑(4 * π ^ 2 * τ) * ↑‖x‖ ^ 2 + ↑(-2 * π) * Complex.I * ↑⟪w, x⟫)) = RCLike.re (∫ (x : Space), Complex.exp (-↑(4 * π ^ 2 * τ) * ↑‖x‖ ^ 2 + ↑(-2 * π) * Complex.I * ↑⟪w, x⟫))
  rw [GaussianFourier.integral_cexp_neg_mul_sq_norm_add b] at this
  --> this : … = RCLike.re ((↑π / ↑(4 * π ^ 2 * τ)) ^ (↑(Module.finrank ℝ Space) / 2) * Complex.exp ((↑(-2 * π) * Complex.I) ^ 2 * ↑‖w‖ ^ 2 / (4 * ↑(4 * π ^ 2 * τ))))
  convert this using 1
  --> ⊢ … = ∫ (x : Space), RCLike.re (Complex.exp (-↑(4 * π ^ 2 * τ) * ↑‖x‖ ^ 2 + ↑(-2 * π) * Complex.I * ↑⟪w, x⟫))
  · congr 1; ext k
    --> k : Space
    --> ⊢ … = RCLike.re (Complex.exp (-↑(4 * π ^ 2 * τ) * ↑‖k‖ ^ 2 + ↑(-2 * π) * Complex.I * ↑⟪w, k⟫))
    rw [show -((4 * π ^ 2 * τ : ℝ) : ℂ) * ‖k‖ ^ 2 + (-2 * π : ℝ) * Complex.I * ⟪w, k⟫ = (-τ * (2 * π * ‖k‖) ^ 2 : ℝ) + (-2 * π * ⟪w, k⟫ : ℝ) * Complex.I by push_cast; /-> ⊢ -(4 * ↑π ^ 2 * ↑τ) * ↑‖k‖ ^ 2 + -2 * ↑π * Complex.I * ↑⟪w, k⟫ = -↑τ * (2 * ↑π * ↑‖k‖) ^ 2 + -2 * ↑π * ↑⟪w, k⟫ * Complex.I -/ ring,
      Complex.exp_add, ← Complex.ofReal_exp, RCLike.re_to_complex, Complex.re_ofReal_mul, Complex.exp_ofReal_mul_I_re]
  --> ⊢ … = RCLike.re ((↑π / ↑(4 * π ^ 2 * τ)) ^ (↑(Module.finrank ℝ Space) / 2) * Complex.exp ((↑(-2 * π) * Complex.I) ^ 2 * ↑‖w‖ ^ 2 / (4 * ↑(4 * π ^ 2 * τ))))
  · have : (π : ℂ) ≠ 0 := by simp
    have : (τ : ℂ) ≠ 0 := by simp [h.ne']
    rw [show ((-2 * π : ℝ) * Complex.I) ^ 2 * ‖w‖ ^ 2 / (4 * (4 * π ^ 2 * τ : ℝ)) = ((-(1 / (4 * τ)) * ‖w‖ ^ 2 : ℝ) : ℂ) by rw [mul_pow, Complex.I_sq]; push_cast; field_simp; /-> ⊢ -(2 ^ 2 * ↑‖w‖ ^ 2) = -(↑‖w‖ ^ 2 * 4) -/ ring,
      show ((Module.finrank ℝ Space : ℂ) / 2) = ((1 / 2 * (3 : ℕ) : ℝ) : ℂ) by simp; ring, ← Complex.ofReal_div, ← Complex.ofReal_cpow (by positivity), ← Complex.ofReal_exp,
      ← Complex.ofReal_mul, RCLike.re_to_complex, Complex.ofReal_re, rpow_mul (by positivity), rpow_natCast, ← sqrt_eq_rpow]
    --> ⊢ … = √(π / (4 * π ^ 2 * τ)) ^ 3 * rexp (-(1 / (4 * τ)) * ‖w‖ ^ 2)
    congr 3; /-> ⊢ 1 / (4 * τ) / π = π / (4 * π ^ 2 * τ) -/ field_simp
theorem ker1_ft (l : ℝ) (f : Fn) : Integrable (fun k => exp (-(1 / (4 * exp l)) * (2 * π * ‖k‖) ^ 2) * ⟪ft f k, ft f k⟫) ∧
    (ker1 l).f f f = √(π / exp l) ^ 3 * ∫ k, exp (-(1 / (4 * exp l)) * (2 * π * ‖k‖) ^ 2) * ⟪ft f k, ft f k⟫ := by
  have hf := f.rapid
  --> hf : Rapid f.v
  have τ0 : 0 < 1 / (4 * exp l) := by positivity
  have e (k : Space) : ⟪ft f k, ft f k⟫ = ∫ z : Space × Space, cos (-2 * π * ⟪z.1 - z.2, k⟫) * (f.v z.1 * f.v z.2) ∂volume.prod volume := by
    have t : Tempered fun x : Space => -2 * π * ⟪x, k⟫ := by fun_prop
    have a := (hf.slow_mul t.cos.slow).integrable; have b := (hf.slow_mul t.sin.slow).integrable
    --> a : Integrable (fun x => cos (-2 * π * ⟪x, k⟫) * f.v x) volume
    --> b : Integrable (fun x => sin (-2 * π * ⟪x, k⟫) * f.v x) volume
    rw [ft_sq, (ft_re f k).1, (ft_re f k).2, ← integral_prod_mul, ← integral_prod_mul, ← integral_add (a.mul_prod a) (b.mul_prod b)]
    --> ⊢ ∫ (a : Space × Space), cos (-2 * π * ⟪a.1, k⟫) * f.v a.1 * (cos (-2 * π * ⟪a.2, k⟫) * f.v a.2) + sin (-2 * π * ⟪a.1, k⟫) * f.v a.1 * (sin (-2 * π * ⟪a.2, k⟫) * f.v a.2) ∂volume.prod volume = …
    congr 1; ext z; rw [inner_sub_left, mul_sub, cos_sub]; /-> z : Space × Space  ⊢ cos (-2 * π * ⟪z.1, k⟫) * f.v z.1 * (cos (-2 * π * ⟪z.2, k⟫) * f.v z.2) + sin (-2 * π * ⟪z.1, k⟫) * f.v z.1 * (sin (-2 * π * ⟪z.2, k⟫) * f.v z.2) = (cos (-2 * π * ⟪z.1, k⟫) * cos (-2 * π * ⟪z.2, k⟫) + sin (-2 * π * ⟪z.1, k⟫) * sin (-2 * π * ⟪z.2, k⟫)) * (f.v z.1 * f.v z.2) -/ ring
  have g : Integrable fun k : Space => exp (-(1 / (4 * exp l)) * (2 * π * ‖k‖) ^ 2) := by
    have : Integrable fun k : Space => exp (-(π ^ 2 / exp l) * ‖k‖ ^ 2) := (Trial.gaussian Proper.id (by positivity)).integrable
    convert this using 3; /-> x✝ : Space  ⊢ -(1 / (4 * rexp l)) * (2 * π * ‖x✝‖) ^ 2 = -(π ^ 2 / rexp l) * ‖x✝‖ ^ 2 -/ ring
  have i : Integrable (Function.uncurry fun (k : Space) (z : Space × Space) => exp (-(1 / (4 * exp l)) * (2 * π * ‖k‖) ^ 2) * (cos (-2 * π * ⟪z.1 - z.2, k⟫) * (f.v z.1 * f.v z.2))) (volume.prod (volume.prod volume)) := by
    refine ((g.mul_prod (hf.integrable.mul_prod hf.integrable)).bdd_mul (f := fun z : Space × Space × Space => cos (-2 * π * ⟪z.2.1 - z.2.2, z.1⟫)) (c := 1) (Continuous.aestronglyMeasurable (by fun_prop)) (.of_forall fun _ => by rw [norm_eq_abs]; exact abs_cos_le_one _)).congr (.of_forall fun z => by simp only [Function.uncurry_def]; /-> z : Space × Space × Space  ⊢ cos (-2 * π * ⟪z.2.1 - z.2.2, z.1⟫) * (rexp (-(1 / (4 * rexp l)) * (2 * π * ‖z.1‖) ^ 2) * (f.v z.2.1 * f.v z.2.2)) = rexp (-(1 / (4 * rexp l)) * (2 * π * ‖z.1‖) ^ 2) * (cos (-2 * π * ⟪z.2.1 - z.2.2, z.1⟫) * (f.v z.2.1 * f.v z.2.2)) -/ ring)
  simp only [e, ← integral_const_mul (rexp _)]
  --> ⊢ Integrable (fun k => ∫ (a : Space × Space), … * (cos (-2 * π * ⟪a.1 - a.2, k⟫) * (f.v a.1 * f.v a.2)) ∂volume.prod volume) volume ∧ (ker1 l).f f f = √(π / rexp l) ^ 3 * ∫ (k : Space), ∫ (a : Space × Space), … * (cos (-2 * π * ⟪a.1 - a.2, k⟫) * (f.v a.1 * f.v a.2)) ∂volume.prod volume
  refine ⟨i.integral_prod_left, ?_⟩
  --> ⊢ (ker1 l).f f f = √(π / rexp l) ^ 3 * ∫ (k : Space), ∫ (a : Space × Space), rexp (-(1 / (4 * rexp l)) * (2 * π * ‖k‖) ^ 2) * (cos (-2 * π * ⟪a.1 - a.2, k⟫) * (f.v a.1 * f.v a.2)) ∂volume.prod volume
  rw [integral_integral_swap i]; simp only [← mul_assoc (rexp _) (cos _), integral_mul_const, gcos τ0]
  --> ⊢ (ker1 l).f f f = √(π / rexp l) ^ 3 * ∫ (y : Space × Space), √(1 / (4 * (1 / (4 * rexp l))) / π) ^ 3 * rexp (-(1 / (4 * (1 / (4 * rexp l)))) * ‖y.1 - y.2‖ ^ 2) * (f.v y.1 * f.v y.2) ∂volume.prod volume
  rw [show 1 / (4 * (1 / (4 * exp l))) = exp l by field_simp]
  --> ⊢ (ker1 l).f f f = √(π / rexp l) ^ 3 * ∫ (y : Space × Space), √(rexp l / π) ^ 3 * rexp (-rexp l * ‖y.1 - y.2‖ ^ 2) * (f.v y.1 * f.v y.2) ∂volume.prod volume
  simp only [mul_assoc (_ ^ 3), integral_const_mul]
  --> ⊢ (ker1 l).f f f = √(π / rexp l) ^ 3 * (√(rexp l / π) ^ 3 * ∫ (a : Space × Space), rexp (-rexp l * ‖a.1 - a.2‖ ^ 2) * (f.v a.1 * f.v a.2) ∂volume.prod volume)
  rw [← mul_assoc, ← mul_pow, ← sqrt_mul (by positivity), show π / exp l * (exp l / π) = 1 by field_simp, integral_prod _ (HermiteGaussian.integrable_pair (wg l) hf hf)]
  --> ⊢ (ker1 l).f f f = √1 ^ 3 * ∫ (x : Space) (y : Space), rexp (-rexp l * ‖(x, y).1 - (x, y).2‖ ^ 2) * (f.v (x, y).1 * f.v (x, y).2)
  simp only [ker1, sqrt_one, one_pow, one_mul, mul_comm (rexp _)]
def sym (n : ℕ) (c l : ℕ → ℝ) (ε k : ℝ) : ℝ := ∑ j ∈ range n, c j * √(π / exp (l j)) ^ 3 * exp (-(1 / (4 * exp (l j))) * k ^ 2) + ε
theorem kerG_ft (n c l ε) (f : Fn) : Integrable (fun k => sym n c l ε (2 * π * ‖k‖) * ⟪ft f k, ft f k⟫) ∧
    ∫ k, sym n c l ε (2 * π * ‖k‖) * ⟪ft f k, ft f k⟫ = (kerG n c l ε).f f f := by
  have a (j) := ((ker1_ft (l j) f).1.const_mul (c j * √(π / exp (l j)) ^ 3))
  --> a : ∀ (j : ℕ), Integrable (fun x => c j * √(π / rexp (l j)) ^ 3 * (rexp (-(1 / (4 * rexp (l j))) * (2 * π * ‖x‖) ^ 2) * ⟪ft f x, ft f x⟫)) volume
  have b := (planch f f).1.const_mul ε
  --> b : Integrable (fun x => ε * ⟪ft f x, ft f x⟫) volume
  have s := integrable_finsetSum (range n) fun j _ => a j
  --> s : Integrable (fun a => ∑ i ∈ range n, c i * √(π / rexp (l i)) ^ 3 * (rexp (-(1 / (4 * rexp (l i))) * (2 * π * ‖a‖) ^ 2) * ⟪ft f a, ft f a⟫)) volume
  simp only [sym, add_mul, sum_mul, mul_assoc (_ * _ ^ 3)]
  --> ⊢ Integrable (fun k => ∑ x ∈ range n, c x * √(π / rexp (l x)) ^ 3 * (rexp (-(1 / (4 * rexp (l x))) * (2 * π * ‖k‖) ^ 2) * ⟪ft f k, ft f k⟫) + ε * ⟪ft f k, ft f k⟫) volume ∧ ∫ (k : Space), ∑ x ∈ range n, c x * √(π / rexp (l x)) ^ 3 * (rexp (-(1 / (4 * rexp (l x))) * (2 * π * ‖k‖) ^ 2) * ⟪ft f k, ft f k⟫) + ε * ⟪ft f k, ft f k⟫ = (kerG n c l ε).f f f
  refine ⟨s.add b, ?_⟩
  --> ⊢ ∫ (k : Space), ∑ x ∈ range n, c x * √(π / rexp (l x)) ^ 3 * (rexp (-(1 / (4 * rexp (l x))) * (2 * π * ‖k‖) ^ 2) * ⟪ft f k, ft f k⟫) + ε * ⟪ft f k, ft f k⟫ = (kerG n c l ε).f f f
  rw [integral_add s b, integral_finsetSum _ fun j _ => a j]
  --> ⊢ (∑ i ∈ range n, ∫ (a : Space), c i * √(π / rexp (l i)) ^ 3 * (rexp (-(1 / (4 * rexp (l i))) * (2 * π * ‖a‖) ^ 2) * ⟪ft f a, ft f a⟫)) + ∫ (a : Space), ε * ⟪ft f a, ft f a⟫ = (kerG n c l ε).f f f
  simp only [integral_const_mul, (planch f f).2, kerG, BF.add, BF.sum, (ker1_ft _ f).2, mul_assoc (c _)]
def kin (u : Fn) : ℝ := (∫ x, gradSq u.v x) / 2
theorem green2 {n c l ε n' c' l' ε'} {α β : ℝ}
    (h : ∀ k, 0 ≤ k → 0 < sym n c l ε k ∧ 0 < sym n' c' l' ε' k ∧ 1 / sym n c l ε k + 1 / sym n' c' l' ε' k ≤ α * k ^ 2 / 2 + β)
    {u : Fn} (hu : Trial u.v) (f g : Fn) :
    2 * ov.f f u + 2 * ov.f g u ≤ α * kin u + β * ov.f u u + (kerG n c l ε).f f f + (kerG n' c' l' ε').f g g := by
  let I (F : Space → ℝ) (a : ℝ) := Integrable F ∧ ∫ k, F k = a
  have ad {F G a b} (x : I F a) (y : I G b) : I (fun k => F k + G k) (a + b) := ⟨x.1.add y.1, by rw [integral_add x.1 y.1, x.2, y.2]⟩
  have mu {F a} (c : ℝ) (x : I F a) : I (fun k => c * F k) (c * a) := ⟨x.1.const_mul c, by rw [integral_const_mul, x.2]⟩
  have p (j) := planch (fn (pd (unit j) u.v)) (fn (pd (unit j) u.v))
  --> p : ∀ (j : Fin 3), Integrable (fun k => ⟪ft (fn (pd (unit j) u.v)) k, ft (fn (pd (unit j) u.v)) k⟫) volume ∧ ∫ (k : Space), ⟪ft (fn (pd (unit j) u.v)) k, ft (fn (pd (unit j) u.v)) k⟫ = ov.f (fn (pd (unit j) u.v)) (fn (pd (unit j) u.v))
  have L := ad (mu 2 (planch f u)) (mu 2 (planch g u))
  --> L : I (fun k => 2 * ⟪ft f k, ft u k⟫ + 2 * ⟪ft g k, ft u k⟫) (2 * ov.f f u + 2 * ov.f g u)
  have R := ad (ad (ad (mu (α / 2) (ad (ad (p 0) (p 1)) (p 2))) (mu β (planch u u))) (kerG_ft n c l ε f)) (kerG_ft n' c' l' ε' g)
  have := integral_mono L.1 R.1 fun k => by
    --> k : Space
    --> ⊢ 2 * ⟪ft f k, ft u k⟫ + 2 * ⟪ft g k, ft u k⟫ ≤ α / 2 * (⟪ft (fn (pd (unit 0) u.v)) k, ft (fn (pd (unit 0) u.v)) k⟫ + ⟪ft (fn (pd (unit 1) u.v)) k, ft (fn (pd (unit 1) u.v)) k⟫ + ⟪ft (fn (pd (unit 2) u.v)) k, ft (fn (pd (unit 2) u.v)) k⟫) + β * ⟪ft u k, ft u k⟫ + sym n c l ε (2 * π * ‖k‖) * ⟪ft f k, ft f k⟫ + sym n' c' l' ε' (2 * π * ‖k‖) * ⟪ft g k, ft g k⟫
    obtain ⟨a, b, d⟩ := h (2 * π * ‖k‖) (by positivity)
    --> a : 0 < sym n c l ε (2 * π * ‖k‖);  b : 0 < sym n' c' l' ε' (2 * π * ‖k‖)
    --> d : 1 / sym n c l ε (2 * π * ‖k‖) + 1 / sym n' c' l' ε' (2 * π * ‖k‖) ≤ α * (2 * π * ‖k‖) ^ 2 / 2 + β
    have y {s : ℝ} (hs : 0 < s) (x z : ℂ) : 2 * ⟪x, z⟫ ≤ 1 / s * ⟪z, z⟫ + s * ⟪x, x⟫ := by
      have := real_inner_self_nonneg (x := s • x - z)
      --> this : 0 ≤ ⟪s • x - z, s • x - z⟫
      simp only [real_inner_sub_sub_self, real_inner_smul_left, real_inner_smul_right] at this
      --> this : 0 ≤ s * (s * ⟪x, x⟫) - 2 * (s * ⟪x, z⟫) + ⟪z, z⟫
      field_simp; /-> ⊢ 2 * ⟪x, z⟫ * s ≤ ⟪z, z⟫ + s ^ 2 * ⟪x, x⟫ -/ linarith
    have d := mul_le_mul_of_nonneg_right d (real_inner_self_nonneg (x := ft u k))
    --> d : (1 / sym n c l ε (2 * π * ‖k‖) + 1 / sym n' c' l' ε' (2 * π * ‖k‖)) * ⟪ft u k, ft u k⟫ ≤ (α * (2 * π * ‖k‖) ^ 2 / 2 + β) * ⟪ft u k, ft u k⟫
    rw [mul_pow _ ‖k‖, EuclideanSpace.real_norm_sq_eq, Fin.sum_univ_three] at d
    --> d : … ≤ (α * ((2 * π) ^ 2 * (k.ofLp 0 ^ 2 + k.ofLp 1 ^ 2 + k.ofLp 2 ^ 2)) / 2 + β) * ⟪ft u k, ft u k⟫
    simp only [ft_pd hu]
    --> ⊢ … ≤ α / 2 * ((2 * π * k.ofLp 0) ^ 2 * ⟪ft u k, ft u k⟫ + (2 * π * k.ofLp 1) ^ 2 * ⟪ft u k, ft u k⟫ + (2 * π * k.ofLp 2) ^ 2 * ⟪ft u k, ft u k⟫) + β * ⟪ft u k, ft u k⟫ + … + …
    linarith [y a (ft f k) (ft u k), y b (ft g k) (ft u k)]
  --> this : ∫ (x : Space), 2 * ⟪ft f x, ft u x⟫ + 2 * ⟪ft g x, ft u x⟫ ∂volume ≤ ∫ (x : Space), α / 2 * (⟪ft (fn (pd (unit 0) u.v)) x, ft (fn (pd (unit 0) u.v)) x⟫ + ⟪ft (fn (pd (unit 1) u.v)) x, ft (fn (pd (unit 1) u.v)) x⟫ + ⟪ft (fn (pd (unit 2) u.v)) x, ft (fn (pd (unit 2) u.v)) x⟫) + β * ⟪ft u x, ft u x⟫ + sym n c l ε (2 * π * ‖x‖) * ⟪ft f x, ft f x⟫ + sym n' c' l' ε' (2 * π * ‖x‖) * ⟪ft g x, ft g x⟫ ∂volume
  rw [L.2, R.2] at this
  --> this : 2 * ov.f f u + 2 * ov.f g u ≤ α / 2 * (ov.f (fn (pd (unit 0) u.v)) (fn (pd (unit 0) u.v)) + ov.f (fn (pd (unit 1) u.v)) (fn (pd (unit 1) u.v)) + ov.f (fn (pd (unit 2) u.v)) (fn (pd (unit 2) u.v))) + β * ov.f u u + (kerG n c l ε).f f f + (kerG n' c' l' ε').f g g
  have e (j) : ov.f (fn (pd (unit j) u.v)) (fn (pd (unit j) u.v)) = ∫ x, pd (unit j) u.v x ^ 2 := by
    simp only [ov, v_fn (show Rapid (pd (unit j) u.v) by fun_prop), sq]
  simp only [e] at this
  --> this : 2 * ov.f f u + 2 * ov.f g u ≤ α / 2 * (((∫ (x : Space), pd (unit 0) u.v x ^ 2) + ∫ (x : Space), pd (unit 1) u.v x ^ 2) + ∫ (x : Space), pd (unit 2) u.v x ^ 2) + β * ov.f u u + (kerG n c l ε).f f f + (kerG n' c' l' ε').f g g
  simp only [kin, gradSq]; rw [integral_finsetSum _ fun _ _ => by fun_prop, Fin.sum_univ_three]; /-> ⊢ 2 * ov.f f u + 2 * ov.f g u ≤ α * ((((∫ (a : Space), pd (unit 0) u.v a ^ 2) + ∫ (a : Space), pd (unit 1) u.v a ^ 2) + ∫ (a : Space), pd (unit 2) u.v a ^ 2) / 2) + β * ov.f u u + (kerG n c l ε).f f f + (kerG n' c' l' ε').f g g -/ linarith
end TN
end
end

-- Module BoxI
section
set_option maxHeartbeats 250000
noncomputable section
namespace TN
open Finset QM Real
open Numerics HermiteGaussian
def stp (t : ℝ) : ℝ := if 0 < t then 1 / 2 else if t < 0 then -(1 / 2) else 0
def ind (a b t : ℝ) : ℝ := stp (t - a) - stp (t - b)
theorem rapid_cell (a b : Fin 3 → ℝ) : Rapid fun x : Space => ∏ k, ind (a k) (b k) (x k) := by
  have m : Measurable stp := Measurable.ite measurableSet_Ioi measurable_const (Measurable.ite measurableSet_Iio measurable_const measurable_const)
  have r (a b : ℝ) : Rapid (ind a b) := ⟨by unfold ind; fun_prop, fun n => ⟨(1 + (|a| + |b|)) ^ n * 1, fun t => by
    --> a b : ℝ;  n : ℕ;  t : ℝ  ⊢ (1 + ‖t‖) ^ n * |ind a b t| ≤ (1 + (|a| + |b|)) ^ n * 1
    by_cases h : ind a b t = 0
    --> h : ind a b t = 0
    · rw [h, abs_zero, mul_zero]; /-> ⊢ 0 ≤ (1 + (|a| + |b|)) ^ n * 1 -/ positivity
    --> h : ¬ind a b t = 0
    · rw [norm_eq_abs]; gcongr
      --> ⊢ |t| ≤ |a| + |b|
      · unfold ind stp at h; clear m; /-> h : ¬((if 0 < t - a then 1 / 2 else if t - a < 0 then -(1 / 2) else 0) - if 0 < t - b then 1 / 2 else if t - b < 0 then -(1 / 2) else 0) = 0 -/ grind
      --> ⊢ |ind a b t| ≤ 1
      · unfold ind stp; /-> ⊢ |(if 0 < t - a then 1 / 2 else if t - a < 0 then -(1 / 2) else 0) - if 0 < t - b then 1 / 2 else if t - b < 0 then -(1 / 2) else 0| ≤ 1 -/ split_ifs <;> norm_num⟩⟩
  exact (Rapid.prod fun k => r (a k) (b k)).comp (Proper.equiv (EuclideanSpace.equiv (Fin 3) ℝ))
def cell (a b : Fin 3 → ℝ) : Fn := fn fun x => ∏ k, ind (a k) (b k) (x k)
theorem v_cell (a b x) : (cell a b).v x = ind (a 0) (b 0) (x 0) * ind (a 1) (b 1) (x 1) * ind (a 2) (b 2) (x 2) := by
  rw [cell, v_fn (rapid_cell a b)]; /-> ⊢ (fun x => ∏ k, ind (a k) (b k) (x.ofLp k)) x = … -/ exact Fin.prod_univ_three _
def mz (a b : Fin 3 → ℝ) : Fin 3 → ℝ := ![a 0, a 1, -b 2]
theorem mir_cell (a b) : Mir (cell a b) (cell (mz a b) (mz b a)) := fun x => by
  --> ⊢ (cell a b).v (rf x) = (cell (mz a b) (mz b a)).v x
  simp only [v_cell, rf0, rf1, rf2]; congr 1; simp [mz, ind, stp]; /-> ⊢ ((if a 2 < -x.ofLp 2 then 2⁻¹ else if -x.ofLp 2 < a 2 then -2⁻¹ else 0) - if b 2 < -x.ofLp 2 then 2⁻¹ else if -x.ofLp 2 < b 2 then -2⁻¹ else 0) = (if 0 < x.ofLp 2 + b 2 then 2⁻¹ else if x.ofLp 2 + b 2 < 0 then -2⁻¹ else 0) - if 0 < x.ofLp 2 + a 2 then 2⁻¹ else if x.ofLp 2 + a 2 < 0 then -2⁻¹ else 0 -/ grind
theorem ae_coord (k : Fin 3) (c : ℝ) : ∀ᵐ x : Space, x k ≠ c :=
  (PiLp.volume_preserving_ofLp (Fin 3)).quasiMeasurePreserving.ae (Measure.ae_eval_ne (fun _ : Fin 3 => (volume : Measure ℝ)) k c)
theorem int_cell {a b : Fin 3 → ℝ} (h : ∀ k, a k ≤ b k) (F : Space → ℝ) : ∫ x, (cell a b).v x * F x = ∫ x in cuboid a b, F x := by
  rw [← integral_indicator measurableSet_cuboid]; refine integral_congr_ae ?_
  --> ⊢ (fun x => (cell a b).v x * F x) =ᵐ[volume] (cuboid a b).indicator F
  filter_upwards [ae_all_iff.2 fun k => ae_coord k (a k), ae_all_iff.2 fun k => ae_coord k (b k)] with x p q
  --> x : Space;  p : ∀ (i : Fin 3), x.ofLp i ≠ a i;  q : ∀ (i : Fin 3), x.ofLp i ≠ b i
  --> ⊢ (cell a b).v x * F x = (cuboid a b).indicator F x
  have e (k) : ind (a k) (b k) (x k) = if x k ∈ Set.Ico (a k) (b k) then 1 else 0 := by
    have := p k; have := q k; have := h k; unfold ind stp; /-> this✝¹ : x.ofLp k ≠ a k;  this✝ : x.ofLp k ≠ b k;  this : a k ≤ b k  ⊢ ((if 0 < x.ofLp k - a k then 1 / 2 else if x.ofLp k - a k < 0 then -(1 / 2) else 0) - if 0 < x.ofLp k - b k then 1 / 2 else if x.ofLp k - b k < 0 then -(1 / 2) else 0) = … -/ grind
  classical
  rw [cell, v_fn (rapid_cell a b)]; /-> ⊢ (fun x => ∏ k, ind (a k) (b k) (x.ofLp k)) x * F x = (cuboid a b).indicator F x -/ simp only [e, prod_ite_zero, prod_const_one, Set.indicator_apply, cuboid, mem_univ, forall_true_left, Set.mem_setOf_eq, ite_mul, one_mul, zero_mul]
theorem int_sep {a b : Fin 3 → ℝ} (h : ∀ k, a k ≤ b k) (f : Fin 3 → ℝ → ℝ) : ∫ x, (cell a b).v x * ∏ k, f k (x k) = ∏ k, ∫ t in a k..b k, f k t := by
  rw [int_cell h, integral_cuboid_prod]; /-> ⊢ ∏ k, ∫ (t : ℝ) in Set.Ico (a k) (b k), f k t = ∏ k, ∫ (t : ℝ) in a k..b k, f k t -/ exact prod_congr rfl fun k _ => by rw [intervalIntegral.integral_of_le (h k), integral_Ico_eq_integral_Ioc]
variable {t : ℝ}
theorem d_bxE (ht : 0 < t) (x : ℝ) : HasDerivAt (bxE t) (exp (-t * x ^ 2)) x := by
  have c : Continuous fun s : ℝ => exp (-s ^ 2) := by fun_prop
  refine (((((c.integral_hasStrictDerivAt 0 (√t * x)).hasDerivAt.comp x ((hasDerivAt_id x).const_mul √t)).const_mul (2 / √π)).const_mul (√π / 2)).div_const √t).congr_deriv ?_
  rw [mul_pow, sq_sqrt ht.le, neg_mul]; field_simp
theorem d_bxH (ht : 0 < t) (x : ℝ) : HasDerivAt (bxH t) (bxE t x) x :=
  (((hasDerivAt_id x).mul (d_bxE ht x)).add (((hasDerivAt_pow 2 x).const_mul (-t)).exp.div_const (2 * t))).congr_deriv (by simp; field_simp; ring)
theorem int_D (ht : 0 < t) (n : ℕ) (P a b : ℝ) : ∫ y in a..b, D n t (P - y) = bxA n t (P - a) - bxA n t (P - b) := by
  rw [intervalIntegral.integral_comp_sub_left (fun y => D n t y)]
  --> ⊢ ∫ (x : ℝ) in P - b..P - a, D n t x = bxA n t (P - a) - bxA n t (P - b)
  refine intervalIntegral.integral_eq_sub_of_hasDerivAt (fun x _ => ?_) ((continuous_iff_continuousAt.2 fun x => (hasDerivAt_D n t x).continuousAt).intervalIntegrable _ _)
  --> x : ℝ;  x✝ : x ∈ Set.uIcc (P - b) (P - a)  ⊢ HasDerivAt (bxA n t) (D n t x) x
  unfold bxA; rcases n with _ | n
  --> ⊢ HasDerivAt (fun x => if 0 = 0 then bxE t x else qm_gauss_derivative (0 - 1) t x * rexp (-t * x ^ 2)) (D 0 t x) x
  · simpa only [if_true, D_zero] using d_bxE ht x
  --> ⊢ HasDerivAt (fun x => if n + 1 = 0 then bxE t x else qm_gauss_derivative (n + 1 - 1) t x * rexp (-t * x ^ 2)) (D (n + 1) t x) x
  · exact hasDerivAt_D n t x
theorem ov_cell_hg {a b : Fin 3 → ℝ} (h : ∀ k, a k ≤ b k) (ht : 0 < t) (x y z i j k) : ov.f (cell a b) (hg t x y z i j k) =
    (bxA i t (x - a 0) - bxA i t (x - b 0)) * (bxA j t (y - a 1) - bxA j t (y - b 1)) * (bxA k t (z - a 2) - bxA k t (z - b 2)) := by
  simp only [ov, v_hg ht, hermiteGauss_eq_prod, PiLp.sub_apply]
  --> ⊢ ∫ (x_1 : Space), (cell a b).v x_1 * ∏ k_1, D (![i, j, k] k_1) t (![x, y, z] k_1 - x_1.ofLp k_1) = …
  rw [int_sep h fun d s => D (![i, j, k] d) t (!₂[x, y, z] d - s)]; simp only [int_D ht, Fin.prod_univ_three]; /-> ⊢ (bxA (![i, j, k] 0) t (![x, y, z] 0 - a 0) - bxA (![i, j, k] 0) t (![x, y, z] 0 - b 0)) * (bxA (![i, j, k] 1) t (![x, y, z] 1 - a 1) - bxA (![i, j, k] 1) t (![x, y, z] 1 - b 1)) * (bxA (![i, j, k] 2) t (![x, y, z] 2 - a 2) - bxA (![i, j, k] 2) t (![x, y, z] 2 - b 2)) = … -/ rfl
theorem ker_cell_hg {p : ℝ} (hp : 0 < p) (f : Fn) (l x y z i j k) : (ker1 l).f f (hg p x y z i j k) =
    √(π / (p + exp l)) ^ 3 * ov.f f (hg (p * exp l / (p + exp l)) x y z i j k) := by
  simp only [ker1, ov, v_hg hp, v_hg (show 0 < p * exp l / (p + exp l) by positivity), ← integral_const_mul]
  --> ⊢ ∫ (x_1 : Space) (y_1 : Space), f.v x_1 * hermiteGauss p ![i, j, k] (!₂[x, y, z] - y_1) * rexp (-rexp l * ‖x_1 - y_1‖ ^ 2) = ∫ (a : Space), √(π / (p + rexp l)) ^ 3 * (f.v a * hermiteGauss (p * rexp l / (p + rexp l)) ![i, j, k] (!₂[x, y, z] - a))
  congr 1; ext r; rw [mul_left_comm, ← hermiteGauss_gaussian hp (exp_pos l).le, ← integral_const_mul]; congr 1; ext s; rw [norm_sub_rev]; /-> r s : Space  ⊢ f.v r * hermiteGauss p ![i, j, k] (!₂[x, y, z] - s) * rexp (-rexp l * ‖s - r‖ ^ 2) = f.v r * (rexp (-rexp l * ‖s - r‖ ^ 2) * hermiteGauss p ![i, j, k] (!₂[x, y, z] - s)) -/ ring
theorem ker_cells {a b c d : Fin 3 → ℝ} (h : ∀ k, a k ≤ b k) (h' : ∀ k, c k ≤ d k) (l : ℝ) : (ker1 l).f (cell a b) (cell c d) =
    ∏ k, (bxH (exp l) (b k - c k) - bxH (exp l) (b k - d k) - bxH (exp l) (a k - c k) + bxH (exp l) (a k - d k)) := by
  have ht := exp_pos l
  --> ht : 0 < rexp l
  have e (x : Space) : ∫ y, (cell c d).v y * exp (-exp l * ‖x - y‖ ^ 2) = ∏ k, (bxE (exp l) (x k - c k) - bxE (exp l) (x k - d k)) := by
    simp only [exp_norm_sq, PiLp.sub_apply]; simp only [← D_zero]; rw [int_sep h' fun k s => D 0 (exp l) (x k - s)]; /-> ⊢ ∏ k, ∫ (t : ℝ) in c k..d k, D 0 (rexp l) (x.ofLp k - t) = ∏ x_1, (bxE (rexp l) (x.ofLp x_1 - c x_1) - bxE (rexp l) (x.ofLp x_1 - d x_1)) -/ simp only [int_D ht, bxA, if_true]
  simp only [ker1, mul_assoc, integral_const_mul, e]
  --> ⊢ ∫ (x : Space), (cell a b).v x * ∏ x_1, (bxE (rexp l) (x.ofLp x_1 - c x_1) - bxE (rexp l) (x.ofLp x_1 - d x_1)) = …
  rw [int_sep h fun k s => bxE (exp l) (s - c k) - bxE (exp l) (s - d k)]; refine prod_congr rfl fun k _ => ?_
  --> k : Fin 3;  x✝ : k ∈ univ
  --> ⊢ ∫ (t : ℝ) in a k..b k, bxE (rexp l) (t - c k) - bxE (rexp l) (t - d k) = … + bxH (rexp l) (a k - d k)
  have cE : Continuous (bxE (exp l)) := continuous_iff_continuousAt.2 fun x => (d_bxE ht x).continuousAt
  rw [intervalIntegral.integral_eq_sub_of_hasDerivAt (fun x _ => ((d_bxH ht _).comp_sub_const x (c k)).fun_sub ((d_bxH ht _).comp_sub_const x (d k))) (Continuous.intervalIntegrable (by fun_prop) _ _)]; /-> ⊢ … - (bxH (rexp l) (a k - c k) - bxH (rexp l) (a k - d k)) = bxH (rexp l) (b k - c k) - bxH (rexp l) (b k - d k) - bxH (rexp l) (a k - c k) + bxH (rexp l) (a k - d k) -/ ring
theorem ov_cells {a b c d : Fin 3 → ℝ} (h : ∀ k, a k ≤ b k) (h' : ∀ k, c k ≤ d k) : ov.f (cell a b) (cell c d) =
    ∏ k, (|b k - c k| / 2 - |b k - d k| / 2 - |a k - c k| / 2 + |a k - d k| / 2) := by
  simp only [ov]; rw [int_cell h, cell, v_fn (rapid_cell c d), integral_cuboid_prod fun k => ind (c k) (d k)]; refine prod_congr rfl fun k _ => ?_
  --> k : Fin 3;  x✝ : k ∈ univ
  --> ⊢ ∫ (t : ℝ) in Set.Ico (a k) (b k), ind (c k) (d k) t = … + |a k - d k| / 2
  have := h k; have := h' k
  --> this✝ : a k ≤ b k;  this : c k ≤ d k
  rw [integral_congr_ae (g := (Set.Ico (c k) (d k)).indicator 1) (ae_restrict_of_ae (by
    --> ⊢ ∀ᵐ (x : ℝ), ind (c k) (d k) x = (Set.Ico (c k) (d k)).indicator 1 x
    filter_upwards [volume.ae_ne (c k), volume.ae_ne (d k)] with x p q; simp only [ind, stp, Set.indicator_apply, Pi.one_apply]; /-> x : ℝ;  p : x ≠ c k;  q : x ≠ d k  ⊢ ((if 0 < x - c k then 1 / 2 else if x - c k < 0 then -(1 / 2) else 0) - if 0 < x - d k then 1 / 2 else if x - d k < 0 then -(1 / 2) else 0) = if x ∈ Set.Ico (c k) (d k) then 1 else 0 -/ grind)),
    integral_indicator_one measurableSet_Ico, measureReal_restrict_apply measurableSet_Ico, Set.Ico_inter_Ico, volume_real_Ico]; /-> ⊢ max (min (d k) (b k) - max (c k) (a k)) 0 = … -/ grind
theorem poinc {a b : Fin 3 → ℝ} (h : ∀ k, a k < b k) {W δ s : ℝ} (hδ : 0 < δ) (hW : ∀ k, 2 * W / δ ≤ (π / (b k - a k)) ^ 2) {U u : Space → ℝ} (hU : Weight U) (hu : Test u)
    (V : ℕ → ℕ → ℕ → ℝ) (p : ℕ → ℕ → ℝ) (hp : ∀ (k : Fin 3) (i : ℕ), p k i = a k + i * ((b k - a k) / 4)) {vol : ℝ} (hv : vol = (b 0 - a 0) * (b 1 - a 1) * (b 2 - a 2))
    (hV : ∀ i j k, ∀ x ∈ cuboid ![p 0 i, p 1 j, p 2 k] ![p 0 (i + 1), p 1 (j + 1), p 2 (k + 1)], U x ≤ V i j k) (lt : ∀ i ∈ range 4, ∀ j ∈ range 4, ∀ k ∈ range 4, V i j k < W)
    (hs : W / vol - 1 / ∑ i ∈ range 4, ∑ j ∈ range 4, ∑ k ∈ range 4, vol / 64 / (W - V i j k) ≤ s) :
    ∫ x, (cell a b).v x * (U x * u x ^ 2 - δ / 2 * gradSq u x) ≤ s * (∫ x, (cell a b).v x * u x) ^ 2 := by
  have l (k) := sub_pos.2 (h k)
  --> l : ∀ (k : Fin 3), 0 < b k - a k
  have v0 : 0 < vol := hv ▸ mul_pos (mul_pos (l 0) (l 1)) (l 2)
  have P := (expands_cosine_box h hu).le (E := 2 * W / δ) {0} fun m hm => by
    --> m : Fin 3 → ℕ;  hm : m ∉ {0}  ⊢ 2 * W / δ ≤ ∑ k, (↑(m k) * π / (b k - a k)) ^ 2
    obtain ⟨k, hk⟩ := Function.ne_iff.1 (notMem_singleton.1 hm)
    --> k : Fin 3;  hk : m k ≠ 0 k
    refine (hW k).trans (le_trans ?_ (single_le_sum (fun _ _ => sq_nonneg _) (mem_univ k)))
    --> ⊢ (π / (b k - a k)) ^ 2 ≤ (↑(m k) * π / (b k - a k)) ^ 2
    have := l k; gcongr; /-> this : 0 < b k - a k  ⊢ π ≤ ↑(m k) * π -/ exact le_mul_of_one_le_left pi_pos.le (by exact_mod_cast Nat.pos_of_ne_zero hk)
  --> P : (2 * W / δ * ∫ (x : Space) in cuboid a b, u x ^ 2) - ∑ m ∈ {0}, (2 * W / δ - ∑ k, (↑(m k) * π / (b k - a k)) ^ 2) * (∫ (x : Space) in cuboid a b, (∏ k, cosineMode (a k) (b k) (m k) (x.ofLp k)) * u x) ^ 2 ≤ ∫ (x : Space) in cuboid a b, gradSq u x
  simp only [sum_singleton, Pi.zero_apply, cosineMode, if_true, Nat.cast_zero, zero_mul, cos_zero, mul_one, integral_const_mul, Fin.prod_univ_three, mul_pow, div_pow, sq_sqrt (l _).le] at P
  --> P : … - (2 * W / δ - ∑ x, 0 ^ 2 * π ^ 2 / (b x - a x) ^ 2) * (1 ^ 2 / (b 0 - a 0) * (1 ^ 2 / (b 1 - a 1)) * (1 ^ 2 / (b 2 - a 2)) * (∫ (a : Space) in cuboid a b, u a) ^ 2) ≤ …
  simp only [← int_cell fun k => (h k).le] at P
  --> P : (2 * W / δ * ∫ (x : Space), (cell a b).v x * u x ^ 2) - … * (… * (∫ (x : Space), (cell a b).v x * u x) ^ 2) ≤ ∫ (x : Space), (cell a b).v x * gradSq u x
  obtain ⟨C, hC⟩ : ∃ C : ℕ → ℕ → ℕ → Fn, ∀ i j k, C i j k = cell ![p 0 i, p 1 j, p 2 k] ![p 0 (i + 1), p 1 (j + 1), p 2 (k + 1)] := ⟨_, fun _ _ _ => rfl⟩
  have p0 := hp 0; have p1 := hp 1; have p2 := hp 2; simp only [Fin.val_zero, Fin.val_one, Fin.val_two] at p0 p1 p2
  --> p0 : ∀ (i : ℕ), p 0 i = a 0 + ↑i * ((b 0 - a 0) / 4)
  --> p1 : ∀ (i : ℕ), p 1 i = a 1 + ↑i * ((b 1 - a 1) / 4)
  --> p2 : ∀ (i : ℕ), p 2 i = a 2 + ↑i * ((b 2 - a 2) / 4)
  have sp {F : Space → ℝ} (hF : Weight F) : ∫ x, (cell a b).v x * F x = ∑ i ∈ range 4, ∑ j ∈ range 4, ∑ k ∈ range 4, ∫ x, (C i j k).v x * F x := by
    have t (k : Fin 3) (x) : ind (a k) (b k) x = ∑ i ∈ range 4, ind (p k i) (p k (i + 1)) x := by
      simp only [ind]; rw [sum_range_sub' fun i => stp (x - p k i), hp, hp]; /-> ⊢ stp (x - a k) - stp (x - b k) = stp (x - (a k + ↑0 * ((b k - a k) / 4))) - stp (x - (a k + ↑4 * ((b k - a k) / 4))) -/ congr 3 <;> push_cast <;> ring
    have r (i j k) := (C i j k).rapid
    --> r : ∀ (i j k : ℕ), Rapid (C i j k).v
    simp (disch := fun_prop) only [← integral_finsetSum]; congr 1; ext x
    --> x : Space
    --> ⊢ (cell a b).v x * F x = ∑ i ∈ range 4, ∑ i_1 ∈ range 4, ∑ i_2 ∈ range 4, (C i i_1 i_2).v x * F x
    rw [v_cell, t, t, t]; simp only [hC, v_cell, Matrix.cons_val, Fin.val_zero, Fin.val_one, Fin.val_two]; /-> ⊢ (((∑ x_1 ∈ range 4, ind (p 0 x_1) (p 0 (x_1 + 1)) (x.ofLp 0)) * ∑ x_1 ∈ range 4, ind (p 1 x_1) (p 1 (x_1 + 1)) (x.ofLp 1)) * ∑ x_1 ∈ range 4, ind (p 2 x_1) (p 2 (x_1 + 1)) (x.ofLp 2)) * F x = ∑ x_1 ∈ range 4, ∑ x_2 ∈ range 4, ∑ x_3 ∈ range 4, ind (p 0 x_1) (p 0 (x_1 + 1)) (x.ofLp 0) * ind (p 1 x_2) (p 1 (x_2 + 1)) (x.ofLp 1) * ind (p 2 x_3) (p 2 (x_3 + 1)) (x.ofLp 2) * F x -/ tensor
  generalize hR : ∑ i ∈ range 4, ∑ j ∈ range 4, ∑ k ∈ range 4, vol / 64 / (W - V i j k) = R at hs
  --> R : ℝ;  hR : ∑ i ∈ range 4, ∑ j ∈ range 4, ∑ k ∈ range 4, vol / 64 / (W - V i j k) = R
  --> hs : W / vol - 1 / R ≤ s
  have R0 : 0 < R := hR ▸ sum_pos (fun i a => sum_pos (fun j b => sum_pos (fun k c => div_pos (by positivity) (sub_pos.2 (lt i a j b k c))) (by simp)) (by simp)) (by simp)
  obtain ⟨m, hm⟩ : ∃ m, ∫ x, (cell a b).v x * u x = m * R := ⟨_, (div_mul_cancel₀ _ R0.ne').symm⟩
  have r := (cell a b).rapid
  --> r : Rapid (cell a b).v
  have K : ∫ x, (cell a b).v x * ((U x - W) * u x ^ 2 + 2 * m * u x) ≤ R * m ^ 2 := by
    rw [sp (by fun_prop), ← hR]; simp only [sum_mul]
    --> ⊢ ∑ i ∈ range 4, ∑ j ∈ range 4, ∑ k ∈ range 4, ∫ (x : Space), (C i j k).v x * ((U x - W) * u x ^ 2 + 2 * m * u x) ≤ ∑ x ∈ range 4, ∑ x_1 ∈ range 4, ∑ i ∈ range 4, vol / 64 / (W - V x x_1 i) * m ^ 2
    refine sum_le_sum fun i hi => sum_le_sum fun j hj => sum_le_sum fun k hk => ?_
    --> i : ℕ;  hi : i ∈ range 4;  j : ℕ;  hj : j ∈ range 4;  k : ℕ;  hk : k ∈ range 4
    --> ⊢ ∫ (x : Space), (C i j k).v x * ((U x - W) * u x ^ 2 + 2 * m * u x) ≤ vol / 64 / (W - V i j k) * m ^ 2
    have o : ∀ d, ![p 0 i, p 1 j, p 2 k] d ≤ ![p 0 (i + 1), p 1 (j + 1), p 2 (k + 1)] d := fun d => by fin_cases d <;> simp [p0, p1, p2] <;> linarith [l 0, l 1, l 2]
    have w := sub_pos.2 (lt i hi j hj k hk)
    --> w : 0 < W - V i j k
    have one := int_sep o fun _ _ => 1
    --> one : ∫ (x : Space), (cell ![p 0 i, p 1 j, p 2 k] ![p 0 (i + 1), p 1 (j + 1), p 2 (k + 1)]).v x * ∏ k, 1 = ∏ k_1, ∫ (t : ℝ) in ![p 0 i, p 1 j, p 2 k] k_1..![p 0 (i + 1), p 1 (j + 1), p 2 (k + 1)] k_1, 1
    rw [hC]; rw [int_cell o] at one ⊢
    --> one : ∫ (x : Space) in cuboid ![p 0 i, p 1 j, p 2 k] …, ∏ k, 1 = …
    --> ⊢ ∫ (x : Space) in cuboid ![p 0 i, p 1 j, p 2 k] ![p 0 (i + 1), p 1 (j + 1), p 2 (k + 1)], (U x - W) * u x ^ 2 + 2 * m * u x ≤ vol / 64 / (W - V i j k) * m ^ 2
    replace one : ∫ _ in cuboid ![p 0 i, p 1 j, p 2 k] ![p 0 (i + 1), p 1 (j + 1), p 2 (k + 1)], (1 : ℝ) = vol / 64 := by
      rw [prod_const_one] at one; rw [one]; simp [Fin.prod_univ_three, p0, p1, p2, hv]; /-> one : ∫ (x : Space) in …, 1 = …  ⊢ ((↑i + 1) * ((b 0 - a 0) / 4) - ↑i * ((b 0 - a 0) / 4)) * ((↑j + 1) * ((b 1 - a 1) / 4) - ↑j * ((b 1 - a 1) / 4)) * ((↑k + 1) * ((b 2 - a 2) / 4) - ↑k * ((b 2 - a 2) / 4)) = (b 0 - a 0) * (b 1 - a 1) * (b 2 - a 2) / 64 -/ ring
    --> one : ∫ (x : Space) in cuboid ![p 0 i, p 1 j, p 2 k] ![p 0 (i + 1), p 1 (j + 1), p 2 (k + 1)], 1 = vol / 64
    have := (Integrable.of_integral_ne_zero (one.trans_ne (by positivity))).const_mul (m ^ 2 / (W - V i j k))
    --> this : Integrable (fun x => m ^ 2 / (W - V i j k) * 1) (volume.restrict (cuboid ![p 0 i, p 1 j, p 2 k] ![p 0 (i + 1), p 1 (j + 1), p 2 (k + 1)]))
    refine (setIntegral_mono_on (Integrable.integrableOn (by fun_prop)) this measurableSet_cuboid fun x hx => ?_).trans (by rw [integral_const_mul, one]; apply le_of_eq; /-> ⊢ m ^ 2 / (W - V i j k) * (vol / 64) = vol / 64 / (W - V i j k) * m ^ 2 -/ ring)
    --> x : Space;  hx : x ∈ cuboid ![p 0 i, p 1 j, p 2 k] ![p 0 (i + 1), p 1 (j + 1), p 2 (k + 1)]
    --> ⊢ (U x - W) * u x ^ 2 + 2 * m * u x ≤ m ^ 2 / (W - V i j k) * 1
    rw [mul_one, le_div_iff₀ w]; /-> ⊢ ((U x - W) * u x ^ 2 + 2 * m * u x) * (W - V i j k) ≤ m ^ 2 -/ nlinarith [sq_nonneg ((W - V i j k) * u x - m), mul_nonneg (mul_nonneg (sub_nonneg.2 (hV i j k x hx)) (sq_nonneg (u x))) w.le]
  have e : ∫ x, (cell a b).v x * (U x * u x ^ 2 - δ / 2 * gradSq u x) = (∫ x, (cell a b).v x * ((U x - W) * u x ^ 2 + 2 * m * u x)) - 2 * m * (∫ x, (cell a b).v x * u x)
      + W * (∫ x, (cell a b).v x * u x ^ 2) - δ / 2 * ∫ x, (cell a b).v x * gradSq u x := by
    simp (disch := fun_prop) only [← integral_const_mul, ← integral_add, ← integral_sub]; congr 1; ext; /-> x✝ : Space  ⊢ (cell a b).v x✝ * (U x✝ * u x✝ ^ 2 - δ / 2 * gradSq u x✝) = (cell a b).v x✝ * ((U x✝ - W) * u x✝ ^ 2 + 2 * m * u x✝) - 2 * m * ((cell a b).v x✝ * u x✝) + W * ((cell a b).v x✝ * u x✝ ^ 2) - δ / 2 * ((cell a b).v x✝ * gradSq u x✝) -/ ring
  rw [e, hm]; rw [hm, show 1 ^ 2 / (b 0 - a 0) * (1 ^ 2 / (b 1 - a 1)) * (1 ^ 2 / (b 2 - a 2)) = 1 / vol by simp [hv]; ring] at P
  --> P : … - … * (1 / vol * (m * R) ^ 2) ≤ …
  --> ⊢ ((∫ (x : Space), (cell a b).v x * ((U x - W) * u x ^ 2 + 2 * m * u x)) - 2 * m * (m * R) + W * ∫ (x : Space), (cell a b).v x * u x ^ 2) - δ / 2 * ∫ (x : Space), (cell a b).v x * gradSq u x ≤ s * (m * R) ^ 2
  have Q := mul_le_mul_of_nonneg_left P (show 0 ≤ δ / 2 by positivity)
  --> Q : δ / 2 * ((2 * W / δ * ∫ (x : Space), (cell a b).v x * u x ^ 2) - (2 * W / δ - ∑ x, 0 ^ 2 * π ^ 2 / (b x - a x) ^ 2) * (1 / vol * (m * R) ^ 2)) ≤ δ / 2 * ∫ (x : Space), (cell a b).v x * gradSq u x
  have S := mul_le_mul_of_nonneg_right hs (sq_nonneg (m * R))
  --> S : (W / vol - 1 / R) * (m * R) ^ 2 ≤ s * (m * R) ^ 2
  have e1 : δ / 2 * (2 * W / δ) = W := by field_simp
  have e2 : 1 / R * (m * R) ^ 2 = R * m ^ 2 := by field_simp
  simp only [zero_pow two_ne_zero, zero_mul, zero_div, sum_const_zero, sub_zero, mul_sub, ← mul_assoc, e1] at Q
  --> Q : (W * …) - W * (1 / vol) * (m * R) ^ 2 ≤ …
  rw [sub_mul, e2, div_eq_mul_one_div W] at S; /-> S : W * (1 / vol) * (m * R) ^ 2 - R * m ^ 2 ≤ s * (m * R) ^ 2 -/ linarith
theorem tree_sum {M : Type} [AddCommGroup M] {nb n : ℕ} (C : ℕ → M) (b0 b1 : ℕ → ℕ) (lf : ∀ c < nb, b0 c = c ∧ b1 c = c + 1)
    (tr : ∀ c < n, c < nb ∨ ∃ l < c, ∃ r < c, b0 l = b0 c ∧ b1 l = b0 r ∧ b1 r = b1 c ∧ C c = C l + C r) :
    ∀ c < n, C c = ∑ i ∈ range (b1 c), C i - ∑ i ∈ range (b0 c), C i := by
  intro c; induction c using Nat.strong_induction_on with | _ c ih =>
  --> c : ℕ;  ih : ∀ m < c, m < n → C m = ∑ i ∈ range (b1 m), C i - ∑ i ∈ range (b0 m), C i
  --> ⊢ c < n → C c = ∑ i ∈ range (b1 c), C i - ∑ i ∈ range (b0 c), C i
  intro h; rcases tr c h with k | ⟨l, a, r, b, p, q, s, e⟩
  --> h : c < n;  k : c < nb
  · rw [(lf c k).1, (lf c k).2, sum_range_succ]; /-> ⊢ C c = ∑ x ∈ range c, C x + C c - ∑ i ∈ range c, C i -/ abel
  --> h : c < n;  l : ℕ;  a : l < c;  r : ℕ;  b : r < c;  p : b0 l = b0 c;  q : b1 l = b0 r
  --> s : b1 r = b1 c;  e : C c = C l + C r
  · rw [e, ih l a (by omega), ih r b (by omega), p, q, s]; /-> ⊢ ∑ i ∈ range (b0 r), C i - ∑ i ∈ range (b0 c), C i + (∑ i ∈ range (b1 c), C i - ∑ i ∈ range (b0 r), C i) = … -/ abel
theorem gradSq_rf (u : Space → ℝ) (x) : gradSq (fun y => u (rf y)) x = gradSq u (rf x) := …  -- left out, as it's proved elsewhere
end TN
end
end

-- Module Core
def Core.Facts : Prop :=
  (∀ «g» : ℕ, «g» < Numerics.«ng» → ((0 : ℕ) < Numerics.«nS»)) ∧
  True
section
set_option maxHeartbeats 250000
noncomputable section
namespace TN
open Finset QM Real
class OkCore (g : ℕ) : Prop where
  fCore : Core.Facts
  lt : g < Numerics.ng
theorem a_core (g : ℕ) [k0 : OkCore g] : ((0 : ℕ) < Numerics.«nS») := k0.fCore.1 g OkCore.lt
end TN
end
end

-- Module Low
def Low.Facts : Prop :=
  (∀ «g» : ℕ, «g» < Numerics.«ng» → ((Numerics.«nc» ≤ Numerics.«no») ∧ ((Numerics.«no» ≤ Numerics.«na») ∧ ((Numerics.«na» ≤ Numerics.«m0») ∧ (Numerics.«m0» ≤ Numerics.«m1»))))) ∧
  (∀ «g» : ℕ, «g» < Numerics.«ng» → ((∀ «e» : ℕ, «e» < Numerics.«m1» → ((Numerics.«spl» «g» … (the rest restates the numerics in Lean)
section
set_option maxHeartbeats 250000
noncomputable section
namespace TN
open Finset QM Real
class OkLow (g : ℕ) : Prop extends OkCore g where
  fLow : Low.Facts

-- Left out here: 51 repetitive declarations (a_sizes, a_planar, a_mirror, …, a_kc).
theorem a_ke (g : ℕ) [k0 : OkLow g] : ((Numerics.«ke» «g» (3 : ℕ)) = (0 : ℝ)) := k0.fLow.2.2.2.2.2.2.2.2.2.2.2.2.2.2.2.2.2.2.2.2.2.2.2.2.2.2.2.2.2.2.2.2.2.2.2.2.2.2.2.2.2.2.2.2.2.2.2.2.2.2.2.1 g OkCore.lt

-- Left out here: 17 repetitive declarations (a_radH, a_radC, a_radG, …, a_lower).
section
open Numerics
def Gr (k : ℕ) (x : ℝ) : Prop := ¬k % 2 = 0 → x = 0
variable {a b : ℕ} {x y x' y' : ℝ}
theorem Gr.zero (x) : Gr 0 x := by simp [Gr]
theorem Gr.nil : Gr a 0 := fun _ => rfl
theorem Gr.cast (h : Gr a x) (e : a % 2 = b % 2) : Gr b x := fun k => h (e ▸ k)
theorem Gr.mul (h : Gr a x) (k : Gr b y) : Gr (a + b) (x * y) := fun e => by
  --> ⊢ x * y = 0
  by_cases c : a % 2 = 0
  --> c : a % 2 = 0
  · rw [k (by omega), mul_zero]
  --> c : ¬a % 2 = 0
  · rw [h c, zero_mul]
theorem Gr.add (h : Gr a x) (k : Gr a y) : Gr a (x + y) := fun e => by simp [h e, k e]
theorem Gr.sub (h : Gr a x) (k : Gr a y) : Gr a (x - y) := fun e => by simp [h e, k e]
theorem Gr.div (h : Gr a x) (y) : Gr a (x / y) := fun e => by simp [h e]
theorem Gr.mr (h : Gr a x) (y) : Gr a (x * y) := fun e => by simp [h e]
theorem Gr.ml (y) (h : Gr a x) : Gr a (y * x) := fun e => by simp [h e]
theorem Gr.ite (c : Prop) [Decidable c] (h : Gr a x) : Gr a (if c then x else 0) := fun e => by simp [h e]
theorem Gr.dl {c : Prop} [Decidable c] (h : Gr a x) (k : c → a % 2 = b % 2) : Gr b (if c then x else 0) := by
  split; /-> h✝ : c  ⊢ Gr b x -/ exacts [h.cast (k ‹_›), .nil]
theorem Gr.sum (n : ℕ) {f : ℕ → ℝ} (h : ∀ i, Gr a (f i)) : Gr a (∑ i ∈ range n, f i) := fun e => sum_eq_zero fun i _ => h i e
theorem e_add (h : x = x') (k : y = y') : x + y = x' + y' := by rw [h, k]
theorem e_sub (h : x = x') (k : y = y') : x - y = x' - y' := by rw [h, k]
theorem e_mul (h : x = x') (k : y = y') : x * y = x' * y' := by rw [h, k]
theorem e_div (h : x = x') (k : y = y') : x / y = x' / y' := by rw [h, k]
theorem e_ite (c : Prop) [Decidable c] (h : x = x') : (if c then x else 0) = if c then x' else 0 := by rw [h]
theorem e_sum (n : ℕ) {f f' : ℕ → ℝ} (h : ∀ i, f i = f' i) : ∑ i ∈ range n, f i = ∑ i ∈ range n, f' i := sc _ _ _ h
theorem e_top (h : Gr a x') (e : x = x') : (if a % 2 = 0 then x else 0) = x' := by split; /-> h✝ : a % 2 = 0  ⊢ x = x' -/ exacts [e, (h ‹_›).symm]
def Lst (n : ℕ) (P c : ℕ → ℕ) (l : ℕ → ℕ → ℕ) : Prop := ∀ p < 2, ∀ f : ℕ → ℝ, (∀ k, P k % 2 ≠ p → f k = 0) → ∑ k ∈ range (c p), f (l p k) = ∑ k ∈ range n, f k
theorem lst_of {n : ℕ} {P c r : ℕ → ℕ} {l : ℕ → ℕ → ℕ} (h : (∀ p < 2, ∀ k < c p, l p k < n ∧ P (l p k) % 2 = p ∧ r (l p k) = k) ∧ ∀ j < n, r j < c (P j % 2) ∧ l (P j % 2) (r j) = j) : Lst n P c l := fun p hp f z => by
  --> ⊢ ∑ k ∈ range (c p), f (l p k) = ∑ k ∈ range n, f k
  rw [← sum_filter_of_ne (s := range n) (p := fun k => P k % 2 = p) fun k _ e => by_contra fun c => e (z k c)]
  --> ⊢ ∑ k ∈ range (c p), f (l p k) = ∑ x ∈ range n with P x % 2 = p, f x
  refine sum_nbij' (l p) r ?_ ?_ ?_ ?_ fun _ _ => rfl <;> simp only [mem_filter, mem_range]
  --> ⊢ ∀ a < c p, l p a < n ∧ P (l p a) % 2 = p
  · exact fun k a => ⟨(h.1 p hp k a).1, (h.1 p hp k a).2.1⟩
  --> ⊢ ∀ (a : ℕ), a < n ∧ P a % 2 = p → r a < c p
  · exact fun j a => a.2 ▸ (h.2 j a.1).1
  --> ⊢ ∀ a < c p, r (l p a) = a
  · exact fun k a => (h.1 p hp k a).2.2
  --> ⊢ ∀ (a : ℕ), a < n ∧ P a % 2 = p → l p (r a) = a
  · exact fun j a => a.2 ▸ (h.2 j a.1).2
theorem e_lst {n P c l} (L : Lst n P c l) (a : ℕ) {f' : ℕ → ℝ} (z : ∀ k, Gr (a + P k) (f' k)) {f : ℕ → ℝ} (h : ∀ i, f i = f' i) :
    ∑ k ∈ range (c (a % 2)), f (l (a % 2) k) = ∑ k ∈ range n, f' k := by
  rw [funext h]; /-> ⊢ ∑ k ∈ range (c (a % 2)), f' (l (a % 2) k) = ∑ k ∈ range n, f' k -/ exact L _ (by omega) _ fun k e => z k (by omega)
theorem ival_self (o : ℕ) : ival o o = 0 := by
  rcases o.eq_zero_or_pos with rfl | h
  --> ⊢ ival 0 0 = 0
  · simp [ival]
  --> h : o > 0
  · rw [ival, Nat.mod_eq_of_lt (by omega), sub_self]
theorem e_int (n o p : ℕ) (f f' : ℕ → ℕ) (ho : 0 < o) (hp : 0 < p) : isub (∑ k ∈ range n, ipr (f k) (f' k) o p) (n * (o * p)) = ∑ k ∈ range n, ival (f k) o * ival (f' k) p := by
  have s (a b : ℕ) : isub a b = a - b := by unfold isub; split <;> rw [Nat.cast_sub (by omega)]; /-> h✝ : ¬b ≤ a  ⊢ -(↑b - ↑a) = ↑a - ↑b -/ ring
  have e (a b : ℕ) : (ipr a b o p : ℝ) = ival a o * ival b p + o * p := by
    have u := Nat.mod_lt a (show 0 < 2 * o by omega); have v := Nat.mod_lt b (show 0 < 2 * p by omega)
    --> u : a % (2 * o) < 2 * o;  v : b % (2 * p) < 2 * p
    unfold ipr ival; generalize a % (2 * o) = a at *; generalize b % (2 * p) = b at *
    --> u : a < 2 * o;  v : b < 2 * p
    --> ⊢ ↑(a * b + 2 * o * p - (p * a + o * b)) = (↑a - ↑o) * (↑b - ↑p) + ↑o * ↑p
    rw [Nat.cast_sub (by zify at *; nlinarith [mul_pos (sub_pos.2 u) (sub_pos.2 v), show (0 : ℤ) ≤ a * b by positivity])]; push_cast; /-> ⊢ ↑a * ↑b + 2 * ↑o * ↑p - (↑p * ↑a + ↑o * ↑b) = (↑a - ↑o) * (↑b - ↑p) + ↑o * ↑p -/ ring
  simp [s, e, sum_add_distrib]
theorem ipr_140737488355328_256_eq (a b : ℕ) : ipr_140737488355328_256 a b = ipr a b 140737488355328 256 := by unfold ipr_140737488355328_256 ipr; /-> ⊢ a % (2 * 140737488355328) * (b % (2 * 256)) + 2 * 140737488355328 * 256 - (256 * (a % (2 * 140737488355328)) + 140737488355328 * (b % (2 * 256))) = a % (2 * 140737488355328) * (b % (2 * 256)) + 2 * 140737488355328 * 256 - (256 * (a % (2 * 140737488355328)) + 140737488355328 * (b % (2 * 256))) -/ rfl
theorem ipr_140737488355328_512_eq (a b : ℕ) : ipr_140737488355328_512 a b = ipr a b 140737488355328 512 := by unfold ipr_140737488355328_512 ipr; rfl
theorem ipr_33554432_33554432_eq (a b : ℕ) : ipr_33554432_33554432 a b = ipr a b 33554432 33554432 := by unfold ipr_33554432_33554432 ipr; rfl
theorem ipr_16384_16384_eq (a b : ℕ) : ipr_16384_16384 a b = ipr a b 16384 16384 := by unfold ipr_16384_16384 ipr; rfl
theorem ipr_268435456_268435456_eq (a b : ℕ) : ipr_268435456_268435456 a b = ipr a b 268435456 268435456 := by unfold ipr_268435456_268435456 ipr; rfl
theorem tr_succ (a) : tr (a + 1) = tr a + (a + 1) := by unfold tr; rw [show (a + 1) * (a + 1 + 1) = a * (a + 1) + 2 * (a + 1) by ring]; omega
theorem tr_mono : Monotone tr := monotone_nat_of_le_succ fun a => by rw [tr_succ]; omega
theorem pp_spec (i) : tr (pp i) ≤ i ∧ i < tr (pp i + 1) := by
  induction i with
  | zero => rw [pp]; simp [tr]
  | succ i h => rw [pp, if_neg (by omega), Nat.add_sub_cancel]; split <;> simp only [tr_succ] at * <;> omega
theorem pp_tri (a b) : pp (tri a b) = max a b := by
  have h := pp_spec (tri a b)
  have e : tri a b = tr (max a b) + min a b := rfl
  have := @tr_mono (pp (tri a b) + 1) (max a b); have := @tr_mono (max a b + 1) (pp (tri a b)); have := tr_succ (max a b); omega
theorem pq_tri (a b) : pq (tri a b) = min a b := by rw [pq, pp_tri, tri]; omega
theorem tri_comm (a b) : tri a b = tri b a := by rw [tri, tri, max_comm, min_comm]
theorem pq_le (i) : pq i ≤ pp i := by have := pp_spec i; rw [tr_succ] at this; rw [pq]; omega
theorem tri_pp (i) : tri (pp i) (pq i) = i := by have := pp_spec i; rw [tri, max_eq_left (pq_le i), min_eq_right (pq_le i), pq]; omega
theorem tri_lt {n} (h : a < n) (k : b < n) : tri a b < tr n := by
  have := @tr_mono (max a b + 1) n (by omega); rw [tr_succ] at this; rw [tri]; omega
theorem pp_lt {n} (h : a < tr n) : pp a < n ∧ pq a < n := by
  have := pp_spec a; have := pq_le a; have := @tr_mono n (pp a); omega
theorem sum_tri (n) (f : ℕ → ℕ → ℝ) : ∑ p ∈ range n, ∑ q ∈ range n, f p q = ∑ i ∈ range (tr n), (if pp i = pq i then 1 / 2 else 1) * (f (pp i) (pq i) + f (pq i) (pp i)) := …  -- left out, as it's proved elsewhere
theorem memoF (F : ℕ → ℕ → ℕ → ℝ) (L lo r0 rs : ℕ → ℕ) (s r n : ℕ) :
    let T (w c : ℕ) := if lo (rs w) + c ≤ rs w then F (rs w) (lo (rs w) + c) (w - r0 (rs w)) else if w - r0 (rs w) = 0 then 0 else F (lo (rs w) + c - 1) (rs w) (L (lo (rs w) + c - 1) + (w - r0 (rs w)))
    (if n - L s = 0 ∧ r ≤ s ∧ lo s ≤ r ∧ rs (r0 s + n) = s then T (r0 s + n) (r - lo s) else
      if n - L s ≠ 0 ∧ r ≤ s ∧ lo r ≤ s ∧ rs (r0 r + (n - L s)) = r then T (r0 r + (n - L s)) (s + 1 - lo r) else F s r n) = F s r n := by
  intro T; split_ifs with h k
  --> T : ℕ → ℕ → ℝ;  h : n - L s = 0 ∧ r ≤ s ∧ lo s ≤ r ∧ rs (r0 s + n) = s
  --> ⊢ T (r0 s + n) (r - lo s) = F s r n
  · simp only [T, h.2.2.2]; rw [if_pos (by omega)]; /-> ⊢ F s (lo s + (r - lo s)) (r0 s + n - r0 s) = F s r n -/ congr 1 <;> omega
  --> T : ℕ → ℕ → ℝ;  h : ¬(n - L s = 0 ∧ r ≤ s ∧ lo s ≤ r ∧ rs (r0 s + n) = s)
  --> k : n - L s ≠ 0 ∧ r ≤ s ∧ lo r ≤ s ∧ rs (r0 r + (n - L s)) = r
  --> ⊢ T (r0 r + (n - L s)) (s + 1 - lo r) = F s r n
  · simp only [T, k.2.2.2]; rw [if_neg (by omega), if_neg (by omega), show lo r + (s + 1 - lo r) - 1 = s by omega]; congr 1; /-> ⊢ L s + (r0 r + (n - L s) - r0 r) = n -/ omega
  --> T : ℕ → ℕ → ℝ;  h : ¬(n - L s = 0 ∧ r ≤ s ∧ lo s ≤ r ∧ rs (r0 s + n) = s)
  --> k : ¬(n - L s ≠ 0 ∧ r ≤ s ∧ lo r ≤ s ∧ rs (r0 r + (n - L s)) = r)  ⊢ F s r n = F s r n
  · rfl
theorem planar (F : ℕ → ℝ) (t u v x y) (z z' : ℝ) : (if (if z = 0 then 1 else 0 : ℕ) = 1 ∧ (if z' = 0 then 1 else 0 : ℕ) = 1 then
    (if v = 0 then r1 u y 0 fun n => r1 t x n F else if v % 2 = 0 then hcf v (v / 2) * r1 u y (0 + (v - v / 2)) fun n => r1 t x n F else 0) else rad F t u v x y (z - z')) = rad F t u v x y (z - z') := by
  by_cases h : z = 0 ∧ z' = 0
  --> h : z = 0 ∧ z' = 0
  · simp only [h.1, h.2, if_true, and_self, sub_self, rad, r1_zero]
  --> h : ¬(z = 0 ∧ z' = 0)
  · rw [if_neg (by simpa using h)]
theorem sign_ite (n : ℕ) (x : ℝ) : (if n % 2 = 0 then x else -x) = (-1) ^ n * x := by
  rw [neg_one_pow_eq_pow_mod_two]; rcases n.mod_two_eq_zero_or_one with h | h <;> simp [h]
variable (g : ℕ)
theorem spos (s r) : 0 < sa g s + sb g r := by unfold sb sa; /-> ⊢ 0 < rexp (sl g s) + if r = 0 then 0 else rexp (sl g r) -/ split <;> positivity
def HD (s r t u v : ℕ) : Fn := hg (sa g s + sb g r) (px g s r 0) (px g s r 1) (px g s r 2) t u v
def itm (f k c : ℕ) : Fn := ∑ e ∈ range (iln g f k), ico g f k e • HD g (fsh g f) (fsh g k) (ih g f k c e 0) (ih g f k c e 1) (ih g f k c e 2)
def pv (a : ℝ) (f : ℕ) (x : Space) : ℝ := fnr g f * gto a !₂[sx g (fsh g f) 0, sx g (fsh g f) 1, sx g (fsh g f) 2] ![fl g f 0, fl g f 1, fl g f 2] x
theorem v_itm (f k x) : (itm g f k 0).v x = pv g (sa g (fsh g f)) f x * pv g (sb g (fsh g k)) k x := by
  rw [pv, pv, mul_mul_mul_comm, gto_exp (spos ..) (s := ist g f k) (hs := by unfold ist spl; split_ifs <;> simp_all), itm, v_sum, mul_sum]
  refine sum_congr rfl fun e _ => ?_
  --> e : ℕ
  --> x✝ : e ∈ range ((fl g f 0 + fl g k 0 + 1) * (fl g f 1 + fl g k 1 + 1) * ((fl g f 2 + fl g k 2) / ist g f k + 1))
  --> ⊢ (long)
  simp [ico, ic1, ih, ih0, inz, HD, px, mul_assoc]
def pf (f : ℕ) : Fn := itm g f 0 0
theorem v_pf (f x) : (pf g f).v x = pv g (sa g (fsh g f)) f x := by
  rw [pf, v_itm]; /-> ⊢ pv g (sa g (fsh g f)) f x * pv g (sb g (fsh g 0)) 0 x = pv g (sa g (fsh g f)) f x -/ simp [pv.eq_1 _ _ 0, fnr, fsh, sb, fl, gto, Fin.prod_univ_three]
theorem pf_mul (f k) : (pf g f).mul (pf g (k + 1)) = itm g f (k + 1) 0 := by
  ext x; rw [v_mul, v_pf, v_pf, v_itm]; /-> x : Space  ⊢ pv g (sa g (fsh g f)) f x * pv g (sa g (fsh g (k + 1))) (k + 1) x = pv g (sa g (fsh g f)) f x * pv g (sb g (fsh g (k + 1))) (k + 1) x -/ simp [sb, fsh]
theorem par_pf {f} (h : spl g (fsh g f) = 1) : Par (pf g f) (fl g f 2) := fun x => by
  --> ⊢ (pf g f).v (rf x) = ((-1) ^ fl g f 2 • pf g f).v x
  have : sx g (fsh g f) 2 = 0 := by simpa [spl] using h
  simp [v_pf, pv, gto, Fin.prod_univ_three, this, EuclideanSpace.real_norm_sq_eq, Fin.sum_univ_three, neg_pow (x 2)]; ring
def Snd (κ : ℝ) (b d : Fn) : Prop := Trial b.v ∧ ∀ u : Fn, Trial u.v → ov.f d u = form₁ (fun _ => κ) b.v u.v
theorem Snd.sum {κ n} {b d : ℕ → Fn} (c : ℕ → ℝ) (h : ∀ i, Snd κ (b i) (d i)) : Snd κ (∑ i ∈ range n, c i • b i) (∑ i ∈ range n, c i • d i) := by
  have e : (∑ i ∈ range n, c i • b i).v = fun x => ∑ i ∈ range n, c i * (b i).v x := by ext; /-> x✝ : Space  ⊢ (∑ i ∈ range n, c i • b i).v x✝ = ∑ i ∈ range n, c i * (b i).v x✝ -/ simp
  have t (i) := (h i).1
  --> t : ∀ (i : ℕ), Trial (b i).v
  rw [Snd, e]; refine ⟨by fun_prop, fun u hu => ?_⟩
  --> u : Fn;  hu : Trial u.v
  --> ⊢ ov.f (∑ i ∈ range n, c i • d i) u = form₁ (fun x => κ) (fun x => ∑ i ∈ range n, c i * (b i).v x) u.v
  rw [form₁_sum (by fun_prop) _ _ (fun i _ => t i) hu]; lin; /-> ⊢ ∑ x ∈ range n, c x * ov.f (d x) u = ∑ i ∈ range n, c i * form₁ (fun x => κ) (b i).v u.v -/ simp only [(h _).2 u hu]
theorem snd_hg {p : ℝ} (hp : 0 < p) (κ x y z t u v) : Snd κ (hg p x y z t u v) (κ • hg p x y z t u v - (1 / 2 : ℝ) • (hg p x y z (t + 2) u v + hg p x y z t (u + 2) v + hg p x y z t u (v + 2))) := by
  obtain ⟨H, hH⟩ : ∃ H : (Fin 3 → ℕ) → Space → ℝ, ∀ l, H l = fun r => hermiteGauss p l (!₂[x, y, z] - r) := ⟨_, fun _ => rfl⟩
  have T (l) : Trial (H l) := by rw [hH]; /-> ⊢ Trial fun r => hermiteGauss p l (!₂[x, y, z] - r) -/ fun_prop (disch := positivity)
  have V (t u v) : (hg p x y z t u v).v = H ![t, u, v] := by ext; /-> x✝ : Space  ⊢ (hg p x y z t u v).v x✝ = H ![t, u, v] x✝ -/ rw [v_hg hp, hH]
  have P (k l r) : pd (unit k) (H l) r = -H (l + Pi.single k 1) r := by
    rw [hH, hH]; dsimp only; rw [← pd_hermiteGauss, pd, pd]
    --> ⊢ (fderiv ℝ (fun r => hermiteGauss p l (!₂[x, y, z] - r)) r) (unit k) = -(fderiv ℝ (hermiteGauss p l) (!₂[x, y, z] - r)) (unit k)
    have d : Differentiable ℝ (hermiteGauss p l) := (contDiff_hermiteGauss (n := 1)).differentiable (by simp)
    rw [HasFDerivAt.fderiv (f := fun r => hermiteGauss p l (!₂[x, y, z] - r)) ((d _).hasFDerivAt.comp r ((hasFDerivAt_id r).const_sub _))]; /-> ⊢ (fderiv ℝ (hermiteGauss p l) (!₂[x, y, z] - r) ∘SL (-ContinuousLinearMap.id ℝ Space)) (unit k) = … -/ simp
  refine ⟨V .. ▸ T _, fun w hw => ?_⟩
  --> w : Fn;  hw : Trial w.v  ⊢ ov.f … w = form₁ (fun x => κ) (hg p x y z t u v).v w.v
  rw [V, form₁_eq (by fun_prop) (T _) hw]; lin
  --> ⊢ κ * ov.f (hg p x y z t u v) w - 1 / 2 * (ov.f (hg p x y z (t + 2) u v) w + ov.f (hg p x y z t (u + 2) v) w + ov.f (hg p x y z t u (v + 2)) w) = ∑ k, (∫ (x : Space), pd (unit k) (H ![t, u, v]) x * pd (unit k) w.v x) / 2 + ∫ (x : Space), κ * (H ![t, u, v] x * w.v x)
  simp only [P, neg_mul, integral_neg, by_parts (T _).tempered hw, neg_neg, ov, V, Fin.sum_univ_three, integral_const_mul]
  rw [show ![t, u, v] + Pi.single 0 1 + Pi.single 0 1 = ![t + 2, u, v] by ext k; fin_cases k <;> rfl, show ![t, u, v] + Pi.single 1 1 + Pi.single 1 1 = ![t, u + 2, v] by ext k; /-> k : Fin (Nat.succ 0).succ.succ  ⊢ (![t, u, v] + Pi.single 1 1 + Pi.single 1 1) k = ![t, u + 2, v] k -/ fin_cases k <;> rfl,
    show ![t, u, v] + Pi.single 2 1 + Pi.single 2 1 = ![t, u, v + 2] by ext k; fin_cases k <;> rfl]; /-> ⊢ (κ * ∫ (x : Space), H ![t, u, v] x * w.v x) - 1 / 2 * (((∫ (x : Space), H ![t + 2, u, v] x * w.v x) + ∫ (x : Space), H ![t, u + 2, v] x * w.v x) + ∫ (x : Space), H ![t, u, v + 2] x * w.v x) = (-∫ (a : Space), H ![t + 2, u, v] a * w.v a) / 2 + (-∫ (a : Space), H ![t, u + 2, v] a * w.v a) / 2 + (-∫ (a : Space), H ![t, u, v + 2] a * w.v a) / 2 + κ * ∫ (x : Space), H ![t, u, v] x * w.v x -/ ring
def Tf (κ : ℝ) (f : ℕ) : Fn := κ • itm g f 0 0 - (1 / 2 : ℝ) • ∑ d ∈ range 3, itm g f 0 (d + 1)
theorem snd_pf (κ f) : Snd κ (pf g f) (Tf g κ f) := by
  convert Snd.sum (n := iln g f 0) (ico g f 0) fun e => snd_hg (spos g (fsh g f) (fsh g 0)) κ (px g (fsh g f) (fsh g 0) 0) (px g (fsh g f) (fsh g 0) 1) (px g (fsh g f) (fsh g 0) 2) (ih g f 0 0 e 0) (ih g f 0 0 e 1) (ih g f 0 0 e 2) using 1
  --> ⊢ pf g f = ∑ i ∈ range (iln g f 0), ico g f 0 i • hg (sa g (fsh g f) + sb g (fsh g 0)) (px g (fsh g f) (fsh g 0) 0) (px g (fsh g f) (fsh g 0) 1) (px g (fsh g f) (fsh g 0) 2) (ih g f 0 0 i 0) (ih g f 0 0 i 1) (ih g f 0 0 i 2)
  all_goals first | rfl | skip
  simp only [Tf, itm, sum_range_succ, range_zero, sum_empty, zero_add, smul_sum, ← sum_add_distrib, ← sum_sub_distrib]
  refine sum_congr rfl fun e _ => ?_
  --> e : ℕ;  x✝ : e ∈ range (iln g f 0)  ⊢ (long)
  simp [ih, HD]; module
end
end TN
end
end

-- Module Sys
section
noncomputable section
namespace TN
open Finset QM
open scoped RealInnerProductSpace
structure Sys (E V : Type) [AddCommGroup E] [Module ℝ E] [SeminormedAddCommGroup V] [InnerProductSpace ℝ V] where
  ip : BF E
  (a c : Fin 2 → E →ₗ[ℝ] V →ₗ[ℝ] V)
  Ψ : V
  S : St E
  N : Fin 2 → V →ₗ[ℝ] V
  one : ⟪Ψ, Ψ⟫ = 1
  adj : ∀ s f u w, ⟪c s f u, w⟫ = ⟪u, a s f w⟫
  aa : ∀ s f t g u, a s f (a t g u) = -a t g (a s f u)
  ac : ∀ s f t g u, a s f (c t g u) = (if s = t then ip.f f g else 0) • u - c t g (a s f u)
  γ : ∀ f g, S.γ.f f g = ∑ s, ⟪a s f Ψ, a s g Ψ⟫
  D : ∀ f g f' g', S.D f g f' g' = ∑ s, ∑ t, ⟪a t g (a s f Ψ), a t g' (a s f' Ψ)⟫
  N0 : N 0 Ψ = (10 : ℝ) • Ψ
  N1 : N 1 Ψ = (9 : ℝ) • Ψ
  Na : ∀ t s f u, N t (a s f u) = a s f (N t u) - (if s = t then 1 else 0 : ℝ) • a s f u
  Nc : ∀ t s f u, N t (c s f u) = c s f (N t u) + (if s = t then 1 else 0 : ℝ) • c s f u
  le : ∀ (n : ℕ) (φ : ℕ → E), (∀ p < n, ∀ q < n, ip.f (φ p) (φ q) = dl p q) → ∀ s u,
    ∑ p ∈ range n, ⟪a s (φ p) u, a s (φ p) u⟫ ≤ ⟪u, N s u⟫
namespace Sys
variable {E V : Type} [AddCommGroup E] [Module ℝ E] [SeminormedAddCommGroup V] [InnerProductSpace ℝ V] (Y : Sys E V)
theorem adj' (s f u w) : ⟪u, Y.c s f w⟫ = ⟪Y.a s f u, w⟫ := by
  rw [real_inner_comm, Y.adj, real_inner_comm]
theorem w2 : ∃ w : Fin 2 → E → Fin 2 → E → V, ∀ s f t g, Y.a s f (Y.a t g Y.Ψ) = w s f t g - w t g s f :=
  ⟨fun s f t g => (1 / 2 : ℝ) • Y.a s f (Y.a t g Y.Ψ), fun s f t g => by dsimp only; rw [Y.aa t g]; /-> ⊢ ((Y.a s) f) (((Y.a t) g) Y.Ψ) = (1 / 2) • ((Y.a s) f) (((Y.a t) g) Y.Ψ) - (1 / 2) • -((Y.a s) f) (((Y.a t) g) Y.Ψ) -/ module⟩
theorem aaa (s f t g r h u) : Y.a s f (Y.a t g (Y.a r h u)) = Y.a t g (Y.a r h (Y.a s f u)) := by
  rw [Y.aa s f, Y.aa s f]; /-> ⊢ -((Y.a t) g) (-((Y.a r) h) (((Y.a s) f) u)) = ((Y.a t) g) (((Y.a r) h) (((Y.a s) f) u)) -/ simp
theorem cc (s f t g u w) : ⟪Y.c s f u, Y.c t g w⟫ = (if s = t then Y.ip.f f g else 0) * ⟪u, w⟫ - ⟪Y.a t g u, Y.a s f w⟫ := by
  rw [Y.adj, Y.ac, inner_sub_right, real_inner_smul_right, Y.adj']
macro "inn" : tactic => `(tactic| simp only [inner_sub_left, inner_sub_right, inner_add_left, inner_add_right, real_inner_smul_left,
  real_inner_smul_right, inner_sum, sum_inner, inner_neg_left, inner_neg_right, map_sub, map_add, map_smul, map_neg])
theorem t2g (s1 s2 s3 s4 s5 s6 f1 f2 f3 f4 f5 f6) :
    let e (s t : Fin 2) (f g) := if s = t then Y.ip.f f g else 0
    ⟪Y.c s1 f1 (Y.a s2 f2 (Y.a s3 f3 Y.Ψ)), Y.c s4 f4 (Y.a s5 f5 (Y.a s6 f6 Y.Ψ))⟫ +
    ⟪Y.c s3 f3 (Y.c s2 f2 (Y.a s1 f1 Y.Ψ)), Y.c s6 f6 (Y.c s5 f5 (Y.a s4 f4 Y.Ψ))⟫ =
    e s1 s4 f1 f4 * ⟪Y.a s2 f2 (Y.a s3 f3 Y.Ψ), Y.a s5 f5 (Y.a s6 f6 Y.Ψ)⟫ +
    (e s3 s6 f3 f6 * e s2 s5 f2 f5 - e s3 s5 f3 f5 * e s2 s6 f2 f6) * ⟪Y.a s1 f1 Y.Ψ, Y.a s4 f4 Y.Ψ⟫ -
    e s3 s6 f3 f6 * ⟪Y.a s5 f5 (Y.a s1 f1 Y.Ψ), Y.a s2 f2 (Y.a s4 f4 Y.Ψ)⟫ -
    e s2 s5 f2 f5 * ⟪Y.a s6 f6 (Y.a s1 f1 Y.Ψ), Y.a s3 f3 (Y.a s4 f4 Y.Ψ)⟫ +
    e s3 s5 f3 f5 * ⟪Y.a s6 f6 (Y.a s1 f1 Y.Ψ), Y.a s2 f2 (Y.a s4 f4 Y.Ψ)⟫ +
    e s2 s6 f2 f6 * ⟪Y.a s5 f5 (Y.a s1 f1 Y.Ψ), Y.a s3 f3 (Y.a s4 f4 Y.Ψ)⟫ := by
  dsimp only
  --> ⊢ … = (if s1 = s4 then Y.ip.f f1 f4 else 0) * … + (((if s3 = s6 then Y.ip.f f3 f6 else 0) * if s2 = s5 then Y.ip.f f2 f5 else 0) - (if s3 = s5 then Y.ip.f f3 f5 else 0) * if s2 = s6 then Y.ip.f f2 f6 else 0) * … - (if s3 = s6 then Y.ip.f f3 f6 else 0) * … - (if s2 = s5 then Y.ip.f f2 f5 else 0) * … + (if s3 = s5 then Y.ip.f f3 f5 else 0) * … + (if s2 = s6 then Y.ip.f f2 f6 else 0) * …
  rw [Y.cc s1, Y.adj s3, Y.adj s2]
  --> ⊢ … - ⟪((Y.a s4) f4) (((Y.a s2) f2) (((Y.a s3) f3) Y.Ψ)), ((Y.a s1) f1) (((Y.a s5) f5) (((Y.a s6) f6) Y.Ψ))⟫ + ⟪((Y.a s1) f1) Y.Ψ, ((Y.a s2) f2) (((Y.a s3) f3) (((Y.c s6) f6) (((Y.c s5) f5) (((Y.a s4) f4) Y.Ψ))))⟫ = (if s1 = s4 then Y.ip.f f1 f4 else 0) * ⟪((Y.a s2) f2) (((Y.a s3) f3) Y.Ψ), ((Y.a s5) f5) (((Y.a s6) f6) Y.Ψ)⟫ + … - … - … + … + …
  simp only [Y.ac, map_sub, map_smul, inner_sub_right, real_inner_smul_right, Y.adj']
  rw [Y.aaa s4, Y.aaa s1, real_inner_comm (Y.a s2 f2 (Y.a s3 f3 (Y.a s4 f4 Y.Ψ)))]
  ring
def T (s : Fin 2) (t i j : E) : V := ∑ r, Y.c r t (Y.a r j (Y.a s i Y.Ψ))
def T' (s : Fin 2) (t i j : E) : V := ∑ r, Y.c s i (Y.c r j (Y.a r t Y.Ψ))
macro "spin" Y:term : tactic => `(tactic| (
  obtain ⟨w, hw⟩ := Sys.w2 $Y
  simp only [Sys.γ $Y, Sys.D $Y, Fin.sum_univ_two, Fin.isValue, zero_ne_one, one_ne_zero, if_true, if_false, hw, inner_sub_left, inner_sub_right]
  try simp only [real_inner_comm]
  try ring))
theorem TT (t i j t' k l : E) : ∑ s, (⟪Y.T s t i j, Y.T s t' k l⟫ + ⟪Y.T' s t i j, Y.T' s t' k l⟫) =
    Y.ip.f t t' * Y.S.D i j k l + (2 * Y.ip.f i k * Y.ip.f j l - Y.ip.f i l * Y.ip.f j k) * Y.S.γ.f t t' +
    2 * Y.ip.f i k * Y.S.D t l j t' - Y.ip.f i l * Y.S.D t k j t' - Y.ip.f j k * Y.S.D t l i t' - Y.ip.f j l * Y.S.D t k t' i := by
  simp only [T, T', sum_inner, inner_sum, ← sum_add_distrib, Y.t2g]
  spin Y
theorem Ta (t i j k : E) : ∑ s, ⟪Y.a s k Y.Ψ, Y.T s t i j⟫ = Y.S.D k t i j := by
  simp only [T, inner_sum, Y.adj', Y.D]
theorem Tc (t i j k : E) : ∑ s, ⟪Y.c s k Y.Ψ, Y.T' s t i j⟫ = 2 * Y.ip.f k i * Y.S.γ.f t j - Y.ip.f k j * Y.S.γ.f t i - Y.S.D k t i j := by
  simp only [T', inner_sum]
  --> ⊢ ∑ s, ∑ i_1, ⟪((Y.c s) k) Y.Ψ, ((Y.c s) i) (((Y.c i_1) j) (((Y.a i_1) t) Y.Ψ))⟫ = …
  simp only [Y.adj, Y.ac, map_sub, map_smul, inner_sub_right, real_inner_smul_right]
  --> ⊢ ∑ x, ∑ x_1, ((if True then Y.ip.f k i else 0) * ⟪Y.Ψ, ((Y.c x_1) j) (((Y.a x_1) t) Y.Ψ)⟫ - ((if x = x_1 then Y.ip.f k j else 0) * ⟪Y.Ψ, ((Y.c x) i) (((Y.a x_1) t) Y.Ψ)⟫ - ⟪Y.Ψ, ((Y.c x) i) (((Y.c x_1) j) (((Y.a x) k) (((Y.a x_1) t) Y.Ψ)))⟫)) = …
  try simp only [Y.adj']
  --> ⊢ ∑ x, ∑ x_1, ((if True then Y.ip.f k i else 0) * ⟪((Y.a x_1) j) Y.Ψ, ((Y.a x_1) t) Y.Ψ⟫ - ((if x = x_1 then Y.ip.f k j else 0) * ⟪((Y.a x) i) Y.Ψ, ((Y.a x_1) t) Y.Ψ⟫ - ⟪((Y.a x_1) j) (((Y.a x) i) Y.Ψ), ((Y.a x) k) (((Y.a x_1) t) Y.Ψ)⟫)) = …
  spin Y
theorem cc1 (f g : E) : ∑ s, ⟪Y.c s f Y.Ψ, Y.c s g Y.Ψ⟫ = 2 * Y.ip.f f g - Y.S.γ.f f g := by
  simp only [Y.cc, Y.one]; /-> ⊢ ∑ x, ((if True then Y.ip.f f g else 0) * 1 - ⟪((Y.a x) g) Y.Ψ, ((Y.a x) f) Y.Ψ⟫) = 2 * Y.ip.f f g - Y.S.γ.f f g -/ spin Y
variable {n : ℕ} {φ : ℕ → E} (o : ∀ p < n, ∀ q < n, Y.ip.f (φ p) (φ q) = dl p q)
macro "kron" : tactic => `(tactic| (
  simp +contextual only [dl, mul_ite, ite_mul, mul_zero, zero_mul, mul_one, one_mul, Finset.sum_ite_irrel, Finset.sum_const_zero,
    Finset.sum_ite_eq, Finset.sum_ite_eq', if_true]))
include o
theorem ipc (x y : ℕ → ℝ) : Y.ip.f (cmb n φ x) (cmb n φ y) = ∑ p ∈ range n, x p * y p := by
  unfold cmb; lin; simp +contextual only [o, ← mem_range]; kron; /-> ⊢ ∑ x_1 ∈ range n, y x_1 * x x_1 = ∑ p ∈ range n, x p * y p -/ tensor
theorem A2eq (τ : ℕ → ℕ → E) (l : ℕ → ℝ) : Y.S.A2 Y.ip n φ τ l =
    ∑ s, (⟪∑ i ∈ range n, ∑ j ∈ range n, Y.T s (τ i j) (φ i) (φ j) + Y.a s (cmb n φ l) Y.Ψ,
      ∑ i ∈ range n, ∑ j ∈ range n, Y.T s (τ i j) (φ i) (φ j) + Y.a s (cmb n φ l) Y.Ψ⟫ +
      ⟪∑ i ∈ range n, ∑ j ∈ range n, Y.T' s (τ i j) (φ i) (φ j) + Y.c s (cmb n φ l) Y.Ψ,
      ∑ i ∈ range n, ∑ j ∈ range n, Y.T' s (τ i j) (φ i) (φ j) + Y.c s (cmb n φ l) Y.Ψ⟫) := by
  trans ∑ i ∈ range n, ∑ j ∈ range n, ∑ k ∈ range n, ∑ m ∈ range n,
    ∑ s, (⟪Y.T s (τ i j) (φ i) (φ j), Y.T s (τ k m) (φ k) (φ m)⟫ + ⟪Y.T' s (τ i j) (φ i) (φ j), Y.T' s (τ k m) (φ k) (φ m)⟫) +
    2 * ∑ i ∈ range n, ∑ j ∈ range n, (∑ s, ⟪Y.a s (cmb n φ l) Y.Ψ, Y.T s (τ i j) (φ i) (φ j)⟫ + ∑ s, ⟪Y.c s (cmb n φ l) Y.Ψ, Y.T' s (τ i j) (φ i) (φ j)⟫) +
    ∑ s, ⟪Y.c s (cmb n φ l) Y.Ψ, Y.c s (cmb n φ l) Y.Ψ⟫ + Y.S.γ.f (cmb n φ l) (cmb n φ l)
  · simp only [Y.TT, Y.Ta, Y.Tc, Y.cc1, Y.ipc o, St.A2, St.G0, St.G1]
    unfold cmb; lin; simp +contextual only [o, ← mem_range]; tflat; kron
    tensor [Y.S.γ.symm, Y.S.sw, Y.S.he]
  · rw [Y.γ]; inn; tensor [fun x y : V => real_inner_comm x y]
theorem t2 (ξ : E) (τ : ℕ → ℕ → E) (l : ℕ → ℝ) : 0 ≤ Y.S.γ.f ξ ξ + 2 * Y.S.γ.f ξ (cmb n φ l) +
    2 * ∑ i ∈ range n, ∑ j ∈ range n, Y.S.D ξ (τ i j) (φ i) (φ j) + Y.S.A2 Y.ip n φ τ l := by
  have k (u v w : V) : 0 ≤ ⟪u, u⟫ + 2 * ⟪u, v⟫ + (⟪v, v⟫ + ⟪w, w⟫) := by
    have := real_inner_self_nonneg (x := u + v); have := real_inner_self_nonneg (x := w)
    --> this✝ : 0 ≤ ⟪u + v, u + v⟫;  this : 0 ≤ ⟪w, w⟫
    rw [real_inner_add_add_self] at *; /-> this✝ : 0 ≤ ⟪u, u⟫ + 2 * ⟪u, v⟫ + ⟪v, v⟫ -/ linarith
  rw [Y.A2eq o, show Y.S.γ.f ξ ξ + 2 * Y.S.γ.f ξ (cmb n φ l) + 2 * ∑ i ∈ range n, ∑ j ∈ range n, Y.S.D ξ (τ i j) (φ i) (φ j) =
    ∑ s, (⟪Y.a s ξ Y.Ψ, Y.a s ξ Y.Ψ⟫ + 2 * ⟪Y.a s ξ Y.Ψ, ∑ i ∈ range n, ∑ j ∈ range n, Y.T s (τ i j) (φ i) (φ j) + Y.a s (cmb n φ l) Y.Ψ⟫) by
      simp only [Y.γ, ← Y.Ta]; inn; tensor, ← sum_add_distrib]
  exact sum_nonneg fun s _ => k ..
theorem t2' (ξ : E) (τ : ℕ → ℕ → E) : 0 ≤ 2 * Y.ip.f ξ ξ - Y.S.γ.f ξ ξ -
    2 * ∑ i ∈ range n, ∑ j ∈ range n, (2 * Y.ip.f ξ (φ i) * Y.S.γ.f (τ i j) (φ j) - Y.ip.f ξ (φ j) * Y.S.γ.f (τ i j) (φ i) - Y.S.D ξ (τ i j) (φ i) (φ j)) + Y.S.A2 Y.ip n φ τ (fun _ => 0) := by
  have k (u v w : V) : 0 ≤ ⟪u, u⟫ - 2 * ⟪u, v⟫ + (⟪w, w⟫ + ⟪v, v⟫) := by
    have := real_inner_self_nonneg (x := u - v); have := real_inner_self_nonneg (x := w)
    --> this✝ : 0 ≤ ⟪u - v, u - v⟫;  this : 0 ≤ ⟪w, w⟫
    rw [real_inner_sub_sub_self] at *; /-> this✝ : 0 ≤ ⟪u, u⟫ - 2 * ⟪u, v⟫ + ⟪v, v⟫ -/ linarith
  rw [Y.A2eq o, show cmb n φ (fun _ => 0) = 0 by simp [cmb]]
  --> ⊢ 0 ≤ … + ∑ s, (⟪∑ i ∈ range n, ∑ j ∈ range n, Y.T s (τ i j) (φ i) (φ j) + ((Y.a s) 0) Y.Ψ, ∑ i ∈ range n, ∑ j ∈ range n, Y.T s (τ i j) (φ i) (φ j) + ((Y.a s) 0) Y.Ψ⟫ + ⟪∑ i ∈ range n, ∑ j ∈ range n, Y.T' s (τ i j) (φ i) (φ j) + ((Y.c s) 0) Y.Ψ, ∑ i ∈ range n, ∑ j ∈ range n, Y.T' s (τ i j) (φ i) (φ j) + ((Y.c s) 0) Y.Ψ⟫)
  simp only [← Y.Tc, ← Y.cc1, map_zero, LinearMap.zero_apply, add_zero]
  --> ⊢ 0 ≤ ∑ s, ⟪((Y.c s) ξ) Y.Ψ, ((Y.c s) ξ) Y.Ψ⟫ - 2 * ∑ x ∈ range n, ∑ x_1 ∈ range n, ∑ s, ⟪((Y.c s) ξ) Y.Ψ, Y.T' s (τ x x_1) (φ x) (φ x_1)⟫ + ∑ x, (⟪∑ i ∈ range n, ∑ j ∈ range n, Y.T x (τ i j) (φ i) (φ j), ∑ i ∈ range n, ∑ j ∈ range n, Y.T x (τ i j) (φ i) (φ j)⟫ + ⟪∑ i ∈ range n, ∑ j ∈ range n, Y.T' x (τ i j) (φ i) (φ j), ∑ i ∈ range n, ∑ j ∈ range n, Y.T' x (τ i j) (φ i) (φ j)⟫)
  refine (sum_nonneg fun s (_ : s ∈ univ) => k (Y.c s ξ Y.Ψ) (∑ i ∈ range n, ∑ j ∈ range n, Y.T' s (τ i j) (φ i) (φ j)) (∑ i ∈ range n, ∑ j ∈ range n, Y.T s (τ i j) (φ i) (φ j))).trans ?_
  --> ⊢ ∑ i, (⟪((Y.c i) ξ) Y.Ψ, ((Y.c i) ξ) Y.Ψ⟫ - 2 * ⟪((Y.c i) ξ) Y.Ψ, ∑ i_1 ∈ range n, ∑ j ∈ range n, Y.T' i (τ i_1 j) (φ i_1) (φ j)⟫ + (⟪∑ i_1 ∈ range n, ∑ j ∈ range n, Y.T i (τ i_1 j) (φ i_1) (φ j), ∑ i_1 ∈ range n, ∑ j ∈ range n, Y.T i (τ i_1 j) (φ i_1) (φ j)⟫ + ⟪∑ i_1 ∈ range n, ∑ j ∈ range n, Y.T' i (τ i_1 j) (φ i_1) (φ j), ∑ i_1 ∈ range n, ∑ j ∈ range n, Y.T' i (τ i_1 j) (φ i_1) (φ j)⟫)) ≤ …
  inn; tensor
theorem BB (s t s' t' : Fin 2) (τ : ℕ → E) : ⟪∑ q ∈ range n, Y.c t (φ q) (Y.a s (τ q) Y.Ψ), ∑ q ∈ range n, Y.c t' (φ q) (Y.a s' (τ q) Y.Ψ)⟫ =
    (if t = t' then ∑ q ∈ range n, ⟪Y.a s (τ q) Y.Ψ, Y.a s' (τ q) Y.Ψ⟫ else 0) -
    ∑ q ∈ range n, ∑ r ∈ range n, ⟪Y.a t' (φ r) (Y.a s (τ q) Y.Ψ), Y.a t (φ q) (Y.a s' (τ r) Y.Ψ)⟫ := by
  rw [sum_inner]; simp +contextual only [inner_sum, Y.cc, sum_sub_distrib, o, ← mem_range]; /-> ⊢ ∑ x ∈ range n, ∑ x_1 ∈ range n, (if t = t' then dl x x_1 else 0) * ⟪((Y.a s) (τ x)) Y.Ψ, ((Y.a s') (τ x_1)) Y.Ψ⟫ - ∑ x ∈ range n, ∑ x_1 ∈ range n, ⟪((Y.a t') (φ x_1)) (((Y.a s) (τ x)) Y.Ψ), ((Y.a t) (φ x)) (((Y.a s') (τ x_1)) Y.Ψ)⟫ = … -/ kron
def Bv (n : ℕ) (φ τ : ℕ → E) (s t : Fin 2) : V := ∑ q ∈ range n, Y.c t (φ q) (Y.a s (τ q) Y.Ψ)
theorem G0eq (τ : ℕ → E) (l : ℝ) : Y.S.G0 n φ τ l = ⟪∑ s, Y.Bv n φ τ s s + l • Y.Ψ, ∑ s, Y.Bv n φ τ s s + l • Y.Ψ⟫ := by
  obtain ⟨w, hw⟩ := Y.w2
  --> w : Fin 2 → E → Fin 2 → E → V
  --> hw : ∀ (s : Fin 2) (f : E) (t : Fin 2) (g : E), ((Y.a s) f) (((Y.a t) g) Y.Ψ) = w s f t g - w t g s f
  inn; simp only [Bv, Y.BB o]; inn
  --> ⊢ Y.S.G0 n φ τ l = ∑ x, (∑ i, ((if i = x then ∑ q ∈ range n, ⟪((Y.a i) (τ q)) Y.Ψ, ((Y.a x) (τ q)) Y.Ψ⟫ else 0) - ∑ q ∈ range n, ∑ r ∈ range n, ⟪((Y.a x) (φ r)) (((Y.a i) (τ q)) Y.Ψ), ((Y.a i) (φ q)) (((Y.a x) (τ r)) Y.Ψ)⟫) + l * ∑ i ∈ range n, ⟪Y.Ψ, ((Y.c x) (φ i)) (((Y.a x) (τ i)) Y.Ψ)⟫) + (∑ x, l * ∑ i ∈ range n, ⟪((Y.c x) (φ i)) (((Y.a x) (τ i)) Y.Ψ), Y.Ψ⟫ + l * (l * ⟪Y.Ψ, Y.Ψ⟫))
  simp only [Y.adj, Y.adj', Y.one, St.G0, Y.γ, Y.D, Fin.sum_univ_two, zero_ne_one, one_ne_zero, if_true, if_false, hw]
  inn; tflat; tcanon [fun x y : V => real_inner_comm x y]; ring
theorem G1eq (τ : ℕ → E) : Y.S.G1 n φ τ + Y.S.G0 n φ τ 0 / 2 = ∑ s, ∑ t, ⟪Y.Bv n φ τ s t, Y.Bv n φ τ s t⟫ := by
  simp only [Bv, Y.BB o, St.G0, St.G1, Y.γ, Y.D, Fin.sum_univ_two, if_true]; tensor
theorem g0 (τ : ℕ → E) (l : ℝ) : 0 ≤ Y.S.G0 n φ τ l := Y.G0eq o τ l ▸ real_inner_self_nonneg
theorem g1 (τ : ℕ → E) : 0 ≤ Y.S.G1 n φ τ := by
  have h := Y.G1eq o τ
  --> h : Y.S.G1 n φ τ + Y.S.G0 n φ τ 0 / 2 = ∑ s, ∑ t, ⟪Y.Bv n φ τ s t, Y.Bv n φ τ s t⟫
  simp only [Y.G0eq o, Fin.sum_univ_two, zero_smul, add_zero, real_inner_add_add_self] at h
  --> h : Y.S.G1 n φ τ + (⟪Y.Bv n φ τ 0 0, Y.Bv n φ τ 0 0⟫ + 2 * ⟪Y.Bv n φ τ 0 0, Y.Bv n φ τ 1 1⟫ + ⟪Y.Bv n φ τ 1 1, Y.Bv n φ τ 1 1⟫) / 2 = ⟪Y.Bv n φ τ 0 0, Y.Bv n φ τ 0 0⟫ + ⟪Y.Bv n φ τ 0 1, Y.Bv n φ τ 0 1⟫ + (⟪Y.Bv n φ τ 1 0, Y.Bv n φ τ 1 0⟫ + ⟪Y.Bv n φ τ 1 1, Y.Bv n φ τ 1 1⟫)
  have h1 := real_inner_self_nonneg (x := Y.Bv n φ τ 0 0 - Y.Bv n φ τ 1 1)
  --> h1 : 0 ≤ ⟪Y.Bv n φ τ 0 0 - Y.Bv n φ τ 1 1, Y.Bv n φ τ 0 0 - Y.Bv n φ τ 1 1⟫
  rw [real_inner_sub_sub_self] at h1
  --> h1 : 0 ≤ ⟪Y.Bv n φ τ 0 0, Y.Bv n φ τ 0 0⟫ - 2 * ⟪Y.Bv n φ τ 0 0, Y.Bv n φ τ 1 1⟫ + ⟪Y.Bv n φ τ 1 1, Y.Bv n φ τ 1 1⟫
  linarith [real_inner_self_nonneg (x := Y.Bv n φ τ 0 1), real_inner_self_nonneg (x := Y.Bv n φ τ 1 0)]
omit o in
theorem cs {ι : Type} (I : Finset ι) (v : ι → V) (x y : ι → ℝ) (hx : ∀ i, 0 ≤ x i) (hy : ∀ i, 0 ≤ y i) (h : ∀ i, ⟪v i, v i⟫ ≤ x i * y i) :
    ⟪∑ i ∈ I, v i, ∑ i ∈ I, v i⟫ ≤ (∑ i ∈ I, x i) * ∑ i ∈ I, y i := by
  simp only [real_inner_self_eq_norm_sq] at *
  --> h : ∀ (i : ι), ‖v i‖ ^ 2 ≤ x i * y i  ⊢ ‖∑ i ∈ I, v i‖ ^ 2 ≤ (∑ i ∈ I, x i) * ∑ i ∈ I, y i
  exact (pow_le_pow_left₀ (norm_nonneg _) (norm_sum_le _ _) 2).trans
    (sum_sq_le_sum_mul_sum_of_sq_le_mul I (fun i _ => hx i) (fun i _ => hy i) fun i _ => h i)
theorem b (K : ℕ) (ξ : ℕ → E) (t : ℕ → ℕ → ℝ) :
    Y.S.G0 n φ (fun q => cmb K ξ (t q)) 0 ≤ 2 * (∑ a ∈ range K, ∑ q ∈ range n, t q a * t q a) * ∑ a ∈ range K, Y.S.γ.f (ξ a) (ξ a) ∧
    Y.S.G1 n φ (fun q => cmb K ξ (t q)) ≤ 2 * (∑ a ∈ range K, ∑ q ∈ range n, t q a * t q a) * ∑ a ∈ range K, Y.S.γ.f (ξ a) (ξ a) := by
  set τ := fun q => cmb K ξ (t q)
  --> ⊢ Y.S.G0 n φ τ 0 ≤ … ∧ Y.S.G1 n φ τ ≤ …
  have k (s r) : ⟪Y.Bv n φ τ s r, Y.Bv n φ τ s r⟫ ≤ (∑ a ∈ range K, ∑ q ∈ range n, t q a * t q a) * ∑ a ∈ range K, ⟪Y.a s (ξ a) Y.Ψ, Y.a s (ξ a) Y.Ψ⟫ := by
    rw [show Y.Bv n φ τ s r = ∑ a ∈ range K, Y.c r (cmb n φ (t · a)) (Y.a s (ξ a) Y.Ψ) by
      simp only [Bv, τ, cmb, map_sum, map_smul, LinearMap.sum_apply, LinearMap.smul_apply]; /-> ⊢ ∑ x ∈ range n, ∑ x_1 ∈ range K, t x x_1 • ((Y.c r) (φ x)) (((Y.a s) (ξ x_1)) Y.Ψ) = ∑ x ∈ range K, ∑ x_1 ∈ range n, t x_1 x • ((Y.c r) (φ x_1)) (((Y.a s) (ξ x)) Y.Ψ) -/ exact sum_comm]
    --> ⊢ ⟪∑ a ∈ range K, ((Y.c r) (cmb n φ fun x => t x a)) (((Y.a s) (ξ a)) Y.Ψ), ∑ a ∈ range K, ((Y.c r) (cmb n φ fun x => t x a)) (((Y.a s) (ξ a)) Y.Ψ)⟫ ≤ …
    refine cs _ _ _ _ (fun _ => sum_nonneg fun _ _ => mul_self_nonneg _) (fun _ => real_inner_self_nonneg) fun a => ?_
    --> a : ℕ  ⊢ ⟪…, …⟫ ≤ (∑ q ∈ range n, t q a * t q a) * …
    rw [Y.cc, if_pos rfl, Y.ipc o]; /-> ⊢ (∑ p ∈ range n, t p a * t p a) * … - ⟪((Y.a r) (cmb n φ fun x => t x a)) (((Y.a s) (ξ a)) Y.Ψ), ((Y.a r) (cmb n φ fun x => t x a)) (((Y.a s) (ξ a)) Y.Ψ)⟫ ≤ (∑ q ∈ range n, t q a * t q a) * ⟪((Y.a s) (ξ a)) Y.Ψ, ((Y.a s) (ξ a)) Y.Ψ⟫ -/ exact sub_le_self _ real_inner_self_nonneg
  have h := Y.G1eq o τ
  --> h : Y.S.G1 n φ τ + Y.S.G0 n φ τ 0 / 2 = ∑ s, ∑ t, ⟪Y.Bv n φ τ s t, Y.Bv n φ τ s t⟫
  have h0 := Y.G0eq o τ 0
  --> h0 : Y.S.G0 n φ τ 0 = ⟪∑ s, Y.Bv n φ τ s s + 0 • Y.Ψ, ∑ s, Y.Bv n φ τ s s + 0 • Y.Ψ⟫
  have h1 := real_inner_self_nonneg (x := Y.Bv n φ τ 0 0 - Y.Bv n φ τ 1 1)
  --> h1 : 0 ≤ ⟪Y.Bv n φ τ 0 0 - Y.Bv n φ τ 1 1, Y.Bv n φ τ 0 0 - Y.Bv n φ τ 1 1⟫
  simp only [Y.γ, Fin.sum_univ_two, zero_smul, add_zero, real_inner_add_add_self, real_inner_sub_sub_self, sum_add_distrib] at h h0 h1 ⊢
  --> h : Y.S.G1 n φ τ + Y.S.G0 n φ τ 0 / 2 = ⟪Y.Bv n φ τ 0 0, Y.Bv n φ τ 0 0⟫ + ⟪Y.Bv n φ τ 1 0, Y.Bv n φ τ 1 0⟫ + (⟪Y.Bv n φ τ 0 1, Y.Bv n φ τ 0 1⟫ + ⟪Y.Bv n φ τ 1 1, Y.Bv n φ τ 1 1⟫)
  --> h0 : Y.S.G0 n φ τ 0 = ⟪Y.Bv n φ τ 0 0, Y.Bv n φ τ 0 0⟫ + 2 * ⟪Y.Bv n φ τ 0 0, Y.Bv n φ τ 1 1⟫ + ⟪Y.Bv n φ τ 1 1, Y.Bv n φ τ 1 1⟫
  --> h1 : 0 ≤ ⟪Y.Bv n φ τ 0 0, Y.Bv n φ τ 0 0⟫ - 2 * ⟪Y.Bv n φ τ 0 0, Y.Bv n φ τ 1 1⟫ + ⟪Y.Bv n φ τ 1 1, Y.Bv n φ τ 1 1⟫
  --> ⊢ Y.S.G0 n φ τ 0 ≤ … * (∑ x ∈ range K, ⟪((Y.a 0) (ξ x)) Y.Ψ, ((Y.a 0) (ξ x)) Y.Ψ⟫ + ∑ x ∈ range K, ⟪((Y.a 1) (ξ x)) Y.Ψ, ((Y.a 1) (ξ x)) Y.Ψ⟫) ∧ Y.S.G1 n φ τ ≤ … * (∑ x ∈ range K, ⟪((Y.a 0) (ξ x)) Y.Ψ, ((Y.a 0) (ξ x)) Y.Ψ⟫ + ∑ x ∈ range K, ⟪((Y.a 1) (ξ x)) Y.Ψ, ((Y.a 1) (ξ x)) Y.Ψ⟫)
  constructor <;> linarith [k 0 0, k 0 1, k 1 0, k 1 1, Y.g0 o τ 0]
theorem q (t : ℕ → ℕ → ℝ) : 0 ≤ Y.S.Dq n φ t + ∑ p ∈ range n, ∑ q ∈ range n, t p q * (4 * t p q - 2 * t q p) +
    ∑ p ∈ range n, ∑ r ∈ range n, ∑ q ∈ range n,
      (t q p * t r q + t p q * t q r - 2 * t q p * t q r - 2 * t p q * t r q) * Y.S.γ.f (φ p) (φ r) := by
  have k (p q r s : E) : ∑ a, ∑ b, ⟪Y.c a p (Y.c b q Y.Ψ), Y.c a r (Y.c b s Y.Ψ)⟫ = Y.S.D p q r s + 4 * Y.ip.f p r * Y.ip.f q s - 2 * Y.ip.f p s * Y.ip.f q r
      - 2 * Y.ip.f p r * Y.S.γ.f q s - 2 * Y.ip.f q s * Y.S.γ.f p r + Y.ip.f p s * Y.S.γ.f q r + Y.ip.f q r * Y.S.γ.f p s := by
    simp only [Y.adj, Y.ac, map_sub, map_smul, inner_sub_right, real_inner_smul_right]
    simp only [Y.adj', Y.one]; spin Y
  trans ∑ p ∈ range n, ∑ q ∈ range n, ∑ r ∈ range n, ∑ s ∈ range n, t p q * t r s * ∑ a, ∑ b, ⟪Y.c a (φ p) (Y.c b (φ q) Y.Ψ), Y.c a (φ r) (Y.c b (φ s) Y.Ψ)⟫
  --> ⊢ 0 ≤ ∑ p ∈ range n, ∑ q ∈ range n, ∑ r ∈ range n, ∑ s ∈ range n, t p q * t r s * ∑ a, ∑ b, ⟪((Y.c a) (φ p)) (((Y.c b) (φ q)) Y.Ψ), ((Y.c a) (φ r)) (((Y.c b) (φ s)) Y.Ψ)⟫
  · refine (sum_nonneg fun a (_ : a ∈ univ) => sum_nonneg fun b (_ : b ∈ univ) => real_inner_self_nonneg (x := ∑ p ∈ range n, ∑ q ∈ range n, t p q • Y.c a (φ p) (Y.c b (φ q) Y.Ψ))).trans ?_
    --> ⊢ ∑ i, ∑ i_1, ⟪∑ p ∈ range n, ∑ q ∈ range n, t p q • ((Y.c i) (φ p)) (((Y.c i_1) (φ q)) Y.Ψ), ∑ p ∈ range n, ∑ q ∈ range n, t p q • ((Y.c i) (φ p)) (((Y.c i_1) (φ q)) Y.Ψ)⟫ ≤ …
    inn; /-> ⊢ ∑ x, ∑ x_1, ∑ x_2 ∈ range n, ∑ x_3 ∈ range n, ∑ x_4 ∈ range n, ∑ x_5 ∈ range n, t x_2 x_3 * (t x_4 x_5 * ⟪((Y.c x) (φ x_4)) (((Y.c x_1) (φ x_5)) Y.Ψ), ((Y.c x) (φ x_2)) (((Y.c x_1) (φ x_3)) Y.Ψ)⟫) ≤ … -/ tensor
  --> ⊢ ∑ p ∈ range n, ∑ q ∈ range n, ∑ r ∈ range n, ∑ s ∈ range n, t p q * t r s * ∑ a, ∑ b, ⟪((Y.c a) (φ p)) (((Y.c b) (φ q)) Y.Ψ), ((Y.c a) (φ r)) (((Y.c b) (φ s)) Y.Ψ)⟫ ≤ …
  · simp +contextual only [k, o, ← mem_range, St.Dq]; tflat; kron; tensor
theorem c1 (g : E) : ∑ q ∈ range n, Y.S.D g (φ q) g (φ q) ≤ 18 * Y.S.γ.f g g := by
  have k (s t) := Y.le n φ o t (Y.a s g Y.Ψ)
  --> k : ∀ (s t : Fin 2), ∑ p ∈ range n, ⟪((Y.a t) (φ p)) (((Y.a s) g) Y.Ψ), ((Y.a t) (φ p)) (((Y.a s) g) Y.Ψ)⟫ ≤ ⟪((Y.a s) g) Y.Ψ, (Y.N t) (((Y.a s) g) Y.Ψ)⟫
  simp only [Fin.forall_fin_two, Y.Na, Y.N0, Y.N1, map_smul, inner_sub_right, real_inner_smul_right, zero_ne_one, one_ne_zero, if_true, if_false] at k
  simp only [Y.D, Y.γ, Fin.sum_univ_two, sum_add_distrib]
  linarith
theorem c2 (g : E) : 18 * Y.S.γ.f g g - ∑ q ∈ range n, Y.S.D g (φ q) g (φ q) ≤ 2 * Y.ip.f g g * (19 - ∑ p ∈ range n, Y.S.γ.f (φ p) (φ p)) +
    2 * (Y.ip.f g g - ∑ p ∈ range n, Y.ip.f (φ p) g * Y.ip.f (φ p) g) + 2 * (∑ p ∈ range n, Y.ip.f (φ p) g * Y.S.γ.f (φ p) g - Y.S.γ.f g g) := by
  have k := sum_le_sum fun s (_ : s ∈ univ) => sum_le_sum fun t (_ : t ∈ univ) => Y.le n φ o t (Y.c s g Y.Ψ)
  --> k : ∑ i, ∑ i_1, ∑ p ∈ range n, ⟪((Y.a i_1) (φ p)) (((Y.c i) g) Y.Ψ), ((Y.a i_1) (φ p)) (((Y.c i) g) Y.Ψ)⟫ ≤ ∑ i, ∑ i_1, ⟪((Y.c i) g) Y.Ψ, (Y.N i_1) (((Y.c i) g) Y.Ψ)⟫
  have e1 : ∑ s, ∑ t, ⟪Y.c s g Y.Ψ, Y.N t (Y.c s g Y.Ψ)⟫ = 20 * (2 * Y.ip.f g g - Y.S.γ.f g g) := by
    rw [← Y.cc1]
    --> ⊢ ∑ s, ∑ t, ⟪((Y.c s) g) Y.Ψ, (Y.N t) (((Y.c s) g) Y.Ψ)⟫ = 20 * ∑ s, ⟪((Y.c s) g) Y.Ψ, ((Y.c s) g) Y.Ψ⟫
    simp only [Fin.sum_univ_two, Y.Nc, Y.N0, Y.N1, map_smul, inner_add_right, real_inner_smul_right, zero_ne_one, one_ne_zero, if_true, if_false]; /-> ⊢ 10 * ⟪((Y.c 0) g) Y.Ψ, ((Y.c 0) g) Y.Ψ⟫ + 1 * ⟪((Y.c 0) g) Y.Ψ, ((Y.c 0) g) Y.Ψ⟫ + (9 * ⟪((Y.c 0) g) Y.Ψ, ((Y.c 0) g) Y.Ψ⟫ + 0 * ⟪((Y.c 0) g) Y.Ψ, ((Y.c 0) g) Y.Ψ⟫) + (10 * ⟪((Y.c 1) g) Y.Ψ, ((Y.c 1) g) Y.Ψ⟫ + 0 * ⟪((Y.c 1) g) Y.Ψ, ((Y.c 1) g) Y.Ψ⟫ + (9 * ⟪((Y.c 1) g) Y.Ψ, ((Y.c 1) g) Y.Ψ⟫ + 1 * ⟪((Y.c 1) g) Y.Ψ, ((Y.c 1) g) Y.Ψ⟫)) = 20 * (⟪((Y.c 0) g) Y.Ψ, ((Y.c 0) g) Y.Ψ⟫ + ⟪((Y.c 1) g) Y.Ψ, ((Y.c 1) g) Y.Ψ⟫) -/ ring
  have e2 (p : E) : ∑ s, ∑ t, ⟪Y.a t p (Y.c s g Y.Ψ), Y.a t p (Y.c s g Y.Ψ)⟫ = 2 * Y.ip.f p g * Y.ip.f p g - 2 * Y.ip.f p g * Y.S.γ.f p g + 2 * Y.ip.f g g * Y.S.γ.f p p - Y.S.D g p g p := by
    simp only [Y.ac]; inn; simp only [Y.cc]; simp only [Y.adj, Y.adj', Y.one]; /-> ⊢ ∑ x, ∑ x_1, ((if x_1 = x then Y.ip.f p g else 0) * ((if x_1 = x then Y.ip.f p g else 0) * 1) - (if x_1 = x then Y.ip.f p g else 0) * ⟪((Y.a x_1) p) Y.Ψ, ((Y.a x) g) Y.Ψ⟫ - ((if x_1 = x then Y.ip.f p g else 0) * ⟪((Y.a x) g) Y.Ψ, ((Y.a x_1) p) Y.Ψ⟫ - ((if True then Y.ip.f g g else 0) * ⟪((Y.a x_1) p) Y.Ψ, ((Y.a x_1) p) Y.Ψ⟫ - ⟪((Y.a x) g) (((Y.a x_1) p) Y.Ψ), ((Y.a x) g) (((Y.a x_1) p) Y.Ψ)⟫))) = … -/ spin Y
  rw [e1, sum_comm_cycle] at k; simp only [e2] at k
  --> k : ∑ x ∈ range n, (2 * Y.ip.f (φ x) g * Y.ip.f (φ x) g - 2 * Y.ip.f (φ x) g * Y.S.γ.f (φ x) g + 2 * Y.ip.f g g * Y.S.γ.f (φ x) (φ x) - Y.S.D g (φ x) g (φ x)) ≤ 20 * (2 * Y.ip.f g g - Y.S.γ.f g g)
  revert k; /-> ⊢ ∑ x ∈ range n, (2 * Y.ip.f (φ x) g * Y.ip.f (φ x) g - 2 * Y.ip.f (φ x) g * Y.S.γ.f (φ x) g + 2 * Y.ip.f g g * Y.S.γ.f (φ x) (φ x) - Y.S.D g (φ x) g (φ x)) ≤ 20 * (2 * Y.ip.f g g - Y.S.γ.f g g) → … -/ tensor
theorem pn (K : ℕ) (α : ℕ → E) (β : ℕ → ℕ → ℝ) : ∑ p ∈ range K, ∑ q ∈ range K, Y.S.D (α p) (cmb n φ (β p)) (α q) (cmb n φ (β q)) ≤
    2 * (∑ p ∈ range K, ∑ x ∈ range n, β p x * β p x) * ∑ p ∈ range K, Y.S.γ.f (α p) (α p) := by
  have k (s t) := cs (range K) (fun p => Y.a t (cmb n φ (β p)) (Y.a s (α p) Y.Ψ)) (fun p => ∑ x ∈ range n, β p x * β p x)
    (fun p => ⟪Y.a s (α p) Y.Ψ, Y.a s (α p) Y.Ψ⟫) (fun _ => sum_nonneg fun _ _ => mul_self_nonneg _) (fun _ => real_inner_self_nonneg) fun p => by
      --> s t : Fin 2;  p : ℕ
      --> ⊢ ⟪((Y.a t) (cmb n φ (β p))) (((Y.a s) (α p)) Y.Ψ), ((Y.a t) (cmb n φ (β p))) (((Y.a s) (α p)) Y.Ψ)⟫ ≤ (∑ x ∈ range n, β p x * β p x) * ⟪((Y.a s) (α p)) Y.Ψ, ((Y.a s) (α p)) Y.Ψ⟫
      have := real_inner_self_nonneg (x := Y.c t (cmb n φ (β p)) (Y.a s (α p) Y.Ψ))
      --> this : 0 ≤ ⟪((Y.c t) (cmb n φ (β p))) (((Y.a s) (α p)) Y.Ψ), ((Y.c t) (cmb n φ (β p))) (((Y.a s) (α p)) Y.Ψ)⟫
      rw [Y.cc, if_pos rfl, Y.ipc o] at this; /-> this : 0 ≤ (∑ p_1 ∈ range n, β p p_1 * β p p_1) * ⟪((Y.a s) (α p)) Y.Ψ, ((Y.a s) (α p)) Y.Ψ⟫ - ⟪((Y.a t) (cmb n φ (β p))) (((Y.a s) (α p)) Y.Ψ), ((Y.a t) (cmb n φ (β p))) (((Y.a s) (α p)) Y.Ψ)⟫ -/ linarith
  --> k : ∀ (s t : Fin 2), ⟪∑ i ∈ range K, ((Y.a t) (cmb n φ (β i))) (((Y.a s) (α i)) Y.Ψ), ∑ i ∈ range K, ((Y.a t) (cmb n φ (β i))) (((Y.a s) (α i)) Y.Ψ)⟫ ≤ (∑ i ∈ range K, ∑ x ∈ range n, β i x * β i x) * ∑ i ∈ range K, ⟪((Y.a s) (α i)) Y.Ψ, ((Y.a s) (α i)) Y.Ψ⟫
  have := add_le_add (add_le_add (k 0 0) (k 0 1)) (add_le_add (k 1 0) (k 1 1))
  revert this; simp only [Y.D, Y.γ, Fin.sum_univ_two]; inn; clear k; tensor
end Sys
end TN
end
end

-- Module Dil
section
set_option maxHeartbeats 200000
noncomputable section
namespace TN
open Finset QM FockSpace
open scoped RealInnerProductSpace
def tm : Submodule ℝ (Label × Space → ℝ) where
  carrier := {f | Tame f}
  add_mem' := fun a b => Tame.add a b
  zero_mem' := Tame.zero
  smul_mem' := fun c _ h => Tame.const_mul h c
def linOf {E : Type} [AddCommGroup E] [Module ℝ E] (R : (Label × Space → ℝ) → Fock →ₗ[ℝ] Fock)
    (hR : ∀ (f : Fin 2 → Label × Space → ℝ) (c : Fin 2 → ℝ) Φ, (∀ i, Tame (f i)) → R (fun y => ∑ i, c i * f i y) Φ = ∑ i, c i • R (f i) Φ)
    (F : E →ₗ[ℝ] Label × Space → ℝ) (hF : ∀ e, Tame (F e)) : E →ₗ[ℝ] Fock →ₗ[ℝ] Fock where
  toFun e := R (F e)
  map_add' a b := LinearMap.ext fun Φ => by
    --> ⊢ (R (F (a + b))) Φ = (R (F a) + R (F b)) Φ
    have := hR ![F a, F b] ![1, 1] Φ (by simp [hF]); simp at this; /-> this : (R fun y => F a y + F b y) Φ = (R (F a)) Φ + (R (F b)) Φ -/ simpa [Pi.add_def] using this
  map_smul' c a := LinearMap.ext fun Φ => by
    --> ⊢ (R (F (c • a))) Φ = ((RingHom.id ℝ) c • R (F a)) Φ
    have := hR ![F a, F a] ![c, 0] Φ (by simp [hF]); simp at this; /-> this : (R fun y => c * F a y) Φ = c • (R (F a)) Φ -/ simpa [Pi.smul_def] using this
def tg (s : ℕ) : Fn →ₗ[ℝ] Label × Space → ℝ where
  toFun f := tag ⟨s, 0⟩ f.v
  map_add' a b := by ext; simp only [tag, v_add, Pi.add_apply]; /-> x✝ : Label × Space  ⊢ (if x✝.1 = { spin := s, copy := 0 } then 1 else 0) * (a.v x✝.2 + b.v x✝.2) = (if x✝.1 = { spin := s, copy := 0 } then 1 else 0) * a.v x✝.2 + (if x✝.1 = { spin := s, copy := 0 } then 1 else 0) * b.v x✝.2 -/ ring
  map_smul' c a := by ext; simp only [tag, v_smul, Pi.smul_apply, smul_eq_mul, RingHom.id_apply]; /-> x✝ : Label × Space  ⊢ (if x✝.1 = { spin := s, copy := 0 } then 1 else 0) * (c * a.v x✝.2) = c * ((if x✝.1 = { spin := s, copy := 0 } then 1 else 0) * a.v x✝.2) -/ ring
def an (s : ℕ) : Fn →ₗ[ℝ] Fock →ₗ[ℝ] Fock :=
  linOf remove (fun _ c Φ h => remove_sum Φ (fun i _ => h i) c) (tg s) fun f => tame_orbital _ f.rapid
theorem an_eq (s f) : an s f = Fock.destroy s f.v := rfl
def stOf (Ψ : Fock) : St Fn where
  γ := ⟨fun f g => ∑ s : Fin 2, ⟪an s f Ψ, an s g Ψ⟫, fun f g => by simp only [real_inner_comm], fun g =>
    ⟨fun a b => by simp only [map_add, LinearMap.add_apply, inner_add_left, sum_add_distrib],
     fun c a => by simp only [map_smul, LinearMap.smul_apply, real_inner_smul_left, mul_sum, smul_eq_mul]⟩⟩
  D f g f' g' := ∑ s : Fin 2, ∑ t : Fin 2, ⟪an t g (an s f Ψ), an t g' (an s f' Ψ)⟫
  sw a b c d := by
    --> ⊢ ∑ s, ∑ t, ⟪((an ↑t) b) (((an ↑s) a) Ψ), ((an ↑t) d) (((an ↑s) c) Ψ)⟫ = ∑ s, ∑ t, ⟪((an ↑t) a) (((an ↑s) b) Ψ), ((an ↑t) c) (((an ↑s) d) Ψ)⟫
    rw [sum_comm]; refine sum_congr rfl fun s _ => sum_congr rfl fun t _ => ?_
    --> s : Fin 2;  x✝¹ : s ∈ univ;  t : Fin 2;  x✝ : t ∈ univ
    --> ⊢ ⟪((an ↑s) b) (((an ↑t) a) Ψ), ((an ↑s) d) (((an ↑t) c) Ψ)⟫ = …
    simp only [an_eq]; /-> ⊢ ⟪(Fock.destroy (↑s) b.v) ((Fock.destroy (↑t) a.v) Ψ), (Fock.destroy (↑s) d.v) ((Fock.destroy (↑t) c.v) Ψ)⟫ = ⟪(Fock.destroy (↑t) a.v) ((Fock.destroy (↑s) b.v) Ψ), (Fock.destroy (↑t) c.v) ((Fock.destroy (↑s) d.v) Ψ)⟫ -/ rw [Fock.destroy_destroy s t, Fock.destroy_destroy s t, inner_neg_neg]
  he a b c d := by simp only [real_inner_comm]
  l0 f g h := ⟨fun a b => by simp only [map_add, LinearMap.add_apply, inner_add_left, sum_add_distrib],
     fun c a => by simp only [map_smul, LinearMap.smul_apply, real_inner_smul_left, mul_sum, smul_eq_mul]⟩
def St.fst (S : St Fn) (F : Type) [AddCommGroup F] [Module ℝ F] : St (Fn × F) where
  γ := ⟨fun f g => S.γ.f f.1 g.1, fun _ _ => S.γ.symm .., fun g => ⟨fun _ _ => bl_add .., fun _ _ => bl_smul ..⟩⟩
  D f g f' g' := S.D f.1 g.1 f'.1 g'.1
  sw _ _ _ _ := S.sw ..
  he _ _ _ _ := S.he ..
  l0 _ _ _ := ⟨fun _ _ => d0_add .., fun _ _ => d0_smul ..⟩
def ipx (m : ℕ) : BF (Fn × (Fin m → ℝ)) :=
  ⟨fun f g => ov.f f.1 g.1 + ∑ k, f.2 k * g.2 k, fun f g => by simp only [ov.symm f.1, mul_comm], fun g =>
    ⟨fun a b => by simp only [Prod.fst_add, Prod.snd_add, Pi.add_apply]; lin; /-> ⊢ ov.f a.1 g.1 + ov.f b.1 g.1 + ∑ x, (a.2 x + b.2 x) * g.2 x = ov.f a.1 g.1 + ∑ k, a.2 k * g.2 k + (ov.f b.1 g.1 + ∑ k, b.2 k * g.2 k) -/ tensor,
     fun c a => by simp only [Prod.smul_fst, Prod.smul_snd, Pi.smul_apply, smul_eq_mul]; lin; /-> ⊢ c * ov.f a.1 g.1 + ∑ x, c * a.2 x * g.2 x = c * (ov.f a.1 g.1 + ∑ k, a.2 k * g.2 k) -/ tensor⟩⟩
theorem exists_sys {ψ : Config 19 → ℝ} (hP : Pauli 10 ψ) (hψ : Rapid ψ) (h1 : ∫ x, ψ x ^ 2 = 1) (m : ℕ) :
    ∃ Y : Sys (Fn × (Fin m → ℝ)) Fock, Y.S = (stOf (Fock.embed 10 ψ)).fst _ ∧ Y.ip = ipx m := by
  obtain ⟨g, hg, g1⟩ := exists_unit_orbital
  --> g : Space → ℝ;  hg : Tame g;  g1 : ∫ (y : Space), g y * g y = 1
  obtain ⟨F, hF⟩ : ∃ F : Fin 2 → (Fn × (Fin m → ℝ)) →ₗ[ℝ] Label × Space → ℝ,
      ∀ s e z, F s e z = tag (⟨s, 0⟩ : Label) e.1.v z + ∑ k : Fin m, e.2 k * tag (⟨s, k + 1⟩ : Label) g z :=
    ⟨fun s => { toFun e z := tag (⟨s, 0⟩ : Label) e.1.v z + ∑ k : Fin m, e.2 k * tag (⟨s, k + 1⟩ : Label) g z
                map_add' a b := by ext; simp only [tag, Prod.fst_add, Prod.snd_add, v_add, Pi.add_apply]; /-> s : Fin 2;  a b : Fn × (Fin m → ℝ);  x✝ : Label × Space  ⊢ (long) -/ tensor
                map_smul' c a := by ext; simp only [tag, Prod.smul_fst, Prod.smul_snd, v_smul, Pi.smul_apply, smul_eq_mul, RingHom.id_apply]; tensor }, fun _ _ _ => rfl⟩
  have t0 (s : ℕ) (f : Fn) := tame_orbital ⟨s, 0⟩ f.rapid
  --> t0 : ∀ (s : ℕ) (f : Fn), Tame (tag { spin := s, copy := 0 } f.v)
  have t1 (s k : ℕ) (c : ℝ) := (hg.tag (volume_label ⟨s, k + 1⟩)).const_mul c
  --> t1 : ∀ (s k : ℕ) (c : ℝ), Tame fun x => c * tag { spin := s, copy := k + 1 } g x
  have tF (s e) : Tame (F s e) := by rw [funext (hF s e)]; /-> ⊢ Tame fun x => tag { spin := ↑s, copy := 0 } e.1.v x + ∑ k, e.2 k * tag { spin := ↑s, copy := ↑k + 1 } g x -/ exact (t0 ..).add (.sum fun _ _ => t1 ..)
  have z0 (s : Fin 2) (e t y) : F s e (⟨t, 0⟩, y) = if t = s then e.1.v y else 0 := by simp [hF, tag]
  have z1 (s : Fin 2) (e t y) (k : Fin m) : F s e (⟨t, k + 1⟩, y) = if t = s then e.2 k * g y else 0 := by
    by_cases h : t = s <;> simp [hF, tag, h, Fin.val_inj]
  have gr (s t e e') : ∫ z, F s e z * F t e' z = if s = t then (ipx m).f e e' else 0 := by
    simp only [hF s e, add_mul, sum_mul]
    --> ⊢ ∫ (z : Label × Space), tag { spin := ↑s, copy := 0 } e.1.v z * (F t) e' z + ∑ i, e.2 i * tag { spin := ↑s, copy := ↑i + 1 } g z * (F t) e' z = if s = t then (ipx m).f e e' else 0
    rw [integral_add ((t0 ..).mul (tF ..).1).2 (Tame.sum fun k _ => (t1 ..).mul (tF ..).1).2,
      integral_finsetSum _ fun k _ => ((t1 ..).mul (tF ..).1).2]
    --> ⊢ (∫ (a : Label × Space), tag { spin := ↑s, copy := 0 } e.1.v a * (F t) e' a) + ∑ i, ∫ (a : Label × Space), e.2 i * tag { spin := ↑s, copy := ↑i + 1 } g a * (F t) e' a = if s = t then (ipx m).f e e' else 0
    simp only [mul_assoc, integral_const_mul, integral_tag (volume_label _), z0, z1, Fin.val_inj]
    --> ⊢ ((∫ (y : Space), e.1.v y * if s = t then e'.1.v y else 0) + ∑ x, e.2 x * ∫ (y : Space), g y * if s = t then e'.2 x * g y else 0) = if s = t then (ipx m).f e e' else 0
    split_ifs
    --> h✝ : s = t
    --> ⊢ (∫ (y : Space), e.1.v y * e'.1.v y) + ∑ x, e.2 x * ∫ (y : Space), g y * (e'.2 x * g y) = (ipx m).f e e'
    · simp only [mul_left_comm (g _), integral_const_mul, g1, mul_one]; /-> ⊢ (∫ (y : Space), e.1.v y * e'.1.v y) + ∑ x, e.2 x * e'.2 x = (ipx m).f e e' -/ rfl
    --> h✝ : ¬s = t  ⊢ (∫ (y : Space), e.1.v y * 0) + ∑ x, e.2 x * ∫ (y : Space), g y * 0 = 0
    · simp
  have bd (s) := (Bounded.const (X := Space) 1).onSpin s
  --> bd : ∀ (s : ℕ), Bounded (onSpin s fun x => 1)
  have pj (t s : Fin 2) (e) : (fun z => onSpin t (fun _ => 1) z * F s e z) = if s = t then F s e else 0 := by
    ext ⟨⟨r, k⟩, y⟩
    --> y : Space;  r k : ℕ
    --> ⊢ onSpin (↑t) (fun x => 1) ({ spin := r, copy := k }, y) * (F s) e ({ spin := r, copy := k }, y) = (if s = t then (F s) e else 0) ({ spin := r, copy := k }, y)
    by_cases hz : r = s
    --> hz : r = ↑s
    · by_cases h : s = t <;> simp [onSpin, hz, h, Fin.val_inj]
    --> hz : ¬r = ↑s
    · split <;> simp [hF, tag, hz]
  --> pj : ∀ (t s : Fin 2) (e : Fn × (Fin m → ℝ)), (fun z => onSpin (↑t) (fun x => 1) z * (F s) e z) = if s = t then (F s) e else 0
  have once (s e) : remove (F s e) (Fock.embed 10 ψ) = an s e.1 (Fock.embed 10 ψ) :=
    remove_embed hψ (tF ..) (t0 ..) (by rintro ⟨⟨r, k⟩, y⟩ (rfl : k = 0); /-> s : Fin 2;  e : Fn × (Fin m → ℝ);  y : Space;  r : ℕ  ⊢ (F s) e ({ spin := r, copy := 0 }, y) = (tg ↑s) e.1 ({ spin := r, copy := 0 }, y) -/ simp [hF, tag, tg])
  have twice (s t e e') : remove (F t e') (remove (F s e) (Fock.embed 10 ψ)) = an t e'.1 (an s e.1 (Fock.embed 10 ψ)) := by
    rw [once, an_eq, an_eq, Fock.destroy_destroy t s, ← an_eq t, ← once]; /-> ⊢ (remove ((F t) e')) ((Fock.destroy (↑s) e.1.v) (Fock.embed 10 ψ)) = -(Fock.destroy (↑s) e.1.v) ((remove ((F t) e')) (Fock.embed 10 ψ)) -/ exact remove_remove ..
  have nn (s) : Fock.number s (fun _ => 1) (Fock.embed 10 ψ) = (spinCount 19 10 s : ℝ) • Fock.embed 10 ψ := by
    simp only [Fock.number_embed s hψ measurable_const fun _ => le_refl |(1 : ℝ)|, sum_const, card_spin (show 10 ≤ 19 by norm_num), nsmul_one, Fock.embed_smul hψ]
  --> nn : ∀ (s : ℕ), (Fock.number s fun x => 1) (Fock.embed 10 ψ) = ↑(spinCount 19 10 s) • Fock.embed 10 ψ
  refine ⟨{
    ip := ipx m, Ψ := Fock.embed 10 ψ, S := (stOf (Fock.embed 10 ψ)).fst _, N := fun s => Fock.number s fun _ => 1
    a := fun s => linOf remove (fun _ c Φ h => remove_sum Φ (fun i _ => h i) c) (F s) (tF s)
    c := fun s => linOf FockSpace.add (fun _ c Φ h => add_sum Φ (fun i _ => h i) c) (F s) (tF s)
    one := by simpa only [Fock.inner_embed hP hψ hψ, sq] using h1
    adj := fun _ _ _ _ => inner_add ..
    aa := fun _ _ _ _ _ => remove_remove ..
    ac := fun s f t g u => by rw [← gr]; exact remove_add u (tF ..) (tF ..)
    γ := fun f g => by simp only [St.fst, stOf, ← once]; rfl
    D := fun f g f' g' => by
      --> hg : Tame g✝;  g1 : ∫ (y : Space), g✝ y * g✝ y = 1
      --> hF : ∀ (s : Fin 2) (e : Fn × (Fin m → ℝ)) (z : Label × Space), (F s) e z = … + ∑ k, e.2 k * tag { spin := ↑s, copy := ↑k + 1 } g✝ z
      --> t1 : ∀ (s k : ℕ) (c : ℝ), Tame fun x => c * tag { spin := s, copy := k + 1 } g✝ x
      --> z1 : ∀ (s : Fin 2) (e : Fn × (Fin m → ℝ)) (t : ℕ) (y : Space) (k : Fin m), … = if t = ↑s then e.2 k * g✝ y else 0
      --> f g f' g' : Fn × (Fin m → ℝ)
      --> ⊢ ((stOf (Fock.embed 10 ψ)).fst (Fin m → ℝ)).D f g f' g' = ∑ s, ∑ t, ⟪((linOf remove ⋯ (F t) ⋯) g) (((linOf remove ⋯ (F s) ⋯) f) (Fock.embed 10 ψ)), ((linOf remove ⋯ (F t) ⋯) g') (((linOf remove ⋯ (F s) ⋯) f') (Fock.embed 10 ψ))⟫
      dsimp only [St.fst, stOf]; /-> ⊢ ∑ s, ∑ t, ⟪((an ↑t) g.1) (((an ↑s) f.1) (Fock.embed 10 ψ)), ((an ↑t) g'.1) (((an ↑s) f'.1) (Fock.embed 10 ψ))⟫ = … -/ exact sum_congr rfl fun s _ => sum_congr rfl fun t _ => by rw [← twice, ← twice]; /-> s : Fin 2;  x✝¹ : s ∈ univ;  t : Fin 2;  x✝ : t ∈ univ  ⊢ ⟪(remove ((F t) g)) ((remove ((F s) f)) (Fock.embed 10 ψ)), (remove ((F t) g')) ((remove ((F s) f')) (Fock.embed 10 ψ))⟫ = … -/ rfl
    N0 := by rw [nn]; /-> ⊢ ↑(spinCount 19 10 ↑0) • Fock.embed 10 ψ = 10 • Fock.embed 10 ψ -/ simp [spinCount]
    N1 := by rw [nn]; /-> ⊢ ↑(spinCount 19 10 ↑1) • Fock.embed 10 ψ = 9 • Fock.embed 10 ψ -/ simp [spinCount]
    Na := fun t s f u => (total_remove u (bd t) (tF s f)).trans (by rw [pj]; /-> t s : Fin 2;  f : Fn × (Fin m → ℝ);  u : Fock  ⊢ (remove ((F s) f)) ((total (onSpin ↑t fun x => 1)) u) - (remove (if s = t then (F s) f else 0)) u = ((linOf remove ⋯ (F s) ⋯) f) ((Fock.number ↑t fun x => 1) u) - (if s = t then 1 else 0) • ((linOf remove ⋯ (F s) ⋯) f) u -/ split <;> simp [remove_zero] <;> rfl)
    Nc := fun t s f u => (total_add u (bd t) (tF s f)).trans (by rw [pj]; /-> t s : Fin 2;  f : Fn × (Fin m → ℝ);  u : Fock  ⊢ (add ((F s) f)) ((total (onSpin ↑t fun x => 1)) u) + (add (if s = t then (F s) f else 0)) u = ((linOf add ⋯ (F s) ⋯) f) ((Fock.number ↑t fun x => 1) u) + (if s = t then 1 else 0) • ((linOf add ⋯ (F s) ⋯) f) u -/ split <;> simp [add_zero'] <;> rfl)
    le := fun n φ o s u => sum_remove_le u (fun p _ => tF s (φ p)) (bd s) fun w hw => by
      --> n : ℕ;  φ : ℕ → Fn × (Fin m → ℝ);  o : ∀ p < n, ∀ q < n, (ipx m).f (φ p) (φ q) = dl p q;  s : Fin 2
      --> u : Fock;  w : Label × Space → ℝ;  hw : Tame w
      --> ⊢ ∑ i ∈ range n, (∫ (y : Label × Space), (F s) (φ i) y * w y) ^ 2 ≤ ∫ (y : Label × Space), onSpin (↑s) (fun x => 1) y * w y * w y
      refine le_of_eq_of_le (sum_congr rfl fun p hp => ?_) ((bessel (range n) (fun p _ => (tF s (φ p)).memLp)
        (fun p hp q hq => by rw [gr, if_pos rfl, o p (mem_range.1 hp) q (mem_range.1 hq)]; rfl) ((bd s).mul_tame hw).memLp).trans_eq ?_)
      --> p : ℕ;  hp : p ∈ range n
      --> ⊢ (∫ (y : Label × Space), (F s) (φ p) y * w y) ^ 2 = (∫ (x : Label × Space), (F s) (φ p) x * (onSpin (↑s) (fun x => 1) x * w x)) ^ 2
      · congr 2; ext z
        --> z : Label × Space  ⊢ (F s) (φ p) z * w z = (F s) (φ p) z * (onSpin (↑s) (fun x => 1) z * w z)
        rw [← mul_assoc, mul_comm _ (onSpin ..), congrFun (pj s s _) z, if_pos rfl]
      --> ⊢ ∫ (x : Label × Space), (onSpin (↑s) (fun x => 1) x * w x) ^ 2 = …
      · simp +contextual [onSpin, sq] }, rfl, rfl⟩

theorem pos_of {ψ : Config 19 → ℝ} (hP : Pauli 10 ψ) (hψ : Rapid ψ) (h1 : ∫ x, ψ x ^ 2 = 1) {m : ℕ} {φ : ℕ → Fn}
    (h : Numerics.psd m fun p q => dl p q - ov.f (φ p) (φ q)) : Pos (stOf (Fock.embed 10 ψ)) ov m φ := by
  obtain ⟨Y, hS, hi⟩ := exists_sys hP hψ h1 m
  --> Y : Sys (Fn × (Fin m → ℝ)) Fock;  hS : Y.S = (stOf (Fock.embed 10 ψ)).fst (Fin m → ℝ)
  --> hi : Y.ip = ipx m
  obtain ⟨L, hL⟩ := psd_factor h fun p _ q _ => by rw [dl_comm, ov.symm]
  --> L : ℕ → Fin m → ℝ;  hL : ∀ i < m, ∀ j < m, dl i j - ov.f (φ i) (φ j) = ∑ a, L i a * L j a
  let φ' (p) : Fn × (Fin m → ℝ) := (φ p, L p)
  have o {n} (hn : n ≤ m) : ∀ p < n, ∀ q < n, Y.ip.f (φ' p) (φ' q) = dl p q := fun p hp q hq => by
    --> n : ℕ;  hn : n ≤ m;  p : ℕ;  hp : p < n;  q : ℕ;  hq : q < n  ⊢ Y.ip.f (φ' p) (φ' q) = dl p q
    rw [hi]; simp only [ipx, φ', ← hL p (by omega) q (by omega)]; /-> ⊢ ov.f (φ p) (φ q) + (dl p q - ov.f (φ p) (φ q)) = dl p q -/ ring
  have cf (n) (f : ℕ → Fn × (Fin m → ℝ)) (c) : (cmb n f c).1 = cmb n (fun p => (f p).1) c := by simp [cmb, Prod.fst_sum]
  have i0 (f g : Fn) : (ipx m).f (f, 0) (g, 0) = ov.f f g := by simp [ipx]
  constructor
  --> ⊢ ∀ (f : Fn), 0 ≤ (stOf (Fock.embed 10 ψ)).γ.f f f
  · dsimp only [stOf]; /-> ⊢ ∀ (f : Fn), 0 ≤ ∑ s, ⟪((an ↑s) f) (Fock.embed 10 ψ), ((an ↑s) f) (Fock.embed 10 ψ)⟫ -/ exact fun f => sum_nonneg fun _ _ => real_inner_self_nonneg
  --> ⊢ ∀ (ι : Type) (s : Finset ι) (f g : ι → Fn), 0 ≤ ∑ i ∈ s, ∑ j ∈ s, (stOf (Fock.embed 10 ψ)).D (f i) (g i) (f j) (g j)
  · intro ι I f g
    --> ι : Type;  I : Finset ι;  f g : ι → Fn
    --> ⊢ 0 ≤ ∑ i ∈ I, ∑ j ∈ I, (stOf (Fock.embed 10 ψ)).D (f i) (g i) (f j) (g j)
    refine (sum_nonneg fun (s : Fin 2) (_ : s ∈ univ) => sum_nonneg fun (t : Fin 2) (_ : t ∈ univ) =>
      real_inner_self_nonneg (x := ∑ i ∈ I, an t (g i) (an s (f i) (Fock.embed 10 ψ)))).trans ?_
    --> ⊢ ∑ i, ∑ i_1, ⟪∑ i_2 ∈ I, ((an ↑i_1) (g i_2)) (((an ↑i) (f i_2)) (Fock.embed 10 ψ)), ∑ i_2 ∈ I, ((an ↑i_1) (g i_2)) (((an ↑i) (f i_2)) (Fock.embed 10 ψ))⟫ ≤ …
    simp only [stOf, inner_sum, sum_inner]; /-> ⊢ ∑ x, ∑ x_1, ∑ x_2 ∈ I, ∑ i ∈ I, ⟪((an ↑x_1) (g i)) (((an ↑x) (f i)) (Fock.embed 10 ψ)), ((an ↑x_1) (g x_2)) (((an ↑x) (f x_2)) (Fock.embed 10 ψ))⟫ ≤ ∑ i ∈ I, ∑ j ∈ I, ∑ s, ∑ t, ⟪((an ↑t) (g i)) (((an ↑s) (f i)) (Fock.embed 10 ψ)), ((an ↑t) (g j)) (((an ↑s) (f j)) (Fock.embed 10 ψ))⟫ -/ tensor
  --> ⊢ ∀ n ≤ m, ∀ (τ : ℕ → Fn) (l : ℝ), 0 ≤ (stOf (Fock.embed 10 ψ)).G0 n φ τ l
  · intro n hn τ l; have := Y.g0 (o hn) (fun q => (τ q, 0)) l; /-> n : ℕ;  hn : n ≤ m;  τ : ℕ → Fn;  l : ℝ;  this : 0 ≤ Y.S.G0 n φ' (fun q => (τ q, 0)) l -/ rwa [hS] at this
  --> ⊢ ∀ n ≤ m, ∀ (τ : ℕ → Fn), 0 ≤ (stOf (Fock.embed 10 ψ)).G1 n φ τ
  · intro n hn τ; have := Y.g1 (o hn) (fun q => (τ q, 0)); /-> n : ℕ;  hn : n ≤ m;  τ : ℕ → Fn;  this : 0 ≤ Y.S.G1 n φ' fun q => (τ q, 0) -/ rwa [hS] at this
  --> ⊢ ∀ n ≤ m, ∀ (K : ℕ) (ξ : ℕ → Fn) (t : ℕ → ℕ → ℝ), (stOf (Fock.embed 10 ψ)).G0 n φ (fun q => cmb K ξ (t q)) 0 ≤ (2 * ∑ a ∈ range K, ∑ q ∈ range n, t q a * t q a) * ∑ a ∈ range K, (stOf (Fock.embed 10 ψ)).γ.f (ξ a) (ξ a) ∧ ((stOf (Fock.embed 10 ψ)).G1 n φ fun q => cmb K ξ (t q)) ≤ (2 * ∑ a ∈ range K, ∑ q ∈ range n, t q a * t q a) * ∑ a ∈ range K, (stOf (Fock.embed 10 ψ)).γ.f (ξ a) (ξ a)
  · intro n hn K ξ t; /-> n : ℕ;  hn : n ≤ m;  K : ℕ;  ξ : ℕ → Fn;  t : ℕ → ℕ → ℝ -/ simpa only [hS, St.G0, St.G1, St.fst, cf] using Y.b (o hn) K (fun q => (ξ q, 0)) t
  --> ⊢ ∀ n ≤ m, ∀ (t : ℕ → ℕ → ℝ), 0 ≤ (stOf (Fock.embed 10 ψ)).Dq n φ t + ∑ p ∈ range n, ∑ q ∈ range n, t p q * (4 * t p q - 2 * t q p) + ∑ p ∈ range n, ∑ r ∈ range n, ∑ q ∈ range n, (t q p * t r q + t p q * t q r - 2 * t q p * t q r - 2 * t p q * t r q) * (stOf (Fock.embed 10 ψ)).γ.f (φ p) (φ r)
  · intro n hn t; have := Y.q (o hn) t; /-> n : ℕ;  hn : n ≤ m;  t : ℕ → ℕ → ℝ;  this : 0 ≤ Y.S.Dq n φ' t + ∑ p ∈ range n, ∑ q ∈ range n, t p q * (4 * t p q - 2 * t q p) + ∑ p ∈ range n, ∑ r ∈ range n, ∑ q ∈ range n, (t q p * t r q + t p q * t q r - 2 * t q p * t q r - 2 * t p q * t r q) * Y.S.γ.f (φ' p) (φ' r) -/ rwa [hS] at this
  --> ⊢ ∀ n ≤ m, ∀ (ξ : Fn) (τ : ℕ → ℕ → Fn) (l : ℕ → ℝ), 0 ≤ (stOf (Fock.embed 10 ψ)).γ.f ξ ξ + 2 * (stOf (Fock.embed 10 ψ)).γ.f ξ (cmb n φ l) + 2 * ∑ i ∈ range n, ∑ j ∈ range n, (stOf (Fock.embed 10 ψ)).D ξ (τ i j) (φ i) (φ j) + (stOf (Fock.embed 10 ψ)).A2 ov n φ τ l
  · intro n hn ξ τ l
    --> n : ℕ;  hn : n ≤ m;  ξ : Fn;  τ : ℕ → ℕ → Fn;  l : ℕ → ℝ
    have := Y.t2 (o hn) (ξ, 0) (fun i j => (τ i j, 0)) l
    --> this : 0 ≤ Y.S.γ.f (ξ, 0) (ξ, 0) + 2 * Y.S.γ.f (ξ, 0) (cmb n φ' l) + 2 * ∑ i ∈ range n, ∑ j ∈ range n, Y.S.D (ξ, 0) (τ i j, 0) (φ' i) (φ' j) + Y.S.A2 Y.ip n φ' (fun i j => (τ i j, 0)) l
    simp only [hS, hi, St.A2, i0] at this
    rw [← cf n φ']; /-> ⊢ 0 ≤ (stOf (Fock.embed 10 ψ)).γ.f ξ ξ + 2 * (stOf (Fock.embed 10 ψ)).γ.f ξ (cmb n φ' l).1 + … + … -/ exact this
  --> ⊢ ∀ n ≤ m, ∀ c < m, ∀ (t : ℕ → ℕ → ℕ → ℝ), (∀ (j x : ℕ), t j c x = 0 ∧ t j x c = 0) → 0 ≤ 2 - (stOf (Fock.embed 10 ψ)).γ.f (φ c) (φ c) + 2 * ∑ x ∈ range m, ∑ y ∈ range m, (stOf (Fock.embed 10 ψ)).D (φ c) (cmb n φ fun x_1 => t x_1 x y) (φ x) (φ y) + ∑ j ∈ range n, (stOf (Fock.embed 10 ψ)).Dq m φ (t j) + (stOf (Fock.embed 10 ψ)).A2 zeroB m φ (fun x y => cmb n φ fun x_1 => t x_1 x y) fun x => 0
  · intro n hn c hc t ht
    --> n : ℕ;  hn : n ≤ m;  c : ℕ;  hc : c < m;  t : ℕ → ℕ → ℕ → ℝ
    --> ht : ∀ (j x : ℕ), t j c x = 0 ∧ t j x c = 0
    have := Y.t2' (o le_rfl) (φ' c) (fun x y => cmb n φ' (t · x y))
    --> this : 0 ≤ 2 * Y.ip.f (φ' c) (φ' c) - Y.S.γ.f (φ' c) (φ' c) - 2 * ∑ i ∈ range m, ∑ j ∈ range m, (2 * Y.ip.f (φ' c) (φ' i) * Y.S.γ.f (cmb n φ' fun x => t x i j) (φ' j) - Y.ip.f (φ' c) (φ' j) * Y.S.γ.f (cmb n φ' fun x => t x i j) (φ' i) - Y.S.D (φ' c) (cmb n φ' fun x => t x i j) (φ' i) (φ' j)) + Y.S.A2 Y.ip m φ' (fun x y => cmb n φ' fun x_1 => t x_1 x y) fun x => 0
    have z (k) (x) (hx : x ∈ range m) : Y.ip.f (φ' c) (φ' x) * Y.S.γ.f (cmb n φ' (t · x k)) (φ' k) = 0 ∧ Y.ip.f (φ' c) (φ' x) * Y.S.γ.f (cmb n φ' (t · k x)) (φ' k) = 0 := by
      rw [o le_rfl c hc x (mem_range.1 hx), dl]; split
      --> h✝ : c = x  ⊢ 1 * … = 0 ∧ 1 * … = 0
      · subst x; /-> hx : c ∈ range m  ⊢ 1 * Y.S.γ.f (cmb n φ' fun x => t x c k) (φ' k) = 0 ∧ 1 * Y.S.γ.f (cmb n φ' fun x => t x k c) (φ' k) = 0 -/ simp [ht, cmb, bl_zero]
      --> h✝ : ¬c = x  ⊢ 0 * … = 0 ∧ 0 * … = 0
      · simp
    simp +contextual only [mul_assoc, z, o le_rfl c hc c hc, dl, if_true, mul_zero, sub_zero, zero_sub, St.A2, Y.ipc (o hn)] at this
    simp only [hS, St.G0, St.G1, St.fst, Prod.fst_sub, Prod.smul_fst, cf] at this
    refine this.trans ?_
    simp only [St.A2, St.Dq, zeroB, St.G0, St.G1, φ', cmb]; lin; tensor
  --> ⊢ ∀ n ≤ m, ∀ (x : ℕ → ℝ), (stOf (Fock.embed 10 ψ)).γ.f (cmb n φ x) (cmb n φ x) ≤ 2 * ∑ p ∈ range n, x p * x p
  · intro n hn x
    --> n : ℕ;  hn : n ≤ m;  x : ℕ → ℝ
    have := sum_nonneg fun s (_ : s ∈ univ) => real_inner_self_nonneg (x := Y.c s (cmb n φ' x) Y.Ψ)
    --> this : 0 ≤ ∑ i, ⟪((Y.c i) (cmb n φ' x)) Y.Ψ, ((Y.c i) (cmb n φ' x)) Y.Ψ⟫
    rw [Y.cc1, Y.ipc (o hn), hS, sub_nonneg] at this
    --> this : ((stOf (Fock.embed 10 ψ)).fst (Fin m → ℝ)).γ.f (cmb n φ' x) (cmb n φ' x) ≤ 2 * ∑ p ∈ range n, x p * x p
    rw [← cf n φ']; /-> ⊢ (stOf (Fock.embed 10 ψ)).γ.f (cmb n φ' x).1 (cmb n φ' x).1 ≤ 2 * ∑ p ∈ range n, x p * x p -/ exact this
  --> ⊢ ∀ n ≤ m, ∀ (g : Fn), ∑ q ∈ range n, (stOf (Fock.embed 10 ψ)).D g (φ q) g (φ q) ≤ 18 * (stOf (Fock.embed 10 ψ)).γ.f g g
  · intro n hn g; have := Y.c1 (o hn) (g, 0); /-> n : ℕ;  hn : n ≤ m;  g : Fn;  this : ∑ q ∈ range n, Y.S.D (g, 0) (φ' q) (g, 0) (φ' q) ≤ 18 * Y.S.γ.f (g, 0) (g, 0) -/ rwa [hS] at this
  --> ⊢ ∀ n ≤ m, ∀ (x : ℕ → ℝ), 18 * (stOf (Fock.embed 10 ψ)).γ.f (cmb n φ x) (cmb n φ x) - ∑ q ∈ range n, (stOf (Fock.embed 10 ψ)).D (cmb n φ x) (φ q) (cmb n φ x) (φ q) ≤ (2 * ∑ p ∈ range n, x p * x p) * (19 - ∑ p ∈ range n, (stOf (Fock.embed 10 ψ)).γ.f (φ p) (φ p))
  · intro n hn x
    --> n : ℕ;  hn : n ≤ m;  x : ℕ → ℝ
    have := Y.c2 (o hn) (cmb n φ' x)
    --> this : 18 * Y.S.γ.f (cmb n φ' x) (cmb n φ' x) - ∑ q ∈ range n, Y.S.D (cmb n φ' x) (φ' q) (cmb n φ' x) (φ' q) ≤ 2 * Y.ip.f (cmb n φ' x) (cmb n φ' x) * (19 - ∑ p ∈ range n, Y.S.γ.f (φ' p) (φ' p)) + 2 * (Y.ip.f (cmb n φ' x) (cmb n φ' x) - ∑ p ∈ range n, Y.ip.f (φ' p) (cmb n φ' x) * Y.ip.f (φ' p) (cmb n φ' x)) + 2 * (∑ p ∈ range n, Y.ip.f (φ' p) (cmb n φ' x) * Y.S.γ.f (φ' p) (cmb n φ' x) - Y.S.γ.f (cmb n φ' x) (cmb n φ' x))
    have e (p) (hp : p ∈ range n) : Y.ip.f (φ' p) (cmb n φ' x) = x p := by
      unfold cmb; lin; simp +contextual only [o hn, ← mem_range, hp]; /-> ⊢ ∑ x_1 ∈ range n, x x_1 * dl p x_1 = x p -/ simp [dl, mem_range.1 hp]
    have e2 : ∑ p ∈ range n, x p * Y.S.γ.f (φ' p) (cmb n φ' x) = Y.S.γ.f (cmb n φ' x) (cmb n φ' x) := by unfold cmb; lin; /-> ⊢ ∑ x_1 ∈ range n, x x_1 * ∑ x_2 ∈ range n, x x_2 * Y.S.γ.f (φ' x_1) (φ' x_2) = ∑ x_1 ∈ range n, x x_1 * ∑ x_2 ∈ range n, x x_2 * Y.S.γ.f (φ' x_2) (φ' x_1) -/ tensor
    simp +contextual only [e, e2, Y.ipc (o hn), sub_self, mul_zero, add_zero] at this
    --> this : … ≤ (2 * ∑ p ∈ range n, x p * x p) * …
    rw [hS] at this; rw [← cf n φ']; exact this
  --> ⊢ ∀ (K : ℕ) (α : ℕ → Fn) (β : ℕ → ℕ → ℝ), ∑ p ∈ range K, ∑ q ∈ range K, (stOf (Fock.embed 10 ψ)).D (α p) (cmb m φ (β p)) (α q) (cmb m φ (β q)) ≤ (2 * ∑ p ∈ range K, ∑ x ∈ range m, β p x * β p x) * ∑ p ∈ range K, (stOf (Fock.embed 10 ψ)).γ.f (α p) (α p)
  · intro K α β; /-> K : ℕ;  α : ℕ → Fn;  β : ℕ → ℕ → ℝ -/ simpa only [hS, St.fst, cf] using Y.pn (o le_rfl) K (fun q => (α q, 0)) β
end TN
end
end

-- Module Lift
section
set_option maxHeartbeats 200000
noncomputable section
namespace TN
open Finset QM Real
open scoped RealInnerProductSpace
inductive Fr : (BF Fn → ℝ) → Prop
  | ev (f g) : Fr fun B => B.f f g
  | add {p q} : Fr p → Fr q → Fr fun B => p B + q B
  | mul {p} (c : ℝ) : Fr p → Fr fun B => c * p B
theorem Fr.sub {p q} (a : Fr p) (b : Fr q) : Fr fun B => p B - q B := by
  simpa [sub_eq_add_neg] using a.add (b.mul (-1))
theorem Fr.sum {n : ℕ} {p : ℕ → BF Fn → ℝ} (a : ∀ i, Fr (p i)) : Fr fun B => ∑ i ∈ range n, p i B := by
  induction n with
  --> ⊢ Fr fun B => ∑ i ∈ range 0, p i B
  | zero => simpa using (Fr.ev 0 0).mul 0
  --> ih : Fr fun B => ∑ i ∈ range n, p i B  ⊢ Fr fun B => ∑ i ∈ range (n + 1), p i B
  | succ n ih => simpa only [sum_range_succ] using ih.add (a n)
def rk (u : Fn) : BF Fn := ⟨fun f g => ov.f f u * ov.f g u, fun _ _ => mul_comm .., fun g => ⟨fun a b => by lin; ring, fun c a => by lin; /-> ⊢ c * ov.f a u * ov.f g u = c • (ov.f a u * ov.f g u) -/ exact mul_assoc ..⟩⟩
structure Wf (ψ : Config 19 → ℝ) : Prop where
  t : Test ψ
  p : Pauli 10 ψ
  n : ∫ x, ψ x ^ 2 = 1
abbrev st (ψ : Config 19 → ℝ) := stOf (Fock.embed 10 ψ)
variable {ψ : Config 19 → ℝ} (W : Wf ψ)
def Q1 (ψ : Config 19 → ℝ) (v : Space → ℝ) : ℝ := ∑ i, ((∫ x, gradSqOf i ψ x) / 2 + ∫ x, v (x i) * ψ x ^ 2)
def Q2 (ψ : Config 19 → ℝ) (s : Space → ℝ) : ℝ := ∑ i, ∑ j ∈ Iio i, ∫ x, s (x i - x j) * ψ x ^ 2
include W
theorem γ_eq (f g : Fn) : (st ψ).γ.f f g = ∑ i, rdm₁ ψ i f.v g.v := by
  rw [sum_by_spin 10, sum_range]; simp only [stOf, an_eq]
  --> ⊢ ∑ s, ⟪(Fock.destroy (↑s) f.v) (Fock.embed 10 ψ), (Fock.destroy (↑s) g.v) (Fock.embed 10 ψ)⟫ = ∑ i, ∑ i with spin 10 i = ↑i, rdm₁ ψ i f.v g.v
  exact sum_congr rfl fun s _ => Fock.inner_destroy₁ _ W.p W.t.rapid f.rapid g.rapid
theorem lift1 {v : Space → ℝ} (hv : Weight v) {q} (hq : Fr q) (h : ∀ u : Fn, Test u.v → 0 ≤ form₁ v u.v u.v + q (rk u)) :
    0 ≤ Q1 ψ v + q (st ψ).γ := by
  obtain ⟨ι, _, F, G, e⟩ : ∃ (ι : Type) (_ : Fintype ι) (F G : ι → Fn), ∀ B, q B = ∑ k, B.f (F k) (G k) := by
    clear h; induction hq with
    --> f g : Fn  ⊢ ∃ ι x F G, ∀ (B : BF Fn), (fun B => B.f f g) B = ∑ k, B.f (F k) (G k)
    | ev f g => exact ⟨Unit, inferInstance, fun _ => f, fun _ => g, by simp⟩
    --> a✝¹ : Fr p✝;  a✝ : Fr q✝;  a : ∃ ι x F G, ∀ (B : BF Fn), p✝ B = ∑ k, B.f (F k) (G k)
    --> b : ∃ ι x F G, ∀ (B : BF Fn), q✝ B = ∑ k, B.f (F k) (G k)
    --> ⊢ ∃ ι x F G, ∀ (B : BF Fn), (fun B => p✝ B + q✝ B) B = ∑ k, B.f (F k) (G k)
    | add _ _ a b => obtain ⟨ι, _, F, G, e⟩ := a; obtain ⟨κ, _, F', G', e'⟩ := b; /-> ι : Type;  w✝¹ : Fintype ι;  F G : ι → Fn;  e : ∀ (B : BF Fn), p✝ B = ∑ k, B.f (F k) (G k);  κ : Type;  w✝ : Fintype κ;  F' G' : κ → Fn;  e' : ∀ (B : BF Fn), q✝ B = ∑ k, B.f (F' k) (G' k) -/ exact ⟨ι ⊕ κ, inferInstance, Sum.elim F F', Sum.elim G G', by simp [e, e']⟩
    --> c : ℝ;  a✝ : Fr p✝;  a : ∃ ι x F G, ∀ (B : BF Fn), p✝ B = ∑ k, B.f (F k) (G k)
    --> ⊢ ∃ ι x F G, ∀ (B : BF Fn), (fun B => c * p✝ B) B = ∑ k, B.f (F k) (G k)
    | mul c _ a => obtain ⟨ι, _, F, G, e⟩ := a; /-> ι : Type;  w✝ : Fintype ι;  F G : ι → Fn;  e : ∀ (B : BF Fn), p✝ B = ∑ k, B.f (F k) (G k) -/ exact ⟨ι, inferInstance, fun k => c • F k, G, by simp [e, bl_smul, mul_sum]⟩
  --> ι : Type;  w✝ : Fintype ι;  F G : ι → Fn;  e : ∀ (B : BF Fn), q B = ∑ k, B.f (F k) (G k)
  classical
  have k (i) := lift₁ (t := univ) (e := 0) (f := fun k : ι ⊕ ι => (Sum.elim F G k).v) (M := Sum.elim (fun a => Sum.elim (fun _ => 0) fun b => if a = b then 1 else 0) fun _ _ => 0)
    W.t i hv (fun _ _ => (Fn.rapid _).weight) fun u hu => by
      --> i : Fin 19;  u : Space → ℝ;  hu : Test u
      --> ⊢ 0 * ∫ (y : Space), u y ^ 2 ≤ form₁ v u u + ∑ a, ∑ b, Sum.elim (fun a => Sum.elim (fun x => 0) fun b => if a = b then 1 else 0) (fun x x_1 => 0) a b * ((∫ (y : Space), (Sum.elim F G a).v y * u y) * ∫ (y : Space), (Sum.elim F G b).v y * u y)
      simpa [e, rk, ov, v_fn hu.rapid] using h (fn u) (by rwa [v_fn hu.rapid])
  --> k : ∀ (i : Fin 19), 0 * ∫ (x : Config 19), ψ x ^ 2 ≤ ((∫ (x : Config 19), gradSqOf i ψ x) / 2 + ∫ (x : Config 19), v (x i) * ψ x ^ 2) + ∑ a, ∑ b, Sum.elim (fun a => Sum.elim (fun x => 0) fun b => if a = b then 1 else 0) (fun x x_1 => 0) a b * rdm₁ ψ i (Sum.elim F G a).v (Sum.elim F G b).v
  simp only [e, γ_eq W, Q1]; rw [sum_comm, ← sum_add_distrib]
  --> ⊢ 0 ≤ ∑ x, (((∫ (x_1 : Config 19), gradSqOf x ψ x_1) / 2 + ∫ (x_1 : Config 19), v (x_1 x) * ψ x_1 ^ 2) + ∑ x_1, rdm₁ ψ x (F x_1).v (G x_1).v)
  exact sum_nonneg fun i _ => by simpa using k i
theorem lift2 {s : Space → ℝ} (hs : Weight s) (ev : ∀ x, s (-x) = s x) {K : ℕ} {c l : ℕ → ℝ}
    (h : ∀ x ≠ 0, 0 < ∑ k ∈ range K, c k * exp (-exp (l k) * ‖x‖ ^ 2) ∧ 1 / ∑ k ∈ range K, c k * exp (-exp (l k) * ‖x‖ ^ 2) ≤ s x)
    {ι : Type} (I : Finset ι) (f g : ι → Fn) (C : ι → ι → ℝ) :
    ∑ a ∈ I, ∑ b ∈ I, (2 * C a b - ∑ k ∈ I, ∑ m ∈ I, C k a * (kerG K c l 0).f ((f k).mul (f m)) ((g k).mul (g m)) * C m b) *
      (st ψ).D (f a) (g a) (f b) (g b) ≤ 2 * Q2 ψ s := by
  have ws : Weight fun y : Config 2 => s (y 0 - y 1) := by fun_prop
  have k (σ τ : ℕ) := lift_pairs (I := I) (f := fun a => (f a).v) (g := fun a => (g a).v)
    (M := fun a b => 2 * C a b - ∑ k ∈ I, ∑ m ∈ I, C k a * (kerG K c l 0).f ((f k).mul (f m)) ((g k).mul (g m)) * C m b) σ τ W.p W.t ws (fun _ _ => ⟨Fn.rapid _, Fn.rapid _⟩) fun u hu _ => by
      --> σ τ : ℕ;  u : (Fin 2 → Space) → ℝ;  hu : Test u;  x✝ : σ = τ → Pauli 2 u
      --> ⊢ ∑ a ∈ I, ∑ b ∈ I, … * ((∫ (y : Fin 2 → Space), (f a).v (y 0) * (g a).v (y 1) * u y) * ∫ (y : Fin 2 → Space), (f b).v (y 0) * (g b).v (y 1) * u y) ≤ ∫ (y : Config 2), s (y 0 - y 1) * u y ^ 2
      obtain ⟨F, hF⟩ : ∃ F : ι → Config 2 → ℝ, ∀ a y, (f a).v (y 0) * (g a).v (y 1) = F a y := ⟨_, fun _ _ => rfl⟩
      have r (a) : Rapid (F a) := by rw [← funext (hF a)]; /-> ⊢ Rapid fun x => (f a).v (x 0) * (g a).v (x 1) -/ exact (f a).rapid.pair (g a).rapid
      obtain ⟨e, he⟩ : ∃ e : ℕ → Config 2 → ℝ, ∀ k y, exp (-exp (l k) * ‖y 0 - y 1‖ ^ 2) = e k y := ⟨_, fun _ _ => rfl⟩
      have we (k) : Weight (e k) := by rw [← funext (he k)]; /-> ⊢ Weight fun x => rexp (-rexp (l k) * ‖x 0 - x 1‖ ^ 2) -/ fun_prop (disch := positivity)
      have N (k a b) : (ker1 (l k)).f ((f a).mul (f b)) ((g a).mul (g b)) = ∫ y, e k y * (F a y * F b y) := by
        simp only [ker1, mul_comm _ (rexp _)]
        --> ⊢ ∫ (x : Space) (y : Space), rexp (-rexp (l k) * ‖x - y‖ ^ 2) * (((f a).mul (f b)).v x * ((g a).mul (g b)).v y) = …
        rw [← integral_prod _ (HermiteGaussian.integrable_pair (wg _) (Fn.rapid _) (Fn.rapid _))]
        --> ⊢ ∫ (z : Space × Space), rexp (-rexp (l k) * ‖z.1 - z.2‖ ^ 2) * (((f a).mul (f b)).v z.1 * ((g a).mul (g b)).v z.2) ∂volume.prod volume = …
        refine ((volume_preserving_finTwoArrow Space).integral_comp' _).symm.trans ?_
        --> ⊢ ∫ (x : Fin 2 → Space), rexp (-rexp (l k) * ‖(MeasurableEquiv.finTwoArrow x).1 - (MeasurableEquiv.finTwoArrow x).2‖ ^ 2) * (((f a).mul (f b)).v (MeasurableEquiv.finTwoArrow x).1 * ((g a).mul (g b)).v (MeasurableEquiv.finTwoArrow x).2) = …
        congr 1; ext y; simp [← hF, ← he]; /-> y : Fin 2 → Space  ⊢ (f a).v (y 0) * (f b).v (y 0) * ((g a).v (y 1) * (g b).v (y 1)) = (f a).v (y 0) * (g a).v (y 1) * ((f b).v (y 0) * (g b).v (y 1)) -/ ring
      obtain ⟨z, hz⟩ : ∃ z : ι → ℝ, ∀ a, ∫ y, F a y * u y = z a := ⟨_, fun _ => rfl⟩
      obtain ⟨x, hx⟩ : ∃ x : ι → ℝ, ∀ a, x a = ∑ b ∈ I, C a b * z b := ⟨_, fun _ => rfl⟩
      have : ∫ y, (2 * ∑ a ∈ I, x a * (F a y * u y) - ∑ k ∈ range K, ∑ a ∈ I, ∑ b ∈ I, c k * x a * x b * (e k y * (F a y * F b y))) ≤ ∫ y, s (y 0 - y 1) * u y ^ 2 := by
        refine integral_mono_ae (by fun_prop) (by fun_prop) ?_
        --> ⊢ (fun y => …) ≤ᵐ[volume] fun y => s (y 0 - y 1) * u y ^ 2
        filter_upwards [ae_distinct] with y hy
        --> y : Config 2;  hy : ∀ (i j : Fin 2), i ≠ j → y i ≠ y j  ⊢ … ≤ s (y 0 - y 1) * u y ^ 2
        obtain ⟨p, q⟩ := h _ (sub_ne_zero.2 (hy 0 1 (by decide)))
        --> p : 0 < ∑ k ∈ range K, c k * rexp (-rexp (l k) * ‖y 0 - y 1‖ ^ 2)
        --> q : 1 / ∑ k ∈ range K, c k * rexp (-rexp (l k) * ‖y 0 - y 1‖ ^ 2) ≤ s (y 0 - y 1)
        simp only [he] at p q
        --> p : 0 < ∑ x ∈ range K, c x * e x y;  q : 1 / ∑ x ∈ range K, c x * e x y ≤ s (y 0 - y 1)
        refine le_trans ?_ (mul_le_mul_of_nonneg_right q (sq_nonneg _))
        --> ⊢ … ≤ (1 / ∑ x ∈ range K, c x * e x y) * u y ^ 2
        trans 2 * (∑ a ∈ I, x a * F a y) * u y - (∑ k ∈ range K, c k * e k y) * (∑ a ∈ I, x a * F a y) ^ 2
        --> ⊢ … ≤ (2 * ∑ a ∈ I, x a * F a y) * u y - (∑ k ∈ range K, c k * e k y) * (∑ a ∈ I, x a * F a y) ^ 2
        · tensor
        --> ⊢ (2 * ∑ a ∈ I, x a * F a y) * u y - (∑ k ∈ range K, c k * e k y) * (∑ a ∈ I, x a * F a y) ^ 2 ≤ …
        generalize ∑ k ∈ range K, c k * e k y = n at p; generalize ∑ a ∈ I, x a * F a y = G
        --> n : ℝ;  p : 0 < n;  G : ℝ  ⊢ 2 * G * u y - n * G ^ 2 ≤ 1 / n * u y ^ 2
        field_simp; /-> ⊢ G * n * (2 * u y - G * n) ≤ u y ^ 2 -/ nlinarith [sq_nonneg (n * G - u y)]
      simp (disch := fun_prop) only [integral_sub, integral_finsetSum, integral_const_mul, hz, hx] at this
      --> this : 2 * ∑ x ∈ I, (∑ b ∈ I, C x b * z b) * z x - ∑ x ∈ range K, ∑ x_1 ∈ I, ∑ x_2 ∈ I, ((c x * ∑ b ∈ I, C x_1 b * z b) * ∑ b ∈ I, C x_2 b * z b) * ∫ (a : Config 2), e x a * (F x_1 a * F x_2 a) ≤ …
      refine le_trans ?_ this
      --> ⊢ … ≤ 2 * ∑ x ∈ I, (∑ b ∈ I, C x b * z b) * z x - ∑ x ∈ range K, ∑ x_1 ∈ I, ∑ x_2 ∈ I, ((c x * ∑ b ∈ I, C x_1 b * z b) * ∑ b ∈ I, C x_2 b * z b) * ∫ (a : Config 2), e x a * (F x_1 a * F x_2 a)
      simp only [kerG, BF.add, BF.sum, N, hF, hz]; /-> ⊢ ∑ x ∈ I, ∑ x_1 ∈ I, (2 * C x x_1 - ∑ x_2 ∈ I, ∑ x_3 ∈ I, C x_2 x * ((∑ x ∈ range K, c x * ∫ (y : Config 2), e x y * (F x_2 y * F x_3 y)) + 0 * ov.f ((f x_2).mul (f x_3)) ((g x_2).mul (g x_3))) * C x_3 x_1) * (z x * z x_1) ≤ … -/ tensor
  --> k : ∀ (σ τ : ℕ), ∑ a ∈ I, ∑ b ∈ I, (2 * C a b - ∑ k ∈ I, ∑ m ∈ I, C k a * (kerG K c l 0).f ((f k).mul (f m)) ((g k).mul (g m)) * C m b) * spinRdm₂ 10 ψ σ τ (f a).v (g a).v (f b).v (g b).v ≤ ∑ i with spin 10 i = σ, ∑ j with spin 10 j = τ ∧ j ≠ i, ∫ (x : Config 19), s (![x i, x j] 0 - ![x i, x j] 1) * ψ x ^ 2
  have := sum_le_sum fun σ (_ : σ ∈ range 2) => sum_le_sum fun τ (_ : τ ∈ range 2) => k σ τ
  --> this : ∑ i ∈ range 2, ∑ i_1 ∈ range 2, ∑ a ∈ I, ∑ b ∈ I, (2 * C a b - ∑ k ∈ I, ∑ m ∈ I, C k a * (kerG K c l 0).f ((f k).mul (f m)) ((g k).mul (g m)) * C m b) * spinRdm₂ 10 ψ i i_1 (f a).v (g a).v (f b).v (g b).v ≤ ∑ i ∈ range 2, ∑ i_1 ∈ range 2, ∑ i with spin 10 i = i, ∑ j with spin 10 j = i_1 ∧ j ≠ i, ∫ (x : Config 19), s (![x i, x j] 0 - ![x i, x j] 1) * ψ x ^ 2
  rw [← sum_pairs_by_spin] at this
  --> this : … ≤ ∑ i, ∑ j < i, ((∫ (x : Config 19), …) + ∫ (x : Config 19), s (![x j, x i] 0 - ![x j, x i] 1) * ψ x ^ 2)
  refine le_trans ?_ (this.trans ?_)
  --> ⊢ … ≤ ∑ i ∈ range 2, ∑ i_1 ∈ range 2, ∑ a ∈ I, ∑ b ∈ I, (2 * C a b - ∑ k ∈ I, ∑ m ∈ I, C k a * (kerG K c l 0).f ((f k).mul (f m)) ((g k).mul (g m)) * C m b) * spinRdm₂ 10 ψ i i_1 (f a).v (g a).v (f b).v (g b).v
  · simp only [stOf, an_eq, Fock.inner_destroy₂ _ _ W.p W.t.rapid (Fn.rapid _) (Fn.rapid _) (Fn.rapid _) (Fn.rapid _), sum_range (n := 2)]; /-> ⊢ ∑ x ∈ I, ∑ x_1 ∈ I, (2 * C x x_1 - ∑ k ∈ I, ∑ m ∈ I, C k x * … * C m x_1) * ∑ x_2, ∑ t, spinRdm₂ 10 ψ (↑x_2) (↑t) (f x).v (g x).v (f x_1).v (g x_1).v ≤ ∑ i, ∑ i_1, ∑ a ∈ I, ∑ b ∈ I, … * spinRdm₂ 10 ψ (↑i) (↑i_1) (f a).v (g a).v (f b).v (g b).v -/ tensor
  --> ⊢ ∑ i, ∑ j < i, ((∫ (x : Config 19), s (![x i, x j] 0 - ![x i, x j] 1) * ψ x ^ 2) + ∫ (x : Config 19), s (![x j, x i] 0 - ![x j, x i] 1) * ψ x ^ 2) ≤ 2 * Q2 ψ s
  · simp only [Q2, mul_sum]; refine sum_le_sum fun i _ => sum_le_sum fun j _ => ?_
    --> i : Fin 19;  x✝¹ : i ∈ univ;  j : Fin 19;  x✝ : j ∈ Iio i
    --> ⊢ … + … ≤ 2 * ∫ (x : Config 19), s (x i - x j) * ψ x ^ 2
    simp [← ev (_ - (_ : Config 19) i), two_mul]
theorem uncert {m : ℕ} {φ : ℕ → Fn} (h : Numerics.psd m fun p q => dl p q - ov.f (φ p) (φ q)) (f : Fn) (c : ℝ) (y : ℕ → ℕ → ℝ) :
    0 ≤ (∫ x, (∑ i, f.v (x i) - c) ^ 2 * ψ x ^ 2) + 2 * ∑ p ∈ range m, ∑ q ∈ range m, (y p q - y q p) * (st ψ).γ.f (f.mul (φ q)) (φ p) +
      (st ψ).G0 m φ (fun q => cmb m φ fun p => y p q - y q p) 0 := by
  obtain ⟨C, hC⟩ := f.rapid.decay 0
  --> C : ℝ;  hC : ∀ (x : Space), (1 + ‖x‖) ^ 0 * |f.v x| ≤ C
  simp only [pow_zero, one_mul] at hC
  --> hC : ∀ (x : Space), |f.v x| ≤ C
  have hf := f.rapid; have hψ := W.t.rapid
  --> hf : Rapid f.v;  hψ : Rapid ψ
  set Ψ := Fock.embed 10 ψ
  let X (u : Fock) := Fock.number 0 f.v u + Fock.number 1 f.v u - c • u
  have sy (u w) : ⟪X u, w⟫ = ⟪u, X w⟫ := by simp only [X]; inn; /-> ⊢ ⟪(Fock.number 0 f.v) u, w⟫ + ⟪(Fock.number 1 f.v) u, w⟫ - c * ⟪u, w⟫ = ⟪u, (Fock.number 0 f.v) w⟫ + ⟪u, (Fock.number 1 f.v) w⟫ - c * ⟪u, w⟫ -/ simp only [Fock.inner_number _ _ _ hf.1 hC]
  have cm (s : Fin 2) (g : Fn) : an s g (X Ψ) = X (an s g Ψ) + an s (f.mul g) Ψ := by
    simp only [X, an_eq, Fock.number_destroy _ _ _ g.rapid hf.1 hC, funext (v_mul f g), map_sub, map_add, map_smul]
    fin_cases s <;> simp <;> abel
  have e1 : ⟪X Ψ, X Ψ⟫ = ∫ x, (∑ i, f.v (x i) - c) ^ 2 * ψ x ^ 2 := by
    obtain ⟨A, hA⟩ : ∃ A : ℕ → Config 19 → ℝ, ∀ s x, ∑ i with spin 10 i = s, f.v (x i) = A s x := ⟨_, fun _ _ => rfl⟩
    have sA (s) : Slow (A s) := by rw [← funext (hA s)]; /-> ⊢ Slow fun x => ∑ i with spin 10 i = s, f.v (x i) -/ exact Slow.sum _ fun i _ => hf.slow.comp (by fun_prop)
    have r (s) : Rapid fun x => A s x * ψ x := by fun_prop
    have p (s) : Pauli 10 fun x => A s x * ψ x := fun i j a b x => by
      --> s : ℕ;  i j : Fin 19;  a : i ≠ j;  b : ↑i < 10 ↔ ↑j < 10;  x : Fin 19 → Space
      --> ⊢ (fun x => A s x * ψ x) (x ∘ ⇑(Equiv.swap i j)) = -(fun x => A s x * ψ x) x
      dsimp only; rw [W.p i j a b, mul_neg, ← hA, ← hA]; congr 2
      --> ⊢ ∑ i_1 with spin 10 i_1 = s, f.v ((x ∘ ⇑(Equiv.swap i j)) i_1) = ∑ i with spin 10 i = s, f.v (x i)
      refine sum_equiv (Equiv.swap i j) (fun k => ?_) fun _ _ => rfl
      --> k : Fin 19  ⊢ k ∈ {i | spin 10 i = s} ↔ (Equiv.swap i j) k ∈ {i | spin 10 i = s}
      simp only [mem_filter_univ, spin, Equiv.swap_apply_def]; /-> ⊢ k ∈ {i | (if ↑i < 10 then 0 else 1) = s} ↔ (if k = i then j else if k = j then i else k) ∈ {i | (if ↑i < 10 then 0 else 1) = s} -/ grind
    simp only [X, Ψ, Fock.number_embed _ hψ hf.1 hC, hA]; inn
    simp only [Fock.inner_embed (p _) (r _) (r _), Fock.inner_embed (p _) (r _) hψ, Fock.inner_embed W.p hψ (r _), Fock.inner_embed W.p hψ hψ, ← integral_const_mul]
    simp (disch := fun_prop) only [← integral_add, ← integral_sub, ← integral_const_mul]
    --> ⊢ ∫ (a : Config 19), A 0 a * ψ a * (A 0 a * ψ a) + A 1 a * ψ a * (A 0 a * ψ a) - c * (ψ a * (A 0 a * ψ a)) + (A 0 a * ψ a * (A 1 a * ψ a) + A 1 a * ψ a * (A 1 a * ψ a) - c * (ψ a * (A 1 a * ψ a))) - (c * (A 0 a * ψ a * ψ a) + c * (A 1 a * ψ a * ψ a) - c * (c * (ψ a * ψ a))) = …
    congr 1; ext x; rw [sum_by_spin 10]; simp only [sum_range_succ, range_zero, sum_empty, hA]; /-> x : Config 19  ⊢ A 0 x * ψ x * (A 0 x * ψ x) + A 1 x * ψ x * (A 0 x * ψ x) - c * (ψ x * (A 0 x * ψ x)) + (A 0 x * ψ x * (A 1 x * ψ x) + A 1 x * ψ x * (A 1 x * ψ x) - c * (ψ x * (A 1 x * ψ x))) - (c * (A 0 x * ψ x * ψ x) + c * (A 1 x * ψ x * ψ x) - c * (c * (ψ x * ψ x))) = (0 + A 0 x + A 1 x - c) ^ 2 * ψ x ^ 2 -/ ring
  let τ (q) := cmb m φ fun p => y p q - y q p
  let Y := ∑ q ∈ range m, ∑ s : Fin 2, Fock.create s (φ q).v (an s (τ q) Ψ)
  have e2 : ⟪Y, X Ψ⟫ = ∑ p ∈ range m, ∑ q ∈ range m, (y p q - y q p) * (st ψ).γ.f (f.mul (φ q)) (φ p) := by
    simp only [Y, sum_inner, Fock.inner_create, ← an_eq, cm]
    --> ⊢ ∑ x ∈ range m, ∑ x_1, ⟪((an ↑x_1) (τ x)) Ψ, X (((an ↑x_1) (φ x)) Ψ) + ((an ↑x_1) (f.mul (φ x))) Ψ⟫ = …
    simp only [τ, cmb, map_sum, map_smul, LinearMap.sum_apply, LinearMap.smul_apply, stOf]
    --> ⊢ ∑ x ∈ range m, ∑ x_1, ⟪∑ x_2 ∈ range m, (y x_2 x - y x x_2) • ((an ↑x_1) (φ x_2)) Ψ, …⟫ = ∑ x ∈ range m, ∑ x_1 ∈ range m, (y x x_1 - y x_1 x) * ∑ s, ⟪((an ↑s) (f.mul (φ x_1))) (Fock.embed 10 ψ), ((an ↑s) (φ x)) (Fock.embed 10 ψ)⟫
    clear_value X; inn
    --> ⊢ ∑ x ∈ range m, ∑ x_1, (∑ x_2 ∈ range m, (y x_2 x - y x x_2) * ⟪((an ↑x_1) (φ x_2)) Ψ, X (((an ↑x_1) (φ x)) Ψ)⟫ + ∑ x_2 ∈ range m, (y x_2 x - y x x_2) * ⟪((an ↑x_1) (φ x_2)) Ψ, ((an ↑x_1) (f.mul (φ x))) Ψ⟫) = …
    have sy2 (u w) : ⟪u, X w⟫ = ⟪w, X u⟫ := (real_inner_comm (X w) u).trans (sy w u)
    obtain ⟨Z, hZ⟩ : ∃ Z : Fock → Fock → ℝ, ∀ u w, ⟪u, X w⟫ = Z u w := ⟨_, fun _ _ => rfl⟩
    simp only [hZ] at sy2 ⊢
    --> sy2 : ∀ (u w : Fock), Z u w = Z w u
    --> ⊢ ∑ x ∈ range m, ∑ x_1, (∑ x_2 ∈ range m, (y x_2 x - y x x_2) * Z (((an ↑x_1) (φ x_2)) Ψ) (((an ↑x_1) (φ x)) Ψ) + …) = …
    simp only [Ψ, inner_sum, real_inner_smul_left]
    --> ⊢ ∑ x ∈ range m, ∑ x_1, (∑ x_2 ∈ range m, (y x_2 x - y x x_2) * Z (((an ↑x_1) (φ x_2)) (Fock.embed 10 ψ)) (((an ↑x_1) (φ x)) (Fock.embed 10 ψ)) + ∑ x_2 ∈ range m, (y x_2 x - y x x_2) * ⟪((an ↑x_1) (φ x_2)) (Fock.embed 10 ψ), ((an ↑x_1) (f.mul (φ x))) (Fock.embed 10 ψ)⟫) = …
    tensor [sy2, fun u w : Fock => real_inner_comm u w]
  have e3 : ⟪Y, Y⟫ = ∑ q ∈ range m, ∑ r ∈ range m, (ov.f (φ q) (φ r) * (st ψ).γ.f (τ q) (τ r) + (st ψ).D (τ q) (φ r) (φ q) (τ r)) := by
    simp only [Y]; rw [sum_inner]; refine sum_congr rfl fun q _ => ?_; rw [inner_sum]; refine sum_congr rfl fun r _ => ?_
    --> q : ℕ;  x✝¹ : q ∈ range m;  r : ℕ;  x✝ : r ∈ range m
    --> ⊢ ⟪∑ s, (Fock.create (↑s) (φ q).v) (((an ↑s) (τ q)) Ψ), ∑ s, (Fock.create (↑s) (φ r).v) (((an ↑s) (τ r)) Ψ)⟫ = … + (st ψ).D (τ q) (φ r) (φ q) (τ r)
    simp only [sum_inner, inner_sum, Fock.inner_create, Fock.destroy_create _ _ _ (Fn.rapid _) (Fn.rapid _), inner_sub_right, real_inner_smul_right, map_sum]
    --> ⊢ ∑ x, ∑ x_1, ((if ↑x_1 = ↑x then ∫ (y : Space), (φ q).v y * (φ r).v y else 0) * ⟪((an ↑x_1) (τ q)) Ψ, ((an ↑x) (τ r)) Ψ⟫ - ⟪((an ↑x_1) (τ q)) Ψ, (Fock.create (↑x) (φ r).v) ((Fock.destroy (↑x_1) (φ q).v) (((an ↑x) (τ r)) Ψ))⟫) = …
    simp only [← Fock.inner_destroy]
    --> ⊢ ∑ x, ∑ x_1, (… - ⟪(Fock.destroy (↑x) (φ r).v) (((an ↑x_1) (τ q)) Ψ), (Fock.destroy (↑x_1) (φ q).v) (((an ↑x) (τ r)) Ψ)⟫) = …
    simp only [stOf, an_eq, Fock.destroy_destroy (f := (φ q).v) (g := (τ r).v), inner_neg_right, Fin.sum_univ_two]
    simp [ov, Ψ]; ring
  have p := psd_trace h (B := fun q r => (st ψ).γ.f (τ q) (τ r)) (fun x => ((pos_of W.p hψ W.n h).γ (cmb m τ x)).trans (by simp only [st, cmb.eq_1 m τ]; lin; tensor)) fun _ _ _ _ => BF.symm ..
  --> p : 0 ≤ ∑ i ∈ range m, ∑ j ∈ range m, (dl i j - ov.f (φ i) (φ j)) * (st ψ).γ.f (τ i) (τ j)
  have := real_inner_self_nonneg (x := Y + X Ψ)
  --> this : 0 ≤ ⟪Y + X Ψ, Y + X Ψ⟫
  rw [real_inner_add_add_self, e1, e2, e3] at this
  --> this : 0 ≤ ∑ q ∈ range m, ∑ r ∈ range m, (ov.f (φ q) (φ r) * (st ψ).γ.f (τ q) (τ r) + (st ψ).D (τ q) (φ r) (φ q) (τ r)) + 2 * ∑ p ∈ range m, ∑ q ∈ range m, (y p q - y q p) * (st ψ).γ.f (f.mul (φ q)) (φ p) + ∫ (x : Config 19), (∑ i, f.v (x i) - c) ^ 2 * ψ x ^ 2
  revert p this; simp only [St.G0, τ, sum_add_distrib, sub_mul _ _ (BF.f _ (cmb ..) _), sum_sub_distrib]; kron; intros; linarith
end TN
end
end

-- Module KerZ
section
set_option maxHeartbeats 250000
noncomputable section
namespace TN
open Finset QM Real
open Numerics HermiteGaussian
theorem wgZ (l : ℝ) : Weight fun x : Space => exp (-|l| * ‖x‖ ^ 2) := by fun_prop (disch := positivity)
def ker1Z (l : ℝ) : BF Fn where
  f f g := ∫ x, ∫ y, f.v x * g.v y * exp (-|l| * ‖x - y‖ ^ 2)
  symm f g := by
    --> ⊢ ∫ (x : Space) (y : Space), f.v x * g.v y * rexp (-|l| * ‖x - y‖ ^ 2) = ∫ (x : Space) (y : Space), g.v x * f.v y * rexp (-|l| * ‖x - y‖ ^ 2)
    rw [integral_integral_swap (by simpa only [mul_comm (rexp _), Function.uncurry_def] using integrable_pair (wgZ l) f.rapid g.rapid)]
    --> ⊢ ∫ (y : Space) (x : Space), … = …
    congr 1; ext x; congr 1; ext y; rw [norm_sub_rev]; /-> x y : Space  ⊢ f.v y * g.v x * rexp (-|l| * ‖x - y‖ ^ 2) = g.v x * f.v y * rexp (-|l| * ‖x - y‖ ^ 2) -/ ring
  lin g := by
    --> ⊢ IsLinearMap ℝ fun x => ∫ (x_1 : Space) (y : Space), x.v x_1 * g.v y * rexp (-|l| * ‖x_1 - y‖ ^ 2)
    have k (a b : Fn) (c d : ℝ) := interaction_sum_sum (ρ := ![a.v, b.v]) (σ := fun _ : Unit => g.v) (wgZ l) univ univ ![c, d] (fun _ => 1)
      (by simp [Fn.rapid]) (by simp [Fn.rapid])
    --> k : ∀ (a b : Fn) (c d : ℝ), ∫ (x : Space) (y : Space), ((∑ i, ![c, d] i * ![a.v, b.v] i x) * ∑ j, 1 * g.v y) * rexp (-|l| * ‖x - y‖ ^ 2) = ∑ i, ![c, d] i * ∑ j, 1 * ∫ (x : Space) (y : Space), ![a.v, b.v] i x * g.v y * rexp (-|l| * ‖x - y‖ ^ 2)
    exact ⟨fun a b => by simpa using k a b 1 1, fun c a => by simpa using k a a c 0⟩
def kerGZ (n : ℕ) (c l : ℕ → ℝ) (ε : ℝ) : BF Fn := (BF.sum n c fun k => ker1Z (l k)).add ε ov
theorem inv_kerZ (n c l ε) : Invar (kerGZ n c l ε) := fun f f' g g' a b => by
  --> ⊢ (kerGZ n c l ε).f f' g' = (kerGZ n c l ε).f f g
  simp only [kerGZ, BF.add, BF.sum, inv_ov f f' g g' a b]
  --> ⊢ ∑ x ∈ range n, c x * (ker1Z (l x)).f f' g' + ε * ov.f f g = ∑ x ∈ range n, c x * (ker1Z (l x)).f f g + ε * ov.f f g
  congr 1; refine sum_congr rfl fun k _ => congrArg _ ?_
  --> k : ℕ;  x✝ : k ∈ range n  ⊢ (ker1Z (l k)).f f' g' = (ker1Z (l k)).f f g
  simp only [ker1Z, ← a _, ← b _]; refine .trans ?_ (int_rf _); congr 1; ext x; refine .trans ?_ (int_rf _)
  --> x : Space
  --> ⊢ ∫ (y : Space), f.v (rf x) * g.v (rf y) * rexp (-|l k| * ‖x - y‖ ^ 2) = ∫ (x_1 : Space), f.v (rf x) * g.v (rf x_1) * rexp (-|l k| * ‖rf x - rf x_1‖ ^ 2)
  simp only [← map_sub, LinearIsometryEquiv.norm_map]
variable {p q : ℝ}
theorem ker1_hgZ (hp : 0 < p) (hq : 0 < q) (l x y z x' y' z' t u v t' u' v') : (ker1Z l).f (hg p x y z t u v) (hg q x' y' z' t' u' v') =
    (-1) ^ (t' + u' + v') * rad (fun n => π ^ 3 * (-2) ^ n * hfk (|l|) (p * q) (p + q) (-((x - x') ^ 2 + (y - y') ^ 2 + (z - z') ^ 2)) n) (t + t') (u + u') (v + v') (x - x') (y - y') (z - z') := by
  simp only [ker1Z, v_hg hp, v_hg hq]
  --> ⊢ ∫ (x_1 : Space) (y_1 : Space), hermiteGauss p ![t, u, v] (!₂[x, y, z] - x_1) * hermiteGauss q ![t', u', v'] (!₂[x', y', z'] - y_1) * rexp (-|l| * ‖x_1 - y_1‖ ^ 2) = …
  rw [hermiteGauss_interaction hp hq (wgZ l), hermiteGauss_gaussian (by positivity) (abs_nonneg l), mul_assoc, ← mul_assoc (√_ ^ 3), rad_hg]
  have := abs_nonneg l
  --> this : 0 ≤ |l|  ⊢ (long)
  have e : p * q / (p + q) * |l| / (p * q / (p + q) + |l|) = |l| * (p * q) * (1 / (p * q + |l| * (p + q))) := by field_simp
  have e2 : √(π / (p + q)) ^ 3 * √(π / (p * q / (p + q) + |l|)) ^ 3 = π ^ 3 * (1 / (p * q + |l| * (p + q)) * √(1 / (p * q + |l| * (p + q)))) := by
    rw [← mul_pow, ← sqrt_mul (by positivity), show π / (p + q) * (π / (p * q / (p + q) + |l|)) = π ^ 2 * (1 / (p * q + |l| * (p + q))) by field_simp,
      sqrt_mul (by positivity), sqrt_sq pi_pos.le, mul_pow, pow_succ (√_), sq_sqrt (by positivity)]
  rw [e, e2]; congr 2; ext n; rw [mul_pow (-2 : ℝ)]; simp [hfk]; ring_nf
theorem ker_hgZ (hp : 0 < p) (hq : 0 < q) (K c l ε x y z x' y' z' t u v t' u' v') : (kerGZ K c l ε).f (hg p x y z t u v) (hg q x' y' z' t' u' v') =
    (-1) ^ (t' + u' + v') * rad (fun n => π ^ 3 * (-2) ^ n * ∑ k ∈ range K, c k * hfk (|l k|) (p * q) (p + q) (-((x - x') ^ 2 + (y - y') ^ 2 + (z - z') ^ 2)) n +
      ε * hf0 p q ((x - x') ^ 2 + (y - y') ^ 2 + (z - z') ^ 2) n) (t + t') (u + u') (v + v') (x - x') (y - y') (z - z') := …  -- left out, as it's much like another proof
variable {ψ : Config 19 → ℝ} (W : Wf ψ)
include W
theorem lift2Z {s : Space → ℝ} (hs : Weight s) (ev : ∀ x, s (-x) = s x) {K : ℕ} {c l : ℕ → ℝ}
    (h : ∀ x ≠ 0, 0 < ∑ k ∈ range K, c k * exp (-|l k| * ‖x‖ ^ 2) ∧ 1 / ∑ k ∈ range K, c k * exp (-|l k| * ‖x‖ ^ 2) ≤ s x)
    {ι : Type} (I : Finset ι) (f g : ι → Fn) (C : ι → ι → ℝ) :
    ∑ a ∈ I, ∑ b ∈ I, (2 * C a b - ∑ k ∈ I, ∑ m ∈ I, C k a * (kerGZ K c l 0).f ((f k).mul (f m)) ((g k).mul (g m)) * C m b) *
      St.D (st ψ) (f a) (g a) (f b) (g b) ≤ 2 * Q2 ψ s := …  -- left out, as it's much like another proof
end TN
end
end

-- Module Rt
section
set_option maxHeartbeats 250000
noncomputable section
namespace TN
open Finset QM Real
open Numerics in
def KB (g i : ℕ) : BF Fn := kerG (kn g i) (kc g i) (kl g i) (ke g i)
theorem KB_hg (g i : ℕ) {p q : ℝ} (hp : 0 < p) (hq : 0 < q) (x y z x' y' z' t u v t' u' v') : (KB g i).f (hg p x y z t u v) (hg q x' y' z' t' u' v') =
    (-1) ^ (t' + u' + v') * rad ((Numerics.Phi g) i p q ((x - x') ^ 2 + (y - y') ^ 2 + (z - z') ^ 2)) (t + t') (u + u') (v + v') (x - x') (y - y') (z - z') := by
  rw [KB, ker_hg hp hq]; rfl
def KN (g : ℕ) : BF Fn := kerGZ ((Numerics.kn g) 3) ((Numerics.kc g) 3) ((Numerics.kl g) 3) 0
theorem inv_KN (g) : Invar (KN g) := inv_kerZ _ _ _ _
theorem KN_hg (g : ℕ) {p q : ℝ} (hp : 0 < p) (hq : 0 < q) (x y z x' y' z' t u v t' u' v') : (KN g).f (hg p x y z t u v) (hg q x' y' z' t' u' v') =
    (-1) ^ (t' + u' + v') * rad ((Numerics.PhiN g) p q ((x - x') ^ 2 + (y - y') ^ 2 + (z - z') ^ 2)) (t + t') (u + u') (v + v') (x - x') (y - y') (z - z') := by
  rw [KN, ker_hgZ hp hq]; simp only [zero_mul, add_zero]; /-> ⊢ (-1) ^ (t' + u' + v') * rad (fun n => π ^ 3 * (-2) ^ n * ∑ k ∈ range (Numerics.kn g 3), Numerics.kc g 3 k * Numerics.hfk |Numerics.kl g 3 k| (p * q) (p + q) (-…) n) (t + t') (u + u') (v + v') (x - x') (y - y') (z - z') = (-1) ^ (t' + u' + v') * rad (Numerics.PhiN g p q ((x - x') ^ 2 + (y - y') ^ 2 + (z - z') ^ 2)) (t + t') (u + u') (v + v') (x - x') (y - y') (z - z') -/ rfl
theorem pz_z1 (g a p) : (Numerics.pz g) (Numerics.z1 a p) = a / 2 * 2 + p := by simp [Numerics.pz, Numerics.z1]
theorem pz_z2 (g a p) : (Numerics.pz g) (Numerics.z2 a p) = a / 2 * 2 + (a + p) % 2 := by simp [Numerics.pz, Numerics.z2]
theorem pP_tri (g a b) : (Numerics.pP g) (Numerics.tri a b) = (Numerics.pm g) a + (Numerics.pm g) b := by
  rw [Numerics.pP, pp_tri, pq_tri]; /-> ⊢ Numerics.pm g (max a b) + Numerics.pm g (min a b) = Numerics.pm g a + Numerics.pm g b -/ rcases le_total a b with h | h <;> simp [h, add_comm]
theorem f_tri (f : ℕ → ℕ) (a b) : f (Numerics.pp (Numerics.tri a b)) + f (Numerics.pq (Numerics.tri a b)) = f a + f b := by
  rw [pp_tri, pq_tri]; /-> ⊢ f (max a b) + f (min a b) = f a + f b -/ rcases le_total a b with h | h <;> simp [h, add_comm]
theorem f_tri' (f : ℕ → ℕ) (c a b) : c + f (Numerics.pp (Numerics.tri a b)) + f (Numerics.pq (Numerics.tri a b)) = c + (f a + f b) := by
  rw [add_assoc, f_tri]
macro "par" : tactic => `(tactic| ((try simp only [pz_z1, pz_z2, Numerics.pid, Numerics.pP, Numerics.pA, f_tri (Numerics.pm _), f_tri (Numerics.pz _), f_tri' (Numerics.pm _), f_tri' (Numerics.pz _)]) <;> omega))
end TN
end
end

-- Module GenI
section
set_option maxHeartbeats 250000
noncomputable section
namespace TN
open Finset QM Real
variable (g : ℕ) [k0 : OkLow g]
def DZ_D (g h : ℕ) : Fn := HD g ((Numerics.DZ_s1 g) ((Numerics.DZ_hs g) h)) ((Numerics.DZ_s2 g) ((Numerics.DZ_hs g) h)) ((Numerics.DZ_ht g) h 0) ((Numerics.DZ_ht g) h 1) ((Numerics.DZ_ht g) h 2)
def DV_D (g h : ℕ) : Fn := HD g ((Numerics.DV_s1 g) ((Numerics.DV_hs g) h)) ((Numerics.DV_s2 g) ((Numerics.DV_hs g) h)) ((Numerics.DV_ht g) h 0) ((Numerics.DV_ht g) h 1) ((Numerics.DV_ht g) h 2)
def DY_D (g h : ℕ) : Fn := HD g ((Numerics.DY_s1 g) ((Numerics.DY_hs g) h)) ((Numerics.DY_s2 g) ((Numerics.DY_hs g) h)) ((Numerics.DY_ht g) h 0) ((Numerics.DY_ht g) h 1) ((Numerics.DY_ht g) h 2)
def DN_D (g h : ℕ) : Fn := HD g ((Numerics.DN_s1 g) ((Numerics.DN_hs g) h)) ((Numerics.DN_s2 g) ((Numerics.DN_hs g) h)) ((Numerics.DN_ht g) h 0) ((Numerics.DN_ht g) h 1) ((Numerics.DN_ht g) h 2)
def DT_D (g h : ℕ) : Fn := HD g ((Numerics.DT_s1 g) ((Numerics.DT_hs g) h)) ((Numerics.DT_s2 g) ((Numerics.DT_hs g) h)) ((Numerics.DT_ht g) h 0) ((Numerics.DT_ht g) h 1) ((Numerics.DT_ht g) h 2)
def DX_D (g h : ℕ) : Fn := HD g ((Numerics.DX_s1 g) ((Numerics.DX_hs g) h)) ((Numerics.DX_s2 g) ((Numerics.DX_hs g) h)) ((Numerics.DX_ht g) h 0) ((Numerics.DX_ht g) h 1) ((Numerics.DX_ht g) h 2)
theorem ZS_F_eq (s r : ℕ) : (Numerics.ZS_F g) s r = (Numerics.ZS_Ff g) s r := by
  ext n; unfold Numerics.ZS_F Numerics.ZS_Ft; exact memoF (Numerics.ZS_Ff g) (Numerics.DZ_L g) (Numerics.DZ_lo g) (Numerics.DZ_r0 g) (Numerics.DZ_rs g) s r n
theorem ZS_rx_eq (s r t x n) : (Numerics.ZS_rx g) s r t x n = r1 t x n ((Numerics.ZS_F g) s r) := by rw [r1_fast]; /-> ⊢ Numerics.ZS_rx g s r t x n = if t = 0 then Numerics.ZS_F g s r n else if t = 1 then x * Numerics.ZS_F g s r (n + 1) else if t = 2 then x * x * Numerics.ZS_F g s r (n + 2) + Numerics.ZS_F g s r (n + 1) else ∑ i ∈ range (t / 2 + 1), Numerics.hcf t i * x ^ (t - 2 * i) * Numerics.ZS_F g s r (n + (t - i)) -/ rfl
theorem ZS_ry_eq (s r t u x y n) : (Numerics.ZS_ry g) s r t u x y n = r1 u y n fun n => r1 t x n ((Numerics.ZS_F g) s r) := by rw [r1_fast]; simp only [← ZS_rx_eq]; /-> ⊢ Numerics.ZS_ry g s r t u x y n = if u = 0 then Numerics.ZS_rx g s r t x n else if u = 1 then y * Numerics.ZS_rx g s r t x (n + 1) else if u = 2 then y * y * Numerics.ZS_rx g s r t x (n + 2) + Numerics.ZS_rx g s r t x (n + 1) else ∑ x_1 ∈ range (u / 2 + 1), Numerics.hcf u x_1 * y ^ (u - 2 * x_1) * Numerics.ZS_rx g s r t x (n + (u - x_1)) -/ rfl
theorem ZS_rz_eq (s r t u v x y z) : (Numerics.ZS_rz g) s r t u v x y z 0 = rad ((Numerics.ZS_F g) s r) t u v x y z := by rw [rad, r1_fast]; simp only [← ZS_ry_eq]; /-> ⊢ Numerics.ZS_rz g s r t u v x y z 0 = if v = 0 then Numerics.ZS_ry g s r t u x y 0 else if v = 1 then z * Numerics.ZS_ry g s r t u x y (0 + 1) else if v = 2 then z * z * Numerics.ZS_ry g s r t u x y (0 + 2) + Numerics.ZS_ry g s r t u x y (0 + 1) else ∑ x_1 ∈ range (v / 2 + 1), Numerics.hcf v x_1 * z ^ (v - 2 * x_1) * Numerics.ZS_ry g s r t u x y (0 + (v - x_1)) -/ rfl
theorem ZS_Rp_eq (s r t u v) : (Numerics.ZS_Rp g) s r t u v = rad ((Numerics.ZS_Ff g) s r) t u v ((Numerics.DZ_x g) s 0 - (Numerics.DZ_x g) r 0) ((Numerics.DZ_x g) s 1 - (Numerics.DZ_x g) r 1) ((Numerics.DZ_x g) s 2 - (Numerics.DZ_x g) r 2) := by
  unfold Numerics.ZS_Rp; simp only [ZS_rz_eq, ZS_ry_eq, ZS_F_eq]; unfold Numerics.DZ_pl; exact planar ..
theorem ZS_Rc_eq (h k) : (ov).f (DZ_D g h) (DZ_D g k) = (Numerics.ZS_Rc g) h k := by
  unfold Numerics.ZS_Rc; rw [sign_ite, ZS_Rp_eq, DZ_D, DZ_D, HD, HD, ov_hg (spos ..) (spos ..)]; rfl
theorem ZS_R_eq (h k) : (ov).f (DZ_D g h) (DZ_D g k) = (Numerics.ZS_R g) h k := by
  unfold Numerics.ZS_R; simp only [← ZS_Rc_eq]; split; /-> h✝ : Numerics.DZ_hs g k ≤ Numerics.DZ_hs g h  ⊢ ov.f (DZ_D g h) (DZ_D g k) = ov.f (DZ_D g h) (DZ_D g k) -/ exacts [rfl, BF.symm ..]
theorem YS_F_eq (s r : ℕ) : (Numerics.YS_F g) s r = (Numerics.YS_Ff g) s r := by
  ext n; unfold Numerics.YS_F Numerics.YS_Ft; exact memoF (Numerics.YS_Ff g) (Numerics.DY_L g) (Numerics.DY_lo g) (Numerics.DY_r0 g) (Numerics.DY_rs g) s r n
theorem YS_rx_eq (s r t x n) : (Numerics.YS_rx g) s r t x n = r1 t x n ((Numerics.YS_F g) s r) := by rw [r1_fast]; /-> ⊢ Numerics.YS_rx g s r t x n = if t = 0 then Numerics.YS_F g s r n else if t = 1 then x * Numerics.YS_F g s r (n + 1) else if t = 2 then x * x * Numerics.YS_F g s r (n + 2) + Numerics.YS_F g s r (n + 1) else ∑ i ∈ range (t / 2 + 1), Numerics.hcf t i * x ^ (t - 2 * i) * Numerics.YS_F g s r (n + (t - i)) -/ rfl
theorem YS_ry_eq (s r t u x y n) : (Numerics.YS_ry g) s r t u x y n = r1 u y n fun n => r1 t x n ((Numerics.YS_F g) s r) := by rw [r1_fast]; simp only [← YS_rx_eq]; /-> ⊢ Numerics.YS_ry g s r t u x y n = if u = 0 then Numerics.YS_rx g s r t x n else if u = 1 then y * Numerics.YS_rx g s r t x (n + 1) else if u = 2 then y * y * Numerics.YS_rx g s r t x (n + 2) + Numerics.YS_rx g s r t x (n + 1) else ∑ x_1 ∈ range (u / 2 + 1), Numerics.hcf u x_1 * y ^ (u - 2 * x_1) * Numerics.YS_rx g s r t x (n + (u - x_1)) -/ rfl
theorem YS_rz_eq (s r t u v x y z) : (Numerics.YS_rz g) s r t u v x y z 0 = rad ((Numerics.YS_F g) s r) t u v x y z := by rw [rad, r1_fast]; simp only [← YS_ry_eq]; /-> ⊢ Numerics.YS_rz g s r t u v x y z 0 = if v = 0 then Numerics.YS_ry g s r t u x y 0 else if v = 1 then z * Numerics.YS_ry g s r t u x y (0 + 1) else if v = 2 then z * z * Numerics.YS_ry g s r t u x y (0 + 2) + Numerics.YS_ry g s r t u x y (0 + 1) else ∑ x_1 ∈ range (v / 2 + 1), Numerics.hcf v x_1 * z ^ (v - 2 * x_1) * Numerics.YS_ry g s r t u x y (0 + (v - x_1)) -/ rfl
theorem YS_Rp_eq (s r t u v) : (Numerics.YS_Rp g) s r t u v = rad ((Numerics.YS_Ff g) s r) t u v ((Numerics.DY_x g) s 0 - (Numerics.DY_x g) r 0) ((Numerics.DY_x g) s 1 - (Numerics.DY_x g) r 1) ((Numerics.DY_x g) s 2 - (Numerics.DY_x g) r 2) := by
  unfold Numerics.YS_Rp; simp only [YS_rz_eq, YS_ry_eq, YS_F_eq]; unfold Numerics.DY_pl; exact planar ..
theorem YS_Rc_eq (h k) : (ov).f (DY_D g h) (DY_D g k) = (Numerics.YS_Rc g) h k := by
  unfold Numerics.YS_Rc; rw [sign_ite, YS_Rp_eq, DY_D, DY_D, HD, HD, ov_hg (spos ..) (spos ..)]; rfl
theorem YS_R_eq (h k) : (ov).f (DY_D g h) (DY_D g k) = (Numerics.YS_R g) h k := by
  unfold Numerics.YS_R; simp only [← YS_Rc_eq]; split; /-> h✝ : Numerics.DY_hs g k ≤ Numerics.DY_hs g h  ⊢ ov.f (DY_D g h) (DY_D g k) = ov.f (DY_D g h) (DY_D g k) -/ exacts [rfl, BF.symm ..]
theorem ZG_F_eq (s r : ℕ) : (Numerics.ZG_F g) s r = (Numerics.ZG_Ff g) s r := by
  ext n; unfold Numerics.ZG_F Numerics.ZG_Ft; exact memoF (Numerics.ZG_Ff g) (Numerics.DZ_L g) (Numerics.DZ_lo g) (Numerics.DZ_r0 g) (Numerics.DZ_rs g) s r n
theorem ZG_rx_eq (s r t x n) : (Numerics.ZG_rx g) s r t x n = r1 t x n ((Numerics.ZG_F g) s r) := by rw [r1_fast]; /-> ⊢ Numerics.ZG_rx g s r t x n = if t = 0 then Numerics.ZG_F g s r n else if t = 1 then x * Numerics.ZG_F g s r (n + 1) else if t = 2 then x * x * Numerics.ZG_F g s r (n + 2) + Numerics.ZG_F g s r (n + 1) else ∑ i ∈ range (t / 2 + 1), Numerics.hcf t i * x ^ (t - 2 * i) * Numerics.ZG_F g s r (n + (t - i)) -/ rfl
theorem ZG_ry_eq (s r t u x y n) : (Numerics.ZG_ry g) s r t u x y n = r1 u y n fun n => r1 t x n ((Numerics.ZG_F g) s r) := by rw [r1_fast]; simp only [← ZG_rx_eq]; /-> ⊢ Numerics.ZG_ry g s r t u x y n = if u = 0 then Numerics.ZG_rx g s r t x n else if u = 1 then y * Numerics.ZG_rx g s r t x (n + 1) else if u = 2 then y * y * Numerics.ZG_rx g s r t x (n + 2) + Numerics.ZG_rx g s r t x (n + 1) else ∑ x_1 ∈ range (u / 2 + 1), Numerics.hcf u x_1 * y ^ (u - 2 * x_1) * Numerics.ZG_rx g s r t x (n + (u - x_1)) -/ rfl
theorem ZG_rz_eq (s r t u v x y z) : (Numerics.ZG_rz g) s r t u v x y z 0 = rad ((Numerics.ZG_F g) s r) t u v x y z := by rw [rad, r1_fast]; simp only [← ZG_ry_eq]; /-> ⊢ Numerics.ZG_rz g s r t u v x y z 0 = if v = 0 then Numerics.ZG_ry g s r t u x y 0 else if v = 1 then z * Numerics.ZG_ry g s r t u x y (0 + 1) else if v = 2 then z * z * Numerics.ZG_ry g s r t u x y (0 + 2) + Numerics.ZG_ry g s r t u x y (0 + 1) else ∑ x_1 ∈ range (v / 2 + 1), Numerics.hcf v x_1 * z ^ (v - 2 * x_1) * Numerics.ZG_ry g s r t u x y (0 + (v - x_1)) -/ rfl
theorem ZG_Rp_eq (s r t u v) : (Numerics.ZG_Rp g) s r t u v = rad ((Numerics.ZG_Ff g) s r) t u v ((Numerics.DZ_x g) s 0 - (Numerics.DZ_x g) r 0) ((Numerics.DZ_x g) s 1 - (Numerics.DZ_x g) r 1) ((Numerics.DZ_x g) s 2 - (Numerics.DZ_x g) r 2) := by
  unfold Numerics.ZG_Rp; simp only [ZG_rz_eq, ZG_ry_eq, ZG_F_eq]; unfold Numerics.DZ_pl; exact planar ..
theorem ZG_Rc_eq (h k) : (KB g 1).f (DZ_D g h) (DZ_D g k) = (Numerics.ZG_Rc g) h k := by
  unfold Numerics.ZG_Rc; rw [sign_ite, ZG_Rp_eq, DZ_D, DZ_D, HD, HD, KB_hg g _ (spos ..) (spos ..)]; rfl
theorem ZG_R_eq (h k) : (KB g 1).f (DZ_D g h) (DZ_D g k) = (Numerics.ZG_R g) h k := by
  unfold Numerics.ZG_R; simp only [← ZG_Rc_eq]; split; /-> h✝ : Numerics.DZ_hs g k ≤ Numerics.DZ_hs g h  ⊢ (KB g 1).f (DZ_D g h) (DZ_D g k) = (KB g 1).f (DZ_D g h) (DZ_D g k) -/ exacts [rfl, BF.symm ..]
theorem VG_F_eq (s r : ℕ) : (Numerics.VG_F g) s r = (Numerics.VG_Ff g) s r := by
  ext n; unfold Numerics.VG_F Numerics.VG_Ft; exact memoF (Numerics.VG_Ff g) (Numerics.DV_L g) (Numerics.DV_lo g) (Numerics.DV_r0 g) (Numerics.DV_rs g) s r n
theorem VG_rx_eq (s r t x n) : (Numerics.VG_rx g) s r t x n = r1 t x n ((Numerics.VG_F g) s r) := by rw [r1_fast]; /-> ⊢ Numerics.VG_rx g s r t x n = if t = 0 then Numerics.VG_F g s r n else if t = 1 then x * Numerics.VG_F g s r (n + 1) else if t = 2 then x * x * Numerics.VG_F g s r (n + 2) + Numerics.VG_F g s r (n + 1) else ∑ i ∈ range (t / 2 + 1), Numerics.hcf t i * x ^ (t - 2 * i) * Numerics.VG_F g s r (n + (t - i)) -/ rfl
theorem VG_ry_eq (s r t u x y n) : (Numerics.VG_ry g) s r t u x y n = r1 u y n fun n => r1 t x n ((Numerics.VG_F g) s r) := by rw [r1_fast]; simp only [← VG_rx_eq]; /-> ⊢ Numerics.VG_ry g s r t u x y n = if u = 0 then Numerics.VG_rx g s r t x n else if u = 1 then y * Numerics.VG_rx g s r t x (n + 1) else if u = 2 then y * y * Numerics.VG_rx g s r t x (n + 2) + Numerics.VG_rx g s r t x (n + 1) else ∑ x_1 ∈ range (u / 2 + 1), Numerics.hcf u x_1 * y ^ (u - 2 * x_1) * Numerics.VG_rx g s r t x (n + (u - x_1)) -/ rfl
theorem VG_rz_eq (s r t u v x y z) : (Numerics.VG_rz g) s r t u v x y z 0 = rad ((Numerics.VG_F g) s r) t u v x y z := by rw [rad, r1_fast]; simp only [← VG_ry_eq]; /-> ⊢ Numerics.VG_rz g s r t u v x y z 0 = if v = 0 then Numerics.VG_ry g s r t u x y 0 else if v = 1 then z * Numerics.VG_ry g s r t u x y (0 + 1) else if v = 2 then z * z * Numerics.VG_ry g s r t u x y (0 + 2) + Numerics.VG_ry g s r t u x y (0 + 1) else ∑ x_1 ∈ range (v / 2 + 1), Numerics.hcf v x_1 * z ^ (v - 2 * x_1) * Numerics.VG_ry g s r t u x y (0 + (v - x_1)) -/ rfl
theorem VG_Rp_eq (s r t u v) : (Numerics.VG_Rp g) s r t u v = rad ((Numerics.VG_Ff g) s r) t u v ((Numerics.DV_x g) s 0 - (Numerics.DV_x g) r 0) ((Numerics.DV_x g) s 1 - (Numerics.DV_x g) r 1) ((Numerics.DV_x g) s 2 - (Numerics.DV_x g) r 2) := by
  unfold Numerics.VG_Rp; simp only [VG_rz_eq, VG_ry_eq, VG_F_eq]; unfold Numerics.DV_pl; exact planar ..
theorem VG_Rc_eq (h k) : (KB g 1).f (DV_D g h) (DV_D g k) = (Numerics.VG_Rc g) h k := by
  unfold Numerics.VG_Rc; rw [sign_ite, VG_Rp_eq, DV_D, DV_D, HD, HD, KB_hg g _ (spos ..) (spos ..)]; rfl
theorem VG_Rm_eq (h k) : (Numerics.VG_Rm g) h k = (Numerics.VG_Rc g) h k := by
  unfold Numerics.VG_Rm Numerics.VG_Rt; dsimp only; split
  --> h✝ : Numerics.DV_c0 g h ≤ k ∧ k ≤ h ∧ Numerics.VG_d1 g (Numerics.DV_row g h) (k + Numerics.DV_off g h - Numerics.DV_c0 g h) = h
  --> ⊢ (long)
  next e => rw [e.2.2, if_pos (by omega)]; congr 1; /-> e : Numerics.DV_c0 g h ≤ k ∧ k ≤ h ∧ Numerics.VG_d1 g (Numerics.DV_row g h) (k + Numerics.DV_off g h - Numerics.DV_c0 g h) = h  ⊢ k + Numerics.DV_off g h - Numerics.DV_c0 g h + Numerics.DV_c0 g h - Numerics.DV_off g h = k -/ omega
  --> h✝ : ¬(Numerics.DV_c0 g h ≤ k ∧ k ≤ h ∧ Numerics.VG_d1 g (Numerics.DV_row g h) (k + Numerics.DV_off g h - Numerics.DV_c0 g h) = h)
  --> ⊢ Numerics.VG_Rc g h k = Numerics.VG_Rc g h k
  rfl
theorem VG_R_eq (h k) : (KB g 1).f (DV_D g h) (DV_D g k) = (Numerics.VG_R g) h k := by
  unfold Numerics.VG_R; simp only [VG_Rm_eq, ← VG_Rc_eq]; split; /-> h✝ : k ≤ h  ⊢ (KB g 1).f (DV_D g h) (DV_D g k) = (KB g 1).f (DV_D g h) (DV_D g k) -/ exacts [rfl, BF.symm ..]
theorem YG_F_eq (s r : ℕ) : (Numerics.YG_F g) s r = (Numerics.YG_Ff g) s r := by
  ext n; unfold Numerics.YG_F Numerics.YG_Ft; exact memoF (Numerics.YG_Ff g) (Numerics.DY_L g) (Numerics.DY_lo g) (Numerics.DY_r0 g) (Numerics.DY_rs g) s r n
theorem YG_rx_eq (s r t x n) : (Numerics.YG_rx g) s r t x n = r1 t x n ((Numerics.YG_F g) s r) := by rw [r1_fast]; /-> ⊢ Numerics.YG_rx g s r t x n = if t = 0 then Numerics.YG_F g s r n else if t = 1 then x * Numerics.YG_F g s r (n + 1) else if t = 2 then x * x * Numerics.YG_F g s r (n + 2) + Numerics.YG_F g s r (n + 1) else ∑ i ∈ range (t / 2 + 1), Numerics.hcf t i * x ^ (t - 2 * i) * Numerics.YG_F g s r (n + (t - i)) -/ rfl
theorem YG_ry_eq (s r t u x y n) : (Numerics.YG_ry g) s r t u x y n = r1 u y n fun n => r1 t x n ((Numerics.YG_F g) s r) := by rw [r1_fast]; simp only [← YG_rx_eq]; /-> ⊢ Numerics.YG_ry g s r t u x y n = if u = 0 then Numerics.YG_rx g s r t x n else if u = 1 then y * Numerics.YG_rx g s r t x (n + 1) else if u = 2 then y * y * Numerics.YG_rx g s r t x (n + 2) + Numerics.YG_rx g s r t x (n + 1) else ∑ x_1 ∈ range (u / 2 + 1), Numerics.hcf u x_1 * y ^ (u - 2 * x_1) * Numerics.YG_rx g s r t x (n + (u - x_1)) -/ rfl
theorem YG_rz_eq (s r t u v x y z) : (Numerics.YG_rz g) s r t u v x y z 0 = rad ((Numerics.YG_F g) s r) t u v x y z := by rw [rad, r1_fast]; simp only [← YG_ry_eq]; /-> ⊢ Numerics.YG_rz g s r t u v x y z 0 = if v = 0 then Numerics.YG_ry g s r t u x y 0 else if v = 1 then z * Numerics.YG_ry g s r t u x y (0 + 1) else if v = 2 then z * z * Numerics.YG_ry g s r t u x y (0 + 2) + Numerics.YG_ry g s r t u x y (0 + 1) else ∑ x_1 ∈ range (v / 2 + 1), Numerics.hcf v x_1 * z ^ (v - 2 * x_1) * Numerics.YG_ry g s r t u x y (0 + (v - x_1)) -/ rfl
theorem YG_Rp_eq (s r t u v) : (Numerics.YG_Rp g) s r t u v = rad ((Numerics.YG_Ff g) s r) t u v ((Numerics.DY_x g) s 0 - (Numerics.DY_x g) r 0) ((Numerics.DY_x g) s 1 - (Numerics.DY_x g) r 1) ((Numerics.DY_x g) s 2 - (Numerics.DY_x g) r 2) := by
  unfold Numerics.YG_Rp; simp only [YG_rz_eq, YG_ry_eq, YG_F_eq]; unfold Numerics.DY_pl; exact planar ..
theorem YG_Rc_eq (h k) : (KB g 1).f (DY_D g h) (DY_D g k) = (Numerics.YG_Rc g) h k := by
  unfold Numerics.YG_Rc; rw [sign_ite, YG_Rp_eq, DY_D, DY_D, HD, HD, KB_hg g _ (spos ..) (spos ..)]; rfl
theorem YG_Rm_eq (h k) : (Numerics.YG_Rm g) h k = (Numerics.YG_Rc g) h k := by
  unfold Numerics.YG_Rm Numerics.YG_Rt; dsimp only; split
  --> h✝ : Numerics.DY_c0 g h ≤ k ∧ k ≤ h ∧ Numerics.YG_d1 g (Numerics.DY_row g h) (k + Numerics.DY_off g h - Numerics.DY_c0 g h) = h
  --> ⊢ (long)
  next e => rw [e.2.2, if_pos (by omega)]; congr 1; /-> e : Numerics.DY_c0 g h ≤ k ∧ k ≤ h ∧ Numerics.YG_d1 g (Numerics.DY_row g h) (k + Numerics.DY_off g h - Numerics.DY_c0 g h) = h  ⊢ k + Numerics.DY_off g h - Numerics.DY_c0 g h + Numerics.DY_c0 g h - Numerics.DY_off g h = k -/ omega
  --> h✝ : ¬(Numerics.DY_c0 g h ≤ k ∧ k ≤ h ∧ Numerics.YG_d1 g (Numerics.DY_row g h) (k + Numerics.DY_off g h - Numerics.DY_c0 g h) = h)
  --> ⊢ Numerics.YG_Rc g h k = Numerics.YG_Rc g h k
  rfl
theorem YG_R_eq (h k) : (KB g 1).f (DY_D g h) (DY_D g k) = (Numerics.YG_R g) h k := by
  unfold Numerics.YG_R; simp only [YG_Rm_eq, ← YG_Rc_eq]; split; /-> h✝ : k ≤ h  ⊢ (KB g 1).f (DY_D g h) (DY_D g k) = (KB g 1).f (DY_D g h) (DY_D g k) -/ exacts [rfl, BF.symm ..]
theorem NN_F_eq (s r : ℕ) : (Numerics.NN_F g) s r = (Numerics.NN_Ff g) s r := by
  ext n; unfold Numerics.NN_F Numerics.NN_Ft; exact memoF (Numerics.NN_Ff g) (Numerics.DN_L g) (Numerics.DN_lo g) (Numerics.DN_r0 g) (Numerics.DN_rs g) s r n
theorem NN_rx_eq (s r t x n) : (Numerics.NN_rx g) s r t x n = r1 t x n ((Numerics.NN_F g) s r) := by rw [r1_fast]; /-> ⊢ Numerics.NN_rx g s r t x n = if t = 0 then Numerics.NN_F g s r n else if t = 1 then x * Numerics.NN_F g s r (n + 1) else if t = 2 then x * x * Numerics.NN_F g s r (n + 2) + Numerics.NN_F g s r (n + 1) else ∑ i ∈ range (t / 2 + 1), Numerics.hcf t i * x ^ (t - 2 * i) * Numerics.NN_F g s r (n + (t - i)) -/ rfl
theorem NN_ry_eq (s r t u x y n) : (Numerics.NN_ry g) s r t u x y n = r1 u y n fun n => r1 t x n ((Numerics.NN_F g) s r) := by rw [r1_fast]; simp only [← NN_rx_eq]; /-> ⊢ Numerics.NN_ry g s r t u x y n = if u = 0 then Numerics.NN_rx g s r t x n else if u = 1 then y * Numerics.NN_rx g s r t x (n + 1) else if u = 2 then y * y * Numerics.NN_rx g s r t x (n + 2) + Numerics.NN_rx g s r t x (n + 1) else ∑ x_1 ∈ range (u / 2 + 1), Numerics.hcf u x_1 * y ^ (u - 2 * x_1) * Numerics.NN_rx g s r t x (n + (u - x_1)) -/ rfl
theorem NN_rz_eq (s r t u v x y z) : (Numerics.NN_rz g) s r t u v x y z 0 = rad ((Numerics.NN_F g) s r) t u v x y z := by rw [rad, r1_fast]; simp only [← NN_ry_eq]; /-> ⊢ Numerics.NN_rz g s r t u v x y z 0 = if v = 0 then Numerics.NN_ry g s r t u x y 0 else if v = 1 then z * Numerics.NN_ry g s r t u x y (0 + 1) else if v = 2 then z * z * Numerics.NN_ry g s r t u x y (0 + 2) + Numerics.NN_ry g s r t u x y (0 + 1) else ∑ x_1 ∈ range (v / 2 + 1), Numerics.hcf v x_1 * z ^ (v - 2 * x_1) * Numerics.NN_ry g s r t u x y (0 + (v - x_1)) -/ rfl
theorem NN_Rp_eq (s r t u v) : (Numerics.NN_Rp g) s r t u v = rad ((Numerics.NN_Ff g) s r) t u v ((Numerics.DN_x g) s 0 - (Numerics.DN_x g) r 0) ((Numerics.DN_x g) s 1 - (Numerics.DN_x g) r 1) ((Numerics.DN_x g) s 2 - (Numerics.DN_x g) r 2) := by
  unfold Numerics.NN_Rp; simp only [NN_rz_eq, NN_ry_eq, NN_F_eq]; unfold Numerics.DN_pl; exact planar ..
theorem NN_Rc_eq (h k) : (KN g).f (DN_D g h) (DN_D g k) = (Numerics.NN_Rc g) h k := by
  unfold Numerics.NN_Rc; rw [sign_ite, NN_Rp_eq, DN_D, DN_D, HD, HD, KN_hg g (spos ..) (spos ..)]; rfl
theorem NN_Rm_eq (h k) : (Numerics.NN_Rm g) h k = (Numerics.NN_Rc g) h k := by
  unfold Numerics.NN_Rm Numerics.NN_Rt; dsimp only; split
  --> h✝ : Numerics.DN_c0 g h ≤ k ∧ k ≤ h ∧ Numerics.NN_d1 g (Numerics.DN_row g h) (k + Numerics.DN_off g h - Numerics.DN_c0 g h) = h
  --> ⊢ (long)
  next e => rw [e.2.2, if_pos (by omega)]; congr 1; /-> e : Numerics.DN_c0 g h ≤ k ∧ k ≤ h ∧ Numerics.NN_d1 g (Numerics.DN_row g h) (k + Numerics.DN_off g h - Numerics.DN_c0 g h) = h  ⊢ k + Numerics.DN_off g h - Numerics.DN_c0 g h + Numerics.DN_c0 g h - Numerics.DN_off g h = k -/ omega
  --> h✝ : ¬(Numerics.DN_c0 g h ≤ k ∧ k ≤ h ∧ Numerics.NN_d1 g (Numerics.DN_row g h) (k + Numerics.DN_off g h - Numerics.DN_c0 g h) = h)
  --> ⊢ Numerics.NN_Rc g h k = Numerics.NN_Rc g h k
  rfl
theorem NN_R_eq (h k) : (KN g).f (DN_D g h) (DN_D g k) = (Numerics.NN_R g) h k := by
  unfold Numerics.NN_R; simp only [NN_Rm_eq, ← NN_Rc_eq]; split; /-> h✝ : k ≤ h  ⊢ (KN g).f (DN_D g h) (DN_D g k) = (KN g).f (DN_D g h) (DN_D g k) -/ exacts [rfl, BF.symm ..]
theorem TN_F_eq (s r : ℕ) : (Numerics.TN_F g) s r = (Numerics.TN_Ff g) s r := by
  ext n; unfold Numerics.TN_F Numerics.TN_Ft; exact memoF (Numerics.TN_Ff g) (Numerics.DT_L g) (Numerics.DT_lo g) (Numerics.DT_r0 g) (Numerics.DT_rs g) s r n
theorem TN_rx_eq (s r t x n) : (Numerics.TN_rx g) s r t x n = r1 t x n ((Numerics.TN_F g) s r) := by rw [r1_fast]; /-> ⊢ Numerics.TN_rx g s r t x n = if t = 0 then Numerics.TN_F g s r n else if t = 1 then x * Numerics.TN_F g s r (n + 1) else if t = 2 then x * x * Numerics.TN_F g s r (n + 2) + Numerics.TN_F g s r (n + 1) else ∑ i ∈ range (t / 2 + 1), Numerics.hcf t i * x ^ (t - 2 * i) * Numerics.TN_F g s r (n + (t - i)) -/ rfl
theorem TN_ry_eq (s r t u x y n) : (Numerics.TN_ry g) s r t u x y n = r1 u y n fun n => r1 t x n ((Numerics.TN_F g) s r) := by rw [r1_fast]; simp only [← TN_rx_eq]; /-> ⊢ Numerics.TN_ry g s r t u x y n = if u = 0 then Numerics.TN_rx g s r t x n else if u = 1 then y * Numerics.TN_rx g s r t x (n + 1) else if u = 2 then y * y * Numerics.TN_rx g s r t x (n + 2) + Numerics.TN_rx g s r t x (n + 1) else ∑ x_1 ∈ range (u / 2 + 1), Numerics.hcf u x_1 * y ^ (u - 2 * x_1) * Numerics.TN_rx g s r t x (n + (u - x_1)) -/ rfl
theorem TN_rz_eq (s r t u v x y z) : (Numerics.TN_rz g) s r t u v x y z 0 = rad ((Numerics.TN_F g) s r) t u v x y z := by rw [rad, r1_fast]; simp only [← TN_ry_eq]; /-> ⊢ Numerics.TN_rz g s r t u v x y z 0 = if v = 0 then Numerics.TN_ry g s r t u x y 0 else if v = 1 then z * Numerics.TN_ry g s r t u x y (0 + 1) else if v = 2 then z * z * Numerics.TN_ry g s r t u x y (0 + 2) + Numerics.TN_ry g s r t u x y (0 + 1) else ∑ x_1 ∈ range (v / 2 + 1), Numerics.hcf v x_1 * z ^ (v - 2 * x_1) * Numerics.TN_ry g s r t u x y (0 + (v - x_1)) -/ rfl
theorem TN_Rp_eq (s r t u v) : (Numerics.TN_Rp g) s r t u v = rad ((Numerics.TN_Ff g) s r) t u v ((Numerics.DT_x g) s 0 - (Numerics.DT_x g) r 0) ((Numerics.DT_x g) s 1 - (Numerics.DT_x g) r 1) ((Numerics.DT_x g) s 2 - (Numerics.DT_x g) r 2) := by
  unfold Numerics.TN_Rp; simp only [TN_rz_eq, TN_ry_eq, TN_F_eq]; unfold Numerics.DT_pl; exact planar ..
theorem TN_Rc_eq (h k) : (KN g).f (DT_D g h) (DT_D g k) = (Numerics.TN_Rc g) h k := by
  unfold Numerics.TN_Rc; rw [sign_ite, TN_Rp_eq, DT_D, DT_D, HD, HD, KN_hg g (spos ..) (spos ..)]; rfl
theorem TN_Rm_eq (h k) : (Numerics.TN_Rm g) h k = (Numerics.TN_Rc g) h k := by
  unfold Numerics.TN_Rm Numerics.TN_Rt; dsimp only; split
  --> h✝ : Numerics.DT_c0 g h ≤ k ∧ k ≤ h ∧ Numerics.TN_d1 g (Numerics.DT_row g h) (k + Numerics.DT_off g h - Numerics.DT_c0 g h) = h
  --> ⊢ (long)
  next e => rw [e.2.2, if_pos (by omega)]; congr 1; /-> e : Numerics.DT_c0 g h ≤ k ∧ k ≤ h ∧ Numerics.TN_d1 g (Numerics.DT_row g h) (k + Numerics.DT_off g h - Numerics.DT_c0 g h) = h  ⊢ k + Numerics.DT_off g h - Numerics.DT_c0 g h + Numerics.DT_c0 g h - Numerics.DT_off g h = k -/ omega
  --> h✝ : ¬(Numerics.DT_c0 g h ≤ k ∧ k ≤ h ∧ Numerics.TN_d1 g (Numerics.DT_row g h) (k + Numerics.DT_off g h - Numerics.DT_c0 g h) = h)
  --> ⊢ Numerics.TN_Rc g h k = Numerics.TN_Rc g h k
  rfl
theorem TN_R_eq (h k) : (KN g).f (DT_D g h) (DT_D g k) = (Numerics.TN_R g) h k := by
  unfold Numerics.TN_R; simp only [TN_Rm_eq, ← TN_Rc_eq]; split; /-> h✝ : k ≤ h  ⊢ (KN g).f (DT_D g h) (DT_D g k) = (KN g).f (DT_D g h) (DT_D g k) -/ exacts [rfl, BF.symm ..]
theorem bZ_ex (f : ℕ) (hf : f < Numerics.m1) (d : ℕ) (hd : d < 4) : itm g (f + 1) (0) (d) = ∑ e ∈ Finset.range ((Numerics.bZ_ln g) f d), (Numerics.bZ_co g) f d e • DZ_D g ((Numerics.bZ_ix g) f d e) :=
  Finset.sum_congr rfl fun e he => by
    --> ⊢ Numerics.ico g (f + 1) 0 e • HD g (Numerics.fsh g (f + 1)) (Numerics.fsh g 0) (Numerics.ih g (f + 1) 0 d e 0) (Numerics.ih g (f + 1) 0 d e 1) (Numerics.ih g (f + 1) 0 d e 2) = Numerics.bZ_co g f d e • DZ_D g (Numerics.bZ_ix g f d e)
    have he := Finset.mem_range.1 he
    --> he : e < Numerics.bZ_ln g f d
    obtain ⟨e1, e2, e3, e4, e5⟩ := a_bZ g f hf d hd e he
    --> e1 : Numerics.DZ_s1 g (Numerics.DZ_hs g (Numerics.bZ_ix g f d e)) = Numerics.fsh g (f + 1)
    --> e2 : Numerics.DZ_s2 g (Numerics.DZ_hs g (Numerics.bZ_ix g f d e)) = Numerics.fsh g 0
    --> e3 : Numerics.DZ_ht g (Numerics.bZ_ix g f d e) 0 = Numerics.ih g (f + 1) 0 d e 0
    --> e4 : Numerics.DZ_ht g (Numerics.bZ_ix g f d e) 1 = Numerics.ih g (f + 1) 0 d e 1
    --> e5 : Numerics.DZ_ht g (Numerics.bZ_ix g f d e) 2 = Numerics.ih g (f + 1) 0 d e 2
    rw [DZ_D, e1, e2, e3, e4, e5, Numerics.bZ_co, if_pos he]
theorem bV_ex (f : ℕ) (hf : f < Numerics.m1) (d : ℕ) (hd : d < 4) : itm g (f + 1) (0) (d) = ∑ e ∈ Finset.range ((Numerics.bV_ln g) f d), (Numerics.bV_co g) f d e • DV_D g ((Numerics.bV_ix g) f d e) :=
  Finset.sum_congr rfl fun e he => by
    --> ⊢ Numerics.ico g (f + 1) 0 e • HD g (Numerics.fsh g (f + 1)) (Numerics.fsh g 0) (Numerics.ih g (f + 1) 0 d e 0) (Numerics.ih g (f + 1) 0 d e 1) (Numerics.ih g (f + 1) 0 d e 2) = Numerics.bV_co g f d e • DV_D g (Numerics.bV_ix g f d e)
    have he := Finset.mem_range.1 he
    --> he : e < Numerics.bV_ln g f d
    obtain ⟨e1, e2, e3, e4, e5⟩ := a_bV g f hf d hd e he
    --> e1 : Numerics.DV_s1 g (Numerics.DV_hs g (Numerics.bV_ix g f d e)) = Numerics.fsh g (f + 1)
    --> e2 : Numerics.DV_s2 g (Numerics.DV_hs g (Numerics.bV_ix g f d e)) = Numerics.fsh g 0
    --> e3 : Numerics.DV_ht g (Numerics.bV_ix g f d e) 0 = Numerics.ih g (f + 1) 0 d e 0
    --> e4 : Numerics.DV_ht g (Numerics.bV_ix g f d e) 1 = Numerics.ih g (f + 1) 0 d e 1
    --> e5 : Numerics.DV_ht g (Numerics.bV_ix g f d e) 2 = Numerics.ih g (f + 1) 0 d e 2
    rw [DV_D, e1, e2, e3, e4, e5, Numerics.bV_co, if_pos he]
theorem bY_ex (f : ℕ) (hf : f < Numerics.m1) (d : ℕ) (hd : d < 4) : itm g (f + 1) (0) (d) = ∑ e ∈ Finset.range ((Numerics.bY_ln g) f d), (Numerics.bY_co g) f d e • DY_D g ((Numerics.bY_ix g) f d e) :=
  Finset.sum_congr rfl fun e he => by
    --> ⊢ Numerics.ico g (f + 1) 0 e • HD g (Numerics.fsh g (f + 1)) (Numerics.fsh g 0) (Numerics.ih g (f + 1) 0 d e 0) (Numerics.ih g (f + 1) 0 d e 1) (Numerics.ih g (f + 1) 0 d e 2) = Numerics.bY_co g f d e • DY_D g (Numerics.bY_ix g f d e)
    have he := Finset.mem_range.1 he
    --> he : e < Numerics.bY_ln g f d
    obtain ⟨e1, e2, e3, e4, e5⟩ := a_bY g f hf d hd e he
    --> e1 : Numerics.DY_s1 g (Numerics.DY_hs g (Numerics.bY_ix g f d e)) = Numerics.fsh g (f + 1)
    --> e2 : Numerics.DY_s2 g (Numerics.DY_hs g (Numerics.bY_ix g f d e)) = Numerics.fsh g 0
    --> e3 : Numerics.DY_ht g (Numerics.bY_ix g f d e) 0 = Numerics.ih g (f + 1) 0 d e 0
    --> e4 : Numerics.DY_ht g (Numerics.bY_ix g f d e) 1 = Numerics.ih g (f + 1) 0 d e 1
    --> e5 : Numerics.DY_ht g (Numerics.bY_ix g f d e) 2 = Numerics.ih g (f + 1) 0 d e 2
    rw [DY_D, e1, e2, e3, e4, e5, Numerics.bY_co, if_pos he]
theorem bX_ex (f : ℕ) (hf : f < Numerics.m1) (d : ℕ) (hd : d < 4) : itm g (f + 1) (0) (d) = ∑ e ∈ Finset.range ((Numerics.bX_ln g) f d), (Numerics.bX_co g) f d e • DX_D g ((Numerics.bX_ix g) f d e) :=
  Finset.sum_congr rfl fun e he => by
    --> ⊢ Numerics.ico g (f + 1) 0 e • HD g (Numerics.fsh g (f + 1)) (Numerics.fsh g 0) (Numerics.ih g (f + 1) 0 d e 0) (Numerics.ih g (f + 1) 0 d e 1) (Numerics.ih g (f + 1) 0 d e 2) = Numerics.bX_co g f d e • DX_D g (Numerics.bX_ix g f d e)
    have he := Finset.mem_range.1 he
    --> he : e < Numerics.bX_ln g f d
    obtain ⟨e1, e2, e3, e4, e5⟩ := a_bX g f hf d hd e he
    --> e1 : Numerics.DX_s1 g (Numerics.DX_hs g (Numerics.bX_ix g f d e)) = Numerics.fsh g (f + 1)
    --> e2 : Numerics.DX_s2 g (Numerics.DX_hs g (Numerics.bX_ix g f d e)) = Numerics.fsh g 0
    --> e3 : Numerics.DX_ht g (Numerics.bX_ix g f d e) 0 = Numerics.ih g (f + 1) 0 d e 0
    --> e4 : Numerics.DX_ht g (Numerics.bX_ix g f d e) 1 = Numerics.ih g (f + 1) 0 d e 1
    --> e5 : Numerics.DX_ht g (Numerics.bX_ix g f d e) 2 = Numerics.ih g (f + 1) 0 d e 2
    rw [DX_D, e1, e2, e3, e4, e5, Numerics.bX_co, if_pos he]
theorem tZ_ex (a : ℕ) (ha : a < Numerics.nt) : itm g (Numerics.fT + a + 1) (0) (0) = ∑ e ∈ Finset.range ((Numerics.tZ_ln g) a), (Numerics.tZ_co g) a e • DZ_D g ((Numerics.tZ_ix g) a e) :=
  Finset.sum_congr rfl fun e he => by
    --> ⊢ Numerics.ico g (Numerics.fT + a + 1) 0 e • HD g (Numerics.fsh g (Numerics.fT + a + 1)) (Numerics.fsh g 0) (Numerics.ih g (Numerics.fT + a + 1) 0 0 e 0) (Numerics.ih g (Numerics.fT + a + 1) 0 0 e 1) (Numerics.ih g (Numerics.fT + a + 1) 0 0 e 2) = Numerics.tZ_co g a e • DZ_D g (Numerics.tZ_ix g a e)
    have he := Finset.mem_range.1 he
    --> he : e < Numerics.tZ_ln g a
    obtain ⟨e1, e2, e3, e4, e5⟩ := a_tZ g a ha e he
    --> e1 : Numerics.DZ_s1 g (Numerics.DZ_hs g (Numerics.tZ_ix g a e)) = Numerics.fsh g (Numerics.fT + a + 1)
    --> e2 : Numerics.DZ_s2 g (Numerics.DZ_hs g (Numerics.tZ_ix g a e)) = Numerics.fsh g 0
    --> e3 : Numerics.DZ_ht g (Numerics.tZ_ix g a e) 0 = Numerics.ih g (Numerics.fT + a + 1) 0 0 e 0
    --> e4 : Numerics.DZ_ht g (Numerics.tZ_ix g a e) 1 = Numerics.ih g (Numerics.fT + a + 1) 0 0 e 1
    --> e5 : Numerics.DZ_ht g (Numerics.tZ_ix g a e) 2 = Numerics.ih g (Numerics.fT + a + 1) 0 0 e 2
    rw [DZ_D, e1, e2, e3, e4, e5, Numerics.tZ_co, if_pos he]
theorem vV_ex (f : ℕ) (hf : f < Numerics.m1) (j : ℕ) (hj : j < Numerics.nH) : itm g (f + 1) (Numerics.fH + j + 1) (0) = ∑ e ∈ Finset.range ((Numerics.vV_ln g) f j), (Numerics.vV_co g) f j e • DV_D g ((Numerics.vV_ix g) f j e) :=
  Finset.sum_congr rfl fun e he => by
    --> ⊢ Numerics.ico g (f + 1) (Numerics.fH + j + 1) e • HD g (Numerics.fsh g (f + 1)) (Numerics.fsh g (Numerics.fH + j + 1)) (Numerics.ih g (f + 1) (Numerics.fH + j + 1) 0 e 0) (Numerics.ih g (f + 1) (Numerics.fH + j + 1) 0 e 1) (Numerics.ih g (f + 1) (Numerics.fH + j + 1) 0 e 2) = Numerics.vV_co g f j e • DV_D g (Numerics.vV_ix g f j e)
    have he := Finset.mem_range.1 he
    --> he : e < Numerics.vV_ln g f j
    obtain ⟨e1, e2, e3, e4, e5⟩ := a_vV g f hf j hj e he
    --> e1 : Numerics.DV_s1 g (Numerics.DV_hs g (Numerics.vV_ix g f j e)) = Numerics.fsh g (f + 1)
    --> e2 : Numerics.DV_s2 g (Numerics.DV_hs g (Numerics.vV_ix g f j e)) = Numerics.fsh g (Numerics.fH + j + 1)
    --> e3 : Numerics.DV_ht g (Numerics.vV_ix g f j e) 0 = Numerics.ih g (f + 1) (Numerics.fH + j + 1) 0 e 0
    --> e4 : Numerics.DV_ht g (Numerics.vV_ix g f j e) 1 = Numerics.ih g (f + 1) (Numerics.fH + j + 1) 0 e 1
    --> e5 : Numerics.DV_ht g (Numerics.vV_ix g f j e) 2 = Numerics.ih g (f + 1) (Numerics.fH + j + 1) 0 e 2
    rw [DV_D, e1, e2, e3, e4, e5, Numerics.vV_co, if_pos he]
theorem yY_ex (j : ℕ) (hj : j < Numerics.nf) (a : ℕ) (ha : a < Numerics.m0) : itm g (a + 1) (Numerics.fF + j + 1) (0) = ∑ e ∈ Finset.range ((Numerics.yY_ln g) j a), (Numerics.yY_co g) j a e • DY_D g ((Numerics.yY_ix g) j a e) :=
  Finset.sum_congr rfl fun e he => by
    --> ⊢ Numerics.ico g (a + 1) (Numerics.fF + j + 1) e • HD g (Numerics.fsh g (a + 1)) (Numerics.fsh g (Numerics.fF + j + 1)) (Numerics.ih g (a + 1) (Numerics.fF + j + 1) 0 e 0) (Numerics.ih g (a + 1) (Numerics.fF + j + 1) 0 e 1) (Numerics.ih g (a + 1) (Numerics.fF + j + 1) 0 e 2) = Numerics.yY_co g j a e • DY_D g (Numerics.yY_ix g j a e)
    have he := Finset.mem_range.1 he
    --> he : e < Numerics.yY_ln g j a
    obtain ⟨e1, e2, e3, e4, e5⟩ := a_yY g j hj a ha e he
    --> e1 : Numerics.DY_s1 g (Numerics.DY_hs g (Numerics.yY_ix g j a e)) = Numerics.fsh g (a + 1)
    --> e2 : Numerics.DY_s2 g (Numerics.DY_hs g (Numerics.yY_ix g j a e)) = Numerics.fsh g (Numerics.fF + j + 1)
    --> e3 : Numerics.DY_ht g (Numerics.yY_ix g j a e) 0 = Numerics.ih g (a + 1) (Numerics.fF + j + 1) 0 e 0
    --> e4 : Numerics.DY_ht g (Numerics.yY_ix g j a e) 1 = Numerics.ih g (a + 1) (Numerics.fF + j + 1) 0 e 1
    --> e5 : Numerics.DY_ht g (Numerics.yY_ix g j a e) 2 = Numerics.ih g (a + 1) (Numerics.fF + j + 1) 0 e 2
    rw [DY_D, e1, e2, e3, e4, e5, Numerics.yY_co, if_pos he]
theorem tT_ex (t : ℕ) (ht : t < Numerics.nT) (a : ℕ) (ha : a < Numerics.m0) : itm g (a + 1) (Numerics.fT + 2 * t + 1) (0) = ∑ e ∈ Finset.range ((Numerics.tT_ln g) t a), (Numerics.tT_co g) t a e • DT_D g ((Numerics.tT_ix g) t a e) :=
  Finset.sum_congr rfl fun e he => by
    --> ⊢ Numerics.ico g (a + 1) (Numerics.fT + 2 * t + 1) e • HD g (Numerics.fsh g (a + 1)) (Numerics.fsh g (Numerics.fT + 2 * t + 1)) (Numerics.ih g (a + 1) (Numerics.fT + 2 * t + 1) 0 e 0) (Numerics.ih g (a + 1) (Numerics.fT + 2 * t + 1) 0 e 1) (Numerics.ih g (a + 1) (Numerics.fT + 2 * t + 1) 0 e 2) = Numerics.tT_co g t a e • DT_D g (Numerics.tT_ix g t a e)
    have he := Finset.mem_range.1 he
    --> he : e < Numerics.tT_ln g t a
    obtain ⟨e1, e2, e3, e4, e5⟩ := a_tT g t ht a ha e he
    --> e1 : Numerics.DT_s1 g (Numerics.DT_hs g (Numerics.tT_ix g t a e)) = Numerics.fsh g (a + 1)
    --> e2 : Numerics.DT_s2 g (Numerics.DT_hs g (Numerics.tT_ix g t a e)) = Numerics.fsh g (Numerics.fT + 2 * t + 1)
    --> e3 : Numerics.DT_ht g (Numerics.tT_ix g t a e) 0 = Numerics.ih g (a + 1) (Numerics.fT + 2 * t + 1) 0 e 0
    --> e4 : Numerics.DT_ht g (Numerics.tT_ix g t a e) 1 = Numerics.ih g (a + 1) (Numerics.fT + 2 * t + 1) 0 e 1
    --> e5 : Numerics.DT_ht g (Numerics.tT_ix g t a e) 2 = Numerics.ih g (a + 1) (Numerics.fT + 2 * t + 1) 0 e 2
    rw [DT_D, e1, e2, e3, e4, e5, Numerics.tT_co, if_pos he]
theorem nN_ex (i : ℕ) (hi : i < Numerics.mp) : itm g (((Numerics.pa1 g) (i)) + 1) (((Numerics.pa2 g) (i)) + 1) (0) = ∑ e ∈ Finset.range ((Numerics.nN_ln g) i), (Numerics.nN_co g) i e • DN_D g ((Numerics.nN_ix g) i e) :=
  Finset.sum_congr rfl fun e he => by
    --> ⊢ Numerics.ico g (Numerics.pa1 g i + 1) (Numerics.pa2 g i + 1) e • HD g (Numerics.fsh g (Numerics.pa1 g i + 1)) (Numerics.fsh g (Numerics.pa2 g i + 1)) (Numerics.ih g (Numerics.pa1 g i + 1) (Numerics.pa2 g i + 1) 0 e 0) (Numerics.ih g (Numerics.pa1 g i + 1) (Numerics.pa2 g i + 1) 0 e 1) (Numerics.ih g (Numerics.pa1 g i + 1) (Numerics.pa2 g i + 1) 0 e 2) = Numerics.nN_co g i e • DN_D g (Numerics.nN_ix g i e)
    have he := Finset.mem_range.1 he
    --> he : e < Numerics.nN_ln g i
    obtain ⟨e1, e2, e3, e4, e5⟩ := a_nN g i hi e he
    --> e1 : Numerics.DN_s1 g (Numerics.DN_hs g (Numerics.nN_ix g i e)) = Numerics.fsh g (Numerics.pa1 g i + 1)
    --> e2 : Numerics.DN_s2 g (Numerics.DN_hs g (Numerics.nN_ix g i e)) = Numerics.fsh g (Numerics.pa2 g i + 1)
    --> e3 : Numerics.DN_ht g (Numerics.nN_ix g i e) 0 = Numerics.ih g (Numerics.pa1 g i + 1) (Numerics.pa2 g i + 1) 0 e 0
    --> e4 : Numerics.DN_ht g (Numerics.nN_ix g i e) 1 = Numerics.ih g (Numerics.pa1 g i + 1) (Numerics.pa2 g i + 1) 0 e 1
    --> e5 : Numerics.DN_ht g (Numerics.nN_ix g i e) 2 = Numerics.ih g (Numerics.pa1 g i + 1) (Numerics.pa2 g i + 1) 0 e 2
    rw [DN_D, e1, e2, e3, e4, e5, Numerics.nN_co, if_pos he]
end TN
end
end

-- Module GenB
section
set_option maxHeartbeats 250000
noncomputable section
namespace TN
open Finset QM Real
variable (g : ℕ) [k0 : OkLow g]
theorem lst_no : Lst Numerics.no (Numerics.pm g) (Numerics.c_no g) (Numerics.l_no g) := lst_of (a_l_no g)
theorem lst_na : Lst Numerics.na (Numerics.pm g) (Numerics.c_na g) (Numerics.l_na g) := lst_of (a_l_na g)
theorem lst_nx : Lst Numerics.nx (Numerics.pm g) (Numerics.c_nx g) (Numerics.l_nx g) := lst_of (a_l_nx g)
theorem lst_nu : Lst Numerics.nu (Numerics.pm g) (Numerics.c_nu g) (Numerics.l_nu g) := lst_of (a_l_nu g)
theorem lst_nc : Lst Numerics.nc (Numerics.pm g) (Numerics.c_nc g) (Numerics.l_nc g) := lst_of (a_l_nc g)
theorem lst_m0 : Lst Numerics.m0 (Numerics.pz g) (Numerics.c_m0 g) (Numerics.l_m0 g) := lst_of (a_l_m0 g)
theorem lst_nz : Lst Numerics.nz (Numerics.pz g) (Numerics.c_nz g) (Numerics.l_nz g) := lst_of (a_l_nz g)
theorem lst_m1 : Lst Numerics.m1 (Numerics.pb g) (Numerics.c_m1 g) (Numerics.l_m1 g) := lst_of (a_l_m1 g)
theorem lst_nt : Lst Numerics.nt (Numerics.pid g) (Numerics.c_nt g) (Numerics.l_nt g) := lst_of (a_l_nt g)
theorem lst_n2 : Lst Numerics.n2 (Numerics.pid g) (Numerics.c_n2 g) (Numerics.l_n2 g) := lst_of (a_l_n2 g)
theorem lst_nl : Lst Numerics.nl (Numerics.pl g) (Numerics.c_nl g) (Numerics.l_nl g) := lst_of (a_l_nl g)
theorem lst_nf : Lst Numerics.nf (Numerics.pF g) (Numerics.c_nf g) (Numerics.l_nf g) := lst_of (a_l_nf g)
theorem lst_nm : Lst Numerics.nm (Numerics.pmm g) (Numerics.c_nm g) (Numerics.l_nm g) := lst_of (a_l_nm g)
theorem lst_nk : Lst Numerics.nk (Numerics.pkk g) (Numerics.c_nk g) (Numerics.l_nk g) := lst_of (a_l_nk g)
theorem lst_np : Lst Numerics.np (Numerics.pP g) (Numerics.c_np g) (Numerics.l_np g) := lst_of (a_l_np g)
theorem lst_ns : Lst Numerics.ns (Numerics.pP g) (Numerics.c_ns g) (Numerics.l_ns g) := lst_of (a_l_ns g)
theorem lst_nkk : Lst Numerics.nkk (Numerics.pka g) (Numerics.c_nkk g) (Numerics.l_nkk g) := lst_of (a_l_nkk g)
theorem lst_hy : Lst Numerics.hy (Numerics.phy g) (Numerics.c_hy g) (Numerics.l_hy g) := lst_of (a_l_hy g)
omit k0 in
theorem SZ_gr (z w : ℕ) : Gr (Numerics.pz g w + Numerics.pz g z) ((Numerics.SZ g) z w) := fun h_ => by unfold Numerics.SZ; exact if_neg h_
omit k0 in
theorem GZ_gr (z w : ℕ) : Gr (Numerics.pz g w + Numerics.pz g z) ((Numerics.GZ g) z w) := fun h_ => by unfold Numerics.GZ; exact if_neg h_
omit k0 in
theorem SZb_gr (z f : ℕ) : Gr (Numerics.pb g f + Numerics.pz g z) ((Numerics.SZb g) z f) := fun h_ => by unfold Numerics.SZb; exact if_neg h_
omit k0 in
theorem GZt_gr (z f : ℕ) : Gr (Numerics.pb g f + Numerics.pz g z) ((Numerics.GZt g) z f) := fun h_ => by unfold Numerics.GZt; exact if_neg h_
omit k0 in
theorem Gtt_gr (e1 f : ℕ) : Gr (Numerics.pb g e1 + Numerics.pb g f) ((Numerics.Gtt g) e1 f) := fun h_ => by unfold Numerics.Gtt; /-> ⊢ (if (Numerics.pb g e1 + Numerics.pb g f) % 2 = 0 then Numerics.kap g * ∑ e ∈ range (Numerics.bZ_ln g e1 0), Numerics.bZ_co g e1 0 e * Numerics.hGt g (Numerics.bZ_ix g e1 0 e) f - 1 / 2 * ∑ d ∈ range 3, ∑ e ∈ range (Numerics.bZ_ln g e1 (d + 1)), Numerics.bZ_co g e1 (d + 1) e * Numerics.hGt g (Numerics.bZ_ix g e1 (d + 1) e) f else 0) = 0 -/ exact if_neg h_
omit k0 in
theorem Gvv_gr (e1 f : ℕ) : Gr (Numerics.pb g e1 + Numerics.pb g f) ((Numerics.Gvv g) e1 f) := fun h_ => by unfold Numerics.Gvv; /-> ⊢ (if (Numerics.pb g e1 + Numerics.pb g f) % 2 = 0 then ∑ j ∈ range Numerics.nH, ∑ e ∈ range (Numerics.vV_ln g e1 j), Numerics.vV_co g e1 j e * Numerics.hGv g (Numerics.vV_ix g e1 j e) f else 0) = 0 -/ exact if_neg h_
omit k0 in
theorem Gvt_gr (f e1 : ℕ) : Gr (Numerics.pb g e1 + Numerics.pb g f) ((Numerics.Gvt g) f e1) := fun h_ => by unfold Numerics.Gvt; /-> ⊢ (if (Numerics.pb g e1 + Numerics.pb g f) % 2 = 0 then Numerics.kap g * ∑ e ∈ range (Numerics.bV_ln g e1 0), Numerics.bV_co g e1 0 e * Numerics.hGv g (Numerics.bV_ix g e1 0 e) f - 1 / 2 * ∑ d ∈ range 3, ∑ e ∈ range (Numerics.bV_ln g e1 (d + 1)), Numerics.bV_co g e1 (d + 1) e * Numerics.hGv g (Numerics.bV_ix g e1 (d + 1) e) f else 0) = 0 -/ exact if_neg h_
omit k0 in
theorem Gvb_gr (f a : ℕ) : Gr (Numerics.pb g f + Numerics.pz g a) ((Numerics.Gvb g) f a) := fun h_ => by unfold Numerics.Gvb; /-> ⊢ (if (Numerics.pb g f + Numerics.pz g a) % 2 = 0 then ∑ e ∈ range (Numerics.bV_ln g a 0), Numerics.bV_co g a 0 e * Numerics.hGv g (Numerics.bV_ix g a 0 e) f else 0) = 0 -/ exact if_neg h_
theorem VF_rx_eq (s r A t x n) : (Numerics.VF_rx g) s r A t x n = r1 t x n ((Numerics.VF_F g) s r A) := by rw [r1_fast]; /-> ⊢ Numerics.VF_rx g s r A t x n = if t = 0 then Numerics.VF_F g s r A n else if t = 1 then x * Numerics.VF_F g s r A (n + 1) else if t = 2 then x * x * Numerics.VF_F g s r A (n + 2) + Numerics.VF_F g s r A (n + 1) else ∑ i ∈ range (t / 2 + 1), Numerics.hcf t i * x ^ (t - 2 * i) * Numerics.VF_F g s r A (n + (t - i)) -/ rfl
theorem VF_ry_eq (s r A t u x y n) : (Numerics.VF_ry g) s r A t u x y n = r1 u y n fun n => r1 t x n ((Numerics.VF_F g) s r A) := by rw [r1_fast]; simp only [← VF_rx_eq]; /-> ⊢ Numerics.VF_ry g s r A t u x y n = if u = 0 then Numerics.VF_rx g s r A t x n else if u = 1 then y * Numerics.VF_rx g s r A t x (n + 1) else if u = 2 then y * y * Numerics.VF_rx g s r A t x (n + 2) + Numerics.VF_rx g s r A t x (n + 1) else ∑ x_1 ∈ range (u / 2 + 1), Numerics.hcf u x_1 * y ^ (u - 2 * x_1) * Numerics.VF_rx g s r A t x (n + (u - x_1)) -/ rfl
theorem VF_rz_eq (s r A t u v x y z) : (Numerics.VF_rz g) s r A t u v x y z 0 = rad ((Numerics.VF_F g) s r A) t u v x y z := by rw [rad, r1_fast]; simp only [← VF_ry_eq]; /-> ⊢ … = if v = 0 then Numerics.VF_ry g s r A t u x y 0 else if v = 1 then z * Numerics.VF_ry g s r A t u x y (0 + 1) else if v = 2 then z * z * Numerics.VF_ry g s r A t u x y (0 + 2) + Numerics.VF_ry g s r A t u x y (0 + 1) else ∑ x_1 ∈ range (v / 2 + 1), Numerics.hcf v x_1 * z ^ (v - 2 * x_1) * Numerics.VF_ry g s r A t u x y (0 + (v - x_1)) -/ rfl
omit k0 in
theorem Hk_gr (e1 f : ℕ) : Gr (Numerics.pb g e1 + Numerics.pb g f) ((Numerics.Hk g) e1 f) := fun h_ => by unfold Numerics.Hk; exact if_neg h_
omit k0 in
theorem B_gr (u e : ℕ) : Gr (Numerics.pb g e + Numerics.pm g u) ((Numerics.B g) u e) := fun h_ => by unfold Numerics.B; /-> ⊢ (if (Numerics.pb g e + Numerics.pm g u) % 2 = 0 then Numerics.B_d g u e else 0) = 0 -/ exact if_neg h_
omit k0 in
theorem Cd_gr (u v : ℕ) : Gr (Numerics.pm g u + Numerics.pm g v) ((Numerics.Cd g) u v) := fun h_ => by unfold Numerics.Cd; /-> ⊢ (if (Numerics.pm g u + Numerics.pm g v) % 2 = 0 then Numerics.Cd_d g u v else 0) = 0 -/ exact if_neg h_
omit k0 in
theorem Pm_gr (p u : ℕ) : Gr (Numerics.pm g p + Numerics.pm g u) ((Numerics.Pm g) p u) := fun h_ => by unfold Numerics.Pm; /-> ⊢ (if (Numerics.pm g p + Numerics.pm g u) % 2 = 0 then Numerics.Pm_d g p u else 0) = 0 -/ exact if_neg h_
omit k0 in
theorem Cz_gr (m z : ℕ) : Gr (Numerics.pmm g m + Numerics.pz g z) ((Numerics.Cz g) m z) := fun h_ => by unfold Numerics.Cz; /-> ⊢ (if (Numerics.pmm g m + Numerics.pz g z) % 2 = 0 then Numerics.Cz_d g m z else 0) = 0 -/ exact if_neg h_
omit k0 in
theorem tA_gr (h j n x : ℕ) : Gr (Numerics.pkk g n + Numerics.pm g x) ((Numerics.tA g) h j n x) := fun h_ => by unfold Numerics.tA; /-> ⊢ (if (Numerics.pkk g n + Numerics.pm g x) % 2 = 0 then Numerics.tA_d g h j n x else 0) = 0 -/ exact if_neg h_
omit k0 in
theorem tB_gr (h j n y : ℕ) : Gr (Numerics.pkk g n + Numerics.pm g h + Numerics.pm g j + Numerics.pm g y) ((Numerics.tB g) h j n y) := fun h_ => by unfold Numerics.tB; /-> ⊢ (if (Numerics.pkk g n + Numerics.pm g h + Numerics.pm g j + Numerics.pm g y) % 2 = 0 then Numerics.tB_d g h j n y else 0) = 0 -/ exact if_neg h_
omit k0 in
theorem l0_gr (m i : ℕ) : Gr (Numerics.pm g i + Numerics.pmm g m) ((Numerics.l0 g) m i) := fun h_ => by unfold Numerics.l0; /-> ⊢ (if (Numerics.pm g i + Numerics.pmm g m) % 2 = 0 then Numerics.l0_d g m i else 0) = 0 -/ exact if_neg h_
omit k0 in
theorem y0_gr (la p q : ℕ) : Gr (Numerics.pl g la + Numerics.pm g p + Numerics.pm g q) ((Numerics.y0 g) la p q) := fun h_ => by unfold Numerics.y0; /-> ⊢ (if (Numerics.pl g la + Numerics.pm g p + Numerics.pm g q) % 2 = 0 then Numerics.y0_d g la p q else 0) = 0 -/ exact if_neg h_
omit k0 in
theorem Uf_gr (la fj : ℕ) : Gr (Numerics.pF g fj + Numerics.pl g la) ((Numerics.Uf g) la fj) := fun h_ => by unfold Numerics.Uf; /-> ⊢ (if (Numerics.pF g fj + Numerics.pl g la) % 2 = 0 then Numerics.Uf_d g la fj else 0) = 0 -/ exact if_neg h_
omit k0 in
theorem La1_gr (x u : ℕ) : Gr (Numerics.pm g u + Numerics.pm g x) ((Numerics.La1 g) x u) := fun h_ => by unfold Numerics.La1; /-> ⊢ (if (Numerics.pm g u + Numerics.pm g x) % 2 = 0 then Numerics.La1_d g x u else 0) = 0 -/ exact if_neg h_
omit k0 in
theorem La2_gr (x y : ℕ) : Gr (Numerics.pm g x + Numerics.pm g y) ((Numerics.La2 g) x y) := fun h_ => by unfold Numerics.La2; /-> ⊢ (if (Numerics.pm g x + Numerics.pm g y) % 2 = 0 then Numerics.La2_d g x y else 0) = 0 -/ exact if_neg h_
omit k0 in
theorem C1_gr (p q : ℕ) : Gr (Numerics.pm g p + Numerics.pm g q) ((Numerics.C1 g) p q) := fun h_ => by unfold Numerics.C1; /-> ⊢ (if (Numerics.pm g p + Numerics.pm g q) % 2 = 0 then Numerics.C1_d g p q else 0) = 0 -/ exact if_neg h_
omit k0 in
theorem C2_gr (p q : ℕ) : Gr (Numerics.pm g p + Numerics.pm g q) ((Numerics.C2 g) p q) := fun h_ => by unfold Numerics.C2; exact if_neg h_
omit k0 in
theorem H1_gr (p q : ℕ) : Gr (Numerics.pm g p + Numerics.pm g q) ((Numerics.H1 g) p q) := fun h_ => by unfold Numerics.H1; exact if_neg h_
omit k0 in
theorem Da0_gr (kk u : ℕ) : Gr (Numerics.pka g kk + Numerics.pm g u) ((Numerics.Da0 g) kk u) := fun h_ => by unfold Numerics.Da0; /-> ⊢ (if (Numerics.pka g kk + Numerics.pm g u) % 2 = 0 then Numerics.Da0_d g kk u else 0) = 0 -/ exact if_neg h_
omit k0 in
theorem cT_gr (i j al : ℕ) : Gr (Numerics.pid g al + Numerics.pm g i + Numerics.pm g j) ((Numerics.cT g) i j al) := fun h_ => by unfold Numerics.cT; /-> ⊢ (if (Numerics.pid g al + Numerics.pm g i + Numerics.pm g j) % 2 = 0 then Numerics.cT_d g (Numerics.tri i j) (al / 2) else 0) = 0 -/ exact if_neg h_
omit k0 in
theorem Cl0_gr (x a : ℕ) : Gr (Numerics.pm g x + Numerics.pz g a) ((Numerics.Cl0 g) x a) := fun h_ => by unfold Numerics.Cl0 Numerics.Cl0_n; rw [if_neg h_]; /-> ⊢ Numerics.ival 256 256 = 0 -/ exact ival_self _
omit k0 in
theorem Cl1_gr (x a : ℕ) : Gr (Numerics.pm g x + Numerics.pz g a) ((Numerics.Cl1 g) x a) := fun h_ => by unfold Numerics.Cl1 Numerics.Cl1_n; rw [if_neg h_]; exact ival_self _
omit k0 in
theorem Cl2_gr (x a : ℕ) : Gr (Numerics.pm g x + Numerics.pz g a) ((Numerics.Cl2 g) x a) := fun h_ => by unfold Numerics.Cl2 Numerics.Cl2_n; rw [if_neg h_]; exact ival_self _
omit k0 in
theorem gl0_gr (i j a b : ℕ) : Gr (Numerics.pm g i + Numerics.pm g j + Numerics.pz g a + Numerics.pz g b) ((Numerics.gl0 g) i j a b) := fun h_ => by unfold Numerics.gl0 Numerics.gl0_n; rw [if_neg h_]; exact ival_self _
omit k0 in
theorem gl1_gr (i j a b : ℕ) : Gr (Numerics.pm g i + Numerics.pm g j + Numerics.pz g a + Numerics.pz g b) ((Numerics.gl1 g) i j a b) := fun h_ => by unfold Numerics.gl1 Numerics.gl1_n; rw [if_neg h_]; exact ival_self _
omit k0 in
theorem En_gr (P b d : ℕ) : Gr (Numerics.pz g b + Numerics.pz g d + Numerics.pz g (Numerics.pp P) + Numerics.pz g (Numerics.pq P)) ((Numerics.En g) P b d) := fun h_ => by unfold Numerics.En Numerics.En_n; rw [if_neg h_]; /-> ⊢ Numerics.ival 140737488355328 140737488355328 = 0 -/ exact ival_self _
omit k0 in
theorem PCp_gr (P al : ℕ) : Gr (Numerics.pid g al + Numerics.pz g (Numerics.pp P) + Numerics.pz g (Numerics.pq P)) ((Numerics.PCp g) P al) := fun h_ => by unfold Numerics.PCp; /-> ⊢ (if (Numerics.pid g al + Numerics.pz g (Numerics.pp P) + Numerics.pz g (Numerics.pq P)) % 2 = 0 then Numerics.PCt g P (al / 2) else 0) = 0 -/ exact if_neg h_
omit k0 in
theorem TTm_gr (al be : ℕ) : Gr (Numerics.pid g al + Numerics.pid g be) ((Numerics.TTm g) al be) := fun h_ => by unfold Numerics.TTm; exact if_neg h_
omit k0 in
theorem M0_gr (p q r s : ℕ) : Gr (Numerics.pm g p + Numerics.pm g q + Numerics.pm g r + Numerics.pm g s) ((Numerics.M0 g) p q r s) := fun h_ => by unfold Numerics.M0; /-> ⊢ (if (Numerics.pm g p + Numerics.pm g q + Numerics.pm g r + Numerics.pm g s) % 2 = 0 then Numerics.M0_f g p q r s else 0) = 0 -/ exact if_neg h_
omit k0 in
theorem M1_gr (p q r s : ℕ) : Gr (Numerics.pm g p + Numerics.pm g q + Numerics.pm g r + Numerics.pm g s) ((Numerics.M1 g) p q r s) := fun h_ => by unfold Numerics.M1; exact if_neg h_
omit k0 in
theorem MQ_gr (p q r s : ℕ) : Gr (Numerics.pm g p + Numerics.pm g q + Numerics.pm g r + Numerics.pm g s) ((Numerics.MQ g) p q r s) := fun h_ => by unfold Numerics.MQ; /-> ⊢ (if (Numerics.pm g p + Numerics.pm g q + Numerics.pm g r + Numerics.pm g s) % 2 = 0 then Numerics.MQ_f g p q r s else 0) = 0 -/ exact if_neg h_
omit k0 in
theorem M0c_gr (p q : ℕ) : Gr (Numerics.pm g p + Numerics.pm g q) ((Numerics.M0c g) p q) := fun h_ => by unfold Numerics.M0c; exact if_neg h_
theorem Cx_eq (x a : ℕ) : (Numerics.Cx g) x a = ((((Numerics.Cl0 g x a) + ((512 : ℝ) * (Numerics.Cl1 g x a))) + ((262144 : ℝ) * (Numerics.Cl2 g x a))) * (Numerics.Cs g x)) := by
  unfold Numerics.Cx; /-> ⊢ (if (Numerics.pm g x + Numerics.pz g a) % 2 = 0 then … else 0) = (Numerics.Cl0 g x a + 512 * Numerics.Cl1 g x a + 262144 * Numerics.Cl2 g x a) * Numerics.Cs g x -/ exact e_top (Gr.cast (Gr.mul (Gr.add (Gr.add (Gr.cast (Cl0_gr g x a) (by par) : Gr (Numerics.pm g x + Numerics.pz g a) _) (Gr.cast (Gr.mul (Gr.zero (512 : ℝ)) (Cl1_gr g x a)) (by par) : Gr (Numerics.pm g x + Numerics.pz g a) _)) (Gr.cast (Gr.mul (Gr.zero (262144 : ℝ)) (Cl2_gr g x a)) (by par) : Gr (Numerics.pm g x + Numerics.pz g a) _)) (Gr.zero (Numerics.Cs g x))) (by par) : Gr (Numerics.pm g x + Numerics.pz g a) _) (Eq.refl ((((Numerics.Cl0 g x a) + ((512 : ℝ) * (Numerics.Cl1 g x a))) + ((262144 : ℝ) * (Numerics.Cl2 g x a))) * (Numerics.Cs g x)))
theorem Cx_gr (x a : ℕ) : Gr (Numerics.pm g x + Numerics.pz g a) ((Numerics.Cx g) x a) := fun h_ => by unfold Numerics.Cx; /-> ⊢ (if (Numerics.pm g x + Numerics.pz g a) % 2 = 0 then (Numerics.Cl0 g x a + 512 * Numerics.Cl1 g x a + 262144 * Numerics.Cl2 g x a) * Numerics.Cs g x else 0) = 0 -/ exact if_neg h_
theorem gM_eq (i j a b : ℕ) : (Numerics.gM g) i j a b = (((Numerics.gl0 g i j a b) + ((512 : ℝ) * (Numerics.gl1 g i j a b))) * (Numerics.gS g i j)) := by
  unfold Numerics.gM; /-> ⊢ (if (Numerics.pm g i + Numerics.pm g j + Numerics.pz g a + Numerics.pz g b) % 2 = 0 then … else 0) = (Numerics.gl0 g i j a b + 512 * Numerics.gl1 g i j a b) * Numerics.gS g i j -/ exact e_top (Gr.cast (Gr.mul (Gr.add (Gr.cast (gl0_gr g i j a b) (by par) : Gr (Numerics.pm g i + Numerics.pm g j + Numerics.pz g a + Numerics.pz g b) _) (Gr.cast (Gr.mul (Gr.zero (512 : ℝ)) (gl1_gr g i j a b)) (by par) : Gr (Numerics.pm g i + Numerics.pm g j + Numerics.pz g a + Numerics.pz g b) _)) (Gr.zero (Numerics.gS g i j))) (by par) : Gr (Numerics.pm g i + Numerics.pm g j + Numerics.pz g a + Numerics.pz g b) _) (Eq.refl (((Numerics.gl0 g i j a b) + ((512 : ℝ) * (Numerics.gl1 g i j a b))) * (Numerics.gS g i j)))
theorem gM_gr (i j a b : ℕ) : Gr (Numerics.pm g i + Numerics.pm g j + Numerics.pz g a + Numerics.pz g b) ((Numerics.gM g) i j a b) := fun h_ => by unfold Numerics.gM; /-> ⊢ (if (Numerics.pm g i + Numerics.pm g j + Numerics.pz g a + Numerics.pz g b) % 2 = 0 then (Numerics.gl0 g i j a b + 512 * Numerics.gl1 g i j a b) * Numerics.gS g i j else 0) = 0 -/ exact if_neg h_
theorem cT_sy (i j a) : (Numerics.cT g) i j a = (Numerics.cT g) j i a := by unfold Numerics.cT; rw [tri_comm]; /-> ⊢ (if (Numerics.pid g a + Numerics.pm g i + Numerics.pm g j) % 2 = 0 then Numerics.cT_d g (Numerics.tri j i) (a / 2) else 0) = if (Numerics.pid g a + Numerics.pm g j + Numerics.pm g i) % 2 = 0 then Numerics.cT_d g (Numerics.tri j i) (a / 2) else 0 -/ exact if_congr (by omega) rfl rfl
end TN
end
end

-- Module GlI
section
set_option maxHeartbeats 250000
noncomputable section
namespace TN
open Finset QM Real
open Numerics (no na nx nz m0 m1 nu nt nT n2 nH nG fH fG fT fF nf)
def bf (g e : ℕ) : Fn := pf g (e + 1)
def tf (g e : ℕ) : Fn := Tf g (Numerics.kap g) (e + 1)
def rs (g f n : ℕ) : Fn := ∑ j ∈ range n, pf g (f + j + 1)
def vf (g e : ℕ) : Fn := (bf g e).mul (rs g fH nH)
def tp (g a : ℕ) : Fn := pf g (fT + a + 1)
def zf (g z : ℕ) : Fn := if z < m0 then bf g z else (1 / 2 : ℝ) • (tp g (2 * ((z - m0) / 2)) + (-1 : ℝ) ^ (z - m0) • tp g (2 * ((z - m0) / 2) + 1))
def ph (g x : ℕ) : Fn := cmb m0 (zf g) ((Numerics.Cx g) x)
def RA (g A : ℕ) : Space := !₂[(Numerics.XA g) A 0, (Numerics.XA g) A 1, (Numerics.XA g) A 2]
def IsRad (g f n : ℕ) : Prop := ∀ j < n, (Numerics.sat g) ((Numerics.fsh g) (f + j + 1)) < 5 ∧ ∀ d < 3, (Numerics.fl g) (f + j + 1) d = 0 ∧ (Numerics.so g) ((Numerics.fsh g) (f + j + 1)) d = 0
theorem mul_sumF {ι : Type} (s : Finset ι) (f : Fn) (h : ι → Fn) : f.mul (∑ i ∈ s, h i) = ∑ i ∈ s, f.mul (h i) := by ext; /-> x✝ : Space  ⊢ (f.mul (∑ i ∈ s, h i)).v x✝ = (∑ i ∈ s, f.mul (h i)).v x✝ -/ simp [mul_sum]
theorem IsRad.v {g f n} (h : IsRad g f n) {j} (hj : j < n) (x) : (pf g (f + j + 1)).v x = (Numerics.fnr g) (f + j + 1) * exp (-(Numerics.sa g) ((Numerics.fsh g) (f + j + 1)) * ‖x - RA g ((Numerics.sat g) ((Numerics.fsh g) (f + j + 1)))‖ ^ 2) := by
  have k := (h j hj).2
  --> k : ∀ d < 3, Numerics.fl g (f + j + 1) d = 0 ∧ Numerics.so g (Numerics.fsh g (f + j + 1)) d = 0
  simp [v_pf, pv, gto, Fin.prod_univ_three, Numerics.sx, k, RA]
theorem par_itm {g f k} (a : (Numerics.spl g) ((Numerics.fsh g) f) = 1) (b : (Numerics.spl g) ((Numerics.fsh g) k) = 1) (c) : Par (itm g f k c) ((Numerics.fl g) f 2 + (Numerics.fl g) k 2) := .sum fun e _ => .smul (by
  --> ⊢ Par (HD g (Numerics.fsh g f) (Numerics.fsh g k) (Numerics.ih g f k c e 0) (Numerics.ih g f k c e 1) (Numerics.ih g f k c e 2)) (Numerics.fl g f 2 + Numerics.fl g k 2)
  have z : (Numerics.px g) ((Numerics.fsh g) f) ((Numerics.fsh g) k) 2 = 0 := by simp only [Numerics.spl, ite_eq_left_iff, zero_ne_one, imp_false, not_not] at a b; /-> a : Numerics.sx g (Numerics.fsh g f) 2 = 0;  b : Numerics.sx g (Numerics.fsh g k) 2 = 0 -/ simp [Numerics.px, a, b]
  rw [HD, z]; refine (par_hg (spos ..) _ _ _ _ _).cast ?_
  --> ⊢ Numerics.ih g f k c e 2 % 2 = (Numerics.fl g f 2 + Numerics.fl g k 2) % 2
  simp [Numerics.ih, Numerics.ih0, Numerics.ist, a, b]; split <;> omega) _
variable (g : ℕ) [k0 : OkLow g]
include k0
theorem sz : 3 ≤ no ∧ no ≤ na ∧ na ≤ nx ∧ m0 ≤ m1 := a_sizes g
theorem m0_m1 {a} (h : a ∈ range m0) : a ∈ range m1 := by have := sz g; /-> this : 3 ≤ no ∧ no ≤ na ∧ na ≤ nx ∧ m0 ≤ m1 -/ grind
omit k0 in
theorem m0_nz {a} (h : a ∈ range m0) : a ∈ range nz := by rw [mem_range, Numerics.nz] at *; /-> h : a < m0  ⊢ a < m0 + nt -/ omega
theorem par_bf {e} (h : e ∈ range m1) : Par (bf g e) ((Numerics.pb g) e) := par_pf g ((a_planar g).1 e (mem_range.1 h))
theorem par_tf {e} (h : e ∈ range m1) : Par (tf g e) ((Numerics.pb g) e) := fun x => by
  --> ⊢ (tf g e).v (rf x) = ((-1) ^ Numerics.pb g e • tf g e).v x
  have k (c) : Par (itm g (e + 1) 0 c) ((Numerics.pb g) e) := par_itm (k := 0) ((a_planar g).1 e (mem_range.1 h)) (a_planar g).2.2 c
  simp [tf, Tf, k _ x, ← mul_sum]; /-> ⊢ Numerics.kap g * ((-1) ^ Numerics.pb g e * (itm g (e + 1) 0 0).v x) - 2⁻¹ * ((-1) ^ Numerics.pb g e * ∑ i ∈ range 3, (itm g (e + 1) 0 (i + 1)).v x) = (-1) ^ Numerics.pb g e * (Numerics.kap g * (itm g (e + 1) 0 0).v x - 2⁻¹ * ∑ i ∈ range 3, (itm g (e + 1) 0 (i + 1)).v x) -/ ring
theorem XA2 {A} (h : A < 5) : (Numerics.XA g) A 2 = 0 := ((a_root g).2.2.2.2.2.2 A h).1
theorem rs_rf {f n} (h : IsRad g f n) (x) : (rs g f n).v (rf x) = (rs g f n).v x := by
  simp only [rs, v_sum]; refine sum_congr rfl fun j hj => ?_
  --> j : ℕ;  hj : j ∈ range n  ⊢ (pf g (f + j + 1)).v (rf x) = (pf g (f + j + 1)).v x
  have hj := mem_range.1 hj
  --> hj : j < n
  simp [h.v hj, EuclideanSpace.real_norm_sq_eq, Fin.sum_univ_three, RA, XA2 g (h j hj).1]
theorem par_rs {f n} (h : IsRad g f n) : Par (rs g f n) 0 := fun x => by simp [rs_rf g h]
theorem par_vf {e} (h : e ∈ range m1) : Par (vf g e) ((Numerics.pb g) e) := (par_bf g h).mul (par_rs g (a_radH g))
theorem mir_tp {a} (h : a < nT) : Mir (tp g (2 * a)) (tp g (2 * a + 1)) := fun x => by
  --> ⊢ (tp g (2 * a)).v (rf x) = (tp g (2 * a + 1)).v x
  obtain ⟨a, b, c, d, e, f, l⟩ := a_mirror g a h
  --> h : a✝ < nT;  a : Numerics.fnr g (fT + (2 * a✝ + 1) + 1) = Numerics.fnr g (fT + 2 * a✝ + 1)
  --> b : Numerics.sl g (Numerics.fsh g (fT + (2 * a✝ + 1) + 1)) = Numerics.sl g (Numerics.fsh g (fT + 2 * a✝ + 1))
  --> c : Numerics.sat g (Numerics.fsh g (fT + (2 * a✝ + 1) + 1)) = Numerics.sat g (Numerics.fsh g (fT + 2 * a✝ + 1))
  --> d : Numerics.so g (Numerics.fsh g (fT + (2 * a✝ + 1) + 1)) 0 = Numerics.so g (Numerics.fsh g (fT + 2 * a✝ + 1)) 0
  --> e : Numerics.so g (Numerics.fsh g (fT + (2 * a✝ + 1) + 1)) 1 = Numerics.so g (Numerics.fsh g (fT + 2 * a✝ + 1)) 1
  --> f : Numerics.sx g (Numerics.fsh g (fT + (2 * a✝ + 1) + 1)) 2 = -Numerics.sx g (Numerics.fsh g (fT + 2 * a✝ + 1)) 2
  --> l : ∀ d < 3, Numerics.fl g (fT + (2 * a✝ + 1) + 1) d = 0 ∧ Numerics.fl g (fT + 2 * a✝ + 1) d = 0
  --> ⊢ (tp g (2 * a✝)).v (rf x) = (tp g (2 * a✝ + 1)).v x
  simp [tp, v_pf, pv, gto, Fin.prod_univ_three, EuclideanSpace.real_norm_sq_eq, Fin.sum_univ_three, l, a, f]
  simp only [Numerics.sa, Numerics.sx, b, c, d, e]; left; ring
theorem par_zf {z} (h : z ∈ range nz) : Par (zf g z) ((Numerics.pz g) z) := by
  unfold zf Numerics.pz; split
  --> h✝ : z < m0  ⊢ Par (bf g z) (Numerics.pb g z)
  · exact par_bf g (m0_m1 g (mem_range.2 ‹_›))
  --> h✝ : ¬z < m0
  --> ⊢ Par ((1 / 2) • (tp g (2 * ((z - m0) / 2)) + (-1) ^ (z - m0) • tp g (2 * ((z - m0) / 2) + 1))) (z - m0)
  · exact ((mir_tp g (by rw [mem_range, Numerics.nz, Numerics.nt] at h; omega)).par _).smul _
omit k0 in
theorem r04 : 0 ∈ range 4 := by simp
omit k0 in
theorem r34 : ∀ d ∈ range 3, d + 1 ∈ range 4 := by simp only [mem_range]; /-> ⊢ ∀ d < 3, d + 1 < 4 -/ omega
theorem vf_eq (e) : vf g e = ∑ j ∈ range nH, itm g (e + 1) (fH + j + 1) 0 := by simp only [vf, rs, mul_sumF, bf, pf_mul]
theorem zf_ex {z} (h : z ∈ range nz) (B : BF Fn) (X) : B.f (zf g z) X = if z < m0 then ∑ e ∈ range ((Numerics.bZ_ln g) z 0), (Numerics.bZ_co g) z 0 e * B.f (DZ_D g ((Numerics.bZ_ix g) z 0 e)) X else
    1 / 2 * (∑ e ∈ range ((Numerics.tZ_ln g) (2 * ((z - m0) / 2))), (Numerics.tZ_co g) (2 * ((z - m0) / 2)) e * B.f (DZ_D g ((Numerics.tZ_ix g) (2 * ((z - m0) / 2)) e)) X +
    (-1) ^ (z - m0) * ∑ e ∈ range ((Numerics.tZ_ln g) (2 * ((z - m0) / 2) + 1)), (Numerics.tZ_co g) (2 * ((z - m0) / 2) + 1) e * B.f (DZ_D g ((Numerics.tZ_ix g) (2 * ((z - m0) / 2) + 1) e)) X) := by
  have := sz g; have e : nt = 2 * nT := rfl
  --> this : 3 ≤ no ∧ no ≤ na ∧ na ≤ nx ∧ m0 ≤ m1
  rw [mem_range, Numerics.nz] at h
  --> h : z < m0 + nt
  unfold zf; split
  --> h✝ : z < m0  ⊢ B.f (bf g z) X = …
  · rw [bf, pf, bZ_ex g z (by omega) 0 (by omega)]; /-> ⊢ B.f (∑ e ∈ range (Numerics.bZ_ln g z 0), Numerics.bZ_co g z 0 e • DZ_D g (Numerics.bZ_ix g z 0 e)) X = … -/ lin
  --> h✝ : ¬z < m0
  --> ⊢ B.f ((1 / 2) • (tp g (2 * ((z - m0) / 2)) + (-1) ^ (z - m0) • tp g (2 * ((z - m0) / 2) + 1))) X = …
  · rw [tp, tp, pf, pf, tZ_ex g _ (by omega), tZ_ex g _ (by omega)]; lin
theorem hSz_ok (h) {w} (hw : w ∈ range nz) : ov.f (DZ_D g h) (zf g w) = (Numerics.hSz g) h w := by
  rw [BF.symm, zf_ex g hw]; simp only [Numerics.hSz, ← ZS_R_eq, ov.symm (DZ_D g h)]
theorem hGz_ok (h) {w} (hw : w ∈ range nz) : (KB g 1).f (DZ_D g h) (zf g w) = (Numerics.hGz g) h w := by
  rw [BF.symm, zf_ex g hw]; simp only [Numerics.hGz, ← ZG_R_eq, (KB g 1).symm (DZ_D g h)]
theorem hSb_ok (h) {f} (hf : f ∈ range m1) : ov.f (DZ_D g h) (bf g f) = (Numerics.hSb g) h f := by simp +contextual only [bf, pf, tf, Tf, ← mem_range, r04, r34, bZ_ex, hf]; lin; simp only [ZS_R_eq]; /-> ⊢ ∑ x ∈ range (Numerics.bZ_ln g f 0), Numerics.bZ_co g f 0 x * Numerics.ZS_R g h (Numerics.bZ_ix g f 0 x) = Numerics.hSb g h f -/ rfl
theorem hGt_ok (h) {f} (hf : f ∈ range m1) : (KB g 1).f (DZ_D g h) (tf g f) = (Numerics.hGt g) h f := by simp +contextual only [bf, pf, tf, Tf, ← mem_range, r04, r34, bZ_ex, hf]; lin; simp only [ZG_R_eq]; /-> ⊢ Numerics.kap g * ∑ x ∈ range (Numerics.bZ_ln g f 0), Numerics.bZ_co g f 0 x * Numerics.ZG_R g h (Numerics.bZ_ix g f 0 x) - 1 / 2 * ∑ x ∈ range 3, ∑ x_1 ∈ range (Numerics.bZ_ln g f (x + 1)), Numerics.bZ_co g f (x + 1) x_1 * Numerics.ZG_R g h (Numerics.bZ_ix g f (x + 1) x_1) = Numerics.hGt g h f -/ rfl
theorem hGv_ok (h) {f} (hf : f ∈ range m1) : (KB g 1).f (DV_D g h) (vf g f) = (Numerics.hGv g) h f := by simp +contextual only [bf, pf, tf, Tf, ← mem_range, r04, r34, vf_eq, vV_ex, hf]; lin; simp only [VG_R_eq]; /-> ⊢ ∑ x ∈ range nH, ∑ x_1 ∈ range (Numerics.vV_ln g f x), Numerics.vV_co g f x x_1 * Numerics.VG_R g h (Numerics.vV_ix g f x x_1) = Numerics.hGv g h f -/ rfl
omit k0 in
theorem msk {B} (i : Invar B) {f h a b} (p : Par f a) (q : Par h b) {c x} (e : x = B.f f h) (k : c = a + b := by omega) : (if c % 2 = 0 then x else 0) = B.f f h := by
  split; /-> h✝ : c % 2 = 0  ⊢ x = B.f f h -/ exacts [e, (i.zero p q (k ▸ ‹_›)).symm]
omit k0 in
theorem inv_KB (i) : Invar (KB g i) := inv_ker _ _ _ _
omit k0 in
theorem mxmn (B : BF Fn) (f : ℕ → Fn) (z w) : B.f (f z) (f w) = B.f (f (max z w)) (f (min z w)) := by rcases le_total z w with h | h <;> simp [h, B.symm (f w)]
theorem SZ_ok {z w} (a : z ∈ range nz) (b : w ∈ range nz) : (Numerics.SZ g) z w = ov.f (zf g z) (zf g w) := by
  unfold Numerics.SZ; refine msk inv_ov (par_zf g a) (par_zf g b) ?_
  rw [mxmn ov (zf g), zf_ex g (by grind)]; simp only [hSz_ok g _ (show min z w ∈ range nz by grind)]
theorem GZ_ok {z w} (a : z ∈ range nz) (b : w ∈ range nz) : (Numerics.GZ g) z w = (KB g 1).f (zf g z) (zf g w) := by
  unfold Numerics.GZ; refine msk (inv_KB g 1) (par_zf g a) (par_zf g b) ?_
  rw [mxmn _ (zf g), zf_ex g (by grind)]; simp only [hGz_ok g _ (show min z w ∈ range nz by grind)]
theorem SZ_sy (z w) : (Numerics.SZ g) z w = (Numerics.SZ g) w z := by unfold Numerics.SZ; rw [max_comm, min_comm, add_comm ((Numerics.pz g) w)]
theorem GZ_sy (z w) : (Numerics.GZ g) z w = (Numerics.GZ g) w z := by unfold Numerics.GZ; rw [max_comm, min_comm, add_comm ((Numerics.pz g) w)]
theorem SZb_ok {z f} (a : z ∈ range nz) (b : f ∈ range m1) : (Numerics.SZb g) z f = ov.f (zf g z) (bf g f) := by
  unfold Numerics.SZb; refine msk inv_ov (par_zf g a) (par_bf g b) ?_
  rw [zf_ex g a]; simp only [hSb_ok g _ b]
theorem GZt_ok {z f} (a : z ∈ range nz) (b : f ∈ range m1) : (Numerics.GZt g) z f = (KB g 1).f (zf g z) (tf g f) := by
  unfold Numerics.GZt; refine msk (inv_KB g 1) (par_zf g a) (par_tf g b) ?_
  rw [zf_ex g a]; simp only [hGt_ok g _ b]
theorem Gtt_ok {e f} (a : e ∈ range m1) (b : f ∈ range m1) : (Numerics.Gtt g) e f = (KB g 1).f (tf g e) (tf g f) := by
  unfold Numerics.Gtt; refine msk (inv_KB g 1) (par_tf g a) (par_tf g b) ?_
  --> ⊢ Numerics.kap g * ∑ e_1 ∈ range (Numerics.bZ_ln g e 0), Numerics.bZ_co g e 0 e_1 * Numerics.hGt g (Numerics.bZ_ix g e 0 e_1) f - 1 / 2 * ∑ d ∈ range 3, ∑ e_1 ∈ range (Numerics.bZ_ln g e (d + 1)), Numerics.bZ_co g e (d + 1) e_1 * Numerics.hGt g (Numerics.bZ_ix g e (d + 1) e_1) f = (KB g 1).f (tf g e) (tf g f)
  simp only [← hGt_ok g _ b]; generalize tf g f = X; simp +contextual only [bf, pf, tf, Tf, ← mem_range, r04, r34, bZ_ex, a]; /-> X : Fn  ⊢ (long) -/ lin
theorem Gvv_ok {e f} (a : e ∈ range m1) (b : f ∈ range m1) : (Numerics.Gvv g) e f = (KB g 1).f (vf g e) (vf g f) := by
  unfold Numerics.Gvv; refine msk (inv_KB g 1) (par_vf g a) (par_vf g b) ?_
  --> ⊢ ∑ j ∈ range nH, ∑ e_1 ∈ range (Numerics.vV_ln g e j), Numerics.vV_co g e j e_1 * Numerics.hGv g (Numerics.vV_ix g e j e_1) f = (KB g 1).f (vf g e) (vf g f)
  simp only [← hGv_ok g _ b]; generalize vf g f = X; simp +contextual only [bf, pf, tf, Tf, ← mem_range, r04, r34, vf_eq, vV_ex, a]; /-> X : Fn  ⊢ ∑ x ∈ range nH, ∑ x_1 ∈ range (Numerics.vV_ln g e x), Numerics.vV_co g e x x_1 * (KB g 1).f (DV_D g (Numerics.vV_ix g e x x_1)) X = (KB g 1).f (∑ x ∈ range nH, ∑ e_1 ∈ range (Numerics.vV_ln g e x), Numerics.vV_co g e x e_1 • DV_D g (Numerics.vV_ix g e x e_1)) X -/ lin
theorem Gvt_ok {e f} (a : e ∈ range m1) (b : f ∈ range m1) : (Numerics.Gvt g) f e = (KB g 1).f (vf g f) (tf g e) := by
  rw [BF.symm]; unfold Numerics.Gvt; refine msk (inv_KB g 1) (par_tf g a) (par_vf g b) ?_
  --> ⊢ Numerics.kap g * ∑ e_1 ∈ range (Numerics.bV_ln g e 0), Numerics.bV_co g e 0 e_1 * Numerics.hGv g (Numerics.bV_ix g e 0 e_1) f - 1 / 2 * ∑ d ∈ range 3, ∑ e_1 ∈ range (Numerics.bV_ln g e (d + 1)), Numerics.bV_co g e (d + 1) e_1 * Numerics.hGv g (Numerics.bV_ix g e (d + 1) e_1) f = (KB g 1).f (tf g e) (vf g f)
  simp only [← hGv_ok g _ b]; generalize vf g f = X; simp +contextual only [bf, pf, tf, Tf, ← mem_range, r04, r34, bV_ex, a]; lin
theorem zf_bf {a} (h : a ∈ range m0) : zf g a = bf g a := if_pos (mem_range.1 h)
theorem Gvb_ok {e f} (a : e ∈ range m0) (b : f ∈ range m1) : (Numerics.Gvb g) f e = (KB g 1).f (vf g f) (zf g e) := by
  rw [BF.symm]; unfold Numerics.Gvb; refine msk (inv_KB g 1) (par_zf g (m0_nz a)) (par_vf g b) ?_
  --> ⊢ ∑ e_1 ∈ range (Numerics.bV_ln g e 0), Numerics.bV_co g e 0 e_1 * Numerics.hGv g (Numerics.bV_ix g e 0 e_1) f = (KB g 1).f (zf g e) (vf g f)
  simp only [← hGv_ok g _ b]; generalize vf g f = X; simp +contextual only [bf, pf, tf, Tf, ← mem_range, r04, r34, zf_bf g a, bV_ex, m0_m1 g a]; /-> X : Fn  ⊢ ∑ x ∈ range (Numerics.bV_ln g e 0), Numerics.bV_co g e 0 x * (KB g 1).f (DV_D g (Numerics.bV_ix g e 0 x)) X = (KB g 1).f (∑ e_1 ∈ range (Numerics.bV_ln g e 0), Numerics.bV_co g e 0 e_1 • DV_D g (Numerics.bV_ix g e 0 e_1)) X -/ lin
theorem VFh_ok (s r t u v) : (Numerics.VFh g) s r t u v = ov.f (HD g s r t u v) (rs g fG nG) := by
  have R : IsRad g fG nG := a_radG g
  have e (A) : (Numerics.VF_F g) s r A = fun n => ∑ j ∈ range nG, (if (Numerics.sat g) ((Numerics.fsh g) (fG + j + 1)) = A then (Numerics.fnr g) (fG + j + 1) else 0) *
      Numerics.hf0 ((Numerics.sa g) s + (Numerics.sb g) r) ((Numerics.sa g) ((Numerics.fsh g) (fG + j + 1))) (((Numerics.px g) s r 0 - (Numerics.XA g) A 0) ^ 2 + ((Numerics.px g) s r 1 - (Numerics.XA g) A 1) ^ 2 + ((Numerics.px g) s r 2 - (Numerics.XA g) A 2) ^ 2) n + 0 * (fun _ => 0) n := by
    ext; /-> ⊢ Numerics.VF_F g s r A x✝ = ∑ j ∈ range nG, … * Numerics.hf0 (Numerics.sa g s + Numerics.sb g r) … … x✝ + 0 * (fun x => 0) x✝ -/ simp only [Numerics.VF_F, ite_mul, zero_mul, add_zero]
  --> e : ∀ (A : ℕ), Numerics.VF_F g s r A = fun n => ∑ j ∈ range nG, (if Numerics.sat g (Numerics.fsh g (fG + j + 1)) = A then Numerics.fnr g (fG + j + 1) else 0) * Numerics.hf0 (Numerics.sa g s + Numerics.sb g r) (Numerics.sa g (Numerics.fsh g (fG + j + 1))) ((Numerics.px g s r 0 - Numerics.XA g A 0) ^ 2 + (Numerics.px g s r 1 - Numerics.XA g A 1) ^ 2 + (Numerics.px g s r 2 - Numerics.XA g A 2) ^ 2) n + 0 * (fun x => 0) n
  simp only [Numerics.VFh, VF_rz_eq, e, ← rad_lin, rs]; lin
  simp only [ite_mul, zero_mul, add_zero]; rw [sum_comm]; refine sum_congr rfl fun j hj => ?_
  --> j : ℕ;  hj : j ∈ range nG  ⊢ (long)
  have hj := mem_range.1 hj
  --> hj : j < nG  ⊢ (long)
  have p : 0 < (Numerics.sa g) ((Numerics.fsh g) (fG + j + 1)) := exp_pos _
  rw [sum_ite_eq, if_pos (mem_range.2 (R j hj).1), show pf g (fG + j + 1) = (Numerics.fnr g) (fG + j + 1) • hg ((Numerics.sa g) ((Numerics.fsh g) (fG + j + 1))) ((Numerics.XA g) ((Numerics.sat g) ((Numerics.fsh g) (fG + j + 1))) 0) ((Numerics.XA g) ((Numerics.sat g) ((Numerics.fsh g) (fG + j + 1))) 1) ((Numerics.XA g) ((Numerics.sat g) ((Numerics.fsh g) (fG + j + 1))) 2) 0 0 0 by
    ext x; rw [R.v hj, v_smul, v_hg p, norm_sub_rev, HermiteGaussian.exp_norm_sq]; simp [hG, HermiteGaussian.D_zero, Fin.prod_univ_three, RA], br_smul, HD, ov_hg (spos ..) p]
  simp
theorem Hk_ok {e f} (a : e ∈ range m1) (b : f ∈ range m1) : (Numerics.Hk g) e f = (Numerics.alf g) * ov.f (tf g e) (bf g f) + ((Numerics.kapt g) - 5 / 100000000 - (Numerics.alf g) * (Numerics.kap g)) * ov.f (bf g e) (bf g f) +
    (potB _ (rs g fG nG).rapid.weight).f (bf g e) (bf g f) := by
  rw [show (potB _ (rs g fG nG).rapid.weight).f (bf g e) (bf g f) = ov.f ((bf g e).mul (bf g f)) (rs g fG nG) by simp only [potB, ov, v_mul, mul_comm]]
  --> ⊢ Numerics.Hk g e f = … + ov.f ((bf g e).mul (bf g f)) (rs g fG nG)
  unfold Numerics.Hk; split
  --> h✝ : (Numerics.pb g e + Numerics.pb g f) % 2 = 0  ⊢ (long)
  · congr 1
    · simp only [← hSb_ok g _ b]; generalize bf g f = X; simp +contextual only [bf, pf, tf, Tf, ← mem_range, r04, r34, bZ_ex, a]; lin
    --> ⊢ Numerics.VFi g (e + 1) (f + 1) = ov.f ((bf g e).mul (bf g f)) (rs g fG nG)
    · simp only [bf, pf_mul, itm, Numerics.VFi, VFh_ok]; lin
  --> h✝ : ¬(Numerics.pb g e + Numerics.pb g f) % 2 = 0
  --> ⊢ 0 = Numerics.alf g * ov.f (tf g e) (bf g f) + (Numerics.kapt g - 5 / 100000000 - Numerics.alf g * Numerics.kap g) * ov.f (bf g e) (bf g f) + ov.f ((bf g e).mul (bf g f)) (rs g fG nG)
  · next h => rw [inv_ov.zero (par_tf g a) (par_bf g b) h, inv_ov.zero (par_bf g a) (par_bf g b) h, inv_ov.zero ((par_bf g a).mul (par_bf g b)) (par_rs g (a_radG g)) h]; /-> h : ¬(Numerics.pb g e + Numerics.pb g f) % 2 = 0  ⊢ 0 = Numerics.alf g * 0 + (Numerics.kapt g - 5 / 100000000 - Numerics.alf g * Numerics.kap g) * 0 + 0 -/ ring
def pm2 (A : ℕ → ℕ → ℝ) (c : ℕ → ℝ) (z w : ℕ) : ℝ := (if z < m0 then if w < m0 then A z w else 0 else 0) +
  ∑ pi1 ∈ range n2, ∑ al ∈ range nt, if Numerics.z1 al pi1 = z then if Numerics.z2 al pi1 = w then c al else 0 else 0
omit k0
theorem cut {o n : ℕ} (h : o ≤ n) (F : ℕ → ℝ) : ∑ k ∈ range n, (if k < o then F k else 0) = ∑ k ∈ range o, F k := by rw [← sum_filter]; congr 1; ext; simp; omega
theorem z12 {a p} (h : a ∈ range nt) (k : p ∈ range n2) : Numerics.z1 a p ∈ range nz ∧ Numerics.z2 a p ∈ range nz := by
  simp only [mem_range, Numerics.z1, Numerics.z2, Numerics.nz, Numerics.nt, Numerics.n2] at *; /-> h : a < 2 * nT;  k : p < 2  ⊢ m0 + (a / 2 * 2 + p) < m0 + 2 * nT ∧ m0 + (a / 2 * 2 + (a + p) % 2) < m0 + 2 * nT -/ omega
theorem pr_pm2 (A c) (F : ℕ → ℕ → ℝ) : ∑ z ∈ range nz, ∑ w ∈ range nz, pm2 A c z w * F z w = ∑ a ∈ range m0, ∑ b ∈ range m0, A a b * F a b + ∑ pi1 ∈ range n2, ∑ al ∈ range nt, c al * F (Numerics.z1 al pi1) (Numerics.z2 al pi1) := by
  simp only [pm2, add_mul, sum_add_distrib]; congr 1
  --> ⊢ ∑ x ∈ range nz, ∑ x_1 ∈ range nz, (if x < m0 then if x_1 < m0 then A x x_1 else 0 else 0) * F x x_1 = …
  · kr; /-> ⊢ (∑ x ∈ range nz, if x < m0 then ∑ x_1 ∈ range nz, if x_1 < m0 then A x x_1 * F x x_1 else 0 else 0) = … -/ simp only [cut (show m0 ≤ nz from Nat.le_add_right ..)]
  --> ⊢ ∑ x ∈ range nz, ∑ x_1 ∈ range nz, (∑ pi1 ∈ range n2, ∑ al ∈ range nt, if Numerics.z1 al pi1 = x then if Numerics.z2 al pi1 = x_1 then c al else 0 else 0) * F x x_1 = …
  · trans ∑ pi1 ∈ range n2, ∑ al ∈ range nt, ∑ z ∈ range nz, ∑ w ∈ range nz, (if Numerics.z1 al pi1 = z then if Numerics.z2 al pi1 = w then c al else 0 else 0) * F z w
    --> ⊢ … = ∑ pi1 ∈ range n2, ∑ al ∈ range nt, ∑ z ∈ range nz, ∑ w ∈ range nz, (if Numerics.z1 al pi1 = z then if Numerics.z2 al pi1 = w then c al else 0 else 0) * F z w
    · tens
    --> ⊢ ∑ pi1 ∈ range n2, ∑ al ∈ range nt, ∑ z ∈ range nz, ∑ w ∈ range nz, (if Numerics.z1 al pi1 = z then if Numerics.z2 al pi1 = w then c al else 0 else 0) * F z w = …
    · kr; /-> ⊢ (∑ x ∈ range n2, ∑ x_1 ∈ range nt, if Numerics.z1 x_1 x ∈ range nz then if Numerics.z2 x_1 x ∈ range nz then c x_1 * F (Numerics.z1 x_1 x) (Numerics.z2 x_1 x) else 0 else 0) = … -/ simp +contextual only [z12, if_true]
theorem low_eq' {n} {A : ℕ → ℕ → ℝ} (h : ∀ i ∈ range n, ∀ j ∈ range n, A i j = A j i) (x : ℕ → ℝ) : ∑ i ∈ range n, ∑ j ∈ range n, x i * (if j < i then 2 * A i j else if i = j then A i j else 0) * x j = ∑ i ∈ range n, ∑ j ∈ range n, x i * A i j * x j := by
  rw [sum_tri, sum_tri]; refine sum_congr rfl fun I k => congrArg _ ?_
  --> I : ℕ;  k : I ∈ range (Numerics.tr n)  ⊢ (long)
  have := pp_lt (mem_range.1 k); rw [h _ (mem_range.2 this.1) _ (mem_range.2 this.2)]; /-> this : Numerics.pp I < n ∧ Numerics.pq I < n  ⊢ (long) -/ split_ifs <;> first | omega | ring
theorem low_eq {n} {A : ℕ → ℕ → ℝ} (h : ∀ i j, A i j = A j i) (x : ℕ → ℝ) : ∑ i ∈ range n, ∑ j ∈ range n, x i * (if j < i then 2 * A i j else if i = j then A i j else 0) * x j = ∑ i ∈ range n, ∑ j ∈ range n, x i * A i j * x j := low_eq' (fun _ _ _ _ => h ..) x
theorem gM_sy [OkLow g] (i j a b) : (Numerics.gM g) i j a b = (Numerics.gM g) j i b a := by
  have e : (Numerics.gN g) i j a b = (Numerics.gN g) j i b a := by unfold Numerics.gN; rw [tri_comm]; /-> ⊢ (if j < i ∨ j = i ∧ b ≤ a then Numerics.gI g (Numerics.tri j i) a b else Numerics.gI g (Numerics.tri j i) b a) = if i < j ∨ i = j ∧ a ≤ b then Numerics.gI g (Numerics.tri j i) b a else Numerics.gI g (Numerics.tri j i) a b -/ grind
  simp only [gM_eq, Numerics.gl0, Numerics.gl1, Numerics.gl0_n, Numerics.gl1_n, Numerics.gS, e, tri_comm i j, show (Numerics.pm g) i + (Numerics.pm g) j + (Numerics.pz g) a + (Numerics.pz g) b = (Numerics.pm g) j + (Numerics.pm g) i + (Numerics.pz g) b + (Numerics.pz g) a by omega]
end TN
end
end

-- Module GenX
section
set_option maxHeartbeats 250000
noncomputable section
namespace TN
open Finset QM Real
variable (g : ℕ) [k0 : OkLow g]
theorem RK_rx_eq (f k t x n) : (Numerics.RK_rx g) f k t x n = r1 t x n ((Numerics.RK_F g) f k) := by rw [r1_fast]; /-> ⊢ Numerics.RK_rx g f k t x n = if t = 0 then Numerics.RK_F g f k n else if t = 1 then x * Numerics.RK_F g f k (n + 1) else if t = 2 then x * x * Numerics.RK_F g f k (n + 2) + Numerics.RK_F g f k (n + 1) else ∑ i ∈ range (t / 2 + 1), Numerics.hcf t i * x ^ (t - 2 * i) * Numerics.RK_F g f k (n + (t - i)) -/ rfl
theorem RK_ry_eq (f k t u x y n) : (Numerics.RK_ry g) f k t u x y n = r1 u y n fun n => r1 t x n ((Numerics.RK_F g) f k) := by rw [r1_fast]; simp only [← RK_rx_eq]; /-> ⊢ Numerics.RK_ry g f k t u x y n = if u = 0 then Numerics.RK_rx g f k t x n else if u = 1 then y * Numerics.RK_rx g f k t x (n + 1) else if u = 2 then y * y * Numerics.RK_rx g f k t x (n + 2) + Numerics.RK_rx g f k t x (n + 1) else ∑ x_1 ∈ range (u / 2 + 1), Numerics.hcf u x_1 * y ^ (u - 2 * x_1) * Numerics.RK_rx g f k t x (n + (u - x_1)) -/ rfl
theorem RK_rz_eq (f k t u v x y z) : (Numerics.RK_rz g) f k t u v x y z 0 = rad ((Numerics.RK_F g) f k) t u v x y z := by rw [rad, r1_fast]; simp only [← RK_ry_eq]; /-> ⊢ Numerics.RK_rz g f k t u v x y z 0 = if v = 0 then Numerics.RK_ry g f k t u x y 0 else if v = 1 then z * Numerics.RK_ry g f k t u x y (0 + 1) else if v = 2 then z * z * Numerics.RK_ry g f k t u x y (0 + 2) + Numerics.RK_ry g f k t u x y (0 + 1) else ∑ x_1 ∈ range (v / 2 + 1), Numerics.hcf v x_1 * z ^ (v - 2 * x_1) * Numerics.RK_ry g f k t u x y (0 + (v - x_1)) -/ rfl
omit k0 in
theorem Gcc_gr (c1 c2 : ℕ) : Gr (Numerics.pid g c1 + Numerics.pid g c2) ((Numerics.Gcc g) c1 c2) := fun h_ => by unfold Numerics.Gcc; exact if_neg h_
omit k0 in
theorem Gct_gr (c1 f : ℕ) : Gr (Numerics.pb g f + Numerics.pid g c1) ((Numerics.Gct g) c1 f) := fun h_ => by unfold Numerics.Gct; /-> ⊢ (if (Numerics.pb g f + Numerics.pid g c1) % 2 = 0 then 2 * Numerics.bs g (c1 / 2) * (Numerics.kap g * ∑ e ∈ range (Numerics.bX_ln g f 0), Numerics.bX_co g f 0 e * Numerics.bG g (c1 / 2) (Numerics.bX_ix g f 0 e) - 1 / 2 * ∑ d ∈ range 3, ∑ e ∈ range (Numerics.bX_ln g f (d + 1)), Numerics.bX_co g f (d + 1) e * Numerics.bG g (c1 / 2) (Numerics.bX_ix g f (d + 1) e)) else 0) = 0 -/ exact if_neg h_
theorem XG_F_eq (s r : ℕ) : (Numerics.XG_F g) s r = (Numerics.XG_Ff g) s r := by
  ext n; unfold Numerics.XG_F Numerics.XG_Ft; exact memoF (Numerics.XG_Ff g) (Numerics.DX_L g) (Numerics.DX_lo g) (Numerics.DX_r0 g) (Numerics.DX_rs g) s r n
theorem XG_rx_eq (s r t x n) : (Numerics.XG_rx g) s r t x n = r1 t x n ((Numerics.XG_F g) s r) := by rw [r1_fast]; rfl
theorem XG_ry_eq (s r t u x y n) : (Numerics.XG_ry g) s r t u x y n = r1 u y n fun n => r1 t x n ((Numerics.XG_F g) s r) := by rw [r1_fast]; simp only [← XG_rx_eq]; rfl
theorem XG_rz_eq (s r t u v x y z) : (Numerics.XG_rz g) s r t u v x y z 0 = rad ((Numerics.XG_F g) s r) t u v x y z := by rw [rad, r1_fast]; simp only [← XG_ry_eq]; rfl
theorem XG_Rp_eq (s r t u v) : (Numerics.XG_Rp g) s r t u v = rad ((Numerics.XG_Ff g) s r) t u v ((Numerics.DX_x g) s 0 - (Numerics.DX_x g) r 0) ((Numerics.DX_x g) s 1 - (Numerics.DX_x g) r 1) ((Numerics.DX_x g) s 2 - (Numerics.DX_x g) r 2) := by
  unfold Numerics.XG_Rp; simp only [XG_rz_eq, XG_ry_eq, XG_F_eq]; unfold Numerics.DX_pl; exact planar ..
theorem XG_Rc_eq (h k) : (KB g 2).f (DX_D g h) (DX_D g k) = (Numerics.XG_Rc g) h k := by
  unfold Numerics.XG_Rc; rw [sign_ite, XG_Rp_eq, DX_D, DX_D, HD, HD, KB_hg g _ (spos ..) (spos ..)]; rfl
theorem XG_R_eq (h k) : (KB g 2).f (DX_D g h) (DX_D g k) = (Numerics.XG_R g) h k := by
  unfold Numerics.XG_R; simp only [← XG_Rc_eq]; split; /-> h✝ : Numerics.DX_hs g k ≤ Numerics.DX_hs g h  ⊢ (KB g 2).f (DX_D g h) (DX_D g k) = (KB g 2).f (DX_D g h) (DX_D g k) -/ exacts [rfl, BF.symm ..]
omit k0 in
theorem Gaa_gr (e1 f : ℕ) : Gr (Numerics.pb g e1 + Numerics.pb g f) ((Numerics.Gaa g) e1 f) := fun h_ => by unfold Numerics.Gaa; exact if_neg h_
theorem Da_eq (kk e : ℕ) : (Numerics.Da g) kk e = (∑ u ∈ Finset.range Numerics.nu, ((Numerics.Da0 g kk u) * (Numerics.B g u e))) := by
  unfold Numerics.Da; /-> ⊢ (have par0 := Numerics.pka g kk % 2; if (Numerics.pb g e + Numerics.pka g kk) % 2 = 0 then ∑ u ∈ range (Numerics.c_nu g par0), Numerics.Da0 g kk (Numerics.l_nu g par0 u) * Numerics.B g (Numerics.l_nu g par0 u) e else 0) = … -/ exact e_top (Gr.sum Numerics.nu fun u => (Gr.cast (Gr.mul (Da0_gr g kk u) (B_gr g u e)) (by par) : Gr (Numerics.pb g e + Numerics.pka g kk) _)) (e_lst (lst_nu g) (Numerics.pka g kk) (fun u => Gr.cast (Gr.mr (Da0_gr g kk u) (Numerics.B g u e)) (by par)) fun u => (Eq.refl ((Numerics.Da0 g kk u) * (Numerics.B g u e))))
theorem Da_gr (kk e : ℕ) : Gr (Numerics.pb g e + Numerics.pka g kk) ((Numerics.Da g) kk e) := fun h_ => by unfold Numerics.Da; /-> ⊢ (have par0 := Numerics.pka g kk % 2; if (Numerics.pb g e + Numerics.pka g kk) % 2 = 0 then ∑ u ∈ range (Numerics.c_nu g par0), Numerics.Da0 g kk (Numerics.l_nu g par0 u) * Numerics.B g (Numerics.l_nu g par0 u) e else 0) = 0 -/ exact if_neg h_
theorem Ga1_eq (e kk : ℕ) : (Numerics.Ga1 g) e kk = (∑ f ∈ Finset.range Numerics.m1, ((Numerics.Gaa g e f) * (Numerics.Da g kk f))) := by
  unfold Numerics.Ga1; /-> ⊢ (have par0 := Numerics.pb g e % 2; if (Numerics.pb g e + Numerics.pka g kk) % 2 = 0 then ∑ f ∈ range (Numerics.c_m1 g par0), Numerics.Gaa g e (Numerics.l_m1 g par0 f) * Numerics.Da g kk (Numerics.l_m1 g par0 f) else 0) = … -/ exact e_top (Gr.sum Numerics.m1 fun f => (Gr.cast (Gr.mul (Gaa_gr g e f) (Da_gr g kk f)) (by par) : Gr (Numerics.pb g e + Numerics.pka g kk) _)) (e_lst (lst_m1 g) (Numerics.pb g e) (fun f => Gr.cast (Gr.mr (Gaa_gr g e f) (Numerics.Da g kk f)) (by par)) fun f => (Eq.refl ((Numerics.Gaa g e f) * (Numerics.Da g kk f))))
theorem Ga1_gr (e kk : ℕ) : Gr (Numerics.pb g e + Numerics.pka g kk) ((Numerics.Ga1 g) e kk) := fun h_ => by unfold Numerics.Ga1; /-> ⊢ (have par0 := Numerics.pb g e % 2; if (Numerics.pb g e + Numerics.pka g kk) % 2 = 0 then ∑ f ∈ range (Numerics.c_m1 g par0), Numerics.Gaa g e (Numerics.l_m1 g par0 f) * Numerics.Da g kk (Numerics.l_m1 g par0 f) else 0) = 0 -/ exact if_neg h_
theorem QC_eq (c1 kk : ℕ) : (Numerics.QC g) c1 kk = (∑ e ∈ Finset.range Numerics.m1, ((Numerics.Gct g c1 e) * (Numerics.Da g kk e))) := by
  unfold Numerics.QC; /-> ⊢ (have par0 := Numerics.pid g c1 % 2; if (Numerics.pid g c1 + Numerics.pka g kk) % 2 = 0 then ∑ e ∈ range (Numerics.c_m1 g par0), Numerics.Gct g c1 (Numerics.l_m1 g par0 e) * Numerics.Da g kk (Numerics.l_m1 g par0 e) else 0) = … -/ exact e_top (Gr.sum Numerics.m1 fun e => (Gr.cast (Gr.mul (Gct_gr g c1 e) (Da_gr g kk e)) (by par) : Gr (Numerics.pid g c1 + Numerics.pka g kk) _)) (e_lst (lst_m1 g) (Numerics.pid g c1) (fun e => Gr.cast (Gr.mr (Gct_gr g c1 e) (Numerics.Da g kk e)) (by par)) fun e => (Eq.refl ((Numerics.Gct g c1 e) * (Numerics.Da g kk e))))
theorem QC_gr (c1 kk : ℕ) : Gr (Numerics.pid g c1 + Numerics.pka g kk) ((Numerics.QC g) c1 kk) := fun h_ => by unfold Numerics.QC; /-> ⊢ (have par0 := Numerics.pid g c1 % 2; if (Numerics.pid g c1 + Numerics.pka g kk) % 2 = 0 then ∑ e ∈ range (Numerics.c_m1 g par0), Numerics.Gct g c1 (Numerics.l_m1 g par0 e) * Numerics.Da g kk (Numerics.l_m1 g par0 e) else 0) = 0 -/ exact if_neg h_
theorem Bcc_eq (c1 c2 : ℕ) : (Numerics.Bcc g) c1 c2 = (((if c1 = c2 then (1 : ℝ) else (0 : ℝ)) - (Numerics.Gcc g c1 c2)) + (∑ kk ∈ Finset.range Numerics.nkk, ((Numerics.QC g c1 kk) * (Numerics.QC g c2 kk)))) := by
  unfold Numerics.Bcc; /-> ⊢ (have par0 := Numerics.pid g c1 % 2; if (Numerics.pid g c1 + Numerics.pid g c2) % 2 = 0 then … + ∑ kk ∈ range (Numerics.c_nkk g par0), Numerics.QC g c1 (Numerics.l_nkk g par0 kk) * Numerics.QC g c2 (Numerics.l_nkk g par0 kk) else 0) = (if c1 = c2 then 1 else 0) - Numerics.Gcc g c1 c2 + … -/ exact e_top (Gr.add (Gr.sub (Gr.dl (c := c1 = c2) (Gr.zero (1 : ℝ)) (fun e_ => by have e2_ := congrArg (Numerics.pid g) e_; revert e2_; clear e_; par) : Gr (Numerics.pid g c1 + Numerics.pid g c2) _) (Gr.cast (Gcc_gr g c1 c2) (by par) : Gr (Numerics.pid g c1 + Numerics.pid g c2) _)) (Gr.sum Numerics.nkk fun kk => (Gr.cast (Gr.mul (QC_gr g c1 kk) (QC_gr g c2 kk)) (by par) : Gr (Numerics.pid g c1 + Numerics.pid g c2) _))) (e_add (Eq.refl ((if c1 = c2 then (1 : ℝ) else (0 : ℝ)) - (Numerics.Gcc g c1 c2))) (e_lst (lst_nkk g) (Numerics.pid g c1) (fun kk => Gr.cast (Gr.mr (QC_gr g c1 kk) (Numerics.QC g c2 kk)) (by par)) fun kk => (Eq.refl ((Numerics.QC g c1 kk) * (Numerics.QC g c2 kk)))))
theorem Bcc_gr (c1 c2 : ℕ) : Gr (Numerics.pid g c1 + Numerics.pid g c2) ((Numerics.Bcc g) c1 c2) := fun h_ => by unfold Numerics.Bcc; /-> ⊢ (have par0 := Numerics.pid g c1 % 2; if (Numerics.pid g c1 + Numerics.pid g c2) % 2 = 0 then (if c1 = c2 then 1 else 0) - Numerics.Gcc g c1 c2 + ∑ kk ∈ range (Numerics.c_nkk g par0), Numerics.QC g c1 (Numerics.l_nkk g par0 kk) * Numerics.QC g c2 (Numerics.l_nkk g par0 kk) else 0) = 0 -/ exact if_neg h_
theorem Ga2_eq (k2 kk : ℕ) : (Numerics.Ga2 g) k2 kk = (∑ e ∈ Finset.range Numerics.m1, ((Numerics.Da g k2 e) * (Numerics.Ga1 g e kk))) := by
  unfold Numerics.Ga2; /-> ⊢ (have par0 := Numerics.pka g k2 % 2; if (Numerics.pka g k2 + Numerics.pka g kk) % 2 = 0 then ∑ e ∈ range (Numerics.c_m1 g par0), Numerics.Da g k2 (Numerics.l_m1 g par0 e) * Numerics.Ga1 g (Numerics.l_m1 g par0 e) kk else 0) = … -/ exact e_top (Gr.sum Numerics.m1 fun e => (Gr.cast (Gr.mul (Da_gr g k2 e) (Ga1_gr g e kk)) (by par) : Gr (Numerics.pka g k2 + Numerics.pka g kk) _)) (e_lst (lst_m1 g) (Numerics.pka g k2) (fun e => Gr.cast (Gr.mr (Da_gr g k2 e) (Numerics.Ga1 g e kk)) (by par)) fun e => (Eq.refl ((Numerics.Da g k2 e) * (Numerics.Ga1 g e kk))))
theorem Ga2_gr (k2 kk : ℕ) : Gr (Numerics.pka g k2 + Numerics.pka g kk) ((Numerics.Ga2 g) k2 kk) := fun h_ => by unfold Numerics.Ga2; /-> ⊢ (have par0 := Numerics.pka g k2 % 2; if (Numerics.pka g k2 + Numerics.pka g kk) % 2 = 0 then ∑ e ∈ range (Numerics.c_m1 g par0), Numerics.Da g k2 (Numerics.l_m1 g par0 e) * Numerics.Ga1 g (Numerics.l_m1 g par0 e) kk else 0) = 0 -/ exact if_neg h_
end TN
end
end

-- Module Alg
section
set_option maxHeartbeats 250000
noncomputable section
namespace TN
open Finset QM Real
variable {E : Type} [AddCommGroup E] [Module ℝ E] {S : St E} {ip : BF E} {no na nx nz nm nk : ℕ} {φ : ℕ → E}
theorem exists_inv {n : ℕ} {A : ℕ → ℕ → ℝ} {ε : ℝ} (hε : 0 < ε) (h : Numerics.psd n fun i j => A i j - if i = j then ε else 0) :
    ∃ X : ℕ → ℕ → ℝ, ∀ i ∈ range n, ∀ j ∈ range n, ∑ k ∈ range n, A i k * X k j = dl i j := by
  let M : Matrix (Fin n) (Fin n) ℝ := Matrix.of fun i j => A i j
  have u : M.det ≠ 0 := fun d => by
    --> d : M.det = 0  ⊢ False
    obtain ⟨v, a, b⟩ := Matrix.exists_mulVec_eq_zero_iff.2 d
    --> v : Fin n → ℝ;  a : v ≠ 0;  b : M.mulVec v = 0
    have := h fun i => if h : i < n then v ⟨i, h⟩ else 0
    --> this : 0 ≤ ∑ i ∈ range n, ∑ j ∈ range n, (if h : i < n then v ⟨i, h⟩ else 0) * (fun i j => A i j - if i = j then ε else 0) i j * if h : j < n then v ⟨j, h⟩ else 0
    have b (i : Fin n) : ∑ j : Fin n, A i j * v j = 0 := congrFun b i
    simp only [sum_range, Fin.is_lt, dite_true, Fin.eta] at this
    --> this : 0 ≤ ∑ x, ∑ x_1, v x * (A ↑x ↑x_1 - if ↑x = ↑x_1 then ε else 0) * v x_1
    simp only [mul_assoc, ← mul_sum, sub_mul, sum_sub_distrib, b, Fin.val_inj, ite_mul, zero_mul, sum_ite_eq, mem_univ, if_true] at this
    --> this : 0 ≤ ∑ x, v x * (0 - ε * v x)
    obtain ⟨i, hi⟩ := Function.ne_iff.1 a
    --> i : Fin n;  hi : v i ≠ 0 i
    refine absurd this (not_le.2 (sum_neg' (fun j _ => ?_) ⟨i, mem_univ _, ?_⟩))
    --> j : Fin n;  x✝ : j ∈ univ  ⊢ v j * (0 - ε * v j) ≤ 0
    · simp; /-> ⊢ 0 ≤ v j * (ε * v j) -/ nlinarith [mul_nonneg hε.le (mul_self_nonneg (v j))]
    --> ⊢ v i * (0 - ε * v i) < 0
    · simp; /-> ⊢ 0 < v i * (ε * v i) -/ nlinarith [mul_pos hε (mul_self_pos.2 hi)]
  refine ⟨fun i j => if h : i < n ∧ j < n then M⁻¹ ⟨i, h.1⟩ ⟨j, h.2⟩ else 0, fun i hi j hj => ?_⟩
  --> i : ℕ;  hi : i ∈ range n;  j : ℕ;  hj : j ∈ range n
  --> ⊢ ∑ k ∈ range n, A i k * (fun i j => if h : i < n ∧ j < n then M⁻¹ ⟨i, ⋯⟩ ⟨j, ⋯⟩ else 0) k j = dl i j
  rw [mem_range] at hi hj
  --> hi : i < n;  hj : j < n
  simpa [sum_range, hj, Matrix.mul_apply, Matrix.one_apply, dl, M] using congrFun₂ (M.mul_nonsing_inv u.isUnit) ⟨i, hi⟩ ⟨j, hj⟩
theorem psd_bf {B : BF E} (h : ∀ f, 0 ≤ B.f f f) (n : ℕ) (f : ℕ → E) : Numerics.psd n fun i j => B.f (f i) (f j) := fun x =>
  (h (cmb n f x)).trans (by unfold cmb; lin; /-> ⊢ ∑ x_1 ∈ range n, x x_1 * ∑ x_2 ∈ range n, x x_2 * B.f (f x_2) (f x_1) ≤ ∑ x_1 ∈ range n, ∑ x_2 ∈ range n, x x_1 * B.f (f x_1) (f x_2) * x x_2 -/ tensor)
theorem psd2 {n m : ℕ} {A B C : ℕ → ℕ → ℝ} (h : Numerics.psd (n + m) fun i j => if i < n then (if j < n then A i j else 2 * C i (j - n)) else (if j < n then 0 else B (i - n) (j - n))) (x y : ℕ → ℝ) :
    0 ≤ ∑ i ∈ range n, ∑ j ∈ range n, x i * A i j * x j + 2 * ∑ i ∈ range n, ∑ j ∈ range m, x i * C i j * y j + ∑ i ∈ range m, ∑ j ∈ range m, y i * B i j * y j := by
  refine (h fun i => if i < n then x i else y (i - n)).trans ?_
  --> ⊢ (∑ i ∈ range (n + m), ∑ j ∈ range (n + m), (if i < n then x i else y (i - n)) * (fun i j => if i < n then if j < n then A i j else 2 * C i (j - n) else if j < n then 0 else B (i - n) (j - n)) i j * if j < n then x j else y (j - n)) ≤ …
  have a (i) : n + i ∉ range n := by simp
  simp +contextual only [sum_range_add, ← mem_range, a, if_true, if_false, Nat.add_sub_cancel_left]; /-> ⊢ ∑ x_1 ∈ range n, (∑ x_2 ∈ range n, x x_1 * A x_1 x_2 * x x_2 + ∑ x_2 ∈ range m, x x_1 * (2 * C x_1 x_2) * y x_2) + ∑ x_1 ∈ range m, (∑ x_2 ∈ range n, y x_1 * 0 * x x_2 + ∑ x ∈ range m, y x_1 * B x_1 x * y x) ≤ … -/ tensor
theorem cmb_cmb (n m : ℕ) (f : ℕ → E) (A : ℕ → ℕ → ℝ) (c : ℕ → ℝ) : cmb n (fun i => cmb m f (A i)) c = cmb m f fun j => ∑ i ∈ range n, c i * A i j := by
  simp only [cmb, smul_sum, sum_smul, smul_smul]; exact sum_comm
theorem cmb_congr {n : ℕ} {f g : ℕ → E} {c d : ℕ → ℝ} (a : ∀ i ∈ range n, f i = g i) (b : ∀ i ∈ range n, c i = d i) : cmb n f c = cmb n g d :=
  sum_congr rfl fun i h => by rw [a i h, b i h]
def St.Q (S : St E) (no : ℕ) (φ : ℕ → E) (τ : ℕ → ℕ → E) (l : ℕ → ℝ) : ℝ :=
  ∑ i ∈ range no, (2 * S.G0 no φ (fun j => τ i j - (1 / 2 : ℝ) • τ j i) (l i) + S.G1 no φ (fun j => τ j i))
def n7 (no K : ℕ) (V : ℕ → ℕ → ℕ → ℝ) : ℝ := ∑ i ∈ range no, ∑ j ∈ range no, ∑ b ∈ range K, V i j b * (7 * V i j b - 4 * V j i b)
theorem n7_nonneg (K V) : 0 ≤ n7 no K V :=
  le_trans (b := ∑ i ∈ range no, ∑ j ∈ range no, ∑ b ∈ range K, (3 * V i j b ^ 2 + 2 * (V i j b - V j i b) ^ 2)) (by positivity) (by unfold n7; /-> ⊢ ∑ i ∈ range no, ∑ j ∈ range no, ∑ b ∈ range K, (3 * V i j b ^ 2 + 2 * (V i j b - V j i b) ^ 2) ≤ ∑ i ∈ range no, ∑ j ∈ range no, ∑ b ∈ range K, V i j b * (7 * V i j b - 4 * V j i b) -/ tensor)
def Gr4 (M : ℕ → ℕ → ℕ → ℕ → ℝ) : Prop := ∃ (K : ℕ) (L : ℕ → ℕ → ℕ → ℕ → ℝ), ∀ p q r s, M p q r s = ∑ a ∈ range 2, ∑ k ∈ range K, L a k p q * L a k r s
section
variable (P : Pos S ip nx φ)
include P
theorem Q_le (h : no ≤ nx) (K : ℕ) (ξ : ℕ → E) (V : ℕ → ℕ → ℕ → ℝ) :
    S.Q no φ (fun i j => cmb K ξ (V i j)) (fun _ => 0) ≤ n7 no K V * ∑ a ∈ range K, S.γ.f (ξ a) (ξ a) := by
  have e (i j) : cmb K ξ (V i j) - (1 / 2 : ℝ) • cmb K ξ (V j i) = cmb K ξ fun b => V i j b - 1 / 2 * V j i b := by
    simp only [cmb, smul_sum, smul_smul, sub_smul, sum_sub_distrib]
  simp only [St.Q, e]
  --> ⊢ ∑ x ∈ range no, (2 * S.G0 no φ (fun j => cmb K ξ fun b => V x j b - 1 / 2 * V j x b) 0 + S.G1 no φ fun j => cmb K ξ (V j x)) ≤ …
  refine (sum_le_sum fun i _ => add_le_add (mul_le_mul_of_nonneg_left (P.b no h K ξ _).1 zero_le_two) (P.b no h K ξ _).2).trans ?_
  --> ⊢ ∑ i ∈ range no, (2 * ((2 * ∑ a ∈ range K, ∑ q ∈ range no, (V i q a - 1 / 2 * V q i a) * (V i q a - 1 / 2 * V q i a)) * ∑ a ∈ range K, S.γ.f (ξ a) (ξ a)) + (2 * ∑ a ∈ range K, ∑ q ∈ range no, V q i a * V q i a) * ∑ a ∈ range K, S.γ.f (ξ a) (ξ a)) ≤ …
  unfold n7; /-> ⊢ … ≤ (∑ i ∈ range no, ∑ j ∈ range no, ∑ b ∈ range K, V i j b * (7 * V i j b - 4 * V j i b)) * ∑ a ∈ range K, S.γ.f (ξ a) (ξ a) -/ tensor
theorem A2_le (h : no ≤ nx) {η : ℝ} (hη : 0 < η) (A R T : ℕ → ℕ → E) (l : ℕ → ℝ) :
    S.A2 ip no φ (fun i j => A i j + R i j) l ≤ ∑ i ∈ range no, ∑ j ∈ range no, ∑ k ∈ range no, ∑ m ∈ range no, ip.f (A i j + R i j) (A k m + R k m) * S.D (φ i) (φ j) (φ k) (φ m) +
      (1 + η) * S.Q no φ A l + (1 + 1 / η) * S.Q no φ R (fun _ => 0) + ∑ i ∈ range no, ∑ j ∈ range no, S.γ.f (T i j - (2 : ℝ) • (A i j + R i j)) ((2 : ℝ) • T i j - T j i) := by
  have a : 0 ≤ S.Q no φ (fun i j => η • A i j - R i j) (fun i => η * l i) :=
    sum_nonneg fun i _ => add_nonneg (mul_nonneg zero_le_two (P.g0 no h ..)) (P.g1 no h _)
  have b : S.Q no φ (fun i j => η • A i j - R i j) (fun i => η * l i) = η * (1 + η) * S.Q no φ A l + (η + 1) * S.Q no φ R (fun _ => 0) - η * S.Q no φ (fun i j => A i j + R i j) l := by
    simp only [St.Q, St.G0, St.G1]; lin; tensor
  --> b : (S.Q no φ (fun i j => η • A i j - R i j) fun i => η * l i) = (η * (1 + η) * S.Q no φ A l + (η + 1) * S.Q no φ R fun x => 0) - η * S.Q no φ (fun i j => A i j + R i j) l
  have c : S.Q no φ (fun i j => A i j + R i j) l ≤ (1 + η) * S.Q no φ A l + (1 + 1 / η) * S.Q no φ R (fun _ => 0) := by field_simp; /-> ⊢ S.Q no φ (fun i j => A i j + R i j) l * η ≤ η * (1 + η) * S.Q no φ A l + (η + 1) * S.Q no φ R fun x => 0 -/ linarith
  --> c : S.Q no φ (fun i j => A i j + R i j) l ≤ (1 + η) * S.Q no φ A l + (1 + 1 / η) * S.Q no φ R fun x => 0
  have d (τ : ℕ → ℕ → E) : 0 ≤ ∑ i ∈ range no, ∑ j ∈ range no, S.γ.f (T i j - (2 : ℝ) • τ i j) ((2 : ℝ) • T i j - T j i) + ∑ i ∈ range no, ∑ j ∈ range no, (2 * S.γ.f (τ i j) (τ i j) - S.γ.f (τ i j) (τ j i)) := by
    refine (sum_nonneg (s := range no) fun i _ => sum_nonneg (s := range no) fun j _ => add_nonneg (P.γ (τ i j - T i j)) (div_nonneg (P.γ (τ i j - T i j - τ j i + T j i)) zero_le_two)).trans ?_
    --> ⊢ ∑ i ∈ range no, ∑ i_1 ∈ range no, (S.γ.f (τ i i_1 - T i i_1) (τ i i_1 - T i i_1) + S.γ.f (τ i i_1 - T i i_1 - τ i_1 i + T i_1 i) (τ i i_1 - T i i_1 - τ i_1 i + T i_1 i) / 2) ≤ …
    lin; tensor [S.γ.symm]
  have d := d fun i j => A i j + R i j
  --> d : 0 ≤ ∑ i ∈ range no, ∑ j ∈ range no, S.γ.f (T i j - 2 • (A i j + R i j)) (2 • T i j - T j i) + ∑ i ∈ range no, ∑ j ∈ range no, (2 * S.γ.f (A i j + R i j) (A i j + R i j) - S.γ.f (A i j + R i j) (A j i + R j i))
  rw [St.Q] at c; unfold St.A2; /-> c : ∑ i ∈ range no, (2 * S.G0 no φ (fun j => A i j + R i j - (1 / 2) • (A j i + R j i)) (l i) + S.G1 no φ fun j => A j i + R j i) ≤ …  ⊢ (long) -/ linarith
theorem sos (h : na ≤ nx) {M0 M1 MQ : ℕ → ℕ → ℕ → ℕ → ℝ} {C1 C2 H1 : ℕ → ℕ → ℝ} (h0 : Gr4 M0) (h1 : Gr4 M1) (hq : Gr4 MQ)
    (c1 : Numerics.psd na C1) (c2 : Numerics.psd na C2) (c3 : Numerics.psd na H1) :
    0 ≤ (M0 na na na na + ∑ p ∈ range na, ∑ q ∈ range na, (4 * MQ p q p q - 2 * MQ p q q p) + 38 * ∑ p ∈ range na, C2 p p + 2 * ∑ p ∈ range na, H1 p p) +
      ∑ p ∈ range na, ∑ r ∈ range na, (∑ q ∈ range na, (M0 p q r q + 3 / 2 * M1 p q r q - 2 * MQ q p q r - 2 * MQ p q r q + MQ q p r q + MQ p q q r) + 2 * M0 p r na na + 18 * (C1 p r - C2 p r) - (if p = r then 2 * ∑ q ∈ range na, C2 q q else 0) - H1 p r) * S.γ.f (φ p) (φ r) +
      ∑ p ∈ range na, ∑ q ∈ range na, ∑ r ∈ range na, ∑ s ∈ range na, (M0 p r s q - M1 p s r q - M1 p r s q / 2 + MQ p q r s - if q = s then C1 p r - C2 p r else 0) * S.D (φ p) (φ q) (φ r) (φ s) := by
  have a0 : 0 ≤ M0 na na na na + ∑ p ∈ range na, ∑ r ∈ range na, (∑ q ∈ range na, M0 p q r q + 2 * M0 p r na na) * S.γ.f (φ p) (φ r) + ∑ p ∈ range na, ∑ q ∈ range na, ∑ r ∈ range na, ∑ s ∈ range na, M0 p r s q * S.D (φ p) (φ q) (φ r) (φ s) := by
    obtain ⟨K, L, e⟩ := h0
    --> K : ℕ;  L : ℕ → ℕ → ℕ → ℕ → ℝ
    --> e : ∀ (p q r s : ℕ), M0 p q r s = ∑ a ∈ range 2, ∑ k ∈ range K, L a k p q * L a k r s
    refine (sum_nonneg (s := range 2) fun a _ => sum_nonneg (s := range K) fun k _ => P.g0 na h (fun q => cmb na φ (L a k · q)) (L a k na na)).trans ?_
    --> ⊢ ∑ i ∈ range 2, ∑ i_1 ∈ range K, S.G0 na φ (fun q => cmb na φ fun x => L i i_1 x q) (L i i_1 na na) ≤ …
    simp only [e, St.G0, cmb]; lin; tensor
  have a1 : 0 ≤ ∑ p ∈ range na, ∑ r ∈ range na, ∑ q ∈ range na, 3 / 2 * M1 p q r q * S.γ.f (φ p) (φ r) - ∑ p ∈ range na, ∑ q ∈ range na, ∑ r ∈ range na, ∑ s ∈ range na, (M1 p s r q + M1 p r s q / 2) * S.D (φ p) (φ q) (φ r) (φ s) := by
    obtain ⟨K, L, e⟩ := h1
    --> K : ℕ;  L : ℕ → ℕ → ℕ → ℕ → ℝ
    --> e : ∀ (p q r s : ℕ), M1 p q r s = ∑ a ∈ range 2, ∑ k ∈ range K, L a k p q * L a k r s
    refine (sum_nonneg (s := range 2) fun a _ => sum_nonneg (s := range K) fun k _ => P.g1 na h (fun q => cmb na φ (L a k · q))).trans ?_
    --> ⊢ (∑ i ∈ range 2, ∑ i_1 ∈ range K, S.G1 na φ fun q => cmb na φ fun x => L i i_1 x q) ≤ …
    simp only [e, St.G1, cmb]; lin; tensor
  have a2 : 0 ≤ ∑ p ∈ range na, ∑ q ∈ range na, (4 * MQ p q p q - 2 * MQ p q q p) + ∑ p ∈ range na, ∑ r ∈ range na, ∑ q ∈ range na, (MQ q p r q + MQ p q q r - 2 * MQ q p q r - 2 * MQ p q r q) * S.γ.f (φ p) (φ r) + ∑ p ∈ range na, ∑ q ∈ range na, ∑ r ∈ range na, ∑ s ∈ range na, MQ p q r s * S.D (φ p) (φ q) (φ r) (φ s) := by
    obtain ⟨K, L, e⟩ := hq
    --> K : ℕ;  L : ℕ → ℕ → ℕ → ℕ → ℝ
    --> e : ∀ (p q r s : ℕ), MQ p q r s = ∑ a ∈ range 2, ∑ k ∈ range K, L a k p q * L a k r s
    refine (sum_nonneg (s := range 2) fun a _ => sum_nonneg (s := range K) fun k _ => P.q na h (L a k)).trans ?_
    --> ⊢ ∑ i ∈ range 2, ∑ i_1 ∈ range K, (S.Dq na φ (L i i_1) + ∑ p ∈ range na, ∑ q ∈ range na, L i i_1 p q * (4 * L i i_1 p q - 2 * L i i_1 q p) + ∑ p ∈ range na, ∑ r ∈ range na, ∑ q ∈ range na, (L i i_1 q p * L i i_1 r q + L i i_1 p q * L i i_1 q r - 2 * L i i_1 q p * L i i_1 q r - 2 * L i i_1 p q * L i i_1 r q) * S.γ.f (φ p) (φ r)) ≤ …
    simp only [e, St.Dq]; tensor
  have b1 := psd_trace c1 (B := fun p r => 18 * S.γ.f (φ p) (φ r) - ∑ q ∈ range na, S.D (φ p) (φ q) (φ r) (φ q))
    (fun x => (sub_nonneg.2 (P.c1 na h (cmb na φ x))).trans (by unfold cmb; lin; tensor)) fun _ _ _ _ => by rw [S.γ.symm]; /-> x✝² : x✝³ < na;  x✝ : x✝¹ < na  ⊢ 18 * S.γ.f (φ x✝¹) (φ x✝³) - ∑ q ∈ range na, S.D (φ x✝³) (φ q) (φ x✝¹) (φ q) = 18 * S.γ.f (φ x✝¹) (φ x✝³) - ∑ q ∈ range na, S.D (φ x✝¹) (φ q) (φ x✝³) (φ q) -/ tensor [S.he]
  --> b1 : 0 ≤ ∑ i ∈ range na, ∑ j ∈ range na, C1 i j * (18 * S.γ.f (φ i) (φ j) - ∑ q ∈ range na, S.D (φ i) (φ q) (φ j) (φ q))
  have b2 := psd_trace c2 (B := fun p r => dl p r * (38 - 2 * ∑ q ∈ range na, S.γ.f (φ q) (φ q)) - 18 * S.γ.f (φ p) (φ r) + ∑ q ∈ range na, S.D (φ p) (φ q) (φ r) (φ q))
    (fun x => (sub_nonneg.2 (P.c2 na h x)).trans (by unfold cmb; lin; tflat; kron; tensor)) fun _ _ _ _ => by rw [dl_comm, S.γ.symm (φ _) (φ _)]; /-> x✝² : x✝³ < na;  x✝ : x✝¹ < na  ⊢ dl x✝¹ x✝³ * (38 - 2 * ∑ q ∈ range na, S.γ.f (φ q) (φ q)) - 18 * S.γ.f (φ x✝¹) (φ x✝³) + ∑ q ∈ range na, S.D (φ x✝³) (φ q) (φ x✝¹) (φ q) = dl x✝¹ x✝³ * (38 - 2 * ∑ q ∈ range na, S.γ.f (φ q) (φ q)) - 18 * S.γ.f (φ x✝¹) (φ x✝³) + ∑ q ∈ range na, S.D (φ x✝¹) (φ q) (φ x✝³) (φ q) -/ tensor [S.he]
  --> b2 : 0 ≤ ∑ i ∈ range na, ∑ j ∈ range na, C2 i j * (dl i j * (38 - 2 * ∑ q ∈ range na, S.γ.f (φ q) (φ q)) - 18 * S.γ.f (φ i) (φ j) + ∑ q ∈ range na, S.D (φ i) (φ q) (φ j) (φ q))
  have b3 := psd_trace c3 (B := fun p r => 2 * dl p r - S.γ.f (φ p) (φ r))
    (fun x => (sub_nonneg.2 (P.h1 na h x)).trans (by unfold cmb; lin; tflat; kron; tensor)) fun _ _ _ _ => by rw [dl_comm, S.γ.symm]
  --> b3 : 0 ≤ ∑ i ∈ range na, ∑ j ∈ range na, H1 i j * (2 * dl i j - S.γ.f (φ i) (φ j))
  refine (add_nonneg (add_nonneg (add_nonneg a0 a1) a2) (add_nonneg (add_nonneg b1 b2) b3)).trans ?_
  tflat; kron; tensor
theorem hole (h : no ≤ nx) {c : ℕ} (hc : c < nx) {e : ℝ} (he : 0 < e) (A B t : ℕ → ℕ → ℕ → ℝ) (ht : ∀ j x y, t j x y = ∑ n ∈ range nk, A j n x * B j n y)
    (z : ∀ j ∈ range no, ∀ x ∈ range nx, t j c x = 0 ∧ t j x c = 0) :
    0 ≤ e * (2 - S.γ.f (φ c) (φ c)) + 2 * ∑ j ∈ range no, ∑ x ∈ range nx, ∑ y ∈ range nx, t j x y * S.D (φ x) (φ y) (φ c) (φ j) +
      (∑ j ∈ range no, ∑ k ∈ range no, ∑ x ∈ range nx, ∑ y ∈ range nx, t j x y * (2 * t k x y - t k y x) * S.γ.f (φ j) (φ k) +
      ∑ x ∈ range nx, ∑ y ∈ range nx, ∑ j ∈ range no, ((2 * ∑ n ∈ range nk, ∑ y ∈ range nx, B j n y * B j n y) * ∑ n ∈ range nk, A j n x * A j n y + ∑ x2 ∈ range nx, (t j x x2 * ((3 * no - 2) * t j y x2 - (2 * no - 1) * t j x2 y) + t j x2 x * ((4 * no - 2) * t j x2 y - (2 * no - 1) * t j y x2))) * S.γ.f (φ x) (φ y)) / e := by
  have a := P.hole no h c hc (fun j x y => if j ∈ range no ∧ x ∈ range nx ∧ y ∈ range nx then t j x y / e else 0) fun j x => by
    --> j x : ℕ
    --> ⊢ (if j ∈ range no ∧ c ∈ range nx ∧ x ∈ range nx then t j c x / e else 0) = 0 ∧ (if j ∈ range no ∧ x ∈ range nx ∧ c ∈ range nx then t j x c / e else 0) = 0
    constructor <;> split_ifs with k <;> first | rfl | simp [z j k.1 x (by tauto)]
  simp +contextual only [St.A2, St.G0, St.G1, St.Dq, cmb, and_self, if_true, zeroB] at a
  have d (j) : S.Dq nx φ (t j) ≤ 2 * (∑ n ∈ range nk, ∑ y ∈ range nx, B j n y * B j n y) * ∑ n ∈ range nk, S.γ.f (cmb nx φ (A j n)) (cmb nx φ (A j n)) :=
    le_trans (by simp only [St.Dq, ht, cmb]; lin; tensor) (P.pn nk (fun n => cmb nx φ (A j n)) (B j))
  have b (τ : ℕ → E) : S.G0 no φ τ 0 ≤ 2 * no * ∑ j ∈ range no, S.γ.f (τ j) (τ j) ∧ S.G1 no φ τ ≤ 2 * no * ∑ j ∈ range no, S.γ.f (τ j) (τ j) := by
    have := P.b no h no τ dl
    --> this : S.G0 no φ (fun q => cmb no τ (dl q)) 0 ≤ (2 * ∑ a ∈ range no, ∑ q ∈ range no, dl q a * dl q a) * ∑ a ∈ range no, S.γ.f (τ a) (τ a) ∧ (S.G1 no φ fun q => cmb no τ (dl q)) ≤ (2 * ∑ a ∈ range no, ∑ q ∈ range no, dl q a * dl q a) * ∑ a ∈ range no, S.γ.f (τ a) (τ a)
    have e : ∀ j ∈ range no, cmb no τ (dl j) = τ j := fun j hj => by simp [cmb, dl, mem_range.1 hj]
    have e2 : ∑ i ∈ range no, ∑ j ∈ range no, dl j i * dl j i = no := by kron; /-> ⊢ ∑ x ∈ range no, 1 = ↑no -/ simp
    simpa +contextual only [St.G0, St.G1, e, e2] using this
  have k := add_le_add (sum_le_sum (s := range no) fun j _ => d j) (sum_le_sum (s := range nx) fun x _ =>
    add_le_add (mul_le_mul_of_nonneg_left (b fun j => cmb nx φ fun y => t j x y - t j y x / 2).1 zero_le_two) (b fun j => cmb nx φ fun y => t j y x).2)
  have f (u v w : ℝ) : e * u + v + w / e = e * (u + v / e + w / e / e) := by field_simp
  rw [f]; refine mul_nonneg he.le ((add_nonneg a (div_nonneg (div_nonneg (sub_nonneg.2 k) he.le) he.le)).trans ?_)
  simp only [St.G0, St.G1, St.Dq, cmb]; lin; clear * -; tensor [S.γ.symm, S.sw, S.he]
end
end TN
end
end

-- Module One
section
set_option maxHeartbeats 250000
noncomputable section
namespace TN
open Finset QM Real
open Numerics (psd)
variable {E : Type} [AddCommGroup E] [Module ℝ E]
theorem proj {B : BF E} (pos : ∀ f, 0 ≤ B.f f f) (n : ℕ) (b : ℕ → E) (u : E) : ∃ x, ∀ i ∈ range n, B.f (b i) (u - cmb n b x) = 0 := by
  induction n generalizing u with
  --> ⊢ ∃ x, ∀ i ∈ range 0, B.f (b i) (u - cmb 0 b x) = 0
  | zero => simp
  | succ n ih =>
    --> ih : ∀ (u : E), ∃ x, ∀ i ∈ range n, B.f (b i) (u - cmb n b x) = 0
    --> ⊢ ∃ x, ∀ i ∈ range (n + 1), B.f (b i) (u - cmb (n + 1) b x) = 0
    obtain ⟨x, hx⟩ := ih u; obtain ⟨y, hy⟩ := ih (b n)
    --> x : ℕ → ℝ;  hx : ∀ i ∈ range n, B.f (b i) (u - cmb n b x) = 0;  y : ℕ → ℝ
    --> hy : ∀ i ∈ range n, B.f (b i) (b n - cmb n b y) = 0
    obtain ⟨r, hr⟩ : ∃ r, u - cmb n b x = r := ⟨_, rfl⟩
    obtain ⟨e, he⟩ : ∃ e, b n - cmb n b y = e := ⟨_, rfl⟩
    rw [hr] at hx; rw [he] at hy
    --> hx : ∀ i ∈ range n, B.f (b i) r = 0;  hy : ∀ i ∈ range n, B.f (b i) e = 0
    obtain ⟨t, ht⟩ : ∃ t, B.f e r = t * B.f e e := by
      by_cases z : B.f e e = 0
      --> z : B.f e e = 0
      · refine ⟨0, by_contra fun c => ?_⟩
        --> c : ¬B.f e r = 0 * B.f e e  ⊢ False
        rw [zero_mul] at c
        --> c : ¬B.f e r = 0
        have := pos (r - ((B.f r r + 1) / B.f e r) • e); lin at this
        --> this : 0 ≤ B.f r r - (B.f r r + 1) / B.f e r * B.f e r - (B.f r r + 1) / B.f e r * (B.f r e - (B.f r r + 1) / B.f e r * B.f e e)
        rw [z, B.symm r e] at this; /-> this : 0 ≤ … - (B.f r r + 1) / B.f e r * (B.f e r - (B.f r r + 1) / B.f e r * 0) -/ linarith [pos r, div_mul_cancel₀ (B.f r r + 1) c]
      --> z : ¬B.f e e = 0
      · exact ⟨_, (div_mul_cancel₀ _ z).symm⟩
    refine ⟨fun i => if i ∈ range n then x i - t * y i else t, ?_⟩
    --> ⊢ ∀ i ∈ range (n + 1), B.f (b i) (u - cmb (n + 1) b fun i => if i ∈ range n then x i - t * y i else t) = 0
    rw [show u - cmb (n + 1) b _ = r - t • e by
      simp +contextual only [← hr, ← he, cmb, sum_range_succ, if_true, notMem_range_self, if_false, sub_smul, sum_sub_distrib, mul_smul, ← smul_sum]; /-> ⊢ u - (∑ x_1 ∈ range n, x x_1 • b x_1 - t • ∑ x ∈ range n, y x • b x + t • b n) = u - ∑ i ∈ range n, x i • b i - t • (b n - ∑ i ∈ range n, y i • b i) -/ module]
    --> ⊢ ∀ i ∈ range (n + 1), B.f (b i) (r - t • e) = 0
    have k : ∀ i ∈ range n, B.f (b i) (r - t • e) = 0 := fun i h => by lin; /-> i : ℕ;  h : i ∈ range n  ⊢ B.f (b i) r - t * B.f (b i) e = 0 -/ simp [hx i h, hy i h]
    intro i h; rcases (mem_range_succ_iff.1 h).lt_or_eq with h | rfl
    --> i : ℕ;  h✝ : i ∈ range (n + 1);  h : i < n
    · exact k i (mem_range.2 h)
    --> i : ℕ;  ih : ∀ (u : E), ∃ x, ∀ i_1 ∈ range i, B.f (b i_1) (u - cmb i b x) = 0
    --> hx : ∀ i_1 ∈ range i, B.f (b i_1) r = 0;  hr : u - cmb i b x = r
    --> hy : ∀ i_1 ∈ range i, B.f (b i_1) e = 0;  he : b i - cmb i b y = e
    --> k : ∀ i_1 ∈ range i, B.f (b i_1) (r - t • e) = 0;  h : i ∈ range (i + 1)
    · rw [sub_eq_iff_eq_add.1 he, bl_add, cmb, bl_sum]; simp +contextual only [bl_smul, k]; lin; /-> ⊢ B.f e r - t * B.f e e + ∑ x ∈ range i, y x * 0 = 0 -/ simp [ht]
theorem split {κ : ℝ} (hκ : 0 ≤ κ) (n : ℕ) {b : ℕ → Fn} (hb : ∀ i, Trial (b i).v) {u : Fn} (hu : Trial u.v) :
    ∃ x r, u = cmb n b x + r ∧ Trial r.v ∧ ∀ i ∈ range n, form₁ (fun _ => κ) (b i).v r.v = 0 := by
  have va (a b : Fn) : (a + b).v = fun x => a.v x + b.v x := rfl
  have vs (c : ℝ) (a : Fn) : (c • a).v = fun x => c * a.v x := rfl
  obtain ⟨T, hT⟩ : ∃ T : Submodule ℝ Fn, ∀ f, f ∈ T ↔ Trial f.v :=
    ⟨{ carrier := {f | Trial f.v}
       add_mem' := fun a b => by simp only [Set.mem_setOf_eq, va] at a b ⊢; /-> hb : ∀ (i : ℕ), Trial (b✝¹ i).v;  a : Trial a✝.v;  b : Trial b✝.v  ⊢ Trial fun x => a✝.v x + b✝.v x -/ exact a.add b
       zero_mem' := by simp only [Set.mem_setOf_eq, funext v_zero]; /-> ⊢ Trial fun x => 0 -/ exact Trial.zero
       smul_mem' := fun c _ h => by simp only [Set.mem_setOf_eq, vs] at h ⊢; exact h.const_mul c }, fun _ => Iff.rfl⟩
  obtain ⟨B, hB⟩ : ∃ B : BF T, ∀ f g, B.f f g = form₁ (fun _ => κ) f.1.v g.1.v :=
    ⟨⟨fun f g => form₁ (fun _ => κ) f.1.v g.1.v, fun _ _ => by rw [form₁_comm], fun g =>
      ⟨fun a b => by simp only [Submodule.coe_add, va]; /-> hb : ∀ (i : ℕ), Trial (b✝ i).v;  g a b : ↥T  ⊢ form₁ (fun x => κ) (fun x => (↑a).v x + (↑b).v x) (↑g).v = form₁ (fun x => κ) (↑a).v (↑g).v + form₁ (fun x => κ) (↑b).v (↑g).v -/ rw [form₁_add (by fun_prop) ((hT _).1 a.2) ((hT _).1 b.2) ((hT _).1 g.2)],
       fun c a => by simp only [Submodule.coe_smul, vs, form₁_const_mul, smul_eq_mul]⟩⟩, fun _ _ => rfl⟩
  --> B : BF ↥T;  hB : ∀ (f g : ↥T), B.f f g = form₁ (fun x => κ) (↑f).v (↑g).v
  obtain ⟨x, h⟩ := proj (B := B) (fun f => by rw [hB, form₁]; exact integral_nonneg fun x => by simp only [← sq, Pi.zero_apply]; positivity) n (fun i => ⟨b i, (hT _).2 (hb i)⟩) ⟨u, (hT _).2 hu⟩
  --> x : ℕ → ℝ;  h : ∀ i ∈ range n, B.f ⟨b i, ⋯⟩ (⟨u, ⋯⟩ - cmb n (fun i => ⟨b i, ⋯⟩) x) = 0
  refine ⟨x, u - cmb n b x, by abel, (hT _).1 (sub_mem ((hT _).2 hu) (sum_mem fun i _ => T.smul_mem _ ((hT _).2 (hb i)))), ?_⟩
  --> ⊢ ∀ i ∈ range n, form₁ (fun x => κ) (b i).v (u - cmb n b x).v = 0
  simpa only [hB, cmb, Submodule.coe_sub, Submodule.coe_sum, Submodule.coe_smul] using h
def BF.red (B : BF E) (n : ℕ) (d : ℕ → E) : BF E := ⟨fun f g => B.f f g - ∑ k ∈ range n, B.f f (d k) * B.f g (d k), fun f g => by rw [B.symm]; /-> ⊢ B.f g f - ∑ k ∈ range n, B.f f (d k) * B.f g (d k) = B.f g f - ∑ k ∈ range n, B.f g (d k) * B.f f (d k) -/ tensor,
  fun g => ⟨fun a b => by lin; tensor, fun c a => by lin; simp only [smul_eq_mul]; /-> ⊢ c * B.f a g - ∑ x ∈ range n, c * B.f a (d x) * B.f g (d x) = c * (B.f a g - ∑ k ∈ range n, B.f a (d k) * B.f g (d k)) -/ tensor⟩⟩
def Du (B : BF Fn) (r : Fn) (t : ℝ) : Prop := ∀ f, 2 * ov.f f r ≤ t + B.f f f
theorem Du.red {B r t} (h : Du B r t) {n d} (p : psd n fun i j => dl i j - B.f (d i) (d j)) (z : ∀ k ∈ range n, ov.f (d k) r = 0) : Du (B.red n d) r t := fun f => by
  --> ⊢ 2 * ov.f f r ≤ t + (B.red n d).f f f
  have := add_le_add (h (f - cmb n d fun k => B.f f (d k))) (p fun k => B.f f (d k))
  --> this : 2 * ov.f (f - cmb n d fun k => B.f f (d k)) r + 0 ≤ t + B.f (f - cmb n d fun k => B.f f (d k)) (f - cmb n d fun k => B.f f (d k)) + ∑ i ∈ range n, ∑ j ∈ range n, B.f f (d i) * (fun i j => dl i j - B.f (d i) (d j)) i j * B.f f (d j)
  revert this; simp only [BF.red, cmb]; lin; simp +contextual only [z]; tflat; kron; /-> ⊢ 2 * ov.f f r - 0 + 0 ≤ t + (B.f f f - ∑ x ∈ range n, B.f f (d x) * B.f (d x) f - (∑ x ∈ range n, B.f f (d x) * B.f f (d x) - ∑ x ∈ range n, ∑ i ∈ range n, B.f f (d x) * (B.f f (d i) * B.f (d i) (d x)))) + (∑ x ∈ range n, B.f f (d x) * B.f f (d x) - ∑ x ∈ range n, ∑ x_1 ∈ range n, B.f f (d x) * B.f (d x) (d x_1) * B.f f (d x_1)) → 2 * ov.f f r ≤ t + (B.f f f - ∑ k ∈ range n, B.f f (d k) * B.f f (d k)) -/ tensor [B.symm]
theorem Du.grp {B r t} (h : Du B r t) {θ : ℝ} (p : 0 < θ) (f) : 0 ≤ 2 * ov.f f r + θ * t + B.f f f / θ := by
  have := h (-(1 / θ) • f); lin at this; field_simp at this ⊢; /-> this : -(2 * θ * ov.f f r) ≤ θ ^ 2 * t + B.f f f  ⊢ θ * 0 ≤ θ * (2 * ov.f f r + θ * t) + B.f f f -/ linarith
theorem Du.pos {B r t} (h : Du B r t) : 0 ≤ t := by simpa [bl_zero] using h 0
theorem du2 {A B : BF Fn} {r : Fn} {t : ℝ} (h : ∀ f g, 2 * ov.f f r + 2 * ov.f g r ≤ t + A.f f f + B.f g g) : ∃ s, Du A r s ∧ Du B r (t - s) := by
  obtain ⟨s, a, b⟩ := exists_between_of_forall_le (Set.range_nonempty fun f => 2 * ov.f f r - A.f f f) (Set.range_nonempty fun g => t + B.f g g - 2 * ov.f g r)
    (by rintro _ ⟨f, rfl⟩ _ ⟨g, rfl⟩; /-> f g : Fn  ⊢ (fun f => 2 * ov.f f r - A.f f f) f ≤ (fun g => t + B.f g g - 2 * ov.f g r) g -/ linarith [h f g])
  --> s : ℝ;  a : s ∈ upperBounds (Set.range fun f => 2 * ov.f f r - A.f f f)
  --> b : s ∈ lowerBounds (Set.range fun g => t + B.f g g - 2 * ov.f g r)
  exact ⟨s, fun f => by linarith [a ⟨f, rfl⟩], fun f => by linarith [b ⟨f, rfl⟩]⟩
theorem form_kin {u : Fn} (h : Trial u.v) (κ : ℝ) : form₁ (fun _ => κ) u.v u.v = kin u + κ * ov.f u u := by
  rw [form₁_self (by fun_prop) h, integral_const_mul]; simp only [sq]; /-> ⊢ (∫ (x : Space), gradSq u.v x) / 2 + κ * ∫ (a : Space), u.v a * u.v a = kin u + κ * ov.f u u -/ rfl
theorem hardy' {u : Fn} (h : Trial u.v) (R : Space) : ∫ x, 1 / ‖x - R‖ ^ 2 * u.v x ^ 2 ≤ 8 * kin u := by
  obtain ⟨F, hF⟩ := h.exists_approximates
  --> F : ℕ → Space → ℝ;  hF : Approximates F u.v
  rw [kin, show ∀ x : ℝ, 8 * (x / 2) = 4 * x from fun _ => by ring]
  --> ⊢ ∫ (x : Space), 1 / ‖x - R‖ ^ 2 * u.v x ^ 2 ≤ 4 * ∫ (x : Space), gradSq u.v x
  exact le_of_tendsto_of_tendsto' (hF.value.sq.integral_mul (by fun_prop)) (hF.gradSq.integral.const_mul 4) fun n => hardy (hF.test n) R
theorem mesh' {m : ℕ → ℝ} {n : ℕ} (a : m 0 = 0) (b : m n = 0) (c : 0 < n) {x : ℝ} (h : 0 < x) : ∃ i < n, 0 ≤ m i ∧ m i ≤ x ∧
    ∀ {f P}, Minorant 0 6 f P → P (m i) (m (i + 1)) 0 + ∑ k ∈ range 6, min 0 (P (m i) (m (i + 1)) (k + 1)) ≤ f x := by
  obtain ⟨i, p, q, r, s⟩ : ∃ i < n, 0 ≤ m i ∧ m i ≤ x ∧ (m i < m (i + 1) → x ≤ m (i + 1)) := by
    by_contra! k
    --> k : ∀ i < n, 0 ≤ m i → m i ≤ x → m i < m (i + 1) ∧ m (i + 1) < x  ⊢ False
    have : ∀ i < n, 0 < m (i + 1) ∧ m (i + 1) ≤ x := fun i => by
      --> i : ℕ  ⊢ i < n → 0 < m (i + 1) ∧ m (i + 1) ≤ x
      induction i with
      --> ⊢ 0 < n → 0 < m (0 + 1) ∧ m (0 + 1) ≤ x
      | zero => grind
      --> ih : i < n → 0 < m (i + 1) ∧ m (i + 1) ≤ x  ⊢ i + 1 < n → 0 < m (i + 1 + 1) ∧ m (i + 1 + 1) ≤ x
      | succ i ih => grind
    have := this (n - 1) (by omega); rw [Nat.sub_add_cancel c] at this; /-> this : 0 < m n ∧ m n ≤ x -/ linarith
  exact ⟨i, p, q, r, fun M => M.le_on_cell le_rfl q h r s⟩
theorem radial_split (Z ε δ : ℕ → ℝ) (R : ℕ → Space) (C H G U : Fn) (hε : ∀ A ∈ range 5, 0 < ε A ∧ 0 < δ A)
    (h : ∀ x, (∀ A, x ≠ R A) → ∀ a b : ℝ, G.v x * a * a + 2 * (a * H.v x * b) - U.v x * b ^ 2 ≤ (C.v x - ∑ A ∈ range 5, Z A / ‖x - R A‖) * (a + b) ^ 2 +
      ∑ A ∈ range 5, (ε A / 8 * (1 / ‖x - R A‖ ^ 2 * a ^ 2) + δ A / 8 * (1 / ‖x - R A‖ ^ 2 * b ^ 2) + 1 / 100000000 * (a ^ 2 + b ^ 2))) {f r : Fn} (hf : Trial f.v) (hr : Trial r.v) :
    ov.f (G.mul f) f + 2 * ov.f (f.mul H) r - ∫ x, U.v x * r.v x ^ 2 ≤ (∫ x, (C.v x - ∑ A ∈ range 5, Z A / ‖x - R A‖) * (f.v x + r.v x) ^ 2) + ((∑ A ∈ range 5, ε A) * kin f + (∑ A ∈ range 5, δ A) * kin r + ∑ _A ∈ range 5, (ov.f f f + ov.f r r) / 100000000) := by
  have := C.rapid; have := H.rapid; have := G.rapid; have := U.rapid
  --> this✝² : Rapid C.v;  this✝¹ : Rapid H.v;  this✝ : Rapid G.v;  this : Rapid U.v
  have k := integral_mono_ae (μ := volume) (f := fun x => G.v x * f.v x * f.v x + 2 * (f.v x * H.v x * r.v x) - U.v x * r.v x ^ 2)
    (g := fun x => (C.v x - ∑ A ∈ range 5, Z A / ‖x - R A‖) * (f.v x + r.v x) ^ 2 + ∑ A ∈ range 5, (ε A / 8 * (1 / ‖x - R A‖ ^ 2 * f.v x ^ 2) + δ A / 8 * (1 / ‖x - R A‖ ^ 2 * r.v x ^ 2) + 1 / 100000000 * (f.v x ^ 2 + r.v x ^ 2))) (by fun_prop) (by fun_prop)
    (by filter_upwards [ae_all_iff.2 fun A => volume.ae_ne (R A)] with x hx using h x hx _ _)
  --> k : ∫ (x : Space), G.v x * f.v x * f.v x + 2 * (f.v x * H.v x * r.v x) - U.v x * r.v x ^ 2 ≤ ∫ (x : Space), (C.v x - ∑ A ∈ range 5, Z A / ‖x - R A‖) * (f.v x + r.v x) ^ 2 + ∑ A ∈ range 5, (ε A / 8 * (1 / ‖x - R A‖ ^ 2 * f.v x ^ 2) + δ A / 8 * (1 / ‖x - R A‖ ^ 2 * r.v x ^ 2) + 1 / 100000000 * (f.v x ^ 2 + r.v x ^ 2))
  simp (disch := fun_prop) only [integral_add, integral_sub, integral_finsetSum, integral_const_mul] at k
  --> k : ((∫ (a : Space), G.v a * f.v a * f.v a) + 2 * ∫ (a : Space), f.v a * H.v a * r.v a) - ∫ (a : Space), U.v a * r.v a ^ 2 ≤ (∫ (a : Space), (C.v a - ∑ A ∈ range 5, Z A / ‖a - R A‖) * (f.v a + r.v a) ^ 2) + ∑ x ∈ range 5, (((ε x / 8 * ∫ (a : Space), 1 / ‖a - R x‖ ^ 2 * f.v a ^ 2) + δ x / 8 * ∫ (a : Space), 1 / ‖a - R x‖ ^ 2 * r.v a ^ 2) + 1 / 100000000 * ((∫ (a : Space), f.v a ^ 2) + ∫ (a : Space), r.v a ^ 2))
  simp only [ov, v_mul]; refine k.trans (add_le_add le_rfl ?_)
  --> ⊢ ∑ x ∈ range 5, (((ε x / 8 * ∫ (a : Space), 1 / ‖a - R x‖ ^ 2 * f.v a ^ 2) + δ x / 8 * ∫ (a : Space), 1 / ‖a - R x‖ ^ 2 * r.v a ^ 2) + 1 / 100000000 * ((∫ (a : Space), f.v a ^ 2) + ∫ (a : Space), r.v a ^ 2)) ≤ … + ∑ _A ∈ range 5, ((∫ (x : Space), f.v x * f.v x) + ∫ (x : Space), r.v x * r.v x) / 100000000
  simp only [sum_mul, ← sum_add_distrib, ← sq]; refine sum_le_sum fun A a => ?_
  --> A : ℕ;  a : A ∈ range 5
  --> ⊢ ((ε A / 8 * ∫ (a : Space), 1 / ‖a - R A‖ ^ 2 * f.v a ^ 2) + δ A / 8 * ∫ (a : Space), 1 / ‖a - R A‖ ^ 2 * r.v a ^ 2) + … ≤ ε A * kin f + δ A * kin r + ((∫ (a : Space), f.v a ^ 2) + ∫ (a : Space), r.v a ^ 2) / 100000000
  linarith [mul_le_mul_of_nonneg_left (hardy' hf (R A)) (hε A a).1.le, mul_le_mul_of_nonneg_left (hardy' hr (R A)) (hε A a).2.le]
end TN
end
end

-- Module GlX
section
set_option maxHeartbeats 250000
noncomputable section
namespace TN
open Finset QM Real
open Numerics (nb nb2 nbx m1 nu nkk fU nU fC nC fH nH fG nG)
def cl (g c : ℕ) : Fn := cell (fun k => (Numerics.bxl g) c k) fun k => (Numerics.bxh g) c k
def cm (g c : ℕ) : Fn := cell (mz (fun k => (Numerics.bxl g) c k) fun k => (Numerics.bxh g) c k) (mz (fun k => (Numerics.bxh g) c k) fun k => (Numerics.bxl g) c k)
def cf (g c : ℕ) : Fn := (Numerics.bs g) (c / 2) • (cl g (c / 2) + (-1 : ℝ) ^ c • cm g (c / 2))
theorem mir_cl (g c) : Mir (cl g c) (cm g c) := mir_cell _ _
theorem par_cf (g c) : Par (cf g c) c := ((mir_cl g _).par _).smul _
theorem cf_half {g c f a} (p : Par f a) (h : (c + a) % 2 = 0) : (KB g 2).f (cf g c) f = 2 * (Numerics.bs g) (c / 2) * (KB g 2).f (cl g (c / 2)) f := by
  have := inv_KB g 2 _ _ _ _ (mir_cl g (c / 2)) (p.cast (b := c) (by omega))
  --> this : (KB g 2).f (cm g (c / 2)) ((-1) ^ c • f) = (KB g 2).f (cl g (c / 2)) f
  rw [cf]; lin at this ⊢; rw [this]; /-> this : (-1) ^ c * (KB g 2).f (cm g (c / 2)) f = (KB g 2).f (cl g (c / 2)) f  ⊢ Numerics.bs g (c / 2) * ((KB g 2).f (cl g (c / 2)) f + (KB g 2).f (cl g (c / 2)) f) = … -/ ring
variable (g : ℕ) [k0 : OkLow g]
include k0
theorem cl_le {c} (h : c < nb) (k : Fin 3) : (Numerics.bxl g) c k ≤ (Numerics.bxh g) c k := ((a_leaf g c h).2.2.2 k k.2).1.le
theorem U_le (x : Space) (d : ℕ → ℝ) (h : ∀ A < 5, d A ≤ ‖x - RA g A‖ ^ 2) : (rs g fU nU).v x ≤ ∑ u ∈ range nU, (Numerics.fnr g) (fU + u + 1) * exp (-(Numerics.sa g) ((Numerics.fsh g) (fU + u + 1)) * d ((Numerics.sat g) ((Numerics.fsh g) (fU + u + 1)))) := by
  have R : IsRad g fU nU := a_radU g
  rw [rs, v_sum]; refine sum_le_sum fun u hu => ?_
  --> u : ℕ;  hu : u ∈ range nU  ⊢ (pf g (fU + u + 1)).v x ≤ …
  have hu := mem_range.1 hu
  --> hu : u < nU
  rw [R.v hu]; /-> ⊢ Numerics.fnr g (fU + u + 1) * rexp (… * ‖x - RA g …‖ ^ 2) ≤ Numerics.fnr g (fU + u + 1) * rexp (-Numerics.sa g (Numerics.fsh g (fU + u + 1)) * d (Numerics.sat g (Numerics.fsh g (fU + u + 1)))) -/ exact mul_le_mul_of_nonneg_left (exp_le_exp.2 (mul_le_mul_of_nonpos_left (h _ (R u hu).1) (neg_nonpos.2 (exp_pos _).le))) (a_Upos g u hu)
theorem half {u : Space → ℝ} (hu : Test u) : ∫ x, (cl g (nbx - 1)).v x * (((rs g fU nU).v x - (Numerics.k1 g)) * u x ^ 2 - (Numerics.d1 g) / 2 * gradSq u x) ≤ ∑ c ∈ range nb, 2 * (Numerics.bs g) c ^ 2 * (∫ x, (cl g c).v x * u x) ^ 2 := by
  obtain ⟨r0, r1, r2, _⟩ := a_root g
  --> r0 : 0 < nbx;  r1 : Numerics.b0 g (nbx - 1) = 0;  r2 : Numerics.b1 g (nbx - 1) = nb
  --> right✝ : Numerics.bxl g (nbx - 1) 2 = 0 ∧ 0 ≤ Numerics.bL g ∧ ∑ u ∈ range nU, Numerics.fnr g (fU + u + 1) * rexp (-Numerics.sa g (Numerics.fsh g (fU + u + 1)) * Numerics.bL g ^ 2) ≤ Numerics.k1 g ∧ ∀ A < 5, Numerics.XA g A 2 = 0 ∧ ∀ d < 3, Numerics.XA g A d + Numerics.bL g ≤ Numerics.bxh g (nbx - 1) d ∧ (d = 2 ∨ Numerics.bxl g (nbx - 1) d + Numerics.bL g ≤ Numerics.XA g A d)
  have := (rs g fU nU).rapid; have r (c) := (cl g c).rapid
  --> this : Rapid (rs g fU nU).v;  r : ∀ (c : ℕ), Rapid (cl g c).v
  rw [tree_sum (nb := nb) (n := nbx) (cl g) (Numerics.b0 g) (Numerics.b1 g) (fun c h => ⟨(a_leaf g c h).1, (a_leaf g c h).2.1⟩) (fun c h => (a_tree g c h).imp_right fun ⟨a, b, x, p, q, s, e⟩ => ⟨_, a, _, b, p, q, s, by
    --> c : ℕ;  h : c < nbx;  a : Numerics.bl g c < c;  b : Numerics.br g c < c;  x : Numerics.bax g c < 3
    --> p : Numerics.b0 g (Numerics.bl g c) = Numerics.b0 g c
    --> q : Numerics.b1 g (Numerics.bl g c) = Numerics.b0 g (Numerics.br g c)
    --> s : Numerics.b1 g (Numerics.br g c) = Numerics.b1 g c
    --> e : ∀ d < 3, Numerics.blo g (Numerics.bl g c) d = Numerics.blo g c d ∧ Numerics.bhi g (Numerics.br g c) d = Numerics.bhi g c d ∧ if d = Numerics.bax g c then Numerics.bhi g (Numerics.bl g c) d = Numerics.blo g (Numerics.br g c) d else Numerics.bhi g (Numerics.bl g c) d = Numerics.bhi g c d ∧ Numerics.blo g (Numerics.br g c) d = Numerics.blo g c d
    --> ⊢ cl g c = cl g (Numerics.bl g c) + cl g (Numerics.br g c)
    have e0 := e 0 (by omega); have e1 := e 1 (by omega); have e2 := e 2 (by omega)
    --> e0 : Numerics.blo g (Numerics.bl g c) 0 = Numerics.blo g c 0 ∧ Numerics.bhi g (Numerics.br g c) 0 = Numerics.bhi g c 0 ∧ if 0 = Numerics.bax g c then Numerics.bhi g (Numerics.bl g c) 0 = Numerics.blo g (Numerics.br g c) 0 else Numerics.bhi g (Numerics.bl g c) 0 = Numerics.bhi g c 0 ∧ Numerics.blo g (Numerics.br g c) 0 = Numerics.blo g c 0
    --> e1 : Numerics.blo g (Numerics.bl g c) 1 = Numerics.blo g c 1 ∧ Numerics.bhi g (Numerics.br g c) 1 = Numerics.bhi g c 1 ∧ if 1 = Numerics.bax g c then Numerics.bhi g (Numerics.bl g c) 1 = Numerics.blo g (Numerics.br g c) 1 else Numerics.bhi g (Numerics.bl g c) 1 = Numerics.bhi g c 1 ∧ Numerics.blo g (Numerics.br g c) 1 = Numerics.blo g c 1
    --> e2 : Numerics.blo g (Numerics.bl g c) 2 = Numerics.blo g c 2 ∧ Numerics.bhi g (Numerics.br g c) 2 = Numerics.bhi g c 2 ∧ if 2 = Numerics.bax g c then Numerics.bhi g (Numerics.bl g c) 2 = Numerics.blo g (Numerics.br g c) 2 else Numerics.bhi g (Numerics.bl g c) 2 = Numerics.bhi g c 2 ∧ Numerics.blo g (Numerics.br g c) 2 = Numerics.blo g c 2
    ext y; generalize (Numerics.bax g) c = k at *
    --> y : Space;  k : ℕ;  x : k < 3;  e : ∀ d < 3, … ∧ … ∧ if d = k then … else …
    --> e0 : … ∧ … ∧ if 0 = k then … else …;  e1 : … ∧ … ∧ if 1 = k then … else …
    --> e2 : … ∧ … ∧ if 2 = k then … else …
    --> ⊢ (cl g c).v y = (cl g (Numerics.bl g c) + cl g (Numerics.br g c)).v y
    interval_cases k <;> simp at e0 e1 e2 <;> simp [cl, v_cell, ind, Numerics.bxl, Numerics.bxh, e0, e1, e2] <;> ring⟩) _ (by omega), r1, r2]
  --> ⊢ ∫ (x : Space), (∑ i ∈ range nb, cl g i - ∑ i ∈ range 0, cl g i).v x * … ≤ …
  simp only [range_zero, sum_empty, sub_zero, v_sum, sum_mul]; rw [integral_finsetSum _ fun _ _ => by fun_prop]
  --> ⊢ ∑ i ∈ range nb, ∫ (a : Space), (cl g i).v a * (((rs g fU nU).v a - Numerics.k1 g) * u a ^ 2 - Numerics.d1 g / 2 * gradSq u a) ≤ …
  refine sum_le_sum fun c hc => ?_
  --> c : ℕ;  hc : c ∈ range nb  ⊢ ∫ (a : Space), (cl g c).v a * … ≤ …
  have hc := mem_range.1 hc
  --> hc : c < nb
  have L := (a_leaf g c hc).2.2.2
  --> L : ∀ d < 3, Numerics.bxl g c d < Numerics.bxh g c d ∧ 2 * Numerics.bW g c / Numerics.d1 g ≤ (π / (Numerics.bxh g c d - Numerics.bxl g c d)) ^ 2
  refine poinc (U := fun x => (rs g fU nU).v x - (Numerics.k1 g)) (fun k => (L k k.2).1) (a_pos g).2.2.2.2.2.2.1 (fun k => (L k k.2).2) (by fun_prop) hu ((Numerics.bU g) c) ((Numerics.bsub g) c) (fun _ _ => rfl) (vol := (Numerics.bvol g) c) rfl (fun i j k x hx => ?_)
    (by simpa only [mem_range] using (a_sub g c hc).1) (a_sub g c hc).2
  --> i j k : ℕ;  x : Space
  --> hx : x ∈ cuboid ![Numerics.bsub g c 0 i, Numerics.bsub g c 1 j, Numerics.bsub g c 2 k] ![Numerics.bsub g c 0 (i + 1), Numerics.bsub g c 1 (j + 1), Numerics.bsub g c 2 (k + 1)]
  --> ⊢ (rs g fU nU).v x - Numerics.k1 g ≤ Numerics.bU g c i j k
  refine sub_le_sub_right (U_le g x (fun A => (Numerics.bd g) c 0 i A + (Numerics.bd g) c 1 j A + (Numerics.bd g) c 2 k A) fun A _ => ?_) _
  --> A : ℕ;  x✝ : A < 5
  --> ⊢ Numerics.bd g c 0 i A + Numerics.bd g c 1 j A + Numerics.bd g c 2 k A ≤ ‖x - RA g A‖ ^ 2
  have d {a b y X : ℝ} (h : y ∈ Set.Ico a b) : max 0 (max (a - X) (X - b)) ^ 2 ≤ (y - X) ^ 2 := sq_le_sq.2 (by obtain ⟨p, q⟩ := h; clear * - p q; /-> a b y X : ℝ;  p : a ≤ y;  q : y < b  ⊢ |max 0 (max (a - X) (X - b))| ≤ |y - X| -/ grind)
  rw [EuclideanSpace.real_norm_sq_eq, Fin.sum_univ_three]; /-> ⊢ … ≤ (x - RA g A).ofLp 0 ^ 2 + (x - RA g A).ofLp 1 ^ 2 + (x - RA g A).ofLp 2 ^ 2 -/ exact add_le_add (add_le_add (d (hx 0)) (d (hx 1))) (d (hx 2))
theorem box_test {u : Space → ℝ} (hu : Test u) : ∫ x, (((rs g fU nU).v x - (Numerics.k1 g)) * u x ^ 2 - (Numerics.d1 g) / 2 * gradSq u x) ≤
    ∑ c ∈ range nb, 2 * (Numerics.bs g) c ^ 2 * (∫ x, (cl g c).v x * u x) ^ 2 + ∑ c ∈ range nb, 2 * (Numerics.bs g) c ^ 2 * (∫ x, (cm g c).v x * u x) ^ 2 := by
  have b := half g (u := fun x => u (rf x)) ⟨hu.1.comp rf.contDiff, hu.2.comp_homeomorph rf.toHomeomorph⟩
  --> b : ∫ (x : Space), (cl g (nbx - 1)).v x * (((rs g fU nU).v x - Numerics.k1 g) * u (rf x) ^ 2 - Numerics.d1 g / 2 * gradSq (fun x => u (rf x)) x) ≤ ∑ c ∈ range nb, 2 * Numerics.bs g c ^ 2 * (∫ (x : Space), (cl g c).v x * u (rf x)) ^ 2
  have m (c) (F : Space → ℝ) : ∫ x, (cm g c).v x * F x = ∫ x, (cl g c).v x * F (rf x) := by rw [← int_rf]; /-> ⊢ ∫ (x : Space), (cm g c).v (rf x) * F (rf x) = ∫ (x : Space), (cl g c).v x * F (rf x) -/ simp only [(mir_cl g c).symm _]
  replace b : ∫ x, (cm g (nbx - 1)).v x * (((rs g fU nU).v x - (Numerics.k1 g)) * u x ^ 2 - (Numerics.d1 g) / 2 * gradSq u x) ≤ ∑ c ∈ range nb, 2 * (Numerics.bs g) c ^ 2 * (∫ x, (cm g c).v x * u x) ^ 2 := by
    simpa only [m, gradSq_rf, rs_rf g (a_radU g)] using b
  refine le_trans ?_ (add_le_add (half g hu) b)
  --> ⊢ … ≤ (∫ (x : Space), (cl g (nbx - 1)).v x * (((rs g fU nU).v x - Numerics.k1 g) * u x ^ 2 - Numerics.d1 g / 2 * gradSq u x)) + ∫ (x : Space), (cm g (nbx - 1)).v x * (((rs g fU nU).v x - Numerics.k1 g) * u x ^ 2 - Numerics.d1 g / 2 * gradSq u x)
  have := (rs g fU nU).rapid; have := (cl g (nbx - 1)).rapid; have := (cm g (nbx - 1)).rapid
  --> this✝¹ : Rapid (rs g fU nU).v;  this✝ : Rapid (cl g (nbx - 1)).v;  this : Rapid (cm g (nbx - 1)).v
  rw [← integral_add (by fun_prop) (by fun_prop)]; refine integral_mono (by fun_prop) (by fun_prop) fun x => ?_
  --> x : Space
  --> ⊢ ((rs g fU nU).v x - Numerics.k1 g) * u x ^ 2 - Numerics.d1 g / 2 * gradSq u x ≤ (cl g (nbx - 1)).v x * (((rs g fU nU).v x - Numerics.k1 g) * u x ^ 2 - Numerics.d1 g / 2 * gradSq u x) + (cm g (nbx - 1)).v x * (((rs g fU nU).v x - Numerics.k1 g) * u x ^ 2 - Numerics.d1 g / 2 * gradSq u x)
  obtain ⟨_, _, _, z, L0, hU, hA⟩ := a_root g
  --> left✝² : 0 < nbx;  left✝¹ : Numerics.b0 g (nbx - 1) = 0;  left✝ : Numerics.b1 g (nbx - 1) = nb
  --> z : Numerics.bxl g (nbx - 1) 2 = 0;  L0 : 0 ≤ Numerics.bL g
  --> hU : ∑ u ∈ range nU, Numerics.fnr g (fU + u + 1) * rexp (-Numerics.sa g (Numerics.fsh g (fU + u + 1)) * Numerics.bL g ^ 2) ≤ Numerics.k1 g
  --> hA : ∀ A < 5, Numerics.XA g A 2 = 0 ∧ ∀ d < 3, Numerics.XA g A d + Numerics.bL g ≤ Numerics.bxh g (nbx - 1) d ∧ (d = 2 ∨ Numerics.bxl g (nbx - 1) d + Numerics.bL g ≤ Numerics.XA g A d)
  generalize nbx - 1 = c at *
  --> c : ℕ;  b : ∫ (x : Space), (cm g c).v x * … ≤ …;  this✝ : Rapid (cl g c).v;  this : Rapid (cm g c).v
  --> left✝¹ : Numerics.b0 g c = 0;  left✝ : Numerics.b1 g c = nb;  z : Numerics.bxl g c 2 = 0
  --> hA : ∀ A < 5, Numerics.XA g A 2 = 0 ∧ ∀ d < 3, Numerics.XA g A d + Numerics.bL g ≤ Numerics.bxh g c d ∧ (d = 2 ∨ Numerics.bxl g c d + Numerics.bL g ≤ Numerics.XA g A d)
  --> ⊢ … ≤ (cl g c).v x * … + (cm g c).v x * …
  have e : (cl g c).v x + (cm g c).v x = ind ((Numerics.bxl g) c 0) ((Numerics.bxh g) c 0) (x 0) * ind ((Numerics.bxl g) c 1) ((Numerics.bxh g) c 1) (x 1) * ind (-(Numerics.bxh g) c 2) ((Numerics.bxh g) c 2) (x 2) := by simp [cl, cm, v_cell, mz, z, ind]; ring
  dsimp only; rw [← add_mul, e]
  --> ⊢ … ≤ ind (Numerics.bxl g c 0) (Numerics.bxh g c 0) (x.ofLp 0) * ind (Numerics.bxl g c 1) (Numerics.bxh g c 1) (x.ofLp 1) * ind (-Numerics.bxh g c 2) (Numerics.bxh g c 2) (x.ofLp 2) * …
  have i1 {a b t} (p : a < t) (q : t < b) : ind a b t = 1 := by clear * - p q; unfold ind stp; /-> ⊢ ((if 0 < t - a then 1 / 2 else if t - a < 0 then -(1 / 2) else 0) - if 0 < t - b then 1 / 2 else if t - b < 0 then -(1 / 2) else 0) = 1 -/ grind
  have i2 (a b t) : |ind a b t| ≤ 1 := by unfold ind stp; split_ifs <;> norm_num
  by_cases h : ((Numerics.bxl g) c 0 < x 0 ∧ x 0 < (Numerics.bxh g) c 0) ∧ ((Numerics.bxl g) c 1 < x 1 ∧ x 1 < (Numerics.bxh g) c 1) ∧ -(Numerics.bxh g) c 2 < x 2 ∧ x 2 < (Numerics.bxh g) c 2
  --> h : (Numerics.bxl g c 0 < x.ofLp 0 ∧ x.ofLp 0 < Numerics.bxh g c 0) ∧ (Numerics.bxl g c 1 < x.ofLp 1 ∧ x.ofLp 1 < Numerics.bxh g c 1) ∧ -Numerics.bxh g c 2 < x.ofLp 2 ∧ x.ofLp 2 < Numerics.bxh g c 2
  · simp [i1 h.1.1 h.1.2, i1 h.2.1.1 h.2.1.2, i1 h.2.2.1 h.2.2.2]
  --> h : ¬((Numerics.bxl g c 0 < x.ofLp 0 ∧ x.ofLp 0 < Numerics.bxh g c 0) ∧ (Numerics.bxl g c 1 < x.ofLp 1 ∧ x.ofLp 1 < Numerics.bxh g c 1) ∧ -Numerics.bxh g c 2 < x.ofLp 2 ∧ x.ofLp 2 < Numerics.bxh g c 2)
  refine le_mul_of_le_one_left ?_ (le_of_abs_le (by rw [abs_mul, abs_mul]; /-> ⊢ |…| * |…| * |…| ≤ 1 -/ exact mul_le_one₀ (mul_le_one₀ (i2 ..) (abs_nonneg _) (i2 ..)) (abs_nonneg _) (i2 ..)))
  --> ⊢ ((rs g fU nU).v x - Numerics.k1 g) * u x ^ 2 - Numerics.d1 g / 2 * gradSq u x ≤ 0
  have U := (U_le g x (fun _ => (Numerics.bL g) ^ 2) fun A a => by
    --> A : ℕ;  a : A < 5  ⊢ Numerics.bL g ^ 2 ≤ ‖x - RA g A‖ ^ 2
    obtain ⟨z, k⟩ := hA A a
    --> z : Numerics.XA g A 2 = 0
    --> k : ∀ d < 3, Numerics.XA g A d + Numerics.bL g ≤ Numerics.bxh g c d ∧ (d = 2 ∨ Numerics.bxl g c d + Numerics.bL g ≤ Numerics.XA g A d)
    have k0 := k 0 (by omega); have k1 := k 1 (by omega); have k2 := k 2 (by omega)
    --> k0 : Numerics.XA g A 0 + Numerics.bL g ≤ Numerics.bxh g c 0 ∧ (0 = 2 ∨ Numerics.bxl g c 0 + Numerics.bL g ≤ Numerics.XA g A 0)
    --> k1 : Numerics.XA g A 1 + Numerics.bL g ≤ Numerics.bxh g c 1 ∧ (1 = 2 ∨ Numerics.bxl g c 1 + Numerics.bL g ≤ Numerics.XA g A 1)
    --> k2 : Numerics.XA g A 2 + Numerics.bL g ≤ Numerics.bxh g c 2 ∧ (2 = 2 ∨ Numerics.bxl g c 2 + Numerics.bL g ≤ Numerics.XA g A 2)
    obtain ⟨d, hd⟩ : ∃ d : Fin 3, (Numerics.bL g) ≤ |(x - RA g A) d| := by simp [Fin.exists_fin_succ, RA]; clear * - k0 k1 k2 h z; /-> ⊢ Numerics.bL g ≤ |x.ofLp 0 - Numerics.XA g A 0| ∨ Numerics.bL g ≤ |x.ofLp 1 - Numerics.XA g A 1| ∨ Numerics.bL g ≤ |x.ofLp 2 - Numerics.XA g A 2| -/ grind
    exact pow_le_pow_left₀ L0 (hd.trans (PiLp.norm_apply_le (x - RA g A) d)) 2).trans hU
  --> U : (rs g fU nU).v x ≤ Numerics.k1 g
  have : 0 ≤ gradSq u x := sum_nonneg fun _ _ => sq_nonneg _
  linarith [mul_nonneg (sub_nonneg.2 U) (sq_nonneg (u x)), mul_nonneg (a_pos g).2.2.2.2.2.2.1.le this]
theorem box_trial {r : Fn} (hr : Trial r.v) : ∫ x, (rs g fU nU).v x * r.v x ^ 2 ≤ (Numerics.k1 g) * ov.f r r + (Numerics.d1 g) * kin r + ∑ p ∈ range 2, ∑ c ∈ range nb, ov.f (cf g (2 * c + p)) r ^ 2 := by
  obtain ⟨F, hF⟩ := hr.exists_approximates
  --> F : ℕ → Space → ℝ;  hF : Approximates F r.v
  have := (rs g fU nU).rapid
  --> this : Rapid (rs g fU nU).v
  have t (f : ℕ → Fn) := tendsto_finsetSum (range nb) fun c _ => ((hF.value.integral_mul (f c).rapid.weight).pow 2).const_mul (2 * (Numerics.bs g) c ^ 2)
  --> t : ∀ (f : ℕ → Fn), Filter.Tendsto (fun b => ∑ c ∈ range nb, 2 * Numerics.bs g c ^ 2 * (∫ (x : Space), (f c).v x * F b x) ^ 2) Filter.atTop (nhds (∑ c ∈ range nb, 2 * Numerics.bs g c ^ 2 * (∫ (x : Space), (f c).v x * r.v x) ^ 2))
  have k := le_of_tendsto_of_tendsto' (((hF.value.sq.integral_mul this.weight).sub (hF.value.sq.integral.const_mul (Numerics.k1 g))).sub (hF.gradSq.integral.const_mul ((Numerics.d1 g) / 2))) ((t (cl g)).add (t (cm g))) fun n => by
    --> n : ℕ
    --> ⊢ ((∫ (x : Space), (rs g fU nU).v x * F n x ^ 2) - Numerics.k1 g * ∫ (x : Space), F n x ^ 2) - Numerics.d1 g / 2 * ∫ (x : Space), gradSq (F n) x ≤ ∑ c ∈ range nb, 2 * Numerics.bs g c ^ 2 * (∫ (x : Space), (cl g c).v x * F n x) ^ 2 + ∑ c ∈ range nb, 2 * Numerics.bs g c ^ 2 * (∫ (x : Space), (cm g c).v x * F n x) ^ 2
    have u := hF.test n
    --> u : Test (F n)
    simpa (disch := fun_prop) only [sub_mul, integral_sub, integral_const_mul] using box_test g u
  --> k : ((∫ (x : Space), (rs g fU nU).v x * r.v x ^ 2) - Numerics.k1 g * ∫ (x : Space), r.v x ^ 2) - Numerics.d1 g / 2 * ∫ (x : Space), gradSq r.v x ≤ ∑ c ∈ range nb, 2 * Numerics.bs g c ^ 2 * (∫ (x : Space), (cl g c).v x * r.v x) ^ 2 + ∑ c ∈ range nb, 2 * Numerics.bs g c ^ 2 * (∫ (x : Space), (cm g c).v x * r.v x) ^ 2
  have e : ∑ p ∈ range 2, ∑ c ∈ range nb, ov.f (cf g (2 * c + p)) r ^ 2 = ∑ c ∈ range nb, 2 * (Numerics.bs g) c ^ 2 * ov.f (cl g c) r ^ 2 + ∑ c ∈ range nb, 2 * (Numerics.bs g) c ^ 2 * ov.f (cm g c) r ^ 2 := by
    rw [sum_comm, ← sum_add_distrib]; refine sum_congr rfl fun c _ => ?_
    --> c : ℕ;  x✝ : c ∈ range nb  ⊢ ∑ x ∈ range 2, ov.f (cf g (2 * c + x)) r ^ 2 = … + …
    simp only [cf]; lin; simp [sum_range_succ, show (2 * c + 1) / 2 = c by omega, pow_add]; /-> ⊢ (Numerics.bs g c * (ov.f (cl g c) r + ov.f (cm g c) r)) ^ 2 + (Numerics.bs g c * (ov.f (cl g c) r + -ov.f (cm g c) r)) ^ 2 = … -/ ring
  rw [e]; simp only [ov, kin, ← sq]; /-> ⊢ … ≤ (Numerics.k1 g * ∫ (x : Space), r.v x ^ 2) + Numerics.d1 g * ((∫ (x : Space), gradSq r.v x) / 2) + (∑ c ∈ range nb, 2 * Numerics.bs g c ^ 2 * (∫ (x : Space), (cl g c).v x * r.v x) ^ 2 + ∑ c ∈ range nb, 2 * Numerics.bs g c ^ 2 * (∫ (x : Space), (cm g c).v x * r.v x) ^ 2) -/ linarith
theorem bG_ok {c} (hc : c < nb) (h) : (KB g 2).f (cl g c) (DX_D g h) = (Numerics.bG g) c h := by
  have p := spos g ((Numerics.DX_s1 g) ((Numerics.DX_hs g) h)) ((Numerics.DX_s2 g) ((Numerics.DX_hs g) h))
  --> p : 0 < Numerics.sa g (Numerics.DX_s1 g (Numerics.DX_hs g h)) + Numerics.sb g (Numerics.DX_s2 g (Numerics.DX_hs g h))
  rw [Numerics.bG, sum_range_succ]; simp only [KB, kerG, BF.add, BF.sum, DX_D, HD, ker_cell_hg p, cl]; congr 1
  · refine sum_congr rfl fun k hk => ?_
    --> k : ℕ;  hk : k ∈ range (Numerics.kn g 2)  ⊢ (long)
    rw [ov_cell_hg (cl_le g hc) (by positivity), ← mul_assoc]; simp only [Numerics.bpf, Numerics.bAd, Numerics.bA, Numerics.bmu, if_neg (mem_range.1 hk).ne]; rfl
  · rw [ov_cell_hg (cl_le g hc) p]; simp only [Numerics.bpf, Numerics.bAd, Numerics.bA, Numerics.bmu, if_true]; rfl
theorem Gct_ok {c f} (hc : c / 2 < nb) (b : f ∈ range m1) : (Numerics.Gct g) c f = (KB g 2).f (cf g c) (tf g f) := by
  unfold Numerics.Gct Numerics.pid; split
  --> h✝ : (Numerics.pb g f + c) % 2 = 0
  --> ⊢ 2 * Numerics.bs g (c / 2) * (Numerics.kap g * ∑ e ∈ range (Numerics.bX_ln g f 0), Numerics.bX_co g f 0 e * Numerics.bG g (c / 2) (Numerics.bX_ix g f 0 e) - 1 / 2 * ∑ d ∈ range 3, ∑ e ∈ range (Numerics.bX_ln g f (d + 1)), Numerics.bX_co g f (d + 1) e * Numerics.bG g (c / 2) (Numerics.bX_ix g f (d + 1) e)) = (KB g 2).f (cf g c) (tf g f)
  · rw [cf_half (par_tf g b) (by omega)]; simp +contextual only [bf, pf, tf, Tf, ← mem_range, r04, r34, bX_ex, b]; lin; /-> ⊢ … = 2 * Numerics.bs g (c / 2) * (Numerics.kap g * ∑ x ∈ range (Numerics.bX_ln g f 0), Numerics.bX_co g f 0 x * (KB g 2).f (cl g (c / 2)) (DX_D g (Numerics.bX_ix g f 0 x)) - 1 / 2 * ∑ x ∈ range 3, ∑ x_1 ∈ range (Numerics.bX_ln g f (x + 1)), Numerics.bX_co g f (x + 1) x_1 * (KB g 2).f (cl g (c / 2)) (DX_D g (Numerics.bX_ix g f (x + 1) x_1))) -/ simp only [bG_ok g hc]
  --> h✝ : ¬(Numerics.pb g f + c) % 2 = 0  ⊢ 0 = (KB g 2).f (cf g c) (tf g f)
  · exact ((inv_KB g 2).zero (par_cf g c) (par_tf g b) (by omega)).symm
theorem Gcc_ok {c d} (hc : c / 2 < nb) (hd : d / 2 < nb) : (Numerics.Gcc g) c d = (KB g 2).f (cf g c) (cf g d) := by
  unfold Numerics.Gcc Numerics.pid; dsimp only; split; swap
  --> h✝ : ¬(c + d) % 2 = 0  ⊢ 0 = (KB g 2).f (cf g c) (cf g d)
  · exact ((inv_KB g 2).zero (par_cf g c) (par_cf g d) (by omega)).symm
  --> h✝ : (c + d) % 2 = 0  ⊢ (long)
  rw [cf_half (par_cf g d) (by omega), cf]; lin
  have m : ∀ k, mz (fun k => (Numerics.bxl g) (d / 2) k) (fun k => (Numerics.bxh g) (d / 2) k) k ≤ mz (fun k => (Numerics.bxh g) (d / 2) k) (fun k => (Numerics.bxl g) (d / 2) k) k := fun k => by
    --> k : Fin 3
    --> ⊢ mz (fun k => Numerics.bxl g (d / 2) ↑k) (fun k => Numerics.bxh g (d / 2) ↑k) k ≤ mz (fun k => Numerics.bxh g (d / 2) ↑k) (fun k => Numerics.bxl g (d / 2) ↑k) k
    have := cl_le g hd k; /-> this : Numerics.bxl g (d / 2) ↑k ≤ Numerics.bxh g (d / 2) ↑k -/ fin_cases k <;> simpa [mz] using this
  have e1 (k) : (ker1 ((Numerics.kl g) 2 k)).f (cl g (c / 2)) (cl g (d / 2)) = (Numerics.bHd g) (c / 2) (d / 2) k 0 0 * (Numerics.bHd g) (c / 2) (d / 2) k 1 1 * (Numerics.bHd g) (c / 2) (d / 2) k 2 2 := by
    rw [cl, cl, ker_cells (cl_le g hc) (cl_le g hd), Fin.prod_univ_three]; rfl
  have e2 : ov.f (cl g (c / 2)) (cl g (d / 2)) = (Numerics.bEd g) (c / 2) (d / 2) 0 0 * (Numerics.bEd g) (c / 2) (d / 2) 1 1 * (Numerics.bEd g) (c / 2) (d / 2) 2 2 := by
    rw [cl, cl, ov_cells (cl_le g hc) (cl_le g hd), Fin.prod_univ_three]; rfl
  have e3 (k) : (ker1 ((Numerics.kl g) 2 k)).f (cl g (c / 2)) (cm g (d / 2)) = (Numerics.bHd g) (c / 2) (d / 2) k 0 0 * (Numerics.bHd g) (c / 2) (d / 2) k 1 1 * (Numerics.bHd g) (c / 2) (d / 2) k 3 2 := by
    rw [cl, cm, ker_cells (cl_le g hc) m, Fin.prod_univ_three]; refine e_mul rfl ?_; simp [mz, Numerics.bHd, Numerics.bH, Numerics.bxl, Numerics.bxh, Numerics.kt]; ring
  have e4 : ov.f (cl g (c / 2)) (cm g (d / 2)) = (Numerics.bEd g) (c / 2) (d / 2) 0 0 * (Numerics.bEd g) (c / 2) (d / 2) 1 1 * (Numerics.bEd g) (c / 2) (d / 2) 3 2 := by
    rw [cl, cm, ov_cells (cl_le g hc) m, Fin.prod_univ_three]; refine e_mul rfl ?_; simp [mz, Numerics.bEd, Numerics.bE, Numerics.bxl, Numerics.bxh]; ring
  simp only [KB, kerG, BF.add, BF.sum, e1, e2, e3, e4]; tens
theorem Gaa_ok {e f} (a : e ∈ range m1) (b : f ∈ range m1) : (Numerics.Gaa g) e f = (KB g 2).f (tf g e) (tf g f) := by
  have k (h) : (KB g 2).f (DX_D g h) (tf g f) = (Numerics.hAt g) h f := by simp +contextual only [bf, pf, tf, Tf, ← mem_range, r04, r34, bX_ex, b]; lin; simp only [XG_R_eq]; /-> ⊢ Numerics.kap g * ∑ x ∈ range (Numerics.bX_ln g f 0), Numerics.bX_co g f 0 x * Numerics.XG_R g h (Numerics.bX_ix g f 0 x) - 1 / 2 * ∑ x ∈ range 3, ∑ x_1 ∈ range (Numerics.bX_ln g f (x + 1)), Numerics.bX_co g f (x + 1) x_1 * Numerics.XG_R g h (Numerics.bX_ix g f (x + 1) x_1) = Numerics.hAt g h f -/ rfl
  unfold Numerics.Gaa; refine msk (inv_KB g 2) (par_tf g a) (par_tf g b) ?_
  --> ⊢ Numerics.kap g * ∑ e_1 ∈ range (Numerics.bX_ln g e 0), Numerics.bX_co g e 0 e_1 * Numerics.hAt g (Numerics.bX_ix g e 0 e_1) f - 1 / 2 * ∑ d ∈ range 3, ∑ e_1 ∈ range (Numerics.bX_ln g e (d + 1)), Numerics.bX_co g e (d + 1) e_1 * Numerics.hAt g (Numerics.bX_ix g e (d + 1) e_1) f = (KB g 2).f (tf g e) (tf g f)
  simp only [← k]; generalize tf g f = X; simp +contextual only [bf, pf, tf, Tf, ← mem_range, r04, r34, bX_ex, a]; lin
theorem box_le {r t} (h : Du (KB g 2) r t) (z : ∀ u ∈ range nu, ov.f (cmb m1 (tf g) ((Numerics.B g) u)) r = 0) : ∑ p ∈ range 2, ∑ c ∈ range nb, ov.f (cf g (2 * c + p)) r ^ 2 ≤ t := by
  have D := h.red (n := nkk) (d := fun k => cmb m1 (tf g) ((Numerics.Da g) k)) (psd_congr (a_Ga2 g) fun i _ j _ => by congr 1; simp +contextual only [Ga2_eq, Ga1_eq, Gaa_ok, cmb]; lin; /-> i : ℕ;  x✝¹ : i < nkk;  j : ℕ;  x✝ : j < nkk  ⊢ ∑ x ∈ range m1, Numerics.Da g i x * ∑ x_1 ∈ range m1, (KB g 2).f (tf g x) (tf g x_1) * Numerics.Da g j x_1 = ∑ x ∈ range m1, Numerics.Da g j x * ∑ x_1 ∈ range m1, Numerics.Da g i x_1 * (KB g 2).f (tf g x_1) (tf g x) -/ tens)
    fun k _ => by rw [funext (Da_eq g k), ← cmb_cmb, cmb]; lin; /-> k : ℕ;  x✝ : k ∈ range nkk  ⊢ ∑ x ∈ range nu, Numerics.Da0 g k x * ov.f (cmb m1 (tf g) (Numerics.B g x)) r = 0 -/ simp +contextual only [z, mul_zero, sum_const_zero]
  --> D : Du ((KB g 2).red nkk fun k => cmb m1 (tf g) (Numerics.Da g k)) r t
  have e : ∀ p ∈ range 2, ∀ q ∈ range 2, ∀ c ∈ range nb, ∀ d ∈ range nb, ((KB g 2).red nkk fun k => cmb m1 (tf g) ((Numerics.Da g) k)).f (cf g (2 * c + p)) (cf g (2 * d + q)) = if p = q then dl c d - (Numerics.Bcc g) (2 * c + p) (2 * d + p) else 0 := fun p hp q hq c hc d hd => by
    --> p : ℕ;  hp : p ∈ range 2;  q : ℕ;  hq : q ∈ range 2;  c : ℕ;  hc : c ∈ range nb;  d : ℕ
    --> hd : d ∈ range nb
    --> ⊢ ((KB g 2).red nkk fun k => cmb m1 (tf g) (Numerics.Da g k)).f (cf g (2 * c + p)) (cf g (2 * d + q)) = if p = q then dl c d - Numerics.Bcc g (2 * c + p) (2 * d + p) else 0
    rw [mem_range] at hp hq hc hd
    --> hp : p < 2;  hq : q < 2;  hc : c < nb;  hd : d < nb
    have a : (2 * c + p) / 2 < nb := by omega
    have b : (2 * d + q) / 2 < nb := by omega
    trans dl (2 * c + p) (2 * d + q) - (Numerics.Bcc g) (2 * c + p) (2 * d + q)
    --> ⊢ … = dl (2 * c + p) (2 * d + q) - Numerics.Bcc g (2 * c + p) (2 * d + q)
    · simp +contextual only [BF.red, Bcc_eq, QC_eq, Gcc_ok g a b, Gct_ok g a, Gct_ok g b, cmb, dl]; lin; tens
    --> ⊢ dl (2 * c + p) (2 * d + q) - Numerics.Bcc g (2 * c + p) (2 * d + q) = …
    · split
      --> h✝ : p = q
      --> ⊢ dl (2 * c + p) (2 * d + q) - Numerics.Bcc g (2 * c + p) (2 * d + q) = dl c d - Numerics.Bcc g (2 * c + p) (2 * d + p)
      · subst q; /-> hq : p < 2;  b : (2 * d + p) / 2 < nb  ⊢ dl (2 * c + p) (2 * d + p) - … = dl c d - Numerics.Bcc g (2 * c + p) (2 * d + p) -/ simp [dl]
      --> h✝ : ¬p = q  ⊢ dl (2 * c + p) (2 * d + q) - Numerics.Bcc g (2 * c + p) (2 * d + q) = 0
      · rw [Bcc_gr g _ _ (by par), dl, if_neg (by omega), sub_self]
  generalize (KB g 2).red nkk _ = X at D e
  --> X : BF Fn;  D : Du X r t
  --> e : ∀ p ∈ range 2, ∀ q ∈ range 2, ∀ c ∈ range nb, ∀ d ∈ range nb, X.f (cf g (2 * c + p)) (cf g (2 * d + q)) = …
  have k (p) (hp : p ∈ range 2) := a_Bcc g p (mem_range.1 hp) fun c => ov.f (cf g (2 * c + p)) r
  --> k : ∀ p ∈ range 2, 0 ≤ ∑ i ∈ range nb, ∑ j ∈ range nb, ov.f (cf g (2 * i + p)) r * (fun i j => if j < i then 2 * Numerics.Bcc g (2 * i + p) (2 * j + p) else if i = j then Numerics.Bcc g (2 * i + p) (2 * j + p) else 0) i j * ov.f (cf g (2 * j + p)) r
  replace k := sum_nonneg fun p hp => (k p hp).trans_eq (low_eq' (A := fun i j => (Numerics.Bcc g) (2 * i + p) (2 * j + p)) (fun c hc d hd => by
    --> p : ℕ;  hp : p ∈ range 2;  c : ℕ;  hc : c ∈ range nb;  d : ℕ;  hd : d ∈ range nb
    --> ⊢ Numerics.Bcc g (2 * c + p) (2 * d + p) = Numerics.Bcc g (2 * d + p) (2 * c + p)
    have a := e p hp p hp c hc d hd; have b := e p hp p hp d hd c hc; rw [X.symm, a, if_pos rfl, if_pos rfl, dl_comm] at b; linarith) _)
  --> k : 0 ≤ ∑ i ∈ range 2, ∑ i_1 ∈ range nb, ∑ j ∈ range nb, ov.f (cf g (2 * i_1 + i)) r * Numerics.Bcc g (2 * i_1 + i) (2 * j + i) * ov.f (cf g (2 * j + i)) r
  have := add_le_add k (D (∑ p ∈ range 2, ∑ c ∈ range nb, ov.f (cf g (2 * c + p)) r • cf g (2 * c + p)))
  --> this : 0 + 2 * ov.f (∑ p ∈ range 2, ∑ c ∈ range nb, ov.f (cf g (2 * c + p)) r • cf g (2 * c + p)) r ≤ ∑ i ∈ range 2, ∑ i_1 ∈ range nb, ∑ j ∈ range nb, ov.f (cf g (2 * i_1 + i)) r * Numerics.Bcc g (2 * i_1 + i) (2 * j + i) * ov.f (cf g (2 * j + i)) r + (t + X.f (∑ p ∈ range 2, ∑ c ∈ range nb, ov.f (cf g (2 * c + p)) r • cf g (2 * c + p)) (∑ p ∈ range 2, ∑ c ∈ range nb, ov.f (cf g (2 * c + p)) r • cf g (2 * c + p)))
  revert this; lin; simp +contextual only [e]; kr; tflat2; kron; clear k; tens
theorem green_ok (k : ℝ) (hk : 0 ≤ k) : 0 < sym ((Numerics.kn g) 2) ((Numerics.kc g) 2) ((Numerics.kl g) 2) ((Numerics.ke g) 2) k ∧ 0 < sym ((Numerics.kn g) 1) ((Numerics.kc g) 1) ((Numerics.kl g) 1) ((Numerics.ke g) 1) k ∧
    1 / sym ((Numerics.kn g) 2) ((Numerics.kc g) 2) ((Numerics.kl g) 2) ((Numerics.ke g) 2) k + 1 / sym ((Numerics.kn g) 1) ((Numerics.kc g) 1) ((Numerics.kl g) 1) ((Numerics.ke g) 1) k ≤ (Numerics.alr g) * k ^ 2 / 2 + ((Numerics.kapt g) - 5 / 100000000 - (Numerics.k1 g)) := by
  obtain ⟨_, _, _, _, _, _, a, b, c, al, _⟩ := a_mesh g
  --> left✝⁵ : Numerics.rmesh g 0 = 0;  left✝⁴ : Numerics.rmesh g Numerics.nr = 0;  left✝³ : 0 < Numerics.nr
  --> left✝² : Numerics.nmesh g 0 = 0;  left✝¹ : Numerics.nmesh g Numerics.nmn = 0
  --> left✝ : 0 < Numerics.nmn;  a : Numerics.gmesh g 0 = 0;  b : Numerics.gmesh g Numerics.gmn = 0
  --> c : 0 < Numerics.gmn;  al : 0 ≤ Numerics.alr g;  right✝ : 0 ≤ Numerics.kap g
  have C : IsClosed (⋃ i ∈ range Numerics.gmn, {k | (Numerics.ga g) i ≤ sym ((Numerics.kn g) 2) ((Numerics.kc g) 2) ((Numerics.kl g) 2) ((Numerics.ke g) 2) k} ∩ ({k | (Numerics.gb g) i ≤ sym ((Numerics.kn g) 1) ((Numerics.kc g) 1) ((Numerics.kl g) 1) ((Numerics.ke g) 1) k} ∩ {k | (Numerics.gmesh g) i ^ 2 ≤ k ^ 2})) :=
    isClosed_biUnion_finset fun i _ => (isClosed_le continuous_const (by unfold sym; fun_prop)).inter ((isClosed_le continuous_const (by unfold sym; fun_prop)).inter (isClosed_le continuous_const (by fun_prop)))
  obtain ⟨i, hi, p, q, r⟩ := Set.mem_iUnion₂.1 (closure_minimal (s := Set.Ioi 0) (fun x hx => by
    --> x : ℝ;  hx : x ∈ Set.Ioi 0
    --> ⊢ x ∈ ⋃ i ∈ range Numerics.gmn, {k | Numerics.ga g i ≤ …} ∩ ({k | Numerics.gb g i ≤ …} ∩ {k | Numerics.gmesh g i ^ 2 ≤ k ^ 2})
    obtain ⟨i, hi, p, q, M⟩ := mesh' a b c hx
    --> i : ℕ;  hi : i < Numerics.gmn;  p : 0 ≤ Numerics.gmesh g i;  q : Numerics.gmesh g i ≤ x
    --> M : ∀ {f : ℝ → ℝ} {P : ℝ → ℝ → ℕ → ℝ}, Minorant 0 6 f P → P (Numerics.gmesh g i) (Numerics.gmesh g (i + 1)) 0 + ∑ k ∈ range 6, min 0 (P (Numerics.gmesh g i) (Numerics.gmesh g (i + 1)) (k + 1)) ≤ f x
    obtain ⟨_, _, u, v, _⟩ := a_green g i hi
    --> left✝¹ : 0 < Numerics.ga g i;  left✝ : 0 < Numerics.gb g i
    --> u : Numerics.ga g i - Numerics.ke g 2 ≤ Numerics.gP g 2 i 0 + ∑ k ∈ range 6, min 0 (Numerics.gP g 2 i (k + 1))
    --> v : Numerics.gb g i - Numerics.ke g 1 ≤ Numerics.gP g 1 i 0 + ∑ k ∈ range 6, min 0 (Numerics.gP g 1 i (k + 1))
    --> right✝ : 1 / Numerics.ga g i + 1 / Numerics.gb g i ≤ Numerics.alr g * Numerics.gmesh g i ^ 2 / 2 + (Numerics.kapt g - 5 / 100000000 - Numerics.k1 g)
    have m (c) := M (Minorant.sum (J := (Numerics.kn g) c) fun j _ => minorant_gaussian ((Numerics.kc g) c j * √(π / (Numerics.kt g) c j) ^ 3) (show 0 ≤ 1 / (4 * (Numerics.kt g) c j) by unfold Numerics.kt; /-> ⊢ 0 ≤ 1 / (4 * rexp (Numerics.kl g c j)) -/ positivity))
    exact Set.mem_iUnion₂.2 ⟨i, mem_range.2 hi, sub_le_iff_le_add.1 (u.trans (m 2)), sub_le_iff_le_add.1 (v.trans (m 1)), pow_le_pow_left₀ p q 2⟩) C (show k ∈ _ by rwa [closure_Ioi]))
  --> i : ℕ;  hi : i ∈ range Numerics.gmn
  --> p : k ∈ {k | Numerics.ga g i ≤ sym (Numerics.kn g 2) (Numerics.kc g 2) (Numerics.kl g 2) (Numerics.ke g 2) k}
  --> q : k ∈ {k | Numerics.gb g i ≤ sym (Numerics.kn g 1) (Numerics.kc g 1) (Numerics.kl g 1) (Numerics.ke g 1) k}
  --> r : k ∈ {k | Numerics.gmesh g i ^ 2 ≤ k ^ 2}
  obtain ⟨u, v, _, _, w⟩ := a_green g i (mem_range.1 hi)
  --> u : 0 < Numerics.ga g i;  v : 0 < Numerics.gb g i
  --> left✝¹ : Numerics.ga g i - Numerics.ke g 2 ≤ Numerics.gP g 2 i 0 + ∑ k ∈ range 6, min 0 (Numerics.gP g 2 i (k + 1))
  --> left✝ : Numerics.gb g i - Numerics.ke g 1 ≤ Numerics.gP g 1 i 0 + ∑ k ∈ range 6, min 0 (Numerics.gP g 1 i (k + 1))
  --> w : 1 / Numerics.ga g i + 1 / Numerics.gb g i ≤ Numerics.alr g * Numerics.gmesh g i ^ 2 / 2 + (Numerics.kapt g - 5 / 100000000 - Numerics.k1 g)
  exact ⟨u.trans_le p, v.trans_le q, by linarith [one_div_le_one_div_of_le u p, one_div_le_one_div_of_le v q, mul_le_mul_of_nonneg_left (show (Numerics.gmesh g) i ^ 2 ≤ k ^ 2 from r) al]⟩
def rv (g A f n : ℕ) (r : ℝ) : ℝ := ∑ j ∈ range n, if (Numerics.sat g) ((Numerics.fsh g) (f + j + 1)) = A then (Numerics.fnr g) (f + j + 1) * exp (-(Numerics.sa g) ((Numerics.fsh g) (f + j + 1)) * r ^ 2) else 0
theorem radial_ok (x : Space) (hx : ∀ A, x ≠ RA g A) (a b : ℝ) : (rs g fG nG).v x * a * a + 2 * (a * (rs g fH nH).v x * b) - (rs g fU nU).v x * b ^ 2 ≤
    ((rs g fC nC).v x - ∑ A ∈ range 5, (Numerics.ZA g) A / ‖x - RA g A‖) * (a + b) ^ 2 + ∑ A ∈ range 5, ((Numerics.hep g) A / 8 * (1 / ‖x - RA g A‖ ^ 2 * a ^ 2) + (Numerics.hde g) A / 8 * (1 / ‖x - RA g A‖ ^ 2 * b ^ 2) + 1 / 100000000 * (a ^ 2 + b ^ 2)) := by
  have e {f n} (R : IsRad g f n) : (rs g f n).v x = ∑ A ∈ range 5, rv g A f n ‖x - RA g A‖ := by
    simp only [rs, v_sum, rv]; rw [sum_comm]; /-> ⊢ ∑ i ∈ range n, (pf g (f + i + 1)).v x = ∑ y ∈ range n, ∑ x_1 ∈ range 5, if Numerics.sat g (Numerics.fsh g (f + y + 1)) = x_1 then Numerics.fnr g (f + y + 1) * rexp (-Numerics.sa g (Numerics.fsh g (f + y + 1)) * ‖x - RA g x_1‖ ^ 2) else 0 -/ exact sum_congr rfl fun j h => by rw [R.v (mem_range.1 h), sum_ite_eq, if_pos (mem_range.2 (R j (mem_range.1 h)).1)]
  rw [e (a_radG g), e (a_radH g), e (a_radU g), e (a_radC g)]; simp only [sum_mul, mul_sum, ← sum_add_distrib, ← sum_sub_distrib]; refine sum_le_sum fun A hA => ?_
  --> A : ℕ;  hA : A ∈ range 5
  --> ⊢ rv g A fG nG ‖x - RA g A‖ * a * a + 2 * (a * rv g A fH nH ‖x - RA g A‖ * b) - rv g A fU nU ‖x - RA g A‖ * b ^ 2 ≤ (rv g A fC nC ‖x - RA g A‖ - Numerics.ZA g A / ‖x - RA g A‖) * (a + b) ^ 2 + …
  have hr : 0 < ‖x - RA g A‖ := norm_pos_iff.2 (sub_ne_zero.2 (hx A))
  generalize ‖x - RA g A‖ = r at hr
  --> r : ℝ;  hr : 0 < r
  --> ⊢ rv g A fG nG r * a * a + 2 * (a * rv g A fH nH r * b) - rv g A fU nU r * b ^ 2 ≤ (rv g A fC nC r - Numerics.ZA g A / r) * (a + b) ^ 2 + (Numerics.hep g A / 8 * (1 / r ^ 2 * a ^ 2) + Numerics.hde g A / 8 * (1 / r ^ 2 * b ^ 2) + 1 / 100000000 * (a ^ 2 + b ^ 2))
  obtain ⟨m0, m1, m2, _⟩ := a_mesh g; obtain ⟨i, hi, _, _, M⟩ := mesh' m0 m1 m2 hr
  --> m0 : Numerics.rmesh g 0 = 0;  m1 : Numerics.rmesh g Numerics.nr = 0;  m2 : 0 < Numerics.nr
  --> right✝ : Numerics.nmesh g 0 = 0 ∧ Numerics.nmesh g Numerics.nmn = 0 ∧ 0 < Numerics.nmn ∧ Numerics.gmesh g 0 = 0 ∧ Numerics.gmesh g Numerics.gmn = 0 ∧ 0 < Numerics.gmn ∧ 0 ≤ Numerics.alr g ∧ 0 ≤ Numerics.kap g
  --> i : ℕ;  hi : i < Numerics.nr;  left✝¹ : 0 ≤ Numerics.rmesh g i;  left✝ : Numerics.rmesh g i ≤ r
  --> M : ∀ {f : ℝ → ℝ} {P : ℝ → ℝ → ℕ → ℝ}, Minorant 0 6 f P → P (Numerics.rmesh g i) (Numerics.rmesh g (i + 1)) 0 + ∑ k ∈ range 6, min 0 (P (Numerics.rmesh g i) (Numerics.rmesh g (i + 1)) (k + 1)) ≤ f r
  obtain ⟨l0, k⟩ := a_radial g A (mem_range.1 hA) i hi; obtain ⟨e0, d0⟩ := a_hardy g A (mem_range.1 hA)
  --> l0 : 0 < Numerics.rlam g A i
  --> k : ∀ s < 2, -(Numerics.rlam g A i / 100000000) ≤ Numerics.rlow g A (Numerics.rlam g A i * Numerics.hep g A / 8) (Numerics.rlam g A i + (-1) ^ s) (-(-1) ^ s) fG nG (-Numerics.rlam g A i) i ∧ -(1 / Numerics.rlam g A i / 100000000) ≤ Numerics.rlow g A (Numerics.hde g A / 8 / Numerics.rlam g A i) (1 / Numerics.rlam g A i + (-1) ^ s) (-(-1) ^ s) fU nU (1 / Numerics.rlam g A i) i
  --> e0 : 0 < Numerics.hep g A;  d0 : 0 < Numerics.hde g A
  have mg (f n w) : Minorant 0 6 (fun r => w * rv g A f n r) ((Numerics.grp g) A f n w) := by
    simp only [rv, mul_sum]; refine Minorant.sum fun j _ => ?_
    --> j : ℕ;  x✝ : j < n
    --> ⊢ Minorant 0 6 (fun r => w * if Numerics.sat g (Numerics.fsh g (f + j + 1)) = A then Numerics.fnr g (f + j + 1) * rexp (-Numerics.sa g (Numerics.fsh g (f + j + 1)) * r ^ 2) else 0) fun r R k => if Numerics.sat g (Numerics.fsh g (f + j + 1)) = A then Numerics.qm_below_gaussian (w * Numerics.fnr g (f + j + 1)) (Numerics.sa g (Numerics.fsh g (f + j + 1))) 6 r R k else 0
    split
    --> h✝ : Numerics.sat g (Numerics.fsh g (f + j + 1)) = A
    --> ⊢ Minorant 0 6 (fun r => w * (Numerics.fnr g (f + j + 1) * …)) fun r R k => …
    · simp only [← mul_assoc]; /-> ⊢ Minorant 0 6 (fun r => w * Numerics.fnr g (f + j + 1) * …) … -/ exact minorant_gaussian _ (exp_pos _).le
    --> h✝ : ¬Numerics.sat g (Numerics.fsh g (f + j + 1)) = A  ⊢ Minorant 0 6 (fun r => w * 0) fun r R k => 0
    · simp [Minorant]
  have L {y a b f n c m} (h : m ≤ (Numerics.rlow g) A y a b f n c i) (p : 0 < y) := h.trans (M ((((minorant_poles y (-a * (Numerics.ZA g) A) (.inl p)).add (mg fC nC a)).add (mg fH nH b)).add (mg f n c)))
  --> L : ∀ {y a b : ℝ} {f n : ℕ} {c m : ℝ}, m ≤ Numerics.rlow g A y a b f n c i → 0 < y → m ≤ y / r ^ 2 + -a * Numerics.ZA g A / r + a * rv g A fC nC r + b * rv g A fH nH r + c * rv g A f n r
  have a1 := L (k 0 (by omega)).1 (by positivity); have a2 := L (k 1 (by omega)).1 (by positivity); have a3 := L (k 0 (by omega)).2 (by positivity); have a4 := L (k 1 (by omega)).2 (by positivity)
  --> a1 : -(Numerics.rlam g A i / 100000000) ≤ Numerics.rlam g A i * Numerics.hep g A / 8 / r ^ 2 + -(Numerics.rlam g A i + (-1) ^ 0) * Numerics.ZA g A / r + (Numerics.rlam g A i + (-1) ^ 0) * rv g A fC nC r + -(-1) ^ 0 * rv g A fH nH r + -Numerics.rlam g A i * rv g A fG nG r
  --> a2 : -(Numerics.rlam g A i / 100000000) ≤ Numerics.rlam g A i * Numerics.hep g A / 8 / r ^ 2 + -(Numerics.rlam g A i + (-1) ^ 1) * Numerics.ZA g A / r + (Numerics.rlam g A i + (-1) ^ 1) * rv g A fC nC r + -(-1) ^ 1 * rv g A fH nH r + -Numerics.rlam g A i * rv g A fG nG r
  --> a3 : -(1 / Numerics.rlam g A i / 100000000) ≤ Numerics.hde g A / 8 / Numerics.rlam g A i / r ^ 2 + -(1 / Numerics.rlam g A i + (-1) ^ 0) * Numerics.ZA g A / r + (1 / Numerics.rlam g A i + (-1) ^ 0) * rv g A fC nC r + -(-1) ^ 0 * rv g A fH nH r + 1 / Numerics.rlam g A i * rv g A fU nU r
  --> a4 : -(1 / Numerics.rlam g A i / 100000000) ≤ Numerics.hde g A / 8 / Numerics.rlam g A i / r ^ 2 + -(1 / Numerics.rlam g A i + (-1) ^ 1) * Numerics.ZA g A / r + (1 / Numerics.rlam g A i + (-1) ^ 1) * rv g A fC nC r + -(-1) ^ 1 * rv g A fH nH r + 1 / Numerics.rlam g A i * rv g A fU nU r
  generalize (Numerics.rlam g) A i = l at *
  --> l : ℝ;  l0 : 0 < l
  --> k : ∀ s < 2, -(l / 100000000) ≤ Numerics.rlow g A (l * Numerics.hep g A / 8) (l + (-1) ^ s) (-(-1) ^ s) fG nG (-l) i ∧ -(1 / l / 100000000) ≤ Numerics.rlow g A (Numerics.hde g A / 8 / l) (1 / l + (-1) ^ s) (-(-1) ^ s) fU nU (1 / l) i
  --> a1 : -(l / 100000000) ≤ l * Numerics.hep g A / 8 / r ^ 2 + -(l + (-1) ^ 0) * Numerics.ZA g A / r + (l + (-1) ^ 0) * rv g A fC nC r + -(-1) ^ 0 * rv g A fH nH r + -l * rv g A fG nG r
  --> a2 : -(l / 100000000) ≤ l * Numerics.hep g A / 8 / r ^ 2 + -(l + (-1) ^ 1) * Numerics.ZA g A / r + (l + (-1) ^ 1) * rv g A fC nC r + -(-1) ^ 1 * rv g A fH nH r + -l * rv g A fG nG r
  --> a3 : -(1 / l / 100000000) ≤ Numerics.hde g A / 8 / l / r ^ 2 + -(1 / l + (-1) ^ 0) * Numerics.ZA g A / r + (1 / l + (-1) ^ 0) * rv g A fC nC r + -(-1) ^ 0 * rv g A fH nH r + 1 / l * rv g A fU nU r
  --> a4 : -(1 / l / 100000000) ≤ Numerics.hde g A / 8 / l / r ^ 2 + -(1 / l + (-1) ^ 1) * Numerics.ZA g A / r + (1 / l + (-1) ^ 1) * rv g A fC nC r + -(-1) ^ 1 * rv g A fH nH r + 1 / l * rv g A fU nU r
  have Q {D R e : ℝ} (p : |e| ≤ l * D) (q : |e| ≤ R / l) : 0 ≤ D * a ^ 2 + 2 * e * a * b + R * b ^ 2 := by
    rw [le_div_iff₀ l0] at q; refine nonneg_of_mul_nonneg_right ?_ l0
    --> q : |e| * l ≤ R  ⊢ 0 ≤ l * (D * a ^ 2 + 2 * e * a * b + R * b ^ 2)
    have p := mul_le_mul_of_nonneg_right p (sq_nonneg a); have q := mul_le_mul_of_nonneg_right q (mul_nonneg l0.le (sq_nonneg b))
    --> p : |e| * a ^ 2 ≤ l * D * a ^ 2;  q : |e| * l * (l * b ^ 2) ≤ R * (l * b ^ 2)
    linarith only [p, q, mul_nonneg (sub_nonneg.2 (le_abs_self e)) (sq_nonneg (a - l * b)), mul_nonneg (sub_nonneg.2 (neg_abs_le e)) (sq_nonneg (a + l * b))]
  have := @Q (rv g A fC nC r - (Numerics.ZA g) A / r - rv g A fG nG r + (Numerics.hep g) A / 8 / r ^ 2 + 1 / 100000000) (rv g A fC nC r - (Numerics.ZA g) A / r + rv g A fU nU r + (Numerics.hde g) A / 8 / r ^ 2 + 1 / 100000000) (rv g A fC nC r - (Numerics.ZA g) A / r - rv g A fH nH r)
    (abs_le.2 ⟨by linear_combination a1, by linear_combination a2⟩) (abs_le.2 ⟨by linear_combination a3, by linear_combination a4⟩)
  --> this : 0 ≤ (rv g A fC nC r - Numerics.ZA g A / r - rv g A fG nG r + Numerics.hep g A / 8 / r ^ 2 + 1 / 100000000) * a ^ 2 + 2 * (rv g A fC nC r - Numerics.ZA g A / r - rv g A fH nH r) * a * b + (rv g A fC nC r - Numerics.ZA g A / r + rv g A fU nU r + Numerics.hde g A / 8 / r ^ 2 + 1 / 100000000) * b ^ 2
  linear_combination this
def gsu (g c : ℕ) (r : ℝ) : ℝ := ∑ k ∈ range ((Numerics.kn g) c), (Numerics.kc g) c k * exp (-exp ((Numerics.kl g) c k) * r ^ 2)
def gsN (g : ℕ) (r : ℝ) : ℝ := ∑ k ∈ range ((Numerics.kn g) 3), (Numerics.kc g) 3 k * exp (-|(Numerics.kl g) 3 k| * r ^ 2)
theorem nu_ok {r : ℝ} (hr : 0 < r) : 0 < gsN g r ∧ 1 / gsN g r ≤ 1 / r - gsu g 4 r + (Numerics.d0 g) := by
  obtain ⟨_, _, _, m0, m1, m2, _⟩ := a_mesh g; obtain ⟨i, hi, _, _, M⟩ := mesh' m0 m1 m2 hr
  --> left✝⁴ : Numerics.rmesh g 0 = 0;  left✝³ : Numerics.rmesh g Numerics.nr = 0;  left✝² : 0 < Numerics.nr
  --> m0 : Numerics.nmesh g 0 = 0;  m1 : Numerics.nmesh g Numerics.nmn = 0;  m2 : 0 < Numerics.nmn
  --> right✝ : Numerics.gmesh g 0 = 0 ∧ Numerics.gmesh g Numerics.gmn = 0 ∧ 0 < Numerics.gmn ∧ 0 ≤ Numerics.alr g ∧ 0 ≤ Numerics.kap g
  --> i : ℕ;  hi : i < Numerics.nmn;  left✝¹ : 0 ≤ Numerics.nmesh g i;  left✝ : Numerics.nmesh g i ≤ r
  --> M : ∀ {f : ℝ → ℝ} {P : ℝ → ℝ → ℕ → ℝ}, Minorant 0 6 f P → P (Numerics.nmesh g i) (Numerics.nmesh g (i + 1)) 0 + ∑ k ∈ range 6, min 0 (P (Numerics.nmesh g i) (Numerics.nmesh g (i + 1)) (k + 1)) ≤ f r
  have mg (c w) : Minorant 0 6 (fun r => w * gsu g c r) ((Numerics.kP g) c w) := by
    simp only [gsu, mul_sum, ← mul_assoc]; /-> ⊢ Minorant 0 6 (fun r => ∑ x ∈ range (Numerics.kn g c), w * Numerics.kc g c x * rexp (-rexp (Numerics.kl g c x) * r ^ 2)) (Numerics.kP g c w) -/ exact Minorant.sum fun j _ => minorant_gaussian _ (exp_pos _).le
  have mN (w) : Minorant 0 6 (fun r => w * gsN g r) ((Numerics.kN g) w) := by
    simp only [gsN, mul_sum, ← mul_assoc]; refine Minorant.sum fun j _ => ?_
    --> j : ℕ;  x✝ : j < Numerics.kn g 3
    --> ⊢ Minorant 0 6 (fun r => w * Numerics.kc g 3 j * rexp (-|Numerics.kl g 3 j| * r ^ 2)) fun r R k => if Numerics.ktN g j = 0 then if k = 0 then w * Numerics.kc g 3 j else 0 else Numerics.qm_below_gaussian (w * Numerics.kc g 3 j) (Numerics.ktN g j) 6 r R k
    split
    --> h✝ : Numerics.ktN g j = 0  ⊢ Minorant 0 6 … fun r R k => …
    · next h => rw [Numerics.ktN] at h; /-> h : |Numerics.kl g 3 j| = 0 -/ simp [Minorant, h, sum_range_succ']
    --> h✝ : ¬Numerics.ktN g j = 0  ⊢ Minorant 0 6 … fun r R k => …
    · exact minorant_gaussian _ (abs_nonneg _)
  obtain ⟨p, a, b, c⟩ := a_nu g i hi
  --> p : 0 < Numerics.nlo g i
  --> a : Numerics.nlo g i ≤ Numerics.kN g 1 (Numerics.nmesh g i) (Numerics.nmesh g (i + 1)) 0 + ∑ k ∈ range 6, min 0 (Numerics.kN g 1 (Numerics.nmesh g i) (Numerics.nmesh g (i + 1)) (k + 1))
  --> b : -Numerics.nhi g i ≤ Numerics.kN g (-1) (Numerics.nmesh g i) (Numerics.nmesh g (i + 1)) 0 + ∑ k ∈ range 6, min 0 (Numerics.kN g (-1) (Numerics.nmesh g i) (Numerics.nmesh g (i + 1)) (k + 1))
  replace a := a.trans (M (mN 1)); replace b := b.trans (M (mN (-1)))
  --> a : Numerics.nlo g i ≤ 1 * gsN g r;  b : -Numerics.nhi g i ≤ -1 * gsN g r
  replace c := c.trans (M (((minorant_poles 0 1 (by simp)).add (mg 4 (-1))).add (mN (1 / ((Numerics.nlo g) i * (Numerics.nhi g) i)))))
  --> c : (Numerics.nlo g i + Numerics.nhi g i) / (Numerics.nlo g i * Numerics.nhi g i) - Numerics.d0 g ≤ 0 / r ^ 2 + 1 / r + -1 * gsu g 4 r + 1 / (Numerics.nlo g i * Numerics.nhi g i) * gsN g r
  generalize (Numerics.nlo g) i = l at *; generalize (Numerics.nhi g) i = h at *; generalize gsN g r = n at *
  --> l : ℝ;  p : 0 < l;  h n : ℝ;  a : l ≤ 1 * n;  b : -h ≤ -1 * n
  --> c : (l + h) / (l * h) - Numerics.d0 g ≤ 0 / r ^ 2 + 1 / r + -1 * gsu g 4 r + 1 / (l * h) * n
  --> ⊢ 0 < n ∧ 1 / n ≤ 1 / r - gsu g 4 r + Numerics.d0 g
  have n0 : 0 < n := by linarith
  have h0 : 0 < h := by linarith
  have : 1 / n + 1 / (l * h) * n ≤ (l + h) / (l * h) := by field_simp; /-> ⊢ l * h + n ^ 2 ≤ n * (l + h) -/ nlinarith [mul_nonneg (sub_nonneg.2 a) (sub_nonneg.2 b)]
  exact ⟨n0, by linear_combination c + this⟩
end TN
end
end

-- Module GenT
section
set_option maxHeartbeats 250000
noncomputable section
namespace TN
open Finset QM Real
variable (g : ℕ) [k0 : OkLow g]
theorem SxZ_eq (z x : ℕ) : (Numerics.SxZ g) z x = (∑ a ∈ Finset.range Numerics.m0, ((Numerics.SZ g z a) * (Numerics.Cx g x a))) := by
  unfold Numerics.SxZ; /-> ⊢ (have par0 := Numerics.pz g z % 2; if (Numerics.pm g x + Numerics.pz g z) % 2 = 0 then ∑ a ∈ range (Numerics.c_m0 g par0), Numerics.SZ g z (Numerics.l_m0 g par0 a) * Numerics.Cx g x (Numerics.l_m0 g par0 a) else 0) = … -/ exact e_top (Gr.sum Numerics.m0 fun a => (Gr.cast (Gr.mul (SZ_gr g z a) (Cx_gr g x a)) (by par) : Gr (Numerics.pm g x + Numerics.pz g z) _)) (e_lst (lst_m0 g) (Numerics.pz g z) (fun a => Gr.cast (Gr.mr (SZ_gr g z a) (Numerics.Cx g x a)) (by par)) fun a => (Eq.refl ((Numerics.SZ g z a) * (Numerics.Cx g x a))))
theorem SxZ_gr (z x : ℕ) : Gr (Numerics.pm g x + Numerics.pz g z) ((Numerics.SxZ g) z x) := fun h_ => by unfold Numerics.SxZ; /-> ⊢ (have par0 := Numerics.pz g z % 2; if (Numerics.pm g x + Numerics.pz g z) % 2 = 0 then ∑ a ∈ range (Numerics.c_m0 g par0), Numerics.SZ g z (Numerics.l_m0 g par0 a) * Numerics.Cx g x (Numerics.l_m0 g par0 a) else 0) = 0 -/ exact if_neg h_
theorem Sx_eq (x y : ℕ) : (Numerics.Sx g) x y = (∑ a ∈ Finset.range Numerics.m0, ((Numerics.Cx g x a) * (Numerics.SxZ g a y))) := by
  unfold Numerics.Sx; /-> ⊢ (have par0 := Numerics.pm g x % 2; if (Numerics.pm g x + Numerics.pm g y) % 2 = 0 then ∑ a ∈ range (Numerics.c_m0 g par0), Numerics.Cx g x (Numerics.l_m0 g par0 a) * Numerics.SxZ g (Numerics.l_m0 g par0 a) y else 0) = … -/ exact e_top (Gr.sum Numerics.m0 fun a => (Gr.cast (Gr.mul (Cx_gr g x a) (SxZ_gr g a y)) (by par) : Gr (Numerics.pm g x + Numerics.pm g y) _)) (e_lst (lst_m0 g) (Numerics.pm g x) (fun a => Gr.cast (Gr.mr (Cx_gr g x a) (Numerics.SxZ g a y)) (by par)) fun a => (Eq.refl ((Numerics.Cx g x a) * (Numerics.SxZ g a y))))
theorem Sx_gr (x y : ℕ) : Gr (Numerics.pm g x + Numerics.pm g y) ((Numerics.Sx g) x y) := fun h_ => by unfold Numerics.Sx; /-> ⊢ (have par0 := Numerics.pm g x % 2; if (Numerics.pm g x + Numerics.pm g y) % 2 = 0 then ∑ a ∈ range (Numerics.c_m0 g par0), Numerics.Cx g x (Numerics.l_m0 g par0 a) * Numerics.SxZ g (Numerics.l_m0 g par0 a) y else 0) = 0 -/ exact if_neg h_
theorem O_eq (z u : ℕ) : (Numerics.O g) z u = (∑ e ∈ Finset.range Numerics.m1, ((Numerics.SZb g z e) * (Numerics.B g u e))) := by
  unfold Numerics.O; /-> ⊢ (have par0 := Numerics.pz g z % 2; if (Numerics.pm g u + Numerics.pz g z) % 2 = 0 then ∑ e ∈ range (Numerics.c_m1 g par0), Numerics.SZb g z (Numerics.l_m1 g par0 e) * Numerics.B g u (Numerics.l_m1 g par0 e) else 0) = … -/ exact e_top (Gr.sum Numerics.m1 fun e => (Gr.cast (Gr.mul (SZb_gr g z e) (B_gr g u e)) (by par) : Gr (Numerics.pm g u + Numerics.pz g z) _)) (e_lst (lst_m1 g) (Numerics.pz g z) (fun e => Gr.cast (Gr.mr (SZb_gr g z e) (Numerics.B g u e)) (by par)) fun e => (Eq.refl ((Numerics.SZb g z e) * (Numerics.B g u e))))
theorem O_gr (z u : ℕ) : Gr (Numerics.pm g u + Numerics.pz g z) ((Numerics.O g) z u) := fun h_ => by unfold Numerics.O; /-> ⊢ (have par0 := Numerics.pz g z % 2; if (Numerics.pm g u + Numerics.pz g z) % 2 = 0 then ∑ e ∈ range (Numerics.c_m1 g par0), Numerics.SZb g z (Numerics.l_m1 g par0 e) * Numerics.B g u (Numerics.l_m1 g par0 e) else 0) = 0 -/ exact if_neg h_
theorem Ph_eq (x u : ℕ) : (Numerics.Ph g) x u = (∑ a ∈ Finset.range Numerics.m0, ((Numerics.Cx g x a) * (Numerics.O g a u))) := by
  unfold Numerics.Ph; /-> ⊢ (have par0 := Numerics.pm g x % 2; if (Numerics.pm g u + Numerics.pm g x) % 2 = 0 then ∑ a ∈ range (Numerics.c_m0 g par0), Numerics.Cx g x (Numerics.l_m0 g par0 a) * Numerics.O g (Numerics.l_m0 g par0 a) u else 0) = … -/ exact e_top (Gr.sum Numerics.m0 fun a => (Gr.cast (Gr.mul (Cx_gr g x a) (O_gr g a u)) (by par) : Gr (Numerics.pm g u + Numerics.pm g x) _)) (e_lst (lst_m0 g) (Numerics.pm g x) (fun a => Gr.cast (Gr.mr (Cx_gr g x a) (Numerics.O g a u)) (by par)) fun a => (Eq.refl ((Numerics.Cx g x a) * (Numerics.O g a u))))
theorem Ph_gr (x u : ℕ) : Gr (Numerics.pm g u + Numerics.pm g x) ((Numerics.Ph g) x u) := fun h_ => by unfold Numerics.Ph; /-> ⊢ (have par0 := Numerics.pm g x % 2; if (Numerics.pm g u + Numerics.pm g x) % 2 = 0 then ∑ a ∈ range (Numerics.c_m0 g par0), Numerics.Cx g x (Numerics.l_m0 g par0 a) * Numerics.O g (Numerics.l_m0 g par0 a) u else 0) = 0 -/ exact if_neg h_
theorem Pi_eq (z p : ℕ) : (Numerics.Pi g) z p = (∑ u ∈ Finset.range Numerics.nu, ((Numerics.O g z u) * (Numerics.Pm g p u))) := by
  unfold Numerics.Pi; /-> ⊢ (have par0 := Numerics.pz g z % 2; if (Numerics.pm g p + Numerics.pz g z) % 2 = 0 then ∑ u ∈ range (Numerics.c_nu g par0), Numerics.O g z (Numerics.l_nu g par0 u) * Numerics.Pm g p (Numerics.l_nu g par0 u) else 0) = … -/ exact e_top (Gr.sum Numerics.nu fun u => (Gr.cast (Gr.mul (O_gr g z u) (Pm_gr g p u)) (by par) : Gr (Numerics.pm g p + Numerics.pz g z) _)) (e_lst (lst_nu g) (Numerics.pz g z) (fun u => Gr.cast (Gr.mr (O_gr g z u) (Numerics.Pm g p u)) (by par)) fun u => (Eq.refl ((Numerics.O g z u) * (Numerics.Pm g p u))))
theorem Pi_gr (z p : ℕ) : Gr (Numerics.pm g p + Numerics.pz g z) ((Numerics.Pi g) z p) := fun h_ => by unfold Numerics.Pi; /-> ⊢ (have par0 := Numerics.pz g z % 2; if (Numerics.pm g p + Numerics.pz g z) % 2 = 0 then ∑ u ∈ range (Numerics.c_nu g par0), Numerics.O g z (Numerics.l_nu g par0 u) * Numerics.Pm g p (Numerics.l_nu g par0 u) else 0) = 0 -/ exact if_neg h_
theorem Jz_eq (z u : ℕ) : (Numerics.Jz g) z u = ((Numerics.O g z u) - (∑ p ∈ Finset.range Numerics.na, ((Numerics.Pi g z p) * (Numerics.Ph g p u)))) := by
  unfold Numerics.Jz; /-> ⊢ (have par0 := Numerics.pz g z % 2; if (Numerics.pm g u + Numerics.pz g z) % 2 = 0 then Numerics.O g z u - ∑ p ∈ range (Numerics.c_na g par0), Numerics.Pi g z (Numerics.l_na g par0 p) * Numerics.Ph g (Numerics.l_na g par0 p) u else 0) = … -/ exact e_top (Gr.sub (Gr.cast (O_gr g z u) (by par) : Gr (Numerics.pm g u + Numerics.pz g z) _) (Gr.sum Numerics.na fun p => (Gr.cast (Gr.mul (Pi_gr g z p) (Ph_gr g p u)) (by par) : Gr (Numerics.pm g u + Numerics.pz g z) _))) (e_sub (Eq.refl (Numerics.O g z u)) (e_lst (lst_na g) (Numerics.pz g z) (fun p => Gr.cast (Gr.mr (Pi_gr g z p) (Numerics.Ph g p u)) (by par)) fun p => (Eq.refl ((Numerics.Pi g z p) * (Numerics.Ph g p u)))))
theorem Jz_gr (z u : ℕ) : Gr (Numerics.pm g u + Numerics.pz g z) ((Numerics.Jz g) z u) := fun h_ => by unfold Numerics.Jz; /-> ⊢ (have par0 := Numerics.pz g z % 2; if (Numerics.pm g u + Numerics.pz g z) % 2 = 0 then Numerics.O g z u - ∑ p ∈ range (Numerics.c_na g par0), Numerics.Pi g z (Numerics.l_na g par0 p) * Numerics.Ph g (Numerics.l_na g par0 p) u else 0) = 0 -/ exact if_neg h_
theorem Jw_eq (z u : ℕ) : (Numerics.Jw g) z u = ((Numerics.Jz g z u) * (Numerics.wq g u)) := by
  unfold Numerics.Jw; /-> ⊢ (if (Numerics.pm g u + Numerics.pz g z) % 2 = 0 then Numerics.Jz g z u * Numerics.wq g u else 0) = Numerics.Jz g z u * Numerics.wq g u -/ exact e_top (Gr.cast (Gr.mul (Jz_gr g z u) (Gr.zero (Numerics.wq g u))) (by par) : Gr (Numerics.pm g u + Numerics.pz g z) _) (Eq.refl ((Numerics.Jz g z u) * (Numerics.wq g u)))
theorem Jw_gr (z u : ℕ) : Gr (Numerics.pm g u + Numerics.pz g z) ((Numerics.Jw g) z u) := fun h_ => by unfold Numerics.Jw; /-> ⊢ (if (Numerics.pm g u + Numerics.pz g z) % 2 = 0 then Numerics.Jz g z u * Numerics.wq g u else 0) = 0 -/ exact if_neg h_
theorem Dd_eq (u e : ℕ) : (Numerics.Dd g) u e = (∑ v ∈ Finset.range Numerics.nu, ((Numerics.Cd g u v) * (Numerics.B g v e))) := by
  unfold Numerics.Dd; /-> ⊢ (have par0 := Numerics.pm g u % 2; if (Numerics.pb g e + Numerics.pm g u) % 2 = 0 then ∑ v ∈ range (Numerics.c_nu g par0), Numerics.Cd g u (Numerics.l_nu g par0 v) * Numerics.B g (Numerics.l_nu g par0 v) e else 0) = … -/ exact e_top (Gr.sum Numerics.nu fun v => (Gr.cast (Gr.mul (Cd_gr g u v) (B_gr g v e)) (by par) : Gr (Numerics.pb g e + Numerics.pm g u) _)) (e_lst (lst_nu g) (Numerics.pm g u) (fun v => Gr.cast (Gr.mr (Cd_gr g u v) (Numerics.B g v e)) (by par)) fun v => (Eq.refl ((Numerics.Cd g u v) * (Numerics.B g v e))))
theorem Dd_gr (u e : ℕ) : Gr (Numerics.pb g e + Numerics.pm g u) ((Numerics.Dd g) u e) := fun h_ => by unfold Numerics.Dd; /-> ⊢ (have par0 := Numerics.pm g u % 2; if (Numerics.pb g e + Numerics.pm g u) % 2 = 0 then ∑ v ∈ range (Numerics.c_nu g par0), Numerics.Cd g u (Numerics.l_nu g par0 v) * Numerics.B g (Numerics.l_nu g par0 v) e else 0) = 0 -/ exact if_neg h_
theorem Gtd_eq (e u : ℕ) : (Numerics.Gtd g) e u = (∑ f ∈ Finset.range Numerics.m1, ((Numerics.Gtt g e f) * (Numerics.Dd g u f))) := by
  unfold Numerics.Gtd; /-> ⊢ (have par0 := Numerics.pb g e % 2; if (Numerics.pb g e + Numerics.pm g u) % 2 = 0 then ∑ f ∈ range (Numerics.c_m1 g par0), Numerics.Gtt g e (Numerics.l_m1 g par0 f) * Numerics.Dd g u (Numerics.l_m1 g par0 f) else 0) = … -/ exact e_top (Gr.sum Numerics.m1 fun f => (Gr.cast (Gr.mul (Gtt_gr g e f) (Dd_gr g u f)) (by par) : Gr (Numerics.pb g e + Numerics.pm g u) _)) (e_lst (lst_m1 g) (Numerics.pb g e) (fun f => Gr.cast (Gr.mr (Gtt_gr g e f) (Numerics.Dd g u f)) (by par)) fun f => (Eq.refl ((Numerics.Gtt g e f) * (Numerics.Dd g u f))))
theorem Gtd_gr (e u : ℕ) : Gr (Numerics.pb g e + Numerics.pm g u) ((Numerics.Gtd g) e u) := fun h_ => by unfold Numerics.Gtd; /-> ⊢ (have par0 := Numerics.pb g e % 2; if (Numerics.pb g e + Numerics.pm g u) % 2 = 0 then ∑ f ∈ range (Numerics.c_m1 g par0), Numerics.Gtt g e (Numerics.l_m1 g par0 f) * Numerics.Dd g u (Numerics.l_m1 g par0 f) else 0) = 0 -/ exact if_neg h_
theorem Gdd_eq (u v : ℕ) : (Numerics.Gdd g) u v = (∑ e ∈ Finset.range Numerics.m1, ((Numerics.Dd g u e) * (Numerics.Gtd g e v))) := by
  unfold Numerics.Gdd; /-> ⊢ (have par0 := Numerics.pm g u % 2; if (Numerics.pm g u + Numerics.pm g v) % 2 = 0 then ∑ e ∈ range (Numerics.c_m1 g par0), Numerics.Dd g u (Numerics.l_m1 g par0 e) * Numerics.Gtd g (Numerics.l_m1 g par0 e) v else 0) = … -/ exact e_top (Gr.sum Numerics.m1 fun e => (Gr.cast (Gr.mul (Dd_gr g u e) (Gtd_gr g e v)) (by par) : Gr (Numerics.pm g u + Numerics.pm g v) _)) (e_lst (lst_m1 g) (Numerics.pm g u) (fun e => Gr.cast (Gr.mr (Dd_gr g u e) (Numerics.Gtd g e v)) (by par)) fun e => (Eq.refl ((Numerics.Dd g u e) * (Numerics.Gtd g e v))))
theorem Gdd_gr (u v : ℕ) : Gr (Numerics.pm g u + Numerics.pm g v) ((Numerics.Gdd g) u v) := fun h_ => by unfold Numerics.Gdd; /-> ⊢ (have par0 := Numerics.pm g u % 2; if (Numerics.pm g u + Numerics.pm g v) % 2 = 0 then ∑ e ∈ range (Numerics.c_m1 g par0), Numerics.Dd g u (Numerics.l_m1 g par0 e) * Numerics.Gtd g (Numerics.l_m1 g par0 e) v else 0) = 0 -/ exact if_neg h_
theorem QZ_eq (z u : ℕ) : (Numerics.QZ g) z u = (∑ e ∈ Finset.range Numerics.m1, ((Numerics.GZt g z e) * (Numerics.Dd g u e))) := by
  unfold Numerics.QZ; /-> ⊢ (have par0 := Numerics.pz g z % 2; if (Numerics.pm g u + Numerics.pz g z) % 2 = 0 then ∑ e ∈ range (Numerics.c_m1 g par0), Numerics.GZt g z (Numerics.l_m1 g par0 e) * Numerics.Dd g u (Numerics.l_m1 g par0 e) else 0) = … -/ exact e_top (Gr.sum Numerics.m1 fun e => (Gr.cast (Gr.mul (GZt_gr g z e) (Dd_gr g u e)) (by par) : Gr (Numerics.pm g u + Numerics.pz g z) _)) (e_lst (lst_m1 g) (Numerics.pz g z) (fun e => Gr.cast (Gr.mr (GZt_gr g z e) (Numerics.Dd g u e)) (by par)) fun e => (Eq.refl ((Numerics.GZt g z e) * (Numerics.Dd g u e))))
theorem QZ_gr (z u : ℕ) : Gr (Numerics.pm g u + Numerics.pz g z) ((Numerics.QZ g) z u) := fun h_ => by unfold Numerics.QZ; /-> ⊢ (have par0 := Numerics.pz g z % 2; if (Numerics.pm g u + Numerics.pz g z) % 2 = 0 then ∑ e ∈ range (Numerics.c_m1 g par0), Numerics.GZt g z (Numerics.l_m1 g par0 e) * Numerics.Dd g u (Numerics.l_m1 g par0 e) else 0) = 0 -/ exact if_neg h_
theorem QQ_f_eq (z w : ℕ) : (Numerics.QQ_f g) z w = (∑ u ∈ Finset.range Numerics.nu, ((Numerics.QZ g z u) * (Numerics.QZ g w u))) := by
  unfold Numerics.QQ_f; /-> ⊢ (have par0 := Numerics.pz g z % 2; if (Numerics.pz g w + Numerics.pz g z) % 2 = 0 then ∑ u ∈ range (Numerics.c_nu g par0), Numerics.QZ g z (Numerics.l_nu g par0 u) * Numerics.QZ g w (Numerics.l_nu g par0 u) else 0) = … -/ exact e_top (Gr.sum Numerics.nu fun u => (Gr.cast (Gr.mul (QZ_gr g z u) (QZ_gr g w u)) (by par) : Gr (Numerics.pz g w + Numerics.pz g z) _)) (e_lst (lst_nu g) (Numerics.pz g z) (fun u => Gr.cast (Gr.mr (QZ_gr g z u) (Numerics.QZ g w u)) (by par)) fun u => (Eq.refl ((Numerics.QZ g z u) * (Numerics.QZ g w u))))
theorem QQ_eq (z w : ℕ) : (Numerics.QQ g) z w = (∑ u ∈ Finset.range Numerics.nu, ((Numerics.QZ g z u) * (Numerics.QZ g w u))) := by
  unfold Numerics.QQ Numerics.QQ_t
  --> ⊢ (if w ≤ z then if w ≤ z then Numerics.QQ_f g z w else 0 else if z ≤ w then Numerics.QQ_f g w z else 0) = …
  split_ifs
  --> h✝ : w ≤ z  ⊢ Numerics.QQ_f g z w = ∑ u ∈ range Numerics.nu, Numerics.QZ g z u * Numerics.QZ g w u
  · exact QQ_f_eq ..
  --> h✝¹ : ¬w ≤ z;  h✝ : z ≤ w
  --> ⊢ Numerics.QQ_f g w z = ∑ u ∈ range Numerics.nu, Numerics.QZ g z u * Numerics.QZ g w u
  · rw [QQ_f_eq]; /-> ⊢ ∑ u ∈ range Numerics.nu, Numerics.QZ g w u * Numerics.QZ g z u = … -/ tensor [cT_sy g]
  --> h✝¹ : ¬w ≤ z;  h✝ : ¬z ≤ w  ⊢ 0 = ∑ u ∈ range Numerics.nu, Numerics.QZ g z u * Numerics.QZ g w u
  · omega
theorem QQ_gr (z w : ℕ) : Gr (Numerics.pz g w + Numerics.pz g z) ((Numerics.QQ g) z w) := fun h_ => by rw [QQ_eq, ← QQ_f_eq]; unfold Numerics.QQ_f; /-> ⊢ (have par0 := Numerics.pz g z % 2; if (Numerics.pz g w + Numerics.pz g z) % 2 = 0 then ∑ u ∈ range (Numerics.c_nu g par0), Numerics.QZ g z (Numerics.l_nu g par0 u) * Numerics.QZ g w (Numerics.l_nu g par0 u) else 0) = 0 -/ exact if_neg h_
theorem X0_eq (z w : ℕ) : (Numerics.X0 g) z w = ((Numerics.GZ g z w) - (Numerics.QQ g z w)) := by
  unfold Numerics.X0; /-> ⊢ (if (Numerics.pz g w + Numerics.pz g z) % 2 = 0 then … else 0) = Numerics.GZ g z w - Numerics.QQ g z w -/ exact e_top (Gr.sub (Gr.cast (GZ_gr g z w) (by par) : Gr (Numerics.pz g w + Numerics.pz g z) _) (Gr.cast (QQ_gr g z w) (by par) : Gr (Numerics.pz g w + Numerics.pz g z) _)) (Eq.refl ((Numerics.GZ g z w) - (Numerics.QQ g z w)))
theorem X0_gr (z w : ℕ) : Gr (Numerics.pz g w + Numerics.pz g z) ((Numerics.X0 g) z w) := fun h_ => by unfold Numerics.X0; /-> ⊢ (if (Numerics.pz g w + Numerics.pz g z) % 2 = 0 then Numerics.GZ g z w - Numerics.QQ g z w else 0) = 0 -/ exact if_neg h_
theorem X0x_eq (z x : ℕ) : (Numerics.X0x g) z x = (∑ a ∈ Finset.range Numerics.m0, ((Numerics.X0 g z a) * (Numerics.Cx g x a))) := by
  unfold Numerics.X0x; /-> ⊢ (have par0 := Numerics.pz g z % 2; if (Numerics.pm g x + Numerics.pz g z) % 2 = 0 then ∑ a ∈ range (Numerics.c_m0 g par0), Numerics.X0 g z (Numerics.l_m0 g par0 a) * Numerics.Cx g x (Numerics.l_m0 g par0 a) else 0) = … -/ exact e_top (Gr.sum Numerics.m0 fun a => (Gr.cast (Gr.mul (X0_gr g z a) (Cx_gr g x a)) (by par) : Gr (Numerics.pm g x + Numerics.pz g z) _)) (e_lst (lst_m0 g) (Numerics.pz g z) (fun a => Gr.cast (Gr.mr (X0_gr g z a) (Numerics.Cx g x a)) (by par)) fun a => (Eq.refl ((Numerics.X0 g z a) * (Numerics.Cx g x a))))
theorem X0x_gr (z x : ℕ) : Gr (Numerics.pm g x + Numerics.pz g z) ((Numerics.X0x g) z x) := fun h_ => by unfold Numerics.X0x; exact if_neg h_
theorem Zxx_eq (x y : ℕ) : (Numerics.Zxx g) x y = (∑ a ∈ Finset.range Numerics.m0, ((Numerics.Cx g x a) * (Numerics.X0x g a y))) := by
  unfold Numerics.Zxx; /-> ⊢ (have par0 := Numerics.pm g x % 2; if (Numerics.pm g x + Numerics.pm g y) % 2 = 0 then ∑ a ∈ range (Numerics.c_m0 g par0), Numerics.Cx g x (Numerics.l_m0 g par0 a) * Numerics.X0x g (Numerics.l_m0 g par0 a) y else 0) = … -/ exact e_top (Gr.sum Numerics.m0 fun a => (Gr.cast (Gr.mul (Cx_gr g x a) (X0x_gr g a y)) (by par) : Gr (Numerics.pm g x + Numerics.pm g y) _)) (e_lst (lst_m0 g) (Numerics.pm g x) (fun a => Gr.cast (Gr.mr (Cx_gr g x a) (Numerics.X0x g a y)) (by par)) fun a => (Eq.refl ((Numerics.Cx g x a) * (Numerics.X0x g a y))))
theorem Zxx_gr (x y : ℕ) : Gr (Numerics.pm g x + Numerics.pm g y) ((Numerics.Zxx g) x y) := fun h_ => by unfold Numerics.Zxx; /-> ⊢ (have par0 := Numerics.pm g x % 2; if (Numerics.pm g x + Numerics.pm g y) % 2 = 0 then ∑ a ∈ range (Numerics.c_m0 g par0), Numerics.Cx g x (Numerics.l_m0 g par0 a) * Numerics.X0x g (Numerics.l_m0 g par0 a) y else 0) = 0 -/ exact if_neg h_
theorem HX_eq (z p : ℕ) : (Numerics.HX g) z p = ((Numerics.X0x g z p) - (∑ q ∈ Finset.range Numerics.na, ((Numerics.Pi g z q) * (Numerics.Zxx g q p)))) := by
  unfold Numerics.HX; /-> ⊢ (have par0 := Numerics.pz g z % 2; if (Numerics.pm g p + Numerics.pz g z) % 2 = 0 then Numerics.X0x g z p - ∑ q ∈ range (Numerics.c_na g par0), Numerics.Pi g z (Numerics.l_na g par0 q) * Numerics.Zxx g (Numerics.l_na g par0 q) p else 0) = … -/ exact e_top (Gr.sub (Gr.cast (X0x_gr g z p) (by par) : Gr (Numerics.pm g p + Numerics.pz g z) _) (Gr.sum Numerics.na fun q => (Gr.cast (Gr.mul (Pi_gr g z q) (Zxx_gr g q p)) (by par) : Gr (Numerics.pm g p + Numerics.pz g z) _))) (e_sub (Eq.refl (Numerics.X0x g z p)) (e_lst (lst_na g) (Numerics.pz g z) (fun q => Gr.cast (Gr.mr (Pi_gr g z q) (Numerics.Zxx g q p)) (by par)) fun q => (Eq.refl ((Numerics.Pi g z q) * (Numerics.Zxx g q p)))))
theorem HX_gr (z p : ℕ) : Gr (Numerics.pm g p + Numerics.pz g z) ((Numerics.HX g) z p) := fun h_ => by unfold Numerics.HX; exact if_neg h_
theorem XO_eq (z w : ℕ) : (Numerics.XO g) z w = (((Numerics.X0 g z w) - (∑ p ∈ Finset.range Numerics.na, ((Numerics.Pi g z p) * (Numerics.X0x g w p)))) - (∑ p ∈ Finset.range Numerics.na, ((Numerics.HX g z p) * (Numerics.Pi g w p)))) := by
  unfold Numerics.XO; /-> ⊢ (have par0 := Numerics.pz g z % 2; if (Numerics.pz g w + Numerics.pz g z) % 2 = 0 then Numerics.X0 g z w - ∑ p ∈ range (Numerics.c_na g par0), Numerics.Pi g z (Numerics.l_na g par0 p) * Numerics.X0x g w (Numerics.l_na g par0 p) - ∑ p ∈ range (Numerics.c_na g par0), Numerics.HX g z (Numerics.l_na g par0 p) * Numerics.Pi g w (Numerics.l_na g par0 p) else 0) = … -/ exact e_top (Gr.sub (Gr.sub (Gr.cast (X0_gr g z w) (by par) : Gr (Numerics.pz g w + Numerics.pz g z) _) (Gr.sum Numerics.na fun p => (Gr.cast (Gr.mul (Pi_gr g z p) (X0x_gr g w p)) (by par) : Gr (Numerics.pz g w + Numerics.pz g z) _))) (Gr.sum Numerics.na fun p => (Gr.cast (Gr.mul (HX_gr g z p) (Pi_gr g w p)) (by par) : Gr (Numerics.pz g w + Numerics.pz g z) _))) (e_sub (e_sub (Eq.refl (Numerics.X0 g z w)) (e_lst (lst_na g) (Numerics.pz g z) (fun p => Gr.cast (Gr.mr (Pi_gr g z p) (Numerics.X0x g w p)) (by par)) fun p => (Eq.refl ((Numerics.Pi g z p) * (Numerics.X0x g w p))))) (e_lst (lst_na g) (Numerics.pz g z) (fun p => Gr.cast (Gr.mr (HX_gr g z p) (Numerics.Pi g w p)) (by par)) fun p => (Eq.refl ((Numerics.HX g z p) * (Numerics.Pi g w p)))))
theorem XO_gr (z w : ℕ) : Gr (Numerics.pz g w + Numerics.pz g z) ((Numerics.XO g) z w) := fun h_ => by unfold Numerics.XO; /-> ⊢ (have par0 := Numerics.pz g z % 2; if (Numerics.pz g w + Numerics.pz g z) % 2 = 0 then Numerics.X0 g z w - ∑ p ∈ range (Numerics.c_na g par0), Numerics.Pi g z (Numerics.l_na g par0 p) * Numerics.X0x g w (Numerics.l_na g par0 p) - ∑ p ∈ range (Numerics.c_na g par0), Numerics.HX g z (Numerics.l_na g par0 p) * Numerics.Pi g w (Numerics.l_na g par0 p) else 0) = 0 -/ exact if_neg h_
theorem JJ_f_eq (z w : ℕ) : (Numerics.JJ_f g) z w = (∑ u ∈ Finset.range Numerics.nu, ((Numerics.Jw g z u) * (Numerics.Jw g w u))) := by
  unfold Numerics.JJ_f; /-> ⊢ (have par0 := Numerics.pz g z % 2; if (Numerics.pz g w + Numerics.pz g z) % 2 = 0 then ∑ u ∈ range (Numerics.c_nu g par0), Numerics.Jw g z (Numerics.l_nu g par0 u) * Numerics.Jw g w (Numerics.l_nu g par0 u) else 0) = … -/ exact e_top (Gr.sum Numerics.nu fun u => (Gr.cast (Gr.mul (Jw_gr g z u) (Jw_gr g w u)) (by par) : Gr (Numerics.pz g w + Numerics.pz g z) _)) (e_lst (lst_nu g) (Numerics.pz g z) (fun u => Gr.cast (Gr.mr (Jw_gr g z u) (Numerics.Jw g w u)) (by par)) fun u => (Eq.refl ((Numerics.Jw g z u) * (Numerics.Jw g w u))))
theorem JJ_eq (z w : ℕ) : (Numerics.JJ g) z w = (∑ u ∈ Finset.range Numerics.nu, ((Numerics.Jw g z u) * (Numerics.Jw g w u))) := by
  unfold Numerics.JJ Numerics.JJ_t
  --> ⊢ (if w ≤ z then if w ≤ z then Numerics.JJ_f g z w else 0 else if z ≤ w then Numerics.JJ_f g w z else 0) = …
  split_ifs
  --> h✝ : w ≤ z  ⊢ Numerics.JJ_f g z w = ∑ u ∈ range Numerics.nu, Numerics.Jw g z u * Numerics.Jw g w u
  · exact JJ_f_eq ..
  --> h✝¹ : ¬w ≤ z;  h✝ : z ≤ w
  --> ⊢ Numerics.JJ_f g w z = ∑ u ∈ range Numerics.nu, Numerics.Jw g z u * Numerics.Jw g w u
  · rw [JJ_f_eq]; /-> ⊢ ∑ u ∈ range Numerics.nu, Numerics.Jw g w u * Numerics.Jw g z u = … -/ tensor [cT_sy g]
  --> h✝¹ : ¬w ≤ z;  h✝ : ¬z ≤ w  ⊢ 0 = ∑ u ∈ range Numerics.nu, Numerics.Jw g z u * Numerics.Jw g w u
  · omega
theorem JJ_gr (z w : ℕ) : Gr (Numerics.pz g w + Numerics.pz g z) ((Numerics.JJ g) z w) := fun h_ => by rw [JJ_eq, ← JJ_f_eq]; unfold Numerics.JJ_f; /-> ⊢ (have par0 := Numerics.pz g z % 2; if (Numerics.pz g w + Numerics.pz g z) % 2 = 0 then ∑ u ∈ range (Numerics.c_nu g par0), Numerics.Jw g z (Numerics.l_nu g par0 u) * Numerics.Jw g w (Numerics.l_nu g par0 u) else 0) = 0 -/ exact if_neg h_
theorem XX_eq (z w : ℕ) : (Numerics.XX g) z w = (((Numerics.JJ g z w) + ((Numerics.XO g z w) / (Numerics.th0 g))) + (if z = w then ((1 : ℝ) / (1000000000000 : ℝ)) else (0 : ℝ))) := by
  unfold Numerics.XX; /-> ⊢ (if (Numerics.pz g w + Numerics.pz g z) % 2 = 0 then … else 0) = Numerics.JJ g z w + Numerics.XO g z w / Numerics.th0 g + if z = w then 1 / 1000000000000 else 0 -/ exact e_top (Gr.add (Gr.add (Gr.cast (JJ_gr g z w) (by par) : Gr (Numerics.pz g w + Numerics.pz g z) _) (Gr.cast (Gr.div (XO_gr g z w) (Numerics.th0 g)) (by par) : Gr (Numerics.pz g w + Numerics.pz g z) _)) (Gr.dl (c := z = w) (Gr.zero ((1 : ℝ) / (1000000000000 : ℝ))) (fun e_ => by have e2_ := congrArg (Numerics.pz g) e_; revert e2_; clear e_; par) : Gr (Numerics.pz g w + Numerics.pz g z) _)) (Eq.refl (((Numerics.JJ g z w) + ((Numerics.XO g z w) / (Numerics.th0 g))) + (if z = w then ((1 : ℝ) / (1000000000000 : ℝ)) else (0 : ℝ))))
theorem XX_gr (z w : ℕ) : Gr (Numerics.pz g w + Numerics.pz g z) ((Numerics.XX g) z w) := fun h_ => by unfold Numerics.XX; /-> ⊢ (if (Numerics.pz g w + Numerics.pz g z) % 2 = 0 then Numerics.JJ g z w + Numerics.XO g z w / Numerics.th0 g + if z = w then 1 / 1000000000000 else 0 else 0) = 0 -/ exact if_neg h_
theorem Jm_eq (z m : ℕ) : (Numerics.Jm g) z m = (∑ w ∈ Finset.range Numerics.nz, ((Numerics.XX g z w) * (Numerics.Cz g m w))) := by
  unfold Numerics.Jm; /-> ⊢ (have par0 := Numerics.pz g z % 2; if (Numerics.pmm g m + Numerics.pz g z) % 2 = 0 then ∑ w ∈ range (Numerics.c_nz g par0), Numerics.XX g z (Numerics.l_nz g par0 w) * Numerics.Cz g m (Numerics.l_nz g par0 w) else 0) = … -/ exact e_top (Gr.sum Numerics.nz fun w => (Gr.cast (Gr.mul (XX_gr g z w) (Cz_gr g m w)) (by par) : Gr (Numerics.pmm g m + Numerics.pz g z) _)) (e_lst (lst_nz g) (Numerics.pz g z) (fun w => Gr.cast (Gr.mr (XX_gr g z w) (Numerics.Cz g m w)) (by par)) fun w => (Eq.refl ((Numerics.XX g z w) * (Numerics.Cz g m w))))
theorem Jm_gr (z m : ℕ) : Gr (Numerics.pmm g m + Numerics.pz g z) ((Numerics.Jm g) z m) := fun h_ => by unfold Numerics.Jm; exact if_neg h_
theorem JmJ_f_eq (z w : ℕ) : (Numerics.JmJ_f g) z w = (∑ m ∈ Finset.range Numerics.nm, ((Numerics.Jm g z m) * (Numerics.Jm g w m))) := by
  unfold Numerics.JmJ_f; /-> ⊢ (have par0 := Numerics.pz g z % 2; if (Numerics.pz g w + Numerics.pz g z) % 2 = 0 then ∑ m ∈ range (Numerics.c_nm g par0), Numerics.Jm g z (Numerics.l_nm g par0 m) * Numerics.Jm g w (Numerics.l_nm g par0 m) else 0) = … -/ exact e_top (Gr.sum Numerics.nm fun m => (Gr.cast (Gr.mul (Jm_gr g z m) (Jm_gr g w m)) (by par) : Gr (Numerics.pz g w + Numerics.pz g z) _)) (e_lst (lst_nm g) (Numerics.pz g z) (fun m => Gr.cast (Gr.mr (Jm_gr g z m) (Numerics.Jm g w m)) (by par)) fun m => (Eq.refl ((Numerics.Jm g z m) * (Numerics.Jm g w m))))
theorem JmJ_eq (z w : ℕ) : (Numerics.JmJ g) z w = (∑ m ∈ Finset.range Numerics.nm, ((Numerics.Jm g z m) * (Numerics.Jm g w m))) := by
  unfold Numerics.JmJ Numerics.JmJ_t
  --> ⊢ (if w ≤ z then if w ≤ z then Numerics.JmJ_f g z w else 0 else if z ≤ w then Numerics.JmJ_f g w z else 0) = …
  split_ifs
  --> h✝ : w ≤ z  ⊢ Numerics.JmJ_f g z w = ∑ m ∈ range Numerics.nm, Numerics.Jm g z m * Numerics.Jm g w m
  · exact JmJ_f_eq ..
  --> h✝¹ : ¬w ≤ z;  h✝ : z ≤ w
  --> ⊢ Numerics.JmJ_f g w z = ∑ m ∈ range Numerics.nm, Numerics.Jm g z m * Numerics.Jm g w m
  · rw [JmJ_f_eq]; /-> ⊢ ∑ m ∈ range Numerics.nm, Numerics.Jm g w m * Numerics.Jm g z m = … -/ tensor [cT_sy g]
  --> h✝¹ : ¬w ≤ z;  h✝ : ¬z ≤ w  ⊢ 0 = ∑ m ∈ range Numerics.nm, Numerics.Jm g z m * Numerics.Jm g w m
  · omega
theorem JmJ_gr (z w : ℕ) : Gr (Numerics.pz g w + Numerics.pz g z) ((Numerics.JmJ g) z w) := fun h_ => by rw [JmJ_eq, ← JmJ_f_eq]; unfold Numerics.JmJ_f; /-> ⊢ (have par0 := Numerics.pz g z % 2; if (Numerics.pz g w + Numerics.pz g z) % 2 = 0 then ∑ m ∈ range (Numerics.c_nm g par0), Numerics.Jm g z (Numerics.l_nm g par0 m) * Numerics.Jm g w (Numerics.l_nm g par0 m) else 0) = 0 -/ exact if_neg h_
theorem XR_eq (z w : ℕ) : (Numerics.XR g) z w = ((Numerics.XX g z w) - (Numerics.JmJ g z w)) := by
  unfold Numerics.XR; /-> ⊢ (if (Numerics.pz g w + Numerics.pz g z) % 2 = 0 then … else 0) = Numerics.XX g z w - Numerics.JmJ g z w -/ exact e_top (Gr.sub (Gr.cast (XX_gr g z w) (by par) : Gr (Numerics.pz g w + Numerics.pz g z) _) (Gr.cast (JmJ_gr g z w) (by par) : Gr (Numerics.pz g w + Numerics.pz g z) _)) (Eq.refl ((Numerics.XX g z w) - (Numerics.JmJ g z w)))
theorem XR_gr (z w : ℕ) : Gr (Numerics.pz g w + Numerics.pz g z) ((Numerics.XR g) z w) := fun h_ => by unfold Numerics.XR; /-> ⊢ (if (Numerics.pz g w + Numerics.pz g z) % 2 = 0 then Numerics.XX g z w - Numerics.JmJ g z w else 0) = 0 -/ exact if_neg h_
theorem HY_eq (z p : ℕ) : (Numerics.HY g) z p = ((Numerics.SxZ g z p) + (∑ q ∈ Finset.range Numerics.na, ((Numerics.Pi g z q) * (Numerics.Sx g q p)))) := by
  unfold Numerics.HY; /-> ⊢ (have par0 := Numerics.pz g z % 2; if (Numerics.pm g p + Numerics.pz g z) % 2 = 0 then Numerics.SxZ g z p + ∑ q ∈ range (Numerics.c_na g par0), Numerics.Pi g z (Numerics.l_na g par0 q) * Numerics.Sx g (Numerics.l_na g par0 q) p else 0) = … -/ exact e_top (Gr.add (Gr.cast (SxZ_gr g z p) (by par) : Gr (Numerics.pm g p + Numerics.pz g z) _) (Gr.sum Numerics.na fun q => (Gr.cast (Gr.mul (Pi_gr g z q) (Sx_gr g q p)) (by par) : Gr (Numerics.pm g p + Numerics.pz g z) _))) (e_add (Eq.refl (Numerics.SxZ g z p)) (e_lst (lst_na g) (Numerics.pz g z) (fun q => Gr.cast (Gr.mr (Pi_gr g z q) (Numerics.Sx g q p)) (by par)) fun q => (Eq.refl ((Numerics.Pi g z q) * (Numerics.Sx g q p)))))
theorem HY_gr (z p : ℕ) : Gr (Numerics.pm g p + Numerics.pz g z) ((Numerics.HY g) z p) := fun h_ => by unfold Numerics.HY; exact if_neg h_
theorem YY_eq (z w : ℕ) : (Numerics.YY g) z w = ((((Numerics.SZ g z w) + (∑ p ∈ Finset.range Numerics.na, ((Numerics.Pi g z p) * (Numerics.SxZ g w p)))) + (∑ p ∈ Finset.range Numerics.na, ((Numerics.HY g z p) * (Numerics.Pi g w p)))) / (4 : ℝ)) := by
  unfold Numerics.YY; /-> ⊢ (have par0 := Numerics.pz g z % 2; if (Numerics.pz g w + Numerics.pz g z) % 2 = 0 then (Numerics.SZ g z w + ∑ p ∈ range (Numerics.c_na g par0), Numerics.Pi g z (Numerics.l_na g par0 p) * Numerics.SxZ g w (Numerics.l_na g par0 p) + ∑ p ∈ range (Numerics.c_na g par0), Numerics.HY g z (Numerics.l_na g par0 p) * Numerics.Pi g w (Numerics.l_na g par0 p)) / 4 else 0) = … -/ exact e_top (Gr.div (Gr.add (Gr.add (Gr.cast (SZ_gr g z w) (by par) : Gr (Numerics.pz g w + Numerics.pz g z) _) (Gr.sum Numerics.na fun p => (Gr.cast (Gr.mul (Pi_gr g z p) (SxZ_gr g w p)) (by par) : Gr (Numerics.pz g w + Numerics.pz g z) _))) (Gr.sum Numerics.na fun p => (Gr.cast (Gr.mul (HY_gr g z p) (Pi_gr g w p)) (by par) : Gr (Numerics.pz g w + Numerics.pz g z) _))) (4 : ℝ)) (e_div (e_add (e_add (Eq.refl (Numerics.SZ g z w)) (e_lst (lst_na g) (Numerics.pz g z) (fun p => Gr.cast (Gr.mr (Pi_gr g z p) (Numerics.SxZ g w p)) (by par)) fun p => (Eq.refl ((Numerics.Pi g z p) * (Numerics.SxZ g w p))))) (e_lst (lst_na g) (Numerics.pz g z) (fun p => Gr.cast (Gr.mr (HY_gr g z p) (Numerics.Pi g w p)) (by par)) fun p => (Eq.refl ((Numerics.HY g z p) * (Numerics.Pi g w p))))) (Eq.refl (4 : ℝ)))
theorem YY_gr (z w : ℕ) : Gr (Numerics.pz g w + Numerics.pz g z) ((Numerics.YY g) z w) := fun h_ => by unfold Numerics.YY; /-> ⊢ (have par0 := Numerics.pz g z % 2; if (Numerics.pz g w + Numerics.pz g z) % 2 = 0 then (Numerics.SZ g z w + ∑ p ∈ range (Numerics.c_na g par0), Numerics.Pi g z (Numerics.l_na g par0 p) * Numerics.SxZ g w (Numerics.l_na g par0 p) + ∑ p ∈ range (Numerics.c_na g par0), Numerics.HY g z (Numerics.l_na g par0 p) * Numerics.Pi g w (Numerics.l_na g par0 p)) / 4 else 0) = 0 -/ exact if_neg h_
theorem Pw_eq (z p : ℕ) : (Numerics.Pw g) z p = ((Numerics.Pi g z p) / (Numerics.wA g p)) := by
  unfold Numerics.Pw; /-> ⊢ (if (Numerics.pm g p + Numerics.pz g z) % 2 = 0 then Numerics.Pi g z p / Numerics.wA g p else 0) = Numerics.Pi g z p / Numerics.wA g p -/ exact e_top (Gr.cast (Gr.div (Pi_gr g z p) (Numerics.wA g p)) (by par) : Gr (Numerics.pm g p + Numerics.pz g z) _) (Eq.refl ((Numerics.Pi g z p) / (Numerics.wA g p)))
theorem Pw_gr (z p : ℕ) : Gr (Numerics.pm g p + Numerics.pz g z) ((Numerics.Pw g) z p) := fun h_ => by unfold Numerics.Pw; exact if_neg h_
theorem YA_eq (z w : ℕ) : (Numerics.YA g) z w = (∑ p ∈ Finset.range Numerics.na, ((Numerics.Pw g z p) * (Numerics.Pi g w p))) := by
  unfold Numerics.YA; /-> ⊢ (have par0 := Numerics.pz g z % 2; if (Numerics.pz g w + Numerics.pz g z) % 2 = 0 then ∑ p ∈ range (Numerics.c_na g par0), Numerics.Pw g z (Numerics.l_na g par0 p) * Numerics.Pi g w (Numerics.l_na g par0 p) else 0) = … -/ exact e_top (Gr.sum Numerics.na fun p => (Gr.cast (Gr.mul (Pw_gr g z p) (Pi_gr g w p)) (by par) : Gr (Numerics.pz g w + Numerics.pz g z) _)) (e_lst (lst_na g) (Numerics.pz g z) (fun p => Gr.cast (Gr.mr (Pw_gr g z p) (Numerics.Pi g w p)) (by par)) fun p => (Eq.refl ((Numerics.Pw g z p) * (Numerics.Pi g w p))))
theorem YA_gr (z w : ℕ) : Gr (Numerics.pz g w + Numerics.pz g z) ((Numerics.YA g) z w) := fun h_ => by unfold Numerics.YA; /-> ⊢ (have par0 := Numerics.pz g z % 2; if (Numerics.pz g w + Numerics.pz g z) % 2 = 0 then ∑ p ∈ range (Numerics.c_na g par0), Numerics.Pw g z (Numerics.l_na g par0 p) * Numerics.Pi g w (Numerics.l_na g par0 p) else 0) = 0 -/ exact if_neg h_
theorem tH_eq (h j x y : ℕ) : (Numerics.tH g) h j x y = (∑ n ∈ Finset.range Numerics.nk, ((Numerics.tA g h j n x) * (Numerics.tB g h j n y))) := by
  unfold Numerics.tH; /-> ⊢ (have par0 := Numerics.pm g x % 2; if (Numerics.pm g h + Numerics.pm g j + Numerics.pm g x + Numerics.pm g y) % 2 = 0 then ∑ n ∈ range (Numerics.c_nk g par0), Numerics.tA g h j (Numerics.l_nk g par0 n) x * Numerics.tB g h j (Numerics.l_nk g par0 n) y else 0) = … -/ exact e_top (Gr.sum Numerics.nk fun n => (Gr.cast (Gr.mul (tA_gr g h j n x) (tB_gr g h j n y)) (by par) : Gr (Numerics.pm g h + Numerics.pm g j + Numerics.pm g x + Numerics.pm g y) _)) (e_lst (lst_nk g) (Numerics.pm g x) (fun n => Gr.cast (Gr.mr (tA_gr g h j n x) (Numerics.tB g h j n y)) (by par)) fun n => (Eq.refl ((Numerics.tA g h j n x) * (Numerics.tB g h j n y))))
theorem tH_gr (h j x y : ℕ) : Gr (Numerics.pm g h + Numerics.pm g j + Numerics.pm g x + Numerics.pm g y) ((Numerics.tH g) h j x y) := fun h_ => by unfold Numerics.tH; /-> ⊢ (have par0 := Numerics.pm g x % 2; if (Numerics.pm g h + Numerics.pm g j + Numerics.pm g x + Numerics.pm g y) % 2 = 0 then ∑ n ∈ range (Numerics.c_nk g par0), Numerics.tA g h j (Numerics.l_nk g par0 n) x * Numerics.tB g h j (Numerics.l_nk g par0 n) y else 0) = 0 -/ exact if_neg h_
theorem tN_eq (h j : ℕ) : (Numerics.tN g) h j = ((2 : ℝ) * (∑ n ∈ Finset.range Numerics.nk, (∑ y ∈ Finset.range Numerics.nx, ((Numerics.tB g h j n y) * (Numerics.tB g h j n y))))) := by
  unfold Numerics.tN; /-> ⊢ 2 * ∑ n ∈ range Numerics.nk, ∑ y ∈ range (Numerics.c_nx g ((Numerics.pkk g n + Numerics.pm g h + Numerics.pm g j) % 2)), Numerics.tB g h j n (Numerics.l_nx g ((Numerics.pkk g n + Numerics.pm g h + Numerics.pm g j) % 2) y) * Numerics.tB g h j n (Numerics.l_nx g ((Numerics.pkk g n + Numerics.pm g h + Numerics.pm g j) % 2) y) = … -/ exact (e_mul (Eq.refl (2 : ℝ)) (e_sum Numerics.nk fun n => (e_lst (lst_nx g) (Numerics.pkk g n + Numerics.pm g h + Numerics.pm g j) (fun y => Gr.cast (Gr.mr (tB_gr g h j n y) (Numerics.tB g h j n y)) (by par)) fun y => (Eq.refl ((Numerics.tB g h j n y) * (Numerics.tB g h j n y))))))
theorem tha_eq (h j x b : ℕ) : (Numerics.tha g) h j x b = (∑ y ∈ Finset.range Numerics.nx, ((Numerics.tH g h j x y) * (Numerics.Cx g y b))) := by
  unfold Numerics.tha; /-> ⊢ (have par0 := (Numerics.pm g h + Numerics.pm g j + Numerics.pm g x) % 2; if (Numerics.pm g h + Numerics.pm g j + Numerics.pm g x + Numerics.pz g b) % 2 = 0 then ∑ y ∈ range (Numerics.c_nx g par0), Numerics.tH g h j x (Numerics.l_nx g par0 y) * Numerics.Cx g (Numerics.l_nx g par0 y) b else 0) = … -/ exact e_top (Gr.sum Numerics.nx fun y => (Gr.cast (Gr.mul (tH_gr g h j x y) (Cx_gr g y b)) (by par) : Gr (Numerics.pm g h + Numerics.pm g j + Numerics.pm g x + Numerics.pz g b) _)) (e_lst (lst_nx g) (Numerics.pm g h + Numerics.pm g j + Numerics.pm g x) (fun y => Gr.cast (Gr.mr (tH_gr g h j x y) (Numerics.Cx g y b)) (by par)) fun y => (Eq.refl ((Numerics.tH g h j x y) * (Numerics.Cx g y b))))
theorem tha_gr (h j x b : ℕ) : Gr (Numerics.pm g h + Numerics.pm g j + Numerics.pm g x + Numerics.pz g b) ((Numerics.tha g) h j x b) := fun h_ => by unfold Numerics.tha; /-> ⊢ (have par0 := (Numerics.pm g h + Numerics.pm g j + Numerics.pm g x) % 2; if (Numerics.pm g h + Numerics.pm g j + Numerics.pm g x + Numerics.pz g b) % 2 = 0 then ∑ y ∈ range (Numerics.c_nx g par0), Numerics.tH g h j x (Numerics.l_nx g par0 y) * Numerics.Cx g (Numerics.l_nx g par0 y) b else 0) = 0 -/ exact if_neg h_
theorem thb_eq (h j a b : ℕ) : (Numerics.thb g) h j a b = (∑ x ∈ Finset.range Numerics.nx, ((Numerics.tha g h j x b) * (Numerics.Cx g x a))) := by
  unfold Numerics.thb; /-> ⊢ (have par0 := (Numerics.pm g h + Numerics.pm g j + Numerics.pz g b) % 2; if (Numerics.pm g h + Numerics.pm g j + Numerics.pz g a + Numerics.pz g b) % 2 = 0 then ∑ x ∈ range (Numerics.c_nx g par0), Numerics.tha g h j (Numerics.l_nx g par0 x) b * Numerics.Cx g (Numerics.l_nx g par0 x) a else 0) = … -/ exact e_top (Gr.sum Numerics.nx fun x => (Gr.cast (Gr.mul (tha_gr g h j x b) (Cx_gr g x a)) (by par) : Gr (Numerics.pm g h + Numerics.pm g j + Numerics.pz g a + Numerics.pz g b) _)) (e_lst (lst_nx g) (Numerics.pm g h + Numerics.pm g j + Numerics.pz g b) (fun x => Gr.cast (Gr.mr (tha_gr g h j x b) (Numerics.Cx g x a)) (by par)) fun x => (Eq.refl ((Numerics.tha g h j x b) * (Numerics.Cx g x a))))
theorem thb_gr (h j a b : ℕ) : Gr (Numerics.pm g h + Numerics.pm g j + Numerics.pz g a + Numerics.pz g b) ((Numerics.thb g) h j a b) := fun h_ => by unfold Numerics.thb; /-> ⊢ (have par0 := (Numerics.pm g h + Numerics.pm g j + Numerics.pz g b) % 2; if (Numerics.pm g h + Numerics.pm g j + Numerics.pz g a + Numerics.pz g b) % 2 = 0 then ∑ x ∈ range (Numerics.c_nx g par0), Numerics.tha g h j (Numerics.l_nx g par0 x) b * Numerics.Cx g (Numerics.l_nx g par0 x) a else 0) = 0 -/ exact if_neg h_
theorem Gp_eq (i j a b : ℕ) : (Numerics.Gp g) i j a b = (((Numerics.gM g i j a b) - (if i < Numerics.nc then (Numerics.thb g i j a b) else (0 : ℝ))) - (if j < Numerics.nc then (Numerics.thb g j i b a) else (0 : ℝ))) := by
  unfold Numerics.Gp; /-> ⊢ (if (Numerics.pm g i + Numerics.pm g j + Numerics.pz g a + Numerics.pz g b) % 2 = 0 then … else 0) = (Numerics.gM g i j a b - if i < Numerics.nc then Numerics.thb g i j a b else 0) - if j < Numerics.nc then Numerics.thb g j i b a else 0 -/ exact e_top (Gr.sub (Gr.sub (Gr.cast (gM_gr g i j a b) (by par) : Gr (Numerics.pm g i + Numerics.pm g j + Numerics.pz g a + Numerics.pz g b) _) (Gr.cast (Gr.ite (i < Numerics.nc) (thb_gr g i j a b)) (by par) : Gr (Numerics.pm g i + Numerics.pm g j + Numerics.pz g a + Numerics.pz g b) _)) (Gr.cast (Gr.ite (j < Numerics.nc) (thb_gr g j i b a)) (by par) : Gr (Numerics.pm g i + Numerics.pm g j + Numerics.pz g a + Numerics.pz g b) _)) (Eq.refl (((Numerics.gM g i j a b) - (if i < Numerics.nc then (Numerics.thb g i j a b) else (0 : ℝ))) - (if j < Numerics.nc then (Numerics.thb g j i b a) else (0 : ℝ))))
theorem Gp_gr (i j a b : ℕ) : Gr (Numerics.pm g i + Numerics.pm g j + Numerics.pz g a + Numerics.pz g b) ((Numerics.Gp g) i j a b) := fun h_ => by unfold Numerics.Gp; /-> ⊢ (if (Numerics.pm g i + Numerics.pm g j + Numerics.pz g a + Numerics.pz g b) % 2 = 0 then (Numerics.gM g i j a b - if i < Numerics.nc then Numerics.thb g i j a b else 0) - if j < Numerics.nc then Numerics.thb g j i b a else 0 else 0) = 0 -/ exact if_neg h_
theorem GPi_eq (i j a p : ℕ) : (Numerics.GPi g) i j a p = (∑ b ∈ Finset.range Numerics.m0, ((Numerics.Gp g i j a b) * (Numerics.Pi g b p))) := by
  unfold Numerics.GPi; /-> ⊢ (have par0 := (Numerics.pm g i + Numerics.pm g j + Numerics.pz g a) % 2; if (Numerics.pm g i + Numerics.pm g j + Numerics.pm g p + Numerics.pz g a) % 2 = 0 then ∑ b ∈ range (Numerics.c_m0 g par0), Numerics.Gp g i j a (Numerics.l_m0 g par0 b) * Numerics.Pi g (Numerics.l_m0 g par0 b) p else 0) = … -/ exact e_top (Gr.sum Numerics.m0 fun b => (Gr.cast (Gr.mul (Gp_gr g i j a b) (Pi_gr g b p)) (by par) : Gr (Numerics.pm g i + Numerics.pm g j + Numerics.pm g p + Numerics.pz g a) _)) (e_lst (lst_m0 g) (Numerics.pm g i + Numerics.pm g j + Numerics.pz g a) (fun b => Gr.cast (Gr.mr (Gp_gr g i j a b) (Numerics.Pi g b p)) (by par)) fun b => (Eq.refl ((Numerics.Gp g i j a b) * (Numerics.Pi g b p))))
theorem GPi_gr (i j a p : ℕ) : Gr (Numerics.pm g i + Numerics.pm g j + Numerics.pm g p + Numerics.pz g a) ((Numerics.GPi g) i j a p) := fun h_ => by unfold Numerics.GPi; /-> ⊢ (have par0 := (Numerics.pm g i + Numerics.pm g j + Numerics.pz g a) % 2; if (Numerics.pm g i + Numerics.pm g j + Numerics.pm g p + Numerics.pz g a) % 2 = 0 then ∑ b ∈ range (Numerics.c_m0 g par0), Numerics.Gp g i j a (Numerics.l_m0 g par0 b) * Numerics.Pi g (Numerics.l_m0 g par0 b) p else 0) = 0 -/ exact if_neg h_
theorem gAt_f_eq (i j p q : ℕ) : (Numerics.gAt_f g) i j p q = (∑ pi1 ∈ Finset.range Numerics.n2, (∑ al ∈ Finset.range Numerics.nt, ((Numerics.cT g i j al) * ((Numerics.Pi g (Numerics.z1 al pi1) p) * (Numerics.Pi g (Numerics.z2 al pi1) q))))) := by
  unfold Numerics.gAt_f; exact e_top (Gr.sum Numerics.n2 fun pi1 => (Gr.sum Numerics.nt fun al => (Gr.cast (Gr.mul (cT_gr g i j al) (Gr.mul (Pi_gr g (Numerics.z1 al pi1) p) (Pi_gr g (Numerics.z2 al pi1) q))) (by par) : Gr (Numerics.pm g i + Numerics.pm g j + Numerics.pm g p + Numerics.pm g q) _))) (e_lst (lst_n2 g) (Numerics.pm g p) (fun pi1 => Gr.cast (Gr.sum Numerics.nt fun al => (Gr.cast (Gr.ml (Numerics.cT g i j al) (Gr.mr (Pi_gr g (Numerics.z1 al pi1) p) (Numerics.Pi g (Numerics.z2 al pi1) q))) (by par) : Gr (Numerics.pid g pi1 + Numerics.pm g p) _)) (by par)) fun pi1 => (e_lst (lst_nt g) (Numerics.pm g i + Numerics.pm g j) (fun al => Gr.cast (Gr.mr (cT_gr g i j al) ((Numerics.Pi g (Numerics.z1 al pi1) p) * (Numerics.Pi g (Numerics.z2 al pi1) q))) (by par)) fun al => (Eq.refl ((Numerics.cT g i j al) * ((Numerics.Pi g (Numerics.z1 al pi1) p) * (Numerics.Pi g (Numerics.z2 al pi1) q))))))
theorem gAt_eq (i j p q : ℕ) : (Numerics.gAt g) i j p q = (∑ pi1 ∈ Finset.range Numerics.n2, (∑ al ∈ Finset.range Numerics.nt, ((Numerics.cT g i j al) * ((Numerics.Pi g (Numerics.z1 al pi1) p) * (Numerics.Pi g (Numerics.z2 al pi1) q))))) := by
  unfold Numerics.gAt Numerics.gAt_t
  --> ⊢ (if j ≤ i then if j ≤ i then Numerics.gAt_f g i j p q else 0 else if i ≤ j then Numerics.gAt_f g j i p q else 0) = …
  split_ifs
  --> h✝ : j ≤ i  ⊢ Numerics.gAt_f g i j p q = …
  · exact gAt_f_eq ..
  --> h✝¹ : ¬j ≤ i;  h✝ : i ≤ j  ⊢ Numerics.gAt_f g j i p q = …
  · rw [gAt_f_eq]; /-> ⊢ ∑ pi1 ∈ range Numerics.n2, ∑ al ∈ range Numerics.nt, Numerics.cT g j i al * … = ∑ pi1 ∈ range Numerics.n2, ∑ al ∈ range Numerics.nt, Numerics.cT g i j al * (Numerics.Pi g (Numerics.z1 al pi1) p * Numerics.Pi g (Numerics.z2 al pi1) q) -/ tensor [cT_sy g]
  --> h✝¹ : ¬j ≤ i;  h✝ : ¬i ≤ j
  --> ⊢ 0 = ∑ pi1 ∈ range Numerics.n2, ∑ al ∈ range Numerics.nt, Numerics.cT g i j al * (Numerics.Pi g (Numerics.z1 al pi1) p * Numerics.Pi g (Numerics.z2 al pi1) q)
  · omega
theorem gAt_gr (i j p q : ℕ) : Gr (Numerics.pm g i + Numerics.pm g j + Numerics.pm g p + Numerics.pm g q) ((Numerics.gAt g) i j p q) := fun h_ => by rw [gAt_eq, ← gAt_f_eq]; unfold Numerics.gAt_f; exact if_neg h_
theorem gA_eq (i j p q : ℕ) : (Numerics.gA g) i j p q = ((∑ a ∈ Finset.range Numerics.m0, ((Numerics.GPi g i j a q) * (Numerics.Pi g a p))) + (Numerics.gAt g i j p q)) := by
  unfold Numerics.gA; /-> ⊢ (have par0 := (Numerics.pm g i + Numerics.pm g j + Numerics.pm g q) % 2; if (Numerics.pm g i + Numerics.pm g j + Numerics.pm g p + Numerics.pm g q) % 2 = 0 then ∑ a ∈ range (Numerics.c_m0 g par0), Numerics.GPi g i j (Numerics.l_m0 g par0 a) q * Numerics.Pi g (Numerics.l_m0 g par0 a) p + Numerics.gAt g i j p q else 0) = … -/ exact e_top (Gr.add (Gr.sum Numerics.m0 fun a => (Gr.cast (Gr.mul (GPi_gr g i j a q) (Pi_gr g a p)) (by par) : Gr (Numerics.pm g i + Numerics.pm g j + Numerics.pm g p + Numerics.pm g q) _)) (Gr.cast (gAt_gr g i j p q) (by par) : Gr (Numerics.pm g i + Numerics.pm g j + Numerics.pm g p + Numerics.pm g q) _)) (e_add (e_lst (lst_m0 g) (Numerics.pm g i + Numerics.pm g j + Numerics.pm g q) (fun a => Gr.cast (Gr.mr (GPi_gr g i j a q) (Numerics.Pi g a p)) (by par)) fun a => (Eq.refl ((Numerics.GPi g i j a q) * (Numerics.Pi g a p)))) (Eq.refl (Numerics.gAt g i j p q)))
theorem gA_gr (i j p q : ℕ) : Gr (Numerics.pm g i + Numerics.pm g j + Numerics.pm g p + Numerics.pm g q) ((Numerics.gA g) i j p q) := fun h_ => by unfold Numerics.gA; /-> ⊢ (have par0 := (Numerics.pm g i + Numerics.pm g j + Numerics.pm g q) % 2; if (Numerics.pm g i + Numerics.pm g j + Numerics.pm g p + Numerics.pm g q) % 2 = 0 then ∑ a ∈ range (Numerics.c_m0 g par0), Numerics.GPi g i j (Numerics.l_m0 g par0 a) q * Numerics.Pi g (Numerics.l_m0 g par0 a) p + Numerics.gAt g i j p q else 0) = 0 -/ exact if_neg h_
theorem Ut_f_eq (i j m p : ℕ) : (Numerics.Ut_f g) i j m p = (∑ pi1 ∈ Finset.range Numerics.n2, (∑ al ∈ Finset.range Numerics.nt, ((Numerics.cT g i j al) * ((Numerics.Jm g (Numerics.z1 al pi1) m) * (Numerics.Pi g (Numerics.z2 al pi1) p))))) := by
  unfold Numerics.Ut_f; exact e_top (Gr.sum Numerics.n2 fun pi1 => (Gr.sum Numerics.nt fun al => (Gr.cast (Gr.mul (cT_gr g i j al) (Gr.mul (Jm_gr g (Numerics.z1 al pi1) m) (Pi_gr g (Numerics.z2 al pi1) p))) (by par) : Gr (Numerics.pm g i + Numerics.pm g j + Numerics.pm g p + Numerics.pmm g m) _))) (e_lst (lst_n2 g) (Numerics.pmm g m) (fun pi1 => Gr.cast (Gr.sum Numerics.nt fun al => (Gr.cast (Gr.ml (Numerics.cT g i j al) (Gr.mr (Jm_gr g (Numerics.z1 al pi1) m) (Numerics.Pi g (Numerics.z2 al pi1) p))) (by par) : Gr (Numerics.pid g pi1 + Numerics.pmm g m) _)) (by par)) fun pi1 => (e_lst (lst_nt g) (Numerics.pm g i + Numerics.pm g j) (fun al => Gr.cast (Gr.mr (cT_gr g i j al) ((Numerics.Jm g (Numerics.z1 al pi1) m) * (Numerics.Pi g (Numerics.z2 al pi1) p))) (by par)) fun al => (Eq.refl ((Numerics.cT g i j al) * ((Numerics.Jm g (Numerics.z1 al pi1) m) * (Numerics.Pi g (Numerics.z2 al pi1) p))))))
theorem Ut_eq (i j m p : ℕ) : (Numerics.Ut g) i j m p = (∑ pi1 ∈ Finset.range Numerics.n2, (∑ al ∈ Finset.range Numerics.nt, ((Numerics.cT g i j al) * ((Numerics.Jm g (Numerics.z1 al pi1) m) * (Numerics.Pi g (Numerics.z2 al pi1) p))))) := by
  unfold Numerics.Ut Numerics.Ut_t
  --> ⊢ (if j ≤ i then if j ≤ i then Numerics.Ut_f g i j m p else 0 else if i ≤ j then Numerics.Ut_f g j i m p else 0) = …
  split_ifs
  --> h✝ : j ≤ i  ⊢ Numerics.Ut_f g i j m p = …
  · exact Ut_f_eq ..
  --> h✝¹ : ¬j ≤ i;  h✝ : i ≤ j  ⊢ Numerics.Ut_f g j i m p = …
  · rw [Ut_f_eq]; /-> ⊢ ∑ pi1 ∈ range Numerics.n2, ∑ al ∈ range Numerics.nt, Numerics.cT g j i al * … = ∑ pi1 ∈ range Numerics.n2, ∑ al ∈ range Numerics.nt, Numerics.cT g i j al * (Numerics.Jm g (Numerics.z1 al pi1) m * Numerics.Pi g (Numerics.z2 al pi1) p) -/ tensor [cT_sy g]
  --> h✝¹ : ¬j ≤ i;  h✝ : ¬i ≤ j
  --> ⊢ 0 = ∑ pi1 ∈ range Numerics.n2, ∑ al ∈ range Numerics.nt, Numerics.cT g i j al * (Numerics.Jm g (Numerics.z1 al pi1) m * Numerics.Pi g (Numerics.z2 al pi1) p)
  · omega
theorem Ut_gr (i j m p : ℕ) : Gr (Numerics.pm g i + Numerics.pm g j + Numerics.pm g p + Numerics.pmm g m) ((Numerics.Ut g) i j m p) := fun h_ => by rw [Ut_eq, ← Ut_f_eq]; unfold Numerics.Ut_f; exact if_neg h_
theorem UU_eq (i j p m : ℕ) : (Numerics.UU g) i j p m = ((∑ a ∈ Finset.range Numerics.m0, ((Numerics.GPi g i j a p) * (Numerics.Jm g a m))) + (Numerics.Ut g i j m p)) := by
  unfold Numerics.UU; /-> ⊢ (have par0 := (Numerics.pm g i + Numerics.pm g j + Numerics.pm g p) % 2; if (Numerics.pm g i + Numerics.pm g j + Numerics.pm g p + Numerics.pmm g m) % 2 = 0 then ∑ a ∈ range (Numerics.c_m0 g par0), Numerics.GPi g i j (Numerics.l_m0 g par0 a) p * Numerics.Jm g (Numerics.l_m0 g par0 a) m + Numerics.Ut g i j m p else 0) = … -/ exact e_top (Gr.add (Gr.sum Numerics.m0 fun a => (Gr.cast (Gr.mul (GPi_gr g i j a p) (Jm_gr g a m)) (by par) : Gr (Numerics.pm g i + Numerics.pm g j + Numerics.pm g p + Numerics.pmm g m) _)) (Gr.cast (Ut_gr g i j m p) (by par) : Gr (Numerics.pm g i + Numerics.pm g j + Numerics.pm g p + Numerics.pmm g m) _)) (e_add (e_lst (lst_m0 g) (Numerics.pm g i + Numerics.pm g j + Numerics.pm g p) (fun a => Gr.cast (Gr.mr (GPi_gr g i j a p) (Numerics.Jm g a m)) (by par)) fun a => (Eq.refl ((Numerics.GPi g i j a p) * (Numerics.Jm g a m)))) (Eq.refl (Numerics.Ut g i j m p)))
theorem UU_gr (i j p m : ℕ) : Gr (Numerics.pm g i + Numerics.pm g j + Numerics.pm g p + Numerics.pmm g m) ((Numerics.UU g) i j p m) := fun h_ => by unfold Numerics.UU; /-> ⊢ (have par0 := (Numerics.pm g i + Numerics.pm g j + Numerics.pm g p) % 2; if (Numerics.pm g i + Numerics.pm g j + Numerics.pm g p + Numerics.pmm g m) % 2 = 0 then ∑ a ∈ range (Numerics.c_m0 g par0), Numerics.GPi g i j (Numerics.l_m0 g par0 a) p * Numerics.Jm g (Numerics.l_m0 g par0 a) m + Numerics.Ut g i j m p else 0) = 0 -/ exact if_neg h_
theorem Ub_eq (i j p m : ℕ) : (Numerics.Ub g) i j p m = (((2 : ℝ) * (Numerics.UU g i j p m)) - (Numerics.UU g j i p m)) := by
  unfold Numerics.Ub; /-> ⊢ (if (Numerics.pm g i + Numerics.pm g j + Numerics.pm g p + Numerics.pmm g m) % 2 = 0 then … else 0) = 2 * Numerics.UU g i j p m - Numerics.UU g j i p m -/ exact e_top (Gr.sub (Gr.cast (Gr.mul (Gr.zero (2 : ℝ)) (UU_gr g i j p m)) (by par) : Gr (Numerics.pm g i + Numerics.pm g j + Numerics.pm g p + Numerics.pmm g m) _) (Gr.cast (UU_gr g j i p m) (by par) : Gr (Numerics.pm g i + Numerics.pm g j + Numerics.pm g p + Numerics.pmm g m) _)) (Eq.refl (((2 : ℝ) * (Numerics.UU g i j p m)) - (Numerics.UU g j i p m)))
theorem Ub_gr (i j p m : ℕ) : Gr (Numerics.pm g i + Numerics.pm g j + Numerics.pm g p + Numerics.pmm g m) ((Numerics.Ub g) i j p m) := fun h_ => by unfold Numerics.Ub; /-> ⊢ (if (Numerics.pm g i + Numerics.pm g j + Numerics.pm g p + Numerics.pmm g m) % 2 = 0 then 2 * Numerics.UU g i j p m - Numerics.UU g j i p m else 0) = 0 -/ exact if_neg h_
theorem GY_eq (i j a d : ℕ) : (Numerics.GY g) i j a d = (∑ b ∈ Finset.range Numerics.m0, ((Numerics.Gp g i j a b) * (Numerics.YY g b d))) := by
  unfold Numerics.GY; /-> ⊢ (have par0 := (Numerics.pm g i + Numerics.pm g j + Numerics.pz g a) % 2; if (Numerics.pm g i + Numerics.pm g j + Numerics.pz g a + Numerics.pz g d) % 2 = 0 then ∑ b ∈ range (Numerics.c_m0 g par0), Numerics.Gp g i j a (Numerics.l_m0 g par0 b) * Numerics.YY g (Numerics.l_m0 g par0 b) d else 0) = … -/ exact e_top (Gr.sum Numerics.m0 fun b => (Gr.cast (Gr.mul (Gp_gr g i j a b) (YY_gr g b d)) (by par) : Gr (Numerics.pm g i + Numerics.pm g j + Numerics.pz g a + Numerics.pz g d) _)) (e_lst (lst_m0 g) (Numerics.pm g i + Numerics.pm g j + Numerics.pz g a) (fun b => Gr.cast (Gr.mr (Gp_gr g i j a b) (Numerics.YY g b d)) (by par)) fun b => (Eq.refl ((Numerics.Gp g i j a b) * (Numerics.YY g b d))))
theorem GY_gr (i j a d : ℕ) : Gr (Numerics.pm g i + Numerics.pm g j + Numerics.pz g a + Numerics.pz g d) ((Numerics.GY g) i j a d) := fun h_ => by unfold Numerics.GY; /-> ⊢ (have par0 := (Numerics.pm g i + Numerics.pm g j + Numerics.pz g a) % 2; if (Numerics.pm g i + Numerics.pm g j + Numerics.pz g a + Numerics.pz g d) % 2 = 0 then ∑ b ∈ range (Numerics.c_m0 g par0), Numerics.Gp g i j a (Numerics.l_m0 g par0 b) * Numerics.YY g (Numerics.l_m0 g par0 b) d else 0) = 0 -/ exact if_neg h_
theorem XGY_eq (i j c d : ℕ) : (Numerics.XGY g) i j c d = (∑ a ∈ Finset.range Numerics.m0, ((Numerics.GY g i j a d) * (Numerics.XX g a c))) := by
  unfold Numerics.XGY; /-> ⊢ (have par0 := (Numerics.pm g i + Numerics.pm g j + Numerics.pz g d) % 2; if (Numerics.pm g i + Numerics.pm g j + Numerics.pz g c + Numerics.pz g d) % 2 = 0 then ∑ a ∈ range (Numerics.c_m0 g par0), Numerics.GY g i j (Numerics.l_m0 g par0 a) d * Numerics.XX g (Numerics.l_m0 g par0 a) c else 0) = … -/ exact e_top (Gr.sum Numerics.m0 fun a => (Gr.cast (Gr.mul (GY_gr g i j a d) (XX_gr g a c)) (by par) : Gr (Numerics.pm g i + Numerics.pm g j + Numerics.pz g c + Numerics.pz g d) _)) (e_lst (lst_m0 g) (Numerics.pm g i + Numerics.pm g j + Numerics.pz g d) (fun a => Gr.cast (Gr.mr (GY_gr g i j a d) (Numerics.XX g a c)) (by par)) fun a => (Eq.refl ((Numerics.GY g i j a d) * (Numerics.XX g a c))))
theorem XGY_gr (i j c d : ℕ) : Gr (Numerics.pm g i + Numerics.pm g j + Numerics.pz g c + Numerics.pz g d) ((Numerics.XGY g) i j c d) := fun h_ => by unfold Numerics.XGY; /-> ⊢ (have par0 := (Numerics.pm g i + Numerics.pm g j + Numerics.pz g d) % 2; if (Numerics.pm g i + Numerics.pm g j + Numerics.pz g c + Numerics.pz g d) % 2 = 0 then ∑ a ∈ range (Numerics.c_m0 g par0), Numerics.GY g i j (Numerics.l_m0 g par0 a) d * Numerics.XX g (Numerics.l_m0 g par0 a) c else 0) = 0 -/ exact if_neg h_
theorem XtY_f_eq (i j a b : ℕ) : (Numerics.XtY_f g) i j a b = (∑ pi1 ∈ Finset.range Numerics.n2, (∑ al ∈ Finset.range Numerics.nt, ((Numerics.cT g i j al) * ((Numerics.XX g a (Numerics.z1 al pi1)) * (Numerics.YY g b (Numerics.z2 al pi1)))))) := by
  unfold Numerics.XtY_f; exact e_top (Gr.sum Numerics.n2 fun pi1 => (Gr.sum Numerics.nt fun al => (Gr.cast (Gr.mul (cT_gr g i j al) (Gr.mul (XX_gr g a (Numerics.z1 al pi1)) (YY_gr g b (Numerics.z2 al pi1)))) (by par) : Gr (Numerics.pm g i + Numerics.pm g j + Numerics.pz g a + Numerics.pz g b) _))) (e_lst (lst_n2 g) (Numerics.pz g a) (fun pi1 => Gr.cast (Gr.sum Numerics.nt fun al => (Gr.cast (Gr.ml (Numerics.cT g i j al) (Gr.mr (XX_gr g a (Numerics.z1 al pi1)) (Numerics.YY g b (Numerics.z2 al pi1)))) (by par) : Gr (Numerics.pid g pi1 + Numerics.pz g a) _)) (by par)) fun pi1 => (e_lst (lst_nt g) (Numerics.pm g i + Numerics.pm g j) (fun al => Gr.cast (Gr.mr (cT_gr g i j al) ((Numerics.XX g a (Numerics.z1 al pi1)) * (Numerics.YY g b (Numerics.z2 al pi1)))) (by par)) fun al => (Eq.refl ((Numerics.cT g i j al) * ((Numerics.XX g a (Numerics.z1 al pi1)) * (Numerics.YY g b (Numerics.z2 al pi1)))))))
theorem XtY_eq (i j a b : ℕ) : (Numerics.XtY g) i j a b = (∑ pi1 ∈ Finset.range Numerics.n2, (∑ al ∈ Finset.range Numerics.nt, ((Numerics.cT g i j al) * ((Numerics.XX g a (Numerics.z1 al pi1)) * (Numerics.YY g b (Numerics.z2 al pi1)))))) := by
  unfold Numerics.XtY Numerics.XtY_t
  --> ⊢ (if j ≤ i then if j ≤ i then Numerics.XtY_f g i j a b else 0 else if i ≤ j then Numerics.XtY_f g j i a b else 0) = …
  split_ifs
  --> h✝ : j ≤ i  ⊢ Numerics.XtY_f g i j a b = …
  · exact XtY_f_eq ..
  --> h✝¹ : ¬j ≤ i;  h✝ : i ≤ j  ⊢ Numerics.XtY_f g j i a b = …
  · rw [XtY_f_eq]; /-> ⊢ ∑ pi1 ∈ range Numerics.n2, ∑ al ∈ range Numerics.nt, Numerics.cT g j i al * … = ∑ pi1 ∈ range Numerics.n2, ∑ al ∈ range Numerics.nt, Numerics.cT g i j al * (Numerics.XX g a (Numerics.z1 al pi1) * Numerics.YY g b (Numerics.z2 al pi1)) -/ tensor [cT_sy g]
  --> h✝¹ : ¬j ≤ i;  h✝ : ¬i ≤ j
  --> ⊢ 0 = ∑ pi1 ∈ range Numerics.n2, ∑ al ∈ range Numerics.nt, Numerics.cT g i j al * (Numerics.XX g a (Numerics.z1 al pi1) * Numerics.YY g b (Numerics.z2 al pi1))
  · omega
theorem XtY_gr (i j a b : ℕ) : Gr (Numerics.pm g i + Numerics.pm g j + Numerics.pz g a + Numerics.pz g b) ((Numerics.XtY g) i j a b) := fun h_ => by rw [XtY_eq, ← XtY_f_eq]; unfold Numerics.XtY_f; exact if_neg h_
theorem Kt_eq (al be : ℕ) : (Numerics.Kt g) al be = (∑ pi1 ∈ Finset.range Numerics.n2, (∑ pi2 ∈ Finset.range Numerics.n2, ((Numerics.XX g (Numerics.z1 al pi1) (Numerics.z1 be pi2)) * (Numerics.YY g (Numerics.z2 al pi1) (Numerics.z2 be pi2))))) := by
  unfold Numerics.Kt; /-> ⊢ (if (Numerics.pid g al + Numerics.pid g be) % 2 = 0 then ∑ pi1 ∈ range Numerics.n2, ∑ pi2 ∈ range (Numerics.c_n2 g (Numerics.pid g pi1 % 2)), Numerics.XX g (Numerics.z1 al pi1) (Numerics.z1 be (Numerics.l_n2 g (Numerics.pid g pi1 % 2) pi2)) * Numerics.YY g (Numerics.z2 al pi1) (Numerics.z2 be (Numerics.l_n2 g (Numerics.pid g pi1 % 2) pi2)) else 0) = … -/ exact e_top (Gr.sum Numerics.n2 fun pi1 => (Gr.sum Numerics.n2 fun pi2 => (Gr.cast (Gr.mul (XX_gr g (Numerics.z1 al pi1) (Numerics.z1 be pi2)) (YY_gr g (Numerics.z2 al pi1) (Numerics.z2 be pi2))) (by par) : Gr (Numerics.pid g al + Numerics.pid g be) _))) (e_sum Numerics.n2 fun pi1 => (e_lst (lst_n2 g) (Numerics.pid g pi1) (fun pi2 => Gr.cast (Gr.mr (XX_gr g (Numerics.z1 al pi1) (Numerics.z1 be pi2)) (Numerics.YY g (Numerics.z2 al pi1) (Numerics.z2 be pi2))) (by par)) fun pi2 => (Eq.refl ((Numerics.XX g (Numerics.z1 al pi1) (Numerics.z1 be pi2)) * (Numerics.YY g (Numerics.z2 al pi1) (Numerics.z2 be pi2))))))
theorem Kt_gr (al be : ℕ) : Gr (Numerics.pid g al + Numerics.pid g be) ((Numerics.Kt g) al be) := fun h_ => by unfold Numerics.Kt; /-> ⊢ (if (Numerics.pid g al + Numerics.pid g be) % 2 = 0 then ∑ pi1 ∈ range Numerics.n2, ∑ pi2 ∈ range (Numerics.c_n2 g (Numerics.pid g pi1 % 2)), Numerics.XX g (Numerics.z1 al pi1) (Numerics.z1 be (Numerics.l_n2 g (Numerics.pid g pi1 % 2) pi2)) * Numerics.YY g (Numerics.z2 al pi1) (Numerics.z2 be (Numerics.l_n2 g (Numerics.pid g pi1 % 2) pi2)) else 0) = 0 -/ exact if_neg h_
theorem Ktc_eq (i j al : ℕ) : (Numerics.Ktc g) i j al = (∑ be ∈ Finset.range Numerics.nt, ((Numerics.cT g i j be) * (Numerics.Kt g al be))) := by
  unfold Numerics.Ktc; /-> ⊢ (have par0 := (Numerics.pm g i + Numerics.pm g j) % 2; if (Numerics.pid g al + Numerics.pm g i + Numerics.pm g j) % 2 = 0 then ∑ be ∈ range (Numerics.c_nt g par0), Numerics.cT g i j (Numerics.l_nt g par0 be) * Numerics.Kt g al (Numerics.l_nt g par0 be) else 0) = … -/ exact e_top (Gr.sum Numerics.nt fun be => (Gr.cast (Gr.mul (cT_gr g i j be) (Kt_gr g al be)) (by par) : Gr (Numerics.pid g al + Numerics.pm g i + Numerics.pm g j) _)) (e_lst (lst_nt g) (Numerics.pm g i + Numerics.pm g j) (fun be => Gr.cast (Gr.mr (cT_gr g i j be) (Numerics.Kt g al be)) (by par)) fun be => (Eq.refl ((Numerics.cT g i j be) * (Numerics.Kt g al be))))
theorem Ktc_gr (i j al : ℕ) : Gr (Numerics.pid g al + Numerics.pm g i + Numerics.pm g j) ((Numerics.Ktc g) i j al) := fun h_ => by unfold Numerics.Ktc; /-> ⊢ (have par0 := (Numerics.pm g i + Numerics.pm g j) % 2; if (Numerics.pid g al + Numerics.pm g i + Numerics.pm g j) % 2 = 0 then ∑ be ∈ range (Numerics.c_nt g par0), Numerics.cT g i j (Numerics.l_nt g par0 be) * Numerics.Kt g al (Numerics.l_nt g par0 be) else 0) = 0 -/ exact if_neg h_
theorem T1x_eq (i j k l : ℕ) : (Numerics.T1x g) i j k l = (∑ a ∈ Finset.range Numerics.m0, (∑ b ∈ Finset.range Numerics.m0, ((Numerics.XtY g i j a b) * (Numerics.Gp g k l a b)))) := by
  unfold Numerics.T1x; exact e_top (Gr.sum Numerics.m0 fun a => (Gr.sum Numerics.m0 fun b => (Gr.cast (Gr.mul (XtY_gr g i j a b) (Gp_gr g k l a b)) (by par) : Gr (Numerics.pm g i + Numerics.pm g j + Numerics.pm g k + Numerics.pm g l) _))) (e_sum Numerics.m0 fun a => (e_lst (lst_m0 g) (Numerics.pm g i + Numerics.pm g j + Numerics.pz g a) (fun b => Gr.cast (Gr.mr (XtY_gr g i j a b) (Numerics.Gp g k l a b)) (by par)) fun b => (Eq.refl ((Numerics.XtY g i j a b) * (Numerics.Gp g k l a b)))))
theorem T1x_gr (i j k l : ℕ) : Gr (Numerics.pm g i + Numerics.pm g j + Numerics.pm g k + Numerics.pm g l) ((Numerics.T1x g) i j k l) := fun h_ => by unfold Numerics.T1x; exact if_neg h_
theorem T1_eq (i j k l : ℕ) : (Numerics.T1 g) i j k l = ((((∑ a ∈ Finset.range Numerics.m0, (∑ b ∈ Finset.range Numerics.m0, ((Numerics.XGY g i j a b) * (Numerics.Gp g k l a b)))) + (Numerics.T1x g i j k l)) + (Numerics.T1x g k l i j)) + (∑ al ∈ Finset.range Numerics.nt, ((Numerics.cT g i j al) * (Numerics.Ktc g k l al)))) := by
  unfold Numerics.T1; exact e_top (Gr.add (Gr.add (Gr.add (Gr.sum Numerics.m0 fun a => (Gr.sum Numerics.m0 fun b => (Gr.cast (Gr.mul (XGY_gr g i j a b) (Gp_gr g k l a b)) (by par) : Gr (Numerics.pm g i + Numerics.pm g j + Numerics.pm g k + Numerics.pm g l) _))) (Gr.cast (T1x_gr g i j k l) (by par) : Gr (Numerics.pm g i + Numerics.pm g j + Numerics.pm g k + Numerics.pm g l) _)) (Gr.cast (T1x_gr g k l i j) (by par) : Gr (Numerics.pm g i + Numerics.pm g j + Numerics.pm g k + Numerics.pm g l) _)) (Gr.sum Numerics.nt fun al => (Gr.cast (Gr.mul (cT_gr g i j al) (Ktc_gr g k l al)) (by par) : Gr (Numerics.pm g i + Numerics.pm g j + Numerics.pm g k + Numerics.pm g l) _))) (e_add (e_add (e_add (e_sum Numerics.m0 fun a => (e_lst (lst_m0 g) (Numerics.pm g i + Numerics.pm g j + Numerics.pz g a) (fun b => Gr.cast (Gr.mr (XGY_gr g i j a b) (Numerics.Gp g k l a b)) (by par)) fun b => (Eq.refl ((Numerics.XGY g i j a b) * (Numerics.Gp g k l a b))))) (Eq.refl (Numerics.T1x g i j k l))) (Eq.refl (Numerics.T1x g k l i j))) (e_lst (lst_nt g) (Numerics.pm g i + Numerics.pm g j) (fun al => Gr.cast (Gr.mr (cT_gr g i j al) (Numerics.Ktc g k l al)) (by par)) fun al => (Eq.refl ((Numerics.cT g i j al) * (Numerics.Ktc g k l al)))))
theorem T1_gr (i j k l : ℕ) : Gr (Numerics.pm g i + Numerics.pm g j + Numerics.pm g k + Numerics.pm g l) ((Numerics.T1 g) i j k l) := fun h_ => by unfold Numerics.T1; exact if_neg h_
theorem G7_eq (i j a b : ℕ) : (Numerics.G7 g) i j a b = (((7 : ℝ) * (Numerics.Gp g i j a b)) - ((4 : ℝ) * (Numerics.Gp g j i a b))) := by
  unfold Numerics.G7; /-> ⊢ (if (Numerics.pm g i + Numerics.pm g j + Numerics.pz g a + Numerics.pz g b) % 2 = 0 then … else 0) = 7 * Numerics.Gp g i j a b - 4 * Numerics.Gp g j i a b -/ exact e_top (Gr.sub (Gr.cast (Gr.mul (Gr.zero (7 : ℝ)) (Gp_gr g i j a b)) (by par) : Gr (Numerics.pm g i + Numerics.pm g j + Numerics.pz g a + Numerics.pz g b) _) (Gr.cast (Gr.mul (Gr.zero (4 : ℝ)) (Gp_gr g j i a b)) (by par) : Gr (Numerics.pm g i + Numerics.pm g j + Numerics.pz g a + Numerics.pz g b) _)) (Eq.refl (((7 : ℝ) * (Numerics.Gp g i j a b)) - ((4 : ℝ) * (Numerics.Gp g j i a b))))
theorem G7_gr (i j a b : ℕ) : Gr (Numerics.pm g i + Numerics.pm g j + Numerics.pz g a + Numerics.pz g b) ((Numerics.G7 g) i j a b) := fun h_ => by unfold Numerics.G7; /-> ⊢ (if (Numerics.pm g i + Numerics.pm g j + Numerics.pz g a + Numerics.pz g b) % 2 = 0 then 7 * Numerics.Gp g i j a b - 4 * Numerics.Gp g j i a b else 0) = 0 -/ exact if_neg h_
theorem GX_eq (i j a d : ℕ) : (Numerics.GX g) i j a d = (∑ b ∈ Finset.range Numerics.m0, ((Numerics.Gp g i j a b) * (Numerics.XX g b d))) := by
  unfold Numerics.GX; /-> ⊢ (have par0 := (Numerics.pm g i + Numerics.pm g j + Numerics.pz g a) % 2; if (Numerics.pm g i + Numerics.pm g j + Numerics.pz g a + Numerics.pz g d) % 2 = 0 then ∑ b ∈ range (Numerics.c_m0 g par0), Numerics.Gp g i j a (Numerics.l_m0 g par0 b) * Numerics.XX g (Numerics.l_m0 g par0 b) d else 0) = … -/ exact e_top (Gr.sum Numerics.m0 fun b => (Gr.cast (Gr.mul (Gp_gr g i j a b) (XX_gr g b d)) (by par) : Gr (Numerics.pm g i + Numerics.pm g j + Numerics.pz g a + Numerics.pz g d) _)) (e_lst (lst_m0 g) (Numerics.pm g i + Numerics.pm g j + Numerics.pz g a) (fun b => Gr.cast (Gr.mr (Gp_gr g i j a b) (Numerics.XX g b d)) (by par)) fun b => (Eq.refl ((Numerics.Gp g i j a b) * (Numerics.XX g b d))))
theorem GX_gr (i j a d : ℕ) : Gr (Numerics.pm g i + Numerics.pm g j + Numerics.pz g a + Numerics.pz g d) ((Numerics.GX g) i j a d) := fun h_ => by unfold Numerics.GX; /-> ⊢ (have par0 := (Numerics.pm g i + Numerics.pm g j + Numerics.pz g a) % 2; if (Numerics.pm g i + Numerics.pm g j + Numerics.pz g a + Numerics.pz g d) % 2 = 0 then ∑ b ∈ range (Numerics.c_m0 g par0), Numerics.Gp g i j a (Numerics.l_m0 g par0 b) * Numerics.XX g (Numerics.l_m0 g par0 b) d else 0) = 0 -/ exact if_neg h_
theorem GA_eq (i j a d : ℕ) : (Numerics.GA g) i j a d = (∑ b ∈ Finset.range Numerics.m0, ((Numerics.Gp g i j a b) * (Numerics.YA g b d))) := by
  unfold Numerics.GA; /-> ⊢ (have par0 := (Numerics.pm g i + Numerics.pm g j + Numerics.pz g a) % 2; if (Numerics.pm g i + Numerics.pm g j + Numerics.pz g a + Numerics.pz g d) % 2 = 0 then ∑ b ∈ range (Numerics.c_m0 g par0), Numerics.Gp g i j a (Numerics.l_m0 g par0 b) * Numerics.YA g (Numerics.l_m0 g par0 b) d else 0) = … -/ exact e_top (Gr.sum Numerics.m0 fun b => (Gr.cast (Gr.mul (Gp_gr g i j a b) (YA_gr g b d)) (by par) : Gr (Numerics.pm g i + Numerics.pm g j + Numerics.pz g a + Numerics.pz g d) _)) (e_lst (lst_m0 g) (Numerics.pm g i + Numerics.pm g j + Numerics.pz g a) (fun b => Gr.cast (Gr.mr (Gp_gr g i j a b) (Numerics.YA g b d)) (by par)) fun b => (Eq.refl ((Numerics.Gp g i j a b) * (Numerics.YA g b d))))
theorem GA_gr (i j a d : ℕ) : Gr (Numerics.pm g i + Numerics.pm g j + Numerics.pz g a + Numerics.pz g d) ((Numerics.GA g) i j a d) := fun h_ => by unfold Numerics.GA; /-> ⊢ (have par0 := (Numerics.pm g i + Numerics.pm g j + Numerics.pz g a) % 2; if (Numerics.pm g i + Numerics.pm g j + Numerics.pz g a + Numerics.pz g d) % 2 = 0 then ∑ b ∈ range (Numerics.c_m0 g par0), Numerics.Gp g i j a (Numerics.l_m0 g par0 b) * Numerics.YA g (Numerics.l_m0 g par0 b) d else 0) = 0 -/ exact if_neg h_
theorem GW_eq (i j c d : ℕ) : (Numerics.GW g) i j c d = (((∑ a ∈ Finset.range Numerics.m0, ((Numerics.GX g i j a d) * (Numerics.XX g a c))) / ((4 : ℝ) * (Numerics.xb g))) + (∑ a ∈ Finset.range Numerics.m0, ((Numerics.GA g i j a d) * (Numerics.XR g a c)))) := by
  unfold Numerics.GW; exact e_top (Gr.add (Gr.div (Gr.sum Numerics.m0 fun a => (Gr.cast (Gr.mul (GX_gr g i j a d) (XX_gr g a c)) (by par) : Gr (Numerics.pm g i + Numerics.pm g j + Numerics.pz g c + Numerics.pz g d) _)) ((4 : ℝ) * (Numerics.xb g))) (Gr.sum Numerics.m0 fun a => (Gr.cast (Gr.mul (GA_gr g i j a d) (XR_gr g a c)) (by par) : Gr (Numerics.pm g i + Numerics.pm g j + Numerics.pz g c + Numerics.pz g d) _))) (e_add (e_div (e_lst (lst_m0 g) (Numerics.pm g i + Numerics.pm g j + Numerics.pz g d) (fun a => Gr.cast (Gr.mr (GX_gr g i j a d) (Numerics.XX g a c)) (by par)) fun a => (Eq.refl ((Numerics.GX g i j a d) * (Numerics.XX g a c)))) (Eq.refl ((4 : ℝ) * (Numerics.xb g)))) (e_lst (lst_m0 g) (Numerics.pm g i + Numerics.pm g j + Numerics.pz g d) (fun a => Gr.cast (Gr.mr (GA_gr g i j a d) (Numerics.XR g a c)) (by par)) fun a => (Eq.refl ((Numerics.GA g i j a d) * (Numerics.XR g a c)))))
theorem GW_gr (i j c d : ℕ) : Gr (Numerics.pm g i + Numerics.pm g j + Numerics.pz g c + Numerics.pz g d) ((Numerics.GW g) i j c d) := fun h_ => by unfold Numerics.GW; exact if_neg h_
theorem Gs_eq (a b I0 : ℕ) : (Numerics.Gs g) a b I0 = ((Numerics.wt g I0) * ((Numerics.G7 g (Numerics.pp I0) (Numerics.pq I0) a b) + (Numerics.G7 g (Numerics.pq I0) (Numerics.pp I0) a b))) := by
  unfold Numerics.Gs; /-> ⊢ (if (Numerics.pm g (Numerics.pp I0) + Numerics.pm g (Numerics.pq I0) + Numerics.pz g a + Numerics.pz g b) % 2 = 0 then … else 0) = Numerics.wt g I0 * (Numerics.G7 g (Numerics.pp I0) (Numerics.pq I0) a b + Numerics.G7 g (Numerics.pq I0) (Numerics.pp I0) a b) -/ exact e_top (Gr.cast (Gr.mul (Gr.zero (Numerics.wt g I0)) (Gr.add (Gr.cast (G7_gr g (Numerics.pp I0) (Numerics.pq I0) a b) (by par) : Gr (Numerics.pm g (Numerics.pp I0) + Numerics.pm g (Numerics.pq I0) + Numerics.pz g a + Numerics.pz g b) _) (Gr.cast (G7_gr g (Numerics.pq I0) (Numerics.pp I0) a b) (by par) : Gr (Numerics.pm g (Numerics.pp I0) + Numerics.pm g (Numerics.pq I0) + Numerics.pz g a + Numerics.pz g b) _))) (by par) : Gr (Numerics.pm g (Numerics.pp I0) + Numerics.pm g (Numerics.pq I0) + Numerics.pz g a + Numerics.pz g b) _) (Eq.refl ((Numerics.wt g I0) * ((Numerics.G7 g (Numerics.pp I0) (Numerics.pq I0) a b) + (Numerics.G7 g (Numerics.pq I0) (Numerics.pp I0) a b))))
theorem Gs_gr (a b I0 : ℕ) : Gr (Numerics.pm g (Numerics.pp I0) + Numerics.pm g (Numerics.pq I0) + Numerics.pz g a + Numerics.pz g b) ((Numerics.Gs g) a b I0) := fun h_ => by unfold Numerics.Gs; /-> ⊢ (if (Numerics.pm g (Numerics.pp I0) + Numerics.pm g (Numerics.pq I0) + Numerics.pz g a + Numerics.pz g b) % 2 = 0 then Numerics.wt g I0 * (Numerics.G7 g (Numerics.pp I0) (Numerics.pq I0) a b + Numerics.G7 g (Numerics.pq I0) (Numerics.pp I0) a b) else 0) = 0 -/ exact if_neg h_
theorem cs_eq (al I0 : ℕ) : (Numerics.cs g) al I0 = (Numerics.cT g (Numerics.pp I0) (Numerics.pq I0) al) := by
  unfold Numerics.cs; /-> ⊢ (if (Numerics.pid g al + Numerics.pm g (Numerics.pp I0) + Numerics.pm g (Numerics.pq I0)) % 2 = 0 then … else 0) = Numerics.cT g (Numerics.pp I0) (Numerics.pq I0) al -/ exact e_top (Gr.cast (cT_gr g (Numerics.pp I0) (Numerics.pq I0) al) (by par) : Gr (Numerics.pid g al + Numerics.pm g (Numerics.pp I0) + Numerics.pm g (Numerics.pq I0)) _) (Eq.refl (Numerics.cT g (Numerics.pp I0) (Numerics.pq I0) al))
theorem cs_gr (al I0 : ℕ) : Gr (Numerics.pid g al + Numerics.pm g (Numerics.pp I0) + Numerics.pm g (Numerics.pq I0)) ((Numerics.cs g) al I0) := fun h_ => by unfold Numerics.cs; /-> ⊢ (if (Numerics.pid g al + Numerics.pm g (Numerics.pp I0) + Numerics.pm g (Numerics.pq I0)) % 2 = 0 then Numerics.cT g (Numerics.pp I0) (Numerics.pq I0) al else 0) = 0 -/ exact if_neg h_
theorem cw_eq (al I0 : ℕ) : (Numerics.cw g) al I0 = (((6 : ℝ) * (Numerics.wt g I0)) * (Numerics.cs g al I0)) := by
  unfold Numerics.cw; /-> ⊢ (if (Numerics.pid g al + Numerics.pm g (Numerics.pp I0) + Numerics.pm g (Numerics.pq I0)) % 2 = 0 then … else 0) = 6 * Numerics.wt g I0 * Numerics.cs g al I0 -/ exact e_top (Gr.cast (Gr.mul (Gr.zero ((6 : ℝ) * (Numerics.wt g I0))) (cs_gr g al I0)) (by par) : Gr (Numerics.pid g al + Numerics.pm g (Numerics.pp I0) + Numerics.pm g (Numerics.pq I0)) _) (Eq.refl (((6 : ℝ) * (Numerics.wt g I0)) * (Numerics.cs g al I0)))
theorem cw_gr (al I0 : ℕ) : Gr (Numerics.pid g al + Numerics.pm g (Numerics.pp I0) + Numerics.pm g (Numerics.pq I0)) ((Numerics.cw g) al I0) := fun h_ => by unfold Numerics.cw; /-> ⊢ (if (Numerics.pid g al + Numerics.pm g (Numerics.pp I0) + Numerics.pm g (Numerics.pq I0)) % 2 = 0 then 6 * Numerics.wt g I0 * Numerics.cs g al I0 else 0) = 0 -/ exact if_neg h_
theorem xc_eq (al : ℕ) : (Numerics.xc g) al = (∑ a ∈ Finset.range Numerics.m0, (∑ b ∈ Finset.range Numerics.m0, ((∑ I0 ∈ Finset.range Numerics.ns, ((Numerics.cs g al I0) * (Numerics.Gs g a b I0))) * (∑ pi1 ∈ Finset.range Numerics.n2, ((((Numerics.XX g a (Numerics.z1 al pi1)) * (Numerics.XX g b (Numerics.z2 al pi1))) / ((4 : ℝ) * (Numerics.xb g))) + ((Numerics.XR g a (Numerics.z1 al pi1)) * (Numerics.YA g b (Numerics.z2 al pi1)))))))) := by
  unfold Numerics.xc; exact (e_sum Numerics.m0 fun a => (e_lst (lst_m0 g) (Numerics.pid g al + Numerics.pz g a) (fun b => Gr.cast (Gr.mr (Gr.sum Numerics.ns fun I0 => (Gr.cast (Gr.mul (cs_gr g al I0) (Gs_gr g a b I0)) (by par) : Gr (Numerics.pid g al + Numerics.pz g a + Numerics.pz g b) _)) (∑ pi1 ∈ Finset.range Numerics.n2, ((((Numerics.XX g a (Numerics.z1 al pi1)) * (Numerics.XX g b (Numerics.z2 al pi1))) / ((4 : ℝ) * (Numerics.xb g))) + ((Numerics.XR g a (Numerics.z1 al pi1)) * (Numerics.YA g b (Numerics.z2 al pi1)))))) (by par)) fun b => (e_mul (e_lst (lst_ns g) (Numerics.pid g al) (fun I0 => Gr.cast (Gr.mr (cs_gr g al I0) (Numerics.Gs g a b I0)) (by par)) fun I0 => (Eq.refl ((Numerics.cs g al I0) * (Numerics.Gs g a b I0)))) (Eq.refl (∑ pi1 ∈ Finset.range Numerics.n2, ((((Numerics.XX g a (Numerics.z1 al pi1)) * (Numerics.XX g b (Numerics.z2 al pi1))) / ((4 : ℝ) * (Numerics.xb g))) + ((Numerics.XR g a (Numerics.z1 al pi1)) * (Numerics.YA g b (Numerics.z2 al pi1)))))))))
theorem xt_eq (al : ℕ) : (Numerics.xt g) al = (∑ be ∈ Finset.range Numerics.nt, ((∑ I0 ∈ Finset.range Numerics.ns, ((Numerics.cs g al I0) * (Numerics.cw g be I0))) * (∑ pi1 ∈ Finset.range Numerics.n2, (∑ pi2 ∈ Finset.range Numerics.n2, ((((Numerics.XX g (Numerics.z1 al pi1) (Numerics.z1 be pi2)) * (Numerics.XX g (Numerics.z2 al pi1) (Numerics.z2 be pi2))) / ((4 : ℝ) * (Numerics.xb g))) + ((Numerics.XR g (Numerics.z1 al pi1) (Numerics.z1 be pi2)) * (Numerics.YA g (Numerics.z2 al pi1) (Numerics.z2 be pi2)))))))) := by
  unfold Numerics.xt; exact (e_lst (lst_nt g) (Numerics.pid g al) (fun be => Gr.cast (Gr.mr (Gr.sum Numerics.ns fun I0 => (Gr.cast (Gr.mul (cs_gr g al I0) (cw_gr g be I0)) (by par) : Gr (Numerics.pid g al + Numerics.pid g be) _)) (∑ pi1 ∈ Finset.range Numerics.n2, (∑ pi2 ∈ Finset.range Numerics.n2, ((((Numerics.XX g (Numerics.z1 al pi1) (Numerics.z1 be pi2)) * (Numerics.XX g (Numerics.z2 al pi1) (Numerics.z2 be pi2))) / ((4 : ℝ) * (Numerics.xb g))) + ((Numerics.XR g (Numerics.z1 al pi1) (Numerics.z1 be pi2)) * (Numerics.YA g (Numerics.z2 al pi1) (Numerics.z2 be pi2))))))) (by par)) fun be => (e_mul (e_lst (lst_ns g) (Numerics.pid g al) (fun I0 => Gr.cast (Gr.mr (cs_gr g al I0) (Numerics.cw g be I0)) (by par)) fun I0 => (Eq.refl ((Numerics.cs g al I0) * (Numerics.cw g be I0)))) (Eq.refl (∑ pi1 ∈ Finset.range Numerics.n2, (∑ pi2 ∈ Finset.range Numerics.n2, ((((Numerics.XX g (Numerics.z1 al pi1) (Numerics.z1 be pi2)) * (Numerics.XX g (Numerics.z2 al pi1) (Numerics.z2 be pi2))) / ((4 : ℝ) * (Numerics.xb g))) + ((Numerics.XR g (Numerics.z1 al pi1) (Numerics.z1 be pi2)) * (Numerics.YA g (Numerics.z2 al pi1) (Numerics.z2 be pi2)))))))))
theorem xR_eq  : (Numerics.xR g)  = ((∑ i ∈ Finset.range Numerics.no, (∑ j ∈ Finset.range Numerics.no, (∑ a ∈ Finset.range Numerics.m0, (∑ b ∈ Finset.range Numerics.m0, ((Numerics.GW g i j a b) * (Numerics.G7 g i j a b)))))) + (∑ al ∈ Finset.range Numerics.nt, (((2 : ℝ) * (Numerics.xc g al)) + (Numerics.xt g al)))) := by
  unfold Numerics.xR; exact (e_add (e_sum Numerics.no fun i => (e_sum Numerics.no fun j => (e_sum Numerics.m0 fun a => (e_lst (lst_m0 g) (Numerics.pm g i + Numerics.pm g j + Numerics.pz g a) (fun b => Gr.cast (Gr.mr (GW_gr g i j a b) (Numerics.G7 g i j a b)) (by par)) fun b => (Eq.refl ((Numerics.GW g i j a b) * (Numerics.G7 g i j a b))))))) (Eq.refl (∑ al ∈ Finset.range Numerics.nt, (((2 : ℝ) * (Numerics.xc g al)) + (Numerics.xt g al)))))
theorem UJ_eq (i j k z : ℕ) : (Numerics.UJ g) i j k z = (∑ m ∈ Finset.range Numerics.nm, ((Numerics.Ub g i j k m) * (Numerics.Jm g z m))) := by
  unfold Numerics.UJ; /-> ⊢ (have par0 := (Numerics.pm g i + Numerics.pm g j + Numerics.pm g k) % 2; if (Numerics.pm g i + Numerics.pm g j + Numerics.pm g k + Numerics.pz g z) % 2 = 0 then ∑ m ∈ range (Numerics.c_nm g par0), Numerics.Ub g i j k (Numerics.l_nm g par0 m) * Numerics.Jm g z (Numerics.l_nm g par0 m) else 0) = … -/ exact e_top (Gr.sum Numerics.nm fun m => (Gr.cast (Gr.mul (Ub_gr g i j k m) (Jm_gr g z m)) (by par) : Gr (Numerics.pm g i + Numerics.pm g j + Numerics.pm g k + Numerics.pz g z) _)) (e_lst (lst_nm g) (Numerics.pm g i + Numerics.pm g j + Numerics.pm g k) (fun m => Gr.cast (Gr.mr (Ub_gr g i j k m) (Numerics.Jm g z m)) (by par)) fun m => (Eq.refl ((Numerics.Ub g i j k m) * (Numerics.Jm g z m))))
theorem UJ_gr (i j k z : ℕ) : Gr (Numerics.pm g i + Numerics.pm g j + Numerics.pm g k + Numerics.pz g z) ((Numerics.UJ g) i j k z) := fun h_ => by unfold Numerics.UJ; /-> ⊢ (have par0 := (Numerics.pm g i + Numerics.pm g j + Numerics.pm g k) % 2; if (Numerics.pm g i + Numerics.pm g j + Numerics.pm g k + Numerics.pz g z) % 2 = 0 then ∑ m ∈ range (Numerics.c_nm g par0), Numerics.Ub g i j k (Numerics.l_nm g par0 m) * Numerics.Jm g z (Numerics.l_nm g par0 m) else 0) = 0 -/ exact if_neg h_
theorem omM_eq (k b : ℕ) : (Numerics.omM g) k b = ((∑ i ∈ Finset.range Numerics.no, (∑ j ∈ Finset.range Numerics.no, (∑ a ∈ Finset.range Numerics.m0, ((Numerics.Gp g i j a b) * (Numerics.UJ g i j k a))))) / (2 : ℝ)) := by
  unfold Numerics.omM; /-> ⊢ (if (Numerics.pm g k + Numerics.pz g b) % 2 = 0 then (∑ i ∈ range Numerics.no, ∑ j ∈ range Numerics.no, ∑ a ∈ range (Numerics.c_m0 g ((Numerics.pm g i + Numerics.pm g j + Numerics.pz g b) % 2)), Numerics.Gp g i j (Numerics.l_m0 g ((Numerics.pm g i + Numerics.pm g j + Numerics.pz g b) % 2) a) b * Numerics.UJ g i j k (Numerics.l_m0 g ((Numerics.pm g i + Numerics.pm g j + Numerics.pz g b) % 2) a)) / 2 else 0) = … -/ exact e_top (Gr.div (Gr.sum Numerics.no fun i => (Gr.sum Numerics.no fun j => (Gr.sum Numerics.m0 fun a => (Gr.cast (Gr.mul (Gp_gr g i j a b) (UJ_gr g i j k a)) (by par) : Gr (Numerics.pm g k + Numerics.pz g b) _)))) (2 : ℝ)) (e_div (e_sum Numerics.no fun i => (e_sum Numerics.no fun j => (e_lst (lst_m0 g) (Numerics.pm g i + Numerics.pm g j + Numerics.pz g b) (fun a => Gr.cast (Gr.mr (Gp_gr g i j a b) (Numerics.UJ g i j k a)) (by par)) fun a => (Eq.refl ((Numerics.Gp g i j a b) * (Numerics.UJ g i j k a)))))) (Eq.refl (2 : ℝ)))
theorem omM_gr (k b : ℕ) : Gr (Numerics.pm g k + Numerics.pz g b) ((Numerics.omM g) k b) := fun h_ => by unfold Numerics.omM; /-> ⊢ (if (Numerics.pm g k + Numerics.pz g b) % 2 = 0 then (∑ i ∈ range Numerics.no, ∑ j ∈ range Numerics.no, ∑ a ∈ range (Numerics.c_m0 g ((Numerics.pm g i + Numerics.pm g j + Numerics.pz g b) % 2)), Numerics.Gp g i j (Numerics.l_m0 g ((Numerics.pm g i + Numerics.pm g j + Numerics.pz g b) % 2) a) b * Numerics.UJ g i j k (Numerics.l_m0 g ((Numerics.pm g i + Numerics.pm g j + Numerics.pz g b) % 2) a)) / 2 else 0) = 0 -/ exact if_neg h_
theorem omT_eq (k al pi1 : ℕ) : (Numerics.omT g) k al pi1 = ((∑ i ∈ Finset.range Numerics.no, (∑ j ∈ Finset.range Numerics.no, ((Numerics.cT g i j al) * (Numerics.UJ g i j k (Numerics.z1 al pi1))))) / (2 : ℝ)) := by
  unfold Numerics.omT; /-> ⊢ (if (Numerics.pid g al + Numerics.pid g pi1 + Numerics.pm g k) % 2 = 0 then (∑ i ∈ range Numerics.no, ∑ j ∈ range (Numerics.c_no g ((Numerics.pid g al + Numerics.pm g i) % 2)), Numerics.cT g i (Numerics.l_no g ((Numerics.pid g al + Numerics.pm g i) % 2) j) al * Numerics.UJ g i (Numerics.l_no g ((Numerics.pid g al + Numerics.pm g i) % 2) j) k (Numerics.z1 al pi1)) / 2 else 0) = … -/ exact e_top (Gr.div (Gr.sum Numerics.no fun i => (Gr.sum Numerics.no fun j => (Gr.cast (Gr.mul (cT_gr g i j al) (UJ_gr g i j k (Numerics.z1 al pi1))) (by par) : Gr (Numerics.pid g al + Numerics.pid g pi1 + Numerics.pm g k) _))) (2 : ℝ)) (e_div (e_sum Numerics.no fun i => (e_lst (lst_no g) (Numerics.pid g al + Numerics.pm g i) (fun j => Gr.cast (Gr.mr (cT_gr g i j al) (Numerics.UJ g i j k (Numerics.z1 al pi1))) (by par)) fun j => (Eq.refl ((Numerics.cT g i j al) * (Numerics.UJ g i j k (Numerics.z1 al pi1)))))) (Eq.refl (2 : ℝ)))
theorem omT_gr (k al pi1 : ℕ) : Gr (Numerics.pid g al + Numerics.pid g pi1 + Numerics.pm g k) ((Numerics.omT g) k al pi1) := fun h_ => by unfold Numerics.omT; /-> ⊢ (if (Numerics.pid g al + Numerics.pid g pi1 + Numerics.pm g k) % 2 = 0 then (∑ i ∈ range Numerics.no, ∑ j ∈ range (Numerics.c_no g ((Numerics.pid g al + Numerics.pm g i) % 2)), Numerics.cT g i (Numerics.l_no g ((Numerics.pid g al + Numerics.pm g i) % 2) j) al * Numerics.UJ g i (Numerics.l_no g ((Numerics.pid g al + Numerics.pm g i) % 2) j) k (Numerics.z1 al pi1)) / 2 else 0) = 0 -/ exact if_neg h_
theorem om_eq (k w : ℕ) : (Numerics.om g) k w = (((if w < Numerics.m0 then (Numerics.omM g k w) else (0 : ℝ)) + (∑ pi1 ∈ Finset.range Numerics.n2, (∑ al ∈ Finset.range Numerics.nt, (if (Numerics.z2 al pi1) = w then (Numerics.omT g k al pi1) else (0 : ℝ))))) - (∑ m ∈ Finset.range Numerics.nm, ((Numerics.l0 g m k) * (Numerics.Cz g m w)))) := by
  unfold Numerics.om; /-> ⊢ (have par0 := Numerics.pm g k % 2; if (Numerics.pm g k + Numerics.pz g w) % 2 = 0 then … - ∑ m ∈ range (Numerics.c_nm g par0), Numerics.l0 g (Numerics.l_nm g par0 m) k * Numerics.Cz g (Numerics.l_nm g par0 m) w else 0) = ((if w < Numerics.m0 then Numerics.omM g k w else 0) + ∑ pi1 ∈ range Numerics.n2, ∑ al ∈ range Numerics.nt, if Numerics.z2 al pi1 = w then Numerics.omT g k al pi1 else 0) - … -/ exact e_top (Gr.sub (Gr.add (Gr.cast (Gr.ite (w < Numerics.m0) (omM_gr g k w)) (by par) : Gr (Numerics.pm g k + Numerics.pz g w) _) (Gr.sum Numerics.n2 fun pi1 => (Gr.sum Numerics.nt fun al => (Gr.dl (c := (Numerics.z2 al pi1) = w) (omT_gr g k al pi1) (fun e_ => by have e2_ := congrArg (Numerics.pz g) e_; revert e2_; clear e_; par) : Gr (Numerics.pm g k + Numerics.pz g w) _)))) (Gr.sum Numerics.nm fun m => (Gr.cast (Gr.mul (l0_gr g m k) (Cz_gr g m w)) (by par) : Gr (Numerics.pm g k + Numerics.pz g w) _))) (e_sub (Eq.refl ((if w < Numerics.m0 then (Numerics.omM g k w) else (0 : ℝ)) + (∑ pi1 ∈ Finset.range Numerics.n2, (∑ al ∈ Finset.range Numerics.nt, (if (Numerics.z2 al pi1) = w then (Numerics.omT g k al pi1) else (0 : ℝ)))))) (e_lst (lst_nm g) (Numerics.pm g k) (fun m => Gr.cast (Gr.mr (l0_gr g m k) (Numerics.Cz g m w)) (by par)) fun m => (Eq.refl ((Numerics.l0 g m k) * (Numerics.Cz g m w)))))
theorem om_gr (k w : ℕ) : Gr (Numerics.pm g k + Numerics.pz g w) ((Numerics.om g) k w) := fun h_ => by unfold Numerics.om; /-> ⊢ (have par0 := Numerics.pm g k % 2; if (Numerics.pm g k + Numerics.pz g w) % 2 = 0 then ((if w < Numerics.m0 then Numerics.omM g k w else 0) + ∑ pi1 ∈ range Numerics.n2, ∑ al ∈ range Numerics.nt, if Numerics.z2 al pi1 = w then Numerics.omT g k al pi1 else 0) - ∑ m ∈ range (Numerics.c_nm g par0), Numerics.l0 g (Numerics.l_nm g par0 m) k * Numerics.Cz g (Numerics.l_nm g par0 m) w else 0) = 0 -/ exact if_neg h_
theorem omJ_eq (k u : ℕ) : (Numerics.omJ g) k u = (∑ w ∈ Finset.range Numerics.nz, ((Numerics.om g k w) * (Numerics.Jz g w u))) := by
  unfold Numerics.omJ; /-> ⊢ (have par0 := Numerics.pm g k % 2; if (Numerics.pm g k + Numerics.pm g u) % 2 = 0 then ∑ w ∈ range (Numerics.c_nz g par0), Numerics.om g k (Numerics.l_nz g par0 w) * Numerics.Jz g (Numerics.l_nz g par0 w) u else 0) = … -/ exact e_top (Gr.sum Numerics.nz fun w => (Gr.cast (Gr.mul (om_gr g k w) (Jz_gr g w u)) (by par) : Gr (Numerics.pm g k + Numerics.pm g u) _)) (e_lst (lst_nz g) (Numerics.pm g k) (fun w => Gr.cast (Gr.mr (om_gr g k w) (Numerics.Jz g w u)) (by par)) fun w => (Eq.refl ((Numerics.om g k w) * (Numerics.Jz g w u))))
theorem omJ_gr (k u : ℕ) : Gr (Numerics.pm g k + Numerics.pm g u) ((Numerics.omJ g) k u) := fun h_ => by unfold Numerics.omJ; /-> ⊢ (have par0 := Numerics.pm g k % 2; if (Numerics.pm g k + Numerics.pm g u) % 2 = 0 then ∑ w ∈ range (Numerics.c_nz g par0), Numerics.om g k (Numerics.l_nz g par0 w) * Numerics.Jz g (Numerics.l_nz g par0 w) u else 0) = 0 -/ exact if_neg h_
theorem omX_eq (k w : ℕ) : (Numerics.omX g) k w = (∑ z ∈ Finset.range Numerics.nz, ((Numerics.om g k z) * (Numerics.XO g z w))) := by
  unfold Numerics.omX; /-> ⊢ (have par0 := Numerics.pm g k % 2; if (Numerics.pm g k + Numerics.pz g w) % 2 = 0 then ∑ z ∈ range (Numerics.c_nz g par0), Numerics.om g k (Numerics.l_nz g par0 z) * Numerics.XO g (Numerics.l_nz g par0 z) w else 0) = … -/ exact e_top (Gr.sum Numerics.nz fun z => (Gr.cast (Gr.mul (om_gr g k z) (XO_gr g z w)) (by par) : Gr (Numerics.pm g k + Numerics.pz g w) _)) (e_lst (lst_nz g) (Numerics.pm g k) (fun z => Gr.cast (Gr.mr (om_gr g k z) (Numerics.XO g z w)) (by par)) fun z => (Eq.refl ((Numerics.om g k z) * (Numerics.XO g z w))))
theorem omX_gr (k w : ℕ) : Gr (Numerics.pm g k + Numerics.pz g w) ((Numerics.omX g) k w) := fun h_ => by unfold Numerics.omX; /-> ⊢ (have par0 := Numerics.pm g k % 2; if (Numerics.pm g k + Numerics.pz g w) % 2 = 0 then ∑ z ∈ range (Numerics.c_nz g par0), Numerics.om g k (Numerics.l_nz g par0 z) * Numerics.XO g (Numerics.l_nz g par0 z) w else 0) = 0 -/ exact if_neg h_
theorem omZ_eq (k l : ℕ) : (Numerics.omZ g) k l = (∑ w ∈ Finset.range Numerics.nz, ((Numerics.omX g k w) * (Numerics.om g l w))) := by
  unfold Numerics.omZ; /-> ⊢ (have par0 := Numerics.pm g k % 2; if (Numerics.pm g k + Numerics.pm g l) % 2 = 0 then ∑ w ∈ range (Numerics.c_nz g par0), Numerics.omX g k (Numerics.l_nz g par0 w) * Numerics.om g l (Numerics.l_nz g par0 w) else 0) = … -/ exact e_top (Gr.sum Numerics.nz fun w => (Gr.cast (Gr.mul (omX_gr g k w) (om_gr g l w)) (by par) : Gr (Numerics.pm g k + Numerics.pm g l) _)) (e_lst (lst_nz g) (Numerics.pm g k) (fun w => Gr.cast (Gr.mr (omX_gr g k w) (Numerics.om g l w)) (by par)) fun w => (Eq.refl ((Numerics.omX g k w) * (Numerics.om g l w))))
theorem omZ_gr (k l : ℕ) : Gr (Numerics.pm g k + Numerics.pm g l) ((Numerics.omZ g) k l) := fun h_ => by unfold Numerics.omZ; /-> ⊢ (have par0 := Numerics.pm g k % 2; if (Numerics.pm g k + Numerics.pm g l) % 2 = 0 then ∑ w ∈ range (Numerics.c_nz g par0), Numerics.omX g k (Numerics.l_nz g par0 w) * Numerics.om g l (Numerics.l_nz g par0 w) else 0) = 0 -/ exact if_neg h_
theorem Ms_f_eq (p j q k : ℕ) : (Numerics.Ms_f g) p j q k = (∑ i ∈ Finset.range Numerics.no, (∑ m ∈ Finset.range Numerics.nm, ((Numerics.Ub g i j p m) * (Numerics.Ub g i k q m)))) := by
  unfold Numerics.Ms_f; /-> ⊢ (if (Numerics.pm g j + Numerics.pm g k + Numerics.pm g p + Numerics.pm g q) % 2 = 0 then ∑ i ∈ range Numerics.no, ∑ m ∈ range (Numerics.c_nm g ((Numerics.pm g i + Numerics.pm g j + Numerics.pm g p) % 2)), Numerics.Ub g i j p (Numerics.l_nm g ((Numerics.pm g i + Numerics.pm g j + Numerics.pm g p) % 2) m) * Numerics.Ub g i k q (Numerics.l_nm g ((Numerics.pm g i + Numerics.pm g j + Numerics.pm g p) % 2) m) else 0) = … -/ exact e_top (Gr.sum Numerics.no fun i => (Gr.sum Numerics.nm fun m => (Gr.cast (Gr.mul (Ub_gr g i j p m) (Ub_gr g i k q m)) (by par) : Gr (Numerics.pm g j + Numerics.pm g k + Numerics.pm g p + Numerics.pm g q) _))) (e_sum Numerics.no fun i => (e_lst (lst_nm g) (Numerics.pm g i + Numerics.pm g j + Numerics.pm g p) (fun m => Gr.cast (Gr.mr (Ub_gr g i j p m) (Numerics.Ub g i k q m)) (by par)) fun m => (Eq.refl ((Numerics.Ub g i j p m) * (Numerics.Ub g i k q m)))))
theorem Ms_eq (p j q k : ℕ) : (Numerics.Ms g) p j q k = (∑ i ∈ Finset.range Numerics.no, (∑ m ∈ Finset.range Numerics.nm, ((Numerics.Ub g i j p m) * (Numerics.Ub g i k q m)))) := by
  unfold Numerics.Ms Numerics.Ms_t
  --> ⊢ (if q ≤ p then if q ≤ p then Numerics.Ms_f g p j q k else 0 else if p ≤ q then Numerics.Ms_f g q k p j else 0) = …
  split_ifs
  --> h✝ : q ≤ p  ⊢ Numerics.Ms_f g p j q k = …
  · exact Ms_f_eq ..
  --> h✝¹ : ¬q ≤ p;  h✝ : p ≤ q  ⊢ Numerics.Ms_f g q k p j = …
  · rw [Ms_f_eq]; /-> ⊢ ∑ i ∈ range Numerics.no, ∑ m ∈ range Numerics.nm, Numerics.Ub g i k q m * Numerics.Ub g i j p m = … -/ tensor [cT_sy g]
  --> h✝¹ : ¬q ≤ p;  h✝ : ¬p ≤ q
  --> ⊢ 0 = ∑ i ∈ range Numerics.no, ∑ m ∈ range Numerics.nm, Numerics.Ub g i j p m * Numerics.Ub g i k q m
  · omega
theorem Ms_gr (p j q k : ℕ) : Gr (Numerics.pm g j + Numerics.pm g k + Numerics.pm g p + Numerics.pm g q) ((Numerics.Ms g) p j q k) := fun h_ => by rw [Ms_eq, ← Ms_f_eq]; unfold Numerics.Ms_f; /-> ⊢ (if (Numerics.pm g j + Numerics.pm g k + Numerics.pm g p + Numerics.pm g q) % 2 = 0 then ∑ i ∈ range Numerics.no, ∑ m ∈ range (Numerics.c_nm g ((Numerics.pm g i + Numerics.pm g j + Numerics.pm g p) % 2)), Numerics.Ub g i j p (Numerics.l_nm g ((Numerics.pm g i + Numerics.pm g j + Numerics.pm g p) % 2) m) * Numerics.Ub g i k q (Numerics.l_nm g ((Numerics.pm g i + Numerics.pm g j + Numerics.pm g p) % 2) m) else 0) = 0 -/ exact if_neg h_
theorem Mt_f_eq (p j q k : ℕ) : (Numerics.Mt_f g) p j q k = (∑ i ∈ Finset.range Numerics.no, (∑ m ∈ Finset.range Numerics.nm, ((Numerics.UU g j i p m) * (Numerics.UU g k i q m)))) := by
  unfold Numerics.Mt_f; /-> ⊢ (if (Numerics.pm g j + Numerics.pm g k + Numerics.pm g p + Numerics.pm g q) % 2 = 0 then ∑ i ∈ range Numerics.no, ∑ m ∈ range (Numerics.c_nm g ((Numerics.pm g i + Numerics.pm g j + Numerics.pm g p) % 2)), Numerics.UU g j i p (Numerics.l_nm g ((Numerics.pm g i + Numerics.pm g j + Numerics.pm g p) % 2) m) * Numerics.UU g k i q (Numerics.l_nm g ((Numerics.pm g i + Numerics.pm g j + Numerics.pm g p) % 2) m) else 0) = … -/ exact e_top (Gr.sum Numerics.no fun i => (Gr.sum Numerics.nm fun m => (Gr.cast (Gr.mul (UU_gr g j i p m) (UU_gr g k i q m)) (by par) : Gr (Numerics.pm g j + Numerics.pm g k + Numerics.pm g p + Numerics.pm g q) _))) (e_sum Numerics.no fun i => (e_lst (lst_nm g) (Numerics.pm g i + Numerics.pm g j + Numerics.pm g p) (fun m => Gr.cast (Gr.mr (UU_gr g j i p m) (Numerics.UU g k i q m)) (by par)) fun m => (Eq.refl ((Numerics.UU g j i p m) * (Numerics.UU g k i q m)))))
theorem Mt_eq (p j q k : ℕ) : (Numerics.Mt g) p j q k = (∑ i ∈ Finset.range Numerics.no, (∑ m ∈ Finset.range Numerics.nm, ((Numerics.UU g j i p m) * (Numerics.UU g k i q m)))) := by
  unfold Numerics.Mt Numerics.Mt_t
  --> ⊢ (if q ≤ p then if q ≤ p then Numerics.Mt_f g p j q k else 0 else if p ≤ q then Numerics.Mt_f g q k p j else 0) = …
  split_ifs
  --> h✝ : q ≤ p  ⊢ Numerics.Mt_f g p j q k = …
  · exact Mt_f_eq ..
  --> h✝¹ : ¬q ≤ p;  h✝ : p ≤ q  ⊢ Numerics.Mt_f g q k p j = …
  · rw [Mt_f_eq]; /-> ⊢ ∑ i ∈ range Numerics.no, ∑ m ∈ range Numerics.nm, Numerics.UU g k i q m * Numerics.UU g j i p m = … -/ tensor [cT_sy g]
  --> h✝¹ : ¬q ≤ p;  h✝ : ¬p ≤ q
  --> ⊢ 0 = ∑ i ∈ range Numerics.no, ∑ m ∈ range Numerics.nm, Numerics.UU g j i p m * Numerics.UU g k i q m
  · omega
theorem Mt_gr (p j q k : ℕ) : Gr (Numerics.pm g j + Numerics.pm g k + Numerics.pm g p + Numerics.pm g q) ((Numerics.Mt g) p j q k) := fun h_ => by rw [Mt_eq, ← Mt_f_eq]; unfold Numerics.Mt_f; /-> ⊢ (if (Numerics.pm g j + Numerics.pm g k + Numerics.pm g p + Numerics.pm g q) % 2 = 0 then ∑ i ∈ range Numerics.no, ∑ m ∈ range (Numerics.c_nm g ((Numerics.pm g i + Numerics.pm g j + Numerics.pm g p) % 2)), Numerics.UU g j i p (Numerics.l_nm g ((Numerics.pm g i + Numerics.pm g j + Numerics.pm g p) % 2) m) * Numerics.UU g k i q (Numerics.l_nm g ((Numerics.pm g i + Numerics.pm g j + Numerics.pm g p) % 2) m) else 0) = 0 -/ exact if_neg h_
theorem hT1_eq (p j : ℕ) : (Numerics.hT1 g) p j = (∑ i ∈ Finset.range Numerics.no, (∑ m ∈ Finset.range Numerics.nm, ((Numerics.Ub g i j p m) * (Numerics.l0 g m i)))) := by
  unfold Numerics.hT1; /-> ⊢ (if (Numerics.pm g j + Numerics.pm g p) % 2 = 0 then ∑ i ∈ range Numerics.no, ∑ m ∈ range (Numerics.c_nm g ((Numerics.pm g i + Numerics.pm g j + Numerics.pm g p) % 2)), Numerics.Ub g i j p (Numerics.l_nm g ((Numerics.pm g i + Numerics.pm g j + Numerics.pm g p) % 2) m) * Numerics.l0 g (Numerics.l_nm g ((Numerics.pm g i + Numerics.pm g j + Numerics.pm g p) % 2) m) i else 0) = … -/ exact e_top (Gr.sum Numerics.no fun i => (Gr.sum Numerics.nm fun m => (Gr.cast (Gr.mul (Ub_gr g i j p m) (l0_gr g m i)) (by par) : Gr (Numerics.pm g j + Numerics.pm g p) _))) (e_sum Numerics.no fun i => (e_lst (lst_nm g) (Numerics.pm g i + Numerics.pm g j + Numerics.pm g p) (fun m => Gr.cast (Gr.mr (Ub_gr g i j p m) (Numerics.l0 g m i)) (by par)) fun m => (Eq.refl ((Numerics.Ub g i j p m) * (Numerics.l0 g m i)))))
theorem hT1_gr (p j : ℕ) : Gr (Numerics.pm g j + Numerics.pm g p) ((Numerics.hT1 g) p j) := fun h_ => by unfold Numerics.hT1; /-> ⊢ (if (Numerics.pm g j + Numerics.pm g p) % 2 = 0 then ∑ i ∈ range Numerics.no, ∑ m ∈ range (Numerics.c_nm g ((Numerics.pm g i + Numerics.pm g j + Numerics.pm g p) % 2)), Numerics.Ub g i j p (Numerics.l_nm g ((Numerics.pm g i + Numerics.pm g j + Numerics.pm g p) % 2) m) * Numerics.l0 g (Numerics.l_nm g ((Numerics.pm g i + Numerics.pm g j + Numerics.pm g p) % 2) m) i else 0) = 0 -/ exact if_neg h_
theorem hT3_eq (p k : ℕ) : (Numerics.hT3 g) p k = (∑ i ∈ Finset.range Numerics.no, (∑ j ∈ Finset.range Numerics.no, (∑ m ∈ Finset.range Numerics.nm, ((Numerics.UU g i j p m) * (Numerics.Ub g i j k m))))) := by
  unfold Numerics.hT3; /-> ⊢ (if (Numerics.pm g k + Numerics.pm g p) % 2 = 0 then ∑ i ∈ range Numerics.no, ∑ j ∈ range Numerics.no, ∑ m ∈ range (Numerics.c_nm g ((Numerics.pm g i + Numerics.pm g j + Numerics.pm g p) % 2)), Numerics.UU g i j p (Numerics.l_nm g ((Numerics.pm g i + Numerics.pm g j + Numerics.pm g p) % 2) m) * Numerics.Ub g i j k (Numerics.l_nm g ((Numerics.pm g i + Numerics.pm g j + Numerics.pm g p) % 2) m) else 0) = … -/ exact e_top (Gr.sum Numerics.no fun i => (Gr.sum Numerics.no fun j => (Gr.sum Numerics.nm fun m => (Gr.cast (Gr.mul (UU_gr g i j p m) (Ub_gr g i j k m)) (by par) : Gr (Numerics.pm g k + Numerics.pm g p) _)))) (e_sum Numerics.no fun i => (e_sum Numerics.no fun j => (e_lst (lst_nm g) (Numerics.pm g i + Numerics.pm g j + Numerics.pm g p) (fun m => Gr.cast (Gr.mr (UU_gr g i j p m) (Numerics.Ub g i j k m)) (by par)) fun m => (Eq.refl ((Numerics.UU g i j p m) * (Numerics.Ub g i j k m))))))
theorem hT3_gr (p k : ℕ) : Gr (Numerics.pm g k + Numerics.pm g p) ((Numerics.hT3 g) p k) := fun h_ => by unfold Numerics.hT3; exact if_neg h_
theorem hT4_eq (j k : ℕ) : (Numerics.hT4 g) j k = (Numerics.hT3 g j k) := by
  unfold Numerics.hT4; /-> ⊢ (if (Numerics.pm g j + Numerics.pm g k) % 2 = 0 then Numerics.hT3 g j k else 0) = Numerics.hT3 g j k -/ exact e_top (Gr.cast (hT3_gr g j k) (by par) : Gr (Numerics.pm g j + Numerics.pm g k) _) (Eq.refl (Numerics.hT3 g j k))
theorem hT4_gr (j k : ℕ) : Gr (Numerics.pm g j + Numerics.pm g k) ((Numerics.hT4 g) j k) := fun h_ => by unfold Numerics.hT4; exact if_neg h_
theorem yy_eq (la p q : ℕ) : (Numerics.yy g) la p q = ((Numerics.y0 g la p q) - (Numerics.y0 g la q p)) := by
  unfold Numerics.yy; /-> ⊢ (if (Numerics.pl g la + Numerics.pm g p + Numerics.pm g q) % 2 = 0 then … else 0) = Numerics.y0 g la p q - Numerics.y0 g la q p -/ exact e_top (Gr.sub (Gr.cast (y0_gr g la p q) (by par) : Gr (Numerics.pl g la + Numerics.pm g p + Numerics.pm g q) _) (Gr.cast (y0_gr g la q p) (by par) : Gr (Numerics.pl g la + Numerics.pm g p + Numerics.pm g q) _)) (Eq.refl ((Numerics.y0 g la p q) - (Numerics.y0 g la q p)))
theorem yy_gr (la p q : ℕ) : Gr (Numerics.pl g la + Numerics.pm g p + Numerics.pm g q) ((Numerics.yy g) la p q) := fun h_ => by unfold Numerics.yy; /-> ⊢ (if (Numerics.pl g la + Numerics.pm g p + Numerics.pm g q) % 2 = 0 then Numerics.y0 g la p q - Numerics.y0 g la q p else 0) = 0 -/ exact if_neg h_
theorem My_eq (p q r s : ℕ) : (Numerics.My g) p q r s = (∑ la ∈ Finset.range Numerics.nl, ((Numerics.yy g la p q) * (Numerics.yy g la r s))) := by
  unfold Numerics.My; /-> ⊢ (have par0 := (Numerics.pm g p + Numerics.pm g q) % 2; if (Numerics.pm g p + Numerics.pm g q + Numerics.pm g r + Numerics.pm g s) % 2 = 0 then ∑ la ∈ range (Numerics.c_nl g par0), Numerics.yy g (Numerics.l_nl g par0 la) p q * Numerics.yy g (Numerics.l_nl g par0 la) r s else 0) = … -/ exact e_top (Gr.sum Numerics.nl fun la => (Gr.cast (Gr.mul (yy_gr g la p q) (yy_gr g la r s)) (by par) : Gr (Numerics.pm g p + Numerics.pm g q + Numerics.pm g r + Numerics.pm g s) _)) (e_lst (lst_nl g) (Numerics.pm g p + Numerics.pm g q) (fun la => Gr.cast (Gr.mr (yy_gr g la p q) (Numerics.yy g la r s)) (by par)) fun la => (Eq.refl ((Numerics.yy g la p q) * (Numerics.yy g la r s))))
theorem My_gr (p q r s : ℕ) : Gr (Numerics.pm g p + Numerics.pm g q + Numerics.pm g r + Numerics.pm g s) ((Numerics.My g) p q r s) := fun h_ => by unfold Numerics.My; /-> ⊢ (have par0 := (Numerics.pm g p + Numerics.pm g q) % 2; if (Numerics.pm g p + Numerics.pm g q + Numerics.pm g r + Numerics.pm g s) % 2 = 0 then ∑ la ∈ range (Numerics.c_nl g par0), Numerics.yy g (Numerics.l_nl g par0 la) p q * Numerics.yy g (Numerics.l_nl g par0 la) r s else 0) = 0 -/ exact if_neg h_
theorem Uy_eq (p fj q : ℕ) : (Numerics.Uy g) p fj q = (∑ la ∈ Finset.range Numerics.nl, ((Numerics.Uf g la fj) * (Numerics.yy g la p q))) := by
  unfold Numerics.Uy; /-> ⊢ (have par0 := Numerics.pF g fj % 2; if (Numerics.pF g fj + Numerics.pm g p + Numerics.pm g q) % 2 = 0 then ∑ la ∈ range (Numerics.c_nl g par0), Numerics.Uf g (Numerics.l_nl g par0 la) fj * Numerics.yy g (Numerics.l_nl g par0 la) p q else 0) = … -/ exact e_top (Gr.sum Numerics.nl fun la => (Gr.cast (Gr.mul (Uf_gr g la fj) (yy_gr g la p q)) (by par) : Gr (Numerics.pF g fj + Numerics.pm g p + Numerics.pm g q) _)) (e_lst (lst_nl g) (Numerics.pF g fj) (fun la => Gr.cast (Gr.mr (Uf_gr g la fj) (Numerics.yy g la p q)) (by par)) fun la => (Eq.refl ((Numerics.Uf g la fj) * (Numerics.yy g la p q))))
theorem Uy_gr (p fj q : ℕ) : Gr (Numerics.pF g fj + Numerics.pm g p + Numerics.pm g q) ((Numerics.Uy g) p fj q) := fun h_ => by unfold Numerics.Uy; /-> ⊢ (have par0 := Numerics.pF g fj % 2; if (Numerics.pF g fj + Numerics.pm g p + Numerics.pm g q) % 2 = 0 then ∑ la ∈ range (Numerics.c_nl g par0), Numerics.Uf g (Numerics.l_nl g par0 la) fj * Numerics.yy g (Numerics.l_nl g par0 la) p q else 0) = 0 -/ exact if_neg h_
theorem Cy_eq (p fj a : ℕ) : (Numerics.Cy g) p fj a = ((∑ q ∈ Finset.range Numerics.na, ((Numerics.Uy g p fj q) * (Numerics.Cx g q a))) / ((0 : ℝ) - (2 : ℝ))) := by
  unfold Numerics.Cy; /-> ⊢ (have par0 := (Numerics.pF g fj + Numerics.pm g p) % 2; if (Numerics.pF g fj + Numerics.pm g p + Numerics.pz g a) % 2 = 0 then (∑ q ∈ range (Numerics.c_na g par0), Numerics.Uy g p fj (Numerics.l_na g par0 q) * Numerics.Cx g (Numerics.l_na g par0 q) a) / (0 - 2) else 0) = … -/ exact e_top (Gr.div (Gr.sum Numerics.na fun q => (Gr.cast (Gr.mul (Uy_gr g p fj q) (Cx_gr g q a)) (by par) : Gr (Numerics.pF g fj + Numerics.pm g p + Numerics.pz g a) _)) ((0 : ℝ) - (2 : ℝ))) (e_div (e_lst (lst_na g) (Numerics.pF g fj + Numerics.pm g p) (fun q => Gr.cast (Gr.mr (Uy_gr g p fj q) (Numerics.Cx g q a)) (by par)) fun q => (Eq.refl ((Numerics.Uy g p fj q) * (Numerics.Cx g q a)))) (Eq.refl ((0 : ℝ) - (2 : ℝ))))
theorem Cy_gr (p fj a : ℕ) : Gr (Numerics.pF g fj + Numerics.pm g p + Numerics.pz g a) ((Numerics.Cy g) p fj a) := fun h_ => by unfold Numerics.Cy; /-> ⊢ (have par0 := (Numerics.pF g fj + Numerics.pm g p) % 2; if (Numerics.pF g fj + Numerics.pm g p + Numerics.pz g a) % 2 = 0 then (∑ q ∈ range (Numerics.c_na g par0), Numerics.Uy g p fj (Numerics.l_na g par0 q) * Numerics.Cx g (Numerics.l_na g par0 q) a) / (0 - 2) else 0) = 0 -/ exact if_neg h_
omit k0 in
theorem cy_gr (p h1 : ℕ) : Gr (Numerics.phy g h1 + Numerics.pm g p) ((Numerics.cy g) p h1) := fun h_ => by unfold Numerics.cy; /-> ⊢ (if (Numerics.phy g h1 + Numerics.pm g p) % 2 = 0 then Numerics.ycf g p h1 else 0) = 0 -/ exact if_neg h_
omit k0 in
theorem Ry_gr (h1 h2 : ℕ) : Gr (Numerics.phy g h1 + Numerics.phy g h2) ((Numerics.Ry g) h1 h2) := fun h_ => by unfold Numerics.Ry; exact if_neg h_
omit k0 in
theorem yGt_gr (h1 f : ℕ) : Gr (Numerics.pb g f + Numerics.phy g h1) ((Numerics.yGt g) h1 f) := fun h_ => by unfold Numerics.yGt; /-> ⊢ (if (Numerics.pb g f + Numerics.phy g h1) % 2 = 0 then Numerics.kap g * ∑ e ∈ range (Numerics.bY_ln g f 0), Numerics.bY_co g f 0 e * Numerics.YG_R g h1 (Numerics.bY_ix g f 0 e) - 1 / 2 * ∑ d ∈ range 3, ∑ e ∈ range (Numerics.bY_ln g f (d + 1)), Numerics.bY_co g f (d + 1) e * Numerics.YG_R g h1 (Numerics.bY_ix g f (d + 1) e) else 0) = 0 -/ exact if_neg h_
omit k0 in
theorem ySb_gr (h1 f : ℕ) : Gr (Numerics.pb g f + Numerics.phy g h1) ((Numerics.ySb g) h1 f) := fun h_ => by unfold Numerics.ySb; exact if_neg h_
theorem Rcy_eq (h1 p : ℕ) : (Numerics.Rcy g) h1 p = (∑ h2 ∈ Finset.range Numerics.hy, ((Numerics.cy g p h2) * (Numerics.Ry g h1 h2))) := by
  unfold Numerics.Rcy; /-> ⊢ (have par0 := Numerics.pm g p % 2; if (Numerics.phy g h1 + Numerics.pm g p) % 2 = 0 then ∑ h2 ∈ range (Numerics.c_hy g par0), Numerics.cy g p (Numerics.l_hy g par0 h2) * Numerics.Ry g h1 (Numerics.l_hy g par0 h2) else 0) = … -/ exact e_top (Gr.sum Numerics.hy fun h2 => (Gr.cast (Gr.mul (cy_gr g p h2) (Ry_gr g h1 h2)) (by par) : Gr (Numerics.phy g h1 + Numerics.pm g p) _)) (e_lst (lst_hy g) (Numerics.pm g p) (fun h2 => Gr.cast (Gr.mr (cy_gr g p h2) (Numerics.Ry g h1 h2)) (by par)) fun h2 => (Eq.refl ((Numerics.cy g p h2) * (Numerics.Ry g h1 h2))))
theorem Rcy_gr (h1 p : ℕ) : Gr (Numerics.phy g h1 + Numerics.pm g p) ((Numerics.Rcy g) h1 p) := fun h_ => by unfold Numerics.Rcy; /-> ⊢ (have par0 := Numerics.pm g p % 2; if (Numerics.phy g h1 + Numerics.pm g p) % 2 = 0 then ∑ h2 ∈ range (Numerics.c_hy g par0), Numerics.cy g p (Numerics.l_hy g par0 h2) * Numerics.Ry g h1 (Numerics.l_hy g par0 h2) else 0) = 0 -/ exact if_neg h_
theorem Gyy_eq (p q : ℕ) : (Numerics.Gyy g) p q = (∑ h1 ∈ Finset.range Numerics.hy, ((Numerics.cy g p h1) * (Numerics.Rcy g h1 q))) := by
  unfold Numerics.Gyy; /-> ⊢ (have par0 := Numerics.pm g p % 2; if (Numerics.pm g p + Numerics.pm g q) % 2 = 0 then ∑ h1 ∈ range (Numerics.c_hy g par0), Numerics.cy g p (Numerics.l_hy g par0 h1) * Numerics.Rcy g (Numerics.l_hy g par0 h1) q else 0) = … -/ exact e_top (Gr.sum Numerics.hy fun h1 => (Gr.cast (Gr.mul (cy_gr g p h1) (Rcy_gr g h1 q)) (by par) : Gr (Numerics.pm g p + Numerics.pm g q) _)) (e_lst (lst_hy g) (Numerics.pm g p) (fun h1 => Gr.cast (Gr.mr (cy_gr g p h1) (Numerics.Rcy g h1 q)) (by par)) fun h1 => (Eq.refl ((Numerics.cy g p h1) * (Numerics.Rcy g h1 q))))
theorem Gyy_gr (p q : ℕ) : Gr (Numerics.pm g p + Numerics.pm g q) ((Numerics.Gyy g) p q) := fun h_ => by unfold Numerics.Gyy; exact if_neg h_
theorem Gyt_eq (p e : ℕ) : (Numerics.Gyt g) p e = (∑ h1 ∈ Finset.range Numerics.hy, ((Numerics.cy g p h1) * (Numerics.yGt g h1 e))) := by
  unfold Numerics.Gyt; /-> ⊢ (have par0 := Numerics.pm g p % 2; if (Numerics.pb g e + Numerics.pm g p) % 2 = 0 then ∑ h1 ∈ range (Numerics.c_hy g par0), Numerics.cy g p (Numerics.l_hy g par0 h1) * Numerics.yGt g (Numerics.l_hy g par0 h1) e else 0) = … -/ exact e_top (Gr.sum Numerics.hy fun h1 => (Gr.cast (Gr.mul (cy_gr g p h1) (yGt_gr g h1 e)) (by par) : Gr (Numerics.pb g e + Numerics.pm g p) _)) (e_lst (lst_hy g) (Numerics.pm g p) (fun h1 => Gr.cast (Gr.mr (cy_gr g p h1) (Numerics.yGt g h1 e)) (by par)) fun h1 => (Eq.refl ((Numerics.cy g p h1) * (Numerics.yGt g h1 e))))
theorem Gyt_gr (p e : ℕ) : Gr (Numerics.pb g e + Numerics.pm g p) ((Numerics.Gyt g) p e) := fun h_ => by unfold Numerics.Gyt; exact if_neg h_
theorem Syb_eq (p e : ℕ) : (Numerics.Syb g) p e = (∑ h1 ∈ Finset.range Numerics.hy, ((Numerics.cy g p h1) * (Numerics.ySb g h1 e))) := by
  unfold Numerics.Syb; /-> ⊢ (have par0 := Numerics.pm g p % 2; if (Numerics.pb g e + Numerics.pm g p) % 2 = 0 then ∑ h1 ∈ range (Numerics.c_hy g par0), Numerics.cy g p (Numerics.l_hy g par0 h1) * Numerics.ySb g (Numerics.l_hy g par0 h1) e else 0) = … -/ exact e_top (Gr.sum Numerics.hy fun h1 => (Gr.cast (Gr.mul (cy_gr g p h1) (ySb_gr g h1 e)) (by par) : Gr (Numerics.pb g e + Numerics.pm g p) _)) (e_lst (lst_hy g) (Numerics.pm g p) (fun h1 => Gr.cast (Gr.mr (cy_gr g p h1) (Numerics.ySb g h1 e)) (by par)) fun h1 => (Eq.refl ((Numerics.cy g p h1) * (Numerics.ySb g h1 e))))
theorem Syb_gr (p e : ℕ) : Gr (Numerics.pb g e + Numerics.pm g p) ((Numerics.Syb g) p e) := fun h_ => by unfold Numerics.Syb; exact if_neg h_
end TN
end
end

-- Module GenO
section
set_option maxHeartbeats 250000
noncomputable section
namespace TN
open Finset QM Real
variable (g : ℕ) [k0 : OkLow g]
theorem hH_eq (j k : ℕ) : (Numerics.hH g) j k = (∑ h ∈ Finset.range Numerics.nc, ((∑ x ∈ Finset.range Numerics.nx, (∑ y ∈ Finset.range Numerics.nx, ((Numerics.tH g h j x y) * (((2 : ℝ) * (Numerics.tH g h k x y)) - (Numerics.tH g h k y x))))) / (Numerics.eh g h))) := by
  unfold Numerics.hH; exact e_top (Gr.sum Numerics.nc fun h => (Gr.div (Gr.sum Numerics.nx fun x => (Gr.sum Numerics.nx fun y => (Gr.cast (Gr.mul (tH_gr g h j x y) (Gr.sub (Gr.cast (Gr.mul (Gr.zero (2 : ℝ)) (tH_gr g h k x y)) (by par) : Gr (Numerics.pm g h + Numerics.pm g k + Numerics.pm g x + Numerics.pm g y) _) (Gr.cast (tH_gr g h k y x) (by par) : Gr (Numerics.pm g h + Numerics.pm g k + Numerics.pm g x + Numerics.pm g y) _))) (by par) : Gr (Numerics.pm g j + Numerics.pm g k) _))) (Numerics.eh g h))) (e_sum Numerics.nc fun h => (e_div (e_sum Numerics.nx fun x => (e_lst (lst_nx g) (Numerics.pm g h + Numerics.pm g j + Numerics.pm g x) (fun y => Gr.cast (Gr.mr (tH_gr g h j x y) (((2 : ℝ) * (Numerics.tH g h k x y)) - (Numerics.tH g h k y x))) (by par)) fun y => (Eq.refl ((Numerics.tH g h j x y) * (((2 : ℝ) * (Numerics.tH g h k x y)) - (Numerics.tH g h k y x)))))) (Eq.refl (Numerics.eh g h))))
theorem hH_gr (j k : ℕ) : Gr (Numerics.pm g j + Numerics.pm g k) ((Numerics.hH g) j k) := fun h_ => by unfold Numerics.hH; exact if_neg h_
theorem KH_eq (x y : ℕ) : (Numerics.KH g) x y = (∑ h ∈ Finset.range Numerics.nc, ((∑ j ∈ Finset.range Numerics.no, (((Numerics.tN g h j) * (∑ n ∈ Finset.range Numerics.nk, ((Numerics.tA g h j n x) * (Numerics.tA g h j n y)))) + (∑ x2 ∈ Finset.range Numerics.nx, (((Numerics.tH g h j x x2) * (((((3 : ℝ) * (Numerics.no : ℝ)) - (2 : ℝ)) * (Numerics.tH g h j y x2)) - ((((2 : ℝ) * (Numerics.no : ℝ)) - (1 : ℝ)) * (Numerics.tH g h j x2 y)))) + ((Numerics.tH g h j x2 x) * (((((4 : ℝ) * (Numerics.no : ℝ)) - (2 : ℝ)) * (Numerics.tH g h j x2 y)) - ((((2 : ℝ) * (Numerics.no : ℝ)) - (1 : ℝ)) * (Numerics.tH g h j y x2)))))))) / (Numerics.eh g h))) := by
  unfold Numerics.KH; exact e_top (Gr.sum Numerics.nc fun h => (Gr.div (Gr.sum Numerics.no fun j => (Gr.add (Gr.cast (Gr.mul (Gr.zero (Numerics.tN g h j)) (Gr.sum Numerics.nk fun n => (Gr.cast (Gr.mul (tA_gr g h j n x) (tA_gr g h j n y)) (by par) : Gr (Numerics.pm g x + Numerics.pm g y) _))) (by par) : Gr (Numerics.pm g x + Numerics.pm g y) _) (Gr.sum Numerics.nx fun x2 => (Gr.add (Gr.cast (Gr.mul (tH_gr g h j x x2) (Gr.sub (Gr.cast (Gr.mul (Gr.zero (((3 : ℝ) * (Numerics.no : ℝ)) - (2 : ℝ))) (tH_gr g h j y x2)) (by par) : Gr (Numerics.pm g h + Numerics.pm g j + Numerics.pm g x2 + Numerics.pm g y) _) (Gr.cast (Gr.mul (Gr.zero (((2 : ℝ) * (Numerics.no : ℝ)) - (1 : ℝ))) (tH_gr g h j x2 y)) (by par) : Gr (Numerics.pm g h + Numerics.pm g j + Numerics.pm g x2 + Numerics.pm g y) _))) (by par) : Gr (Numerics.pm g x + Numerics.pm g y) _) (Gr.cast (Gr.mul (tH_gr g h j x2 x) (Gr.sub (Gr.cast (Gr.mul (Gr.zero (((4 : ℝ) * (Numerics.no : ℝ)) - (2 : ℝ))) (tH_gr g h j x2 y)) (by par) : Gr (Numerics.pm g h + Numerics.pm g j + Numerics.pm g x2 + Numerics.pm g y) _) (Gr.cast (Gr.mul (Gr.zero (((2 : ℝ) * (Numerics.no : ℝ)) - (1 : ℝ))) (tH_gr g h j y x2)) (by par) : Gr (Numerics.pm g h + Numerics.pm g j + Numerics.pm g x2 + Numerics.pm g y) _))) (by par) : Gr (Numerics.pm g x + Numerics.pm g y) _))))) (Numerics.eh g h))) (e_sum Numerics.nc fun h => (e_div (e_sum Numerics.no fun j => (e_add (e_mul (Eq.refl (Numerics.tN g h j)) (e_lst (lst_nk g) (Numerics.pm g x) (fun n => Gr.cast (Gr.mr (tA_gr g h j n x) (Numerics.tA g h j n y)) (by par)) fun n => (Eq.refl ((Numerics.tA g h j n x) * (Numerics.tA g h j n y))))) (Eq.refl (∑ x2 ∈ Finset.range Numerics.nx, (((Numerics.tH g h j x x2) * (((((3 : ℝ) * (Numerics.no : ℝ)) - (2 : ℝ)) * (Numerics.tH g h j y x2)) - ((((2 : ℝ) * (Numerics.no : ℝ)) - (1 : ℝ)) * (Numerics.tH g h j x2 y)))) + ((Numerics.tH g h j x2 x) * (((((4 : ℝ) * (Numerics.no : ℝ)) - (2 : ℝ)) * (Numerics.tH g h j x2 y)) - ((((2 : ℝ) * (Numerics.no : ℝ)) - (1 : ℝ)) * (Numerics.tH g h j y x2))))))))) (Eq.refl (Numerics.eh g h))))
theorem KH_gr (x y : ℕ) : Gr (Numerics.pm g x + Numerics.pm g y) ((Numerics.KH g) x y) := fun h_ => by unfold Numerics.KH; exact if_neg h_
theorem C12_eq (p q : ℕ) : (Numerics.C12 g) p q = ((Numerics.C1 g p q) - (Numerics.C2 g p q)) := by
  unfold Numerics.C12; /-> ⊢ (if (Numerics.pm g p + Numerics.pm g q) % 2 = 0 then … else 0) = Numerics.C1 g p q - Numerics.C2 g p q -/ exact e_top (Gr.sub (Gr.cast (C1_gr g p q) (by par) : Gr (Numerics.pm g p + Numerics.pm g q) _) (Gr.cast (C2_gr g p q) (by par) : Gr (Numerics.pm g p + Numerics.pm g q) _)) (Eq.refl ((Numerics.C1 g p q) - (Numerics.C2 g p q)))
theorem C12_gr (p q : ℕ) : Gr (Numerics.pm g p + Numerics.pm g q) ((Numerics.C12 g) p q) := fun h_ => by unfold Numerics.C12; exact if_neg h_
theorem trC_eq  : (Numerics.trC g)  = (∑ p ∈ Finset.range Numerics.na, (Numerics.C2 g p p)) := by
  unfold Numerics.trC; /-> ⊢ ∑ p ∈ range Numerics.na, Numerics.C2 g p p = ∑ p ∈ range Numerics.na, Numerics.C2 g p p -/ exact (Eq.refl (∑ p ∈ Finset.range Numerics.na, (Numerics.C2 g p p)))
theorem WS_eq (p q r s : ℕ) : (Numerics.WS g) p q r s = (((((Numerics.M0 g p r s q) - (Numerics.M1 g p s r q)) - ((Numerics.M1 g p r s q) / (2 : ℝ))) + (Numerics.MQ g p q r s)) - (if q = s then (Numerics.C12 g p r) else (0 : ℝ))) := by
  unfold Numerics.WS; /-> ⊢ (if (Numerics.pm g p + Numerics.pm g q + Numerics.pm g r + Numerics.pm g s) % 2 = 0 then … else 0) = Numerics.M0 g p r s q - Numerics.M1 g p s r q - Numerics.M1 g p r s q / 2 + Numerics.MQ g p q r s - if q = s then Numerics.C12 g p r else 0 -/ exact e_top (Gr.sub (Gr.add (Gr.sub (Gr.sub (Gr.cast (M0_gr g p r s q) (by par) : Gr (Numerics.pm g p + Numerics.pm g q + Numerics.pm g r + Numerics.pm g s) _) (Gr.cast (M1_gr g p s r q) (by par) : Gr (Numerics.pm g p + Numerics.pm g q + Numerics.pm g r + Numerics.pm g s) _)) (Gr.cast (Gr.div (M1_gr g p r s q) (2 : ℝ)) (by par) : Gr (Numerics.pm g p + Numerics.pm g q + Numerics.pm g r + Numerics.pm g s) _)) (Gr.cast (MQ_gr g p q r s) (by par) : Gr (Numerics.pm g p + Numerics.pm g q + Numerics.pm g r + Numerics.pm g s) _)) (Gr.dl (c := q = s) (C12_gr g p r) (fun e_ => by have e2_ := congrArg (Numerics.pm g) e_; revert e2_; clear e_; par) : Gr (Numerics.pm g p + Numerics.pm g q + Numerics.pm g r + Numerics.pm g s) _)) (Eq.refl (((((Numerics.M0 g p r s q) - (Numerics.M1 g p s r q)) - ((Numerics.M1 g p r s q) / (2 : ℝ))) + (Numerics.MQ g p q r s)) - (if q = s then (Numerics.C12 g p r) else (0 : ℝ))))
theorem WS_gr (p q r s : ℕ) : Gr (Numerics.pm g p + Numerics.pm g q + Numerics.pm g r + Numerics.pm g s) ((Numerics.WS g) p q r s) := fun h_ => by unfold Numerics.WS; /-> ⊢ (if (Numerics.pm g p + Numerics.pm g q + Numerics.pm g r + Numerics.pm g s) % 2 = 0 then Numerics.M0 g p r s q - Numerics.M1 g p s r q - Numerics.M1 g p r s q / 2 + Numerics.MQ g p q r s - if q = s then Numerics.C12 g p r else 0 else 0) = 0 -/ exact if_neg h_
theorem hS_eq (p r : ℕ) : (Numerics.hS g) p r = (((((∑ q ∈ Finset.range Numerics.na, ((((((Numerics.M0 g p q r q) + (((3 : ℝ) / (2 : ℝ)) * (Numerics.M1 g p q r q))) - ((2 : ℝ) * (Numerics.MQ g q p q r))) - ((2 : ℝ) * (Numerics.MQ g p q r q))) + (Numerics.MQ g q p r q)) + (Numerics.MQ g p q q r))) + ((2 : ℝ) * (Numerics.M0c g p r))) + ((18 : ℝ) * (Numerics.C12 g p r))) - (if p = r then ((2 : ℝ) * (Numerics.trC g )) else (0 : ℝ))) - (Numerics.H1 g p r)) := by
  unfold Numerics.hS; /-> ⊢ (if (Numerics.pm g p + Numerics.pm g r) % 2 = 0 then … else 0) = (∑ q ∈ range Numerics.na, (Numerics.M0 g p q r q + 3 / 2 * Numerics.M1 g p q r q - 2 * Numerics.MQ g q p q r - 2 * Numerics.MQ g p q r q + Numerics.MQ g q p r q + Numerics.MQ g p q q r) + 2 * Numerics.M0c g p r + 18 * Numerics.C12 g p r - if p = r then 2 * Numerics.trC g else 0) - Numerics.H1 g p r -/ exact e_top (Gr.sub (Gr.sub (Gr.add (Gr.add (Gr.sum Numerics.na fun q => (Gr.add (Gr.add (Gr.sub (Gr.sub (Gr.add (Gr.cast (M0_gr g p q r q) (by par) : Gr (Numerics.pm g p + Numerics.pm g r) _) (Gr.cast (Gr.mul (Gr.zero ((3 : ℝ) / (2 : ℝ))) (M1_gr g p q r q)) (by par) : Gr (Numerics.pm g p + Numerics.pm g r) _)) (Gr.cast (Gr.mul (Gr.zero (2 : ℝ)) (MQ_gr g q p q r)) (by par) : Gr (Numerics.pm g p + Numerics.pm g r) _)) (Gr.cast (Gr.mul (Gr.zero (2 : ℝ)) (MQ_gr g p q r q)) (by par) : Gr (Numerics.pm g p + Numerics.pm g r) _)) (Gr.cast (MQ_gr g q p r q) (by par) : Gr (Numerics.pm g p + Numerics.pm g r) _)) (Gr.cast (MQ_gr g p q q r) (by par) : Gr (Numerics.pm g p + Numerics.pm g r) _))) (Gr.cast (Gr.mul (Gr.zero (2 : ℝ)) (M0c_gr g p r)) (by par) : Gr (Numerics.pm g p + Numerics.pm g r) _)) (Gr.cast (Gr.mul (Gr.zero (18 : ℝ)) (C12_gr g p r)) (by par) : Gr (Numerics.pm g p + Numerics.pm g r) _)) (Gr.dl (c := p = r) (Gr.zero ((2 : ℝ) * (Numerics.trC g ))) (fun e_ => by have e2_ := congrArg (Numerics.pm g) e_; revert e2_; clear e_; par) : Gr (Numerics.pm g p + Numerics.pm g r) _)) (Gr.cast (H1_gr g p r) (by par) : Gr (Numerics.pm g p + Numerics.pm g r) _)) (Eq.refl (((((∑ q ∈ Finset.range Numerics.na, ((((((Numerics.M0 g p q r q) + (((3 : ℝ) / (2 : ℝ)) * (Numerics.M1 g p q r q))) - ((2 : ℝ) * (Numerics.MQ g q p q r))) - ((2 : ℝ) * (Numerics.MQ g p q r q))) + (Numerics.MQ g q p r q)) + (Numerics.MQ g p q q r))) + ((2 : ℝ) * (Numerics.M0c g p r))) + ((18 : ℝ) * (Numerics.C12 g p r))) - (if p = r then ((2 : ℝ) * (Numerics.trC g )) else (0 : ℝ))) - (Numerics.H1 g p r)))
theorem hS_gr (p r : ℕ) : Gr (Numerics.pm g p + Numerics.pm g r) ((Numerics.hS g) p r) := fun h_ => by unfold Numerics.hS; exact if_neg h_
theorem eS_eq  : (Numerics.eS g)  = ((((Numerics.M0e g ) + (∑ p ∈ Finset.range Numerics.na, (∑ q ∈ Finset.range Numerics.na, (((4 : ℝ) * (Numerics.MQ g p q p q)) - ((2 : ℝ) * (Numerics.MQ g p q q p)))))) + ((38 : ℝ) * (Numerics.trC g ))) + ((2 : ℝ) * (∑ p ∈ Finset.range Numerics.na, (Numerics.H1 g p p)))) := by
  unfold Numerics.eS; /-> ⊢ … = Numerics.M0e g + ∑ p ∈ range Numerics.na, ∑ q ∈ range Numerics.na, (4 * Numerics.MQ g p q p q - 2 * Numerics.MQ g p q q p) + 38 * Numerics.trC g + 2 * ∑ p ∈ range Numerics.na, Numerics.H1 g p p -/ exact (Eq.refl ((((Numerics.M0e g ) + (∑ p ∈ Finset.range Numerics.na, (∑ q ∈ Finset.range Numerics.na, (((4 : ℝ) * (Numerics.MQ g p q p q)) - ((2 : ℝ) * (Numerics.MQ g p q q p)))))) + ((38 : ℝ) * (Numerics.trC g ))) + ((2 : ℝ) * (∑ p ∈ Finset.range Numerics.na, (Numerics.H1 g p p)))))
theorem WT_eq (p q r s : ℕ) : (Numerics.WT g) p q r s = (((if p < Numerics.no then (if q < Numerics.no then (if r < Numerics.no then (if s < Numerics.no then (Numerics.T1 g p q r s) else (0 : ℝ)) else (0 : ℝ)) else (0 : ℝ)) else (0 : ℝ)) + ((((1 : ℝ) + (Numerics.et g)) / (2 : ℝ)) * (((if r < Numerics.no then (if q < Numerics.no then (Numerics.Ms g p r s q) else (0 : ℝ)) else (0 : ℝ)) - ((2 : ℝ) * (if s < Numerics.no then (if q < Numerics.no then (Numerics.Mt g p s r q) else (0 : ℝ)) else (0 : ℝ)))) - (if r < Numerics.no then (if q < Numerics.no then (Numerics.Mt g p r s q) else (0 : ℝ)) else (0 : ℝ))))) - (if r < Numerics.no then (if s < Numerics.no then (Numerics.gA g r s p q) else (0 : ℝ)) else (0 : ℝ))) := by
  unfold Numerics.WT; exact e_top (Gr.sub (Gr.add (Gr.cast (Gr.ite (p < Numerics.no) (Gr.ite (q < Numerics.no) (Gr.ite (r < Numerics.no) (Gr.ite (s < Numerics.no) (T1_gr g p q r s))))) (by par) : Gr (Numerics.pm g p + Numerics.pm g q + Numerics.pm g r + Numerics.pm g s) _) (Gr.cast (Gr.mul (Gr.zero (((1 : ℝ) + (Numerics.et g)) / (2 : ℝ))) (Gr.sub (Gr.sub (Gr.cast (Gr.ite (r < Numerics.no) (Gr.ite (q < Numerics.no) (Ms_gr g p r s q))) (by par) : Gr (Numerics.pm g p + Numerics.pm g q + Numerics.pm g r + Numerics.pm g s) _) (Gr.cast (Gr.mul (Gr.zero (2 : ℝ)) (Gr.ite (s < Numerics.no) (Gr.ite (q < Numerics.no) (Mt_gr g p s r q)))) (by par) : Gr (Numerics.pm g p + Numerics.pm g q + Numerics.pm g r + Numerics.pm g s) _)) (Gr.cast (Gr.ite (r < Numerics.no) (Gr.ite (q < Numerics.no) (Mt_gr g p r s q))) (by par) : Gr (Numerics.pm g p + Numerics.pm g q + Numerics.pm g r + Numerics.pm g s) _))) (by par) : Gr (Numerics.pm g p + Numerics.pm g q + Numerics.pm g r + Numerics.pm g s) _)) (Gr.cast (Gr.ite (r < Numerics.no) (Gr.ite (s < Numerics.no) (gA_gr g r s p q))) (by par) : Gr (Numerics.pm g p + Numerics.pm g q + Numerics.pm g r + Numerics.pm g s) _)) (Eq.refl (((if p < Numerics.no then (if q < Numerics.no then (if r < Numerics.no then (if s < Numerics.no then (Numerics.T1 g p q r s) else (0 : ℝ)) else (0 : ℝ)) else (0 : ℝ)) else (0 : ℝ)) + ((((1 : ℝ) + (Numerics.et g)) / (2 : ℝ)) * (((if r < Numerics.no then (if q < Numerics.no then (Numerics.Ms g p r s q) else (0 : ℝ)) else (0 : ℝ)) - ((2 : ℝ) * (if s < Numerics.no then (if q < Numerics.no then (Numerics.Mt g p s r q) else (0 : ℝ)) else (0 : ℝ)))) - (if r < Numerics.no then (if q < Numerics.no then (Numerics.Mt g p r s q) else (0 : ℝ)) else (0 : ℝ))))) - (if r < Numerics.no then (if s < Numerics.no then (Numerics.gA g r s p q) else (0 : ℝ)) else (0 : ℝ))))
theorem WT_gr (p q r s : ℕ) : Gr (Numerics.pm g p + Numerics.pm g q + Numerics.pm g r + Numerics.pm g s) ((Numerics.WT g) p q r s) := fun h_ => by unfold Numerics.WT; exact if_neg h_
theorem hT_eq (p r : ℕ) : (Numerics.hT g) p r = (((((((1 : ℝ) + (Numerics.et g)) / (2 : ℝ)) * ((∑ j ∈ Finset.range Numerics.no, ((Numerics.Ms g p j r j) + ((3 : ℝ) * (Numerics.Mt g p j r j)))) + ((4 : ℝ) * (if r < Numerics.no then (Numerics.hT1 g p r) else (0 : ℝ))))) - ((2 : ℝ) * (if r < Numerics.no then (Numerics.hT3 g p r) else (0 : ℝ)))) + (if p < Numerics.no then (if r < Numerics.no then (Numerics.hT4 g p r) else (0 : ℝ)) else (0 : ℝ))) + (if p = r then (Numerics.wA g p) else (0 : ℝ))) := by
  unfold Numerics.hT; /-> ⊢ (if (Numerics.pm g p + Numerics.pm g r) % 2 = 0 then … else 0) = (((1 + Numerics.et g) / 2 * (∑ j ∈ range Numerics.no, (Numerics.Ms g p j r j + 3 * Numerics.Mt g p j r j) + 4 * if r < Numerics.no then Numerics.hT1 g p r else 0) - 2 * if r < Numerics.no then Numerics.hT3 g p r else 0) + if p < Numerics.no then if r < Numerics.no then Numerics.hT4 g p r else 0 else 0) + if p = r then Numerics.wA g p else 0 -/ exact e_top (Gr.add (Gr.add (Gr.sub (Gr.cast (Gr.mul (Gr.zero (((1 : ℝ) + (Numerics.et g)) / (2 : ℝ))) (Gr.add (Gr.sum Numerics.no fun j => (Gr.add (Gr.cast (Ms_gr g p j r j) (by par) : Gr (Numerics.pm g p + Numerics.pm g r) _) (Gr.cast (Gr.mul (Gr.zero (3 : ℝ)) (Mt_gr g p j r j)) (by par) : Gr (Numerics.pm g p + Numerics.pm g r) _))) (Gr.cast (Gr.mul (Gr.zero (4 : ℝ)) (Gr.ite (r < Numerics.no) (hT1_gr g p r))) (by par) : Gr (Numerics.pm g p + Numerics.pm g r) _))) (by par) : Gr (Numerics.pm g p + Numerics.pm g r) _) (Gr.cast (Gr.mul (Gr.zero (2 : ℝ)) (Gr.ite (r < Numerics.no) (hT3_gr g p r))) (by par) : Gr (Numerics.pm g p + Numerics.pm g r) _)) (Gr.cast (Gr.ite (p < Numerics.no) (Gr.ite (r < Numerics.no) (hT4_gr g p r))) (by par) : Gr (Numerics.pm g p + Numerics.pm g r) _)) (Gr.dl (c := p = r) (Gr.zero (Numerics.wA g p)) (fun e_ => by have e2_ := congrArg (Numerics.pm g) e_; revert e2_; clear e_; par) : Gr (Numerics.pm g p + Numerics.pm g r) _)) (Eq.refl (((((((1 : ℝ) + (Numerics.et g)) / (2 : ℝ)) * ((∑ j ∈ Finset.range Numerics.no, ((Numerics.Ms g p j r j) + ((3 : ℝ) * (Numerics.Mt g p j r j)))) + ((4 : ℝ) * (if r < Numerics.no then (Numerics.hT1 g p r) else (0 : ℝ))))) - ((2 : ℝ) * (if r < Numerics.no then (Numerics.hT3 g p r) else (0 : ℝ)))) + (if p < Numerics.no then (if r < Numerics.no then (Numerics.hT4 g p r) else (0 : ℝ)) else (0 : ℝ))) + (if p = r then (Numerics.wA g p) else (0 : ℝ))))
theorem hT_gr (p r : ℕ) : Gr (Numerics.pm g p + Numerics.pm g r) ((Numerics.hT g) p r) := fun h_ => by unfold Numerics.hT; exact if_neg h_
theorem eT_eq  : (Numerics.eT g)  = (((2 : ℝ) * ((1 : ℝ) + (Numerics.et g))) * (∑ m ∈ Finset.range Numerics.nm, (∑ i ∈ Finset.range Numerics.no, ((Numerics.l0 g m i) * (Numerics.l0 g m i))))) := by
  unfold Numerics.eT; /-> ⊢ 2 * (1 + Numerics.et g) * ∑ m ∈ range Numerics.nm, ∑ i ∈ range (Numerics.c_no g (Numerics.pmm g m % 2)), Numerics.l0 g m (Numerics.l_no g (Numerics.pmm g m % 2) i) * Numerics.l0 g m (Numerics.l_no g (Numerics.pmm g m % 2) i) = … -/ exact (e_mul (Eq.refl ((2 : ℝ) * ((1 : ℝ) + (Numerics.et g)))) (e_sum Numerics.nm fun m => (e_lst (lst_no g) (Numerics.pmm g m) (fun i => Gr.cast (Gr.mr (l0_gr g m i) (Numerics.l0 g m i)) (by par)) fun i => (Eq.refl ((Numerics.l0 g m i) * (Numerics.l0 g m i))))))
theorem WW_eq (p q r s : ℕ) : (Numerics.WW g) p q r s = (((Numerics.WS g p q r s) + (Numerics.WT g p q r s)) + ((Numerics.My g p r s q) / (2 : ℝ))) := by
  unfold Numerics.WW; /-> ⊢ (if (Numerics.pm g p + Numerics.pm g q + Numerics.pm g r + Numerics.pm g s) % 2 = 0 then … else 0) = Numerics.WS g p q r s + Numerics.WT g p q r s + Numerics.My g p r s q / 2 -/ exact e_top (Gr.add (Gr.add (Gr.cast (WS_gr g p q r s) (by par) : Gr (Numerics.pm g p + Numerics.pm g q + Numerics.pm g r + Numerics.pm g s) _) (Gr.cast (WT_gr g p q r s) (by par) : Gr (Numerics.pm g p + Numerics.pm g q + Numerics.pm g r + Numerics.pm g s) _)) (Gr.cast (Gr.div (My_gr g p r s q) (2 : ℝ)) (by par) : Gr (Numerics.pm g p + Numerics.pm g q + Numerics.pm g r + Numerics.pm g s) _)) (Eq.refl (((Numerics.WS g p q r s) + (Numerics.WT g p q r s)) + ((Numerics.My g p r s q) / (2 : ℝ))))
theorem WW_gr (p q r s : ℕ) : Gr (Numerics.pm g p + Numerics.pm g q + Numerics.pm g r + Numerics.pm g s) ((Numerics.WW g) p q r s) := fun h_ => by unfold Numerics.WW; /-> ⊢ (if (Numerics.pm g p + Numerics.pm g q + Numerics.pm g r + Numerics.pm g s) % 2 = 0 then Numerics.WS g p q r s + Numerics.WT g p q r s + Numerics.My g p r s q / 2 else 0) = 0 -/ exact if_neg h_
theorem hA_eq (p r : ℕ) : (Numerics.hA g) p r = (((((Numerics.hS g p r) + (Numerics.hT g p r)) + ((∑ q ∈ Finset.range Numerics.na, (Numerics.My g p q r q)) / (2 : ℝ))) + (if p < Numerics.no then (if r < Numerics.no then (Numerics.hH g p r) else (0 : ℝ)) else (0 : ℝ))) - (if p = r then (if p < Numerics.nc then (Numerics.eh g p) else (0 : ℝ)) else (0 : ℝ))) := by
  unfold Numerics.hA; /-> ⊢ (if (Numerics.pm g p + Numerics.pm g r) % 2 = 0 then … else 0) = (Numerics.hS g p r + Numerics.hT g p r + (∑ q ∈ range Numerics.na, Numerics.My g p q r q) / 2 + if p < Numerics.no then if r < Numerics.no then Numerics.hH g p r else 0 else 0) - if p = r then if p < Numerics.nc then Numerics.eh g p else 0 else 0 -/ exact e_top (Gr.sub (Gr.add (Gr.add (Gr.add (Gr.cast (hS_gr g p r) (by par) : Gr (Numerics.pm g p + Numerics.pm g r) _) (Gr.cast (hT_gr g p r) (by par) : Gr (Numerics.pm g p + Numerics.pm g r) _)) (Gr.div (Gr.sum Numerics.na fun q => (Gr.cast (My_gr g p q r q) (by par) : Gr (Numerics.pm g p + Numerics.pm g r) _)) (2 : ℝ))) (Gr.cast (Gr.ite (p < Numerics.no) (Gr.ite (r < Numerics.no) (hH_gr g p r))) (by par) : Gr (Numerics.pm g p + Numerics.pm g r) _)) (Gr.dl (c := p = r) (Gr.ite (p < Numerics.nc) (Gr.zero (Numerics.eh g p))) (fun e_ => by have e2_ := congrArg (Numerics.pm g) e_; revert e2_; clear e_; par) : Gr (Numerics.pm g p + Numerics.pm g r) _)) (Eq.refl (((((Numerics.hS g p r) + (Numerics.hT g p r)) + ((∑ q ∈ Finset.range Numerics.na, (Numerics.My g p q r q)) / (2 : ℝ))) + (if p < Numerics.no then (if r < Numerics.no then (Numerics.hH g p r) else (0 : ℝ)) else (0 : ℝ))) - (if p = r then (if p < Numerics.nc then (Numerics.eh g p) else (0 : ℝ)) else (0 : ℝ))))
theorem hA_gr (p r : ℕ) : Gr (Numerics.pm g p + Numerics.pm g r) ((Numerics.hA g) p r) := fun h_ => by unfold Numerics.hA; exact if_neg h_
theorem eA_eq  : (Numerics.eA g)  = (((Numerics.eS g ) + (Numerics.eT g )) + ((2 : ℝ) * (∑ h ∈ Finset.range Numerics.nc, (Numerics.eh g h)))) := by
  unfold Numerics.eA; /-> ⊢ … = Numerics.eS g + Numerics.eT g + 2 * ∑ h ∈ range Numerics.nc, Numerics.eh g h -/ exact (Eq.refl (((Numerics.eS g ) + (Numerics.eT g )) + ((2 : ℝ) * (∑ h ∈ Finset.range Numerics.nc, (Numerics.eh g h)))))
theorem Hb1_eq (e v : ℕ) : (Numerics.Hb1 g) e v = (∑ f ∈ Finset.range Numerics.m1, ((Numerics.Hk g e f) * (Numerics.B g v f))) := by
  unfold Numerics.Hb1; /-> ⊢ (have par0 := Numerics.pb g e % 2; if (Numerics.pb g e + Numerics.pm g v) % 2 = 0 then ∑ f ∈ range (Numerics.c_m1 g par0), Numerics.Hk g e (Numerics.l_m1 g par0 f) * Numerics.B g v (Numerics.l_m1 g par0 f) else 0) = … -/ exact e_top (Gr.sum Numerics.m1 fun f => (Gr.cast (Gr.mul (Hk_gr g e f) (B_gr g v f)) (by par) : Gr (Numerics.pb g e + Numerics.pm g v) _)) (e_lst (lst_m1 g) (Numerics.pb g e) (fun f => Gr.cast (Gr.mr (Hk_gr g e f) (Numerics.B g v f)) (by par)) fun f => (Eq.refl ((Numerics.Hk g e f) * (Numerics.B g v f))))
theorem Hb1_gr (e v : ℕ) : Gr (Numerics.pb g e + Numerics.pm g v) ((Numerics.Hb1 g) e v) := fun h_ => by unfold Numerics.Hb1; exact if_neg h_
theorem Hb_eq (u v : ℕ) : (Numerics.Hb g) u v = (∑ e ∈ Finset.range Numerics.m1, ((Numerics.B g u e) * (Numerics.Hb1 g e v))) := by
  unfold Numerics.Hb; /-> ⊢ (have par0 := Numerics.pm g u % 2; if (Numerics.pm g u + Numerics.pm g v) % 2 = 0 then ∑ e ∈ range (Numerics.c_m1 g par0), Numerics.B g u (Numerics.l_m1 g par0 e) * Numerics.Hb1 g (Numerics.l_m1 g par0 e) v else 0) = … -/ exact e_top (Gr.sum Numerics.m1 fun e => (Gr.cast (Gr.mul (B_gr g u e) (Hb1_gr g e v)) (by par) : Gr (Numerics.pm g u + Numerics.pm g v) _)) (e_lst (lst_m1 g) (Numerics.pm g u) (fun e => Gr.cast (Gr.mr (B_gr g u e) (Numerics.Hb1 g e v)) (by par)) fun e => (Eq.refl ((Numerics.B g u e) * (Numerics.Hb1 g e v))))
theorem Hb_gr (u v : ℕ) : Gr (Numerics.pm g u + Numerics.pm g v) ((Numerics.Hb g) u v) := fun h_ => by unfold Numerics.Hb; exact if_neg h_
theorem Qv_eq (e t : ℕ) : (Numerics.Qv g) e t = (∑ f ∈ Finset.range Numerics.m1, ((Numerics.Gvt g e f) * (Numerics.Dd g t f))) := by
  unfold Numerics.Qv; /-> ⊢ (have par0 := Numerics.pb g e % 2; if (Numerics.pb g e + Numerics.pm g t) % 2 = 0 then ∑ f ∈ range (Numerics.c_m1 g par0), Numerics.Gvt g e (Numerics.l_m1 g par0 f) * Numerics.Dd g t (Numerics.l_m1 g par0 f) else 0) = … -/ exact e_top (Gr.sum Numerics.m1 fun f => (Gr.cast (Gr.mul (Gvt_gr g e f) (Dd_gr g t f)) (by par) : Gr (Numerics.pb g e + Numerics.pm g t) _)) (e_lst (lst_m1 g) (Numerics.pb g e) (fun f => Gr.cast (Gr.mr (Gvt_gr g e f) (Numerics.Dd g t f)) (by par)) fun f => (Eq.refl ((Numerics.Gvt g e f) * (Numerics.Dd g t f))))
theorem Qv_gr (e t : ℕ) : Gr (Numerics.pb g e + Numerics.pm g t) ((Numerics.Qv g) e t) := fun h_ => by unfold Numerics.Qv; exact if_neg h_
theorem Zv0_eq (e f : ℕ) : (Numerics.Zv0 g) e f = ((Numerics.Gvv g e f) - (∑ t ∈ Finset.range Numerics.nu, ((Numerics.Qv g e t) * (Numerics.Qv g f t)))) := by
  unfold Numerics.Zv0; /-> ⊢ (have par0 := Numerics.pb g e % 2; if (Numerics.pb g e + Numerics.pb g f) % 2 = 0 then Numerics.Gvv g e f - ∑ t ∈ range (Numerics.c_nu g par0), Numerics.Qv g e (Numerics.l_nu g par0 t) * Numerics.Qv g f (Numerics.l_nu g par0 t) else 0) = … -/ exact e_top (Gr.sub (Gr.cast (Gvv_gr g e f) (by par) : Gr (Numerics.pb g e + Numerics.pb g f) _) (Gr.sum Numerics.nu fun t => (Gr.cast (Gr.mul (Qv_gr g e t) (Qv_gr g f t)) (by par) : Gr (Numerics.pb g e + Numerics.pb g f) _))) (e_sub (Eq.refl (Numerics.Gvv g e f)) (e_lst (lst_nu g) (Numerics.pb g e) (fun t => Gr.cast (Gr.mr (Qv_gr g e t) (Numerics.Qv g f t)) (by par)) fun t => (Eq.refl ((Numerics.Qv g e t) * (Numerics.Qv g f t)))))
theorem Zv0_gr (e f : ℕ) : Gr (Numerics.pb g e + Numerics.pb g f) ((Numerics.Zv0 g) e f) := fun h_ => by unfold Numerics.Zv0; exact if_neg h_
theorem Zv1_eq (e v : ℕ) : (Numerics.Zv1 g) e v = (∑ f ∈ Finset.range Numerics.m1, ((Numerics.Zv0 g e f) * (Numerics.B g v f))) := by
  unfold Numerics.Zv1; /-> ⊢ (have par0 := Numerics.pb g e % 2; if (Numerics.pb g e + Numerics.pm g v) % 2 = 0 then ∑ f ∈ range (Numerics.c_m1 g par0), Numerics.Zv0 g e (Numerics.l_m1 g par0 f) * Numerics.B g v (Numerics.l_m1 g par0 f) else 0) = … -/ exact e_top (Gr.sum Numerics.m1 fun f => (Gr.cast (Gr.mul (Zv0_gr g e f) (B_gr g v f)) (by par) : Gr (Numerics.pb g e + Numerics.pm g v) _)) (e_lst (lst_m1 g) (Numerics.pb g e) (fun f => Gr.cast (Gr.mr (Zv0_gr g e f) (Numerics.B g v f)) (by par)) fun f => (Eq.refl ((Numerics.Zv0 g e f) * (Numerics.B g v f))))
theorem Zv1_gr (e v : ℕ) : Gr (Numerics.pb g e + Numerics.pm g v) ((Numerics.Zv1 g) e v) := fun h_ => by unfold Numerics.Zv1; exact if_neg h_
theorem Zvv_eq (u v : ℕ) : (Numerics.Zvv g) u v = (∑ e ∈ Finset.range Numerics.m1, ((Numerics.B g u e) * (Numerics.Zv1 g e v))) := by
  unfold Numerics.Zvv; /-> ⊢ (have par0 := Numerics.pm g u % 2; if (Numerics.pm g u + Numerics.pm g v) % 2 = 0 then ∑ e ∈ range (Numerics.c_m1 g par0), Numerics.B g u (Numerics.l_m1 g par0 e) * Numerics.Zv1 g (Numerics.l_m1 g par0 e) v else 0) = … -/ exact e_top (Gr.sum Numerics.m1 fun e => (Gr.cast (Gr.mul (B_gr g u e) (Zv1_gr g e v)) (by par) : Gr (Numerics.pm g u + Numerics.pm g v) _)) (e_lst (lst_m1 g) (Numerics.pm g u) (fun e => Gr.cast (Gr.mr (B_gr g u e) (Numerics.Zv1 g e v)) (by par)) fun e => (Eq.refl ((Numerics.B g u e) * (Numerics.Zv1 g e v))))
theorem Zvv_gr (u v : ℕ) : Gr (Numerics.pm g u + Numerics.pm g v) ((Numerics.Zvv g) u v) := fun h_ => by unfold Numerics.Zvv; exact if_neg h_
theorem Zx0_eq (e a : ℕ) : (Numerics.Zx0 g) e a = ((Numerics.Gvb g e a) - (∑ t ∈ Finset.range Numerics.nu, ((Numerics.Qv g e t) * (Numerics.QZ g a t)))) := by
  unfold Numerics.Zx0; /-> ⊢ (have par0 := Numerics.pb g e % 2; if (Numerics.pb g e + Numerics.pz g a) % 2 = 0 then Numerics.Gvb g e a - ∑ t ∈ range (Numerics.c_nu g par0), Numerics.Qv g e (Numerics.l_nu g par0 t) * Numerics.QZ g a (Numerics.l_nu g par0 t) else 0) = … -/ exact e_top (Gr.sub (Gr.cast (Gvb_gr g e a) (by par) : Gr (Numerics.pb g e + Numerics.pz g a) _) (Gr.sum Numerics.nu fun t => (Gr.cast (Gr.mul (Qv_gr g e t) (QZ_gr g a t)) (by par) : Gr (Numerics.pb g e + Numerics.pz g a) _))) (e_sub (Eq.refl (Numerics.Gvb g e a)) (e_lst (lst_nu g) (Numerics.pb g e) (fun t => Gr.cast (Gr.mr (Qv_gr g e t) (Numerics.QZ g a t)) (by par)) fun t => (Eq.refl ((Numerics.Qv g e t) * (Numerics.QZ g a t)))))
theorem Zx0_gr (e a : ℕ) : Gr (Numerics.pb g e + Numerics.pz g a) ((Numerics.Zx0 g) e a) := fun h_ => by unfold Numerics.Zx0; exact if_neg h_
theorem Zx1_eq (e x : ℕ) : (Numerics.Zx1 g) e x = (∑ a ∈ Finset.range Numerics.m0, ((Numerics.Zx0 g e a) * (Numerics.Cx g x a))) := by
  unfold Numerics.Zx1; /-> ⊢ (have par0 := Numerics.pb g e % 2; if (Numerics.pb g e + Numerics.pm g x) % 2 = 0 then ∑ a ∈ range (Numerics.c_m0 g par0), Numerics.Zx0 g e (Numerics.l_m0 g par0 a) * Numerics.Cx g x (Numerics.l_m0 g par0 a) else 0) = … -/ exact e_top (Gr.sum Numerics.m0 fun a => (Gr.cast (Gr.mul (Zx0_gr g e a) (Cx_gr g x a)) (by par) : Gr (Numerics.pb g e + Numerics.pm g x) _)) (e_lst (lst_m0 g) (Numerics.pb g e) (fun a => Gr.cast (Gr.mr (Zx0_gr g e a) (Numerics.Cx g x a)) (by par)) fun a => (Eq.refl ((Numerics.Zx0 g e a) * (Numerics.Cx g x a))))
theorem Zx1_gr (e x : ℕ) : Gr (Numerics.pb g e + Numerics.pm g x) ((Numerics.Zx1 g) e x) := fun h_ => by unfold Numerics.Zx1; exact if_neg h_
theorem Zvx_eq (u x : ℕ) : (Numerics.Zvx g) u x = (∑ e ∈ Finset.range Numerics.m1, ((Numerics.B g u e) * (Numerics.Zx1 g e x))) := …  -- left out, as it's much like another proof
theorem Zvx_gr (u x : ℕ) : Gr (Numerics.pm g u + Numerics.pm g x) ((Numerics.Zvx g) u x) := fun h_ => by unfold Numerics.Zvx; exact if_neg h_
theorem Qy_eq (p t : ℕ) : (Numerics.Qy g) p t = (∑ e ∈ Finset.range Numerics.m1, ((Numerics.Gyt g p e) * (Numerics.Dd g t e))) := by
  unfold Numerics.Qy; /-> ⊢ (have par0 := Numerics.pm g p % 2; if (Numerics.pm g p + Numerics.pm g t) % 2 = 0 then ∑ e ∈ range (Numerics.c_m1 g par0), Numerics.Gyt g p (Numerics.l_m1 g par0 e) * Numerics.Dd g t (Numerics.l_m1 g par0 e) else 0) = … -/ exact e_top (Gr.sum Numerics.m1 fun e => (Gr.cast (Gr.mul (Gyt_gr g p e) (Dd_gr g t e)) (by par) : Gr (Numerics.pm g p + Numerics.pm g t) _)) (e_lst (lst_m1 g) (Numerics.pm g p) (fun e => Gr.cast (Gr.mr (Gyt_gr g p e) (Numerics.Dd g t e)) (by par)) fun e => (Eq.refl ((Numerics.Gyt g p e) * (Numerics.Dd g t e))))
theorem Qy_gr (p t : ℕ) : Gr (Numerics.pm g p + Numerics.pm g t) ((Numerics.Qy g) p t) := fun h_ => by unfold Numerics.Qy; exact if_neg h_
theorem Zy_eq (p q : ℕ) : (Numerics.Zy g) p q = ((Numerics.Gyy g p q) - (∑ t ∈ Finset.range Numerics.nu, ((Numerics.Qy g p t) * (Numerics.Qy g q t)))) := by
  unfold Numerics.Zy; /-> ⊢ (have par0 := Numerics.pm g p % 2; if (Numerics.pm g p + Numerics.pm g q) % 2 = 0 then Numerics.Gyy g p q - ∑ t ∈ range (Numerics.c_nu g par0), Numerics.Qy g p (Numerics.l_nu g par0 t) * Numerics.Qy g q (Numerics.l_nu g par0 t) else 0) = … -/ exact e_top (Gr.sub (Gr.cast (Gyy_gr g p q) (by par) : Gr (Numerics.pm g p + Numerics.pm g q) _) (Gr.sum Numerics.nu fun t => (Gr.cast (Gr.mul (Qy_gr g p t) (Qy_gr g q t)) (by par) : Gr (Numerics.pm g p + Numerics.pm g q) _))) (e_sub (Eq.refl (Numerics.Gyy g p q)) (e_lst (lst_nu g) (Numerics.pm g p) (fun t => Gr.cast (Gr.mr (Qy_gr g p t) (Numerics.Qy g q t)) (by par)) fun t => (Eq.refl ((Numerics.Qy g p t) * (Numerics.Qy g q t)))))
theorem Zy_gr (p q : ℕ) : Gr (Numerics.pm g p + Numerics.pm g q) ((Numerics.Zy g) p q) := fun h_ => by unfold Numerics.Zy; exact if_neg h_
theorem Oy_eq (p u : ℕ) : (Numerics.Oy g) p u = (∑ e ∈ Finset.range Numerics.m1, ((Numerics.Syb g p e) * (Numerics.B g u e))) := by
  unfold Numerics.Oy; /-> ⊢ (have par0 := Numerics.pm g p % 2; if (Numerics.pm g p + Numerics.pm g u) % 2 = 0 then ∑ e ∈ range (Numerics.c_m1 g par0), Numerics.Syb g p (Numerics.l_m1 g par0 e) * Numerics.B g u (Numerics.l_m1 g par0 e) else 0) = … -/ exact e_top (Gr.sum Numerics.m1 fun e => (Gr.cast (Gr.mul (Syb_gr g p e) (B_gr g u e)) (by par) : Gr (Numerics.pm g p + Numerics.pm g u) _)) (e_lst (lst_m1 g) (Numerics.pm g p) (fun e => Gr.cast (Gr.mr (Syb_gr g p e) (Numerics.B g u e)) (by par)) fun e => (Eq.refl ((Numerics.Syb g p e) * (Numerics.B g u e))))
theorem Oy_gr (p u : ℕ) : Gr (Numerics.pm g p + Numerics.pm g u) ((Numerics.Oy g) p u) := fun h_ => by unfold Numerics.Oy; exact if_neg h_
theorem Cc_eq (x u : ℕ) : (Numerics.Cc g) x u = ((if x < Numerics.na then (Numerics.Oy g x u) else (0 : ℝ)) + (if x < Numerics.no then (Numerics.omJ g x u) else (0 : ℝ))) := by
  unfold Numerics.Cc; /-> ⊢ (if (Numerics.pm g u + Numerics.pm g x) % 2 = 0 then … else 0) = (if x < Numerics.na then Numerics.Oy g x u else 0) + if x < Numerics.no then Numerics.omJ g x u else 0 -/ exact e_top (Gr.add (Gr.cast (Gr.ite (x < Numerics.na) (Oy_gr g x u)) (by par) : Gr (Numerics.pm g u + Numerics.pm g x) _) (Gr.cast (Gr.ite (x < Numerics.no) (omJ_gr g x u)) (by par) : Gr (Numerics.pm g u + Numerics.pm g x) _)) (Eq.refl ((if x < Numerics.na then (Numerics.Oy g x u) else (0 : ℝ)) + (if x < Numerics.no then (Numerics.omJ g x u) else (0 : ℝ))))
theorem Cc_gr (x u : ℕ) : Gr (Numerics.pm g u + Numerics.pm g x) ((Numerics.Cc g) x u) := fun h_ => by unfold Numerics.Cc; exact if_neg h_
theorem KK_eq (x y : ℕ) : (Numerics.KK g) x y = (((Numerics.KH g x y) + (if x < Numerics.na then (if y < Numerics.na then (Numerics.hA g x y) else (0 : ℝ)) else (0 : ℝ))) + (((if x < Numerics.na then (if y < Numerics.na then (Numerics.Zy g x y) else (0 : ℝ)) else (0 : ℝ)) + (if x < Numerics.no then (if y < Numerics.no then (Numerics.omZ g x y) else (0 : ℝ)) else (0 : ℝ))) / (Numerics.th2 g))) := by
  unfold Numerics.KK; /-> ⊢ (if (Numerics.pm g x + Numerics.pm g y) % 2 = 0 then … else 0) = (Numerics.KH g x y + if x < Numerics.na then if y < Numerics.na then Numerics.hA g x y else 0 else 0) + ((if x < Numerics.na then if y < Numerics.na then Numerics.Zy g x y else 0 else 0) + if x < Numerics.no then if y < Numerics.no then Numerics.omZ g x y else 0 else 0) / Numerics.th2 g -/ exact e_top (Gr.add (Gr.add (Gr.cast (KH_gr g x y) (by par) : Gr (Numerics.pm g x + Numerics.pm g y) _) (Gr.cast (Gr.ite (x < Numerics.na) (Gr.ite (y < Numerics.na) (hA_gr g x y))) (by par) : Gr (Numerics.pm g x + Numerics.pm g y) _)) (Gr.div (Gr.add (Gr.cast (Gr.ite (x < Numerics.na) (Gr.ite (y < Numerics.na) (Zy_gr g x y))) (by par) : Gr (Numerics.pm g x + Numerics.pm g y) _) (Gr.cast (Gr.ite (x < Numerics.no) (Gr.ite (y < Numerics.no) (omZ_gr g x y))) (by par) : Gr (Numerics.pm g x + Numerics.pm g y) _)) (Numerics.th2 g))) (Eq.refl (((Numerics.KH g x y) + (if x < Numerics.na then (if y < Numerics.na then (Numerics.hA g x y) else (0 : ℝ)) else (0 : ℝ))) + (((if x < Numerics.na then (if y < Numerics.na then (Numerics.Zy g x y) else (0 : ℝ)) else (0 : ℝ)) + (if x < Numerics.no then (if y < Numerics.no then (Numerics.omZ g x y) else (0 : ℝ)) else (0 : ℝ))) / (Numerics.th2 g))))
theorem KK_gr (x y : ℕ) : Gr (Numerics.pm g x + Numerics.pm g y) ((Numerics.KK g) x y) := fun h_ => by unfold Numerics.KK; exact if_neg h_
theorem ZL1_eq (x u : ℕ) : (Numerics.ZL1 g) x u = (∑ y ∈ Finset.range Numerics.nx, ((Numerics.Zxx g x y) * (Numerics.La1 g y u))) := by
  unfold Numerics.ZL1; /-> ⊢ (have par0 := Numerics.pm g x % 2; if (Numerics.pm g u + Numerics.pm g x) % 2 = 0 then ∑ y ∈ range (Numerics.c_nx g par0), Numerics.Zxx g x (Numerics.l_nx g par0 y) * Numerics.La1 g (Numerics.l_nx g par0 y) u else 0) = … -/ exact e_top (Gr.sum Numerics.nx fun y => (Gr.cast (Gr.mul (Zxx_gr g x y) (La1_gr g y u)) (by par) : Gr (Numerics.pm g u + Numerics.pm g x) _)) (e_lst (lst_nx g) (Numerics.pm g x) (fun y => Gr.cast (Gr.mr (Zxx_gr g x y) (Numerics.La1 g y u)) (by par)) fun y => (Eq.refl ((Numerics.Zxx g x y) * (Numerics.La1 g y u))))
theorem ZL1_gr (x u : ℕ) : Gr (Numerics.pm g u + Numerics.pm g x) ((Numerics.ZL1 g) x u) := fun h_ => by unfold Numerics.ZL1; exact if_neg h_
theorem ZL2_eq (x y : ℕ) : (Numerics.ZL2 g) x y = (∑ x2 ∈ Finset.range Numerics.nx, ((Numerics.Zxx g x x2) * (Numerics.La2 g x2 y))) := …  -- left out, as it's much like another proof
theorem ZL2_gr (x y : ℕ) : Gr (Numerics.pm g x + Numerics.pm g y) ((Numerics.ZL2 g) x y) := fun h_ => by unfold Numerics.ZL2; exact if_neg h_
theorem O11_eq (u v : ℕ) : (Numerics.O11 g) u v = (((Numerics.Hb g u v) - ((Numerics.Zvv g u v) / (Numerics.th1 g))) + (∑ x ∈ Finset.range Numerics.nx, ((Numerics.La1 g x u) * (((2 : ℝ) * (Numerics.Ph g x v)) - ((((2 : ℝ) * (Numerics.Zvx g v x)) + (Numerics.ZL1 g x v)) / (Numerics.th1 g)))))) := by
  unfold Numerics.O11; /-> ⊢ (have par0 := Numerics.pm g u % 2; if (Numerics.pm g u + Numerics.pm g v) % 2 = 0 then … + ∑ x ∈ range (Numerics.c_nx g par0), Numerics.La1 g (Numerics.l_nx g par0 x) u * (2 * Numerics.Ph g (Numerics.l_nx g par0 x) v - (2 * Numerics.Zvx g v (Numerics.l_nx g par0 x) + Numerics.ZL1 g (Numerics.l_nx g par0 x) v) / Numerics.th1 g) else 0) = Numerics.Hb g u v - Numerics.Zvv g u v / Numerics.th1 g + … -/ exact e_top (Gr.add (Gr.sub (Gr.cast (Hb_gr g u v) (by par) : Gr (Numerics.pm g u + Numerics.pm g v) _) (Gr.cast (Gr.div (Zvv_gr g u v) (Numerics.th1 g)) (by par) : Gr (Numerics.pm g u + Numerics.pm g v) _)) (Gr.sum Numerics.nx fun x => (Gr.cast (Gr.mul (La1_gr g x u) (Gr.sub (Gr.cast (Gr.mul (Gr.zero (2 : ℝ)) (Ph_gr g x v)) (by par) : Gr (Numerics.pm g v + Numerics.pm g x) _) (Gr.div (Gr.add (Gr.cast (Gr.mul (Gr.zero (2 : ℝ)) (Zvx_gr g v x)) (by par) : Gr (Numerics.pm g v + Numerics.pm g x) _) (Gr.cast (ZL1_gr g x v) (by par) : Gr (Numerics.pm g v + Numerics.pm g x) _)) (Numerics.th1 g)))) (by par) : Gr (Numerics.pm g u + Numerics.pm g v) _))) (e_add (Eq.refl ((Numerics.Hb g u v) - ((Numerics.Zvv g u v) / (Numerics.th1 g)))) (e_lst (lst_nx g) (Numerics.pm g u) (fun x => Gr.cast (Gr.mr (La1_gr g x u) (((2 : ℝ) * (Numerics.Ph g x v)) - ((((2 : ℝ) * (Numerics.Zvx g v x)) + (Numerics.ZL1 g x v)) / (Numerics.th1 g)))) (by par)) fun x => (Eq.refl ((Numerics.La1 g x u) * (((2 : ℝ) * (Numerics.Ph g x v)) - ((((2 : ℝ) * (Numerics.Zvx g v x)) + (Numerics.ZL1 g x v)) / (Numerics.th1 g)))))))
theorem O11_gr (u v : ℕ) : Gr (Numerics.pm g u + Numerics.pm g v) ((Numerics.O11 g) u v) := fun h_ => by unfold Numerics.O11; exact if_neg h_
theorem O12_eq (u y : ℕ) : (Numerics.O12 g) u y = (((Numerics.Cc g y u) - (Numerics.La1 g y u)) + (∑ x ∈ Finset.range Numerics.nx, ((Numerics.La2 g x y) * ((Numerics.Ph g x u) - (((Numerics.Zvx g u x) + (Numerics.ZL1 g x u)) / (Numerics.th1 g)))))) := by
  unfold Numerics.O12; /-> ⊢ (have par0 := Numerics.pm g y % 2; if (Numerics.pm g u + Numerics.pm g y) % 2 = 0 then … + ∑ x ∈ range (Numerics.c_nx g par0), Numerics.La2 g (Numerics.l_nx g par0 x) y * (Numerics.Ph g (Numerics.l_nx g par0 x) u - (Numerics.Zvx g u (Numerics.l_nx g par0 x) + Numerics.ZL1 g (Numerics.l_nx g par0 x) u) / Numerics.th1 g) else 0) = Numerics.Cc g y u - Numerics.La1 g y u + … -/ exact e_top (Gr.add (Gr.sub (Gr.cast (Cc_gr g y u) (by par) : Gr (Numerics.pm g u + Numerics.pm g y) _) (Gr.cast (La1_gr g y u) (by par) : Gr (Numerics.pm g u + Numerics.pm g y) _)) (Gr.sum Numerics.nx fun x => (Gr.cast (Gr.mul (La2_gr g x y) (Gr.sub (Gr.cast (Ph_gr g x u) (by par) : Gr (Numerics.pm g u + Numerics.pm g x) _) (Gr.div (Gr.add (Gr.cast (Zvx_gr g u x) (by par) : Gr (Numerics.pm g u + Numerics.pm g x) _) (Gr.cast (ZL1_gr g x u) (by par) : Gr (Numerics.pm g u + Numerics.pm g x) _)) (Numerics.th1 g)))) (by par) : Gr (Numerics.pm g u + Numerics.pm g y) _))) (e_add (Eq.refl ((Numerics.Cc g y u) - (Numerics.La1 g y u))) (e_lst (lst_nx g) (Numerics.pm g y) (fun x => Gr.cast (Gr.mr (La2_gr g x y) ((Numerics.Ph g x u) - (((Numerics.Zvx g u x) + (Numerics.ZL1 g x u)) / (Numerics.th1 g)))) (by par)) fun x => (Eq.refl ((Numerics.La2 g x y) * ((Numerics.Ph g x u) - (((Numerics.Zvx g u x) + (Numerics.ZL1 g x u)) / (Numerics.th1 g)))))))
theorem O12_gr (u y : ℕ) : Gr (Numerics.pm g u + Numerics.pm g y) ((Numerics.O12 g) u y) := fun h_ => by unfold Numerics.O12; exact if_neg h_
theorem O22_eq (x y : ℕ) : (Numerics.O22 g) x y = ((((0 : ℝ) - ((2 : ℝ) * (Numerics.La2 g x y))) - ((∑ x2 ∈ Finset.range Numerics.nx, ((Numerics.La2 g x2 x) * (Numerics.ZL2 g x2 y))) / (Numerics.th1 g))) - (Numerics.KK g x y)) := by
  unfold Numerics.O22; /-> ⊢ (have par0 := Numerics.pm g x % 2; if (Numerics.pm g x + Numerics.pm g y) % 2 = 0 then 0 - 2 * Numerics.La2 g x y - (∑ x2 ∈ range (Numerics.c_nx g par0), Numerics.La2 g (Numerics.l_nx g par0 x2) x * Numerics.ZL2 g (Numerics.l_nx g par0 x2) y) / Numerics.th1 g - Numerics.KK g x y else 0) = … -/ exact e_top (Gr.sub (Gr.sub (Gr.cast (Gr.sub Gr.nil (Gr.mul (Gr.zero (2 : ℝ)) (La2_gr g x y))) (by par) : Gr (Numerics.pm g x + Numerics.pm g y) _) (Gr.div (Gr.sum Numerics.nx fun x2 => (Gr.cast (Gr.mul (La2_gr g x2 x) (ZL2_gr g x2 y)) (by par) : Gr (Numerics.pm g x + Numerics.pm g y) _)) (Numerics.th1 g))) (Gr.cast (KK_gr g x y) (by par) : Gr (Numerics.pm g x + Numerics.pm g y) _)) (e_sub (e_sub (Eq.refl ((0 : ℝ) - ((2 : ℝ) * (Numerics.La2 g x y)))) (e_div (e_lst (lst_nx g) (Numerics.pm g x) (fun x2 => Gr.cast (Gr.mr (La2_gr g x2 x) (Numerics.ZL2 g x2 y)) (by par)) fun x2 => (Eq.refl ((Numerics.La2 g x2 x) * (Numerics.ZL2 g x2 y)))) (Eq.refl (Numerics.th1 g)))) (Eq.refl (Numerics.KK g x y)))
theorem O22_gr (x y : ℕ) : Gr (Numerics.pm g x + Numerics.pm g y) ((Numerics.O22 g) x y) := fun h_ => by unfold Numerics.O22; exact if_neg h_
end TN
end
end

-- Module TT
section
set_option maxHeartbeats 250000
noncomputable section
namespace TN
open Finset QM Real
variable {E : Type} [AddCommGroup E] [Module ℝ E] {S : St E} {ip : BF E} {no na nx nz nm np ns : ℕ} {φ : ℕ → E}
def pr (nz : ℕ) (G F : ℕ → ℕ → ℝ) : ℝ := ∑ z ∈ range nz, ∑ w ∈ range nz, G z w * F z w
def kg (nz : ℕ) (G G' X Y : ℕ → ℕ → ℝ) : ℝ := pr nz G fun z w => pr nz G' fun z' w' => X z z' * Y w w'
theorem modes (γ : BF E) (ℓ : ℕ → E) {X R Jm Cz : ℕ → ℕ → ℝ} {ε Bd κ : ℝ} (hε : 0 < ε) (sy : ∀ z ∈ range nz, ∀ w ∈ range nz, X z w = X w z)
    (hJ : ∀ z m, Jm z m = ∑ w ∈ range nz, X z w * Cz m w) (hR : ∀ z w, R z w = X z w - ∑ m ∈ range nm, Jm z m * Jm w m)
    (p : Numerics.psd nz fun z w => R z w - if z = w then ε else 0)
    (hB : ∀ c : ℕ → E, 0 ≤ Bd + κ * (∑ z ∈ range nz, ∑ w ∈ range nz, X z w * γ.f (c z) (c w) - 2 * ∑ z ∈ range nz, γ.f (c z) (ℓ z))) :
    ∃ (J : ℕ → ℕ → ℝ) (ξ : ℕ → E), (∀ z, ∀ m ∈ range nm, J z m = Jm z m) ∧ (∀ z ∈ range nz, ∀ w ∈ range nz, R z w = ∑ a ∈ range nz, J z (nm + a) * J w (nm + a)) ∧
      (∀ z ∈ range nz, ∀ w ∈ range nz, X z w = ∑ a ∈ range (nm+nz), J z a * J w a) ∧ (∀ z ∈ range nz, ℓ z = cmb (nm + nz) ξ (J z)) ∧ (∀ m ∈ range nm, ξ m = cmb nz ℓ (Cz m)) ∧
      κ * ∑ a ∈ range (nm+nz), γ.f (ξ a) (ξ a) ≤ Bd := by
  obtain ⟨L, hL⟩ := psd_factor (n := nz) (A := R) (fun x => (add_nonneg (p x) (show 0 ≤ ∑ z ∈ range nz, ε * x z ^ 2 by positivity)).trans (by tflat; kr; /-> x : ℕ → ℝ  ⊢ ∑ x_1 ∈ range nz, ∑ x_2 ∈ range nz, x x_1 * R x_1 x_2 * x x_2 - ∑ x_1 ∈ range nz, x x_1 * ε * x x_1 + ∑ x_1 ∈ range nz, ε * (x x_1 * x x_1) ≤ ∑ i ∈ range nz, ∑ j ∈ range nz, x i * R i j * x j -/ tensor))
    fun z a w b => by simp only [hR, sy z (mem_range.2 a) w (mem_range.2 b), mul_comm]
  --> L : ℕ → Fin nz → ℝ;  hL : ∀ i < nz, ∀ j < nz, R i j = ∑ a, L i a * L j a
  obtain ⟨I, hI⟩ := exists_inv (n := nz) (A := X) hε (psd_congr (psd_add p (psd_gram nz (range nm) Jm)) fun _ _ _ _ => by rw [hR]; /-> x✝² : x✝³ < nz;  x✝ : x✝¹ < nz  ⊢ (X x✝³ x✝¹ - ∑ m ∈ range nm, Jm x✝³ m * Jm x✝¹ m - if x✝³ = x✝¹ then ε else 0) + ∑ a ∈ range nm, Jm x✝³ a * Jm x✝¹ a = X x✝³ x✝¹ - if x✝³ = x✝¹ then ε else 0 -/ ring)
  --> I : ℕ → ℕ → ℝ;  hI : ∀ i ∈ range nz, ∀ j ∈ range nz, ∑ k ∈ range nz, X i k * I k j = dl i j
  obtain ⟨J, j1, j2⟩ : ∃ J : ℕ → ℕ → ℝ, (∀ z, ∀ m ∈ range nm, J z m = Jm z m) ∧ ∀ z ∈ range nz, ∀ w ∈ range nz, R z w = ∑ a ∈ range nz, J z (nm + a) * J w (nm + a) :=
    ⟨fun z a => if a < nm then Jm z a else if h : a - nm < nz then L z ⟨_, h⟩ else 0, by simp +contextual, by simp +contextual [hL, sum_range]⟩
  have j3 : ∀ z ∈ range nz, ∀ w ∈ range nz, X z w = ∑ a ∈ range (nm+nz), J z a * J w a := fun z a w b => by
    --> z : ℕ;  a : z ∈ range nz;  w : ℕ;  b : w ∈ range nz  ⊢ X z w = ∑ a ∈ range (nm + nz), J z a * J w a
    rw [sum_range_add, ← j2 z a w b, hR]; simp +contextual only [j1]; /-> ⊢ X z w = ∑ x ∈ range nm, Jm z x * Jm w x + (X z w - ∑ x ∈ range nm, Jm z x * Jm w x) -/ ring
  obtain ⟨c, hc⟩ : ∃ c : ℕ → E, ∀ z ∈ range nz, ℓ z = cmb nz c (X z) := ⟨fun w => cmb nz ℓ (I w), fun z a => by
    --> z : ℕ;  a : z ∈ range nz  ⊢ ℓ z = cmb nz (fun w => cmb nz ℓ (I w)) (X z)
    rw [cmb_cmb, cmb_congr (fun _ _ => rfl) (hI z a)]; /-> ⊢ ℓ z = cmb nz ℓ (dl z) -/ simp [cmb, dl, mem_range.1 a]⟩
  refine ⟨J, fun a => cmb nz c (J · a), j1, j2, j3, fun z a => ?_, fun m a => ?_, ?_⟩
  --> z : ℕ;  a : z ∈ range nz  ⊢ ℓ z = cmb (nm + nz) (fun a => cmb nz c fun x => J x a) (J z)
  · rw [hc z a, cmb_cmb]; /-> ⊢ cmb nz c (X z) = cmb nz c fun j => ∑ i ∈ range (nm + nz), J z i * J j i -/ exact cmb_congr (fun _ _ => rfl) (j3 z a)
  --> m : ℕ;  a : m ∈ range nm  ⊢ (fun a => cmb nz c fun x => J x a) m = cmb nz ℓ (Cz m)
  · rw [cmb_congr hc fun _ _ => rfl, cmb_cmb]
    --> ⊢ (fun a => cmb nz c fun x => J x a) m = cmb nz c fun j => ∑ i ∈ range nz, Cz m i * X i j
    exact cmb_congr (fun _ _ => rfl) fun z b => by rw [j1 z m a, hJ]; /-> z : ℕ;  b : z ∈ range nz  ⊢ ∑ w ∈ range nz, X z w * Cz m w = ∑ i ∈ range nz, Cz m i * X i z -/ exact sum_congr rfl fun w d => by rw [sy z b w d, mul_comm]
  --> ⊢ κ * ∑ a ∈ range (nm + nz), γ.f ((fun a => cmb nz c fun x => J x a) a) ((fun a => cmb nz c fun x => J x a) a) ≤ Bd
  · refine sub_nonneg.1 ((hB c).trans ?_)
    --> ⊢ Bd + κ * (∑ z ∈ range nz, ∑ w ∈ range nz, X z w * γ.f (c z) (c w) - 2 * ∑ z ∈ range nz, γ.f (c z) (ℓ z)) ≤ Bd - …
    simp +contextual only [hc, cmb, j3]; lin; /-> ⊢ Bd + κ * (∑ x ∈ range nz, ∑ x_1 ∈ range nz, (∑ a ∈ range (nm + nz), J x a * J x_1 a) * γ.f (c x) (c x_1) - 2 * ∑ x ∈ range nz, ∑ x_1 ∈ range nz, (∑ a ∈ range (nm + nz), J x a * J x_1 a) * γ.f (c x) (c x_1)) ≤ Bd - κ * ∑ x ∈ range (nm + nz), ∑ x_1 ∈ range nz, J x_1 x * ∑ x_2 ∈ range nz, J x_2 x * γ.f (c x_2) (c x_1) -/ tensor
theorem ttype (P : Pos S ip nx φ) (h1 : no ≤ nx) (f ℓ : ℕ → E) (G : ℕ → ℕ → ℕ → ℕ → ℝ) (sG : ∀ i j z w, G i j z w = G j i w z)
    {X R Jm Cz Pi Y YA : ℕ → ℕ → ℝ} {U : ℕ → ℕ → ℕ → ℕ → ℝ} (l0 : ℕ → ℕ → ℝ) {wA : ℕ → ℝ} {ε Bd xb η : ℝ} (hε : 0 < ε) (hx : 0 < xb) (hη : 0 < η) (η1 : η ≤ 1) (hw : ∀ p ∈ range na, 0 < wA p)
    (hl : ∀ z, ℓ z = f z - cmb na φ (Pi z)) (sy : ∀ z ∈ range nz, ∀ w ∈ range nz, X z w = X w z)
    (hJ : ∀ z m, Jm z m = ∑ w ∈ range nz, X z w * Cz m w) (hR : ∀ z w, R z w = X z w - ∑ m ∈ range nm, Jm z m * Jm w m)
    (p : Numerics.psd nz fun z w => R z w - if z = w then ε else 0)
    (hB : ∀ c : ℕ → E, 0 ≤ Bd + (1 + xb) * (∑ z ∈ range nz, ∑ w ∈ range nz, X z w * S.γ.f (c z) (c w) - 2 * ∑ z ∈ range nz, S.γ.f (c z) (ℓ z)))
    (hY : ∀ z ∈ range nz, ∀ w ∈ range nz, Y z w = ip.f (f z + cmb na φ (Pi z)) (f w + cmb na φ (Pi w)) / 4)
    (hA : ∀ z w, YA z w = ∑ p ∈ range na, Pi z p / wA p * Pi w p)
    (hU : ∀ i j p m, U i j p m = pr nz (G i j) fun z w => Jm z m * Pi w p)
    (xR : (1 + 1 / η) * ∑ i ∈ range no, ∑ j ∈ range no, ((7 * kg nz (G i j) (G i j) X X - 4 * kg nz (G i j) (G j i) X X) / 4 / xb + (7 * kg nz (G i j) (G i j) R YA - 4 * kg nz (G i j) (G j i) R YA)) ≤ 1) :
    0 ≤ Bd + ∑ i ∈ range no, ∑ j ∈ range no, pr nz (G i j) (fun z w => S.D (f z) (f w) (φ i) (φ j)) - ∑ i ∈ range no, ∑ j ∈ range no, ∑ p ∈ range na, ∑ q ∈ range na, pr nz (G i j) (fun z w => Pi z p * Pi w q) * S.D (φ p) (φ q) (φ i) (φ j) +
      ∑ i ∈ range no, ∑ j ∈ range no, ∑ k ∈ range no, ∑ l ∈ range no, kg nz (G i j) (G k l) X Y * S.D (φ i) (φ j) (φ k) (φ l) + ∑ p ∈ range na, wA p * S.γ.f (φ p) (φ p) +
      ∑ m ∈ range nm, (2 * S.γ.f (cmb nz ℓ (Cz m)) (cmb no φ (l0 m)) + (1 + η) * S.Q no φ (fun i j => cmb na φ (U i j · m)) (l0 m) +
        ∑ i ∈ range no, ∑ j ∈ range no, ∑ k ∈ range no, (2 * U i j k m - U j i k m) * (∑ l ∈ range no, U i j l m * S.γ.f (φ l) (φ k) - 2 * ∑ p ∈ range na, U i j p m * S.γ.f (φ p) (φ k) - pr nz (G i j) fun z w => Jm z m * S.γ.f (ℓ w) (φ k))) := by
  obtain ⟨J, ξ, j1, j2, j3, j4, j5, j6⟩ := modes S.γ ℓ hε sy hJ hR p hB
  --> J : ℕ → ℕ → ℝ;  ξ : ℕ → E;  j1 : ∀ (z m : ℕ), m ∈ range nm → J z m = Jm z m
  --> j2 : ∀ z ∈ range nz, ∀ w ∈ range nz, R z w = ∑ a ∈ range nz, J z (nm + a) * J w (nm + a)
  --> j3 : ∀ z ∈ range nz, ∀ w ∈ range nz, X z w = ∑ a ∈ range (nm + nz), J z a * J w a
  --> j4 : ∀ z ∈ range nz, ℓ z = cmb (nm + nz) ξ (J z);  j5 : ∀ m ∈ range nm, ξ m = cmb nz ℓ (Cz m)
  --> j6 : (1 + xb) * ∑ a ∈ range (nm + nz), S.γ.f (ξ a) (ξ a) ≤ Bd
  generalize hK : nm + nz = K at j3 j4 j6
  --> K : ℕ;  hK : nm + nz = K;  j3 : ∀ z ∈ range nz, ∀ w ∈ range nz, X z w = ∑ a ∈ range K, J z a * J w a
  --> j4 : ∀ z ∈ range nz, ℓ z = cmb K ξ (J z);  j6 : (1 + xb) * ∑ a ∈ range K, S.γ.f (ξ a) (ξ a) ≤ Bd
  obtain ⟨u, hu⟩ : ∃ u : ℕ → ℕ → ℕ → ℕ → ℝ, ∀ a i j p, u a i j p = pr nz (G i j) fun z w => J z a * Pi w p := ⟨_, fun _ _ _ _ => rfl⟩
  obtain ⟨v, hv⟩ : ∃ v : ℕ → ℕ → ℕ → ℕ → ℝ, ∀ a i j b, v a i j b = pr nz (G i j) fun z w => J z a * J w b / 2 := ⟨_, fun _ _ _ _ => rfl⟩
  have B0 : 0 ≤ ∑ a ∈ range K, S.γ.f (ξ a) (ξ a) := sum_nonneg fun _ _ => P.γ _
  have W0 : 0 ≤ ∑ p ∈ range na, wA p * S.γ.f (φ p) (φ p) := sum_nonneg fun p h => mul_nonneg (hw p h).le (P.γ _)
  have q2 (a) := mul_le_mul_of_nonneg_left (Q_le P h1 K ξ (v a)) (show 0 ≤ 1 + 1 / η by positivity)
  --> q2 : ∀ (a : ℕ), ((1 + 1 / η) * S.Q no φ (fun i j => cmb K ξ (v a i j)) fun x => 0) ≤ (1 + 1 / η) * (n7 no K (v a) * ∑ a ∈ range K, S.γ.f (ξ a) (ξ a))
  have q3 (a) : S.Q no φ (fun i j => cmb na φ (u a i j)) (fun _ => 0) ≤ n7 no na (fun i j p => u a i j p / √(wA p)) * ∑ p ∈ range na, wA p * S.γ.f (φ p) (φ p) := by
    convert Q_le P h1 na (fun p => √(wA p) • φ p) (fun i j p => u a i j p / √(wA p)) using 2
    --> ⊢ (fun i j => cmb na φ (u a i j)) = fun i j => cmb na (fun p => √(wA p) • φ p) fun p => u a i j p / √(wA p)
    · ext i j; /-> i j : ℕ  ⊢ cmb na φ (u a i j) = cmb na (fun p => √(wA p) • φ p) fun p => u a i j p / √(wA p) -/ exact sum_congr rfl fun p h => by rw [smul_smul, div_mul_cancel₀ _ (sqrt_pos.2 (hw p h)).ne']
    --> ⊢ ∑ p ∈ range na, wA p * S.γ.f (φ p) (φ p) = ∑ a ∈ range na, S.γ.f (√(wA a) • φ a) (√(wA a) • φ a)
    · exact sum_congr rfl fun p h => by lin; /-> p : ℕ;  h : p ∈ range na  ⊢ wA p * S.γ.f (φ p) (φ p) = √(wA p) * (√(wA p) * S.γ.f (φ p) (φ p)) -/ rw [← mul_assoc, mul_self_sqrt (hw p h).le]
  --> q3 : ∀ (a : ℕ), (S.Q no φ (fun i j => cmb na φ (u a i j)) fun x => 0) ≤ (n7 no na fun i j p => u a i j p / √(wA p)) * ∑ p ∈ range na, wA p * S.γ.f (φ p) (φ p)
  generalize ∑ p ∈ range na, wA p * S.γ.f (φ p) (φ p) = W at *
  --> W : ℝ;  W0 : 0 ≤ W;  q3 : ∀ (a : ℕ), … ≤ … * W  ⊢ (long)
  generalize hb : ∑ a ∈ range K, S.γ.f (ξ a) (ξ a) = B at *
  --> B : ℝ;  hb : ∑ a ∈ range K, S.γ.f (ξ a) (ξ a) = B;  j6 : (1 + xb) * B ≤ Bd;  B0 : 0 ≤ B
  --> q2 : ∀ (a : ℕ), … ≤ (1 + 1 / η) * (n7 no K (v a) * B)  ⊢ (long)
  obtain ⟨τ, hτ⟩ : ∃ τ : ℕ → ℕ → ℕ → E, ∀ a i j, τ a i j = cmb na φ (u a i j) + cmb K ξ (v a i j) := ⟨_, fun _ _ _ => rfl⟩
  have eR (a i j) : cmb K ξ (v a i j) = cmb nz ℓ fun w => ∑ z ∈ range nz, G i j z w * J z a / 2 := by
    rw [cmb_congr j4 fun _ _ => rfl, cmb_cmb]; /-> ⊢ cmb K ξ (v a i j) = cmb K ξ fun j_1 => ∑ i_1 ∈ range nz, (∑ z ∈ range nz, G i j z i_1 * J z a / 2) * J i_1 j_1 -/ exact cmb_congr (fun _ _ => rfl) fun _ _ => by simp only [hv, pr]; /-> x✝ : x✝¹ ∈ range K  ⊢ ∑ x ∈ range nz, ∑ x_1 ∈ range nz, G i j x x_1 * (J x a * J x_1 x✝¹ / 2) = ∑ i_1 ∈ range nz, … * J i_1 x✝¹ -/ tensor
  obtain ⟨y, hy⟩ : ∃ y : ℕ → E, ∀ z, f z + cmb na φ (Pi z) = y z := ⟨_, fun _ => rfl⟩
  have eT (a i j) : τ a i j = cmb nz y fun w => ∑ z ∈ range nz, G i j z w * J z a / 2 := by
    rw [hτ, eR, show cmb na φ (u a i j) = cmb nz (fun w => cmb na φ (Pi w)) fun w => 2 * ∑ z ∈ range nz, G i j z w * J z a / 2 by
      rw [cmb_cmb]; /-> ⊢ cmb na φ (u a i j) = cmb na φ fun j_1 => ∑ i_1 ∈ range nz, (2 * ∑ z ∈ range nz, G i j z i_1 * J z a / 2) * Pi i_1 j_1 -/ exact cmb_congr (fun _ _ => rfl) fun _ _ => by simp only [hu, pr]; /-> x✝ : x✝¹ ∈ range na  ⊢ ∑ x ∈ range nz, ∑ x_1 ∈ range nz, G i j x x_1 * (J x a * Pi x_1 x✝¹) = ∑ i_1 ∈ range nz, … * Pi i_1 x✝¹ -/ tensor]
    --> ⊢ ((cmb nz (fun w => cmb na φ (Pi w)) fun w => 2 * …) + cmb nz ℓ fun w => ∑ z ∈ range nz, G i j z w * J z a / 2) = cmb nz y fun w => ∑ z ∈ range nz, G i j z w * J z a / 2
    simp only [cmb.eq_1 nz, ← sum_add_distrib, ← hy, hl]; /-> ⊢ ∑ x ∈ range nz, ((2 * ∑ z ∈ range nz, G i j z x * J z a / 2) • cmb na φ (Pi x) + (∑ z ∈ range nz, G i j z x * J z a / 2) • (f x - cmb na φ (Pi x))) = ∑ x ∈ range nz, (∑ z ∈ range nz, G i j z x * J z a / 2) • (f x + cmb na φ (Pi x)) -/ exact sum_congr rfl fun _ _ => by module
  obtain ⟨C, hC⟩ : ∃ C : ℕ → ℝ, ∀ a, C a = S.γ.f (ξ a) (ξ a) + 2 * ∑ i ∈ range no, ∑ j ∈ range no, S.D (ξ a) (τ a i j) (φ i) (φ j) + ∑ i ∈ range no, ∑ j ∈ range no, ∑ k ∈ range no, ∑ l ∈ range no, ip.f (τ a i j) (τ a k l) * S.D (φ i) (φ j) (φ k) (φ l) + (1 + 1 / η) * (n7 no K (v a) * B) := ⟨_, fun _ => rfl⟩
  have k (a) (T : ℕ → ℕ → E) (l) : 0 ≤ C a + (2 * S.γ.f (ξ a) (cmb no φ l) + (1 + η) * S.Q no φ (fun i j => cmb na φ (u a i j)) l + ∑ i ∈ range no, ∑ j ∈ range no, S.γ.f (T i j - (2 : ℝ) • τ a i j) ((2 : ℝ) • T i j - T j i)) := by
    have := P.t2 no h1 (ξ a) (fun i j => cmb na φ (u a i j) + cmb K ξ (v a i j)) l
    --> this : 0 ≤ S.γ.f (ξ a) (ξ a) + 2 * S.γ.f (ξ a) (cmb no φ l) + 2 * ∑ i ∈ range no, ∑ j ∈ range no, S.D (ξ a) (cmb na φ (u a i j) + cmb K ξ (v a i j)) (φ i) (φ j) + S.A2 ip no φ (fun i j => cmb na φ (u a i j) + cmb K ξ (v a i j)) l
    have := A2_le P h1 hη (fun i j => cmb na φ (u a i j)) (fun i j => cmb K ξ (v a i j)) T l
    simp only [hC, hτ]; linarith [q2 a]
  have k1 := sum_nonneg (s := range nm) fun m _ => k m (fun i j => cmb no φ (u m i j)) (l0 m)
  --> k1 : 0 ≤ ∑ i ∈ range nm, (C i + (2 * S.γ.f (ξ i) (cmb no φ (l0 i)) + (1 + η) * S.Q no φ (fun i_1 j => cmb na φ (u i i_1 j)) (l0 i) + ∑ i_1 ∈ range no, ∑ j ∈ range no, S.γ.f (cmb no φ (u i i_1 j) - 2 • τ i i_1 j) (2 • cmb no φ (u i i_1 j) - cmb no φ (u i j i_1))))
  --> ⊢ (long)
  have k2 : 0 ≤ ∑ a ∈ range nz, (C (nm + a) + (1 + η) * W * n7 no na (fun i j p => u (nm + a) i j p / √(wA p))) := sum_nonneg fun a _ => by
    --> a : ℕ;  x✝ : a ∈ range nz
    --> ⊢ 0 ≤ C (nm + a) + (1 + η) * W * n7 no na fun i j p => u (nm + a) i j p / √(wA p)
    have := k (nm + a) (fun _ _ => 0) fun _ => 0
    --> this : 0 ≤ C (nm + a) + ((2 * S.γ.f (ξ (nm + a)) (cmb no φ fun x => 0) + (1 + η) * S.Q no φ (fun i j => cmb na φ (u (nm + a) i j)) fun x => 0) + ∑ i ∈ range no, ∑ j ∈ range no, S.γ.f (0 - 2 • τ (nm + a) i j) (2 • 0 - 0))
    rw [show cmb no φ (fun _ => 0) = 0 by simp [cmb]] at this
    --> this : 0 ≤ C (nm + a) + ((2 * S.γ.f (ξ (nm + a)) 0 + …) + …)
    simp only [smul_zero, sub_zero, br_zero, sum_const_zero] at this
    --> this : 0 ≤ C (nm + a) + ((2 * 0 + (1 + η) * S.Q no φ (fun i j => cmb na φ (u (nm + a) i j)) fun x => 0) + 0)
    linarith [mul_le_mul_of_nonneg_left (q3 (nm + a)) (show 0 ≤ 1 + η by positivity)]
  have s1 : 2 * ∑ a ∈ range K, ∑ i ∈ range no, ∑ j ∈ range no, S.D (ξ a) (τ a i j) (φ i) (φ j) = ∑ i ∈ range no, ∑ j ∈ range no, pr nz (G i j) (fun z w => S.D (f z) (f w) (φ i) (φ j)) - ∑ i ∈ range no, ∑ j ∈ range no, ∑ p ∈ range na, ∑ q ∈ range na, pr nz (G i j) (fun z w => Pi z p * Pi w q) * S.D (φ p) (φ q) (φ i) (φ j) := by
    trans ∑ i ∈ range no, ∑ j ∈ range no, ∑ z ∈ range nz, ∑ w ∈ range nz, G i j z w * S.D (ℓ z) (y w) (φ i) (φ j)
    --> ⊢ … = ∑ i ∈ range no, ∑ j ∈ range no, ∑ z ∈ range nz, ∑ w ∈ range nz, G i j z w * S.D (ℓ z) (y w) (φ i) (φ j)
    · simp +contextual only [eT, j4, cmb]; lin; /-> ⊢ 2 * ∑ x ∈ range K, ∑ x_1 ∈ range no, ∑ x_2 ∈ range no, ∑ x_3 ∈ range nz, (∑ z ∈ range nz, G x_1 x_2 z x_3 * J z x / 2) * S.D (ξ x) (y x_3) (φ x_1) (φ x_2) = ∑ x ∈ range no, ∑ x_1 ∈ range no, ∑ x_2 ∈ range nz, ∑ x_3 ∈ range nz, G x x_1 x_2 x_3 * ∑ x_4 ∈ range K, J x_2 x_4 * S.D (ξ x_4) (y x_3) (φ x) (φ x_1) -/ tensor
    --> ⊢ ∑ i ∈ range no, ∑ j ∈ range no, ∑ z ∈ range nz, ∑ w ∈ range nz, G i j z w * S.D (ℓ z) (y w) (φ i) (φ j) = …
    · simp only [← hy, hl, cmb, pr]; lin; tensor [sG, S.sw]
  have s2 : ∑ a ∈ range K, ∑ i ∈ range no, ∑ j ∈ range no, ∑ k ∈ range no, ∑ l ∈ range no, ip.f (τ a i j) (τ a k l) * S.D (φ i) (φ j) (φ k) (φ l) = ∑ i ∈ range no, ∑ j ∈ range no, ∑ k ∈ range no, ∑ l ∈ range no, kg nz (G i j) (G k l) X Y * S.D (φ i) (φ j) (φ k) (φ l) := by
    simp only [hy] at hY; simp +contextual only [eT, kg, pr, j3, hY, cmb]; lin; /-> hY : ∀ z ∈ range nz, ∀ w ∈ range nz, Y z w = ip.f (y z) (y w) / 4  ⊢ (long) -/ tensor
  have s3 : ∑ a ∈ range K, n7 no K (v a) = ∑ i ∈ range no, ∑ j ∈ range no, (7 * kg nz (G i j) (G i j) X X - 4 * kg nz (G i j) (G j i) X X) / 4 := by
    simp +contextual only [n7, hv, kg, pr, j3]; tensor
  have s4 : ∑ a ∈ range nz, n7 no na (fun i j p => u (nm + a) i j p / √(wA p)) = ∑ i ∈ range no, ∑ j ∈ range no, (7 * kg nz (G i j) (G i j) R YA - 4 * kg nz (G i j) (G j i) R YA) := by
    have e (x y : ℝ) : ∀ p ∈ range na, x / √(wA p) * (7 * (x / √(wA p)) - 4 * (y / √(wA p))) = x * (7 * x - 4 * y) / wA p := fun p h => by
      --> hy : ∀ (z : ℕ), f z + cmb na φ (Pi z) = y✝ z
      --> eT : ∀ (a i j : ℕ), τ a i j = cmb nz y✝ fun w => ∑ z ∈ range nz, G i j z w * J z a / 2;  x y : ℝ
      --> p : ℕ;  h : p ∈ range na
      --> ⊢ x / √(wA p) * (7 * (x / √(wA p)) - 4 * (y / √(wA p))) = x * (7 * x - 4 * y) / wA p
      conv_rhs => rw [← mul_self_sqrt (hw p h).le]
      --> ⊢ x / √(wA p) * (7 * (x / √(wA p)) - 4 * (y / √(wA p))) = x * (7 * x - 4 * y) / (√(wA p) * √(wA p))
      ring
    simp +contextual only [n7, e]; simp +contextual only [hu, kg, pr, j2, hA]; tensor
  have x1 : 0 ≤ ∑ a ∈ range K, n7 no K (v a) := sum_nonneg fun _ _ => n7_nonneg ..
  have x2 : 0 ≤ ∑ a ∈ range nz, n7 no na (fun i j p => u (nm + a) i j p / √(wA p)) := sum_nonneg fun _ _ => n7_nonneg ..
  simp only [sum_add_distrib, ← sum_div _ _ xb, ← s3, ← s4] at xR
  --> xR : (1 + 1 / η) * ((∑ a ∈ range K, n7 no K (v a)) / xb + ∑ a ∈ range nz, n7 no na fun i j p => u (nm + a) i j p / √(wA p)) ≤ 1
  --> ⊢ (long)
  have sC := sum_range_add C nm nz
  --> sC : ∑ x ∈ range (nm + nz), C x = ∑ x ∈ range nm, C x + ∑ x ∈ range nz, C (nm + x)  ⊢ (long)
  conv_lhs at sC => simp only [hK, hC, sum_add_distrib, ← mul_sum, ← sum_mul]; rw [s1, s2, hb]
  --> sC : B + ((∑ i ∈ range no, ∑ j ∈ range no, pr nz (G i j) fun z w => S.D (f z) (f w) (φ i) (φ j)) - ∑ i ∈ range no, ∑ j ∈ range no, ∑ p ∈ range na, ∑ q ∈ range na, (pr nz (G i j) fun z w => Pi z p * Pi w q) * S.D (φ p) (φ q) (φ i) (φ j)) + ∑ i ∈ range no, ∑ j ∈ range no, ∑ k ∈ range no, ∑ l ∈ range no, kg nz (G i j) (G k l) X Y * S.D (φ i) (φ j) (φ k) (φ l) + (1 + 1 / η) * ((∑ i ∈ range K, n7 no K (v i)) * B) = …
  --> ⊢ (long)
  rw [sum_add_distrib, ← mul_sum] at k2; rw [sum_add_distrib] at k1
  --> k1 : 0 ≤ ∑ x ∈ range nm, C x + ∑ x ∈ range nm, (2 * S.γ.f (ξ x) (cmb no φ (l0 x)) + (1 + η) * S.Q no φ (fun i j => cmb na φ (u x i j)) (l0 x) + ∑ i ∈ range no, ∑ j ∈ range no, S.γ.f (cmb no φ (u x i j) - 2 • τ x i j) (2 • cmb no φ (u x i j) - cmb no φ (u x j i)))
  --> k2 : 0 ≤ ∑ x ∈ range nz, C (nm + x) + (1 + η) * W * ∑ i ∈ range nz, n7 no na fun i_1 j p => u (nm + i) i_1 j p / √(wA p)
  --> ⊢ (long)
  generalize ∑ a ∈ range K, n7 no K (v a) = a1 at *
  --> a1 : ℝ
  --> s3 : a1 = ∑ i ∈ range no, ∑ j ∈ range no, (7 * kg nz (G i j) (G i j) X X - 4 * kg nz (G i j) (G j i) X X) / 4
  --> x1 : 0 ≤ a1
  --> xR : (1 + 1 / η) * (a1 / xb + ∑ a ∈ range nz, n7 no na fun i j p => u (nm + a) i j p / √(wA p)) ≤ 1
  --> sC : … + (1 + 1 / η) * (a1 * B) = …  ⊢ (long)
  generalize ∑ a ∈ range nz, n7 no na (fun i j p => u (nm + a) i j p / √(wA p)) = a2 at *
  --> a2 : ℝ;  k2 : 0 ≤ ∑ x ∈ range nz, C (nm + x) + (1 + η) * W * a2
  --> s4 : a2 = ∑ i ∈ range no, ∑ j ∈ range no, (7 * kg nz (G i j) (G i j) R YA - 4 * kg nz (G i j) (G j i) R YA)
  --> x2 : 0 ≤ a2;  xR : (1 + 1 / η) * (a1 / xb + a2) ≤ 1  ⊢ (long)
  have e0 : 0 ≤ 1 + 1 / η := by positivity
  have e1 : (1 + 1 / η) * a1 ≤ xb := by
    rw [← div_le_one hx, mul_div_assoc]; /-> ⊢ (1 + 1 / η) * (a1 / xb) ≤ 1 -/ linarith [mul_nonneg e0 x2]
  have e2 : (1 + η) * a2 ≤ 1 := by
    have : η ≤ 1 / η := η1.trans (one_le_one_div hη η1)
    linarith [mul_nonneg e0 (div_nonneg x1 hx.le), mul_le_mul_of_nonneg_right this x2]
  have f1 := mul_le_mul_of_nonneg_right e1 B0
  --> f1 : (1 + 1 / η) * a1 * B ≤ xb * B  ⊢ (long)
  have f2 := mul_le_mul_of_nonneg_right e2 W0
  --> f2 : (1 + η) * a2 * W ≤ 1 * W  ⊢ (long)
  have z {c s t r : ℝ} (a : 0 ≤ c + s) (b : s = t) (d : c ≤ r) : 0 ≤ r + t := by linarith
  refine z k1 (sum_congr rfl fun m hm => ?_) (by linarith only [f1, f2, k2, sC, j6])
  --> m : ℕ;  hm : m ∈ range nm
  --> ⊢ 2 * S.γ.f (ξ m) (cmb no φ (l0 m)) + (1 + η) * S.Q no φ (fun i j => cmb na φ (u m i j)) (l0 m) + ∑ i ∈ range no, ∑ j ∈ range no, S.γ.f (cmb no φ (u m i j) - 2 • τ m i j) (2 • cmb no φ (u m i j) - cmb no φ (u m j i)) = … + …
  have : u m = fun i j p => U i j p m := by ext; /-> ⊢ u m x✝² x✝¹ x✝ = U x✝² x✝¹ x✝ m -/ simp only [hu, hU, j1 _ m hm]
  simp only [hτ, eR, this, j1 _ m hm, j5 m hm]; congr 1
  --> ⊢ ∑ x ∈ range no, ∑ x_1 ∈ range no, S.γ.f ((cmb no φ fun p => U x x_1 p m) - 2 • ((cmb na φ fun p => U x x_1 p m) + cmb nz ℓ fun w => ∑ x_2 ∈ range nz, G x x_1 x_2 w * Jm x_2 m / 2)) ((2 • cmb no φ fun p => U x x_1 p m) - cmb no φ fun p => U x_1 x p m) = ∑ i ∈ range no, ∑ j ∈ range no, ∑ k ∈ range no, (2 * U i j k m - U j i k m) * (… - 2 * ∑ l ∈ range na, U i j l m * S.γ.f (φ l) (φ k) - …)
  simp only [cmb, pr]; lin; tensor

theorem block (ν Dm : BF E) (pos : ∀ f, 0 ≤ Dm.f f f) (hs : ns ≤ np) (f G : ℕ → E) {N B C W : ℕ → ℕ → ℝ} {ε δ : ℝ} (hε : 0 < ε) (hδ : 0 ≤ δ)
    (hN : ∀ I ∈ range np, ∀ J ∈ range np, N I J = ν.f (f I) (f J) + if I = J then δ else 0) (hB : ∀ I ∈ range np, ∀ J0 ∈ range ns, B I J0 = ν.f (f I) (G J0)) (hC : ∀ I0 ∈ range ns, ∀ J0 ∈ range ns, C I0 J0 = ν.f (G I0) (G J0))
    (p : Numerics.psd np fun i j => N i j - if i = j then ε else 0)
    (h : ∀ x v : ℕ → ℝ, (∀ I ∈ range np, ∑ J ∈ range np, N I J * x J + ∑ J0 ∈ range ns, B I J0 * v J0 = v I) → ∑ I ∈ range np, ∑ J ∈ range np, v I * W I J * v J ≤ ∑ I ∈ range np, ∑ J ∈ range np, x I * N I J * x J - ∑ I0 ∈ range ns, ∑ J0 ∈ range ns, v I0 * C I0 J0 * v J0) :
    ∃ H : ℕ → E, 2 * ∑ I0 ∈ range ns, Dm.f (G I0) (f I0) + ∑ I ∈ range np, ∑ J ∈ range np, W I J * Dm.f (f I) (f J) ≤ 2 * ∑ I ∈ range np, Dm.f (H I) (f I) - ∑ I ∈ range np, ∑ J ∈ range np, ν.f (H I) (H J) * Dm.f (f I) (f J) := by
  obtain ⟨X, hX⟩ : ∃ X : ℕ → ℕ → ℝ, ∀ I ∈ range np, ∀ K ∈ range np, ∑ J ∈ range np, N I J * X K J = dl I K - if K < ns then B I K else 0 := by
    obtain ⟨V, hV⟩ := exists_inv hε p
    --> V : ℕ → ℕ → ℝ;  hV : ∀ i ∈ range np, ∀ j ∈ range np, ∑ k ∈ range np, N i k * V k j = dl i j
    refine ⟨fun K J => ∑ L ∈ range np, V J L * (dl L K - if K < ns then B L K else 0), fun I a K b => ?_⟩
    --> I : ℕ;  a : I ∈ range np;  K : ℕ;  b : K ∈ range np
    --> ⊢ ∑ J ∈ range np, N I J * (fun K J => ∑ L ∈ range np, V J L * (dl L K - if K < ns then B L K else 0)) K J = …
    simp only [mul_sum, ← mul_assoc]; rw [sum_comm]; simp +contextual only [← sum_mul, hV I a]; /-> ⊢ ∑ x ∈ range np, dl I x * (dl x K - if K < ns then B x K else 0) = dl I K - if K < ns then B I K else 0 -/ simp [dl, mem_range.1 a]
  have cut (F : ℕ → ℝ) : ∑ K ∈ range np, (if K < ns then F K else 0) = ∑ K ∈ range ns, F K := by rw [← sum_filter]; congr 1; ext; simp; /-> ⊢ a✝ < ns → a✝ < np -/ omega
  have bi (B : BF E) (c : Prop) [Decidable c] (x y) : B.f (if c then x else 0) y = (if c then B.f x y else 0) ∧ B.f y (if c then x else 0) = if c then B.f y x else 0 := by
    split <;> simp [bl_zero, br_zero]
  obtain ⟨H, hH⟩ : ∃ H : ℕ → E, ∀ K, H K = cmb np f (X K) + if K < ns then G K else 0 := ⟨_, fun _ => rfl⟩
  refine ⟨H, ?_⟩
  --> ⊢ 2 * ∑ I0 ∈ range ns, Dm.f (G I0) (f I0) + ∑ I ∈ range np, ∑ J ∈ range np, W I J * Dm.f (f I) (f J) ≤ 2 * ∑ I ∈ range np, Dm.f (H I) (f I) - ∑ I ∈ range np, ∑ J ∈ range np, ν.f (H I) (H J) * Dm.f (f I) (f J)
  have := psd_trace (n := np) (A := fun I J => 2 * X J I - ν.f (H I) (H J) - W I J) (fun v => by
    --> v : ℕ → ℝ
    obtain ⟨x, hx⟩ : ∃ x : ℕ → ℝ, ∀ J, x J = ∑ K ∈ range np, v K * X K J := ⟨_, fun _ => rfl⟩
    have e : ∀ I ∈ range np, ∑ J ∈ range np, N I J * x J + ∑ J0 ∈ range ns, B I J0 * v J0 = v I := fun I a => by
      --> I : ℕ;  a : I ∈ range np  ⊢ ∑ J ∈ range np, N I J * x J + ∑ J0 ∈ range ns, B I J0 * v J0 = v I
      rw [show ∑ J ∈ range np, N I J * x J = ∑ K ∈ range np, v K * ∑ J ∈ range np, N I J * X K J by simp only [hx]; /-> ⊢ ∑ x ∈ range np, N I x * ∑ K ∈ range np, v K * X K x = ∑ K ∈ range np, v K * ∑ J ∈ range np, N I J * X K J -/ tensor]
      --> ⊢ ∑ K ∈ range np, v K * ∑ J ∈ range np, N I J * X K J + ∑ J0 ∈ range ns, B I J0 * v J0 = v I
      simp +contextual only [hX I a]; tflat; kron; simp only [a, if_true, cut]; /-> ⊢ v I - ∑ K ∈ range ns, v K * B I K + ∑ J0 ∈ range ns, B I J0 * v J0 = v I -/ tensor
    have e2 : ∑ I ∈ range np, x I * v I = ∑ I ∈ range np, x I * (∑ J ∈ range np, N I J * x J + ∑ J0 ∈ range ns, B I J0 * v J0) := by simp +contextual only [e]
    have e3 : cmb np H v = cmb np f x + cmb ns G v := by
      rw [funext hx, ← cmb_cmb]; simp only [cmb, hH, smul_add, sum_add_distrib, smul_ite, smul_zero, ← sum_filter]; congr 2; ext; simp; omega
    trans 2 * ∑ I ∈ range np, x I * v I - ν.f (cmb np H v) (cmb np H v) - ∑ I ∈ range np, ∑ J ∈ range np, v I * W I J * v J
    --> ⊢ 0 ≤ 2 * ∑ I ∈ range np, x I * v I - ν.f (cmb np H v) (cmb np H v) - ∑ I ∈ range np, ∑ J ∈ range np, v I * W I J * v J
    · refine (add_nonneg (sub_nonneg.2 (h x v e)) (show 0 ≤ ∑ I ∈ range np, δ * x I ^ 2 by positivity)).trans ?_
      --> ⊢ ∑ I ∈ range np, ∑ J ∈ range np, x I * N I J * x J - ∑ I0 ∈ range ns, ∑ J0 ∈ range ns, v I0 * C I0 J0 * v J0 - … + ∑ I ∈ range np, δ * x I ^ 2 ≤ 2 * ∑ I ∈ range np, x I * v I - ν.f (cmb np H v) (cmb np H v) - ∑ I ∈ range np, ∑ J ∈ range np, v I * W I J * v J
      rw [e2, e3]; simp +contextual only [cmb, hN, hB, hC]; lin; tflat; kr; tensor [ν.symm]
    --> ⊢ 2 * ∑ I ∈ range np, x I * v I - ν.f (cmb np H v) (cmb np H v) - ∑ I ∈ range np, ∑ J ∈ range np, v I * W I J * v J ≤ …
    simp only [hx, cmb]; lin; tensor) (psd_bf pos np f) fun _ _ _ _ => Dm.symm ..
  --> this : 0 ≤ ∑ i ∈ range np, ∑ j ∈ range np, (2 * X j i - ν.f (H i) (H j) - W i j) * Dm.f (f i) (f j)
  have e : ∑ I ∈ range np, Dm.f (H I) (f I) = ∑ I ∈ range np, ∑ J ∈ range np, X J I * Dm.f (f I) (f J) + ∑ I0 ∈ range ns, Dm.f (G I0) (f I0) := by
    simp only [hH, cmb]; lin; simp only [bi, sum_add_distrib, cut]; /-> ⊢ ∑ x ∈ range np, ∑ x_1 ∈ range np, X x x_1 * Dm.f (f x_1) (f x) + ∑ K ∈ range ns, Dm.f (G K) (f K) = … + ∑ K ∈ range ns, Dm.f (G K) (f K) -/ tensor
  rw [e]; revert this; /-> ⊢ 0 ≤ ∑ i ∈ range np, ∑ j ∈ range np, (2 * X j i - ν.f (H i) (H j) - W i j) * Dm.f (f i) (f j) → … ≤ 2 * (∑ I ∈ range np, ∑ J ∈ range np, X J I * Dm.f (f I) (f J) + ∑ I0 ∈ range ns, Dm.f (G I0) (f I0)) - … -/ tensor
end TN
end
end

-- Module GlZ
section
set_option maxHeartbeats 250000
noncomputable section
namespace TN
open Finset QM Real
open Numerics (nc no na nx nz m0 m1 nu nt nT n2 nm nk ns nl)
def lf (g z : ℕ) : Fn := zf g z - cmb na (ph g) ((Numerics.Pi g) z)
def of (g k : ℕ) : Fn := cmb nz (lf g) ((Numerics.om g) k)
variable (g : ℕ) [k0 : OkLow g]
include k0
theorem X0_sy (z w) : (Numerics.X0 g) z w = (Numerics.X0 g) w z := by simp only [X0_eq, QQ_eq, GZ_sy g z w, mul_comm]
theorem XX_sy (z w) : (Numerics.XX g) z w = (Numerics.XX g) w z := by
  have a : (Numerics.XO g) z w = (Numerics.XO g) w z := by simp only [XO_eq, HX_eq, Zxx_eq, X0x_eq, X0_sy g z w]; tens [X0_sy g]
  simp only [XX_eq, JJ_eq, a, mul_comm, @eq_comm _ z w]
theorem XR_sy (z w) : (Numerics.XR g) z w = (Numerics.XR g) w z := by simp only [XR_eq, JmJ_eq, XX_sy g z w, mul_comm]
theorem YA_sy (z w) : (Numerics.YA g) z w = (Numerics.YA g) w z := by simp only [YA_eq, Pw_eq]; /-> ⊢ ∑ x ∈ range na, Numerics.Pi g z x / Numerics.wA g x * Numerics.Pi g w x = ∑ x ∈ range na, Numerics.Pi g w x / Numerics.wA g x * Numerics.Pi g z x -/ tens
theorem YY_sy (z w) : (Numerics.YY g) z w = (Numerics.YY g) w z := by simp only [YY_eq, HY_eq, Sx_eq, SxZ_eq, SZ_sy g z w]; tens [SZ_sy g]
theorem Sx_ok : Numerics.psd nx fun p q => dl p q - ov.f (ph g p) (ph g q) := psd_congr (a_Sx g) fun x _ y _ => by
  --> ⊢ (if x = y then 1 else 0) - Numerics.Sx g x y = dl x y - ov.f (ph g x) (ph g y)
  congr 1; simp +contextual only [Sx_eq, SxZ_eq, SZ_ok, m0_nz, ph, cmb]; lin; /-> ⊢ ∑ x_1 ∈ range m0, Numerics.Cx g x x_1 * ∑ x ∈ range m0, ov.f (zf g x_1) (zf g x) * Numerics.Cx g y x = ∑ x_1 ∈ range m0, Numerics.Cx g y x_1 * ∑ x_2 ∈ range m0, Numerics.Cx g x x_2 * ov.f (zf g x_2) (zf g x_1) -/ tens
theorem sum_wt (n) (f : ℕ → ℕ → ℝ) : ∑ p ∈ range n, ∑ q ∈ range n, f p q = ∑ i ∈ range (Numerics.tr n), (Numerics.wt g) i * (f (Numerics.pp i) (Numerics.pq i) + f (Numerics.pq i) (Numerics.pp i)) := sum_tri n f
variable {S : St Fn} (P : Pos S ov nx (ph g))
include P
theorem tpart {Bd : ℝ} (hB : ∀ c : ℕ → Fn, 0 ≤ Bd + (1 + (Numerics.xb g)) * (∑ z ∈ range nz, ∑ w ∈ range nz, (Numerics.XX g) z w * S.γ.f (c z) (c w) - 2 * ∑ z ∈ range nz, S.γ.f (c z) (lf g z))) :
    0 ≤ Bd + ∑ i ∈ range no, ∑ j ∈ range no, ∑ z ∈ range nz, ∑ w ∈ range nz, pm2 ((Numerics.Gp g) i j) ((Numerics.cT g) i j) z w * S.D (zf g z) (zf g w) (ph g i) (ph g j) - 2 * ∑ k ∈ range no, S.γ.f (of g k) (ph g k) +
      (Numerics.eT g) + ∑ p ∈ range na, ∑ r ∈ range na, (Numerics.hT g) p r * S.γ.f (ph g p) (ph g r) + ∑ p ∈ range na, ∑ q ∈ range na, ∑ r ∈ range na, ∑ s ∈ range na, (Numerics.WT g) p q r s * S.D (ph g p) (ph g q) (ph g r) (ph g s) := by
  obtain ⟨_, h1, h2, _⟩ := sz g
  --> left✝ : 3 ≤ no;  h1 : no ≤ na;  h2 : na ≤ nx;  right✝ : m0 ≤ m1
  obtain ⟨_, _, _, hx, e0, e1, _, _, xR⟩ := a_pos g
  --> left✝⁴ : 0 < Numerics.th0 g;  left✝³ : 0 < Numerics.th1 g;  left✝² : 0 < Numerics.th2 g
  --> hx : 0 < Numerics.xb g;  e0 : 0 < Numerics.et g;  e1 : Numerics.et g ≤ 1;  left✝¹ : 0 < Numerics.d1 g
  --> left✝ : Numerics.th1 g + 2 * Numerics.th2 g + (1 + Numerics.xb g) * Numerics.th0 g ≤ 1
  --> xR : (1 + 1 / Numerics.et g) * Numerics.xR g ≤ 1
  have T := ttype (no := no) (na := na) (nz := nz) (nm := nm) P (h1.trans h2) (zf g) (lf g) (fun i j => pm2 ((Numerics.Gp g) i j) ((Numerics.cT g) i j)) (fun i j z w => by
      --> i j z w : ℕ
      --> ⊢ pm2 (Numerics.Gp g i j) (Numerics.cT g i j) z w = pm2 (Numerics.Gp g j i) (Numerics.cT g j i) w z
      have e : (Numerics.Gp g) i j z w = (Numerics.Gp g) j i w z := by simp only [Gp_eq, gM_sy g i j]; /-> ⊢ ((Numerics.gM g j i w z - if i < nc then Numerics.thb g i j z w else 0) - if j < nc then Numerics.thb g j i w z else 0) = (Numerics.gM g j i w z - if j < nc then Numerics.thb g j i w z else 0) - if i < nc then Numerics.thb g i j z w else 0 -/ ring
      simp only [pm2, e, cT_sy g i j]; congr 1
      --> ⊢ (if z < m0 then if w < m0 then Numerics.Gp g j i w z else 0 else 0) = if w < m0 then if z < m0 then Numerics.Gp g j i w z else 0 else 0
      · grind
      --> ⊢ (∑ x ∈ range n2, ∑ x_1 ∈ range nt, if Numerics.z1 x_1 x = z then if Numerics.z2 x_1 x = w then Numerics.cT g j i x_1 else 0 else 0) = ∑ pi1 ∈ range n2, ∑ al ∈ range nt, if Numerics.z1 al pi1 = w then if Numerics.z2 al pi1 = z then Numerics.cT g j i al else 0 else 0
      · rw [sum_comm, sum_comm (s := range n2)]; refine sum_congr rfl fun a _ => ?_
        --> a : ℕ;  x✝ : a ∈ range nt
        --> ⊢ (∑ x ∈ range n2, if Numerics.z1 a x = z then if Numerics.z2 a x = w then Numerics.cT g j i a else 0 else 0) = ∑ x ∈ range n2, if Numerics.z1 a x = w then if Numerics.z2 a x = z then Numerics.cT g j i a else 0 else 0
        simp only [Numerics.n2, sum_range_succ, range_zero, sum_empty, Numerics.z1, Numerics.z2]; grind)
    (X := (Numerics.XX g)) (R := (Numerics.XR g)) (Jm := (Numerics.Jm g)) (Cz := (Numerics.Cz g)) (Pi := (Numerics.Pi g)) (Y := (Numerics.YY g)) (YA := (Numerics.YA g)) (U := (Numerics.UU g)) (Numerics.l0 g) (wA := (Numerics.wA g)) (by norm_num) hx e0 e1 (fun p h => a_wA g p (mem_range.1 h))
    (fun _ => rfl) (fun z _ w _ => XX_sy g z w) (Jm_eq g) (fun z w => by rw [XR_eq, JmJ_eq]) (a_XR g) hB
    (fun z a w b => by simp +contextual only [YY_eq, HY_eq, Sx_eq, SxZ_eq, SZ_ok, m0_nz, a, b, ph, cmb]; lin; /-> z : ℕ;  a : z ∈ range nz;  w : ℕ;  b : w ∈ range nz  ⊢ (long) -/ tens [ov.symm])
    (fun z w => by simp only [YA_eq, Pw_eq])
    (fun i j p m => by simp only [pr, pr_pm2, UU_eq, Ut_eq, GPi_eq]; /-> i j p m : ℕ  ⊢ (long) -/ tens)
    (le_of_eq_of_le (by
      have a (t a b) : ∑ I0 ∈ range ns, (Numerics.cs g) t I0 * (Numerics.Gs g) a b I0 = ∑ i ∈ range no, ∑ j ∈ range no, (Numerics.cT g) i j t * (Numerics.G7 g) i j a b := by
        rw [sum_wt g]; refine sum_congr rfl fun I _ => ?_; rw [cs_eq, Gs_eq, cT_sy]; ring
      have b (t s) : ∑ I0 ∈ range ns, (Numerics.cs g) t I0 * (Numerics.cw g) s I0 = ∑ i ∈ range no, ∑ j ∈ range no, 3 * (Numerics.cT g) i j t * (Numerics.cT g) i j s := by
        rw [sum_wt g]; refine sum_congr rfl fun I _ => ?_; rw [cw_eq, cs_eq, cs_eq, cT_sy g _ _ t, cT_sy g _ _ s]; /-> I : ℕ;  x✝ : I ∈ range (Numerics.tr no)  ⊢ Numerics.cT g (Numerics.pq I) (Numerics.pp I) t * (6 * Numerics.wt g I * Numerics.cT g (Numerics.pq I) (Numerics.pp I) s) = Numerics.wt g I * (3 * Numerics.cT g (Numerics.pq I) (Numerics.pp I) t * Numerics.cT g (Numerics.pq I) (Numerics.pp I) s + 3 * Numerics.cT g (Numerics.pq I) (Numerics.pp I) t * Numerics.cT g (Numerics.pq I) (Numerics.pp I) s) -/ ring
      congr 1; simp only [kg, pr, pr_pm2, xR_eq, xc_eq, xt_eq, a, b, GW_eq, GX_eq, GA_eq, G7_eq, ← div_div]
      tens [XX_sy g, XR_sy g, YA_sy g, cT_sy g]) xR)
  have a (i j p q) : pr nz (pm2 ((Numerics.Gp g) i j) ((Numerics.cT g) i j)) (fun z w => (Numerics.Pi g) z p * (Numerics.Pi g) w q) = (Numerics.gA g) i j p q := by simp only [pr, pr_pm2, gA_eq, gAt_eq, GPi_eq]; tens
  have b (i j k l) : kg nz (pm2 ((Numerics.Gp g) i j) ((Numerics.cT g) i j)) (pm2 ((Numerics.Gp g) k l) ((Numerics.cT g) k l)) (Numerics.XX g) (Numerics.YY g) = (Numerics.T1 g) i j k l := by
    simp only [kg, pr, pr_pm2, T1_eq, T1x_eq, Ktc_eq, Kt_eq, XtY_eq, XGY_eq, GY_eq]; tens [XX_sy g, YY_sy g]
  have c (k) (F : ℕ → ℝ) : ∑ w ∈ range nz, (Numerics.om g) k w * F w = ∑ b ∈ range m0, (Numerics.omM g) k b * F b + ∑ pi1 ∈ range n2, ∑ al ∈ range nt, (Numerics.omT g) k al pi1 * F (Numerics.z2 al pi1) - ∑ m ∈ range nm, ∑ w ∈ range nz, (Numerics.l0 g) m k * (Numerics.Cz g) m w * F w := by
    simp only [om_eq, add_mul, sub_mul, sum_add_distrib, sum_sub_distrib]; congr 1; congr 1
    --> ⊢ ∑ x ∈ range nz, (if x < m0 then Numerics.omM g k x else 0) * F x = ∑ b ∈ range m0, Numerics.omM g k b * F b
    · kr; /-> ⊢ (∑ x ∈ range nz, if x < m0 then Numerics.omM g k x * F x else 0) = ∑ b ∈ range m0, Numerics.omM g k b * F b -/ simp only [cut (show m0 ≤ nz from Nat.le_add_right ..)]
    --> ⊢ ∑ x ∈ range nz, (∑ pi1 ∈ range n2, ∑ al ∈ range nt, if Numerics.z2 al pi1 = x then Numerics.omT g k al pi1 else 0) * F x = …
    · simp only [sum_mul]; rw [← sum_comm_cycle]; kr; /-> ⊢ (∑ x ∈ range n2, ∑ x_1 ∈ range nt, if Numerics.z2 x_1 x ∈ range nz then Numerics.omT g k x_1 x * F (Numerics.z2 x_1 x) else 0) = … -/ simp +contextual only [z12, if_true]
    --> ⊢ ∑ x ∈ range nz, (∑ m ∈ range nm, Numerics.l0 g m k * Numerics.Cz g m x) * F x = …
    · tens
  simp only [a, b] at T; refine T.trans ?_; clear T hB a b xR
  have d (F : ℕ → ℕ → ℝ) : ∑ p ∈ range na, ∑ r ∈ range na, (Numerics.hT g) p r * F p r = (1 + (Numerics.et g)) / 2 * (∑ p ∈ range na, ∑ r ∈ range na, ∑ j ∈ range no, ((Numerics.Ms g) p j r j + 3 * (Numerics.Mt g) p j r j) * F p r + 4 * ∑ p ∈ range na, ∑ j ∈ range no, (Numerics.hT1 g) p j * F p j) - 2 * ∑ p ∈ range na, ∑ j ∈ range no, (Numerics.hT3 g) p j * F p j + ∑ i ∈ range no, ∑ j ∈ range no, (Numerics.hT4 g) i j * F i j + ∑ p ∈ range na, (Numerics.wA g) p * F p p := by
    simp only [hT_eq]; tflat2; kr; simp only [cut h1, sum_ite_irrel, sum_const_zero]; tens
  have e (F : ℕ → ℕ → ℕ → ℕ → ℝ) : ∑ p ∈ range na, ∑ q ∈ range na, ∑ r ∈ range na, ∑ s ∈ range na, (Numerics.WT g) p q r s * F p q r s = ∑ i ∈ range no, ∑ j ∈ range no, ∑ k ∈ range no, ∑ l ∈ range no, (Numerics.T1 g) i j k l * F i j k l + (1 + (Numerics.et g)) / 2 * ∑ p ∈ range na, ∑ j ∈ range no, ∑ q ∈ range na, ∑ k ∈ range no, (((Numerics.Ms g) p j q k - (Numerics.Mt g) p j q k) * F p k j q - 2 * (Numerics.Mt g) p j q k * F p k q j) - ∑ i ∈ range no, ∑ j ∈ range no, ∑ p ∈ range na, ∑ q ∈ range na, (Numerics.gA g) i j p q * F p q i j := by
    simp only [WT_eq]; tflat2; kr; simp only [cut h1, sum_ite_irrel, sum_const_zero]; tens
  rw [d, e]; simp only [pr, pr_pm2, of, St.Q, St.G0, St.G1, cmb]; lin; simp only [c]
  simp only [eT_eq, Ms_eq, Mt_eq, hT1_eq, hT4_eq, hT3_eq, omM_eq, omT_eq, UJ_eq, Ub_eq]; tens
theorem hpart : 0 ≤ ∑ i ∈ range no, ∑ j ∈ range no, ∑ a ∈ range m0, ∑ b ∈ range m0, ((Numerics.gM g) i j a b - (Numerics.Gp g) i j a b) * S.D (zf g a) (zf g b) (ph g i) (ph g j) + ∑ h ∈ range nc, (Numerics.eh g) h * (2 - S.γ.f (ph g h) (ph g h)) +
    ∑ j ∈ range no, ∑ k ∈ range no, (Numerics.hH g) j k * S.γ.f (ph g j) (ph g k) + ∑ x ∈ range nx, ∑ y ∈ range nx, (Numerics.KH g) x y * S.γ.f (ph g x) (ph g y) := by
  obtain ⟨h0, h1, h2, _⟩ := a_sizes g
  --> h0 : nc ≤ no;  h1 : no ≤ na;  h2 : na ≤ m0;  right✝ : m0 ≤ m1
  have e : ∑ i ∈ range no, ∑ j ∈ range no, ∑ a ∈ range m0, ∑ b ∈ range m0, ((Numerics.gM g) i j a b - (Numerics.Gp g) i j a b) * S.D (zf g a) (zf g b) (ph g i) (ph g j) = 2 * ∑ h ∈ range nc, ∑ j ∈ range no, ∑ x ∈ range nx, ∑ y ∈ range nx, (Numerics.tH g) h j x y * S.D (cmb m0 (zf g) ((Numerics.Cx g) x)) (cmb m0 (zf g) ((Numerics.Cx g) y)) (ph g h) (ph g j) := by
    simp only [Gp_eq, cmb]; lin; tflat2; kr; simp only [cut h0, thb_eq, tha_eq]; tens [S.sw]
  simp only [← ph.eq_1] at e
  --> e : … = 2 * ∑ x ∈ range nc, ∑ x_1 ∈ range no, ∑ x_2 ∈ range nx, ∑ x_3 ∈ range nx, Numerics.tH g x x_1 x_2 x_3 * S.D (ph g x_2) (ph g x_3) (ph g x) (ph g x_1)
  refine (sum_nonneg (s := range nc) fun h k => hole (no := no) (nk := nk) P (h1.trans h2) ((mem_range.1 k).trans_le (h0.trans (h1.trans h2))) (a_eh g h (mem_range.1 k)) ((Numerics.tA g) h) ((Numerics.tB g) h) ((Numerics.tH g) h) (tH_eq g h)
    fun j a x b => a_tH g h (mem_range.1 k) j (mem_range.1 a) x (mem_range.1 b)).trans ?_
  rw [e]; simp only [hH_eq, KH_eq, tN_eq]; tens
theorem mpart (m0' : Gr4 (Numerics.M0 g)) (m1' : Gr4 (Numerics.M1 g)) (mq : Gr4 (Numerics.MQ g)) {Bd : ℝ} (hB : ∀ c : ℕ → Fn, 0 ≤ Bd + (1 + (Numerics.xb g)) * (∑ z ∈ range nz, ∑ w ∈ range nz, (Numerics.XX g) z w * S.γ.f (c z) (c w) - 2 * ∑ z ∈ range nz, S.γ.f (c z) (lf g z))) :
    0 ≤ Bd + (Numerics.eA g) + (∑ i ∈ range no, ∑ j ∈ range no, ∑ z ∈ range nz, ∑ w ∈ range nz, pm2 ((Numerics.gM g) i j) ((Numerics.cT g) i j) z w * S.D (zf g z) (zf g w) (ph g i) (ph g j) + ∑ p ∈ range na, ∑ q ∈ range na, ∑ r ∈ range na, ∑ s ∈ range na, (Numerics.WW g) p q r s * S.D (ph g p) (ph g q) (ph g r) (ph g s)) -
      2 * ∑ k ∈ range no, S.γ.f (of g k) (ph g k) + ∑ p ∈ range na, ∑ r ∈ range na, (Numerics.hA g) p r * S.γ.f (ph g p) (ph g r) + ∑ x ∈ range nx, ∑ y ∈ range nx, (Numerics.KH g) x y * S.γ.f (ph g x) (ph g y) -
      (∑ la ∈ range nl, S.G0 na (ph g) (fun q => cmb na (ph g) fun p => (Numerics.y0 g) la p q - (Numerics.y0 g) la q p) 0) / 2 := by
  obtain ⟨h0, h1, h2, _⟩ := a_sizes g
  --> h0 : nc ≤ no;  h1 : no ≤ na;  h2 : na ≤ m0;  right✝ : m0 ≤ m1
  have s : 0 ≤ (Numerics.eS g) + ∑ p ∈ range na, ∑ r ∈ range na, (Numerics.hS g) p r * S.γ.f (ph g p) (ph g r) + ∑ p ∈ range na, ∑ q ∈ range na, ∑ r ∈ range na, ∑ s ∈ range na, (Numerics.WS g) p q r s * S.D (ph g p) (ph g q) (ph g r) (ph g s) := by
    have a (p q) : (Numerics.M0c g) p q = (Numerics.M0 g) p q na na := if_congr (by omega) rfl rfl
    have b : (Numerics.M0e g) = (Numerics.M0 g) na na na na := (if_pos (by omega)).symm
    simp only [eS_eq, hS_eq, WS_eq, a, b, trC_eq, C12_eq]; exact sos P h2 m0' m1' mq (a_C1 g) (a_C2 g) (a_H1 g)
  refine (add_nonneg s (add_nonneg (tpart g P hB) (hpart g P))).trans ?_
  simp only [← yy_eq, pr_pm2, eA_eq, WW_eq, hA_eq, My_eq, St.G0, cmb]; lin; tflat2; kr; simp only [cut h1, cut (h0.trans h1), sum_ite_irrel, sum_const_zero]; clear s hB; tens
omit P k0 in
theorem gr4 (P K : ℕ → ℕ) (s : ℕ → ℕ → ℝ) (I : ℕ → ℕ → ℕ → ℕ) {o : ℕ} (ho : 0 < o) (F : ℕ → ℕ → ℕ) (hF : ∀ a b, F a b = Numerics.ipr a b o o) : Gr4 fun p q r t => if (P p + P q + P r + P t) % 2 = 0 then (if (P p + P q + P r + P t) % 2 = 0 then
    s p q * s r t * Numerics.isub (∑ k ∈ range (K ((P p + P q) % 2)), F (I p q k) (I r t k)) (K ((P p + P q) % 2) * (o * o)) else 0) else 0 := by
  refine ⟨K 0 + K 1, fun a k p q => if (P p + P q) % 2 = a then (if k < K a then s p q * Numerics.ival (I p q k) o else 0) else 0, fun p q r t => ?_⟩
  --> p q r t : ℕ
  --> ⊢ (fun p q r t => …) p q r t = ∑ a ∈ range 2, ∑ k ∈ range (K 0 + K 1), (fun a k p q => if (P p + P q) % 2 = a then if k < K a then s p q * Numerics.ival (I p q k) o else 0 else 0) a k p q * (fun a k p q => if (P p + P q) % 2 = a then if k < K a then s p q * Numerics.ival (I p q k) o else 0 else 0) a k r t
  simp only [hF, e_int _ o o _ _ ho ho]; rw [sum_range_succ, sum_range_one, add_assoc _ (P r), Nat.add_mod]
  rcases (P p + P q).mod_two_eq_zero_or_one with a | a <;> rcases (P r + P t).mod_two_eq_zero_or_one with b | b <;>
    simp +contextual [a, b, cut (Nat.le_add_right (K 0) (K 1)), cut (Nat.le_add_left (K 1) (K 0))] <;> tens
omit P k0 in
theorem grs : Gr4 (Numerics.M0 g) ∧ Gr4 (Numerics.M1 g) ∧ Gr4 (Numerics.MQ g) := ⟨gr4 (Numerics.pm g) (Numerics.M0_k g) (Numerics.M0_s g) (Numerics.M0_i g) (o := 33554432) (by norm_num) _ ipr_33554432_33554432_eq, gr4 (Numerics.pm g) (Numerics.M1_k g) (Numerics.M1_s g) (Numerics.M1_i g) (o := 33554432) (by norm_num) _ ipr_33554432_33554432_eq, gr4 (Numerics.pm g) (Numerics.MQ_k g) (Numerics.MQ_s g) (Numerics.MQ_i g) (o := 33554432) (by norm_num) _ ipr_33554432_33554432_eq⟩
end TN
end
end

-- Module GlO
section
set_option maxHeartbeats 250000
noncomputable section
namespace TN
open Finset QM Real
open Numerics (no na nx nz m0 m1 nu nf hy fF fU nU fC nC fH nH fG nG)
def ff (g j : ℕ) : Fn := pf g (fF + j + 1)
def ly (g p : ℕ) : Fn := cmb hy (DY_D g) ((Numerics.cy g) p)
def bp (g u : ℕ) : Fn := cmb m1 (bf g) ((Numerics.B g) u)
def vp (g u : ℕ) : Fn := cmb m1 (vf g) ((Numerics.B g) u)
def XB (g : ℕ) : BF Fn := (KB g 1).red nu fun u => cmb m1 (tf g) ((Numerics.Dd g) u)
def VV (g : ℕ) (x : Space) : ℝ := (rs g fC nC).v x - ∑ A ∈ range 5, (Numerics.ZA g) A / ‖x - RA g A‖ + (Numerics.kapt g)
theorem wVV (g) : Weight (VV g) := by have := (rs g fC nC).rapid; unfold VV; /-> this : Rapid (rs g fC nC).v  ⊢ Weight fun x => (rs g fC nC).v x - ∑ A ∈ range 5, Numerics.ZA g A / ‖x - RA g A‖ + Numerics.kapt g -/ fun_prop
variable (g : ℕ) [k0 : OkLow g]
include k0
theorem par_DY {h} (a : h ∈ range hy) : Par (DY_D g h) ((Numerics.phy g) h) := by
  rw [DY_D, HD, show (Numerics.px g) _ _ 2 = 0 from a_ypl g h (mem_range.1 a)]; /-> ⊢ Par (hg (Numerics.sa g (Numerics.DY_s1 g (Numerics.DY_hs g h)) + Numerics.sb g (Numerics.DY_s2 g (Numerics.DY_hs g h))) (Numerics.px g (Numerics.DY_s1 g (Numerics.DY_hs g h)) (Numerics.DY_s2 g (Numerics.DY_hs g h)) 0) (Numerics.px g (Numerics.DY_s1 g (Numerics.DY_hs g h)) (Numerics.DY_s2 g (Numerics.DY_hs g h)) 1) 0 (Numerics.DY_ht g h 0) (Numerics.DY_ht g h 1) (Numerics.DY_ht g h 2)) (Numerics.phy g h) -/ exact par_hg (spos ..) _ _ _ _ _
theorem Ry_ok {h k} (a : h ∈ range hy) (b : k ∈ range hy) : (Numerics.Ry g) h k = (KB g 1).f (DY_D g h) (DY_D g k) := by
  unfold Numerics.Ry; /-> ⊢ (if (Numerics.phy g h + Numerics.phy g k) % 2 = 0 then Numerics.YG_R g h k else 0) = (KB g 1).f (DY_D g h) (DY_D g k) -/ exact msk (inv_KB g 1) (par_DY g a) (par_DY g b) (YG_R_eq ..).symm
theorem yGt_ok {h f} (a : h ∈ range hy) (b : f ∈ range m1) : (Numerics.yGt g) h f = (KB g 1).f (DY_D g h) (tf g f) := by
  unfold Numerics.yGt; refine msk (inv_KB g 1) (par_DY g a) (par_tf g b) ?_; simp +contextual only [bf, pf, tf, Tf, ← mem_range, r04, r34, bY_ex, b]; lin; simp only [YG_R_eq]
theorem ySb_ok {h f} (a : h ∈ range hy) (b : f ∈ range m1) : (Numerics.ySb g) h f = ov.f (DY_D g h) (bf g f) := by
  unfold Numerics.ySb; refine msk inv_ov (par_DY g a) (par_bf g b) ?_; simp +contextual only [bf, pf, tf, Tf, ← mem_range, r04, r34, bY_ex, b]; lin; /-> ⊢ ∑ e ∈ range (Numerics.bY_ln g f 0), Numerics.bY_co g f 0 e * Numerics.YS_R g h (Numerics.bY_ix g f 0 e) = ∑ x ∈ range (Numerics.bY_ln g f 0), Numerics.bY_co g f 0 x * ov.f (DY_D g h) (DY_D g (Numerics.bY_ix g f 0 x)) -/ simp only [YS_R_eq]
theorem ly_eq (p) : ly g p = ∑ fj ∈ range nf, ∑ a ∈ range m0, (Numerics.Cy g) p fj a • (zf g a).mul (ff g fj) := by
  have e (h) : (Numerics.ycf g) p h = ∑ fj ∈ range nf, ∑ a ∈ range m0, ∑ e ∈ range ((Numerics.yY_ln g) fj a), if (Numerics.yY_ix g) fj a e = h then (Numerics.Cy g) p fj a * (Numerics.yY_co g) fj a e else 0 := by
    simp only [Numerics.ycf, ite_sum_zero]; refine sum_congr rfl fun j hj => sum_congr rfl fun a ha => sum_congr rfl fun e he => ?_
    --> j : ℕ;  hj : j ∈ range nf;  a : ℕ;  ha : a ∈ range m0;  e : ℕ;  he : e ∈ range (Numerics.yY_ln g j a)
    --> ⊢ (if Numerics.DY_s2 g (Numerics.DY_hs g h) = Numerics.fsh g (fF + j + 1) then if Numerics.DY_s1 g (Numerics.DY_hs g h) = Numerics.fsh g (a + 1) then if Numerics.yY_ix g j a e = h then Numerics.Cy g p j a * Numerics.yY_co g j a e else 0 else 0 else 0) = if Numerics.yY_ix g j a e = h then Numerics.Cy g p j a * Numerics.yY_co g j a e else 0
    have := a_yY g j (mem_range.1 hj) a (mem_range.1 ha) e (mem_range.1 he)
    by_cases k : (Numerics.yY_ix g) j a e = h
    --> k : Numerics.yY_ix g j a e = h
    · subst k; /-> ⊢ (if Numerics.DY_s2 g (Numerics.DY_hs g (Numerics.yY_ix g j a e)) = Numerics.fsh g (fF + j + 1) then if Numerics.DY_s1 g (Numerics.DY_hs g (Numerics.yY_ix g j a e)) = Numerics.fsh g (a + 1) then if Numerics.yY_ix g j a e = Numerics.yY_ix g j a e then … else 0 else 0 else 0) = if Numerics.yY_ix g j a e = Numerics.yY_ix g j a e then … else 0 -/ simp [this]
    --> k : ¬Numerics.yY_ix g j a e = h
    · simp [k]
  have e2 (h) : (Numerics.cy g) p h = (Numerics.ycf g) p h := e_top (fun k => by
    --> h : ℕ;  k : ¬(Numerics.phy g h + Numerics.pm g p) % 2 = 0  ⊢ Numerics.ycf g p h = 0
    rw [e]; refine sum_eq_zero fun j hj => sum_eq_zero fun a ha => sum_eq_zero fun e he => ite_eq_right_iff.2 ?_
    --> j : ℕ;  hj : j ∈ range nf;  a : ℕ;  ha : a ∈ range m0;  e : ℕ;  he : e ∈ range (Numerics.yY_ln g j a)
    --> ⊢ Numerics.yY_ix g j a e = h → Numerics.Cy g p j a * Numerics.yY_co g j a e = 0
    have := (a_yix g j (mem_range.1 hj) a (mem_range.1 ha) e (mem_range.1 he)).2
    --> this : (Numerics.phy g (Numerics.yY_ix g j a e) + Numerics.pF g j + Numerics.pz g a) % 2 = 0
    rintro rfl; rw [Cy_gr g p j a (by omega), zero_mul]) rfl
  simp only [ly, cmb, e2, e, sum_smul]; rw [← sum_comm_cycle]; refine sum_congr rfl fun j hj => sum_congr rfl fun a ha => ?_
  --> j : ℕ;  hj : j ∈ range nf;  a : ℕ;  ha : a ∈ range m0
  --> ⊢ ∑ z ∈ range hy, ∑ i ∈ range (Numerics.yY_ln g j a), (if Numerics.yY_ix g j a i = z then Numerics.Cy g p j a * Numerics.yY_co g j a i else 0) • DY_D g z = Numerics.Cy g p j a • (zf g a).mul (ff g j)
  rw [zf_bf g ha, bf, ff, pf_mul, yY_ex g j (mem_range.1 hj) a (mem_range.1 ha), sum_comm, smul_sum]; refine sum_congr rfl fun e he => ?_
  --> e : ℕ;  he : e ∈ range (Numerics.yY_ln g j a)
  --> ⊢ ∑ x ∈ range hy, (if Numerics.yY_ix g j a e = x then Numerics.Cy g p j a * Numerics.yY_co g j a e else 0) • DY_D g x = Numerics.Cy g p j a • Numerics.yY_co g j a e • DY_D g (Numerics.yY_ix g j a e)
  simp [(a_yix g j (mem_range.1 hj) a (mem_range.1 ha) e (mem_range.1 he)).1, mul_smul]
theorem split_ok {u : Fn} (hu : Trial u.v) : ∃ ξ r t, u = cmb nu (bp g) ξ + r ∧ Du (XB g) r t ∧
    ∑ u ∈ range nu, ∑ v ∈ range nu, ξ u * (Numerics.Hb g) u v * ξ v + 2 * ov.f (cmb nu (vp g) ξ) r + t ≤ form₁ (VV g) u.v u.v := by
  have sb (u) : Snd (Numerics.kap g) (bp g u) (cmb m1 (tf g) ((Numerics.B g) u)) := Snd.sum _ fun e => snd_pf g _ _
  obtain ⟨ξ, r, rfl, hr, z⟩ := split (a_mesh g).2.2.2.2.2.2.2.2.2.2 nu (fun u => (sb u).1) hu
  --> ξ : ℕ → ℝ;  r : Fn;  hu : Trial (cmb nu (bp g) ξ + r).v;  hr : Trial r.v
  --> z : ∀ i ∈ range nu, form₁ (fun x => Numerics.kap g) (bp g i).v r.v = 0
  --> ⊢ ∃ ξ_1 r_1 t, cmb nu (bp g) ξ + r = cmb nu (bp g) ξ_1 + r_1 ∧ Du (XB g) r_1 t ∧ ∑ u ∈ range nu, ∑ v ∈ range nu, ξ_1 u * Numerics.Hb g u v * ξ_1 v + 2 * ov.f (cmb nu (vp g) ξ_1) r_1 + t ≤ form₁ (VV g) (cmb nu (bp g) ξ + r).v (cmb nu (bp g) ξ + r).v
  simp only [← (sb _).2 r hr] at z
  --> z : ∀ i ∈ range nu, ov.f (cmb m1 (tf g) (Numerics.B g i)) r = 0
  have z' (c) : ov.f (cmb nu (fun u => cmb m1 (tf g) ((Numerics.B g) u)) c) r = 0 := by rw [cmb]; lin; /-> ⊢ ∑ x ∈ range nu, c x * ov.f (cmb m1 (tf g) (Numerics.B g x)) r = 0 -/ simp +contextual only [z, mul_zero, sum_const_zero]
  have sf : Snd (Numerics.kap g) (cmb nu (bp g) ξ) (cmb nu (fun u => cmb m1 (tf g) ((Numerics.B g) u)) ξ) := Snd.sum ξ sb
  obtain ⟨s, A, B⟩ := du2 (A := KB g 2) (B := KB g 1) (green2 (green_ok g) hr)
  --> s : ℝ;  A : Du (KB g 2) r s
  --> B : Du (KB g 1) r (Numerics.alr g * kin r + (Numerics.kapt g - 5 / 100000000 - Numerics.k1 g) * ov.f r r - s)
  refine ⟨ξ, r, _, rfl, B.red (psd_congr (a_Gdd g) fun i _ j _ => by congr 1; simp +contextual only [Gdd_eq, Gtd_eq, Gtt_ok, cmb]; lin; /-> i : ℕ;  x✝¹ : i < nu;  j : ℕ;  x✝ : j < nu  ⊢ ∑ x ∈ range m1, Numerics.Dd g i x * ∑ x_1 ∈ range m1, (KB g 1).f (tf g x) (tf g x_1) * Numerics.Dd g j x_1 = ∑ x ∈ range m1, Numerics.Dd g j x * ∑ x_1 ∈ range m1, Numerics.Dd g i x_1 * (KB g 1).f (tf g x_1) (tf g x) -/ tens)
    fun k _ => by rw [funext (Dd_eq g k), ← cmb_cmb, z'], ?_⟩
  --> ⊢ ∑ u ∈ range nu, ∑ v ∈ range nu, ξ u * Numerics.Hb g u v * ξ v + 2 * ov.f (cmb nu (vp g) ξ) r + (Numerics.alr g * kin r + (Numerics.kapt g - 5 / 100000000 - Numerics.k1 g) * ov.f r r - s) ≤ …
  have e1 : ∑ u ∈ range nu, ∑ v ∈ range nu, ξ u * (Numerics.Hb g) u v * ξ v = (Numerics.alf g) * ov.f (cmb nu (fun u => cmb m1 (tf g) ((Numerics.B g) u)) ξ) (cmb nu (bp g) ξ) + ((Numerics.kapt g) - 5 / 100000000 - (Numerics.alf g) * (Numerics.kap g)) * ov.f (cmb nu (bp g) ξ) (cmb nu (bp g) ξ) +
      (potB _ (rs g fG nG).rapid.weight).f (cmb nu (bp g) ξ) (cmb nu (bp g) ξ) := by
    simp +contextual only [Hb_eq, Hb1_eq, Hk_ok, bp, cmb]; generalize potB _ _ = Q; lin; /-> Q : BF Fn  ⊢ (long) -/ tens
  --> e1 : ∑ u ∈ range nu, ∑ v ∈ range nu, ξ u * Numerics.Hb g u v * ξ v = Numerics.alf g * ov.f (cmb nu (fun u => cmb m1 (tf g) (Numerics.B g u)) ξ) (cmb nu (bp g) ξ) + (Numerics.kapt g - 5 / 100000000 - Numerics.alf g * Numerics.kap g) * ov.f (cmb nu (bp g) ξ) (cmb nu (bp g) ξ) + (potB (rs g fG nG).v ⋯).f (cmb nu (bp g) ξ) (cmb nu (bp g) ξ)
  have e2 : cmb nu (vp g) ξ = (cmb nu (bp g) ξ).mul (rs g fH nH) := by ext; simp only [vp, bp, cmb, vf, v_sum, v_smul, v_mul]; /-> x✝ : Space  ⊢ ∑ i ∈ range nu, ξ i * ∑ i_1 ∈ range m1, Numerics.B g i i_1 * ((bf g i_1).v x✝ * (rs g fH nH).v x✝) = (∑ i ∈ range nu, ξ i * ∑ i_1 ∈ range m1, Numerics.B g i i_1 * (bf g i_1).v x✝) * (rs g fH nH).v x✝ -/ tens
  have o := (sf.2 r hr).symm.trans (z' ξ)
  --> o : form₁ (fun x => Numerics.kap g) (cmb nu (bp g) ξ).v r.v = 0
  rw [e1, e2, sf.2 _ sf.1]; have hf := sf.1; generalize cmb nu (bp g) ξ = f at hf o hu
  --> f : Fn;  hf : Trial f.v;  o : form₁ (fun x => Numerics.kap g) f.v r.v = 0;  hu : Trial (f + r).v
  --> ⊢ Numerics.alf g * form₁ (fun x => Numerics.kap g) f.v f.v + (Numerics.kapt g - 5 / 100000000 - Numerics.alf g * Numerics.kap g) * ov.f f f + (potB (rs g fG nG).v ⋯).f f f + 2 * ov.f (f.mul (rs g fH nH)) r + … ≤ form₁ (VV g) (f + r).v (f + r).v
  have R := radial_split (Numerics.ZA g) (Numerics.hep g) (Numerics.hde g) (RA g) _ _ _ _ (fun A h => a_hardy g A (mem_range.1 h)) (radial_ok g) hf hr
  --> R : ov.f ((rs g fG nG).mul f) f + 2 * ov.f (f.mul (rs g fH nH)) r - ∫ (x : Space), (rs g fU nU).v x * r.v x ^ 2 ≤ (∫ (x : Space), ((rs g fC nC).v x - ∑ A ∈ range 5, Numerics.ZA g A / ‖x - RA g A‖) * (f.v x + r.v x) ^ 2) + ((∑ A ∈ range 5, Numerics.hep g A) * kin f + (∑ A ∈ range 5, Numerics.hde g A) * kin r + ∑ _A ∈ range 5, (ov.f f f + ov.f r r) / 100000000)
  have e3 : (potB _ (rs g fG nG).rapid.weight).f f f = ov.f ((rs g fG nG).mul f) f := by simp only [potB, ov, v_mul, mul_assoc]
  --> e3 : (potB (rs g fG nG).v ⋯).f f f = ov.f ((rs g fG nG).mul f) f
  have e4 : form₁ (fun _ => (Numerics.kap g)) (f + r).v (f + r).v = form₁ (fun _ => (Numerics.kap g)) f.v f.v + form₁ (fun _ => (Numerics.kap g)) r.v r.v := by
    have a {h} (k : Trial h) : form₁ (fun _ => (Numerics.kap g)) (f + r).v h = form₁ (fun _ => (Numerics.kap g)) f.v h + form₁ (fun _ => (Numerics.kap g)) r.v h := form₁_add (by fun_prop) hf hr k
    --> a : ∀ {h : Space → ℝ}, Trial h → form₁ (fun x => Numerics.kap g) (f + r).v h = form₁ (fun x => Numerics.kap g) f.v h + form₁ (fun x => Numerics.kap g) r.v h
    rw [a hu, form₁_comm, a hf, form₁_comm (φ := r.v) (ψ := (f + r).v), a hr, form₁_comm (φ := r.v) (ψ := f.v), o]; /-> ⊢ … + 0 + (0 + …) = form₁ (fun x => Numerics.kap g) f.v f.v + form₁ (fun x => Numerics.kap g) r.v r.v -/ ring
  --> e4 : form₁ (fun x => Numerics.kap g) (f + r).v (f + r).v = form₁ (fun x => Numerics.kap g) f.v f.v + form₁ (fun x => Numerics.kap g) r.v r.v
  have e5 : form₁ (VV g) (f + r).v (f + r).v = kin (f + r) + ((∫ x, ((rs g fC nC).v x - ∑ A ∈ range 5, (Numerics.ZA g) A / ‖x - RA g A‖) * (f.v x + r.v x) ^ 2) + (Numerics.kapt g) * ov.f (f + r) (f + r)) := by
    have := (rs g fC nC).rapid
    --> this : Rapid (rs g fC nC).v
    rw [form₁_self (wVV g) hu]; simp only [VV, ov, ← sq, v_add, add_mul _ (Numerics.kapt g)]; rw [integral_add (by fun_prop) (by fun_prop), integral_const_mul]; /-> ⊢ (∫ (x : Space), gradSq (f + r).v x) / 2 + ((∫ (a : Space), ((rs g fC nC).v a - ∑ A ∈ range 5, Numerics.ZA g A / ‖a - RA g A‖) * (f.v a + r.v a) ^ 2) + Numerics.kapt g * ∫ (a : Space), (f.v a + r.v a) ^ 2) = kin (f + r) + (… + Numerics.kapt g * ∫ (x : Space), (f.v x + r.v x) ^ 2) -/ rfl
  rw [form_kin hu, form_kin hf, form_kin hr] at e4; rw [e5, e3, form_kin hf]
  --> e4 : kin (f + r) + Numerics.kap g * ov.f (f + r) (f + r) = kin f + Numerics.kap g * ov.f f f + (kin r + Numerics.kap g * ov.f r r)
  --> ⊢ Numerics.alf g * (kin f + Numerics.kap g * ov.f f f) + … + ov.f ((rs g fG nG).mul f) f + 2 * ov.f (f.mul (rs g fH nH)) r + … ≤ kin (f + r) + ((∫ (x : Space), ((rs g fC nC).v x - ∑ A ∈ range 5, Numerics.ZA g A / ‖x - RA g A‖) * (f.v x + r.v x) ^ 2) + Numerics.kapt g * ov.f (f + r) (f + r))
  have b1 := box_trial g hr; have b2 := box_le g A z
  --> b1 : ∫ (x : Space), (rs g fU nU).v x * r.v x ^ 2 ≤ Numerics.k1 g * ov.f r r + Numerics.d1 g * kin r + ∑ p ∈ range 2, ∑ c ∈ range Numerics.nb, ov.f (cf g (2 * c + p)) r ^ 2
  --> b2 : ∑ p ∈ range 2, ∑ c ∈ range Numerics.nb, ov.f (cf g (2 * c + p)) r ^ 2 ≤ s
  lin at e4 ⊢; rw [ov.symm r f] at e4 ⊢
  --> e4 : kin (f + r) + Numerics.kap g * (ov.f f f + ov.f f r + (ov.f f r + ov.f r r)) = …
  --> ⊢ … ≤ kin (f + r) + (… + Numerics.kapt g * (ov.f f f + ov.f f r + (ov.f f r + ov.f r r)))
  simp only [sum_const, card_range, nsmul_eq_mul, Nat.cast_ofNat] at R; unfold Numerics.alf Numerics.alr
  --> R : … ≤ … + (… + 5 * ((ov.f f f + ov.f r r) / 100000000))
  --> ⊢ (1 - ∑ A ∈ range 5, Numerics.hep g A) * (kin f + Numerics.kap g * ov.f f f) + (Numerics.kapt g - 5 / 100000000 - (1 - ∑ A ∈ range 5, Numerics.hep g A) * Numerics.kap g) * ov.f f f + ov.f ((rs g fG nG).mul f) f + 2 * ov.f (f.mul (rs g fH nH)) r + ((1 - ∑ A ∈ range 5, Numerics.hde g A - Numerics.d1 g) * kin r + … - s) ≤ …
  rw [show (Numerics.kapt g) = (Numerics.kap g) from rfl]
  --> ⊢ … + (Numerics.kap g - 5 / 100000000 - …) * ov.f f f + ov.f ((rs g fG nG).mul f) f + 2 * ov.f (f.mul (rs g fH nH)) r + (… + (Numerics.kap g - 5 / 100000000 - Numerics.k1 g) * ov.f r r - s) ≤ kin (f + r) + (… + Numerics.kap g * …)
  linarith only [R, e4, b1, b2]
theorem X0_ok {z w} (a : z ∈ range nz) (b : w ∈ range nz) : (Numerics.X0 g) z w = (XB g).f (zf g z) (zf g w) := by
  simp +contextual only [X0_eq, QQ_eq, QZ_eq, GZ_ok, GZt_ok, a, b, XB, BF.red, cmb]; lin; /-> ⊢ (KB g 1).f (zf g z) (zf g w) - ∑ x ∈ range nu, (∑ x_1 ∈ range m1, (KB g 1).f (zf g z) (tf g x_1) * Numerics.Dd g x x_1) * ∑ x_1 ∈ range m1, (KB g 1).f (zf g w) (tf g x_1) * Numerics.Dd g x x_1 = (KB g 1).f (zf g z) (zf g w) - ∑ x ∈ range nu, (∑ x_1 ∈ range m1, Numerics.Dd g x x_1 * (KB g 1).f (zf g z) (tf g x_1)) * ∑ x_1 ∈ range m1, Numerics.Dd g x x_1 * (KB g 1).f (zf g w) (tf g x_1) -/ tens
theorem XO_ok {z w} (a : z ∈ range nz) (b : w ∈ range nz) : (Numerics.XO g) z w = (XB g).f (lf g z) (lf g w) := by
  simp +contextual only [XO_eq, HX_eq, Zxx_eq, X0x_eq, X0_ok, m0_nz, a, b, lf, ph, cmb]; lin; tens [(XB g).symm]
theorem one_ok {u : Fn} (hu : Trial u.v) (c : ℕ → ℝ) : 0 ≤ form₁ (VV g) u.v u.v + (2 * ∑ p ∈ range na, (rk u).f (ly g p) (ph g p) + 2 * ∑ k ∈ range no, (rk u).f (of g k) (ph g k) -
    ∑ p ∈ range na, ∑ r ∈ range na, (Numerics.hA g) p r * (rk u).f (ph g p) (ph g r) - ∑ x ∈ range nx, ∑ y ∈ range nx, (Numerics.KH g) x y * (rk u).f (ph g x) (ph g y) + (1 + (Numerics.xb g)) * (∑ z ∈ range nz, ∑ w ∈ range nz, (Numerics.XX g) z w * (c z * c w) - 2 * ∑ z ∈ range nz, c z * ov.f (lf g z) u)) := by
  obtain ⟨ξ, r, t, e, D, H⟩ := split_ok g hu
  --> ξ : ℕ → ℝ;  r : Fn;  t : ℝ;  e : u = cmb nu (bp g) ξ + r;  D : Du (XB g) r t
  --> H : ∑ u ∈ range nu, ∑ v ∈ range nu, ξ u * Numerics.Hb g u v * ξ v + 2 * ov.f (cmb nu (vp g) ξ) r + t ≤ form₁ (VV g) u.v u.v
  obtain ⟨_, h1, h2, _⟩ := sz g
  --> left✝ : 3 ≤ no;  h1 : no ≤ na;  h2 : na ≤ nx;  right✝ : m0 ≤ m1
  obtain ⟨t0, t1, t2, x0, _, _, _, ts, _⟩ := a_pos g
  --> t0 : 0 < Numerics.th0 g;  t1 : 0 < Numerics.th1 g;  t2 : 0 < Numerics.th2 g;  x0 : 0 < Numerics.xb g
  --> left✝² : 0 < Numerics.et g;  left✝¹ : Numerics.et g ≤ 1;  left✝ : 0 < Numerics.d1 g
  --> ts : Numerics.th1 g + 2 * Numerics.th2 g + (1 + Numerics.xb g) * Numerics.th0 g ≤ 1
  --> right✝ : (1 + 1 / Numerics.et g) * Numerics.xR g ≤ 1
  have er (f) : ov.f f r = ov.f f u - ∑ v ∈ range nu, ξ v * ov.f f (bp g v) := by rw [e, cmb]; lin; /-> ⊢ ov.f f r = ∑ x ∈ range nu, ξ x * ov.f f (bp g x) + ov.f f r - ∑ x ∈ range nu, ξ x * ov.f f (bp g x) -/ ring
  have oP (x v) : ov.f (ph g x) (bp g v) = (Numerics.Ph g) x v := by simp +contextual only [Ph_eq, O_eq, SZb_ok, m0_nz, ph, bp, cmb]; lin; /-> ⊢ ∑ x_1 ∈ range m1, Numerics.B g v x_1 * ∑ x_2 ∈ range m0, Numerics.Cx g x x_2 * ov.f (zf g x_2) (bf g x_1) = ∑ x_1 ∈ range m0, Numerics.Cx g x x_1 * ∑ x ∈ range m1, ov.f (zf g x_1) (bf g x) * Numerics.B g v x -/ tens
  have oJ (z v) (a : z ∈ range nz) : ov.f (lf g z) (bp g v) = (Numerics.Jz g) z v := by
    rw [lf, cmb]; lin; simp only [oP]; simp +contextual only [Jz_eq, O_eq, SZb_ok, a, bp, cmb]; lin; /-> ⊢ ∑ x ∈ range m1, Numerics.B g v x * ov.f (zf g z) (bf g x) - ∑ x ∈ range na, Numerics.Pi g z x * Numerics.Ph g x v = ∑ x ∈ range m1, ov.f (zf g z) (bf g x) * Numerics.B g v x - ∑ x ∈ range na, Numerics.Pi g z x * Numerics.Ph g x v -/ tens
  have oY (p v) : ov.f (ly g p) (bp g v) = (Numerics.Oy g) p v := by simp +contextual only [Oy_eq, Syb_eq, ySb_ok, ly, bp, cmb]; lin; /-> ⊢ ∑ x ∈ range m1, Numerics.B g v x * ∑ x_1 ∈ range hy, Numerics.cy g p x_1 * ov.f (DY_D g x_1) (bf g x) = ∑ x ∈ range m1, (∑ x_1 ∈ range hy, Numerics.cy g p x_1 * ov.f (DY_D g x_1) (bf g x)) * Numerics.B g v x -/ tens
  have oO (k v) : ov.f (of g k) (bp g v) = (Numerics.omJ g) k v := by rw [of, cmb]; lin; /-> ⊢ ∑ x ∈ range nz, Numerics.om g k x * ov.f (lf g x) (bp g v) = Numerics.omJ g k v -/ simp +contextual only [oJ, omJ_eq]
  have xx (x y) : (XB g).f (ph g x) (ph g y) = (Numerics.Zxx g) x y := by simp +contextual only [Zxx_eq, X0x_eq, X0_ok, m0_nz, ph, cmb]; lin; /-> ⊢ ∑ x_1 ∈ range m0, Numerics.Cx g y x_1 * ∑ x_2 ∈ range m0, Numerics.Cx g x x_2 * (XB g).f (zf g x_2) (zf g x_1) = ∑ x_1 ∈ range m0, Numerics.Cx g x x_1 * ∑ x ∈ range m0, (XB g).f (zf g x_1) (zf g x) * Numerics.Cx g y x -/ tens
  have vv (u v) : (XB g).f (vp g u) (vp g v) = (Numerics.Zvv g) u v := by simp +contextual only [Zvv_eq, Zv1_eq, Zv0_eq, Qv_eq, Gvv_ok, Gvt_ok, vp, XB, BF.red, cmb]; lin; tens
  have vx (u x) : (XB g).f (vp g u) (ph g x) = (Numerics.Zvx g) u x := by
    simp +contextual only [Zvx_eq, Zx1_eq, Zx0_eq, Qv_eq, QZ_eq, Gvb_ok, Gvt_ok, GZt_ok, m0_nz, vp, ph, XB, BF.red, cmb]; lin; tens
  have xv (u x) := ((XB g).symm ..).trans (vx u x)
  --> xv : ∀ (u x : ℕ), (XB g).f (ph g x) (vp g u) = Numerics.Zvx g u x
  have yy (p q) : (XB g).f (ly g p) (ly g q) = (Numerics.Zy g) p q := by simp +contextual only [Zy_eq, Qy_eq, Gyy_eq, Rcy_eq, Gyt_eq, Ry_ok, yGt_ok, ly, XB, BF.red, cmb]; lin; tens
  have oo (p q) : (XB g).f (of g p) (of g q) = (Numerics.omZ g) p q := by simp +contextual only [omZ_eq, omX_eq, XO_ok, of, cmb]; lin; /-> ⊢ ∑ x ∈ range nz, Numerics.om g q x * ∑ x_1 ∈ range nz, Numerics.om g p x_1 * (XB g).f (lf g x_1) (lf g x) = ∑ x ∈ range nz, (∑ x_1 ∈ range nz, Numerics.om g p x_1 * (XB g).f (lf g x_1) (lf g x)) * Numerics.om g q x -/ tens
  have sx (x y) : (Numerics.Zxx g) x y = (Numerics.Zxx g) y x := by rw [← xx, ← xx, BF.symm]
  obtain ⟨w, hw⟩ : ∃ w : ℕ → ℝ, ∀ x, ov.f (ph g x) u = w x := ⟨_, fun _ => rfl⟩
  have g4 : 0 ≤ ∑ z ∈ range nz, ∑ w ∈ range nz, (Numerics.XX g) z w * (c z * c w) - 2 * ∑ z ∈ range nz, c z * ov.f (lf g z) u + ∑ v ∈ range nu, ξ v * ξ v / (Numerics.wq g) v ^ 2 + (Numerics.th0 g) * t := by
    have a := D.grp t0 (-cmb nz (lf g) c)
    --> a : 0 ≤ 2 * ov.f (-cmb nz (lf g) c) r + Numerics.th0 g * t + (XB g).f (-cmb nz (lf g) c) (-cmb nz (lf g) c) / Numerics.th0 g
    have b : 0 ≤ ∑ v ∈ range nu, (ξ v * ξ v / (Numerics.wq g) v ^ 2 - 2 * ξ v * ∑ z ∈ range nz, c z * (Numerics.Jz g) z v + ((∑ z ∈ range nz, c z * (Numerics.Jz g) z v) * (Numerics.wq g) v) ^ 2) := sum_nonneg fun v h => by
      --> v : ℕ;  h : v ∈ range nu
      --> ⊢ 0 ≤ ξ v * ξ v / Numerics.wq g v ^ 2 - 2 * ξ v * ∑ z ∈ range nz, c z * Numerics.Jz g z v + ((∑ z ∈ range nz, c z * Numerics.Jz g z v) * Numerics.wq g v) ^ 2
      have := a_wq g v (mem_range.1 h); generalize ∑ z ∈ range nz, c z * (Numerics.Jz g) z v = y
      --> this : 0 < Numerics.wq g v;  y : ℝ
      --> ⊢ 0 ≤ ξ v * ξ v / Numerics.wq g v ^ 2 - 2 * ξ v * y + (y * Numerics.wq g v) ^ 2
      exact (sq_nonneg (ξ v / (Numerics.wq g) v - y * (Numerics.wq g) v)).trans_eq (by field_simp; /-> ⊢ (ξ v - Numerics.wq g v ^ 2 * y) ^ 2 = ξ v * (ξ v - Numerics.wq g v ^ 2 * y * 2) + Numerics.wq g v ^ 4 * y ^ 2 -/ ring)
    refine (add_nonneg (add_nonneg a b) (show 0 ≤ ∑ z ∈ range nz, c z ^ 2 / 1000000000000 by positivity)).trans ?_
    --> ⊢ 2 * ov.f (-cmb nz (lf g) c) r + Numerics.th0 g * t + (XB g).f (-cmb nz (lf g) c) (-cmb nz (lf g) c) / Numerics.th0 g + ∑ v ∈ range nu, (ξ v * ξ v / Numerics.wq g v ^ 2 - 2 * ξ v * ∑ z ∈ range nz, c z * Numerics.Jz g z v + ((∑ z ∈ range nz, c z * Numerics.Jz g z v) * Numerics.wq g v) ^ 2) + ∑ z ∈ range nz, c z ^ 2 / 1000000000000 ≤ …
    simp only [cmb, XX_eq, JJ_eq, Jw_eq]; lin; simp +contextual only [er, oJ, XO_ok]; tflat2; kr; clear * -; tens
  have g1 := D.grp t1 (cmb nu (vp g) ξ + cmb nx (ph g) fun x => ∑ v ∈ range nu, (Numerics.La1 g) x v * ξ v + ∑ y ∈ range nx, (Numerics.La2 g) x y * w y)
  have g2 := D.grp t2 (cmb na (ly g) w); have g3 := D.grp t2 (cmb no (of g) w)
  --> g2 : 0 ≤ 2 * ov.f (cmb na (ly g) w) r + Numerics.th2 g * t + (XB g).f (cmb na (ly g) w) (cmb na (ly g) w) / Numerics.th2 g
  --> g3 : 0 ≤ 2 * ov.f (cmb no (of g) w) r + Numerics.th2 g * t + (XB g).f (cmb no (of g) w) (cmb no (of g) w) / Numerics.th2 g
  have p := psd2 (A := fun i j => (Numerics.O11 g) i j - if i = j then (1 + (Numerics.xb g)) / (Numerics.wq g) i ^ 2 else 0) (C := (Numerics.O12 g)) (B := (Numerics.O22 g)) (a_one g) ξ w
  refine (add_nonneg (add_nonneg (add_nonneg (add_nonneg g1 g2) (add_nonneg g3 p)) (mul_nonneg (show 0 ≤ 1 + (Numerics.xb g) by positivity) g4)) (add_nonneg (sub_nonneg.2 H) (mul_nonneg (sub_nonneg.2 ts) D.pos))).trans ?_
  simp only [cmb, rk]; lin; simp only [er, hw, oP, oY, oO, xx, vv, vx, xv, yy, oo, O11_eq, O12_eq, O22_eq, ZL1_eq, ZL2_eq, KK_eq, Cc_eq]
  tflat2; kr; simp only [cut h2, cut (h1.trans h2), sum_ite_irrel, sum_const_zero]; clear * - sx; tens [sx]
end TN
end
end

-- Module GenN
section
set_option maxHeartbeats 250000
noncomputable section
namespace TN
open Finset QM Real
variable (g : ℕ) [k0 : OkLow g]
theorem Q1_f_eq (P b p : ℕ) : (Numerics.Q1_f g) P b p = ((((∑ d ∈ Finset.range Numerics.m0, ((Numerics.En g P b d) * (Numerics.Cl0 g p d))) + ((512 : ℝ) * (∑ d ∈ Finset.range Numerics.m0, ((Numerics.En g P b d) * (Numerics.Cl1 g p d))))) + ((262144 : ℝ) * (∑ d ∈ Finset.range Numerics.m0, ((Numerics.En g P b d) * (Numerics.Cl2 g p d))))) * (Numerics.Cs g p)) := by
  unfold Numerics.Q1_f; simp only [ipr_140737488355328_256_eq, e_int _ 140737488355328 256 _ _ (by norm_num) (by norm_num)]; simp only [ipr_140737488355328_512_eq, e_int _ 140737488355328 512 _ _ (by norm_num) (by norm_num)]; exact e_top (Gr.cast (Gr.mul (Gr.add (Gr.add (Gr.sum Numerics.m0 fun d => (Gr.cast (Gr.mul (En_gr g P b d) (Cl0_gr g p d)) (by par) : Gr (Numerics.pm g p + Numerics.pz g b + Numerics.pz g (Numerics.pp P) + Numerics.pz g (Numerics.pq P)) _)) (Gr.cast (Gr.mul (Gr.zero (512 : ℝ)) (Gr.sum Numerics.m0 fun d => (Gr.cast (Gr.mul (En_gr g P b d) (Cl1_gr g p d)) (by par) : Gr (Numerics.pm g p + Numerics.pz g b + Numerics.pz g (Numerics.pp P) + Numerics.pz g (Numerics.pq P)) _))) (by par) : Gr (Numerics.pm g p + Numerics.pz g b + Numerics.pz g (Numerics.pp P) + Numerics.pz g (Numerics.pq P)) _)) (Gr.cast (Gr.mul (Gr.zero (262144 : ℝ)) (Gr.sum Numerics.m0 fun d => (Gr.cast (Gr.mul (En_gr g P b d) (Cl2_gr g p d)) (by par) : Gr (Numerics.pm g p + Numerics.pz g b + Numerics.pz g (Numerics.pp P) + Numerics.pz g (Numerics.pq P)) _))) (by par) : Gr (Numerics.pm g p + Numerics.pz g b + Numerics.pz g (Numerics.pp P) + Numerics.pz g (Numerics.pq P)) _)) (Gr.zero (Numerics.Cs g p))) (by par) : Gr (Numerics.pm g p + Numerics.pz g b + Numerics.pz g (Numerics.pp P) + Numerics.pz g (Numerics.pq P)) _) (e_mul (e_add (e_add (id (e_lst (lst_m0 g) (Numerics.pz g b + Numerics.pz g (Numerics.pp P) + Numerics.pz g (Numerics.pq P)) (fun d => Gr.cast (Gr.mr (En_gr g P b d) (Numerics.Cl0 g p d)) (by par)) fun d => (Eq.refl ((Numerics.En g P b d) * (Numerics.Cl0 g p d))))) (e_mul (Eq.refl (512 : ℝ)) (id (e_lst (lst_m0 g) (Numerics.pz g b + Numerics.pz g (Numerics.pp P) + Numerics.pz g (Numerics.pq P)) (fun d => Gr.cast (Gr.mr (En_gr g P b d) (Numerics.Cl1 g p d)) (by par)) fun d => (Eq.refl ((Numerics.En g P b d) * (Numerics.Cl1 g p d))))))) (e_mul (Eq.refl (262144 : ℝ)) (id (e_lst (lst_m0 g) (Numerics.pz g b + Numerics.pz g (Numerics.pp P) + Numerics.pz g (Numerics.pq P)) (fun d => Gr.cast (Gr.mr (En_gr g P b d) (Numerics.Cl2 g p d)) (by par)) fun d => (Eq.refl ((Numerics.En g P b d) * (Numerics.Cl2 g p d))))))) (Eq.refl (Numerics.Cs g p)))
theorem Q1_eq (P b p : ℕ) : (Numerics.Q1 g) P b p = ((((∑ d ∈ Finset.range Numerics.m0, ((Numerics.En g P b d) * (Numerics.Cl0 g p d))) + ((512 : ℝ) * (∑ d ∈ Finset.range Numerics.m0, ((Numerics.En g P b d) * (Numerics.Cl1 g p d))))) + ((262144 : ℝ) * (∑ d ∈ Finset.range Numerics.m0, ((Numerics.En g P b d) * (Numerics.Cl2 g p d))))) * (Numerics.Cs g p)) := by
  rw [← Q1_f_eq]; unfold Numerics.Q1 Numerics.Q1_t; dsimp only
  split
  --> h✝ : Numerics.r_na g p < Numerics.c_na g ((Numerics.pz g b + Numerics.pz g (Numerics.pp P) + Numerics.pz g (Numerics.pq P)) % 2) ∧ Numerics.l_na g ((Numerics.pz g b + Numerics.pz g (Numerics.pp P) + Numerics.pz g (Numerics.pq P)) % 2) (Numerics.r_na g p) = p
  --> ⊢ (if Numerics.r_na g p < Numerics.c_na g ((Numerics.pz g b + Numerics.pz g (Numerics.pp P) + Numerics.pz g (Numerics.pq P)) % 2) then Numerics.Q1_f g P b (Numerics.l_na g ((Numerics.pz g b + Numerics.pz g (Numerics.pp P) + Numerics.pz g (Numerics.pq P)) % 2) (Numerics.r_na g p)) else 0) = Numerics.Q1_f g P b p
  · next h_ => rw [if_pos h_.1, h_.2]
  --> h✝ : ¬(Numerics.r_na g p < Numerics.c_na g ((Numerics.pz g b + Numerics.pz g (Numerics.pp P) + Numerics.pz g (Numerics.pq P)) % 2) ∧ Numerics.l_na g ((Numerics.pz g b + Numerics.pz g (Numerics.pp P) + Numerics.pz g (Numerics.pq P)) % 2) (Numerics.r_na g p) = p)
  --> ⊢ Numerics.Q1_f g P b p = Numerics.Q1_f g P b p
  · rfl
theorem Q1_gr (P b p : ℕ) : Gr (Numerics.pm g p + Numerics.pz g b + Numerics.pz g (Numerics.pp P) + Numerics.pz g (Numerics.pq P)) ((Numerics.Q1 g) P b p) := fun h_ => by rw [Q1_eq, ← Q1_f_eq]; unfold Numerics.Q1_f; exact if_neg h_
theorem Q2_f_eq (P I : ℕ) : (Numerics.Q2_f g) P I = (∑ b ∈ Finset.range Numerics.m0, ((Numerics.Cx g (Numerics.pq I) b) * (Numerics.Q1 g P b (Numerics.pp I)))) := by
  unfold Numerics.Q2_f; /-> ⊢ (have par0 := Numerics.pm g (Numerics.pq I) % 2; if (Numerics.pm g (Numerics.pp I) + Numerics.pm g (Numerics.pq I) + Numerics.pz g (Numerics.pp P) + Numerics.pz g (Numerics.pq P)) % 2 = 0 then ∑ b ∈ range (Numerics.c_m0 g par0), Numerics.Cx g (Numerics.pq I) (Numerics.l_m0 g par0 b) * Numerics.Q1 g P (Numerics.l_m0 g par0 b) (Numerics.pp I) else 0) = … -/ exact e_top (Gr.sum Numerics.m0 fun b => (Gr.cast (Gr.mul (Cx_gr g (Numerics.pq I) b) (Q1_gr g P b (Numerics.pp I))) (by par) : Gr (Numerics.pm g (Numerics.pp I) + Numerics.pm g (Numerics.pq I) + Numerics.pz g (Numerics.pp P) + Numerics.pz g (Numerics.pq P)) _)) (e_lst (lst_m0 g) (Numerics.pm g (Numerics.pq I)) (fun b => Gr.cast (Gr.mr (Cx_gr g (Numerics.pq I) b) (Numerics.Q1 g P b (Numerics.pp I))) (by par)) fun b => (Eq.refl ((Numerics.Cx g (Numerics.pq I) b) * (Numerics.Q1 g P b (Numerics.pp I)))))
theorem Q2_eq (P I : ℕ) : (Numerics.Q2 g) P I = (∑ b ∈ Finset.range Numerics.m0, ((Numerics.Cx g (Numerics.pq I) b) * (Numerics.Q1 g P b (Numerics.pp I)))) := by
  rw [← Q2_f_eq]; unfold Numerics.Q2 Numerics.Q2_t; dsimp only
  split
  --> h✝ : Numerics.r_np g I < Numerics.c_np g ((Numerics.pz g (Numerics.pp P) + Numerics.pz g (Numerics.pq P)) % 2) ∧ Numerics.l_np g ((Numerics.pz g (Numerics.pp P) + Numerics.pz g (Numerics.pq P)) % 2) (Numerics.r_np g I) = I
  --> ⊢ (if Numerics.r_np g I < Numerics.c_np g ((Numerics.pz g (Numerics.pp P) + Numerics.pz g (Numerics.pq P)) % 2) then Numerics.Q2_f g P (Numerics.l_np g ((Numerics.pz g (Numerics.pp P) + Numerics.pz g (Numerics.pq P)) % 2) (Numerics.r_np g I)) else 0) = Numerics.Q2_f g P I
  · next h_ => rw [if_pos h_.1, h_.2]
  --> h✝ : ¬(Numerics.r_np g I < Numerics.c_np g ((Numerics.pz g (Numerics.pp P) + Numerics.pz g (Numerics.pq P)) % 2) ∧ Numerics.l_np g ((Numerics.pz g (Numerics.pp P) + Numerics.pz g (Numerics.pq P)) % 2) (Numerics.r_np g I) = I)
  --> ⊢ Numerics.Q2_f g P I = Numerics.Q2_f g P I
  · rfl
theorem Q2_gr (P I : ℕ) : Gr (Numerics.pm g (Numerics.pp I) + Numerics.pm g (Numerics.pq I) + Numerics.pz g (Numerics.pp P) + Numerics.pz g (Numerics.pq P)) ((Numerics.Q2 g) P I) := fun h_ => by rw [Q2_eq, ← Q2_f_eq]; unfold Numerics.Q2_f; /-> ⊢ (have par0 := Numerics.pm g (Numerics.pq I) % 2; if (Numerics.pm g (Numerics.pp I) + Numerics.pm g (Numerics.pq I) + Numerics.pz g (Numerics.pp P) + Numerics.pz g (Numerics.pq P)) % 2 = 0 then ∑ b ∈ range (Numerics.c_m0 g par0), Numerics.Cx g (Numerics.pq I) (Numerics.l_m0 g par0 b) * Numerics.Q1 g P (Numerics.l_m0 g par0 b) (Numerics.pp I) else 0) = 0 -/ exact if_neg h_
theorem Q3_eq (I r a : ℕ) : (Numerics.Q3 g) I r a = (∑ c ∈ Finset.range Numerics.m0, ((Numerics.Cx g r c) * (Numerics.Q2 g (Numerics.tri a c) I))) := by
  unfold Numerics.Q3; /-> ⊢ (have par0 := Numerics.pm g r % 2; if (Numerics.pm g r + Numerics.pm g (Numerics.pp I) + Numerics.pm g (Numerics.pq I) + Numerics.pz g a) % 2 = 0 then ∑ c ∈ range (Numerics.c_m0 g par0), Numerics.Cx g r (Numerics.l_m0 g par0 c) * Numerics.Q2 g (Numerics.tri a (Numerics.l_m0 g par0 c)) I else 0) = … -/ exact e_top (Gr.sum Numerics.m0 fun c => (Gr.cast (Gr.mul (Cx_gr g r c) (Q2_gr g (Numerics.tri a c) I)) (by par) : Gr (Numerics.pm g r + Numerics.pm g (Numerics.pp I) + Numerics.pm g (Numerics.pq I) + Numerics.pz g a) _)) (e_lst (lst_m0 g) (Numerics.pm g r) (fun c => Gr.cast (Gr.mr (Cx_gr g r c) (Numerics.Q2 g (Numerics.tri a c) I)) (by par)) fun c => (Eq.refl ((Numerics.Cx g r c) * (Numerics.Q2 g (Numerics.tri a c) I))))
theorem Q3_gr (I r a : ℕ) : Gr (Numerics.pm g r + Numerics.pm g (Numerics.pp I) + Numerics.pm g (Numerics.pq I) + Numerics.pz g a) ((Numerics.Q3 g) I r a) := fun h_ => by unfold Numerics.Q3; /-> ⊢ (have par0 := Numerics.pm g r % 2; if (Numerics.pm g r + Numerics.pm g (Numerics.pp I) + Numerics.pm g (Numerics.pq I) + Numerics.pz g a) % 2 = 0 then ∑ c ∈ range (Numerics.c_m0 g par0), Numerics.Cx g r (Numerics.l_m0 g par0 c) * Numerics.Q2 g (Numerics.tri a (Numerics.l_m0 g par0 c)) I else 0) = 0 -/ exact if_neg h_
theorem Q4_eq (I J : ℕ) : (Numerics.Q4 g) I J = ((∑ a ∈ Finset.range Numerics.m0, ((Numerics.Cx g (Numerics.pq J) a) * (Numerics.Q3 g I (Numerics.pp J) a))) / (137438953472 : ℝ)) := by
  unfold Numerics.Q4; /-> ⊢ (have par0 := Numerics.pm g (Numerics.pq J) % 2; if (Numerics.pm g (Numerics.pp I) + Numerics.pm g (Numerics.pq I) + Numerics.pm g (Numerics.pp J) + Numerics.pm g (Numerics.pq J)) % 2 = 0 then (∑ a ∈ range (Numerics.c_m0 g par0), Numerics.Cx g (Numerics.pq J) (Numerics.l_m0 g par0 a) * Numerics.Q3 g I (Numerics.pp J) (Numerics.l_m0 g par0 a)) / 137438953472 else 0) = … -/ exact e_top (Gr.div (Gr.sum Numerics.m0 fun a => (Gr.cast (Gr.mul (Cx_gr g (Numerics.pq J) a) (Q3_gr g I (Numerics.pp J) a)) (by par) : Gr (Numerics.pm g (Numerics.pp I) + Numerics.pm g (Numerics.pq I) + Numerics.pm g (Numerics.pp J) + Numerics.pm g (Numerics.pq J)) _)) (137438953472 : ℝ)) (e_div (e_lst (lst_m0 g) (Numerics.pm g (Numerics.pq J)) (fun a => Gr.cast (Gr.mr (Cx_gr g (Numerics.pq J) a) (Numerics.Q3 g I (Numerics.pp J) a)) (by par)) fun a => (Eq.refl ((Numerics.Cx g (Numerics.pq J) a) * (Numerics.Q3 g I (Numerics.pp J) a)))) (Eq.refl (137438953472 : ℝ)))
theorem Q4_gr (I J : ℕ) : Gr (Numerics.pm g (Numerics.pp I) + Numerics.pm g (Numerics.pq I) + Numerics.pm g (Numerics.pp J) + Numerics.pm g (Numerics.pq J)) ((Numerics.Q4 g) I J) := fun h_ => by unfold Numerics.Q4; /-> ⊢ (have par0 := Numerics.pm g (Numerics.pq J) % 2; if (Numerics.pm g (Numerics.pp I) + Numerics.pm g (Numerics.pq I) + Numerics.pm g (Numerics.pp J) + Numerics.pm g (Numerics.pq J)) % 2 = 0 then (∑ a ∈ range (Numerics.c_m0 g par0), Numerics.Cx g (Numerics.pq J) (Numerics.l_m0 g par0 a) * Numerics.Q3 g I (Numerics.pp J) (Numerics.l_m0 g par0 a)) / 137438953472 else 0) = 0 -/ exact if_neg h_
theorem NA_eq (p q r s : ℕ) : (Numerics.NA g) p q r s = (Numerics.Q4 g (Numerics.tri q s) (Numerics.tri p r)) := by
  unfold Numerics.NA; /-> ⊢ (if (Numerics.pm g p + Numerics.pm g q + Numerics.pm g r + Numerics.pm g s) % 2 = 0 then … else 0) = Numerics.Q4 g (Numerics.tri q s) (Numerics.tri p r) -/ exact e_top (Gr.cast (Q4_gr g (Numerics.tri q s) (Numerics.tri p r)) (by par) : Gr (Numerics.pm g p + Numerics.pm g q + Numerics.pm g r + Numerics.pm g s) _) (Eq.refl (Numerics.Q4 g (Numerics.tri q s) (Numerics.tri p r)))
theorem NA_gr (p q r s : ℕ) : Gr (Numerics.pm g p + Numerics.pm g q + Numerics.pm g r + Numerics.pm g s) ((Numerics.NA g) p q r s) := fun h_ => by unfold Numerics.NA; exact if_neg h_
theorem ngr_eq (P b i j c : ℕ) : (Numerics.ngr g) P b i j c = ((∑ d ∈ Finset.range Numerics.m0, ((Numerics.En g P b d) * (Numerics.gl0 g i j c d))) + ((512 : ℝ) * (∑ d ∈ Finset.range Numerics.m0, ((Numerics.En g P b d) * (Numerics.gl1 g i j c d))))) := by
  unfold Numerics.ngr; simp only [ipr_140737488355328_256_eq, e_int _ 140737488355328 256 _ _ (by norm_num) (by norm_num)]; simp only [ipr_140737488355328_512_eq, e_int _ 140737488355328 512 _ _ (by norm_num) (by norm_num)]; exact e_top (Gr.add (Gr.sum Numerics.m0 fun d => (Gr.cast (Gr.mul (En_gr g P b d) (gl0_gr g i j c d)) (by par) : Gr (Numerics.pm g i + Numerics.pm g j + Numerics.pz g b + Numerics.pz g c + Numerics.pz g (Numerics.pp P) + Numerics.pz g (Numerics.pq P)) _)) (Gr.cast (Gr.mul (Gr.zero (512 : ℝ)) (Gr.sum Numerics.m0 fun d => (Gr.cast (Gr.mul (En_gr g P b d) (gl1_gr g i j c d)) (by par) : Gr (Numerics.pm g i + Numerics.pm g j + Numerics.pz g b + Numerics.pz g c + Numerics.pz g (Numerics.pp P) + Numerics.pz g (Numerics.pq P)) _))) (by par) : Gr (Numerics.pm g i + Numerics.pm g j + Numerics.pz g b + Numerics.pz g c + Numerics.pz g (Numerics.pp P) + Numerics.pz g (Numerics.pq P)) _)) (e_add (id (e_lst (lst_m0 g) (Numerics.pz g b + Numerics.pz g (Numerics.pp P) + Numerics.pz g (Numerics.pq P)) (fun d => Gr.cast (Gr.mr (En_gr g P b d) (Numerics.gl0 g i j c d)) (by par)) fun d => (Eq.refl ((Numerics.En g P b d) * (Numerics.gl0 g i j c d))))) (e_mul (Eq.refl (512 : ℝ)) (id (e_lst (lst_m0 g) (Numerics.pz g b + Numerics.pz g (Numerics.pp P) + Numerics.pz g (Numerics.pq P)) (fun d => Gr.cast (Gr.mr (En_gr g P b d) (Numerics.gl1 g i j c d)) (by par)) fun d => (Eq.refl ((Numerics.En g P b d) * (Numerics.gl1 g i j c d)))))))
theorem ngr_gr (P b i j c : ℕ) : Gr (Numerics.pm g i + Numerics.pm g j + Numerics.pz g b + Numerics.pz g c + Numerics.pz g (Numerics.pp P) + Numerics.pz g (Numerics.pq P)) ((Numerics.ngr g) P b i j c) := fun h_ => by unfold Numerics.ngr; exact if_neg h_
theorem ngP_eq (P i j : ℕ) : (Numerics.ngP g) P i j = (((∑ c ∈ Finset.range Numerics.m0, (Numerics.ngr g (Numerics.tri (Numerics.pp P) c) (Numerics.pq P) i j c)) * (Numerics.gS g i j)) / (137438953472 : ℝ)) := by
  unfold Numerics.ngP; /-> ⊢ (if (Numerics.pm g i + Numerics.pm g j + Numerics.pz g (Numerics.pp P) + Numerics.pz g (Numerics.pq P)) % 2 = 0 then … else 0) = (∑ c ∈ range Numerics.m0, Numerics.ngr g (Numerics.tri (Numerics.pp P) c) (Numerics.pq P) i j c) * Numerics.gS g i j / 137438953472 -/ exact e_top (Gr.cast (Gr.div (Gr.mul (Gr.sum Numerics.m0 fun c => (Gr.cast (ngr_gr g (Numerics.tri (Numerics.pp P) c) (Numerics.pq P) i j c) (by par) : Gr (Numerics.pm g i + Numerics.pm g j + Numerics.pz g (Numerics.pp P) + Numerics.pz g (Numerics.pq P)) _)) (Gr.zero (Numerics.gS g i j))) (137438953472 : ℝ)) (by par) : Gr (Numerics.pm g i + Numerics.pm g j + Numerics.pz g (Numerics.pp P) + Numerics.pz g (Numerics.pq P)) _) (Eq.refl (((∑ c ∈ Finset.range Numerics.m0, (Numerics.ngr g (Numerics.tri (Numerics.pp P) c) (Numerics.pq P) i j c)) * (Numerics.gS g i j)) / (137438953472 : ℝ)))
theorem ngP_gr (P i j : ℕ) : Gr (Numerics.pm g i + Numerics.pm g j + Numerics.pz g (Numerics.pp P) + Numerics.pz g (Numerics.pq P)) ((Numerics.ngP g) P i j) := fun h_ => by unfold Numerics.ngP; /-> ⊢ (if (Numerics.pm g i + Numerics.pm g j + Numerics.pz g (Numerics.pp P) + Numerics.pz g (Numerics.pq P)) % 2 = 0 then (∑ c ∈ range Numerics.m0, Numerics.ngr g (Numerics.tri (Numerics.pp P) c) (Numerics.pq P) i j c) * Numerics.gS g i j / 137438953472 else 0) = 0 -/ exact if_neg h_
theorem ncP_f_eq (i j P : ℕ) : (Numerics.ncP_f g) i j P = (∑ al ∈ Finset.range Numerics.nt, ((Numerics.cT g i j al) * (Numerics.PCp g P al))) := by
  unfold Numerics.ncP_f; /-> ⊢ (have par0 := (Numerics.pm g i + Numerics.pm g j) % 2; if (Numerics.pm g i + Numerics.pm g j + Numerics.pz g (Numerics.pp P) + Numerics.pz g (Numerics.pq P)) % 2 = 0 then ∑ al ∈ range (Numerics.c_nt g par0), Numerics.cT g i j (Numerics.l_nt g par0 al) * Numerics.PCp g P (Numerics.l_nt g par0 al) else 0) = … -/ exact e_top (Gr.sum Numerics.nt fun al => (Gr.cast (Gr.mul (cT_gr g i j al) (PCp_gr g P al)) (by par) : Gr (Numerics.pm g i + Numerics.pm g j + Numerics.pz g (Numerics.pp P) + Numerics.pz g (Numerics.pq P)) _)) (e_lst (lst_nt g) (Numerics.pm g i + Numerics.pm g j) (fun al => Gr.cast (Gr.mr (cT_gr g i j al) (Numerics.PCp g P al)) (by par)) fun al => (Eq.refl ((Numerics.cT g i j al) * (Numerics.PCp g P al))))
theorem ncP_eq (i j P : ℕ) : (Numerics.ncP g) i j P = (∑ al ∈ Finset.range Numerics.nt, ((Numerics.cT g i j al) * (Numerics.PCp g P al))) := by
  unfold Numerics.ncP Numerics.ncP_t
  --> ⊢ (if j ≤ i then if j ≤ i then Numerics.ncP_f g i j P else 0 else if i ≤ j then Numerics.ncP_f g j i P else 0) = …
  split_ifs
  --> h✝ : j ≤ i
  --> ⊢ Numerics.ncP_f g i j P = ∑ al ∈ range Numerics.nt, Numerics.cT g i j al * Numerics.PCp g P al
  · exact ncP_f_eq ..
  --> h✝¹ : ¬j ≤ i;  h✝ : i ≤ j
  --> ⊢ Numerics.ncP_f g j i P = ∑ al ∈ range Numerics.nt, Numerics.cT g i j al * Numerics.PCp g P al
  · rw [ncP_f_eq]; /-> ⊢ ∑ al ∈ range Numerics.nt, Numerics.cT g j i al * Numerics.PCp g P al = … -/ tensor [cT_sy g]
  --> h✝¹ : ¬j ≤ i;  h✝ : ¬i ≤ j
  --> ⊢ 0 = ∑ al ∈ range Numerics.nt, Numerics.cT g i j al * Numerics.PCp g P al
  · omega
theorem ncP_gr (i j P : ℕ) : Gr (Numerics.pm g i + Numerics.pm g j + Numerics.pz g (Numerics.pp P) + Numerics.pz g (Numerics.pq P)) ((Numerics.ncP g) i j P) := fun h_ => by rw [ncP_eq, ← ncP_f_eq]; unfold Numerics.ncP_f; /-> ⊢ (have par0 := (Numerics.pm g i + Numerics.pm g j) % 2; if (Numerics.pm g i + Numerics.pm g j + Numerics.pz g (Numerics.pp P) + Numerics.pz g (Numerics.pq P)) % 2 = 0 then ∑ al ∈ range (Numerics.c_nt g par0), Numerics.cT g i j (Numerics.l_nt g par0 al) * Numerics.PCp g P (Numerics.l_nt g par0 al) else 0) = 0 -/ exact if_neg h_
omit k0 in
theorem ngM_gr (i j a b : ℕ) : Gr (Numerics.pm g i + Numerics.pm g j + Numerics.pz g a + Numerics.pz g b) ((Numerics.ngM g) i j a b) := fun h_ => by unfold Numerics.ngM; /-> ⊢ (if (Numerics.pm g i + Numerics.pm g j + Numerics.pz g a + Numerics.pz g b) % 2 = 0 then if b ≤ a then Numerics.ngP g (Numerics.tri a b) i j else Numerics.ngP g (Numerics.tri a b) j i else 0) = 0 -/ exact if_neg h_
theorem ncM_eq (i j a b : ℕ) : (Numerics.ncM g) i j a b = (Numerics.ncP g i j (Numerics.tri a b)) := by
  unfold Numerics.ncM; /-> ⊢ (if (Numerics.pm g i + Numerics.pm g j + Numerics.pz g a + Numerics.pz g b) % 2 = 0 then … else 0) = Numerics.ncP g i j (Numerics.tri a b) -/ exact e_top (Gr.cast (ncP_gr g i j (Numerics.tri a b)) (by par) : Gr (Numerics.pm g i + Numerics.pm g j + Numerics.pz g a + Numerics.pz g b) _) (Eq.refl (Numerics.ncP g i j (Numerics.tri a b)))
theorem ncM_gr (i j a b : ℕ) : Gr (Numerics.pm g i + Numerics.pm g j + Numerics.pz g a + Numerics.pz g b) ((Numerics.ncM g) i j a b) := fun h_ => by unfold Numerics.ncM; exact if_neg h_
theorem ngT_eq (i j a b : ℕ) : (Numerics.ngT g) i j a b = ((Numerics.ngM g i j a b) + (Numerics.ncM g i j a b)) := by
  unfold Numerics.ngT; /-> ⊢ (if (Numerics.pm g i + Numerics.pm g j + Numerics.pz g a + Numerics.pz g b) % 2 = 0 then … else 0) = Numerics.ngM g i j a b + Numerics.ncM g i j a b -/ exact e_top (Gr.add (Gr.cast (ngM_gr g i j a b) (by par) : Gr (Numerics.pm g i + Numerics.pm g j + Numerics.pz g a + Numerics.pz g b) _) (Gr.cast (ncM_gr g i j a b) (by par) : Gr (Numerics.pm g i + Numerics.pm g j + Numerics.pz g a + Numerics.pz g b) _)) (Eq.refl ((Numerics.ngM g i j a b) + (Numerics.ncM g i j a b)))
theorem ngT_gr (i j a b : ℕ) : Gr (Numerics.pm g i + Numerics.pm g j + Numerics.pz g a + Numerics.pz g b) ((Numerics.ngT g) i j a b) := fun h_ => by unfold Numerics.ngT; exact if_neg h_
theorem Bg1_eq (i j a q : ℕ) : (Numerics.Bg1 g) i j a q = (∑ b ∈ Finset.range Numerics.m0, ((Numerics.ngT g i j a b) * (Numerics.Cx g q b))) := by
  unfold Numerics.Bg1; /-> ⊢ (have par0 := (Numerics.pm g i + Numerics.pm g j + Numerics.pz g a) % 2; if (Numerics.pm g i + Numerics.pm g j + Numerics.pm g q + Numerics.pz g a) % 2 = 0 then ∑ b ∈ range (Numerics.c_m0 g par0), Numerics.ngT g i j a (Numerics.l_m0 g par0 b) * Numerics.Cx g q (Numerics.l_m0 g par0 b) else 0) = … -/ exact e_top (Gr.sum Numerics.m0 fun b => (Gr.cast (Gr.mul (ngT_gr g i j a b) (Cx_gr g q b)) (by par) : Gr (Numerics.pm g i + Numerics.pm g j + Numerics.pm g q + Numerics.pz g a) _)) (e_lst (lst_m0 g) (Numerics.pm g i + Numerics.pm g j + Numerics.pz g a) (fun b => Gr.cast (Gr.mr (ngT_gr g i j a b) (Numerics.Cx g q b)) (by par)) fun b => (Eq.refl ((Numerics.ngT g i j a b) * (Numerics.Cx g q b))))
theorem Bg1_gr (i j a q : ℕ) : Gr (Numerics.pm g i + Numerics.pm g j + Numerics.pm g q + Numerics.pz g a) ((Numerics.Bg1 g) i j a q) := fun h_ => by unfold Numerics.Bg1; /-> ⊢ (have par0 := (Numerics.pm g i + Numerics.pm g j + Numerics.pz g a) % 2; if (Numerics.pm g i + Numerics.pm g j + Numerics.pm g q + Numerics.pz g a) % 2 = 0 then ∑ b ∈ range (Numerics.c_m0 g par0), Numerics.ngT g i j a (Numerics.l_m0 g par0 b) * Numerics.Cx g q (Numerics.l_m0 g par0 b) else 0) = 0 -/ exact if_neg h_
theorem Bg_eq (p q i j : ℕ) : (Numerics.Bg g) p q i j = (∑ a ∈ Finset.range Numerics.m0, ((Numerics.Bg1 g i j a q) * (Numerics.Cx g p a))) := by
  unfold Numerics.Bg; /-> ⊢ (have par0 := (Numerics.pm g i + Numerics.pm g j + Numerics.pm g q) % 2; if (Numerics.pm g i + Numerics.pm g j + Numerics.pm g p + Numerics.pm g q) % 2 = 0 then ∑ a ∈ range (Numerics.c_m0 g par0), Numerics.Bg1 g i j (Numerics.l_m0 g par0 a) q * Numerics.Cx g p (Numerics.l_m0 g par0 a) else 0) = … -/ exact e_top (Gr.sum Numerics.m0 fun a => (Gr.cast (Gr.mul (Bg1_gr g i j a q) (Cx_gr g p a)) (by par) : Gr (Numerics.pm g i + Numerics.pm g j + Numerics.pm g p + Numerics.pm g q) _)) (e_lst (lst_m0 g) (Numerics.pm g i + Numerics.pm g j + Numerics.pm g q) (fun a => Gr.cast (Gr.mr (Bg1_gr g i j a q) (Numerics.Cx g p a)) (by par)) fun a => (Eq.refl ((Numerics.Bg1 g i j a q) * (Numerics.Cx g p a))))
theorem Bg_gr (p q i j : ℕ) : Gr (Numerics.pm g i + Numerics.pm g j + Numerics.pm g p + Numerics.pm g q) ((Numerics.Bg g) p q i j) := fun h_ => by unfold Numerics.Bg; /-> ⊢ (have par0 := (Numerics.pm g i + Numerics.pm g j + Numerics.pm g q) % 2; if (Numerics.pm g i + Numerics.pm g j + Numerics.pm g p + Numerics.pm g q) % 2 = 0 then ∑ a ∈ range (Numerics.c_m0 g par0), Numerics.Bg1 g i j (Numerics.l_m0 g par0 a) q * Numerics.Cx g p (Numerics.l_m0 g par0 a) else 0) = 0 -/ exact if_neg h_
theorem TTc_eq (i j al : ℕ) : (Numerics.TTc g) i j al = (∑ be ∈ Finset.range Numerics.nt, ((Numerics.cT g i j be) * (Numerics.TTm g al be))) := by
  unfold Numerics.TTc; /-> ⊢ (have par0 := (Numerics.pm g i + Numerics.pm g j) % 2; if (Numerics.pid g al + Numerics.pm g i + Numerics.pm g j) % 2 = 0 then ∑ be ∈ range (Numerics.c_nt g par0), Numerics.cT g i j (Numerics.l_nt g par0 be) * Numerics.TTm g al (Numerics.l_nt g par0 be) else 0) = … -/ exact e_top (Gr.sum Numerics.nt fun be => (Gr.cast (Gr.mul (cT_gr g i j be) (TTm_gr g al be)) (by par) : Gr (Numerics.pid g al + Numerics.pm g i + Numerics.pm g j) _)) (e_lst (lst_nt g) (Numerics.pm g i + Numerics.pm g j) (fun be => Gr.cast (Gr.mr (cT_gr g i j be) (Numerics.TTm g al be)) (by par)) fun be => (Eq.refl ((Numerics.cT g i j be) * (Numerics.TTm g al be))))
theorem TTc_gr (i j al : ℕ) : Gr (Numerics.pid g al + Numerics.pm g i + Numerics.pm g j) ((Numerics.TTc g) i j al) := fun h_ => by unfold Numerics.TTc; /-> ⊢ (have par0 := (Numerics.pm g i + Numerics.pm g j) % 2; if (Numerics.pid g al + Numerics.pm g i + Numerics.pm g j) % 2 = 0 then ∑ be ∈ range (Numerics.c_nt g par0), Numerics.cT g i j (Numerics.l_nt g par0 be) * Numerics.TTm g al (Numerics.l_nt g par0 be) else 0) = 0 -/ exact if_neg h_
theorem Cg_eq (i j k l : ℕ) : (Numerics.Cg g) i j k l = ((∑ a ∈ Finset.range Numerics.m0, (∑ b ∈ Finset.range Numerics.m0, (((Numerics.gM g i j a b) * (Numerics.ngT g k l a b)) + ((Numerics.gM g k l a b) * (Numerics.ncM g i j a b))))) + (∑ al ∈ Finset.range Numerics.nt, ((Numerics.cT g i j al) * (Numerics.TTc g k l al)))) := by
  unfold Numerics.Cg; exact e_top (Gr.add (Gr.sum Numerics.m0 fun a => (Gr.sum Numerics.m0 fun b => (Gr.add (Gr.cast (Gr.mul (gM_gr g i j a b) (ngT_gr g k l a b)) (by par) : Gr (Numerics.pm g i + Numerics.pm g j + Numerics.pm g k + Numerics.pm g l) _) (Gr.cast (Gr.mul (gM_gr g k l a b) (ncM_gr g i j a b)) (by par) : Gr (Numerics.pm g i + Numerics.pm g j + Numerics.pm g k + Numerics.pm g l) _)))) (Gr.sum Numerics.nt fun al => (Gr.cast (Gr.mul (cT_gr g i j al) (TTc_gr g k l al)) (by par) : Gr (Numerics.pm g i + Numerics.pm g j + Numerics.pm g k + Numerics.pm g l) _))) (e_add (Eq.refl (∑ a ∈ Finset.range Numerics.m0, (∑ b ∈ Finset.range Numerics.m0, (((Numerics.gM g i j a b) * (Numerics.ngT g k l a b)) + ((Numerics.gM g k l a b) * (Numerics.ncM g i j a b)))))) (e_lst (lst_nt g) (Numerics.pm g i + Numerics.pm g j) (fun al => Gr.cast (Gr.mr (cT_gr g i j al) (Numerics.TTc g k l al)) (by par)) fun al => (Eq.refl ((Numerics.cT g i j al) * (Numerics.TTc g k l al)))))
theorem Cg_gr (i j k l : ℕ) : Gr (Numerics.pm g i + Numerics.pm g j + Numerics.pm g k + Numerics.pm g l) ((Numerics.Cg g) i j k l) := fun h_ => by unfold Numerics.Cg; exact if_neg h_
theorem Nn_eq (sg I J : ℕ) : (Numerics.Nn g) sg I J = (((((Numerics.NA g (Numerics.pp I) (Numerics.pq I) (Numerics.pp J) (Numerics.pq J)) + (Numerics.NA g (Numerics.pq I) (Numerics.pp I) (Numerics.pq J) (Numerics.pp J))) + ((Numerics.sn g sg) * ((Numerics.NA g (Numerics.pq I) (Numerics.pp I) (Numerics.pp J) (Numerics.pq J)) + (Numerics.NA g (Numerics.pp I) (Numerics.pq I) (Numerics.pq J) (Numerics.pp J))))) / (4 : ℝ)) + (if I = J then ((1 : ℝ) / (10000000000 : ℝ)) else (0 : ℝ))) := by
  unfold Numerics.Nn; exact e_top (Gr.add (Gr.div (Gr.add (Gr.add (Gr.cast (NA_gr g (Numerics.pp I) (Numerics.pq I) (Numerics.pp J) (Numerics.pq J)) (by par) : Gr (Numerics.pm g (Numerics.pp I) + Numerics.pm g (Numerics.pq I) + Numerics.pm g (Numerics.pp J) + Numerics.pm g (Numerics.pq J)) _) (Gr.cast (NA_gr g (Numerics.pq I) (Numerics.pp I) (Numerics.pq J) (Numerics.pp J)) (by par) : Gr (Numerics.pm g (Numerics.pp I) + Numerics.pm g (Numerics.pq I) + Numerics.pm g (Numerics.pp J) + Numerics.pm g (Numerics.pq J)) _)) (Gr.cast (Gr.mul (Gr.zero (Numerics.sn g sg)) (Gr.add (Gr.cast (NA_gr g (Numerics.pq I) (Numerics.pp I) (Numerics.pp J) (Numerics.pq J)) (by par) : Gr (Numerics.pm g (Numerics.pp I) + Numerics.pm g (Numerics.pq I) + Numerics.pm g (Numerics.pp J) + Numerics.pm g (Numerics.pq J)) _) (Gr.cast (NA_gr g (Numerics.pp I) (Numerics.pq I) (Numerics.pq J) (Numerics.pp J)) (by par) : Gr (Numerics.pm g (Numerics.pp I) + Numerics.pm g (Numerics.pq I) + Numerics.pm g (Numerics.pp J) + Numerics.pm g (Numerics.pq J)) _))) (by par) : Gr (Numerics.pm g (Numerics.pp I) + Numerics.pm g (Numerics.pq I) + Numerics.pm g (Numerics.pp J) + Numerics.pm g (Numerics.pq J)) _)) (4 : ℝ)) (Gr.dl (c := I = J) (Gr.zero ((1 : ℝ) / (10000000000 : ℝ))) (fun e_ => by have e2_ := congrArg (Numerics.pP g) e_; revert e2_; clear e_; par) : Gr (Numerics.pm g (Numerics.pp I) + Numerics.pm g (Numerics.pq I) + Numerics.pm g (Numerics.pp J) + Numerics.pm g (Numerics.pq J)) _)) (Eq.refl (((((Numerics.NA g (Numerics.pp I) (Numerics.pq I) (Numerics.pp J) (Numerics.pq J)) + (Numerics.NA g (Numerics.pq I) (Numerics.pp I) (Numerics.pq J) (Numerics.pp J))) + ((Numerics.sn g sg) * ((Numerics.NA g (Numerics.pq I) (Numerics.pp I) (Numerics.pp J) (Numerics.pq J)) + (Numerics.NA g (Numerics.pp I) (Numerics.pq I) (Numerics.pq J) (Numerics.pp J))))) / (4 : ℝ)) + (if I = J then ((1 : ℝ) / (10000000000 : ℝ)) else (0 : ℝ))))
theorem Nn_gr (sg I J : ℕ) : Gr (Numerics.pm g (Numerics.pp I) + Numerics.pm g (Numerics.pq I) + Numerics.pm g (Numerics.pp J) + Numerics.pm g (Numerics.pq J)) ((Numerics.Nn g) sg I J) := fun h_ => by unfold Numerics.Nn; exact if_neg h_
theorem Bn_eq (sg I J0 : ℕ) : (Numerics.Bn g) sg I J0 = (((((Numerics.Bg g (Numerics.pp I) (Numerics.pq I) (Numerics.pp J0) (Numerics.pq J0)) + (Numerics.Bg g (Numerics.pq I) (Numerics.pp I) (Numerics.pq J0) (Numerics.pp J0))) + ((Numerics.sn g sg) * ((Numerics.Bg g (Numerics.pq I) (Numerics.pp I) (Numerics.pp J0) (Numerics.pq J0)) + (Numerics.Bg g (Numerics.pp I) (Numerics.pq I) (Numerics.pq J0) (Numerics.pp J0))))) * (Numerics.wt g J0)) / (2 : ℝ)) := by
  unfold Numerics.Bn; exact e_top (Gr.cast (Gr.div (Gr.mul (Gr.add (Gr.add (Gr.cast (Bg_gr g (Numerics.pp I) (Numerics.pq I) (Numerics.pp J0) (Numerics.pq J0)) (by par) : Gr (Numerics.pm g (Numerics.pp I) + Numerics.pm g (Numerics.pq I) + Numerics.pm g (Numerics.pp J0) + Numerics.pm g (Numerics.pq J0)) _) (Gr.cast (Bg_gr g (Numerics.pq I) (Numerics.pp I) (Numerics.pq J0) (Numerics.pp J0)) (by par) : Gr (Numerics.pm g (Numerics.pp I) + Numerics.pm g (Numerics.pq I) + Numerics.pm g (Numerics.pp J0) + Numerics.pm g (Numerics.pq J0)) _)) (Gr.cast (Gr.mul (Gr.zero (Numerics.sn g sg)) (Gr.add (Gr.cast (Bg_gr g (Numerics.pq I) (Numerics.pp I) (Numerics.pp J0) (Numerics.pq J0)) (by par) : Gr (Numerics.pm g (Numerics.pp I) + Numerics.pm g (Numerics.pq I) + Numerics.pm g (Numerics.pp J0) + Numerics.pm g (Numerics.pq J0)) _) (Gr.cast (Bg_gr g (Numerics.pp I) (Numerics.pq I) (Numerics.pq J0) (Numerics.pp J0)) (by par) : Gr (Numerics.pm g (Numerics.pp I) + Numerics.pm g (Numerics.pq I) + Numerics.pm g (Numerics.pp J0) + Numerics.pm g (Numerics.pq J0)) _))) (by par) : Gr (Numerics.pm g (Numerics.pp I) + Numerics.pm g (Numerics.pq I) + Numerics.pm g (Numerics.pp J0) + Numerics.pm g (Numerics.pq J0)) _)) (Gr.zero (Numerics.wt g J0))) (2 : ℝ)) (by par) : Gr (Numerics.pm g (Numerics.pp I) + Numerics.pm g (Numerics.pq I) + Numerics.pm g (Numerics.pp J0) + Numerics.pm g (Numerics.pq J0)) _) (Eq.refl (((((Numerics.Bg g (Numerics.pp I) (Numerics.pq I) (Numerics.pp J0) (Numerics.pq J0)) + (Numerics.Bg g (Numerics.pq I) (Numerics.pp I) (Numerics.pq J0) (Numerics.pp J0))) + ((Numerics.sn g sg) * ((Numerics.Bg g (Numerics.pq I) (Numerics.pp I) (Numerics.pp J0) (Numerics.pq J0)) + (Numerics.Bg g (Numerics.pp I) (Numerics.pq I) (Numerics.pq J0) (Numerics.pp J0))))) * (Numerics.wt g J0)) / (2 : ℝ)))
theorem Bn_gr (sg I J0 : ℕ) : Gr (Numerics.pm g (Numerics.pp I) + Numerics.pm g (Numerics.pq I) + Numerics.pm g (Numerics.pp J0) + Numerics.pm g (Numerics.pq J0)) ((Numerics.Bn g) sg I J0) := fun h_ => by unfold Numerics.Bn; exact if_neg h_
theorem Cn_eq (sg I0 J0 : ℕ) : (Numerics.Cn g) sg I0 J0 = (((((Numerics.Cg g (Numerics.pp I0) (Numerics.pq I0) (Numerics.pp J0) (Numerics.pq J0)) + (Numerics.Cg g (Numerics.pq I0) (Numerics.pp I0) (Numerics.pq J0) (Numerics.pp J0))) + ((Numerics.sn g sg) * ((Numerics.Cg g (Numerics.pq I0) (Numerics.pp I0) (Numerics.pp J0) (Numerics.pq J0)) + (Numerics.Cg g (Numerics.pp I0) (Numerics.pq I0) (Numerics.pq J0) (Numerics.pp J0))))) * (Numerics.wt g I0)) * (Numerics.wt g J0)) := by
  unfold Numerics.Cn; exact e_top (Gr.cast (Gr.mul (Gr.mul (Gr.add (Gr.add (Gr.cast (Cg_gr g (Numerics.pp I0) (Numerics.pq I0) (Numerics.pp J0) (Numerics.pq J0)) (by par) : Gr (Numerics.pm g (Numerics.pp I0) + Numerics.pm g (Numerics.pq I0) + Numerics.pm g (Numerics.pp J0) + Numerics.pm g (Numerics.pq J0)) _) (Gr.cast (Cg_gr g (Numerics.pq I0) (Numerics.pp I0) (Numerics.pq J0) (Numerics.pp J0)) (by par) : Gr (Numerics.pm g (Numerics.pp I0) + Numerics.pm g (Numerics.pq I0) + Numerics.pm g (Numerics.pp J0) + Numerics.pm g (Numerics.pq J0)) _)) (Gr.cast (Gr.mul (Gr.zero (Numerics.sn g sg)) (Gr.add (Gr.cast (Cg_gr g (Numerics.pq I0) (Numerics.pp I0) (Numerics.pp J0) (Numerics.pq J0)) (by par) : Gr (Numerics.pm g (Numerics.pp I0) + Numerics.pm g (Numerics.pq I0) + Numerics.pm g (Numerics.pp J0) + Numerics.pm g (Numerics.pq J0)) _) (Gr.cast (Cg_gr g (Numerics.pp I0) (Numerics.pq I0) (Numerics.pq J0) (Numerics.pp J0)) (by par) : Gr (Numerics.pm g (Numerics.pp I0) + Numerics.pm g (Numerics.pq I0) + Numerics.pm g (Numerics.pp J0) + Numerics.pm g (Numerics.pq J0)) _))) (by par) : Gr (Numerics.pm g (Numerics.pp I0) + Numerics.pm g (Numerics.pq I0) + Numerics.pm g (Numerics.pp J0) + Numerics.pm g (Numerics.pq J0)) _)) (Gr.zero (Numerics.wt g I0))) (Gr.zero (Numerics.wt g J0))) (by par) : Gr (Numerics.pm g (Numerics.pp I0) + Numerics.pm g (Numerics.pq I0) + Numerics.pm g (Numerics.pp J0) + Numerics.pm g (Numerics.pq J0)) _) (Eq.refl (((((Numerics.Cg g (Numerics.pp I0) (Numerics.pq I0) (Numerics.pp J0) (Numerics.pq J0)) + (Numerics.Cg g (Numerics.pq I0) (Numerics.pp I0) (Numerics.pq J0) (Numerics.pp J0))) + ((Numerics.sn g sg) * ((Numerics.Cg g (Numerics.pq I0) (Numerics.pp I0) (Numerics.pp J0) (Numerics.pq J0)) + (Numerics.Cg g (Numerics.pp I0) (Numerics.pq I0) (Numerics.pq J0) (Numerics.pp J0))))) * (Numerics.wt g I0)) * (Numerics.wt g J0)))
theorem Cn_gr (sg I0 J0 : ℕ) : Gr (Numerics.pm g (Numerics.pp I0) + Numerics.pm g (Numerics.pq I0) + Numerics.pm g (Numerics.pp J0) + Numerics.pm g (Numerics.pq J0)) ((Numerics.Cn g) sg I0 J0) := fun h_ => by unfold Numerics.Cn; exact if_neg h_
end TN
end
end

-- Module GenP
section
set_option maxHeartbeats 250000
noncomputable section
namespace TN
open Finset QM Real
variable (g : ℕ) [k0 : OkLow g]
theorem Wn0_eq (sg I J : ℕ) : (Numerics.Wn0 g) sg I J = (((((Numerics.WW g (Numerics.pp I) (Numerics.pq I) (Numerics.pp J) (Numerics.pq J)) + (Numerics.WW g (Numerics.pq I) (Numerics.pp I) (Numerics.pq J) (Numerics.pp J))) + ((Numerics.sn g sg) * ((Numerics.WW g (Numerics.pq I) (Numerics.pp I) (Numerics.pp J) (Numerics.pq J)) + (Numerics.WW g (Numerics.pp I) (Numerics.pq I) (Numerics.pq J) (Numerics.pp J))))) * (Numerics.wt g I)) * (Numerics.wt g J)) := by
  unfold Numerics.Wn0; exact e_top (Gr.cast (Gr.mul (Gr.mul (Gr.add (Gr.add (Gr.cast (WW_gr g (Numerics.pp I) (Numerics.pq I) (Numerics.pp J) (Numerics.pq J)) (by par) : Gr (Numerics.pm g (Numerics.pp I) + Numerics.pm g (Numerics.pq I) + Numerics.pm g (Numerics.pp J) + Numerics.pm g (Numerics.pq J)) _) (Gr.cast (WW_gr g (Numerics.pq I) (Numerics.pp I) (Numerics.pq J) (Numerics.pp J)) (by par) : Gr (Numerics.pm g (Numerics.pp I) + Numerics.pm g (Numerics.pq I) + Numerics.pm g (Numerics.pp J) + Numerics.pm g (Numerics.pq J)) _)) (Gr.cast (Gr.mul (Gr.zero (Numerics.sn g sg)) (Gr.add (Gr.cast (WW_gr g (Numerics.pq I) (Numerics.pp I) (Numerics.pp J) (Numerics.pq J)) (by par) : Gr (Numerics.pm g (Numerics.pp I) + Numerics.pm g (Numerics.pq I) + Numerics.pm g (Numerics.pp J) + Numerics.pm g (Numerics.pq J)) _) (Gr.cast (WW_gr g (Numerics.pp I) (Numerics.pq I) (Numerics.pq J) (Numerics.pp J)) (by par) : Gr (Numerics.pm g (Numerics.pp I) + Numerics.pm g (Numerics.pq I) + Numerics.pm g (Numerics.pp J) + Numerics.pm g (Numerics.pq J)) _))) (by par) : Gr (Numerics.pm g (Numerics.pp I) + Numerics.pm g (Numerics.pq I) + Numerics.pm g (Numerics.pp J) + Numerics.pm g (Numerics.pq J)) _)) (Gr.zero (Numerics.wt g I))) (Gr.zero (Numerics.wt g J))) (by par) : Gr (Numerics.pm g (Numerics.pp I) + Numerics.pm g (Numerics.pq I) + Numerics.pm g (Numerics.pp J) + Numerics.pm g (Numerics.pq J)) _) (Eq.refl (((((Numerics.WW g (Numerics.pp I) (Numerics.pq I) (Numerics.pp J) (Numerics.pq J)) + (Numerics.WW g (Numerics.pq I) (Numerics.pp I) (Numerics.pq J) (Numerics.pp J))) + ((Numerics.sn g sg) * ((Numerics.WW g (Numerics.pq I) (Numerics.pp I) (Numerics.pp J) (Numerics.pq J)) + (Numerics.WW g (Numerics.pp I) (Numerics.pq I) (Numerics.pq J) (Numerics.pp J))))) * (Numerics.wt g I)) * (Numerics.wt g J)))
theorem Wn0_gr (sg I J : ℕ) : Gr (Numerics.pm g (Numerics.pp I) + Numerics.pm g (Numerics.pq I) + Numerics.pm g (Numerics.pp J) + Numerics.pm g (Numerics.pq J)) ((Numerics.Wn0 g) sg I J) := fun h_ => by unfold Numerics.Wn0; exact if_neg h_
theorem Wn_eq (sg I J : ℕ) : (Numerics.Wn g) sg I J = (((Numerics.Wn0 g sg I J) + (Numerics.Wn0 g sg J I)) - (if I = J then (Numerics.rho g I) else (0 : ℝ))) := by
  unfold Numerics.Wn; /-> ⊢ (if (Numerics.pm g (Numerics.pp I) + Numerics.pm g (Numerics.pq I) + Numerics.pm g (Numerics.pp J) + Numerics.pm g (Numerics.pq J)) % 2 = 0 then … else 0) = Numerics.Wn0 g sg I J + Numerics.Wn0 g sg J I - if I = J then Numerics.rho g I else 0 -/ exact e_top (Gr.sub (Gr.add (Gr.cast (Wn0_gr g sg I J) (by par) : Gr (Numerics.pm g (Numerics.pp I) + Numerics.pm g (Numerics.pq I) + Numerics.pm g (Numerics.pp J) + Numerics.pm g (Numerics.pq J)) _) (Gr.cast (Wn0_gr g sg J I) (by par) : Gr (Numerics.pm g (Numerics.pp I) + Numerics.pm g (Numerics.pq I) + Numerics.pm g (Numerics.pp J) + Numerics.pm g (Numerics.pq J)) _)) (Gr.dl (c := I = J) (Gr.zero (Numerics.rho g I)) (fun e_ => by have e2_ := congrArg (Numerics.pP g) e_; revert e2_; clear e_; par) : Gr (Numerics.pm g (Numerics.pp I) + Numerics.pm g (Numerics.pq I) + Numerics.pm g (Numerics.pp J) + Numerics.pm g (Numerics.pq J)) _)) (Eq.refl (((Numerics.Wn0 g sg I J) + (Numerics.Wn0 g sg J I)) - (if I = J then (Numerics.rho g I) else (0 : ℝ))))
theorem Wn_gr (sg I J : ℕ) : Gr (Numerics.pm g (Numerics.pp I) + Numerics.pm g (Numerics.pq I) + Numerics.pm g (Numerics.pp J) + Numerics.pm g (Numerics.pq J)) ((Numerics.Wn g) sg I J) := fun h_ => by unfold Numerics.Wn; /-> ⊢ (if (Numerics.pm g (Numerics.pp I) + Numerics.pm g (Numerics.pq I) + Numerics.pm g (Numerics.pp J) + Numerics.pm g (Numerics.pq J)) % 2 = 0 then Numerics.Wn0 g sg I J + Numerics.Wn0 g sg J I - if I = J then Numerics.rho g I else 0 else 0) = 0 -/ exact if_neg h_
theorem WN_eq (sg J I : ℕ) : (Numerics.WN g) sg J I = (∑ K ∈ Finset.range Numerics.np, ((Numerics.Wn g sg I K) * (Numerics.Nn g sg J K))) := by
  unfold Numerics.WN; /-> ⊢ (have par0 := (Numerics.pm g (Numerics.pp I) + Numerics.pm g (Numerics.pq I)) % 2; if (Numerics.pm g (Numerics.pp I) + Numerics.pm g (Numerics.pq I) + Numerics.pm g (Numerics.pp J) + Numerics.pm g (Numerics.pq J)) % 2 = 0 then ∑ K ∈ range (Numerics.c_np g par0), Numerics.Wn g sg I (Numerics.l_np g par0 K) * Numerics.Nn g sg J (Numerics.l_np g par0 K) else 0) = … -/ exact e_top (Gr.sum Numerics.np fun K => (Gr.cast (Gr.mul (Wn_gr g sg I K) (Nn_gr g sg J K)) (by par) : Gr (Numerics.pm g (Numerics.pp I) + Numerics.pm g (Numerics.pq I) + Numerics.pm g (Numerics.pp J) + Numerics.pm g (Numerics.pq J)) _)) (e_lst (lst_np g) (Numerics.pm g (Numerics.pp I) + Numerics.pm g (Numerics.pq I)) (fun K => Gr.cast (Gr.mr (Wn_gr g sg I K) (Numerics.Nn g sg J K)) (by par)) fun K => (Eq.refl ((Numerics.Wn g sg I K) * (Numerics.Nn g sg J K))))
theorem WN_gr (sg J I : ℕ) : Gr (Numerics.pm g (Numerics.pp I) + Numerics.pm g (Numerics.pq I) + Numerics.pm g (Numerics.pp J) + Numerics.pm g (Numerics.pq J)) ((Numerics.WN g) sg J I) := fun h_ => by unfold Numerics.WN; /-> ⊢ (have par0 := (Numerics.pm g (Numerics.pp I) + Numerics.pm g (Numerics.pq I)) % 2; if (Numerics.pm g (Numerics.pp I) + Numerics.pm g (Numerics.pq I) + Numerics.pm g (Numerics.pp J) + Numerics.pm g (Numerics.pq J)) % 2 = 0 then ∑ K ∈ range (Numerics.c_np g par0), Numerics.Wn g sg I (Numerics.l_np g par0 K) * Numerics.Nn g sg J (Numerics.l_np g par0 K) else 0) = 0 -/ exact if_neg h_
theorem WB_eq (sg J0 I : ℕ) : (Numerics.WB g) sg J0 I = (∑ K ∈ Finset.range Numerics.np, ((Numerics.Wn g sg I K) * (Numerics.Bn g sg K J0))) := by
  unfold Numerics.WB; /-> ⊢ (have par0 := (Numerics.pm g (Numerics.pp I) + Numerics.pm g (Numerics.pq I)) % 2; if (Numerics.pm g (Numerics.pp I) + Numerics.pm g (Numerics.pq I) + Numerics.pm g (Numerics.pp J0) + Numerics.pm g (Numerics.pq J0)) % 2 = 0 then ∑ K ∈ range (Numerics.c_np g par0), Numerics.Wn g sg I (Numerics.l_np g par0 K) * Numerics.Bn g sg (Numerics.l_np g par0 K) J0 else 0) = … -/ exact e_top (Gr.sum Numerics.np fun K => (Gr.cast (Gr.mul (Wn_gr g sg I K) (Bn_gr g sg K J0)) (by par) : Gr (Numerics.pm g (Numerics.pp I) + Numerics.pm g (Numerics.pq I) + Numerics.pm g (Numerics.pp J0) + Numerics.pm g (Numerics.pq J0)) _)) (e_lst (lst_np g) (Numerics.pm g (Numerics.pp I) + Numerics.pm g (Numerics.pq I)) (fun K => Gr.cast (Gr.mr (Wn_gr g sg I K) (Numerics.Bn g sg K J0)) (by par)) fun K => (Eq.refl ((Numerics.Wn g sg I K) * (Numerics.Bn g sg K J0))))
theorem WB_gr (sg J0 I : ℕ) : Gr (Numerics.pm g (Numerics.pp I) + Numerics.pm g (Numerics.pq I) + Numerics.pm g (Numerics.pp J0) + Numerics.pm g (Numerics.pq J0)) ((Numerics.WB g) sg J0 I) := fun h_ => by unfold Numerics.WB; /-> ⊢ (have par0 := (Numerics.pm g (Numerics.pp I) + Numerics.pm g (Numerics.pq I)) % 2; if (Numerics.pm g (Numerics.pp I) + Numerics.pm g (Numerics.pq I) + Numerics.pm g (Numerics.pp J0) + Numerics.pm g (Numerics.pq J0)) % 2 = 0 then ∑ K ∈ range (Numerics.c_np g par0), Numerics.Wn g sg I (Numerics.l_np g par0 K) * Numerics.Bn g sg (Numerics.l_np g par0 K) J0 else 0) = 0 -/ exact if_neg h_
theorem P11_eq (sg I J : ℕ) : (Numerics.P11 g) sg I J = ((Numerics.Nn g sg I J) - (∑ K ∈ Finset.range Numerics.np, ((Numerics.Nn g sg I K) * (Numerics.WN g sg J K)))) := by
  unfold Numerics.P11; /-> ⊢ (have par0 := (Numerics.pm g (Numerics.pp I) + Numerics.pm g (Numerics.pq I)) % 2; if (Numerics.pm g (Numerics.pp I) + Numerics.pm g (Numerics.pq I) + Numerics.pm g (Numerics.pp J) + Numerics.pm g (Numerics.pq J)) % 2 = 0 then Numerics.Nn g sg I J - ∑ K ∈ range (Numerics.c_np g par0), Numerics.Nn g sg I (Numerics.l_np g par0 K) * Numerics.WN g sg J (Numerics.l_np g par0 K) else 0) = … -/ exact e_top (Gr.sub (Gr.cast (Nn_gr g sg I J) (by par) : Gr (Numerics.pm g (Numerics.pp I) + Numerics.pm g (Numerics.pq I) + Numerics.pm g (Numerics.pp J) + Numerics.pm g (Numerics.pq J)) _) (Gr.sum Numerics.np fun K => (Gr.cast (Gr.mul (Nn_gr g sg I K) (WN_gr g sg J K)) (by par) : Gr (Numerics.pm g (Numerics.pp I) + Numerics.pm g (Numerics.pq I) + Numerics.pm g (Numerics.pp J) + Numerics.pm g (Numerics.pq J)) _))) (e_sub (Eq.refl (Numerics.Nn g sg I J)) (e_lst (lst_np g) (Numerics.pm g (Numerics.pp I) + Numerics.pm g (Numerics.pq I)) (fun K => Gr.cast (Gr.mr (Nn_gr g sg I K) (Numerics.WN g sg J K)) (by par)) fun K => (Eq.refl ((Numerics.Nn g sg I K) * (Numerics.WN g sg J K)))))
theorem P11_gr (sg I J : ℕ) : Gr (Numerics.pm g (Numerics.pp I) + Numerics.pm g (Numerics.pq I) + Numerics.pm g (Numerics.pp J) + Numerics.pm g (Numerics.pq J)) ((Numerics.P11 g) sg I J) := fun h_ => by unfold Numerics.P11; /-> ⊢ (have par0 := (Numerics.pm g (Numerics.pp I) + Numerics.pm g (Numerics.pq I)) % 2; if (Numerics.pm g (Numerics.pp I) + Numerics.pm g (Numerics.pq I) + Numerics.pm g (Numerics.pp J) + Numerics.pm g (Numerics.pq J)) % 2 = 0 then Numerics.Nn g sg I J - ∑ K ∈ range (Numerics.c_np g par0), Numerics.Nn g sg I (Numerics.l_np g par0 K) * Numerics.WN g sg J (Numerics.l_np g par0 K) else 0) = 0 -/ exact if_neg h_
theorem P12_eq (sg I J0 : ℕ) : (Numerics.P12 g) sg I J0 = (((0 : ℝ) - (∑ K ∈ Finset.range Numerics.np, ((Numerics.Nn g sg I K) * (Numerics.WB g sg J0 K)))) - ((10000000000 : ℝ) * (Numerics.Nn g sg I J0))) := by
  unfold Numerics.P12; /-> ⊢ (have par0 := (Numerics.pm g (Numerics.pp I) + Numerics.pm g (Numerics.pq I)) % 2; if (Numerics.pm g (Numerics.pp I) + Numerics.pm g (Numerics.pq I) + Numerics.pm g (Numerics.pp J0) + Numerics.pm g (Numerics.pq J0)) % 2 = 0 then 0 - ∑ K ∈ range (Numerics.c_np g par0), Numerics.Nn g sg I (Numerics.l_np g par0 K) * Numerics.WB g sg J0 (Numerics.l_np g par0 K) - 10000000000 * Numerics.Nn g sg I J0 else 0) = … -/ exact e_top (Gr.sub (Gr.sub Gr.nil (Gr.sum Numerics.np fun K => (Gr.cast (Gr.mul (Nn_gr g sg I K) (WB_gr g sg J0 K)) (by par) : Gr (Numerics.pm g (Numerics.pp I) + Numerics.pm g (Numerics.pq I) + Numerics.pm g (Numerics.pp J0) + Numerics.pm g (Numerics.pq J0)) _))) (Gr.cast (Gr.mul (Gr.zero (10000000000 : ℝ)) (Nn_gr g sg I J0)) (by par) : Gr (Numerics.pm g (Numerics.pp I) + Numerics.pm g (Numerics.pq I) + Numerics.pm g (Numerics.pp J0) + Numerics.pm g (Numerics.pq J0)) _)) (e_sub (e_sub (Eq.refl (0 : ℝ)) (e_lst (lst_np g) (Numerics.pm g (Numerics.pp I) + Numerics.pm g (Numerics.pq I)) (fun K => Gr.cast (Gr.mr (Nn_gr g sg I K) (Numerics.WB g sg J0 K)) (by par)) fun K => (Eq.refl ((Numerics.Nn g sg I K) * (Numerics.WB g sg J0 K))))) (Eq.refl ((10000000000 : ℝ) * (Numerics.Nn g sg I J0))))
theorem P12_gr (sg I J0 : ℕ) : Gr (Numerics.pm g (Numerics.pp I) + Numerics.pm g (Numerics.pq I) + Numerics.pm g (Numerics.pp J0) + Numerics.pm g (Numerics.pq J0)) ((Numerics.P12 g) sg I J0) := fun h_ => by unfold Numerics.P12; /-> ⊢ (have par0 := (Numerics.pm g (Numerics.pp I) + Numerics.pm g (Numerics.pq I)) % 2; if (Numerics.pm g (Numerics.pp I) + Numerics.pm g (Numerics.pq I) + Numerics.pm g (Numerics.pp J0) + Numerics.pm g (Numerics.pq J0)) % 2 = 0 then 0 - ∑ K ∈ range (Numerics.c_np g par0), Numerics.Nn g sg I (Numerics.l_np g par0 K) * Numerics.WB g sg J0 (Numerics.l_np g par0 K) - 10000000000 * Numerics.Nn g sg I J0 else 0) = 0 -/ exact if_neg h_
theorem P22_eq (sg I0 J0 : ℕ) : (Numerics.P22 g) sg I0 J0 = ((((if I0 = J0 then (10000000000 : ℝ) else (0 : ℝ)) - (∑ K ∈ Finset.range Numerics.np, ((Numerics.Bn g sg K I0) * (Numerics.WB g sg J0 K)))) - ((20000000000 : ℝ) * (Numerics.Bn g sg I0 J0))) - (Numerics.Cn g sg I0 J0)) := by
  unfold Numerics.P22; exact e_top (Gr.sub (Gr.sub (Gr.sub (Gr.dl (c := I0 = J0) (Gr.zero (10000000000 : ℝ)) (fun e_ => by have e2_ := congrArg (Numerics.pP g) e_; revert e2_; clear e_; par) : Gr (Numerics.pm g (Numerics.pp I0) + Numerics.pm g (Numerics.pq I0) + Numerics.pm g (Numerics.pp J0) + Numerics.pm g (Numerics.pq J0)) _) (Gr.sum Numerics.np fun K => (Gr.cast (Gr.mul (Bn_gr g sg K I0) (WB_gr g sg J0 K)) (by par) : Gr (Numerics.pm g (Numerics.pp I0) + Numerics.pm g (Numerics.pq I0) + Numerics.pm g (Numerics.pp J0) + Numerics.pm g (Numerics.pq J0)) _))) (Gr.cast (Gr.mul (Gr.zero (20000000000 : ℝ)) (Bn_gr g sg I0 J0)) (by par) : Gr (Numerics.pm g (Numerics.pp I0) + Numerics.pm g (Numerics.pq I0) + Numerics.pm g (Numerics.pp J0) + Numerics.pm g (Numerics.pq J0)) _)) (Gr.cast (Cn_gr g sg I0 J0) (by par) : Gr (Numerics.pm g (Numerics.pp I0) + Numerics.pm g (Numerics.pq I0) + Numerics.pm g (Numerics.pp J0) + Numerics.pm g (Numerics.pq J0)) _)) (e_sub (e_sub (e_sub (Eq.refl (if I0 = J0 then (10000000000 : ℝ) else (0 : ℝ))) (e_lst (lst_np g) (Numerics.pm g (Numerics.pp I0) + Numerics.pm g (Numerics.pq I0)) (fun K => Gr.cast (Gr.mr (Bn_gr g sg K I0) (Numerics.WB g sg J0 K)) (by par)) fun K => (Eq.refl ((Numerics.Bn g sg K I0) * (Numerics.WB g sg J0 K))))) (Eq.refl ((20000000000 : ℝ) * (Numerics.Bn g sg I0 J0)))) (Eq.refl (Numerics.Cn g sg I0 J0)))
theorem P22_gr (sg I0 J0 : ℕ) : Gr (Numerics.pm g (Numerics.pp I0) + Numerics.pm g (Numerics.pq I0) + Numerics.pm g (Numerics.pp J0) + Numerics.pm g (Numerics.pq J0)) ((Numerics.P22 g) sg I0 J0) := fun h_ => by unfold Numerics.P22; exact if_neg h_
end TN
end
end

-- Module GlN
section
set_option maxHeartbeats 250000
noncomputable section
namespace TN
open Finset QM Real
open Numerics (no na nx nz m0 m1 nt nT n2 np ns mp fT tri pp pq z1 z2)
def kB (n : ℕ) (K : ℕ → ℕ → ℕ → ℕ → ℝ) (h : ∀ a b c d, K a b c d = K c d a b) : BF (ℕ → ℕ → ℝ) :=
  ⟨fun G F => ∑ a ∈ range n, ∑ b ∈ range n, G a b * ∑ c ∈ range n, ∑ d ∈ range n, F c d * K a b c d, fun _ _ => by tens [h], fun _ =>
    ⟨fun _ _ => by simp only [Pi.add_apply]; tens, fun _ _ => by simp only [Pi.smul_apply, smul_eq_mul]; /-> ⊢ ∑ x ∈ range n, ∑ x_1 ∈ range n, x✝¹ * x✝ x x_1 * ∑ c ∈ range n, ∑ d ∈ range n, x✝² c d * K x x_1 c d = x✝¹ * ∑ a ∈ range n, ∑ b ∈ range n, x✝ a b * ∑ c ∈ range n, ∑ d ∈ range n, x✝² c d * K a b c d -/ tens⟩⟩
def νt (g a b c d : ℕ) : ℝ := (KN g).f ((zf g a).mul (zf g c)) ((zf g b).mul (zf g d))
theorem νt_sy (g a b c d) : νt g a b c d = νt g c d a b := by rw [νt, νt, Fn.mul_comm, Fn.mul_comm (zf g b)]
theorem En_sy (g P b d) : (Numerics.En g) P b d = (Numerics.En g) P d b := by simp only [Numerics.En, Numerics.En_n, tri_comm b d]; /-> ⊢ Numerics.ival (if (Numerics.pz g b + Numerics.pz g d + Numerics.pz g (pp P) + Numerics.pz g (pq P)) % 2 = 0 then Numerics.ern g P (tri d b) else 140737488355328) 140737488355328 = Numerics.ival (if (Numerics.pz g d + Numerics.pz g b + Numerics.pz g (pp P) + Numerics.pz g (pq P)) % 2 = 0 then Numerics.ern g P (tri d b) else 140737488355328) 140737488355328 -/ exact congrArg (Numerics.ival · _) (if_congr (by omega) rfl rfl)
def Eh (g a b c d : ℕ) : ℝ := (Numerics.En g) (tri a c) b d / 137438953472
theorem Eh_sy (g a b c d) : Eh g a b c d = Eh g c d a b := by rw [Eh, Eh, tri_comm, En_sy]
def erB (g : ℕ) := kB m0 (fun a b c d => Eh g a b c d - νt g a b c d) fun a b c d => by rw [Eh_sy, νt_sy]
def νB (g : ℕ) := (kB nz (νt g) (νt_sy g)).add 1 (erB g)
def FF (g p q : ℕ) := pm2 (fun a b => (Numerics.Cx g) p a * (Numerics.Cx g) q b) fun _ => 0
def GF (g i j : ℕ) := pm2 ((Numerics.gM g) i j) ((Numerics.cT g) i j)
theorem mul_linF (f a b : Fn) (c d : ℝ) : f.mul (c • (a + d • b)) = c • (f.mul a + d • f.mul b) := by ext; simp; /-> x✝ : Space  ⊢ f.v x✝ * (c * a.v x✝ + c * (d * b.v x✝)) = c * (f.v x✝ * a.v x✝) + c * (d * (f.v x✝ * b.v x✝)) -/ ring
theorem lin_mulF (f a b : Fn) (c d : ℝ) : (c • (a + d • b)).mul f = c • (a.mul f + d • b.mul f) := by ext; simp; /-> x✝ : Space  ⊢ (c * a.v x✝ + c * (d * b.v x✝)) * f.v x✝ = c * (a.v x✝ * f.v x✝) + c * (d * (b.v x✝ * f.v x✝)) -/ ring
variable (g : ℕ) [k0 : OkLow g]
include k0
theorem Eh_sw (a b c d) : Eh g a b c d = Eh g b a d c := by
  have e (i j) : (Numerics.ern g) i j = (Numerics.ern g) j i := by unfold Numerics.ern; /-> ⊢ ((if j ≤ i then Numerics.ert g i j else Numerics.ert g j i) + if pp i = pq i ∧ pp j = pq j then m0 * m0 else 0) = (if i ≤ j then Numerics.ert g j i else Numerics.ert g i j) + if pp j = pq j ∧ pp i = pq i then m0 * m0 else 0 -/ grind
  simp only [Eh, Numerics.En, Numerics.En_n, e (tri a c)]; congr 2; /-> ⊢ (if (Numerics.pz g b + Numerics.pz g d + Numerics.pz g (pp (tri a c)) + Numerics.pz g (pq (tri a c))) % 2 = 0 then Numerics.ern g (tri b d) (tri a c) else 140737488355328) = if (Numerics.pz g a + Numerics.pz g c + Numerics.pz g (pp (tri b d)) + Numerics.pz g (pq (tri b d))) % 2 = 0 then Numerics.ern g (tri b d) (tri a c) else 140737488355328 -/ exact if_congr (by par) rfl rfl
theorem eri_ok {a b c d} (ha : a ∈ range m0) (hb : b ∈ range m0) (hc : c ∈ range m0) (hd : d ∈ range m0) : (Numerics.eri g) (tri a c) (tri b d) = νt g a b c d := by
  have e {a c} (ha : a ∈ range m0) (hc : c ∈ range m0) := Eq.trans (a := (zf g a).mul (zf g c)) (by
    --> ha✝ : a✝ ∈ range m0;  hc✝ : c✝ ∈ range m0
    --> ⊢ (zf g a).mul (zf g c) = itm g (Numerics.pa1 g (tri a c) + 1) (Numerics.pa2 g (tri a c) + 1) 0
    rw [zf_bf g ha, zf_bf g hc, ← pf_mul, Numerics.pa1, Numerics.pa2, pp_tri, pq_tri, bf, bf]
    --> ⊢ (pf g (a + 1)).mul (pf g (c + 1)) = (pf g ((if Numerics.fsh g (min a c + 1) ≤ Numerics.fsh g (max a c + 1) then max a c else min a c) + 1)).mul (pf g ((if Numerics.fsh g (min a c + 1) ≤ Numerics.fsh g (max a c + 1) then min a c else max a c) + 1))
    rcases le_total a c with h | h <;> simp only [h, max_eq_left, max_eq_right, min_eq_left, min_eq_right] <;> split <;> first | rfl | exact Fn.mul_comm ..) (nN_ex g (tri a c) (tri_lt (mem_range.1 ha) (mem_range.1 hc)))
  --> e : ∀ {a c : ℕ}, a ∈ range m0 → c ∈ range m0 → (zf g a).mul (zf g c) = ∑ e ∈ range (Numerics.nN_ln g (tri a c)), Numerics.nN_co g (tri a c) e • DN_D g (Numerics.nN_ix g (tri a c) e)
  rw [νt, e ha hc]; lin; rw [e hb hd]; lin; simp only [NN_R_eq]; /-> ⊢ Numerics.eri g (tri a c) (tri b d) = ∑ x ∈ range (Numerics.nN_ln g (tri a c)), Numerics.nN_co g (tri a c) x * ∑ x_1 ∈ range (Numerics.nN_ln g (tri b d)), Numerics.nN_co g (tri b d) x_1 * Numerics.NN_R g (Numerics.nN_ix g (tri a c) x) (Numerics.nN_ix g (tri b d) x_1) -/ rfl
theorem Eh_err {a b c d} (ha : a ∈ range m0) (hb : b ∈ range m0) (hc : c ∈ range m0) (hd : d ∈ range m0) :
    |(Eh g a b c d - νt g a b c d) * 137438953472 - dl a c * dl b d * (m0 * m0)| ≤ 1 := by
  wlog h : tri b d ≤ tri a c generalizing a b c d
  --> this : ∀ {a b c d : ℕ}, a ∈ range m0 → b ∈ range m0 → c ∈ range m0 → d ∈ range m0 → tri b d ≤ tri a c → |(Eh g a b c d - νt g a b c d) * 137438953472 - dl a c * dl b d * (↑m0 * ↑m0)| ≤ 1
  --> h : ¬tri b d ≤ tri a c
  · rw [Eh_sw, νt, BF.symm, mul_comm (dl a c)]; /-> ⊢ |(Eh g b a d c - (KN g).f ((zf g b).mul (zf g d)) ((zf g a).mul (zf g c))) * 137438953472 - dl b d * dl a c * (↑m0 * ↑m0)| ≤ 1 -/ exact this hb ha hd hc (by omega)
  --> h : tri b d ≤ tri a c
  rw [Eh, Numerics.En, Numerics.En_n]; split
  --> h✝ : (Numerics.pz g b + Numerics.pz g d + Numerics.pz g (pp (tri a c)) + Numerics.pz g (pq (tri a c))) % 2 = 0
  --> ⊢ |(Numerics.ival (Numerics.ern g (tri a c) (tri b d)) 140737488355328 / 137438953472 - νt g a b c d) * 137438953472 - dl a c * dl b d * (↑m0 * ↑m0)| ≤ 1
  · next p =>
    --> p : (Numerics.pz g b + Numerics.pz g d + Numerics.pz g (pp (tri a c)) + Numerics.pz g (pq (tri a c))) % 2 = 0
    have k := a_ert g _ (tri_lt (mem_range.1 ha) (mem_range.1 hc)) _ (tri_lt (mem_range.1 hb) (mem_range.1 hd))
    --> k : 0 < Numerics.ert g (tri a c) (tri b d)
    rw [Numerics.ern, if_pos h]; rw [Numerics.ert, if_pos ⟨h, by revert p; par⟩, Numerics.erl, eri_ok g ha hb hc hd] at k ⊢
    --> k : 0 < if |νt g a b c d * 137438953472 - (↑(Numerics.rnd (νt g a b c d * 137438953472) 140737488355328) - 140737488355328)| ≤ 1 ∧ Numerics.rnd (νt g a b c d * 137438953472) 140737488355328 + m0 * m0 < 281474976710656 then Numerics.rnd (νt g a b c d * 137438953472) 140737488355328 else 0
    --> ⊢ (long)
    generalize Numerics.rnd _ _ = n at k ⊢
    --> n : ℕ
    --> k : 0 < if |νt g a b c d * 137438953472 - (↑n - 140737488355328)| ≤ 1 ∧ n + m0 * m0 < 281474976710656 then n else 0
    --> ⊢ |(Numerics.ival ((if |νt g a b c d * 137438953472 - (↑n - 140737488355328)| ≤ 1 ∧ n + m0 * m0 < 281474976710656 then n else 0) + if pp (tri a c) = pq (tri a c) ∧ pp (tri b d) = pq (tri b d) then m0 * m0 else 0) 140737488355328 / 137438953472 - νt g a b c d) * 137438953472 - dl a c * dl b d * (↑m0 * ↑m0)| ≤ 1
    split at k; swap; /-> h✝ : ¬(|νt g a b c d * 137438953472 - (↑n - 140737488355328)| ≤ 1 ∧ n + m0 * m0 < 281474976710656);  k : 0 < 0 -/ omega
    --> h✝ : |νt g a b c d * 137438953472 - (↑n - 140737488355328)| ≤ 1 ∧ n + m0 * m0 < 281474976710656
    --> k : 0 < n
    next q =>
    --> q : |νt g a b c d * 137438953472 - (↑n - 140737488355328)| ≤ 1 ∧ n + m0 * m0 < 281474976710656
    rw [if_pos q, Numerics.ival, Nat.mod_eq_of_lt (by split <;> omega), pp_tri, pq_tri, pp_tri, pq_tri, abs_sub_comm]
    --> ⊢ |dl a c * dl b d * (↑m0 * ↑m0) - ((↑(n + if max a c = min a c ∧ max b d = min b d then m0 * m0 else 0) - ↑140737488355328) / 137438953472 - νt g a b c d) * 137438953472| ≤ 1
    refine le_of_eq_of_le (congrArg _ ?_) q.1
    --> ⊢ … = νt g a b c d * 137438953472 - (↑n - 140737488355328)
    unfold dl; /-> ⊢ ((if a = c then 1 else 0) * if b = d then 1 else 0) * (↑m0 * ↑m0) - … = … -/ split_ifs <;> first | omega | (push_cast; ring)
  --> h✝ : ¬(Numerics.pz g b + Numerics.pz g d + Numerics.pz g (pp (tri a c)) + Numerics.pz g (pq (tri a c))) % 2 = 0
  --> ⊢ |(Numerics.ival 140737488355328 140737488355328 / 137438953472 - νt g a b c d) * 137438953472 - dl a c * dl b d * (↑m0 * ↑m0)| ≤ 1
  · next p =>
    --> p : ¬(Numerics.pz g b + Numerics.pz g d + Numerics.pz g (pp (tri a c)) + Numerics.pz g (pq (tri a c))) % 2 = 0
    rw [ival_self, νt, (inv_KN g).zero ((par_zf g (m0_nz ha)).mul (par_zf g (m0_nz hc))) ((par_zf g (m0_nz hb)).mul (par_zf g (m0_nz hd))) (by revert p; /-> ⊢ ¬(Numerics.pz g b + Numerics.pz g d + Numerics.pz g (pp (tri a c)) + Numerics.pz g (pq (tri a c))) % 2 = 0 → ¬(Numerics.pz g a + Numerics.pz g c + (Numerics.pz g b + Numerics.pz g d)) % 2 = 0 -/ par)]
    --> ⊢ |(0 / 137438953472 - 0) * 137438953472 - dl a c * dl b d * (↑m0 * ↑m0)| ≤ 1
    unfold dl; /-> ⊢ |… - ((if a = c then 1 else 0) * if b = d then 1 else 0) * (↑m0 * ↑m0)| ≤ 1 -/ split_ifs with u v <;> first | (exfalso; subst u v; revert p; par) | norm_num
theorem erB_pos (G) : 0 ≤ (erB g).f G G := by
  have : 0 ≤ ∑ a ∈ range m0, ∑ b ∈ range m0, ∑ c ∈ range m0, ∑ d ∈ range m0, (G a b * G c d * ((Eh g a b c d - νt g a b c d) * 137438953472 - dl a c * dl b d * (m0 * m0)) + (G a b ^ 2 + G c d ^ 2) / 2) :=
    sum_nonneg fun a ha => sum_nonneg fun b hb => sum_nonneg fun c hc => sum_nonneg fun d hd => by
      --> a : ℕ;  ha : a ∈ range m0;  b : ℕ;  hb : b ∈ range m0;  c : ℕ;  hc : c ∈ range m0;  d : ℕ
      --> hd : d ∈ range m0
      --> ⊢ 0 ≤ G a b * G c d * ((Eh g a b c d - νt g a b c d) * 137438953472 - dl a c * dl b d * (↑m0 * ↑m0)) + (G a b ^ 2 + G c d ^ 2) / 2
      obtain ⟨u, v⟩ := abs_le.1 (Eh_err g ha hb hc hd)
      --> u : -1 ≤ (Eh g a b c d - νt g a b c d) * 137438953472 - dl a c * dl b d * (↑m0 * ↑m0)
      --> v : (Eh g a b c d - νt g a b c d) * 137438953472 - dl a c * dl b d * (↑m0 * ↑m0) ≤ 1
      linarith [mul_nonneg (sub_nonneg.2 u) (sq_nonneg (G a b + G c d)), mul_nonneg (sub_nonneg.2 v) (sq_nonneg (G a b - G c d))]
  refine (div_nonneg this (show (0 : ℝ) ≤ 137438953472 by norm_num)).trans ?_
  --> ⊢ (∑ a ∈ range m0, ∑ b ∈ range m0, ∑ c ∈ range m0, ∑ d ∈ range m0, (G a b * G c d * ((Eh g a b c d - νt g a b c d) * 137438953472 - dl a c * dl b d * (↑m0 * ↑m0)) + (G a b ^ 2 + G c d ^ 2) / 2)) / 137438953472 ≤ (erB g).f G G
  simp only [erB, kB]; tflat2; kron; simp only [sum_const, card_range, nsmul_eq_mul]; tens
theorem zf12 {a p} (h : p ∈ range 2) : zf g (z1 a p) = (1 / 2 : ℝ) • (tp g (2 * (a / 2)) + (-1 : ℝ) ^ p • tp g (2 * (a / 2) + 1)) ∧
    zf g (z2 a p) = (1 / 2 : ℝ) • (tp g (2 * (a / 2)) + ((-1 : ℝ) ^ a * (-1) ^ p) • tp g (2 * (a / 2) + 1)) := by
  have e (p) (h : p < 2) : zf g (m0 + (a / 2 * 2 + p)) = (1 / 2 : ℝ) • (tp g (2 * (a / 2)) + (-1 : ℝ) ^ p • tp g (2 * (a / 2) + 1)) := by
    rw [zf, if_neg (by omega), Nat.add_sub_cancel_left, show (a / 2 * 2 + p) / 2 = a / 2 by omega, neg_one_pow_eq_pow_mod_two, show (a / 2 * 2 + p) % 2 = p by omega]
  exact ⟨e p (mem_range.1 h), (e _ (by omega)).trans (by rw [← neg_one_pow_eq_pow_mod_two, pow_add])⟩
omit k0 in
theorem sgn_ite (n : ℕ) (x : ℝ) : (if n % 2 = 0 then x else 0) = (1 + (-1) ^ n) / 2 * x := by
  rw [neg_one_pow_eq_pow_mod_two]; /-> ⊢ (if n % 2 = 0 then x else 0) = (1 + (-1) ^ (n % 2)) / 2 * x -/ rcases n.mod_two_eq_zero_or_one with h | h <;> simp [h]
omit k0 in
theorem half_lt {t} (h : t ∈ range nt) : t / 2 < nT := by rw [mem_range, Numerics.nt] at h; /-> h : t < 2 * nT -/ omega
theorem PCp_ok {a b t} (ha : a ∈ range m0) (hb : b ∈ range m0) (ht : t ∈ range nt) : (Numerics.PCp g) (tri a b) t = ∑ pi1 ∈ range n2, νt g a b (z1 t pi1) (z2 t pi1) := by
  have ht := half_lt ht
  --> ht : t / 2 < nT
  have e : (Numerics.PCt g) (tri a b) (t / 2) = (KN g).f ((zf g a).mul (tp g (2 * (t / 2)))) ((zf g b).mul (tp g (2 * (t / 2)))) := by
    rw [mxmn _ fun a => (zf g a).mul (tp g (2 * (t / 2))), zf_bf g (by grind), zf_bf g (by grind), bf, bf, tp, pf_mul, pf_mul, tT_ex g _ ht (max a b) (by grind)]; lin
    --> ⊢ Numerics.PCt g (tri a b) (t / 2) = ∑ x ∈ range (Numerics.tT_ln g (t / 2) (max a b)), Numerics.tT_co g (t / 2) (max a b) x * (KN g).f (DT_D g (Numerics.tT_ix g (t / 2) (max a b) x)) (itm g (min a b + 1) (fT + 2 * (t / 2) + 1) 0)
    rw [tT_ex g _ ht _ (by grind)]; lin; /-> ⊢ Numerics.PCt g (tri a b) (t / 2) = ∑ x ∈ …, … * ∑ x_1 ∈ range (Numerics.tT_ln g (t / 2) (min a b)), Numerics.tT_co g (t / 2) (min a b) x_1 * (KN g).f … (DT_D g (Numerics.tT_ix g (t / 2) (min a b) x_1)) -/ simp only [TN_R_eq, Numerics.PCt, pp_tri, pq_tri]
  have m := inv_KN g _ _ _ _ (Mir.mul (par_zf g (m0_nz ha)) (mir_tp g ht).symm) (Mir.mul (par_zf g (m0_nz hb)) (mir_tp g ht).symm)
  --> m : (KN g).f (((-1) ^ Numerics.pz g a • zf g a).mul (tp g (2 * (t / 2)))) (((-1) ^ Numerics.pz g b • zf g b).mul (tp g (2 * (t / 2)))) = (KN g).f ((zf g a).mul (tp g (2 * (t / 2) + 1))) ((zf g b).mul (tp g (2 * (t / 2) + 1)))
  have s (c : ℝ) (f h : Fn) : (c • f).mul h = c • f.mul h := by ext; /-> x✝ : Space  ⊢ ((c • f).mul h).v x✝ = (c • f.mul h).v x✝ -/ simp [mul_assoc]
  simp +contextual only [Numerics.PCp, sgn_ite, e, νt, Numerics.n2, zf12, mul_linF, Numerics.pA, f_tri (Numerics.pz g), f_tri' (Numerics.pz g), Numerics.pid]; lin
  simp only [← m, s, sum_range_succ, range_zero, sum_empty]; lin; ring
theorem TTm_ok {t s} (ht : t ∈ range nt) (hs : s ∈ range nt) : (Numerics.TTm g) t s = ∑ pi1 ∈ range n2, ∑ pi2 ∈ range n2, νt g (z1 t pi1) (z2 t pi1) (z1 s pi2) (z2 s pi2) := by
  have ht := half_lt ht; have hs := half_lt hs
  --> ht : t / 2 < nT;  hs : s / 2 < nT
  have e {a b} (p : ∀ d < 3, (Numerics.fl g) (fT + a + 1) d = 0) (q : ∀ d < 3, (Numerics.fl g) (fT + b + 1) d = 0) : (Numerics.ssn g) (fT + a + 1) (fT + b + 1) = (KN g).f ((tp g a).mul (tp g b)) ((tp g a).mul (tp g b)) := by
    rw [tp, tp, pf_mul, itm]; generalize fT + a + 1 = f at p; generalize fT + b + 1 = k at q
    --> f : ℕ;  p : ∀ d < 3, Numerics.fl g f d = 0;  k : ℕ;  q : ∀ d < 3, Numerics.fl g k d = 0
    --> ⊢ Numerics.ssn g f k = (KN g).f (∑ e ∈ range (Numerics.iln g f k), Numerics.ico g f k e • HD g (Numerics.fsh g f) (Numerics.fsh g k) (Numerics.ih g f k 0 e 0) (Numerics.ih g f k 0 e 1) (Numerics.ih g f k 0 e 2)) (∑ e ∈ range (Numerics.iln g f k), Numerics.ico g f k e • HD g (Numerics.fsh g f) (Numerics.fsh g k) (Numerics.ih g f k 0 e 0) (Numerics.ih g f k 0 e 1) (Numerics.ih g f k 0 e 2))
    have l : (Numerics.iln g) f k = 1 := by simp [Numerics.iln, Numerics.inz, p, q]
    have i (d) : (Numerics.ih g) f k 0 0 d = 0 := by simp [Numerics.ih, Numerics.ih0, p, q]
    have r (x n F) : r1 0 x n F = F n := by rw [r1_fast, if_pos rfl]
    rw [l, sum_range_one, i, i, i, bl_smul, br_smul, HD, KN_hg g (spos g _ _) (spos g _ _)]
    simp only [Numerics.ssn, add_zero, rad, r, sub_self, zero_pow two_ne_zero]; /-> ⊢ Numerics.ico g f k 0 ^ 2 * Numerics.PhiN g (Numerics.sa g (Numerics.fsh g f) + Numerics.sb g (Numerics.fsh g k)) (Numerics.sa g (Numerics.fsh g f) + Numerics.sb g (Numerics.fsh g k)) 0 0 = Numerics.ico g f k 0 * (Numerics.ico g f k 0 * ((-1) ^ 0 * Numerics.PhiN g (Numerics.sa g (Numerics.fsh g f) + Numerics.sb g (Numerics.fsh g k)) (Numerics.sa g (Numerics.fsh g f) + Numerics.sb g (Numerics.fsh g k)) 0 0)) -/ ring
  have l {a} (h : a < nT) := (a_mirror g a h).2.2.2.2.2.2
  --> l : ∀ {a : ℕ}, a < nT → ∀ d < 3, Numerics.fl g (fT + (2 * a + 1) + 1) d = 0 ∧ Numerics.fl g (fT + 2 * a + 1) d = 0
  have m1 := inv_KN g _ _ _ _ ((mir_tp g ht).mul (mir_tp g hs)) ((mir_tp g ht).mul (mir_tp g hs))
  --> m1 : (KN g).f ((tp g (2 * (t / 2) + 1)).mul (tp g (2 * (s / 2) + 1))) ((tp g (2 * (t / 2) + 1)).mul (tp g (2 * (s / 2) + 1))) = (KN g).f ((tp g (2 * (t / 2))).mul (tp g (2 * (s / 2)))) ((tp g (2 * (t / 2))).mul (tp g (2 * (s / 2))))
  have m2 := inv_KN g _ _ _ _ ((mir_tp g ht).mul (mir_tp g hs).symm) ((mir_tp g ht).mul (mir_tp g hs).symm)
  --> m2 : (KN g).f ((tp g (2 * (t / 2) + 1)).mul (tp g (2 * (s / 2)))) ((tp g (2 * (t / 2) + 1)).mul (tp g (2 * (s / 2)))) = (KN g).f ((tp g (2 * (t / 2))).mul (tp g (2 * (s / 2) + 1))) ((tp g (2 * (t / 2))).mul (tp g (2 * (s / 2) + 1)))
  simp +contextual only [Numerics.TTm, Numerics.TTt, sgn_ite, e (fun d h => (l ht d h).2) fun d h => (l hs d h).2, e (fun d h => (l ht d h).2) fun d h => (l hs d h).1, νt, Numerics.n2, zf12, mul_linF, lin_mulF, Numerics.pid]; lin
  simp only [m1, m2, sum_range_succ, range_zero, sum_empty, pow_add]
  rcases neg_one_pow_eq_or ℝ t with h | h <;> rw [h] <;> ring
theorem νB_eq (A A' c c') : (νB g).f (pm2 A c) (pm2 A' c') = ∑ a ∈ range m0, ∑ b ∈ range m0, A a b * (∑ c ∈ range m0, ∑ d ∈ range m0, Eh g a b c d * A' c d + ∑ al ∈ range nt, c' al * (Numerics.PCp g) (tri a b) al) +
    ∑ a ∈ range m0, ∑ b ∈ range m0, A' a b * ∑ al ∈ range nt, c al * (Numerics.PCp g) (tri a b) al + ∑ al ∈ range nt, ∑ be ∈ range nt, c al * c' be * (Numerics.TTm g) al be := by
  have e (A c) : ∀ a ∈ range m0, ∀ b ∈ range m0, pm2 A c a b = A a b := fun a ha b hb => by
    --> a : ℕ;  ha : a ∈ range m0;  b : ℕ;  hb : b ∈ range m0  ⊢ pm2 A c a b = A a b
    rw [mem_range] at ha hb; /-> ha : a < m0;  hb : b < m0 -/ simp [pm2, ha, hb, show ∀ t p, z1 t p ≠ a from fun _ _ => by unfold z1; /-> ⊢ m0 + (x✝¹ / 2 * 2 + x✝) ≠ a -/ omega]
  simp only [νB, BF.add, erB, kB, pr_pm2]; simp +contextual only [e, PCp_ok, TTm_ok]; tens [νt_sy g]
theorem ngT_ok (i j a b) : (Numerics.ngT g) i j a b = ∑ c ∈ range m0, ∑ d ∈ range m0, Eh g a b c d * (Numerics.gM g) i j c d + ∑ al ∈ range nt, (Numerics.cT g) i j al * (Numerics.PCp g) (tri a b) al := by
  have e (i j a b) (h : b ≤ a) : (Numerics.ngP g) (tri a b) i j = ∑ c ∈ range m0, ∑ d ∈ range m0, Eh g a b c d * (Numerics.gM g) i j c d := by
    simp only [ngP_eq, ngr_eq, pp_tri, pq_tri, max_eq_left h, min_eq_right h, Eh, gM_eq]; /-> ⊢ (∑ x ∈ range m0, (∑ d ∈ range m0, Numerics.En g (tri a x) b d * Numerics.gl0 g i j x d + 512 * ∑ d ∈ range m0, Numerics.En g (tri a x) b d * Numerics.gl1 g i j x d)) * Numerics.gS g i j / 137438953472 = ∑ x ∈ range m0, ∑ d ∈ range m0, Numerics.En g (tri a x) b d / 137438953472 * ((Numerics.gl0 g i j x d + 512 * Numerics.gl1 g i j x d) * Numerics.gS g i j) -/ tens
  rw [ngT_eq, ncM_eq, ncP_eq, Numerics.ngM]; congr 1
  --> ⊢ (if (Numerics.pm g i + Numerics.pm g j + Numerics.pz g a + Numerics.pz g b) % 2 = 0 then if b ≤ a then Numerics.ngP g (tri a b) i j else Numerics.ngP g (tri a b) j i else 0) = …
  by_cases h : b ≤ a
  --> h : b ≤ a
  · rw [if_pos h, ← e i j a b h]; /-> ⊢ (if … then Numerics.ngP g (tri a b) i j else 0) = Numerics.ngP g (tri a b) i j -/ exact e_top ((ngP_gr g _ _ _).cast (by par)) rfl
  --> h : ¬b ≤ a
  · rw [if_neg h, e_top ((ngP_gr g _ _ _).cast (by par)) rfl, tri_comm, e _ _ _ _ (by omega)]; /-> ⊢ ∑ c ∈ range m0, ∑ d ∈ range m0, Eh g b a c d * Numerics.gM g j i c d = … -/ tens [Eh_sw g, gM_sy g]
theorem NA_ok (p q r s) : (Numerics.NA g) p q r s = (νB g).f (FF g p q) (FF g r s) := by
  have a (P b p) : (Numerics.Q1 g) P b p = ∑ d ∈ range m0, (Numerics.En g) P b d * (Numerics.Cx g) p d := by simp only [Q1_eq, Cx_eq]; /-> ⊢ (∑ d ∈ range m0, Numerics.En g P b d * Numerics.Cl0 g p d + 512 * ∑ d ∈ range m0, Numerics.En g P b d * Numerics.Cl1 g p d + 262144 * ∑ d ∈ range m0, Numerics.En g P b d * Numerics.Cl2 g p d) * Numerics.Cs g p = ∑ x ∈ range m0, Numerics.En g P b x * ((Numerics.Cl0 g p x + 512 * Numerics.Cl1 g p x + 262144 * Numerics.Cl2 g p x) * Numerics.Cs g p) -/ tens
  simp only [FF, νB_eq, NA_eq, Q4_eq, Q3_eq, Q2_eq, a, pp_tri, pq_tri, Eh]
  rcases le_total p r with h | h <;> rcases le_total q s with k | k <;> simp only [h, k, max_eq_left, max_eq_right, min_eq_left, min_eq_right] <;>
    tens [En_sy g, show ∀ a c b d, (Numerics.En g) (tri a c) b d = (Numerics.En g) (tri c a) b d from fun a c b d => by rw [tri_comm]]
theorem Bg_ok (p q i j) : (Numerics.Bg g) p q i j = (νB g).f (FF g p q) (GF g i j) := by simp only [FF, GF, νB_eq, Bg_eq, Bg1_eq, ngT_ok]; tens
theorem Cg_ok (i j k l) : (Numerics.Cg g) i j k l = (νB g).f (GF g i j) (GF g k l) := by simp only [GF, νB_eq, Cg_eq, TTc_eq, ngT_ok, ncM_eq, ncP_eq]; tens
set_option maxHeartbeats 800000 in
theorem bazley {S : St Fn} (P : Pos S ov nx (ph g)) {V : ℝ} (H : ∀ {ι : Type} (I : Finset ι) (f h : ι → Fn) (C : ι → ι → ℝ),
    ∑ a ∈ I, ∑ b ∈ I, (2 * C a b - ∑ k ∈ I, ∑ m ∈ I, C k a * (KN g).f ((f k).mul (f m)) ((h k).mul (h m)) * C m b) * S.D (f a) (h a) (f b) (h b) ≤ 2 * V) :
    ∑ i ∈ range no, ∑ j ∈ range no, ∑ z ∈ range nz, ∑ w ∈ range nz, pm2 ((Numerics.gM g) i j) ((Numerics.cT g) i j) z w * S.D (zf g z) (zf g w) (ph g i) (ph g j) + ∑ p ∈ range na, ∑ q ∈ range na, ∑ r ∈ range na, ∑ s ∈ range na, (Numerics.WW g) p q r s * S.D (ph g p) (ph g q) (ph g r) (ph g s) ≤ V := by
  obtain ⟨Dm, hD⟩ : ∃ Dm, Dm = kB nz (fun a b c d => S.D (zf g a) (zf g b) (zf g c) (zf g d)) fun _ _ _ _ => S.he .. := ⟨_, rfl⟩
  --> Dm : BF (ℕ → ℕ → ℝ);  hD : Dm = kB nz (fun a b c d => S.D (zf g a) (zf g b) (zf g c) (zf g d)) ⋯
  have pos (G) : 0 ≤ Dm.f G G := (P.D _ (range nz ×ˢ range nz) (fun k => G k.1 k.2 • zf g k.1) fun k => zf g k.2).trans (by simp only [hD, kB, sum_product]; lin; /-> G : ℕ → ℕ → ℝ  ⊢ ∑ x ∈ range nz, ∑ x_1 ∈ range nz, ∑ x_2 ∈ range nz, ∑ x_3 ∈ range nz, G x_2 x_3 * (G x x_1 * S.D (zf g x) (zf g x_1) (zf g x_2) (zf g x_3)) ≤ ∑ x ∈ range nz, ∑ x_1 ∈ range nz, G x x_1 * ∑ x_2 ∈ range nz, ∑ x_3 ∈ range nz, G x_2 x_3 * S.D (zf g x) (zf g x_1) (zf g x_2) (zf g x_3) -/ tens)
  have HB (n) (G F : ℕ → ℕ → ℕ → ℝ) : 2 * ∑ i ∈ range n, Dm.f (G i) (F i) - ∑ i ∈ range n, ∑ j ∈ range n, (νB g).f (G i) (G j) * Dm.f (F i) (F j) ≤ 2 * V := by
    have := psd_trace (psd_bf (erB_pos g) n G) (psd_bf pos n F) fun _ _ _ _ => Dm.symm ..
    --> this : 0 ≤ ∑ i ∈ range n, ∑ j ∈ range n, (erB g).f (G i) (G j) * Dm.f (F i) (F j)
    refine (le_add_of_nonneg_right this).trans (le_trans ?_ (H (range nz ×ˢ range nz) (fun k => zf g k.1) (fun k => zf g k.2) fun k l => ∑ i ∈ range n, G i k.1 k.2 * F i l.1 l.2))
    simp only [νB, BF.add, hD, kB, νt, ← sum_product' (s := range nz) (t := range nz)]; tens
  have d1 (G p q) : Dm.f G (FF g p q) = ∑ z ∈ range nz, ∑ w ∈ range nz, G z w * S.D (zf g z) (zf g w) (ph g p) (ph g q) := by simp only [hD, kB, FF, pr_pm2, ph, cmb]; lin; tens
  have d2 (p q r s) : Dm.f (FF g p q) (FF g r s) = S.D (ph g p) (ph g q) (ph g r) (ph g s) := by rw [d1, FF, pr_pm2]; simp only [ph.eq_1 g p, ph.eq_1 g q, cmb]; lin; /-> ⊢ ∑ a ∈ range m0, ∑ b ∈ range m0, Numerics.Cx g p a * Numerics.Cx g q b * S.D (zf g a) (zf g b) (ph g r) (ph g s) + ∑ pi1 ∈ range n2, ∑ al ∈ range nt, 0 * S.D (zf g (z1 al pi1)) (zf g (z2 al pi1)) (ph g r) (ph g s) = ∑ x ∈ range m0, Numerics.Cx g q x * ∑ x_1 ∈ range m0, Numerics.Cx g p x_1 * S.D (zf g x_1) (zf g x) (ph g r) (ph g s) -/ tens
  have d3 (i j p q) : Dm.f (GF g i j) (FF g p q) = Dm.f (GF g j i) (FF g q p) := by
    simp only [d1, GF, pr_pm2]; simp +contextual only [Numerics.n2, zf12]; lin; simp only [sum_range_succ, range_zero, sum_empty, pow_zero, pow_one]; tens [S.sw, gM_sy g, cT_sy g]
  obtain ⟨f, hf⟩ : ∃ f : ℕ → ℕ → ℕ → ℕ → ℝ, ∀ s I, f s I = (1 / 2 : ℝ) • (FF g (pp I) (pq I) + (Numerics.sn g) s • FF g (pq I) (pp I)) := ⟨_, fun _ _ => rfl⟩
  obtain ⟨G, hG⟩ : ∃ G : ℕ → ℕ → ℕ → ℕ → ℝ, ∀ s I, G s I = (Numerics.wt g) I • (GF g (pp I) (pq I) + (Numerics.sn g) s • GF g (pq I) (pp I)) := ⟨_, fun _ _ => rfl⟩
  have hs : ns ≤ np := tr_mono (sz g).2.1
  have sn (s) : (Numerics.sn g) s = 1 ∨ (Numerics.sn g) s = -1 := neg_one_pow_eq_or ℝ s
  have hN (s I J) : (Numerics.Nn g) s I J = (νB g).f (f s I) (f s J) + if I = J then 1 / 10000000000 else 0 := by
    simp only [Nn_eq, NA_ok, hf]; lin; rcases sn s with h | h <;> rw [h] <;> ring
  have K (s) (h : s < 2) := block (νB g) Dm pos hs (f s) (G s) (N := (Numerics.Nn g) s) (B := (Numerics.Bn g) s) (C := (Numerics.Cn g) s) (W := fun I J => (Numerics.Wn0 g) s I J + (Numerics.Wn0 g) s J I) (by norm_num) (by norm_num) (fun I _ J _ => hN s I J)
    (fun I _ J _ => by simp only [Bn_eq, Bg_ok, hf, hG]; lin; /-> s : ℕ;  h : s < 2;  I : ℕ;  x✝¹ : I ∈ range np;  J : ℕ;  x✝ : J ∈ range ns  ⊢ (long) -/ rcases sn s with h | h <;> rw [h] <;> ring)
    (fun I _ J _ => by simp only [Cn_eq, Cg_ok, hG]; lin; rcases sn s with h | h <;> rw [h] <;> ring) (a_Nn g s h) fun x v e => by
      --> s : ℕ;  h : s < 2;  x v : ℕ → ℝ
      --> e : ∀ I ∈ range np, ∑ J ∈ range np, Numerics.Nn g s I J * x J + ∑ J0 ∈ range ns, Numerics.Bn g s I J0 * v J0 = v I
      --> ⊢ ∑ I ∈ range np, ∑ J ∈ range np, v I * (Numerics.Wn0 g s I J + Numerics.Wn0 g s J I) * v J ≤ ∑ I ∈ range np, ∑ J ∈ range np, x I * Numerics.Nn g s I J * x J - ∑ I0 ∈ range ns, ∑ J0 ∈ range ns, v I0 * Numerics.Cn g s I0 J0 * v J0
      have sN (I J) : (Numerics.Nn g) s I J = (Numerics.Nn g) s J I := by simp only [hN, BF.symm _ (f s I), @eq_comm _ I]
      have sW (I J) : (Numerics.Wn g) s I J = (Numerics.Wn g) s J I := by simp only [Wn_eq]; /-> ⊢ (Numerics.Wn0 g s I J + Numerics.Wn0 g s J I - if I = J then Numerics.rho g I else 0) = Numerics.Wn0 g s J I + Numerics.Wn0 g s I J - if J = I then Numerics.rho g J else 0 -/ grind
      have sP (I J) : (Numerics.P11 g) s I J = (Numerics.P11 g) s J I := by simp only [P11_eq, WN_eq, sN I J]; /-> ⊢ Numerics.Nn g s J I - ∑ x ∈ range np, Numerics.Nn g s I x * ∑ K ∈ range np, Numerics.Wn g s x K * Numerics.Nn g s J K = Numerics.Nn g s J I - ∑ x ∈ range np, Numerics.Nn g s J x * ∑ K ∈ range np, Numerics.Wn g s x K * Numerics.Nn g s I K -/ tens [sW]
      have k := psd2 (A := fun i j => if j < i then 2 * (Numerics.P11 g) s i j else if i = j then (Numerics.P11 g) s i j else 0) (C := (Numerics.P12 g) s) (B := (Numerics.P22 g) s) (a_PP g s h) x v
      --> k : 0 ≤ ∑ i ∈ range np, ∑ j ∈ range np, (x i * if j < i then 2 * Numerics.P11 g s i j else if i = j then Numerics.P11 g s i j else 0) * x j + 2 * ∑ i ∈ range np, ∑ j ∈ range ns, x i * Numerics.P12 g s i j * v j + ∑ i ∈ range ns, ∑ j ∈ range ns, v i * Numerics.P22 g s i j * v j
      rw [low_eq sP] at k
      have e1 : ∑ I ∈ range np, ∑ J ∈ range np, v I * ((Numerics.Wn0 g) s I J + (Numerics.Wn0 g) s J I) * v J = ∑ I ∈ range np, ∑ J ∈ range np, (∑ K ∈ range np, (Numerics.Nn g) s I K * x K + ∑ J0 ∈ range ns, (Numerics.Bn g) s I J0 * v J0) * (Numerics.Wn g) s I J * (∑ K ∈ range np, (Numerics.Nn g) s J K * x K + ∑ J0 ∈ range ns, (Numerics.Bn g) s J J0 * v J0) +
          10000000000 * ∑ I0 ∈ range ns, (2 * (∑ K ∈ range np, (Numerics.Nn g) s I0 K * x K + ∑ J0 ∈ range ns, (Numerics.Bn g) s I0 J0 * v J0) - v I0) * v I0 := by
        simp +contextual only [e, fun I (h : I ∈ range ns) => e I (range_subset_range.2 hs h), Wn_eq, Numerics.rho]; tflat2; kr; simp only [cut hs]; tens
      rw [e1, ← sub_nonneg]; refine k.trans ?_
      simp only [P11_eq, P12_eq, P22_eq, WN_eq, WB_eq]; tflat2; kr; clear * - sN sW; tens [sN, sW]
  --> K : ∀ s < 2, ∃ H, 2 * ∑ I0 ∈ range ns, Dm.f (G s I0) (f s I0) + ∑ I ∈ range np, ∑ J ∈ range np, (Numerics.Wn0 g s I J + Numerics.Wn0 g s J I) * Dm.f (f s I) (f s J) ≤ 2 * ∑ I ∈ range np, Dm.f (H I) (f s I) - ∑ I ∈ range np, ∑ J ∈ range np, (νB g).f (H I) (H J) * Dm.f (f s I) (f s J)
  obtain ⟨H0, k0'⟩ := K 0 (by norm_num); obtain ⟨H1, k1⟩ := K 1 (by norm_num)
  --> H0 : ℕ → ℕ → ℕ → ℝ
  --> k0' : 2 * ∑ I0 ∈ range ns, Dm.f (G 0 I0) (f 0 I0) + ∑ I ∈ range np, ∑ J ∈ range np, (Numerics.Wn0 g 0 I J + Numerics.Wn0 g 0 J I) * Dm.f (f 0 I) (f 0 J) ≤ 2 * ∑ I ∈ range np, Dm.f (H0 I) (f 0 I) - ∑ I ∈ range np, ∑ J ∈ range np, (νB g).f (H0 I) (H0 J) * Dm.f (f 0 I) (f 0 J)
  --> H1 : ℕ → ℕ → ℕ → ℝ
  --> k1 : 2 * ∑ I0 ∈ range ns, Dm.f (G 1 I0) (f 1 I0) + ∑ I ∈ range np, ∑ J ∈ range np, (Numerics.Wn0 g 1 I J + Numerics.Wn0 g 1 J I) * Dm.f (f 1 I) (f 1 J) ≤ 2 * ∑ I ∈ range np, Dm.f (H1 I) (f 1 I) - ∑ I ∈ range np, ∑ J ∈ range np, (νB g).f (H1 I) (H1 J) * Dm.f (f 1 I) (f 1 J)
  have s0 : (Numerics.sn g) 0 = 1 := pow_zero _
  have s1 : (Numerics.sn g) 1 = -1 := pow_one _
  have z (I J) : Dm.f (f 0 I) (f 1 J) = 0 := by simp only [hf, s0, s1]; lin; simp only [d2, S.sw (ph g (pq I))]; /-> ⊢ 1 / 2 * (1 / 2 * (S.D (ph g (pp I)) (ph g (pq I)) (ph g (pp J)) (ph g (pq J)) + 1 * S.D (ph g (pp I)) (ph g (pq I)) (ph g (pq J)) (ph g (pp J))) + -1 * (1 / 2 * (S.D (ph g (pp I)) (ph g (pq I)) (ph g (pq J)) (ph g (pp J)) + 1 * S.D (ph g (pp I)) (ph g (pq I)) (ph g (pp J)) (ph g (pq J))))) = 0 -/ ring
  have z' (I J) : Dm.f (f 1 I) (f 0 J) = 0 := by rw [Dm.symm, z]
  have k := HB (np + np) (fun i => if i ∈ range np then H0 i else H1 (i - np)) fun i => if i ∈ range np then f 0 i else f 1 (i - np)
  --> k : 2 * ∑ i ∈ range (np + np), Dm.f (if i ∈ range np then H0 i else H1 (i - np)) (if i ∈ range np then f 0 i else f 1 (i - np)) - ∑ i ∈ range (np + np), ∑ j ∈ range (np + np), (νB g).f (if i ∈ range np then H0 i else H1 (i - np)) (if j ∈ range np then H0 j else H1 (j - np)) * Dm.f (if i ∈ range np then f 0 i else f 1 (i - np)) (if j ∈ range np then f 0 j else f 1 (j - np)) ≤ 2 * V
  have a (i) : np + i ∉ range np := by simp
  simp +contextual only [sum_range_add, a, if_true, if_false, Nat.add_sub_cancel_left, z, z', mul_zero, sum_const_zero, add_zero, zero_add] at k
  --> k : 2 * (∑ x ∈ range np, Dm.f (H0 x) (f 0 x) + ∑ x ∈ range np, Dm.f (H1 x) (f 1 x)) - (∑ x ∈ range np, ∑ x_1 ∈ range np, (νB g).f (H0 x) (H0 x_1) * Dm.f (f 0 x) (f 0 x_1) + ∑ x ∈ range np, ∑ x_1 ∈ range np, (νB g).f (H1 x) (H1 x_1) * Dm.f (f 1 x) (f 1 x_1)) ≤ 2 * V
  have e : ∑ i ∈ range no, ∑ j ∈ range no, ∑ z ∈ range nz, ∑ w ∈ range nz, pm2 ((Numerics.gM g) i j) ((Numerics.cT g) i j) z w * S.D (zf g z) (zf g w) (ph g i) (ph g j) = ∑ I0 ∈ range ns, Dm.f (G 0 I0) (f 0 I0) + ∑ I0 ∈ range ns, Dm.f (G 1 I0) (f 1 I0) := by
    simp only [← GF.eq_1, ← d1]; rw [sum_tri, ← sum_add_distrib]; refine sum_congr rfl fun I _ => ?_
    --> I : ℕ;  x✝ : I ∈ range ns
    --> ⊢ (if pp I = pq I then 1 / 2 else 1) * (Dm.f (GF g (pp I) (pq I)) (FF g (pp I) (pq I)) + Dm.f (GF g (pq I) (pp I)) (FF g (pq I) (pp I))) = Dm.f (G 0 I) (f 0 I) + Dm.f (G 1 I) (f 1 I)
    simp only [hf, hG, s0, s1, Numerics.wt]; lin; ring
  have e2 : 2 * ∑ p ∈ range na, ∑ q ∈ range na, ∑ r ∈ range na, ∑ s ∈ range na, (Numerics.WW g) p q r s * S.D (ph g p) (ph g q) (ph g r) (ph g s) = ∑ I ∈ range np, ∑ J ∈ range np, ((Numerics.Wn0 g) 0 I J + (Numerics.Wn0 g) 0 J I) * Dm.f (f 0 I) (f 0 J) + ∑ I ∈ range np, ∑ J ∈ range np, ((Numerics.Wn0 g) 1 I J + (Numerics.Wn0 g) 1 J I) * Dm.f (f 1 I) (f 1 J) := by
    have t (f : ℕ → ℕ → ℝ) : ∑ p ∈ range na, ∑ q ∈ range na, f p q = ∑ I ∈ range np, (Numerics.wt g) I * (f (pp I) (pq I) + f (pq I) (pp I)) := sum_tri na f
    rw [t]; simp only [t, hf, Wn0_eq, s0, s1]; lin; simp only [d2]; tens [S.sw, S.he]
  linarith only [e, e2, k, k0', k1]
end TN
end
end

-- Module Ons
section
set_option maxHeartbeats 250000
noncomputable section
namespace TN
open Finset QM Real
variable (n : ℕ) (c t : ℕ → ℝ)
def gx (t : ℝ) (x : Space) : Fn := hg (2 * t) (x 0) (x 1) (x 2) 0 0 0
def Rk (f : Fn) (h : ℕ → Fn) : Prop := ∀ x, f.v x = ∑ k ∈ range n, c k * ov.f (h k) (gx (t k) x)
def GamB : BF (ℕ → Fn) := ⟨fun f g => ∑ k ∈ range n, c k * ov.f (f k) (g k), fun f g => by simp only [ov.symm (f _)], fun g =>
  ⟨fun a b => by simp only [Pi.add_apply]; lin; tensor, fun c a => by simp only [Pi.smul_apply, smul_eq_mul]; lin; /-> ⊢ ∑ x ∈ range n, c✝ x * (c * ov.f (a x) (g x)) = c * ∑ k ∈ range n, c✝ k * ov.f (a k) (g k) -/ tensor⟩⟩
variable {n c t}
theorem Rk.cmb {m : ℕ} {f : ℕ → Fn} {h : ℕ → ℕ → Fn} (H : ∀ j ∈ range m, Rk n c t (f j) (h j)) (w : ℕ → ℝ) : Rk n c t (cmb m f w) (cmb m h w) := fun x => by
  --> ⊢ (TN.cmb m f w).v x = ∑ k ∈ range n, c k * ov.f (TN.cmb m h w k) (gx (t k) x)
  simp only [Rk] at H
  --> H : ∀ j ∈ range m, ∀ (x : Space), (f j).v x = ∑ k ∈ range n, c k * ov.f (h j k) (gx (t k) x)
  simp +contextual only [TN.cmb, v_sum, v_smul, H, Finset.sum_apply, Pi.smul_apply]; lin; /-> ⊢ ∑ x_1 ∈ range m, w x_1 * ∑ k ∈ range n, c k * ov.f (h x_1 k) (gx (t k) x) = ∑ x_1 ∈ range n, c x_1 * ∑ x_2 ∈ range m, w x_2 * ov.f (h x_2 x_1) (gx (t x_1) x) -/ tensor
theorem ov_gx {p t : ℝ} (hp : 0 < p) (ht : 0 < t) (x y z i j k) (r : Space) : ov.f (hg p x y z i j k) (gx t r) = √(π / (p + 2 * t)) ^ 3 * (hg (p * (2 * t) / (p + 2 * t)) x y z i j k).v r := by
  have h2 : 0 < 2 * t := by positivity
  simp only [ov, gx, v_hg hp, v_hg h2, hermiteGauss_overlap hp h2.le]; rw [v_hg (by positivity)]; /-> ⊢ (-1) ^ (![0, 0, 0] 0 + ![0, 0, 0] 1 + ![0, 0, 0] 2) * √(π / (p + 2 * t)) ^ 3 * hermiteGauss (p * (2 * t) / (p + 2 * t)) (![i, j, k] + ![0, 0, 0]) (!₂[x, y, z] - !₂[r.ofLp 0, r.ofLp 1, r.ofLp 2]) = √(π / (p + 2 * t)) ^ 3 * hermiteGauss (p * (2 * t) / (p + 2 * t)) ![i, j, k] (!₂[x, y, z] - r) -/ simp [hG]
theorem onsager (hc : ∀ k ∈ range n, 0 < c k) (ht : ∀ k, 0 < t k) {f h} (H : Rk n c t f h) (x : Config 19) :
    2 * ∑ i, f.v (x i) - (GamB n c).f h h ≤ ∑ i, ∑ j, ∑ k ∈ range n, c k * √(π / (2 * t k + 2 * t k)) ^ 3 * exp (-t k * ‖x i - x j‖ ^ 2) := by
  have e (k) (a b : Space) : c k * √(π / (2 * t k + 2 * t k)) ^ 3 * exp (-t k * ‖a - b‖ ^ 2) = c k * ov.f (gx (t k) a) (gx (t k) b) := by
    have := ht k
    --> this : 0 < t k
    rw [gx, ov_gx (by positivity) this, show 2 * t k * (2 * t k) / (2 * t k + 2 * t k) = t k by field_simp; ring, v_hg this, HermiteGaussian.exp_norm_sq]
    --> ⊢ … * ∏ k_1, rexp (-t k * (a - b).ofLp k_1 ^ 2) = c k * (√(π / (2 * t k + 2 * t k)) ^ 3 * hermiteGauss (t k) ![0, 0, 0] (!₂[a.ofLp 0, a.ofLp 1, a.ofLp 2] - b))
    simp [hG, HermiteGaussian.D_zero, Fin.prod_univ_three, mul_assoc]
  have := sum_nonneg fun k a => mul_nonneg (hc k a).le (show 0 ≤ ov.f (∑ i, gx (t k) (x i) - h k) (∑ i, gx (t k) (x i) - h k) from integral_nonneg fun _ => mul_self_nonneg _)
  --> this : 0 ≤ ∑ i ∈ range n, c i * ov.f (∑ i_1, gx (t i) (x i_1) - h i) (∑ i_1, gx (t i) (x i_1) - h i)
  revert this; simp only [e, H _, GamB]; lin; /-> ⊢ 0 ≤ ∑ x_1 ∈ range n, c x_1 * (∑ x_2, (∑ i, ov.f (gx (t x_1) (x i)) (gx (t x_1) (x x_2)) - ov.f (h x_1) (gx (t x_1) (x x_2))) - (∑ i, ov.f (gx (t x_1) (x i)) (h x_1) - ov.f (h x_1) (h x_1))) → 2 * ∑ x_1, ∑ k ∈ range n, c k * ov.f (h k) (gx (t k) (x x_1)) - ∑ k ∈ range n, c k * ov.f (h k) (h k) ≤ ∑ x_1, ∑ x_2, ∑ x_3 ∈ range n, c x_3 * ov.f (gx (t x_3) (x x_1)) (gx (t x_3) (x x_2)) -/ tensor [ov.symm]
theorem energy_ge {ψ : Config 19 → ℝ} (W : Wf ψ) (Z : ℕ → ℝ) (X : ℕ → ℕ → ℝ) (K : Space → ℝ) (hK : Weight K) (ev : ∀ x, K (-x) = K x) (σ : Fn) (m : ℕ) (f : ℕ → Fn) (b : ℕ → ℝ) (G κ d : ℝ)
    (h : ∀ x : Config 19, 2 * ∑ i, σ.v (x i) - G + ∑ l ∈ range m, (∑ i, (f l).v (x i) - b l) ^ 2 ≤ ∑ i, ∑ j, K (x i - x j)) :
    (nuclearRepulsion (nucleiOf 5 Z X) - 171 * d - G / 2 - 19 * (κ + K 0 / 2)) + Q1 ψ (fun x => σ.v x - ∑ A ∈ range 5, Z A / ‖x - !₂[X A 0, X A 1, X A 2]‖ + κ) +
      Q2 ψ (fun x => 1 / ‖x‖ - K x + d) + (∑ l ∈ range m, ∫ x, (∑ i, (f l).v (x i) - b l) ^ 2 * ψ x ^ 2) / 2 ≤ (molecule 19 10 (nucleiOf 5 Z X)).energy ψ := by
  have hψ := W.t; have hσ := σ.rapid
  --> hψ : Test ψ;  hσ : Rapid σ.v
  obtain ⟨v, hv⟩ : ∃ v : Space → ℝ, v = fun x => σ.v x - ∑ A ∈ range 5, Z A / ‖x - !₂[X A 0, X A 1, X A 2]‖ + κ := ⟨_, rfl⟩
  obtain ⟨s, hs⟩ : ∃ s : Space → ℝ, s = fun x => 1 / ‖x‖ - K x + d := ⟨_, rfl⟩
  have wv : Weight v := by rw [hv]; /-> ⊢ Weight fun x => σ.v x - ∑ A ∈ range 5, Z A / ‖x - !₂[X A 0, X A 1, X A 2]‖ + κ -/ fun_prop
  have ws : Weight s := by rw [hs]; /-> ⊢ Weight fun x => 1 / ‖x‖ - K x + d -/ fun_prop
  obtain ⟨F, hF⟩ : ∃ F : ℕ → Config 19 → ℝ, ∀ l x, (∑ i, (f l).v (x i) - b l) ^ 2 = F l x := ⟨_, fun _ _ => rfl⟩
  have wF (l) : Slow (F l) := by rw [← funext (hF l)]; /-> ⊢ Slow fun x => (∑ i, (f l).v (x i) - b l) ^ 2 -/ exact ((Slow.sum _ fun i _ => (f l).rapid.slow.comp (by fun_prop)).sub (by fun_prop)).pow 2
  generalize hE : nuclearRepulsion (nucleiOf 5 Z X) - 171 * d - G / 2 - 19 * (κ + K 0 / 2) = e
  --> e : ℝ;  hE : nuclearRepulsion (nucleiOf 5 Z X) - 171 * d - G / 2 - 19 * (κ + K 0 / 2) = e
  --> ⊢ ((e + …) + Q2 ψ fun x => 1 / ‖x‖ - K x + d) + … ≤ …
  have wm : Weight (molecule 19 10 (nucleiOf 5 Z X)).potential := Weight.molecule ..
  have k := integral_mono (μ := volume) (f := fun x => e * ψ x ^ 2 + ∑ i, v (x i) * ψ x ^ 2 + ∑ i, ∑ j ∈ Iio i, s (x i - x j) * ψ x ^ 2 + 1 / 2 * ∑ l ∈ range m, F l x * ψ x ^ 2)
    (g := fun x => (molecule 19 10 (nucleiOf 5 Z X)).potential x * ψ x ^ 2) (by fun_prop) (by fun_prop) fun x => by
      --> x : Config 19
      --> ⊢ (fun x => e * ψ x ^ 2 + ∑ i, v (x i) * ψ x ^ 2 + ∑ i, ∑ j < i, s (x i - x j) * ψ x ^ 2 + 1 / 2 * ∑ l ∈ range m, F l x * ψ x ^ 2) x ≤ (fun x => (molecule 19 10 (nucleiOf 5 Z X)).potential x * ψ x ^ 2) x
      simp only [← sum_mul, ← mul_assoc, ← add_mul]; refine mul_le_mul_of_nonneg_right ?_ (sq_nonneg _)
      --> ⊢ e + ∑ i, v (x i) + ∑ i, ∑ i_1 < i, s (x i - x i_1) + 1 / 2 * ∑ i ∈ range m, F i x ≤ …
      have p := Kernel.sum_pairs (fun i j => K (x i - x j)) fun i j => by rw [← ev, neg_sub]
      --> p : ∑ i, ∑ j, K (x i - x j) = 2 * ∑ i, ∑ j < i, K (x i - x j) + ∑ i, K (x i - x i)
      have c : ∑ i : Fin 19, ∑ j ∈ Iio i, d = 171 * d := by simp [← sum_mul, Fin.sum_univ_succ]; norm_num
      have h := h x
      --> h : 2 * ∑ i, σ.v (x i) - G + ∑ l ∈ range m, (∑ i, (f l).v (x i) - b l) ^ 2 ≤ ∑ i, ∑ j, K (x i - x j)
      simp only [hF, sub_self] at h p
      --> h : 2 * ∑ i, σ.v (x i) - G + ∑ x_1 ∈ range m, F x_1 x ≤ ∑ i, ∑ j, K (x i - x j)
      --> p : ∑ i, ∑ j, K (x i - x j) = 2 * ∑ i, ∑ j < i, K (x i - x j) + ∑ x, K 0
      simp only [molecule, coulomb, sum_nucleiOf, hv, hs, sum_add_distrib, sum_sub_distrib, c, ← hE]
      simp only [sum_const, card_univ, Fintype.card_fin, nsmul_eq_mul, Nat.cast_ofNat] at p ⊢; /-> p : ∑ i, ∑ j, K (x i - x j) = 2 * ∑ i, ∑ j < i, K (x i - x j) + 19 * K 0  ⊢ (long) -/ linarith
  --> k : ∫ (x : Config 19), e * ψ x ^ 2 + ∑ i, v (x i) * ψ x ^ 2 + ∑ i, ∑ j < i, s (x i - x j) * ψ x ^ 2 + 1 / 2 * ∑ l ∈ range m, F l x * ψ x ^ 2 ≤ ∫ (x : Config 19), (molecule 19 10 (nucleiOf 5 Z X)).potential x * ψ x ^ 2
  simp (disch := fun_prop) only [integral_add, integral_finsetSum, integral_const_mul, W.n] at k
  --> k : ((e * 1 + ∑ i, ∫ (a : Config 19), v (a i) * ψ a ^ 2) + ∑ x, ∑ i < x, ∫ (a : Config 19), s (a x - a i) * ψ a ^ 2) + 1 / 2 * ∑ i ∈ range m, ∫ (a : Config 19), F i a * ψ a ^ 2 ≤ …
  rw [energy_eq wm hψ.trial, ← hv, ← hs]; simp only [Q1, Q2, hF, sum_add_distrib, show ∀ i, (molecule 19 10 (nucleiOf 5 Z X)).mass i = 1 from fun _ => rfl, mul_one]; /-> ⊢ (e + (∑ x, (∫ (x_1 : Config 19), gradSqOf x ψ x_1) / 2 + ∑ x, ∫ (x_1 : Config 19), v (x_1 x) * ψ x_1 ^ 2) + ∑ i, ∑ j < i, ∫ (x : Config 19), s (x i - x j) * ψ x ^ 2) + (∑ x ∈ range m, ∫ (x_1 : Config 19), F x x_1 * ψ x_1 ^ 2) / 2 ≤ ∑ x, (∫ (x_1 : Config 19), gradSqOf x ψ x_1) / 2 + ∫ (x : Fin 19 → Space), (molecule 19 10 (nucleiOf 5 Z X)).potential x * ψ x ^ 2 -/ linarith
end TN
end
end

-- Module Lower
section
set_option maxHeartbeats 250000
noncomputable section
namespace TN
open Finset QM Real
open Numerics (no na nx nz m0 nf nl fF fC nC)
def rh (g f : ℕ) : Fn := (Numerics.rkc g) f • ∑ e ∈ range ((Numerics.iln g) f 0), (Numerics.ico g) f 0 e • hg ((Numerics.rkp g) f) ((Numerics.px g) ((Numerics.fsh g) f) ((Numerics.fsh g) 0) 0) ((Numerics.px g) ((Numerics.fsh g) f) ((Numerics.fsh g) 0) 1) ((Numerics.px g) ((Numerics.fsh g) f) ((Numerics.fsh g) 0) 2) ((Numerics.ih g) f 0 0 e 0) ((Numerics.ih g) f 0 0 e 1) ((Numerics.ih g) f 0 0 e 2)
def rH (g f k : ℕ) : Fn := dl ((Numerics.fkk g) f) k • rh g f
variable (g : ℕ) [k0 : OkLow g]
include k0
theorem kt_pos (i k) : 0 < (Numerics.kt g) i k := exp_pos _
theorem ckp_pos {k} (h : k < (Numerics.kn g) 4) : 0 < (Numerics.ckp g) k := by have := a_kc g k h; have := kt_pos g 4 k; unfold Numerics.ckp; /-> this✝ : 0 < Numerics.kc g 4 k;  this : 0 < Numerics.kt g 4 k  ⊢ 0 < Numerics.kc g 4 k / √(π / (2 * Numerics.kt g 4 k + 2 * Numerics.kt g 4 k)) ^ 3 -/ positivity
theorem rkp_pos {f} (h : (Numerics.fkk g) f < (Numerics.kn g) 4 ∧ (Numerics.sa g) ((Numerics.fsh g) f) < 2 * (Numerics.kt g) 4 ((Numerics.fkk g) f)) : 0 < (Numerics.rkp g) f := div_pos (mul_pos (mul_pos two_pos (exp_pos _)) (exp_pos _)) (sub_pos.2 h.2)
theorem rk_ok {f} (h : (Numerics.fkk g) f < (Numerics.kn g) 4 ∧ (Numerics.sa g) ((Numerics.fsh g) f) < 2 * (Numerics.kt g) 4 ((Numerics.fkk g) f)) : Rk ((Numerics.kn g) 4) (Numerics.ckp g) ((Numerics.kt g) 4) (pf g f) (rH g f) := fun x => by
  --> ⊢ (pf g f).v x = ∑ k ∈ range (Numerics.kn g 4), Numerics.ckp g k * ov.f (rH g f k) (gx (Numerics.kt g 4 k) x)
  have p := rkp_pos g h; have t := kt_pos g 4 ((Numerics.fkk g) f); have c := ckp_pos g h.1
  --> p : 0 < Numerics.rkp g f;  t : 0 < Numerics.kt g 4 (Numerics.fkk g f)
  --> c : 0 < Numerics.ckp g (Numerics.fkk g f)
  have e : (Numerics.rkp g) f * (2 * (Numerics.kt g) 4 ((Numerics.fkk g) f)) / ((Numerics.rkp g) f + 2 * (Numerics.kt g) 4 ((Numerics.fkk g) f)) = (Numerics.sa g) ((Numerics.fsh g) f) + (Numerics.sb g) ((Numerics.fsh g) 0) := by
    have := sub_pos.2 h.2
    --> this : 0 < 2 * Numerics.kt g 4 (Numerics.fkk g f) - Numerics.sa g (Numerics.fsh g f)
    rw [div_eq_iff (by positivity), show (Numerics.sb g) ((Numerics.fsh g) 0) = 0 from rfl, Numerics.rkp]; field_simp; /-> ⊢ … * Numerics.sa g (Numerics.fsh g f) = (Numerics.sa g (Numerics.fsh g f) + 0) * (Numerics.sa g (Numerics.fsh g f) + (2 * Numerics.kt g 4 (Numerics.fkk g f) - Numerics.sa g (Numerics.fsh g f))) -/ ring
  simp only [rH]; lin; kron; rw [if_pos (mem_range.2 h.1), rh]; lin
  simp only [ov_gx p t, e, pf, itm, HD, v_sum, v_smul, mul_sum]; refine sum_congr rfl fun _ _ => ?_
  --> x✝ : x✝¹ ∈ range (Numerics.iln g f 0)  ⊢ (long)
  rw [Numerics.rkc]; field_simp
theorem rkg_ok {f k} (a : (Numerics.fkk g) f < (Numerics.kn g) 4 ∧ (Numerics.sa g) ((Numerics.fsh g) f) < 2 * (Numerics.kt g) 4 ((Numerics.fkk g) f)) (b : (Numerics.fkk g) k < (Numerics.kn g) 4 ∧ (Numerics.sa g) ((Numerics.fsh g) k) < 2 * (Numerics.kt g) 4 ((Numerics.fkk g) k)) :
    (GamB ((Numerics.kn g) 4) (Numerics.ckp g)).f (rH g f) (rH g k) = (Numerics.rkg g) f k := by
  simp only [GamB, rH]; lin; rw [sum_eq_single_of_mem _ (mem_range.2 a.1) fun i _ h => by simp [dl, h.symm], Numerics.rkg]; split
  --> h✝ : Numerics.fkk g f = Numerics.fkk g k  ⊢ (long)
  · next h =>
    --> h : Numerics.fkk g f = Numerics.fkk g k  ⊢ (long)
    simp only [dl, h, if_true, one_mul]; congr 1; rw [rh]; lin; rw [rh]; lin
    simp only [ov_hg (rkp_pos g a) (rkp_pos g b), RK_rz_eq, mul_left_comm ((Numerics.ico g) _ _ _) ((Numerics.rkc g) k), ← mul_sum]; rfl
  --> h✝ : ¬Numerics.fkk g f = Numerics.fkk g k
  --> ⊢ Numerics.ckp g (Numerics.fkk g f) * (dl (Numerics.fkk g k) (Numerics.fkk g f) * (dl (Numerics.fkk g f) (Numerics.fkk g f) * ov.f (rh g f) (rh g k))) = 0
  · next h => simp [dl, Ne.symm h]
theorem lower_ok : (Numerics.lower g) ≤ (molecule 19 10 (nucleiOf 5 (Numerics.ZA g) (Numerics.XA g))).groundEnergy := by
  refine (regular_molecule ..).le_groundEnergy_iff_states.2 fun ψ ⟨a, b, c, d⟩ => (a_lower g).trans ?_
  --> ψ : (Fin 19 → Space) → ℝ
  --> x✝ : (molecule 19 10 (nucleiOf 5 (Numerics.ZA g) (Numerics.XA g))).IsState ψ;  a : ContDiff ℝ (↑⊤) ψ
  --> b : HasCompactSupport ψ;  c : (molecule 19 10 (nucleiOf 5 (Numerics.ZA g) (Numerics.XA g))).Allowed ψ
  --> d : ∫ (x : Fin 19 → Space), ψ x ^ 2 = 1
  --> ⊢ Numerics.enuc g - 171 * Numerics.d0 g - (∑ i ∈ range nC, ∑ j ∈ range nC, Numerics.GamC g i j) / 2 - 19 * (Numerics.kapt g + (∑ k ∈ range (Numerics.kn g 4), Numerics.kc g 4 k) / 2) - Numerics.eA g ≤ ….energy ψ
  have W : Wf ψ := ⟨⟨a, b⟩, c, d⟩
  have P : Pos (st ψ) ov nx (ph g) := pos_of W.p W.t.rapid W.n (Sx_ok g)
  have rC (j) (h : j ∈ range nC) := a_rkC g j (mem_range.1 h); have rF (j) (h : j ∈ range nf) := a_rkF g j (mem_range.1 h)
  --> rC : ∀ j ∈ range nC, Numerics.fkk g (fC + j + 1) < Numerics.kn g 4 ∧ Numerics.sa g (Numerics.fsh g (fC + j + 1)) < 2 * Numerics.kt g 4 (Numerics.fkk g (fC + j + 1))
  --> rF : ∀ j ∈ range nf, Numerics.fkk g (fF + j + 1) < Numerics.kn g 4 ∧ Numerics.sa g (Numerics.fsh g (fF + j + 1)) < 2 * Numerics.kt g 4 (Numerics.fkk g (fF + j + 1))
  obtain ⟨h0, r0, e0⟩ : ∃ h0, Rk ((Numerics.kn g) 4) (Numerics.ckp g) ((Numerics.kt g) 4) (rs g fC nC) h0 ∧ (GamB ((Numerics.kn g) 4) (Numerics.ckp g)).f h0 h0 = ∑ i ∈ range nC, ∑ j ∈ range nC, (Numerics.GamC g) i j :=
    ⟨∑ j ∈ range nC, rH g (fC + j + 1), by simpa only [cmb, one_smul, rs] using Rk.cmb (fun j h => rk_ok g (rC j h)) fun _ => 1, by
      --> ⊢ (GamB (Numerics.kn g 4) (Numerics.ckp g)).f (∑ j ∈ range nC, rH g (fC + j + 1)) (∑ j ∈ range nC, rH g (fC + j + 1)) = ∑ i ∈ range nC, ∑ j ∈ range nC, Numerics.GamC g i j
      rw [bl_sum]; refine sum_congr rfl fun i a => ?_; rw [br_sum]; /-> i : ℕ;  a : i ∈ range nC  ⊢ ∑ i_1 ∈ range nC, … (rH g (fC + i + 1)) (rH g (fC + i_1 + 1)) = ∑ j ∈ range nC, Numerics.GamC g i j -/ exact sum_congr rfl fun j b => rkg_ok g (rC i a) (rC j b)⟩
  obtain ⟨h, r1, e1⟩ : ∃ h : ℕ → ℕ → Fn, (∀ l, Rk ((Numerics.kn g) 4) (Numerics.ckp g) ((Numerics.kt g) 4) (cmb nf (ff g) ((Numerics.Uf g) l)) (h l)) ∧ Numerics.psd nl fun i j => dl i j - (GamB ((Numerics.kn g) 4) (Numerics.ckp g)).f (h i) (h j) :=
    ⟨fun l => cmb nf (fun j => rH g (fF + j + 1)) ((Numerics.Uf g) l), fun l => Rk.cmb (fun j h => rk_ok g (rF j h)) _, psd_congr (a_Uf g) fun i _ j _ => by
      --> i : ℕ;  x✝¹ : i < nl;  j : ℕ;  x✝ : j < nl
      --> ⊢ (if i = j then 1 else 0) - ∑ k ∈ range nf, Numerics.Uf g i k * Numerics.GamU g k j = dl i j - (GamB (Numerics.kn g 4) (Numerics.ckp g)).f ((fun l => cmb nf (fun j => rH g (fF + j + 1)) (Numerics.Uf g l)) i) ((fun l => cmb nf (fun j => rH g (fF + j + 1)) (Numerics.Uf g l)) j)
      congr 1; simp only [Numerics.GamU, cmb]; lin; simp +contextual only [fun i j a b => show _ = (Numerics.GamF g) i j from rkg_ok g (rF i a) (rF j b)]; /-> ⊢ ∑ k ∈ range nf, Numerics.Uf g i k * ∑ j_1 ∈ range nf, Numerics.Uf g j j_1 * Numerics.GamF g k j_1 = ∑ x ∈ range nf, Numerics.Uf g j x * ∑ x_1 ∈ range nf, Numerics.Uf g i x_1 * Numerics.GamF g x_1 x -/ tens⟩
  obtain ⟨f, hf⟩ : ∃ f : ℕ → Fn, ∀ l, cmb nf (ff g) ((Numerics.Uf g) l) = f l := ⟨_, fun _ => rfl⟩
  simp only [hf] at r1
  --> r1 : ∀ (l : ℕ), Rk (Numerics.kn g 4) (Numerics.ckp g) (Numerics.kt g 4) (f l) (h l)
  have wK : Weight fun x : Space => gsu g 4 ‖x‖ := by unfold gsu; /-> ⊢ Weight fun x => ∑ k ∈ range (Numerics.kn g 4), Numerics.kc g 4 k * rexp (-rexp (Numerics.kl g 4 k) * ‖x‖ ^ 2) -/ fun_prop (disch := positivity)
  have E := energy_ge W (Numerics.ZA g) (Numerics.XA g) (fun x => gsu g 4 ‖x‖) wK (by simp) (rs g fC nC) nl f (fun l => (GamB ((Numerics.kn g) 4) (Numerics.ckp g)).f h0 (h l)) (∑ i ∈ range nC, ∑ j ∈ range nC, (Numerics.GamC g) i j) (Numerics.kapt g) (Numerics.d0 g) fun x => by
    --> x : Config 19
    --> ⊢ 2 * ∑ i, (rs g fC nC).v (x i) - ∑ i ∈ range nC, ∑ j ∈ range nC, Numerics.GamC g i j + ∑ l ∈ range nl, (∑ i, (f l).v (x i) - (GamB (Numerics.kn g 4) (Numerics.ckp g)).f h0 (h l)) ^ 2 ≤ ∑ i, ∑ j, gsu g 4 ‖x i - x j‖
    obtain ⟨X, hX⟩ : ∃ X : ℕ → ℝ, ∀ l, ∑ i, (f l).v (x i) = X l + (GamB ((Numerics.kn g) 4) (Numerics.ckp g)).f h0 (h l) := ⟨fun l => _ - _, fun l => (sub_add_cancel ..).symm⟩
    have r : Rk ((Numerics.kn g) 4) (Numerics.ckp g) ((Numerics.kt g) 4) (rs g fC nC + cmb nl f X) (h0 + cmb nl h X) := fun y => by
      --> y : Space
      --> ⊢ (rs g fC nC + cmb nl f X).v y = ∑ k ∈ range (Numerics.kn g 4), Numerics.ckp g k * ov.f ((h0 + cmb nl h X) k) (gx (Numerics.kt g 4 k) y)
      rw [v_add, r0, Rk.cmb (fun l _ => r1 l) X]; /-> ⊢ ∑ k ∈ range (Numerics.kn g 4), Numerics.ckp g k * ov.f (h0 k) (gx (Numerics.kt g 4 k) y) + ∑ k ∈ range (Numerics.kn g 4), Numerics.ckp g k * ov.f (cmb nl h X k) (gx (Numerics.kt g 4 k) y) = … -/ simp only [Pi.add_apply, bl_add, mul_add, sum_add_distrib]
    refine (le_add_of_nonneg_right (e1 X)).trans (le_trans ?_ ((onsager (fun k h => ckp_pos g (mem_range.1 h)) (kt_pos g 4) r x).trans_eq ?_))
    --> ⊢ … + ∑ i ∈ range nl, ∑ j ∈ range nl, X i * (fun i j => dl i j - (GamB (Numerics.kn g 4) (Numerics.ckp g)).f (h i) (h j)) i j * X j ≤ 2 * ∑ i, (rs g fC nC + cmb nl f X).v (x i) - (GamB (Numerics.kn g 4) fun k => Numerics.ckp g k).f (h0 + cmb nl h X) (h0 + cmb nl h X)
    · simp only [v_add, cmb, v_sum, v_smul, sum_add_distrib]; rw [sum_comm (s := univ)]; simp only [← mul_sum, hX, ← e0]; lin; tflat2; kron; tens [(GamB ((Numerics.kn g) 4) (Numerics.ckp g)).symm]
    --> ⊢ ∑ i, ∑ j, ∑ k ∈ range (Numerics.kn g 4), Numerics.ckp g k * √(π / (2 * Numerics.kt g 4 k + 2 * Numerics.kt g 4 k)) ^ 3 * rexp (-Numerics.kt g 4 k * ‖x i - x j‖ ^ 2) = ∑ i, ∑ j, gsu g 4 ‖x i - x j‖
    · refine sum_congr rfl fun i _ => sum_congr rfl fun j _ => sum_congr rfl fun k _ => ?_
      --> i : Fin 19;  x✝² : i ∈ univ;  j : Fin 19;  x✝¹ : j ∈ univ;  k : ℕ;  x✝ : k ∈ range (Numerics.kn g 4)
      --> ⊢ … = Numerics.kc g 4 k * rexp (-rexp (Numerics.kl g 4 k) * ‖x i - x j‖ ^ 2)
      have := kt_pos g 4 k; rw [Numerics.ckp, div_mul_cancel₀ _ (by positivity)]; /-> this : 0 < Numerics.kt g 4 k  ⊢ Numerics.kc g 4 k * … = … -/ rfl
  have B := bazley g P (V := Q2 ψ fun x => 1 / ‖x‖ - gsu g 4 ‖x‖ + (Numerics.d0 g)) fun I f h C => by
    --> e1 : Numerics.psd nl fun i j => dl i j - (GamB (Numerics.kn g 4) (Numerics.ckp g)).f (h✝ i) (h✝ j)
    --> hf : ∀ (l : ℕ), cmb nf (ff g) (Numerics.Uf g l) = f✝ l
    --> r1 : ∀ (l : ℕ), Rk (Numerics.kn g 4) (Numerics.ckp g) (Numerics.kt g 4) (f✝ l) (h✝ l);  ι✝ : Type
    --> I : Finset ι✝;  f h : ι✝ → Fn;  C : ι✝ → ι✝ → ℝ
    --> ⊢ ∑ a ∈ I, ∑ b ∈ I, (2 * C a b - ∑ k ∈ I, ∑ m ∈ I, C k a * (KN g).f ((f k).mul (f m)) ((h k).mul (h m)) * C m b) * (st ψ).D (f a) (h a) (f b) (h b) ≤ 2 * Q2 ψ fun x => 1 / ‖x‖ - gsu g 4 ‖x‖ + Numerics.d0 g
    rw [KN]; /-> ⊢ ∑ a ∈ I, ∑ b ∈ I, (2 * C a b - ∑ k ∈ I, ∑ m ∈ I, C k a * (kerGZ (Numerics.kn g 3) (Numerics.kc g 3) (Numerics.kl g 3) 0).f ((f k).mul (f m)) ((h k).mul (h m)) * C m b) * (st ψ).D (f a) (h a) (f b) (h b) ≤ … -/ exact lift2Z W (by fun_prop) (by simp) (fun x hx => nu_ok g (norm_pos_iff.2 hx)) I f h C
  --> B : ∑ i ∈ range no, ∑ j ∈ range no, ∑ z ∈ range nz, ∑ w ∈ range nz, pm2 (Numerics.gM g i j) (Numerics.cT g i j) z w * (st ψ).D (zf g z) (zf g w) (ph g i) (ph g j) + ∑ p ∈ range na, ∑ q ∈ range na, ∑ r ∈ range na, ∑ s ∈ range na, Numerics.WW g p q r s * (st ψ).D (ph g p) (ph g q) (ph g r) (ph g s) ≤ Q2 ψ fun x => 1 / ‖x‖ - gsu g 4 ‖x‖ + Numerics.d0 g
  have M := mpart g P (grs g).1 (grs g).2.1 (grs g).2.2 (Bd := Q1 ψ (VV g) + (2 * ∑ p ∈ range na, (st ψ).γ.f (ly g p) (ph g p) + 2 * ∑ k ∈ range no, (st ψ).γ.f (of g k) (ph g k) -
    ∑ p ∈ range na, ∑ r ∈ range na, (Numerics.hA g) p r * (st ψ).γ.f (ph g p) (ph g r) - ∑ x ∈ range nx, ∑ y ∈ range nx, (Numerics.KH g) x y * (st ψ).γ.f (ph g x) (ph g y))) fun c => by
      --> c : ℕ → Fn  ⊢ (long)
      rw [add_assoc]
      exact lift1 W (wVV g) (q := fun B => 2 * ∑ p ∈ range na, B.f (ly g p) (ph g p) + 2 * ∑ k ∈ range no, B.f (of g k) (ph g k) - ∑ p ∈ range na, ∑ r ∈ range na, (Numerics.hA g) p r * B.f (ph g p) (ph g r) - ∑ x ∈ range nx, ∑ y ∈ range nx, (Numerics.KH g) x y * B.f (ph g x) (ph g y) +
        (1 + (Numerics.xb g)) * (∑ z ∈ range nz, ∑ w ∈ range nz, (Numerics.XX g) z w * B.f (c z) (c w) - 2 * ∑ z ∈ range nz, B.f (c z) (lf g z)))
        (((((Fr.mul _ (.sum fun _ => .ev _ _)).add (.mul _ (.sum fun _ => .ev _ _))).sub (.sum fun _ => .sum fun _ => .mul _ (.ev _ _))).sub (.sum fun _ => .sum fun _ => .mul _ (.ev _ _))).add
          (.mul _ ((Fr.sum fun _ => .sum fun _ => .mul _ (.ev _ _)).sub (.mul _ (.sum fun _ => .ev _ _))))) fun u hu => one_ok g hu.trial fun z => ov.f (c z) u
  have pa : Numerics.psd na fun p q => dl p q - ov.f (ph g p) (ph g q) := fun x =>
    psd_reindex (Sx_ok g) (range na) id (fun a h => (mem_range.1 h).trans_le (sz g).2.2.1) x
  have U := sum_nonneg (s := range nl) fun l _ => uncert W pa (f l) ((GamB ((Numerics.kn g) 4) (Numerics.ckp g)).f h0 (h l)) ((Numerics.y0 g) l)
  --> U : 0 ≤ ∑ i ∈ range nl, ((∫ (x : Config 19), (∑ i_1, (f i).v (x i_1) - (GamB (Numerics.kn g 4) (Numerics.ckp g)).f h0 (h i)) ^ 2 * ψ x ^ 2) + 2 * ∑ p ∈ range na, ∑ q ∈ range na, (Numerics.y0 g i p q - Numerics.y0 g i q p) * (st ψ).γ.f ((f i).mul (ph g q)) (ph g p) + (st ψ).G0 na (ph g) (fun q => cmb na (ph g) fun p => Numerics.y0 g i p q - Numerics.y0 g i q p) 0)
  have Y : ∑ la ∈ range nl, ∑ p ∈ range na, ∑ q ∈ range na, ((Numerics.y0 g) la p q - (Numerics.y0 g) la q p) * (st ψ).γ.f ((f la).mul (ph g q)) (ph g p) = -2 * ∑ p ∈ range na, (st ψ).γ.f (ly g p) (ph g p) := by
    have e (p) : ly g p = ∑ la ∈ range nl, ∑ q ∈ range na, (-((Numerics.y0 g) la p q - (Numerics.y0 g) la q p) / 2) • (f la).mul (ph g q) := by
      ext x; simp only [ly_eq, Cy_eq, Uy_eq, yy_eq, ← hf, ph, cmb, v_sum, v_smul, v_mul]; tens
    simp only [e]; lin; /-> ⊢ … = -2 * ∑ x ∈ range na, ∑ x_1 ∈ range nl, ∑ x_2 ∈ range na, -(Numerics.y0 g x_1 x x_2 - Numerics.y0 g x_1 x_2 x) / 2 * (st ψ).γ.f ((f x_1).mul (ph g x_2)) (ph g x) -/ tens
  simp only [sum_add_distrib, ← mul_sum, Y] at U
  --> U : 0 ≤ (∑ x ∈ range nl, ∫ (x_1 : Config 19), (∑ i, (f x).v (x_1 i) - … h0 (h x)) ^ 2 * ψ x_1 ^ 2) + 2 * (-2 * ∑ p ∈ range na, (st ψ).γ.f (ly g p) (ph g p)) + ∑ x ∈ range nl, (st ψ).G0 na (ph g) (fun q => cmb na (ph g) fun p => Numerics.y0 g x p q - Numerics.y0 g x q p) 0
  rw [nuclearRepulsion_nucleiOf, show gsu g 4 ‖(0 : Space)‖ = ∑ k ∈ range ((Numerics.kn g) 4), (Numerics.kc g) 4 k by simp [gsu]] at E
  change (Numerics.enuc g) - _ - _ - _ + Q1 ψ (VV g) + _ + _ ≤ _ at E
  linarith only [E, B, M, U]
end TN
end
end

-- Module Up
def Up.Facts : Prop :=
  (∀ «g» : ℕ, «g» < Numerics.«ng» → (∀ «a» : ℕ, «a» < Numerics.«mu» → ((Numerics.«spl» «g» (Numerics.«fsh» «g» ((Numerics.«fW» + «a») + (1 : ℕ)))) = (1 : ℕ)))) ∧
  (∀ «g» : ℕ, «g» < Numerics.«ng» → (∀ «i» : ℕ, «i» < (10 : ℕ) → (∀ «j» : ℕ, «j» < (10 : ℕ) → (((Numerics.«oi» «g» … (the rest restates the numerics in Lean)
section
set_option maxHeartbeats 250000
noncomputable section
namespace TN
open Finset QM Real
class OkUp (g : ℕ) : Prop extends OkCore g where
  fUp : Up.Facts

-- Left out here: 12 repetitive declarations (a_uplanar, a_oi, a_sW, …, a_upar).
theorem a_upper (g : ℕ) [k0 : OkUp g] : (((Numerics.«upfun» «g»)) < (0 : ℝ)) := k0.fUp.2.2.2.2.2.2.2.2.2.2.2.2.1 g OkCore.lt
end TN
end
end

-- Module Up0
section
set_option maxHeartbeats 250000
noncomputable section
namespace TN
open Finset QM Real
variable {ι V : Type} [Fintype ι] [DecidableEq ι] [AddCommGroup V] [Module ℝ V]
def cN (T : ι → ι → ι → ι → ℝ) : ℝ := 1 + (∑ I, ∑ J, ∑ A, ∑ B, T I J A B * T I J A B) / 4
def cD (T : ι → ι → ι → ι → ℝ) (P Q : ι) : ℝ := (∑ I, ∑ J, ∑ A, (T I J P A * T I J Q A - T I Q J A * T I P J A)) / 2
def cG (T : ι → ι → ι → ι → ℝ) (A I B J : ι) : ℝ := ∑ K, ∑ C, T K I A C * T K J B C
def cΓ (ρ : ι → ι → ℝ) (T : ι → ι → ι → ι → ℝ) (P Q R S : ι) : ℝ :=
  cN T * (ρ P R * ρ Q S - ρ P S * ρ Q R) + (ρ P R * cD T Q S + ρ Q S * cD T P R - ρ P S * cD T Q R - ρ Q R * cD T P S) + (T P Q R S + T R S P Q) +
  (∑ I, ∑ J, (T I J P Q * T I J R S + T R S I J * T P Q I J)) / 2 - (cG T P S R Q + cG T Q R S P - cG T P R S Q - cG T Q S R P)
theorem rdm0 (d : BF V) (b B : ℕ → ι → V →ₗ[ℝ] V) (w : ℕ → ι → ℝ) (Ω : V) (one : d.f Ω Ω = 1) (vac : ∀ s P, b s P Ω = 0)
    (adj : ∀ s P u v, d.f (B s P u) v = d.f u (b s P v)) (bb : ∀ s P t Q u, b s P (b t Q u) = -b t Q (b s P u)) (BB : ∀ s P t Q u, B s P (B t Q u) = -B t Q (B s P u))
    (bB : ∀ s P t Q u, b s P (B t Q u) = (if s = t then if P = Q then w s P else 0 else 0) • u - B t Q (b s P u))
    (wb : ∀ s P u, w s P • b s P u = b s P u) (wB : ∀ s P u, w s P • B s P u = B s P u)
    (T : ι → ι → ι → ι → ℝ) (t1 : ∀ I J A C, T I J A C = -T J I A C) (t2 : ∀ I J A C, T I J A C = -T I J C A)
    (tw : ∀ I J A C, w 0 I * w 0 J * w 1 A * w 1 C * T I J A C = T I J A C) {Ψ : V}
    (hΨ : Ψ = Ω + ∑ I, ∑ J, ∑ A, ∑ C, (T I J A C / 4) • B 1 A (B 1 C (B 0 J (B 0 I Ω)))) :
    d.f Ψ Ψ = cN T ∧ (∀ P Q, d.f ((b 1 P + B 0 P) Ψ) ((b 1 Q + B 0 Q) Ψ) = cN T * (if P = Q then w 0 P else 0) + cD T P Q) ∧
    ∀ P Q R S, d.f ((b 1 Q + B 0 Q) ((b 1 P + B 0 P) Ψ)) ((b 1 S + B 0 S) ((b 1 R + B 0 R) Ψ)) = cΓ (fun P Q => if P = Q then w 0 P else 0) T P Q R S := by
  have adj' (s P u v) : d.f u (B s P v) = d.f (b s P u) v := by rw [d.symm, adj, d.symm]
  let G (s : ℕ) (k : ℝ) (u : V) := ∑ P, B s P (b s P u) = k • u
  have Gb {s k u} (h : G s k u) (t Q) : G s (k - dl s t) (b t Q u) := by
    have e := congrArg (b t Q) h
    --> e : (b t Q) (∑ P, (B s P) ((b s P) u)) = (b t Q) (k • u)
    simp only [map_sum, map_smul, bB, bb t Q s, map_neg, sub_neg_eq_add, sum_add_distrib] at e
    --> e : ∑ x, (if t = s then if Q = x then w t Q else 0 else 0) • (b s x) u + ∑ x, (B s x) ((b s x) ((b t Q) u)) = k • (b t Q) u
    simp only [G, sub_smul, ← e, dl]; /-> ⊢ ∑ P, (B s P) ((b s P) ((b t Q) u)) = ∑ x, (if t = s then if Q = x then w t Q else 0 else 0) • (b s x) u + ∑ P, (B s P) ((b s P) ((b t Q) u)) - (if s = t then 1 else 0) • (b t Q) u -/ by_cases c : s = t <;> simp [c, wb, eq_comm (a := t)]
  have GB {s k u} (h : G s k u) (t Q) : G s (k + dl s t) (B t Q u) := by
    have e := congrArg (B t Q) h
    --> e : (B t Q) (∑ P, (B s P) ((b s P) u)) = (B t Q) (k • u)
    simp only [map_sum, map_smul] at e
    --> e : ∑ x, (B t Q) ((B s x) ((b s x) u)) = k • (B t Q) u
    simp only [G, add_smul, ← e, dl, bB, map_sub, map_smul, BB s _ t Q, sub_neg_eq_add, sum_add_distrib]; /-> ⊢ ∑ x, (if s = t then if x = Q then w s x else 0 else 0) • (B s x) u + ∑ x, (B t Q) ((B s x) ((b s x) u)) = ∑ x, (B t Q) ((B s x) ((b s x) u)) + (if s = t then 1 else 0) • (B t Q) u -/ by_cases c : s = t <;> simp [c, wB, add_comm]
  have nm {s k v} (h : G s k v) (u) : k * d.f u v = ∑ P, d.f (b s P u) (b s P v) := by rw [← br_smul, ← h, br_sum]; /-> ⊢ ∑ i, d.f u ((B s i) ((b s i) v)) = ∑ P, d.f ((b s P) u) ((b s P) v) -/ simp only [adj']
  have or {s k l u v} (h : G s k u) (h' : G s l v) (c : k ≠ l) : d.f u v = 0 ∧ d.f v u = 0 := by
    have a := nm h v; have e := nm h' u
    --> a : k * d.f v u = ∑ P, d.f ((b s P) v) ((b s P) u)
    --> e : l * d.f u v = ∑ P, d.f ((b s P) u) ((b s P) v)
    simp only [d.symm v, d.symm (b s _ v)] at a ⊢; rw [← a] at e; /-> e : l * d.f u v = k * d.f u v;  a : k * d.f u v = ∑ x, d.f ((b s x) u) ((b s x) v)  ⊢ d.f u v = 0 ∧ d.f u v = 0 -/ simpa [c.symm] using e
  obtain ⟨X, hX⟩ : ∃ X, X = ∑ I, ∑ J, ∑ A, ∑ C, (T I J A C / 4) • B 1 A (B 1 C (B 0 J (B 0 I Ω))) := ⟨_, rfl⟩
  rw [← hX] at hΨ
  --> hΨ : Ψ = Ω + X
  have G0 (s) : G s 0 Ω := by simp [G, vac]
  have GX (s) (h : s < 2) : G s 2 X := by
    have k (I J A C) : G s 2 (B 1 A (B 1 C (B 0 J (B 0 I Ω)))) := by
      convert GB (GB (GB (GB (G0 s) 0 I) 0 J) 1 C) 1 A; /-> ⊢ 2 = 0 + dl s 0 + dl s 0 + dl s 1 + dl s 1 -/ interval_cases s <;> norm_num [dl]
    have e (u) : ∑ P, B s P (b s P u) = (∑ P, B s P ∘ₗ b s P) u := by simp
    simp only [G, e] at k ⊢; generalize ∑ P, B s P ∘ₗ b s P = Z at k; simp only [hX, map_sum, map_smul, k, smul_sum, smul_smul]; /-> Z : V →ₗ[ℝ] V;  k : ∀ (I J A C : ι), Z ((B 1 A) ((B 1 C) ((B 0 J) ((B 0 I) Ω)))) = 2 • (B 1 A) ((B 1 C) ((B 0 J) ((B 0 I) Ω)))  ⊢ ∑ x, ∑ x_1, ∑ x_2, ∑ x_3, (T x x_1 x_2 x_3 / 4 * 2) • (B 1 x_2) ((B 1 x_3) ((B 0 x_1) ((B 0 x) Ω))) = ∑ x, ∑ x_1, ∑ x_2, ∑ x_3, (2 * (T x x_1 x_2 x_3 / 4)) • (B 1 x_2) ((B 1 x_3) ((B 0 x_1) ((B 0 x) Ω))) -/ simp only [mul_comm _ (2 : ℝ)]
  have am (I J A C u) : d.f (b 0 I (b 0 J (b 1 C (b 1 A X)))) u = T I J A C * d.f Ω u := by
    simp only [hX, map_sum, map_smul, bB, map_sub, vac, map_zero, if_true, zero_ne_one, one_ne_zero, if_false, zero_smul, sub_zero]; lin; tflat2; kr
    simp only [mem_univ, if_true, t1 J I, t2 I J C A]; /-> ⊢ T I J A C * 4⁻¹ * (w 1 A * (w 1 C * (w 0 J * (w 0 I * d.f Ω u)))) + -T I J A C * 4⁻¹ * (w 1 A * (w 1 C * (-1 * (w 0 J * (w 0 I * d.f Ω u))))) + (-T I J A C * 4⁻¹ * (-1 * (w 1 A * (w 1 C * (w 0 J * (w 0 I * d.f Ω u))))) + - -T I J A C * 4⁻¹ * (-1 * (w 1 A * (w 1 C * (-1 * (w 0 J * (w 0 I * d.f Ω u))))))) = T I J A C * d.f Ω u -/ linear_combination d.f Ω u * tw I J A C
  have am' (I J A C u) : d.f u (b 0 I (b 0 J (b 1 C (b 1 A X)))) = T I J A C * d.f Ω u := by rw [d.symm, am]
  have sw (A I u) : b 1 A (b 0 I u) = -b 0 I (b 1 A u) := bb ..
  have x0 := GX 0 (by omega); have x1 := GX 1 (by omega)
  --> x0 : G 0 2 X;  x1 : G 1 2 X
  have nm' {s k v} (h : G s k v) (u) (l : ℝ) (e : l * k = 1) : d.f u v = l * ∑ P, d.f (b s P u) (b s P v) := by rw [← nm h, ← mul_assoc, e, one_mul]
  have e3 (J A C J' A' C') : d.f (b 0 J (b 1 C (b 1 A X))) (b 0 J' (b 1 C' (b 1 A' X))) = ∑ I, T I J A C * T I J' A' C' := by
    rw [nm' (Gb (Gb (Gb x0 _ _) _ _) _ _) _ 1 (by norm_num [dl])]; simp only [am, am', one]; /-> ⊢ 1 * ∑ x, T x J A C * (T x J' A' C' * 1) = ∑ I, T I J A C * T I J' A' C' -/ tens
  have pp (A C A' C') : d.f (b 1 C (b 1 A X)) (b 1 C' (b 1 A' X)) = (∑ I, ∑ J, T I J A C * T I J A' C') / 2 := by
    rw [nm' (Gb (Gb x0 _ _) _ _) _ (1 / 2) (by norm_num [dl])]; simp only [e3]; /-> ⊢ 1 / 2 * ∑ x, ∑ I, T I x A C * T I x A' C' = (∑ I, ∑ J, T I J A C * T I J A' C') / 2 -/ tens
  have ph (J A J' A') : d.f (b 0 J (b 1 A X)) (b 0 J' (b 1 A' X)) = cG T A J A' J' := by
    rw [nm' (Gb (Gb x1 _ _) _ _) _ 1 (by norm_num [dl])]; simp only [sw, bl_neg, br_neg, e3, cG]; /-> ⊢ 1 * ∑ x, - -∑ I, T I J A x * T I J' A' x = ∑ K, ∑ C, T K J A C * T K J' A' C -/ tens
  have e4 (I J A I' J') : d.f (b 0 I (b 0 J (b 1 A X))) (b 0 I' (b 0 J' (b 1 A X))) = ∑ C, T I J A C * T I' J' A C := by
    rw [nm' (Gb (Gb (Gb x1 _ _) _ _) _ _) _ 1 (by norm_num [dl])]; simp only [sw, map_neg, neg_neg, am, am', one]; /-> ⊢ 1 * ∑ x, T I J A x * (T I' J' A x * 1) = ∑ C, T I J A C * T I' J' A C -/ tens
  have hh (I J I' J') : d.f (b 0 I (b 0 J X)) (b 0 I' (b 0 J' X)) = (∑ A, ∑ C, T I J A C * T I' J' A C) / 2 := by
    rw [nm' (Gb (Gb x1 _ _) _ _) _ (1 / 2) (by norm_num [dl])]; simp only [sw, map_neg, neg_neg, e4]; /-> ⊢ 1 / 2 * ∑ x, ∑ C, T I J x C * T I' J' x C = (∑ x, ∑ C, T I J x C * T I' J' x C) / 2 -/ tens
  have p (A A') := nm' (Gb x1 1 A') (b 1 A X) 1 (by norm_num [dl])
  --> p : ∀ (A A' : ι), d.f ((b 1 A) X) ((b 1 A') X) = 1 * ∑ P, d.f ((b 1 P) ((b 1 A) X)) ((b 1 P) ((b 1 A') X))
  have h (A A') := nm' (Gb x0 0 A') (b 0 A X) 1 (by norm_num [dl])
  --> h : ∀ (A A' : ι), d.f ((b 0 A) X) ((b 0 A') X) = 1 * ∑ P, d.f ((b 0 P) ((b 0 A) X)) ((b 0 P) ((b 0 A') X))
  have n := nm' x1 X (1 / 2) (by norm_num)
  --> n : d.f X X = 1 / 2 * ∑ P, d.f ((b 1 P) X) ((b 1 P) X)
  have o1 := or (G0 1) x1 (by norm_num)
  --> o1 : d.f Ω X = 0 ∧ d.f X Ω = 0
  have o2 (I A) := or (G0 1) (Gb (Gb x1 1 A) 0 I) (by norm_num [dl])
  --> o2 : ∀ (I A : ι), d.f Ω ((b 0 I) ((b 1 A) X)) = 0 ∧ d.f ((b 0 I) ((b 1 A) X)) Ω = 0
  have o3 (I A) := or x1 (Gb (Gb x1 1 A) 0 I) (by norm_num [dl])
  --> o3 : ∀ (I A : ι), d.f X ((b 0 I) ((b 1 A) X)) = 0 ∧ d.f ((b 0 I) ((b 1 A) X)) X = 0
  have o4 (I A C E) := or (Gb x1 1 E) (Gb (Gb (Gb x1 1 A) 1 C) 0 I) (by norm_num [dl])
  --> o4 : ∀ (I A C E : ι), d.f ((b 1 E) X) ((b 0 I) ((b 1 C) ((b 1 A) X))) = 0 ∧ d.f ((b 0 I) ((b 1 C) ((b 1 A) X))) ((b 1 E) X) = 0
  have o5 (I A C E) := or (Gb x1 0 E) (Gb (Gb (Gb x1 1 A) 0 C) 0 I) (by norm_num [dl])
  --> o5 : ∀ (I A C E : ι), d.f ((b 0 E) X) ((b 0 I) ((b 0 C) ((b 1 A) X))) = 0 ∧ d.f ((b 0 I) ((b 0 C) ((b 1 A) X))) ((b 0 E) X) = 0
  have N : d.f Ψ Ψ = cN T := by rw [hΨ]; lin; simp only [one, o1, n, p, pp, cN]; /-> ⊢ 1 + 0 + (0 + 1 / 2 * ∑ x, 1 * ∑ x_1, (∑ I, ∑ J, T I J x x_1 * T I J x x_1) / 2) = 1 + (∑ I, ∑ J, ∑ A, ∑ B, T I J A B * T I J A B) / 4 -/ tens
  have bΨ (s P) : b s P Ψ = b s P X := by simp [hΨ, vac]
  have o6 (I A) : d.f Ψ (b 0 I (b 1 A X)) = 0 ∧ d.f (b 0 I (b 1 A X)) Ψ = 0 := by rw [hΨ]; lin; /-> ⊢ d.f Ω ((b 0 I) ((b 1 A) X)) + d.f X ((b 0 I) ((b 1 A) X)) = 0 ∧ d.f ((b 0 I) ((b 1 A) X)) Ω + d.f ((b 0 I) ((b 1 A) X)) X = 0 -/ simp [o2, o3]
  have o7 : d.f Ω Ψ = 1 := by rw [hΨ]; lin; /-> ⊢ d.f Ω Ω + d.f Ω X = 1 -/ simp [o1, one]
  obtain ⟨ρ, hρ⟩ : ∃ ρ : ι → ι → ℝ, ∀ P Q, (if P = Q then w 0 P else 0) = ρ P Q := ⟨_, fun _ _ => rfl⟩
  obtain ⟨y, hy⟩ : ∃ y : ι → ι → ι → ι → ℝ, ∀ I J A C, T I J A C = y I J A C - y J I A C - y I J C A + y J I C A :=
    ⟨fun I J A C => T I J A C / 4, fun I J A C => by simp only [t1 J I, t2 I J C A]; /-> I J A C : ι  ⊢ T I J A C = T I J A C / 4 - -T I J A C / 4 - -T I J A C / 4 + - -T I J A C / 4 -/ ring⟩
  refine ⟨N, fun P Q => ?_, fun P Q R S => ?_⟩
  --> P Q : ι
  --> ⊢ d.f ((b 1 P + B 0 P) Ψ) ((b 1 Q + B 0 Q) Ψ) = (cN T * if P = Q then w 0 P else 0) + cD T P Q
  all_goals
    simp only [LinearMap.add_apply, map_add, map_sub, map_smul, map_neg, bB, if_true, one_ne_zero, if_false, zero_smul, zero_sub, hρ, adj, bl_add, bl_neg]; lin
    simp only [adj', sw, map_neg, bΨ]; lin
    simp only [N, o4, o5, o6, am, am', o7, p, h, pp, ph, hh, cΓ, cD]; generalize cN T = c; generalize cG T = cg; simp only [hy]; clear * -; tflat2; tcanon []; ring1
end TN
end
end

-- Module Up1
section
set_option maxHeartbeats 250000
noncomputable section
namespace TN
open Finset QM Real
open CI
theorem rdm1 {ι : Type} [Fintype ι] [DecidableEq ι] {n : ℕ} (e : ι → ℕ) (inj : ∀ P Q, e P = e Q ↔ P = Q) (lt : ∀ P, e P < n) (O : Finset ℕ) (hO : O ⊆ range n)
    (T : ι → ι → ι → ι → ℝ) (t1 : ∀ I J A C, T I J A C = -T J I A C) (t2 : ∀ I J A C, T I J A C = -T I J C A)
    (tw : ∀ I J A C, T I J A C ≠ 0 → e I ∈ O ∧ e J ∈ O ∧ e A ∉ O ∧ e C ∉ O) {Ψ : CI.Vec}
    (hΨ : Ψ = basis O + ∑ I, ∑ J, ∑ A, ∑ C, (T I J A C / 4) • cre (e A) (cre (e C) (ann (e J) (ann (e I) (basis O))))) :
    dot n Ψ Ψ = cN T ∧ (∀ P Q, dot n (ann (e P) Ψ) (ann (e Q) Ψ) = cN T * (if P = Q then if e P ∈ O then 1 else 0 else 0) + cD T P Q) ∧
    ∀ P Q R S, dot n (ann (e Q) (ann (e P) Ψ)) (ann (e S) (ann (e R) Ψ)) = cΓ (fun P Q => if P = Q then if e P ∈ O then 1 else 0 else 0) T P Q R S := by
  have da (P u v) : dot n (ann (e P) u) v = dot n u (cre (e P) v) := by rw [dot_comm, ← dot_cre (lt P), dot_comm]
  have H (s : ℕ) (P : ι) : ∃ (b B : Module.End ℝ CI.Vec) (w : ℝ), (e P ∈ O ∧ s = 0) ∧ b = cre (e P) ∧ B = ann (e P) ∧ w = 1 ∨ (e P ∉ O ∧ s = 1) ∧ b = ann (e P) ∧ B = cre (e P) ∧ w = 1 ∨
      (¬(e P ∈ O ∧ s = 0) ∧ ¬(e P ∉ O ∧ s = 1)) ∧ b = 0 ∧ B = 0 ∧ w = 0 := by
    by_cases a : e P ∈ O ∧ s = 0; /-> a : e P ∈ O ∧ s = 0 -/ exact ⟨_, _, _, .inl ⟨a, rfl, rfl, rfl⟩⟩
    --> a : ¬(e P ∈ O ∧ s = 0)
    by_cases b : e P ∉ O ∧ s = 1; /-> b : e P ∉ O ∧ s = 1 -/ exacts [⟨_, _, _, .inr (.inl ⟨b, rfl, rfl, rfl⟩)⟩, ⟨_, _, _, .inr (.inr ⟨⟨a, b⟩, rfl, rfl, rfl⟩)⟩]
  choose b B w H using H
  --> b B : ℕ → ι → Module.End ℝ Vec;  w : ℕ → ι → ℝ
  --> H : ∀ (s : ℕ) (P : ι), (e P ∈ O ∧ s = 0) ∧ b s P = cre (e P) ∧ B s P = ann (e P) ∧ w s P = 1 ∨ (e P ∉ O ∧ s = 1) ∧ b s P = ann (e P) ∧ B s P = cre (e P) ∧ w s P = 1 ∨ … ∧ b s P = 0 ∧ B s P = 0 ∧ w s P = 0
  have H0 {P} (h : e P ∈ O) : B 0 P = ann (e P) ∧ w 0 P = 1 ∧ b 1 P = 0 := by have x := H 0 P; have y := H 1 P; simp [h] at x y; /-> x : b 0 P = cre (e P) ∧ B 0 P = ann (e P) ∧ w 0 P = 1;  y : b 1 P = 0 ∧ B 1 P = 0 ∧ w 1 P = 0 -/ simp [x, y]
  have H1 {P} (h : e P ∉ O) : B 1 P = cre (e P) ∧ w 1 P = 1 ∧ b 1 P = ann (e P) ∧ B 0 P = 0 ∧ w 0 P = 0 := by
    have x := H 0 P; have y := H 1 P; simp [h] at x y; /-> x : b 0 P = 0 ∧ B 0 P = 0 ∧ w 0 P = 0;  y : b 1 P = ann (e P) ∧ B 1 P = cre (e P) ∧ w 1 P = 1 -/ simp [x, y]
  have a (P) : b 1 P + B 0 P = ann (e P) ∧ w 0 P = if e P ∈ O then 1 else 0 := by by_cases h : e P ∈ O; simp [H0 h, h]; /-> h : e P ∉ O -/ simp [H1 h, h]
  have ne {p q} (x : p ∈ O) (y : q ∉ O) : p ≠ q ∧ q ≠ p := ⟨fun h => y (h ▸ x), fun h => y (h ▸ x)⟩
  obtain ⟨d, hd⟩ : ∃ d : BF CI.Vec, ∀ u v, d.f u v = dot n u v := ⟨⟨fun u v => dot n u v, dot_comm, fun _ => ⟨by simp, by simp⟩⟩, fun _ _ => rfl⟩
  have k := rdm0 d b B w (basis O) (by rw [hd, dot_basis hO]; /-> ⊢ basis O O = 1 -/ simp [basis])
    (fun s P => by rcases H s P with ⟨x, h, -⟩ | ⟨x, h, -⟩ | ⟨-, h, -⟩ <;> rw [h]; simp [cre_basis, x.1]; simp [ann_basis, x.1]; /-> s : ℕ;  P : ι;  h : b s P = 0  ⊢ 0 (basis O) = 0 -/ rfl)
    (fun s P u v => by rcases H s P with ⟨-, h, k, -⟩ | ⟨-, h, k, -⟩ | ⟨-, h, k, -⟩ <;> simp only [h, k, hd]; exact da ..; exact dot_cre (lt P) ..; /-> s : ℕ;  P : ι;  u v : Vec;  h : b s P = 0;  k : B s P = 0  ⊢ ((dot n) (0 u)) v = ((dot n) u) (0 v) -/ simp)
    (fun s P t Q u => by
      --> s : ℕ;  P : ι;  t : ℕ;  Q : ι;  u : Vec  ⊢ (b s P) ((b t Q) u) = -(b t Q) ((b s P) u)
      rcases H s P with ⟨x, h, -⟩ | ⟨x, h, -⟩ | ⟨-, h, -⟩ <;> rcases H t Q with ⟨y, k, -⟩ | ⟨y, k, -⟩ | ⟨-, k, -⟩ <;> simp only [h, k, LinearMap.zero_apply, map_zero, neg_zero]
      --> x : e P ∈ O ∧ s = 0;  h : b s P = cre (e P);  y : e Q ∈ O ∧ t = 0;  k : b t Q = cre (e Q)
      --> ⊢ (cre (e P)) ((cre (e Q)) u) = -(cre (e Q)) ((cre (e P)) u)
      exact cre_cre ..; simp [ann_cre, ne x.1 y.1]; simp [ann_cre, ne y.1 x.1]; /-> x : e P ∉ O ∧ s = 1;  h : b s P = ann (e P);  y : e Q ∉ O ∧ t = 1;  k : b t Q = ann (e Q)  ⊢ (ann (e P)) ((ann (e Q)) u) = -(ann (e Q)) ((ann (e P)) u) -/ exact ann_ann ..)
    (fun s P t Q u => by
      --> s : ℕ;  P : ι;  t : ℕ;  Q : ι;  u : Vec  ⊢ (B s P) ((B t Q) u) = -(B t Q) ((B s P) u)
      rcases H s P with ⟨x, -, h, -⟩ | ⟨x, -, h, -⟩ | ⟨-, -, h, -⟩ <;> rcases H t Q with ⟨y, -, k, -⟩ | ⟨y, -, k, -⟩ | ⟨-, -, k, -⟩ <;> simp only [h, k, LinearMap.zero_apply, map_zero, neg_zero]
      --> x : e P ∈ O ∧ s = 0;  h : B s P = ann (e P);  y : e Q ∈ O ∧ t = 0;  k : B t Q = ann (e Q)
      --> ⊢ (ann (e P)) ((ann (e Q)) u) = -(ann (e Q)) ((ann (e P)) u)
      exact ann_ann ..; simp [ann_cre, ne x.1 y.1]; simp [ann_cre, ne y.1 x.1]; /-> x : e P ∉ O ∧ s = 1;  h : B s P = cre (e P);  y : e Q ∉ O ∧ t = 1;  k : B t Q = cre (e Q)  ⊢ (cre (e P)) ((cre (e Q)) u) = -(cre (e Q)) ((cre (e P)) u) -/ exact cre_cre ..)
    (fun s P t Q u => by
      --> s : ℕ;  P : ι;  t : ℕ;  Q : ι;  u : Vec
      --> ⊢ (b s P) ((B t Q) u) = (if s = t then if P = Q then w s P else 0 else 0) • u - (B t Q) ((b s P) u)
      rcases H t Q with ⟨y, -, k, -⟩ | ⟨y, -, k, -⟩ | ⟨-, -, k, z⟩
      --> y : e Q ∈ O ∧ t = 0;  k : B t Q = ann (e Q)
      · rcases H s P with ⟨x, h, -, z⟩ | ⟨x, h, -, z⟩ | ⟨-, h, -, z⟩ <;> rw [h, k, z]
        --> x : e P ∈ O ∧ s = 0;  h : b s P = cre (e P);  z : w s P = 1
        --> ⊢ (cre (e P)) ((ann (e Q)) u) = (if s = t then if P = Q then 1 else 0 else 0) • u - (ann (e Q)) ((cre (e P)) u)
        simp [ann_cre, x.2, y.2, inj, eq_comm (a := Q)]; rw [ann_ann]; simp [x.2, y.2]; /-> h : b s P = 0;  z : w s P = 0  ⊢ 0 ((ann (e Q)) u) = (if s = t then if P = Q then 0 else 0 else 0) • u - (ann (e Q)) (0 u) -/ simp
      --> y : e Q ∉ O ∧ t = 1;  k : B t Q = cre (e Q)
      · rcases H s P with ⟨x, h, -, z⟩ | ⟨x, h, -, z⟩ | ⟨-, h, -, z⟩ <;> rw [h, k, z]
        --> x : e P ∈ O ∧ s = 0;  h : b s P = cre (e P);  z : w s P = 1
        --> ⊢ (cre (e P)) ((cre (e Q)) u) = (if s = t then if P = Q then 1 else 0 else 0) • u - (cre (e Q)) ((cre (e P)) u)
        rw [cre_cre]; simp [x.2, y.2]; simp [ann_cre, x.2, y.2, inj]; /-> h : b s P = 0;  z : w s P = 0  ⊢ 0 ((cre (e Q)) u) = (if s = t then if P = Q then 0 else 0 else 0) • u - (cre (e Q)) (0 u) -/ simp
      --> k : B t Q = 0;  z : w t Q = 0
      · rw [k]; /-> ⊢ (b s P) (0 u) = (if s = t then if P = Q then w s P else 0 else 0) • u - 0 ((b s P) u) -/ simp +contextual [z])
    (fun s P u => by rcases H s P with ⟨-, h⟩ | ⟨-, h⟩ | ⟨-, h⟩ <;> simp [h]) (fun s P u => by rcases H s P with ⟨-, h⟩ | ⟨-, h⟩ | ⟨-, h⟩ <;> simp [h]) T t1 t2
    (fun I J A C => by by_cases h : T I J A C = 0; simp [h]; obtain ⟨p, q, r, s⟩ := tw I J A C h; simp [H0 p, H0 q, H1 r, H1 s]) (Ψ := Ψ)
    (by rw [hΨ, add_right_inj]; refine sum_congr rfl fun I _ => sum_congr rfl fun J _ => sum_congr rfl fun A _ => sum_congr rfl fun C _ => ?_
        --> I : ι;  x✝³ : I ∈ univ;  J : ι;  x✝² : J ∈ univ;  A : ι;  x✝¹ : A ∈ univ;  C : ι;  x✝ : C ∈ univ
        --> ⊢ (T I J A C / 4) • (cre (e A)) ((cre (e C)) ((ann (e J)) ((ann (e I)) (basis O)))) = (T I J A C / 4) • (B 1 A) ((B 1 C) ((B 0 J) ((B 0 I) (basis O))))
        by_cases h : T I J A C = 0; simp [h]; obtain ⟨p, q, r, s⟩ := tw I J A C h; /-> h : ¬T I J A C = 0;  p : e I ∈ O;  q : e J ∈ O;  r : e A ∉ O;  s : e C ∉ O -/ simp only [H0 p, H0 q, H1 r, H1 s])
  --> k : d.f Ψ Ψ = cN T ∧ (∀ (P Q : ι), d.f ((b 1 P + B 0 P) Ψ) ((b 1 Q + B 0 Q) Ψ) = (cN T * if P = Q then w 0 P else 0) + cD T P Q) ∧ ∀ (P Q R S : ι), d.f ((b 1 Q + B 0 Q) ((b 1 P + B 0 P) Ψ)) ((b 1 S + B 0 S) ((b 1 R + B 0 R) Ψ)) = cΓ (fun P Q => if P = Q then w 0 P else 0) T P Q R S
  simpa only [a, hd] using k
def kerC : BF Fn where
  f f g := ∫ x, ∫ y, f.v x * g.v y / ‖x - y‖
  symm f g := (posKernel_coulomb (u := Fn.v) Fn.rapid).symm f g
  lin g := by
    --> ⊢ IsLinearMap ℝ fun x => ∫ (x_1 : Space) (y : Space), x.v x_1 * g.v y / ‖x_1 - y‖
    have k (a b : Fn) (c d : ℝ) := repulsion_sum_sum (ρ := ![a.v, b.v]) (σ := fun _ : Unit => g.v) univ univ ![c, d] (fun _ => 1) (by simp [Fn.rapid]) (by simp [Fn.rapid])
    --> k : ∀ (a b : Fn) (c d : ℝ), ∫ (x : Space) (y : Space), ((∑ i, ![c, d] i * ![a.v, b.v] i x) * ∑ j, 1 * g.v y) / ‖x - y‖ = ∑ i, ![c, d] i * ∑ j, 1 * ∫ (x : Space) (y : Space), ![a.v, b.v] i x * g.v y / ‖x - y‖
    exact ⟨fun a b => by simpa using k a b 1 1, fun c a => by simpa using k a a c 0⟩
theorem inv_C : Invar kerC := fun f f' g g' a b => by
  --> ⊢ kerC.f f' g' = kerC.f f g
  simp only [kerC, ← a _, ← b _]; refine .trans ?_ (int_rf _); congr 1; ext x; refine .trans ?_ (int_rf _)
  --> x : Space
  --> ⊢ ∫ (y : Space), f.v (rf x) * g.v (rf y) / ‖x - y‖ = ∫ (x_1 : Space), f.v (rf x) * g.v (rf x_1) / ‖rf x - rf x_1‖
  simp only [← map_sub, LinearIsometryEquiv.norm_map]
open Numerics HermiteGaussian in
theorem r1_sum (t x n F) : r1 t x n F = ∑ i ∈ range (t + 1), qm_gauss_coefficient t i x * F (n + i) := by
  rw [← sum_range_reflect, r1, ← sum_subset (range_subset_range.2 (show t / 2 + 1 ≤ t + 1 by omega)) fun i a b => by rw [coefficient_eq_zero (by grind), zero_mul]]
  --> ⊢ ∑ i ∈ range (t / 2 + 1), hcf t i * x ^ (t - 2 * i) * F (n + (t - i)) = ∑ x_1 ∈ range (t / 2 + 1), qm_gauss_coefficient t (t + 1 - 1 - x_1) x * F (n + (t + 1 - 1 - x_1))
  refine sum_congr rfl fun i hi => ?_
  --> i : ℕ;  hi : i ∈ range (t / 2 + 1)
  --> ⊢ … = qm_gauss_coefficient t (t + 1 - 1 - i) x * F (n + (t + 1 - 1 - i))
  rw [coef_pow, hcf, Nat.add_sub_cancel, show 2 * (t - i) - t = t - 2 * i by omega]
theorem kerC_hg {p q : ℝ} (hp : 0 < p) (hq : 0 < q) (x y z x' y' z' t u v t' u' v') : kerC.f (hg p x y z t u v) (hg q x' y' z' t' u' v') =
    (-1) ^ (t' + u' + v') * rad (fun n => 2 * π ^ 2 * √(π / (p + q)) / (p * q) * ((-2 * (p * q / (p + q))) ^ n * Numerics.boys n (p * q / (p + q) * ((x - x') ^ 2 + (y - y') ^ 2 + (z - z') ^ 2))))
      (t + t') (u + u') (v + v') (x - x') (y - y') (z - z') := by
  simp only [kerC, v_hg hp, v_hg hq]; rw [hermiteGauss_repulsion hp hq, hermiteCoulomb_eq_sum]
  have e (i j k : ℕ) : 0 + k + j + i = 0 + i + j + k := by omega
  simp only [Pi.add_apply, Matrix.cons_val, PiLp.sub_apply, rad, r1_sum, mul_sum]
  rw [sum_comm_cycle]; refine sum_congr rfl fun k _ => ?_; rw [sum_comm]
  --> k : ℕ;  x✝ : k ∈ range (v + v' + 1)  ⊢ (long)
  exact sum_congr rfl fun j _ => sum_congr rfl fun i _ => by rw [e i j k]; /-> j : ℕ;  x✝¹ : j ∈ range (u + u' + 1);  i : ℕ;  x✝ : i ∈ range (t + t' + 1)  ⊢ (long) -/ ring
theorem kerC_pos (n : ℕ) (f : ℕ → Fn) (t : ℕ → ℕ → ℝ) : 0 ≤ ∑ a ∈ range n, ∑ b ∈ range n, t a b * ∑ c ∈ range n, ∑ d ∈ range n, t c d * kerC.f ((f a).mul (f c)) ((f b).mul (f d)) := by
  have w : Weight fun x : Space => 1 / ‖x‖ := by fun_prop
  have i (a b : Fn) := HermiteGaussian.integrable_pair w a.rapid b.rapid
  --> i : ∀ (a b : Fn), Integrable (fun z => 1 / ‖z.1 - z.2‖ * (a.v z.1 * b.v z.2)) (volume.prod volume)
  let I (F : Space × Space → ℝ) (a : ℝ) := Integrable F (volume.prod volume) ∧ ∫ k, F k ∂volume.prod volume = a
  have su {F : ℕ → _} {a : ℕ → ℝ} (x : ∀ i, I (F i) (a i)) : I (fun k => ∑ i ∈ range n, F i k) (∑ i ∈ range n, a i) :=
    ⟨integrable_finsetSum _ fun i _ => (x i).1, by rw [integral_finsetSum _ fun i _ => (x i).1]; /-> F : ℕ → Space × Space → ℝ;  a : ℕ → ℝ;  x : ∀ (i : ℕ), I (F i) (a i)  ⊢ ∑ i ∈ range n, ∫ (a : Space × Space), F i a ∂volume.prod volume = ∑ i ∈ range n, a i -/ simp only [(x _).2]⟩
  have mu {F a} (c : ℝ) (x : I F a) : I (fun k => c * F k) (c * a) := ⟨x.1.const_mul c, by rw [integral_const_mul, x.2]⟩
  have e (a b : Fn) : I (fun z => 1 / ‖z.1 - z.2‖ * (a.v z.1 * b.v z.2)) (kerC.f a b) := ⟨i a b, by rw [integral_prod _ (i a b)]; /-> a b : Fn  ⊢ ∫ (x : Space) (y : Space), 1 / ‖(x, y).1 - (x, y).2‖ * (a.v (x, y).1 * b.v (x, y).2) = kerC.f a b -/ simp only [kerC, one_div_mul_eq_div]⟩
  rw [← (su fun a => su fun b => mu (t a b) (su fun c => su fun d => mu (t c d) (e ((f a).mul (f c)) ((f b).mul (f d))))).2]
  --> ⊢ 0 ≤ ∫ (k : Space × Space), (fun k => ∑ i ∈ range n, ∑ i_1 ∈ range n, t i i_1 * ∑ i_2 ∈ range n, ∑ i_3 ∈ range n, t i_2 i_3 * (1 / ‖k.1 - k.2‖ * (((f i).mul (f i_2)).v k.1 * ((f i_1).mul (f i_3)).v k.2))) k ∂volume.prod volume
  refine integral_nonneg fun z => le_trans (b := 1 / ‖z.1 - z.2‖ * (∑ a ∈ range n, ∑ b ∈ range n, t a b * (f a).v z.1 * (f b).v z.2) ^ 2) (by dsimp; positivity) ?_
  --> z : Space × Space
  --> ⊢ 1 / ‖z.1 - z.2‖ * (∑ a ∈ range n, ∑ b ∈ range n, t a b * (f a).v z.1 * (f b).v z.2) ^ 2 ≤ ∑ i ∈ range n, ∑ i_1 ∈ range n, t i i_1 * ∑ i_2 ∈ range n, ∑ i_3 ∈ range n, t i_2 i_3 * (1 / ‖z.1 - z.2‖ * (((f i).mul (f i_2)).v z.1 * ((f i_1).mul (f i_3)).v z.2))
  simp only [v_mul]; /-> ⊢ … ≤ ∑ x ∈ range n, ∑ x_1 ∈ range n, t x x_1 * ∑ x_2 ∈ range n, ∑ x_3 ∈ range n, t x_2 x_3 * (1 / ‖z.1 - z.2‖ * ((f x).v z.1 * (f x_2).v z.1 * ((f x_1).v z.2 * (f x_3).v z.2))) -/ tens
def TU (M : ℕ) (o : ℕ → Fin M) (u : Fin 2 → Fin 2 → ℕ → ℕ → ℕ → ℕ → ℝ) (I J A C : Fin M × Fin 2) : ℝ :=
  ∑ i ∈ range 10, ∑ j ∈ range 10, if I.1 = o i then if J.1 = o j then
    (if A.2 = I.2 then if C.2 = J.2 then u I.2 J.2 i j A.1 C.1 else 0 else 0) - (if C.2 = I.2 then if A.2 = J.2 then u I.2 J.2 i j C.1 A.1 else 0 else 0) else 0 else 0
def RU (M : ℕ) (o : ℕ → Fin M) (w : Fin 2 → ℕ → ℝ) (P Q : Fin M × Fin 2) : ℝ := ∑ i ∈ range 10, if P.1 = o i then if Q.1 = o i then if Q.2 = P.2 then w P.2 i else 0 else 0 else 0
theorem cid {M : ℕ} (nuc : List (ℝ × Space)) (φ : ℕ → Fn) (hφ : Orbitals M fun p => (φ p).v) (o : ℕ → Fin M) (inj : ∀ i < 10, ∀ j < 10, o i = o j → i = j)
    (u : Fin 2 → Fin 2 → ℕ → ℕ → ℕ → ℕ → ℝ) (sy : ∀ s t i j a b, u s t i j a b = u t s j i b a)
    (z : ∀ s t, ∀ i < 10, ∀ j < 10, ∀ a b : Fin M, u s t i j a b ≠ 0 → 2 * i + s < 19 ∧ ∀ k : ℕ, 2 * k + s < 19 → a ≠ o k) {e : ℝ}
    (h : nuclearRepulsion nuc * cN (TU M o u) + ∑ s, ∑ p : Fin M, ∑ q : Fin M, form₁ (fun y => -(nuc.map fun n => n.1 / ‖y - n.2‖).sum) (φ p).v (φ q).v *
        (cN (TU M o u) * RU M o (fun s i => if 2 * i + s < 19 then 1 else 0) (p, s) (q, s) + cD (TU M o u) (p, s) (q, s)) +
      (∑ s, ∑ t, ∑ p : Fin M, ∑ q : Fin M, ∑ r : Fin M, ∑ x : Fin M, kerC.f ((φ p).mul (φ r)) ((φ q).mul (φ x)) *
        cΓ (RU M o fun s i => if 2 * i + s < 19 then 1 else 0) (TU M o u) (p, s) (q, t) (r, s) (x, t)) / 2 < e * cN (TU M o u)) :
    (molecule 19 10 nuc).groundEnergy < e := by
  let E (P : Fin M × Fin 2) : ℕ := 2 * P.1 + P.2
  let O := (range 19).image fun k => 2 * (o (k / 2) : ℕ) + k % 2
  have iO : Set.InjOn (fun k => 2 * (o (k / 2) : ℕ) + k % 2) (range 19) := fun a ha b hb k => by
    --> a : ℕ;  ha : a ∈ ↑(range 19);  b : ℕ;  hb : b ∈ ↑(range 19)
    --> k : (fun k => 2 * ↑(o (k / 2)) + k % 2) a = (fun k => 2 * ↑(o (k / 2)) + k % 2) b  ⊢ a = b
    simp only [coe_range, Set.mem_Iio] at ha hb k
    --> k : 2 * ↑(o (a / 2)) + a % 2 = 2 * ↑(o (b / 2)) + b % 2;  ha : a < 19;  hb : b < 19
    have := inj (a / 2) (by omega) (b / 2) (by omega) (by omega); /-> this : a / 2 = b / 2 -/ omega
  have mO (P) : E P ∈ O ↔ ∃ k : ℕ, 2 * k + P.2 < 19 ∧ P.1 = o k := by
    simp only [O, E, mem_image, mem_range]; constructor
    --> ⊢ (∃ a < 19, 2 * ↑(o (a / 2)) + a % 2 = 2 * ↑P.1 + ↑P.2) → ∃ k, 2 * k + ↑P.2 < 19 ∧ P.1 = o k
    · rintro ⟨k, a, b⟩; /-> k : ℕ;  a : k < 19;  b : 2 * ↑(o (k / 2)) + k % 2 = 2 * ↑P.1 + ↑P.2 -/ exact ⟨k / 2, by omega, by omega⟩
    --> ⊢ (∃ k, 2 * k + ↑P.2 < 19 ∧ P.1 = o k) → ∃ a < 19, 2 * ↑(o (a / 2)) + a % 2 = 2 * ↑P.1 + ↑P.2
    · rintro ⟨k, a, b⟩; /-> k : ℕ;  a : 2 * k + ↑P.2 < 19;  b : P.1 = o k -/ exact ⟨2 * k + P.2, a, by rw [show (2 * k + P.2) / 2 = k by omega]; /-> ⊢ 2 * ↑(o k) + (2 * k + ↑P.2) % 2 = 2 * ↑P.1 + ↑P.2 -/ omega⟩
  have sO : O ⊆ range (2 * M) := image_subset_iff.2 fun k _ => mem_range.2 (by omega)
  have t1 (I J A C) : TU M o u I J A C = -TU M o u J I A C := by
    simp only [TU, ← sum_neg_distrib]; rw [sum_comm]; refine sum_congr rfl fun i _ => sum_congr rfl fun j _ => ?_
    --> i : ℕ;  x✝¹ : i ∈ range 10;  j : ℕ;  x✝ : j ∈ range 10
    --> ⊢ (if I.1 = o j then if J.1 = o i then (if A.2 = I.2 then if C.2 = J.2 then u I.2 J.2 j i ↑A.1 ↑C.1 else 0 else 0) - if C.2 = I.2 then if A.2 = J.2 then u I.2 J.2 j i ↑C.1 ↑A.1 else 0 else 0 else 0 else 0) = -if J.1 = o i then if I.1 = o j then (if A.2 = J.2 then if C.2 = I.2 then u J.2 I.2 i j ↑A.1 ↑C.1 else 0 else 0) - if C.2 = J.2 then if A.2 = I.2 then u J.2 I.2 i j ↑C.1 ↑A.1 else 0 else 0 else 0 else 0
    simp only [sy J.2 I.2]; /-> ⊢ … = -if J.1 = o i then if I.1 = o j then (if A.2 = J.2 then if C.2 = I.2 then u I.2 J.2 j i ↑C.1 ↑A.1 else 0 else 0) - if C.2 = J.2 then if A.2 = I.2 then u I.2 J.2 j i ↑A.1 ↑C.1 else 0 else 0 else 0 else 0 -/ split_ifs <;> ring
  have t2 (I J A C) : TU M o u I J A C = -TU M o u I J C A := by
    simp only [TU, ← sum_neg_distrib]; refine sum_congr rfl fun i _ => sum_congr rfl fun j _ => ?_; split_ifs <;> ring
  have tw (I J A C) (k : TU M o u I J A C ≠ 0) : (E I ∈ O ∧ E J ∈ O ∧ E A ∉ O ∧ E C ∉ O) ∧ (A.2 = I.2 ∧ C.2 = J.2 ∨ C.2 = I.2 ∧ A.2 = J.2) := by
    obtain ⟨i, hi, k⟩ := exists_ne_zero_of_sum_ne_zero k; obtain ⟨j, hj, k⟩ := exists_ne_zero_of_sum_ne_zero k
    --> i : ℕ;  hi : i ∈ range 10
    --> k✝ : (∑ j ∈ range 10, if I.1 = o i then if J.1 = o j then (if A.2 = I.2 then if C.2 = J.2 then u I.2 J.2 i j ↑A.1 ↑C.1 else 0 else 0) - if C.2 = I.2 then if A.2 = J.2 then u I.2 J.2 i j ↑C.1 ↑A.1 else 0 else 0 else 0 else 0) ≠ 0
    --> j : ℕ;  hj : j ∈ range 10
    --> k : (if I.1 = o i then if J.1 = o j then (if A.2 = I.2 then if C.2 = J.2 then u I.2 J.2 i j ↑A.1 ↑C.1 else 0 else 0) - if C.2 = I.2 then if A.2 = J.2 then u I.2 J.2 i j ↑C.1 ↑A.1 else 0 else 0 else 0 else 0) ≠ 0
    rw [mem_range] at hi hj; obtain ⟨a, k⟩ := ite_ne_right_iff.1 k; obtain ⟨b, k⟩ := ite_ne_right_iff.1 k
    --> hi : i < 10;  hj : j < 10;  a : I.1 = o i;  k✝ : (if J.1 = o j then … else 0) ≠ 0;  b : J.1 = o j
    --> k : ((if A.2 = I.2 then if C.2 = J.2 then u I.2 J.2 i j ↑A.1 ↑C.1 else 0 else 0) - if C.2 = I.2 then if A.2 = J.2 then u I.2 J.2 i j ↑C.1 ↑A.1 else 0 else 0) ≠ 0
    have f (A C : Fin M × Fin 2) (k : (if A.2 = I.2 then if C.2 = J.2 then u I.2 J.2 i j A.1 C.1 else 0 else 0) ≠ 0) : (E I ∈ O ∧ E J ∈ O ∧ E A ∉ O ∧ E C ∉ O) ∧ A.2 = I.2 ∧ C.2 = J.2 := by
      obtain ⟨c, k⟩ := ite_ne_right_iff.1 k; obtain ⟨d, k⟩ := ite_ne_right_iff.1 k
      --> c : A.2 = I.2;  k✝ : (if C.2 = J.2 then u I.2 J.2 i j ↑A.1 ↑C.1 else 0) ≠ 0;  d : C.2 = J.2
      --> k : u I.2 J.2 i j ↑A.1 ↑C.1 ≠ 0
      have p := z _ _ i hi j hj _ _ k; rw [sy] at k; have q := z _ _ j hj i hi _ _ k
      --> k : u J.2 I.2 j i ↑C.1 ↑A.1 ≠ 0;  p : 2 * i + ↑I.2 < 19 ∧ ∀ (k : ℕ), 2 * k + ↑I.2 < 19 → A.1 ≠ o k
      --> q : 2 * j + ↑J.2 < 19 ∧ ∀ (k : ℕ), 2 * k + ↑J.2 < 19 → C.1 ≠ o k
      simp only [mO, c, d]; /-> ⊢ ((∃ k, 2 * k + ↑I.2 < 19 ∧ I.1 = o k) ∧ (∃ k, 2 * k + ↑J.2 < 19 ∧ J.1 = o k) ∧ (¬∃ k, 2 * k + ↑I.2 < 19 ∧ A.1 = o k) ∧ ¬∃ k, 2 * k + ↑J.2 < 19 ∧ C.1 = o k) ∧ True ∧ True -/ exact ⟨⟨⟨i, p.1, a⟩, ⟨j, q.1, b⟩, fun ⟨k, x, y⟩ => p.2 k x y, fun ⟨k, x, y⟩ => q.2 k x y⟩, trivial, trivial⟩
    by_contra c; refine k ?_
    --> c : ¬((E I ∈ O ∧ E J ∈ O ∧ E A ∉ O ∧ E C ∉ O) ∧ (A.2 = I.2 ∧ C.2 = J.2 ∨ C.2 = I.2 ∧ A.2 = J.2))
    --> ⊢ ((if A.2 = I.2 then if C.2 = J.2 then u I.2 J.2 i j ↑A.1 ↑C.1 else 0 else 0) - if C.2 = I.2 then if A.2 = J.2 then u I.2 J.2 i j ↑C.1 ↑A.1 else 0 else 0) = 0
    rw [not_imp_comm.1 (f A C) fun x => c ⟨x.1, .inl x.2⟩, not_imp_comm.1 (f C A) fun x => c ⟨⟨x.1.1, x.1.2.1, x.1.2.2.2, x.1.2.2.1⟩, .inr x.2⟩, sub_self]
  obtain ⟨Ψ, hΨ⟩ : ∃ Ψ, Ψ = basis O + ∑ I, ∑ J, ∑ A, ∑ C, (TU M o u I J A C / 4) • cre (E A) (cre (E C) (ann (E J) (ann (E I) (basis O)))) := ⟨_, rfl⟩
  obtain ⟨r0, r1, r2⟩ := rdm1 (n := 2 * M) E (fun P Q => by simp only [E, Prod.ext_iff]; omega) (fun P => by simp only [E]; omega) O sO _ t1 t2 (fun I J A C k => (tw I J A C k).1) hΨ
  --> r0 : ((dot (2 * M)) Ψ) Ψ = cN (TU M o u)
  --> r1 : ∀ (P Q : Fin M × Fin 2), ((dot (2 * M)) ((ann (E P)) Ψ)) ((ann (E Q)) Ψ) = (cN (TU M o u) * if P = Q then if E P ∈ O then 1 else 0 else 0) + cD (TU M o u) P Q
  --> r2 : ∀ (P Q R S : Fin M × Fin 2), ((dot (2 * M)) ((ann (E Q)) ((ann (E P)) Ψ))) ((ann (E S)) ((ann (E R)) Ψ)) = cΓ (fun P Q => if P = Q then if E P ∈ O then 1 else 0 else 0) (TU M o u) P Q R S
  have m0 : basis O ∈ sector (2 * M) (· % 2) 10 9 := basis_mem ⟨sO, card_image_of_injOn iO, by
    --> ⊢ #({p ∈ O | p % 2 = 0}) = 10 ∧ #({p ∈ O | p % 2 = 1}) = 9
    simp only [O, filter_image]; /-> ⊢ #(image (fun k => 2 * ↑(o (k / 2)) + k % 2) ({a ∈ range 19 | (2 * ↑(o (a / 2)) + a % 2) % 2 = 0})) = 10 ∧ #(image (fun k => 2 * ↑(o (k / 2)) + k % 2) ({a ∈ range 19 | (2 * ↑(o (a / 2)) + a % 2) % 2 = 1})) = 9 -/ constructor <;> rw [card_image_of_injOn (iO.mono (coe_subset.2 (filter_subset ..)))] <;> simp only [Nat.mul_add_mod] <;> decide⟩
  have m : Ψ ∈ sector (2 * M) (· % 2) 10 9 := hΨ ▸ add_mem m0 (sum_mem fun I _ => sum_mem fun J _ => sum_mem fun A _ => sum_mem fun C _ => by
    --> I : Fin M × Fin 2;  x✝³ : I ∈ univ;  J : Fin M × Fin 2;  x✝² : J ∈ univ;  A : Fin M × Fin 2
    --> x✝¹ : A ∈ univ;  C : Fin M × Fin 2;  x✝ : C ∈ univ
    --> ⊢ (TU M o u I J A C / 4) • (cre (E A)) ((cre (E C)) ((ann (E J)) ((ann (E I)) (basis O)))) ∈ sector (2 * M) (fun x => x % 2) 10 9
    by_cases k : TU M o u I J A C = 0
    --> k : TU M o u I J A C = 0
    · simp [k]
    --> k : ¬TU M o u I J A C = 0
    obtain ⟨⟨a, b, c, d⟩, s⟩ := tw I J A C k
    --> s : A.2 = I.2 ∧ C.2 = J.2 ∨ C.2 = I.2 ∧ A.2 = J.2;  a : E I ∈ O;  b : E J ∈ O;  c : E A ∉ O
    --> d : E C ∉ O
    have f (A C : Fin M × Fin 2) (c : E C ∉ O) (s : A.2 = I.2 ∧ C.2 = J.2) : cre (E A) (cre (E C) (ann (E J) (ann (E I) (basis O)))) ∈ sector (2 * M) (· % 2) 10 9 := by
      have := excite_mem (p := E A) (q := E I) (excite_mem (p := E C) (q := E J) m0 (by simp only [E]; omega) (by simp only [E]; omega)) (by simp only [E]; omega) (by simp only [E]; /-> ⊢ (2 * ↑A.1 + ↑A.2) % 2 = (2 * ↑I.1 + ↑I.2) % 2 -/ omega)
      --> this : (cre (E A)) ((ann (E I)) ((cre (E C)) ((ann (E J)) (basis O)))) ∈ sector (2 * M) (fun x => x % 2) 10 9
      rwa [ann_cre, if_neg (fun k : E I = E C => c (k ▸ a)), ann_ann, map_neg, zero_sub, neg_neg] at this
    refine Submodule.smul_mem _ _ (s.elim (f A C d) fun s => ?_)
    --> s : C.2 = I.2 ∧ A.2 = J.2
    --> ⊢ (cre (E A)) ((cre (E C)) ((ann (E J)) ((ann (E I)) (basis O)))) ∈ sector (2 * M) (fun x => x % 2) 10 9
    rw [cre_cre]; /-> ⊢ -(cre (E C)) ((cre (E A)) ((ann (E J)) ((ann (E I)) (basis O)))) ∈ sector (2 * M) (fun x => x % 2) 10 9 -/ exact neg_mem (f C A c s))
  have hb := CI.SpinOrbitals.interleave (M := M) (φ := fun _ p => (φ p).v) fun _ _ => hφ
  --> hb : CI.SpinOrbitals (2 * M) (fun x => x % 2) fun p => (φ (p / 2)).v
  refine (regular_molecule ..).groundEnergy_lt ((smoothable_pauli 10).admits (trial_wave (v := Ψ) hb) pauli_wave) ?_
  --> ⊢ (molecule 19 10 nuc).energy (wave 19 10 (2 * M) (fun x => x % 2) (fun p => (φ (p / 2)).v) Ψ) < e * ∫ (x : Config 19), wave 19 10 (2 * M) (fun x => x % 2) (fun p => (φ (p / 2)).v) Ψ x ^ 2
  rw [← form_self, element_wave (elements_molecule ..) hb rfl m m]; simp only [sq]; rw [overlap_wave hb rfl m m, r0]
  --> ⊢ element (2 * M) (fun x => x % 2) (nuclearRepulsion nuc) (fun p q => form₁ (fun y => -(List.map (fun n => n.1 / ‖y - n.2‖) nuc).sum) (φ (p / 2)).v (φ (q / 2)).v) (fun p q r s => ∫ (y : Space) (z : Space), ((φ (p / 2)).v * (φ (q / 2)).v) y * ((φ (r / 2)).v * (φ (s / 2)).v) z / ‖y - z‖) Ψ Ψ < e * cN (TU M o u)
  refine lt_of_eq_of_lt ?_ h
  have sE (f : ℕ → ℝ) : ∑ p ∈ range (2 * M), f p = ∑ p, ∑ s, f (E (p, s)) := by
    have := sum_range_div_mod M 2 fun a s => f (2 * a + s); simp only [Nat.div_add_mod] at this; rw [mul_comm, this]; /-> this : ∑ x ∈ range (M * 2), f x = ∑ i ∈ range M, ∑ j ∈ range 2, f (2 * i + j)  ⊢ ∑ i ∈ range M, ∑ j ∈ range 2, f (2 * i + j) = ∑ p, ∑ s, f (E (p, s)) -/ simp only [sum_range, E]
  have eR (P Q) : (if P = Q then if E P ∈ O then 1 else 0 else 0 : ℝ) = RU M o (fun s i => if 2 * i + s < 19 then 1 else 0) P Q := by
    unfold RU; by_cases k : E P ∈ O
    --> k : E P ∈ O
    --> ⊢ … = ∑ i ∈ range 10, if P.1 = o i then if Q.1 = o i then if Q.2 = P.2 then … P.2 i else 0 else 0 else 0
    · obtain ⟨i, a, b⟩ := (mO P).1 k
      --> i : ℕ;  a : 2 * i + ↑P.2 < 19;  b : P.1 = o i
      rw [sum_eq_single_of_mem (s := range 10) i (mem_range.2 (by omega)), if_pos k]
      --> ⊢ (if P = Q then 1 else 0) = …
      · clear * - a b; grind
      --> ⊢ ∀ b ∈ range 10, b ≠ i → (if P.1 = o b then if Q.1 = o b then if Q.2 = P.2 then … P.2 b else 0 else 0 else 0) = 0
      · exact fun j c d => if_neg fun x => d (inj j (mem_range.1 c) i (by omega) (x.symm.trans b))
    --> k : E P ∉ O
    --> ⊢ … = ∑ i ∈ range 10, if P.1 = o i then if Q.1 = o i then if Q.2 = P.2 then … P.2 i else 0 else 0 else 0
    · rw [if_neg k, ite_self, sum_eq_zero]; rw [mO] at k; clear * - k; /-> k : ¬∃ k, 2 * k + ↑P.2 < 19 ∧ P.1 = o k  ⊢ ∀ x ∈ range 10, (if P.1 = o x then if Q.1 = o x then if Q.2 = P.2 then … P.2 x else 0 else 0 else 0) = 0 -/ grind
  have E2 (p s) : E (p, s) / 2 = p ∧ E (p, s) % 2 = s := by simp only [E]; /-> ⊢ (2 * ↑p + ↑s) / 2 = ↑p ∧ (2 * ↑p + ↑s) % 2 = ↑s -/ omega
  have gC (a b c d : Fn) : ∫ y, ∫ z, (a.v * b.v) y * (c.v * d.v) z / ‖y - z‖ = kerC.f (a.mul b) (c.mul d) := by simp only [kerC, v_mul, Pi.mul_apply]
  simp only [CI.element, sE, r0, r1, r2, eR, E2, gC, Fin.val_inj, ite_and]; kr; (try simp only [mem_univ, if_true]); clear * -; eta_reduce; tens

-- Left out here: 47 repetitive declarations (UC_Ff, UC_Ft, UC_F, …, Etot).
end TN
namespace TN
open Finset QM Real
theorem f_triU (f : ℕ → ℕ) (a b) : f (Numerics.pp (Numerics.tri a b)) + f (Numerics.pq (Numerics.tri a b)) = f a + f b := by
  rw [pp_tri, pq_tri]; rcases le_total a b with h | h <;> simp [h, add_comm]
theorem f_triU' (f : ℕ → ℕ) (c a b) : c + f (Numerics.pp (Numerics.tri a b)) + f (Numerics.pq (Numerics.tri a b)) = c + (f a + f b) := by rw [add_assoc, f_triU]
macro "paru" : tactic => `(tactic| ((try simp only [Numerics.po, Numerics.pQ, f_triU (Numerics.pu _), f_triU' (Numerics.pu _)]) <;> omega))
variable (g : ℕ) [k0 : OkUp g]
def DU_D (g h : ℕ) : Fn := HD g ((Numerics.DU_s1 g) ((Numerics.DU_hs g) h)) ((Numerics.DU_s2 g) ((Numerics.DU_hs g) h)) ((Numerics.DU_ht g) h 0) ((Numerics.DU_ht g) h 1) ((Numerics.DU_ht g) h 2)
theorem US_F_eq (s r : ℕ) : (Numerics.US_F g) s r = (Numerics.US_Ff g) s r := …  -- left out, as it's much like another proof
theorem US_rx_eq (s r t x n) : (Numerics.US_rx g) s r t x n = r1 t x n ((Numerics.US_F g) s r) := by rw [r1_fast]; rfl
theorem US_ry_eq (s r t u x y n) : (Numerics.US_ry g) s r t u x y n = r1 u y n fun n => r1 t x n ((Numerics.US_F g) s r) := by rw [r1_fast]; simp only [← US_rx_eq]; rfl
theorem US_rz_eq (s r t u v x y z) : (Numerics.US_rz g) s r t u v x y z 0 = rad ((Numerics.US_F g) s r) t u v x y z := by rw [rad, r1_fast]; simp only [← US_ry_eq]; rfl
theorem US_Rp_eq (s r t u v) : (Numerics.US_Rp g) s r t u v = rad ((Numerics.US_Ff g) s r) t u v ((Numerics.DU_x g) s 0 - (Numerics.DU_x g) r 0) ((Numerics.DU_x g) s 1 - (Numerics.DU_x g) r 1) ((Numerics.DU_x g) s 2 - (Numerics.DU_x g) r 2) := …  -- left out, as it's much like another proof
theorem US_Rc_eq (h k) : (ov).f (DU_D g h) (DU_D g k) = (Numerics.US_Rc g) h k := by
  unfold Numerics.US_Rc; rw [sign_ite, US_Rp_eq, DU_D, DU_D, HD, HD, ov_hg (spos ..) (spos ..)]; rfl
theorem US_R_eq (h k) : (ov).f (DU_D g h) (DU_D g k) = (Numerics.US_R g) h k := by
  unfold Numerics.US_R; simp only [← US_Rc_eq]; split; /-> h✝ : Numerics.DU_hs g k ≤ Numerics.DU_hs g h  ⊢ ov.f (DU_D g h) (DU_D g k) = ov.f (DU_D g h) (DU_D g k) -/ exacts [rfl, BF.symm ..]
theorem sW_ex (f : ℕ) (hf : f < Numerics.mu) (d : ℕ) (hd : d < 4) : itm g (Numerics.fW + f + 1) (0) (d) = ∑ e ∈ Finset.range ((Numerics.sW_ln g) f d), (Numerics.sW_co g) f d e • DU_D g ((Numerics.sW_ix g) f d e) :=
  Finset.sum_congr rfl fun e he => by
    --> ⊢ Numerics.ico g (Numerics.fW + f + 1) 0 e • HD g (Numerics.fsh g (Numerics.fW + f + 1)) (Numerics.fsh g 0) (Numerics.ih g (Numerics.fW + f + 1) 0 d e 0) (Numerics.ih g (Numerics.fW + f + 1) 0 d e 1) (Numerics.ih g (Numerics.fW + f + 1) 0 d e 2) = Numerics.sW_co g f d e • DU_D g (Numerics.sW_ix g f d e)
    have he := Finset.mem_range.1 he
    --> he : e < Numerics.sW_ln g f d
    obtain ⟨e1, e2, e3, e4, e5⟩ := a_sW g f hf d hd e he
    --> e1 : Numerics.DU_s1 g (Numerics.DU_hs g (Numerics.sW_ix g f d e)) = Numerics.fsh g (Numerics.fW + f + 1)
    --> e2 : Numerics.DU_s2 g (Numerics.DU_hs g (Numerics.sW_ix g f d e)) = Numerics.fsh g 0
    --> e3 : Numerics.DU_ht g (Numerics.sW_ix g f d e) 0 = Numerics.ih g (Numerics.fW + f + 1) 0 d e 0
    --> e4 : Numerics.DU_ht g (Numerics.sW_ix g f d e) 1 = Numerics.ih g (Numerics.fW + f + 1) 0 d e 1
    --> e5 : Numerics.DU_ht g (Numerics.sW_ix g f d e) 2 = Numerics.ih g (Numerics.fW + f + 1) 0 d e 2
    rw [DU_D, e1, e2, e3, e4, e5, Numerics.sW_co, if_pos he]
theorem nW_ex (i : ℕ) (hi : i < Numerics.mq) : itm g (Numerics.fW + ((Numerics.pu1 g) (i)) + 1) (Numerics.fW + ((Numerics.pu2 g) (i)) + 1) (0) = ∑ e ∈ Finset.range ((Numerics.nW_ln g) i), (Numerics.nW_co g) i e • DU_D g ((Numerics.nW_ix g) i e) :=
  Finset.sum_congr rfl fun e he => by
    have he := Finset.mem_range.1 he
    --> he : e < Numerics.nW_ln g i  ⊢ (long)
    obtain ⟨e1, e2, e3, e4, e5⟩ := a_nW g i hi e he
    --> e1 : Numerics.DU_s1 g (Numerics.DU_hs g (Numerics.nW_ix g i e)) = Numerics.fsh g (Numerics.fW + Numerics.pu1 g i + 1)
    --> e2 : Numerics.DU_s2 g (Numerics.DU_hs g (Numerics.nW_ix g i e)) = Numerics.fsh g (Numerics.fW + Numerics.pu2 g i + 1)
    --> e3 : Numerics.DU_ht g (Numerics.nW_ix g i e) 0 = Numerics.ih g (Numerics.fW + Numerics.pu1 g i + 1) (Numerics.fW + Numerics.pu2 g i + 1) 0 e 0
    --> e4 : Numerics.DU_ht g (Numerics.nW_ix g i e) 1 = Numerics.ih g (Numerics.fW + Numerics.pu1 g i + 1) (Numerics.fW + Numerics.pu2 g i + 1) 0 e 1
    --> e5 : Numerics.DU_ht g (Numerics.nW_ix g i e) 2 = Numerics.ih g (Numerics.fW + Numerics.pu1 g i + 1) (Numerics.fW + Numerics.pu2 g i + 1) 0 e 2
    --> ⊢ (long)
    rw [DU_D, e1, e2, e3, e4, e5, Numerics.nW_co, if_pos he]
theorem lst_mu : Lst Numerics.mu (Numerics.pu g) (Numerics.c_mu g) (Numerics.l_mu g) := lst_of (a_l_mu g)
theorem lst_n10 : Lst Numerics.n10 (Numerics.po g) (Numerics.c_n10 g) (Numerics.l_n10 g) := lst_of (a_l_n10 g)
theorem lst_nco : Lst Numerics.nco (Numerics.pco g) (Numerics.c_nco g) (Numerics.l_nco g) := lst_of (a_l_nco g)
omit k0 in
theorem Cu_gr (x a : ℕ) : Gr (Numerics.pu g a + Numerics.pu g x) ((Numerics.Cu g) x a) := fun h_ => by unfold Numerics.Cu; /-> ⊢ (if (Numerics.pu g a + Numerics.pu g x) % 2 = 0 then Numerics.GU g x a else 0) = 0 -/ exact if_neg h_
omit k0 in
theorem hm_gr (x y : ℕ) : Gr (Numerics.pu g x + Numerics.pu g y) ((Numerics.hm g) x y) := fun h_ => by unfold Numerics.hm; exact if_neg h_
omit k0 in
theorem tn_gr (s t i j x y : ℕ) : Gr (Numerics.po g i + Numerics.po g j + Numerics.pu g x + Numerics.pu g y) ((Numerics.tn g) s t i j x y) := fun h_ => by unfold Numerics.tn Numerics.tn_n; rw [if_neg h_]; /-> ⊢ Numerics.ival 16384 16384 = 0 -/ exact ival_self _
omit k0 in
theorem tm_gr (s i j x y : ℕ) : Gr (Numerics.po g i + Numerics.po g j + Numerics.pu g x + Numerics.pu g y) ((Numerics.tm g) s i j x y) := fun h_ => by unfold Numerics.tm Numerics.tm_n; rw [if_neg h_]; exact ival_self _
omit k0 in
theorem tc_gr (cc x y : ℕ) : Gr (Numerics.pco g cc + Numerics.pu g x + Numerics.pu g y) ((Numerics.tc g) cc x y) := fun h_ => by unfold Numerics.tc; /-> ⊢ (if (Numerics.pco g cc + Numerics.pu g x + Numerics.pu g y) % 2 = 0 then Numerics.tn g (Numerics.pp cc % 2) (Numerics.pq cc % 2) (Numerics.pp cc / 2) (Numerics.pq cc / 2) x y * Numerics.wcs g cc else 0) = 0 -/ exact if_neg h_
theorem UC_F_eq (s r : ℕ) : (Numerics.UC_F g) s r = (Numerics.UC_Ff g) s r := …  -- left out, as it's much like another proof
theorem UC_rx_eq (s r t x n) : (Numerics.UC_rx g) s r t x n = r1 t x n ((Numerics.UC_F g) s r) := by rw [r1_fast]; rfl
theorem UC_ry_eq (s r t u x y n) : (Numerics.UC_ry g) s r t u x y n = r1 u y n fun n => r1 t x n ((Numerics.UC_F g) s r) := by rw [r1_fast]; simp only [← UC_rx_eq]; rfl
theorem UC_rz_eq (s r t u v x y z) : (Numerics.UC_rz g) s r t u v x y z 0 = rad ((Numerics.UC_F g) s r) t u v x y z := by rw [rad, r1_fast]; simp only [← UC_ry_eq]; rfl
theorem UC_Rp_eq (s r t u v) : (Numerics.UC_Rp g) s r t u v = rad ((Numerics.UC_Ff g) s r) t u v ((Numerics.DU_x g) s 0 - (Numerics.DU_x g) r 0) ((Numerics.DU_x g) s 1 - (Numerics.DU_x g) r 1) ((Numerics.DU_x g) s 2 - (Numerics.DU_x g) r 2) := …  -- left out, as it's much like another proof
theorem UC_Rc_eq (h k) : (kerC).f (DU_D g h) (DU_D g k) = (Numerics.UC_Rc g) h k := by
  unfold Numerics.UC_Rc; rw [sign_ite, UC_Rp_eq, DU_D, DU_D, HD, HD, kerC_hg (spos ..) (spos ..)]; rfl
theorem UC_Rm_eq (h k) : (Numerics.UC_Rm g) h k = (Numerics.UC_Rc g) h k := by
  unfold Numerics.UC_Rm Numerics.UC_Rt; dsimp only; split
  --> h✝ : Numerics.DU_c0 g h ≤ k ∧ k ≤ h ∧ Numerics.UC_d1 g (Numerics.DU_row g h) (k + Numerics.DU_off g h - Numerics.DU_c0 g h) = h
  --> ⊢ (long)
  next e => rw [e.2.2, if_pos (by omega)]; congr 1; /-> e : Numerics.DU_c0 g h ≤ k ∧ k ≤ h ∧ Numerics.UC_d1 g (Numerics.DU_row g h) (k + Numerics.DU_off g h - Numerics.DU_c0 g h) = h  ⊢ k + Numerics.DU_off g h - Numerics.DU_c0 g h + Numerics.DU_c0 g h - Numerics.DU_off g h = k -/ omega
  --> h✝ : ¬(Numerics.DU_c0 g h ≤ k ∧ k ≤ h ∧ Numerics.UC_d1 g (Numerics.DU_row g h) (k + Numerics.DU_off g h - Numerics.DU_c0 g h) = h)
  --> ⊢ Numerics.UC_Rc g h k = Numerics.UC_Rc g h k
  rfl
theorem UC_R_eq (h k) : (kerC).f (DU_D g h) (DU_D g k) = (Numerics.UC_R g) h k := by
  unfold Numerics.UC_R; simp only [UC_Rm_eq, ← UC_Rc_eq]; split; /-> h✝ : k ≤ h  ⊢ kerC.f (DU_D g h) (DU_D g k) = kerC.f (DU_D g h) (DU_D g k) -/ exacts [rfl, BF.symm ..]
omit k0 in
theorem Eu_gr (P Q : ℕ) : Gr (Numerics.pu g (Numerics.pp P) + Numerics.pu g (Numerics.pq P) + Numerics.pu g (Numerics.pp Q) + Numerics.pu g (Numerics.pq Q)) ((Numerics.Eu g) P Q) := fun h_ => by unfold Numerics.Eu; /-> ⊢ (if (Numerics.pu g (Numerics.pp P) + Numerics.pu g (Numerics.pq P) + Numerics.pu g (Numerics.pp Q) + Numerics.pu g (Numerics.pq Q)) % 2 = 0 then if Q ≤ P then Numerics.El g P Q else Numerics.El g Q P else 0) = 0 -/ exact if_neg h_
theorem Co_eq (i a : ℕ) : (Numerics.Co g) i a = (Numerics.Cu g (Numerics.oi g i) a) := by
  unfold Numerics.Co; /-> ⊢ (if (Numerics.po g i + Numerics.pu g a) % 2 = 0 then Numerics.Cu g (Numerics.oi g i) a else 0) = Numerics.Cu g (Numerics.oi g i) a -/ exact e_top (Gr.cast (Cu_gr g (Numerics.oi g i) a) (by paru) : Gr (Numerics.po g i + Numerics.pu g a) _) (Eq.refl (Numerics.Cu g (Numerics.oi g i) a))
theorem Co_gr (i a : ℕ) : Gr (Numerics.po g i + Numerics.pu g a) ((Numerics.Co g) i a) := fun h_ => by unfold Numerics.Co; exact if_neg h_
theorem Qu_eq (P i b : ℕ) : (Numerics.Qu g) P i b = (∑ d ∈ Finset.range Numerics.mu, ((Numerics.Co g i d) * (Numerics.Eu g P (Numerics.tri b d)))) := by
  unfold Numerics.Qu; /-> ⊢ (have par0 := Numerics.po g i % 2; if (Numerics.po g i + Numerics.pu g b + Numerics.pu g (Numerics.pp P) + Numerics.pu g (Numerics.pq P)) % 2 = 0 then ∑ d ∈ range (Numerics.c_mu g par0), Numerics.Co g i (Numerics.l_mu g par0 d) * Numerics.Eu g P (Numerics.tri b (Numerics.l_mu g par0 d)) else 0) = … -/ exact e_top (Gr.sum Numerics.mu fun d => (Gr.cast (Gr.mul (Co_gr g i d) (Eu_gr g P (Numerics.tri b d))) (by paru) : Gr (Numerics.po g i + Numerics.pu g b + Numerics.pu g (Numerics.pp P) + Numerics.pu g (Numerics.pq P)) _)) (e_lst (lst_mu g) (Numerics.po g i) (fun d => Gr.cast (Gr.mr (Co_gr g i d) (Numerics.Eu g P (Numerics.tri b d))) (by paru)) fun d => (Eq.refl ((Numerics.Co g i d) * (Numerics.Eu g P (Numerics.tri b d)))))
theorem Qu_gr (P i b : ℕ) : Gr (Numerics.po g i + Numerics.pu g b + Numerics.pu g (Numerics.pp P) + Numerics.pu g (Numerics.pq P)) ((Numerics.Qu g) P i b) := fun h_ => by unfold Numerics.Qu; /-> ⊢ (have par0 := Numerics.po g i % 2; if (Numerics.po g i + Numerics.pu g b + Numerics.pu g (Numerics.pp P) + Numerics.pu g (Numerics.pq P)) % 2 = 0 then ∑ d ∈ range (Numerics.c_mu g par0), Numerics.Co g i (Numerics.l_mu g par0 d) * Numerics.Eu g P (Numerics.tri b (Numerics.l_mu g par0 d)) else 0) = 0 -/ exact if_neg h_
theorem Ja_eq (i j P : ℕ) : (Numerics.Ja g) i j P = (∑ b ∈ Finset.range Numerics.mu, ((Numerics.Co g j b) * (Numerics.Qu g P i b))) := by
  unfold Numerics.Ja; /-> ⊢ (have par0 := Numerics.po g j % 2; if (Numerics.po g i + Numerics.po g j + Numerics.pu g (Numerics.pp P) + Numerics.pu g (Numerics.pq P)) % 2 = 0 then ∑ b ∈ range (Numerics.c_mu g par0), Numerics.Co g j (Numerics.l_mu g par0 b) * Numerics.Qu g P i (Numerics.l_mu g par0 b) else 0) = … -/ exact e_top (Gr.sum Numerics.mu fun b => (Gr.cast (Gr.mul (Co_gr g j b) (Qu_gr g P i b)) (by paru) : Gr (Numerics.po g i + Numerics.po g j + Numerics.pu g (Numerics.pp P) + Numerics.pu g (Numerics.pq P)) _)) (e_lst (lst_mu g) (Numerics.po g j) (fun b => Gr.cast (Gr.mr (Co_gr g j b) (Numerics.Qu g P i b)) (by paru)) fun b => (Eq.refl ((Numerics.Co g j b) * (Numerics.Qu g P i b))))
theorem Ja_gr (i j P : ℕ) : Gr (Numerics.po g i + Numerics.po g j + Numerics.pu g (Numerics.pp P) + Numerics.pu g (Numerics.pq P)) ((Numerics.Ja g) i j P) := fun h_ => by unfold Numerics.Ja; /-> ⊢ (have par0 := Numerics.po g j % 2; if (Numerics.po g i + Numerics.po g j + Numerics.pu g (Numerics.pp P) + Numerics.pu g (Numerics.pq P)) % 2 = 0 then ∑ b ∈ range (Numerics.c_mu g par0), Numerics.Co g j (Numerics.l_mu g par0 b) * Numerics.Qu g P i (Numerics.l_mu g par0 b) else 0) = 0 -/ exact if_neg h_
theorem Ka_eq (i j b a : ℕ) : (Numerics.Ka g) i j b a = (∑ c ∈ Finset.range Numerics.mu, ((Numerics.Co g i c) * (Numerics.Qu g (Numerics.tri a c) j b))) := by
  unfold Numerics.Ka; /-> ⊢ (have par0 := Numerics.po g i % 2; if (Numerics.po g i + Numerics.po g j + Numerics.pu g a + Numerics.pu g b) % 2 = 0 then ∑ c ∈ range (Numerics.c_mu g par0), Numerics.Co g i (Numerics.l_mu g par0 c) * Numerics.Qu g (Numerics.tri a (Numerics.l_mu g par0 c)) j b else 0) = … -/ exact e_top (Gr.sum Numerics.mu fun c => (Gr.cast (Gr.mul (Co_gr g i c) (Qu_gr g (Numerics.tri a c) j b)) (by paru) : Gr (Numerics.po g i + Numerics.po g j + Numerics.pu g a + Numerics.pu g b) _)) (e_lst (lst_mu g) (Numerics.po g i) (fun c => Gr.cast (Gr.mr (Co_gr g i c) (Numerics.Qu g (Numerics.tri a c) j b)) (by paru)) fun c => (Eq.refl ((Numerics.Co g i c) * (Numerics.Qu g (Numerics.tri a c) j b))))
theorem Ka_gr (i j b a : ℕ) : Gr (Numerics.po g i + Numerics.po g j + Numerics.pu g a + Numerics.pu g b) ((Numerics.Ka g) i j b a) := fun h_ => by unfold Numerics.Ka; /-> ⊢ (have par0 := Numerics.po g i % 2; if (Numerics.po g i + Numerics.po g j + Numerics.pu g a + Numerics.pu g b) % 2 = 0 then ∑ c ∈ range (Numerics.c_mu g par0), Numerics.Co g i (Numerics.l_mu g par0 c) * Numerics.Qu g (Numerics.tri a (Numerics.l_mu g par0 c)) j b else 0) = 0 -/ exact if_neg h_
theorem Jb_eq (i j x b : ℕ) : (Numerics.Jb g) i j x b = (∑ a ∈ Finset.range Numerics.mu, ((Numerics.Cu g x a) * (Numerics.Ja g i j (Numerics.tri a b)))) := by
  unfold Numerics.Jb; /-> ⊢ (have par0 := Numerics.pu g x % 2; if (Numerics.po g i + Numerics.po g j + Numerics.pu g b + Numerics.pu g x) % 2 = 0 then ∑ a ∈ range (Numerics.c_mu g par0), Numerics.Cu g x (Numerics.l_mu g par0 a) * Numerics.Ja g i j (Numerics.tri (Numerics.l_mu g par0 a) b) else 0) = … -/ exact e_top (Gr.sum Numerics.mu fun a => (Gr.cast (Gr.mul (Cu_gr g x a) (Ja_gr g i j (Numerics.tri a b))) (by paru) : Gr (Numerics.po g i + Numerics.po g j + Numerics.pu g b + Numerics.pu g x) _)) (e_lst (lst_mu g) (Numerics.pu g x) (fun a => Gr.cast (Gr.mr (Cu_gr g x a) (Numerics.Ja g i j (Numerics.tri a b))) (by paru)) fun a => (Eq.refl ((Numerics.Cu g x a) * (Numerics.Ja g i j (Numerics.tri a b)))))
theorem Jb_gr (i j x b : ℕ) : Gr (Numerics.po g i + Numerics.po g j + Numerics.pu g b + Numerics.pu g x) ((Numerics.Jb g) i j x b) := fun h_ => by unfold Numerics.Jb; /-> ⊢ (have par0 := Numerics.pu g x % 2; if (Numerics.po g i + Numerics.po g j + Numerics.pu g b + Numerics.pu g x) % 2 = 0 then ∑ a ∈ range (Numerics.c_mu g par0), Numerics.Cu g x (Numerics.l_mu g par0 a) * Numerics.Ja g i j (Numerics.tri (Numerics.l_mu g par0 a) b) else 0) = 0 -/ exact if_neg h_
theorem Kb_eq (i j x b : ℕ) : (Numerics.Kb g) i j x b = (∑ a ∈ Finset.range Numerics.mu, ((Numerics.Cu g x a) * (Numerics.Ka g i j b a))) := by
  unfold Numerics.Kb; /-> ⊢ (have par0 := Numerics.pu g x % 2; if (Numerics.po g i + Numerics.po g j + Numerics.pu g b + Numerics.pu g x) % 2 = 0 then ∑ a ∈ range (Numerics.c_mu g par0), Numerics.Cu g x (Numerics.l_mu g par0 a) * Numerics.Ka g i j b (Numerics.l_mu g par0 a) else 0) = … -/ exact e_top (Gr.sum Numerics.mu fun a => (Gr.cast (Gr.mul (Cu_gr g x a) (Ka_gr g i j b a)) (by paru) : Gr (Numerics.po g i + Numerics.po g j + Numerics.pu g b + Numerics.pu g x) _)) (e_lst (lst_mu g) (Numerics.pu g x) (fun a => Gr.cast (Gr.mr (Cu_gr g x a) (Numerics.Ka g i j b a)) (by paru)) fun a => (Eq.refl ((Numerics.Cu g x a) * (Numerics.Ka g i j b a))))
theorem Kb_gr (i j x b : ℕ) : Gr (Numerics.po g i + Numerics.po g j + Numerics.pu g b + Numerics.pu g x) ((Numerics.Kb g) i j x b) := fun h_ => by unfold Numerics.Kb; /-> ⊢ (have par0 := Numerics.pu g x % 2; if (Numerics.po g i + Numerics.po g j + Numerics.pu g b + Numerics.pu g x) % 2 = 0 then ∑ a ∈ range (Numerics.c_mu g par0), Numerics.Cu g x (Numerics.l_mu g par0 a) * Numerics.Ka g i j b (Numerics.l_mu g par0 a) else 0) = 0 -/ exact if_neg h_
theorem Ju_eq (i j x y : ℕ) : (Numerics.Ju g) i j x y = (∑ b ∈ Finset.range Numerics.mu, ((Numerics.Cu g y b) * (Numerics.Jb g i j x b))) := by
  unfold Numerics.Ju; /-> ⊢ (have par0 := Numerics.pu g y % 2; if (Numerics.po g i + Numerics.po g j + Numerics.pu g x + Numerics.pu g y) % 2 = 0 then ∑ b ∈ range (Numerics.c_mu g par0), Numerics.Cu g y (Numerics.l_mu g par0 b) * Numerics.Jb g i j x (Numerics.l_mu g par0 b) else 0) = … -/ exact e_top (Gr.sum Numerics.mu fun b => (Gr.cast (Gr.mul (Cu_gr g y b) (Jb_gr g i j x b)) (by paru) : Gr (Numerics.po g i + Numerics.po g j + Numerics.pu g x + Numerics.pu g y) _)) (e_lst (lst_mu g) (Numerics.pu g y) (fun b => Gr.cast (Gr.mr (Cu_gr g y b) (Numerics.Jb g i j x b)) (by paru)) fun b => (Eq.refl ((Numerics.Cu g y b) * (Numerics.Jb g i j x b))))
theorem Ju_gr (i j x y : ℕ) : Gr (Numerics.po g i + Numerics.po g j + Numerics.pu g x + Numerics.pu g y) ((Numerics.Ju g) i j x y) := fun h_ => by unfold Numerics.Ju; exact if_neg h_
theorem Ku_eq (i j x y : ℕ) : (Numerics.Ku g) i j x y = (∑ b ∈ Finset.range Numerics.mu, ((Numerics.Cu g y b) * (Numerics.Kb g i j x b))) := by
  unfold Numerics.Ku; /-> ⊢ (have par0 := Numerics.pu g y % 2; if (Numerics.po g i + Numerics.po g j + Numerics.pu g x + Numerics.pu g y) % 2 = 0 then ∑ b ∈ range (Numerics.c_mu g par0), Numerics.Cu g y (Numerics.l_mu g par0 b) * Numerics.Kb g i j x (Numerics.l_mu g par0 b) else 0) = … -/ exact e_top (Gr.sum Numerics.mu fun b => (Gr.cast (Gr.mul (Cu_gr g y b) (Kb_gr g i j x b)) (by paru) : Gr (Numerics.po g i + Numerics.po g j + Numerics.pu g x + Numerics.pu g y) _)) (e_lst (lst_mu g) (Numerics.pu g y) (fun b => Gr.cast (Gr.mr (Cu_gr g y b) (Numerics.Kb g i j x b)) (by paru)) fun b => (Eq.refl ((Numerics.Cu g y b) * (Numerics.Kb g i j x b))))
theorem Ku_gr (i j x y : ℕ) : Gr (Numerics.po g i + Numerics.po g j + Numerics.pu g x + Numerics.pu g y) ((Numerics.Ku g) i j x y) := fun h_ => by unfold Numerics.Ku; exact if_neg h_
theorem Fu_eq (s x y : ℕ) : (Numerics.Fu g) s x y = ((Numerics.hm g x y) + (∑ i ∈ Finset.range Numerics.n10, (((∑ t ∈ Finset.range Numerics.s2_, (Numerics.wo g t i)) * (Numerics.Ju g i i x y)) - ((Numerics.wo g s i) * (Numerics.Ku g i i x y))))) := by
  unfold Numerics.Fu; /-> ⊢ (if (Numerics.pu g x + Numerics.pu g y) % 2 = 0 then … else 0) = Numerics.hm g x y + ∑ i ∈ range Numerics.n10, ((∑ t ∈ range Numerics.s2_, Numerics.wo g t i) * Numerics.Ju g i i x y - Numerics.wo g s i * Numerics.Ku g i i x y) -/ exact e_top (Gr.add (Gr.cast (hm_gr g x y) (by paru) : Gr (Numerics.pu g x + Numerics.pu g y) _) (Gr.sum Numerics.n10 fun i => (Gr.sub (Gr.cast (Gr.mul (Gr.zero (∑ t ∈ Finset.range Numerics.s2_, (Numerics.wo g t i))) (Ju_gr g i i x y)) (by paru) : Gr (Numerics.pu g x + Numerics.pu g y) _) (Gr.cast (Gr.mul (Gr.zero (Numerics.wo g s i)) (Ku_gr g i i x y)) (by paru) : Gr (Numerics.pu g x + Numerics.pu g y) _)))) (Eq.refl ((Numerics.hm g x y) + (∑ i ∈ Finset.range Numerics.n10, (((∑ t ∈ Finset.range Numerics.s2_, (Numerics.wo g t i)) * (Numerics.Ju g i i x y)) - ((Numerics.wo g s i) * (Numerics.Ku g i i x y))))))
theorem Fu_gr (s x y : ℕ) : Gr (Numerics.pu g x + Numerics.pu g y) ((Numerics.Fu g) s x y) := fun h_ => by unfold Numerics.Fu; /-> ⊢ (if (Numerics.pu g x + Numerics.pu g y) % 2 = 0 then Numerics.hm g x y + ∑ i ∈ range Numerics.n10, ((∑ t ∈ range Numerics.s2_, Numerics.wo g t i) * Numerics.Ju g i i x y - Numerics.wo g s i * Numerics.Ku g i i x y) else 0) = 0 -/ exact if_neg h_
theorem Gu_f_eq (i k s r x z : ℕ) : (Numerics.Gu_f g) i k s r x z = (∑ t ∈ Finset.range Numerics.s2_, (∑ j ∈ Finset.range Numerics.n10, (∑ y ∈ Finset.range Numerics.mu, ((Numerics.tn g s t i j x y) * (Numerics.tn g r t k j z y))))) := by
  unfold Numerics.Gu_f; simp only [ipr_16384_16384_eq, e_int _ 16384 16384 _ _ (by norm_num) (by norm_num)]; exact e_top (Gr.sum Numerics.s2_ fun t => (Gr.sum Numerics.n10 fun j => (Gr.sum Numerics.mu fun y => (Gr.cast (Gr.mul (tn_gr g s t i j x y) (tn_gr g r t k j z y)) (by paru) : Gr (Numerics.po g i + Numerics.po g k + Numerics.pu g x + Numerics.pu g z) _)))) (e_sum Numerics.s2_ fun t => (e_sum Numerics.n10 fun j => (id (e_lst (lst_mu g) (Numerics.po g i + Numerics.po g j + Numerics.pu g x) (fun y => Gr.cast (Gr.mr (tn_gr g s t i j x y) (Numerics.tn g r t k j z y)) (by paru)) fun y => (Eq.refl ((Numerics.tn g s t i j x y) * (Numerics.tn g r t k j z y)))))))
theorem Gu_eq (i k s r x z : ℕ) : (Numerics.Gu g) i k s r x z = (∑ t ∈ Finset.range Numerics.s2_, (∑ j ∈ Finset.range Numerics.n10, (∑ y ∈ Finset.range Numerics.mu, ((Numerics.tn g s t i j x y) * (Numerics.tn g r t k j z y))))) := by
  unfold Numerics.Gu Numerics.Gu_t
  --> ⊢ (if k ≤ i then if k ≤ i then Numerics.Gu_f g i k s r x z else 0 else if i ≤ k then Numerics.Gu_f g k i r s z x else 0) = …
  split_ifs
  --> h✝ : k ≤ i  ⊢ Numerics.Gu_f g i k s r x z = …
  · exact Gu_f_eq ..
  --> h✝¹ : ¬k ≤ i;  h✝ : i ≤ k  ⊢ Numerics.Gu_f g k i r s z x = …
  · rw [Gu_f_eq]; /-> ⊢ ∑ t ∈ range Numerics.s2_, ∑ j ∈ range Numerics.n10, ∑ y ∈ range Numerics.mu, Numerics.tn g r t k j z y * Numerics.tn g s t i j x y = … -/ tensor []
  --> h✝¹ : ¬k ≤ i;  h✝ : ¬i ≤ k
  --> ⊢ 0 = ∑ t ∈ range Numerics.s2_, ∑ j ∈ range Numerics.n10, ∑ y ∈ range Numerics.mu, Numerics.tn g s t i j x y * Numerics.tn g r t k j z y
  · omega
theorem Gu_gr (i k s r x z : ℕ) : Gr (Numerics.po g i + Numerics.po g k + Numerics.pu g x + Numerics.pu g z) ((Numerics.Gu g) i k s r x z) := fun h_ => by rw [Gu_eq, ← Gu_f_eq]; unfold Numerics.Gu_f; exact if_neg h_
theorem Gv_f_eq (i k s x z : ℕ) : (Numerics.Gv_f g) i k s x z = (∑ j ∈ Finset.range Numerics.n10, (∑ y ∈ Finset.range Numerics.mu, ((Numerics.tm g s i j x y) * (Numerics.tm g s k j z y)))) := by
  unfold Numerics.Gv_f; simp only [ipr_16384_16384_eq, e_int _ 16384 16384 _ _ (by norm_num) (by norm_num)]; exact e_top (Gr.sum Numerics.n10 fun j => (Gr.sum Numerics.mu fun y => (Gr.cast (Gr.mul (tm_gr g s i j x y) (tm_gr g s k j z y)) (by paru) : Gr (Numerics.po g i + Numerics.po g k + Numerics.pu g x + Numerics.pu g z) _))) (e_sum Numerics.n10 fun j => (id (e_lst (lst_mu g) (Numerics.po g i + Numerics.po g j + Numerics.pu g x) (fun y => Gr.cast (Gr.mr (tm_gr g s i j x y) (Numerics.tm g s k j z y)) (by paru)) fun y => (Eq.refl ((Numerics.tm g s i j x y) * (Numerics.tm g s k j z y))))))
theorem Gv_eq (i k s x z : ℕ) : (Numerics.Gv g) i k s x z = (∑ j ∈ Finset.range Numerics.n10, (∑ y ∈ Finset.range Numerics.mu, ((Numerics.tm g s i j x y) * (Numerics.tm g s k j z y)))) := by
  unfold Numerics.Gv Numerics.Gv_t
  --> ⊢ (if k ≤ i then if k ≤ i then Numerics.Gv_f g i k s x z else 0 else if i ≤ k then Numerics.Gv_f g k i s z x else 0) = …
  split_ifs
  --> h✝ : k ≤ i  ⊢ Numerics.Gv_f g i k s x z = …
  · exact Gv_f_eq ..
  --> h✝¹ : ¬k ≤ i;  h✝ : i ≤ k  ⊢ Numerics.Gv_f g k i s z x = …
  · rw [Gv_f_eq]; /-> ⊢ ∑ j ∈ range Numerics.n10, ∑ y ∈ range Numerics.mu, Numerics.tm g s k j z y * Numerics.tm g s i j x y = … -/ tensor []
  --> h✝¹ : ¬k ≤ i;  h✝ : ¬i ≤ k
  --> ⊢ 0 = ∑ j ∈ range Numerics.n10, ∑ y ∈ range Numerics.mu, Numerics.tm g s i j x y * Numerics.tm g s k j z y
  · omega
theorem Gv_gr (i k s x z : ℕ) : Gr (Numerics.po g i + Numerics.po g k + Numerics.pu g x + Numerics.pu g z) ((Numerics.Gv g) i k s x z) := fun h_ => by rw [Gv_eq, ← Gv_f_eq]; unfold Numerics.Gv_f; exact if_neg h_
theorem Hu_eq (i j k l : ℕ) : (Numerics.Hu g) i j k l = (∑ s ∈ Finset.range Numerics.s2_, (∑ t ∈ Finset.range Numerics.s2_, ((Numerics.ws g s t) * (∑ x ∈ Finset.range Numerics.mu, (∑ y ∈ Finset.range Numerics.mu, ((Numerics.tn g s t i j x y) * (Numerics.tn g s t k l x y))))))) := by
  unfold Numerics.Hu; simp only [ipr_16384_16384_eq, e_int _ 16384 16384 _ _ (by norm_num) (by norm_num)]; exact e_top (Gr.sum Numerics.s2_ fun s => (Gr.sum Numerics.s2_ fun t => (Gr.cast (Gr.mul (Gr.zero (Numerics.ws g s t)) (Gr.sum Numerics.mu fun x => (Gr.sum Numerics.mu fun y => (Gr.cast (Gr.mul (tn_gr g s t i j x y) (tn_gr g s t k l x y)) (by paru) : Gr (Numerics.po g i + Numerics.po g j + Numerics.po g k + Numerics.po g l) _)))) (by paru) : Gr (Numerics.po g i + Numerics.po g j + Numerics.po g k + Numerics.po g l) _))) (e_sum Numerics.s2_ fun s => (e_sum Numerics.s2_ fun t => (e_mul (Eq.refl (Numerics.ws g s t)) (e_sum Numerics.mu fun x => (id (e_lst (lst_mu g) (Numerics.po g i + Numerics.po g j + Numerics.pu g x) (fun y => Gr.cast (Gr.mr (tn_gr g s t i j x y) (Numerics.tn g s t k l x y)) (by paru)) fun y => (Eq.refl ((Numerics.tn g s t i j x y) * (Numerics.tn g s t k l x y)))))))))
theorem Hu_gr (i j k l : ℕ) : Gr (Numerics.po g i + Numerics.po g j + Numerics.po g k + Numerics.po g l) ((Numerics.Hu g) i j k l) := fun h_ => by unfold Numerics.Hu; exact if_neg h_
theorem tcc_eq (cc x y : ℕ) : (Numerics.tcc g) cc x y = (Numerics.tc g cc x y) := by
  unfold Numerics.tcc; /-> ⊢ (if (Numerics.pco g cc + Numerics.pu g x + Numerics.pu g y) % 2 = 0 then Numerics.tc g cc x y else 0) = Numerics.tc g cc x y -/ exact e_top (Gr.cast (tc_gr g cc x y) (by paru) : Gr (Numerics.pco g cc + Numerics.pu g x + Numerics.pu g y) _) (Eq.refl (Numerics.tc g cc x y))
theorem tcc_gr (cc x y : ℕ) : Gr (Numerics.pco g cc + Numerics.pu g x + Numerics.pu g y) ((Numerics.tcc g) cc x y) := fun h_ => by unfold Numerics.tcc; /-> ⊢ (if (Numerics.pco g cc + Numerics.pu g x + Numerics.pu g y) % 2 = 0 then Numerics.tc g cc x y else 0) = 0 -/ exact if_neg h_
theorem uB_eq (cc b x : ℕ) : (Numerics.uB g) cc b x = (∑ y ∈ Finset.range Numerics.mu, ((Numerics.Cu g y b) * (Numerics.tcc g cc x y))) := by
  unfold Numerics.uB; /-> ⊢ (have par0 := Numerics.pu g b % 2; if (Numerics.pco g cc + Numerics.pu g b + Numerics.pu g x) % 2 = 0 then ∑ y ∈ range (Numerics.c_mu g par0), Numerics.Cu g (Numerics.l_mu g par0 y) b * Numerics.tcc g cc x (Numerics.l_mu g par0 y) else 0) = … -/ exact e_top (Gr.sum Numerics.mu fun y => (Gr.cast (Gr.mul (Cu_gr g y b) (tcc_gr g cc x y)) (by paru) : Gr (Numerics.pco g cc + Numerics.pu g b + Numerics.pu g x) _)) (e_lst (lst_mu g) (Numerics.pu g b) (fun y => Gr.cast (Gr.mr (Cu_gr g y b) (Numerics.tcc g cc x y)) (by paru)) fun y => (Eq.refl ((Numerics.Cu g y b) * (Numerics.tcc g cc x y))))
theorem uB_gr (cc b x : ℕ) : Gr (Numerics.pco g cc + Numerics.pu g b + Numerics.pu g x) ((Numerics.uB g) cc b x) := fun h_ => by unfold Numerics.uB; /-> ⊢ (have par0 := Numerics.pu g b % 2; if (Numerics.pco g cc + Numerics.pu g b + Numerics.pu g x) % 2 = 0 then ∑ y ∈ range (Numerics.c_mu g par0), Numerics.Cu g (Numerics.l_mu g par0 y) b * Numerics.tcc g cc x (Numerics.l_mu g par0 y) else 0) = 0 -/ exact if_neg h_
theorem uA_eq (a b cc : ℕ) : (Numerics.uA g) a b cc = (∑ x ∈ Finset.range Numerics.mu, ((Numerics.Cu g x a) * (Numerics.uB g cc b x))) := by
  unfold Numerics.uA; /-> ⊢ (have par0 := Numerics.pu g a % 2; if (Numerics.pco g cc + Numerics.pu g a + Numerics.pu g b) % 2 = 0 then ∑ x ∈ range (Numerics.c_mu g par0), Numerics.Cu g (Numerics.l_mu g par0 x) a * Numerics.uB g cc b (Numerics.l_mu g par0 x) else 0) = … -/ exact e_top (Gr.sum Numerics.mu fun x => (Gr.cast (Gr.mul (Cu_gr g x a) (uB_gr g cc b x)) (by paru) : Gr (Numerics.pco g cc + Numerics.pu g a + Numerics.pu g b) _)) (e_lst (lst_mu g) (Numerics.pu g a) (fun x => Gr.cast (Gr.mr (Cu_gr g x a) (Numerics.uB g cc b x)) (by paru)) fun x => (Eq.refl ((Numerics.Cu g x a) * (Numerics.uB g cc b x))))
theorem uA_gr (a b cc : ℕ) : Gr (Numerics.pco g cc + Numerics.pu g a + Numerics.pu g b) ((Numerics.uA g) a b cc) := fun h_ => by unfold Numerics.uA; /-> ⊢ (have par0 := Numerics.pu g a % 2; if (Numerics.pco g cc + Numerics.pu g a + Numerics.pu g b) % 2 = 0 then ∑ x ∈ range (Numerics.c_mu g par0), Numerics.Cu g (Numerics.l_mu g par0 x) a * Numerics.uB g cc b (Numerics.l_mu g par0 x) else 0) = 0 -/ exact if_neg h_
omit k0 in
theorem un_gr (a b cc : ℕ) : Gr (Numerics.pco g cc + Numerics.pu g a + Numerics.pu g b) ((Numerics.un g) a b cc) := fun h_ => by unfold Numerics.un Numerics.un_n; rw [if_neg h_]; /-> ⊢ Numerics.ival 268435456 268435456 = 0 -/ exact ival_self _
theorem unn_eq (a b c d : ℕ) : (Numerics.unn g) a b c d = (∑ cc ∈ Finset.range Numerics.nco, ((Numerics.un g a b cc) * (Numerics.un g c d cc))) := by
  unfold Numerics.unn; simp only [ipr_268435456_268435456_eq, e_int _ 268435456 268435456 _ _ (by norm_num) (by norm_num)]; /-> ⊢ (if (Numerics.pu g a + Numerics.pu g b + Numerics.pu g c + Numerics.pu g d) % 2 = 0 then ∑ k ∈ range (Numerics.c_nco g ((Numerics.pu g a + Numerics.pu g b) % 2)), Numerics.ival (Numerics.un_n g a b (Numerics.l_nco g ((Numerics.pu g a + Numerics.pu g b) % 2) k)) 268435456 * Numerics.ival (Numerics.un_n g c d (Numerics.l_nco g ((Numerics.pu g a + Numerics.pu g b) % 2) k)) 268435456 else 0) = … -/ exact e_top (Gr.sum Numerics.nco fun cc => (Gr.cast (Gr.mul (un_gr g a b cc) (un_gr g c d cc)) (by paru) : Gr (Numerics.pu g a + Numerics.pu g b + Numerics.pu g c + Numerics.pu g d) _)) (id (e_lst (lst_nco g) (Numerics.pu g a + Numerics.pu g b) (fun cc => Gr.cast (Gr.mr (un_gr g a b cc) (Numerics.un g c d cc)) (by paru)) fun cc => (Eq.refl ((Numerics.un g a b cc) * (Numerics.un g c d cc)))))
theorem unn_gr (a b c d : ℕ) : Gr (Numerics.pu g a + Numerics.pu g b + Numerics.pu g c + Numerics.pu g d) ((Numerics.unn g) a b c d) := fun h_ => by unfold Numerics.unn; exact if_neg h_
theorem LaP_eq (P : ℕ) : (Numerics.LaP g) P = (∑ b ∈ Finset.range Numerics.mu, (∑ d ∈ Finset.range Numerics.mu, ((Numerics.Eu g P (Numerics.tri b d)) * (Numerics.unn g (Numerics.pp P) b (Numerics.pq P) d)))) := by
  unfold Numerics.LaP; exact (e_sum Numerics.mu fun b => (e_lst (lst_mu g) (Numerics.pu g b + Numerics.pu g (Numerics.pp P) + Numerics.pu g (Numerics.pq P)) (fun d => Gr.cast (Gr.mr (Eu_gr g P (Numerics.tri b d)) (Numerics.unn g (Numerics.pp P) b (Numerics.pq P) d)) (by paru)) fun d => (Eq.refl ((Numerics.Eu g P (Numerics.tri b d)) * (Numerics.unn g (Numerics.pp P) b (Numerics.pq P) d)))))
theorem LaE_eq  : (Numerics.LaE g)  = (∑ a ∈ Finset.range Numerics.mu, (∑ b ∈ Finset.range Numerics.mu, (∑ cc ∈ Finset.range Numerics.nco, (((Numerics.uA g a b cc) - ((Numerics.un g a b cc) / (134217728 : ℝ))) * ((Numerics.uA g a b cc) - ((Numerics.un g a b cc) / (134217728 : ℝ))))))) := by
  unfold Numerics.LaE; exact (e_sum Numerics.mu fun a => (e_sum Numerics.mu fun b => (e_lst (lst_nco g) (Numerics.pu g a + Numerics.pu g b) (fun cc => Gr.cast (Gr.mr (Gr.sub (Gr.cast (uA_gr g a b cc) (by paru) : Gr (Numerics.pco g cc + Numerics.pu g a + Numerics.pu g b) _) (Gr.cast (Gr.div (un_gr g a b cc) (134217728 : ℝ)) (by paru) : Gr (Numerics.pco g cc + Numerics.pu g a + Numerics.pu g b) _)) ((Numerics.uA g a b cc) - ((Numerics.un g a b cc) / (134217728 : ℝ)))) (by paru)) fun cc => (Eq.refl (((Numerics.uA g a b cc) - ((Numerics.un g a b cc) / (134217728 : ℝ))) * ((Numerics.uA g a b cc) - ((Numerics.un g a b cc) / (134217728 : ℝ))))))))
theorem LaF_eq (P : ℕ) : (Numerics.LaF g) P = (∑ b ∈ Finset.range Numerics.mu, (∑ d ∈ Finset.range Numerics.mu, ((Numerics.Eu g P (Numerics.tri b d)) * (Numerics.Eu g P (Numerics.tri b d))))) := by
  unfold Numerics.LaF; exact (e_sum Numerics.mu fun b => (e_lst (lst_mu g) (Numerics.pu g b + Numerics.pu g (Numerics.pp P) + Numerics.pu g (Numerics.pq P)) (fun d => Gr.cast (Gr.mr (Eu_gr g P (Numerics.tri b d)) (Numerics.Eu g P (Numerics.tri b d))) (by paru)) fun d => (Eq.refl ((Numerics.Eu g P (Numerics.tri b d)) * (Numerics.Eu g P (Numerics.tri b d))))))
theorem Lad_eq  : (Numerics.Lad g)  = (((((1001 : ℝ) / (1000 : ℝ)) * (∑ P ∈ Finset.range Numerics.mq, (((2 : ℝ) * (Numerics.wq2 g P)) * (Numerics.LaP g P)))) / (18014398509481984 : ℝ)) + (((1001 : ℝ) * ((((10000000000000 : ℝ) * (Numerics.LaE g)) * (Numerics.LaE g)) + ((∑ P ∈ Finset.range Numerics.mq, (((2 : ℝ) * (Numerics.wq2 g P)) * (Numerics.LaF g P))) / (10000000000000 : ℝ)))) / (2 : ℝ))) := by
  unfold Numerics.Lad; /-> ⊢ … = (1001 / 1000 * ∑ P ∈ range Numerics.mq, 2 * Numerics.wq2 g P * Numerics.LaP g P) / 18014398509481984 + 1001 * (10000000000000 * Numerics.LaE g * Numerics.LaE g + (∑ P ∈ range Numerics.mq, 2 * Numerics.wq2 g P * Numerics.LaF g P) / 10000000000000) / 2 -/ exact (Eq.refl (((((1001 : ℝ) / (1000 : ℝ)) * (∑ P ∈ Finset.range Numerics.mq, (((2 : ℝ) * (Numerics.wq2 g P)) * (Numerics.LaP g P)))) / (18014398509481984 : ℝ)) + (((1001 : ℝ) * ((((10000000000000 : ℝ) * (Numerics.LaE g)) * (Numerics.LaE g)) + ((∑ P ∈ Finset.range Numerics.mq, (((2 : ℝ) * (Numerics.wq2 g P)) * (Numerics.LaF g P))) / (10000000000000 : ℝ)))) / (2 : ℝ))))
theorem Nu_eq  : (Numerics.Nu g)  = ((1 : ℝ) + ((∑ i ∈ Finset.range Numerics.n10, (∑ j ∈ Finset.range Numerics.n10, (Numerics.Hu g i j i j))) / (268435456 : ℝ))) := by
  unfold Numerics.Nu; /-> ⊢ … = 1 + (∑ i ∈ range Numerics.n10, ∑ j ∈ range Numerics.n10, Numerics.Hu g i j i j) / 268435456 -/ exact (Eq.refl ((1 : ℝ) + ((∑ i ∈ Finset.range Numerics.n10, (∑ j ∈ Finset.range Numerics.n10, (Numerics.Hu g i j i j))) / (268435456 : ℝ))))
theorem E0u_eq  : (Numerics.E0u g)  = ((Numerics.enuc g) + ((∑ s ∈ Finset.range Numerics.s2_, (∑ i ∈ Finset.range Numerics.n10, ((Numerics.wo g s i) * ((Numerics.hm g (Numerics.oi g i) (Numerics.oi g i)) + (Numerics.Fu g s (Numerics.oi g i) (Numerics.oi g i)))))) / (2 : ℝ))) := by
  unfold Numerics.E0u; /-> ⊢ … = Numerics.enuc g + (∑ s ∈ range Numerics.s2_, ∑ i ∈ range Numerics.n10, Numerics.wo g s i * (Numerics.hm g (Numerics.oi g i) (Numerics.oi g i) + Numerics.Fu g s (Numerics.oi g i) (Numerics.oi g i))) / 2 -/ exact (Eq.refl ((Numerics.enuc g) + ((∑ s ∈ Finset.range Numerics.s2_, (∑ i ∈ Finset.range Numerics.n10, ((Numerics.wo g s i) * ((Numerics.hm g (Numerics.oi g i) (Numerics.oi g i)) + (Numerics.Fu g s (Numerics.oi g i) (Numerics.oi g i)))))) / (2 : ℝ))))
theorem E1u_eq  : (Numerics.E1u g)  = ((∑ i ∈ Finset.range Numerics.n10, (∑ j ∈ Finset.range Numerics.n10, (∑ s ∈ Finset.range Numerics.s2_, (∑ t ∈ Finset.range Numerics.s2_, (∑ x ∈ Finset.range Numerics.mu, (∑ y ∈ Finset.range Numerics.mu, ((Numerics.tn g s t i j x y) * (Numerics.Ku g i j x y)))))))) / (16384 : ℝ)) := by
  unfold Numerics.E1u; exact (e_div (e_sum Numerics.n10 fun i => (e_sum Numerics.n10 fun j => (e_sum Numerics.s2_ fun s => (e_sum Numerics.s2_ fun t => (e_sum Numerics.mu fun x => (e_lst (lst_mu g) (Numerics.po g i + Numerics.po g j + Numerics.pu g x) (fun y => Gr.cast (Gr.mr (tn_gr g s t i j x y) (Numerics.Ku g i j x y)) (by paru)) fun y => (Eq.refl ((Numerics.tn g s t i j x y) * (Numerics.Ku g i j x y))))))))) (Eq.refl (16384 : ℝ)))
theorem E2u_eq  : (Numerics.E2u g)  = (∑ i ∈ Finset.range Numerics.n10, (∑ k ∈ Finset.range Numerics.n10, (∑ s ∈ Finset.range Numerics.s2_, (∑ x ∈ Finset.range Numerics.mu, ((∑ z ∈ Finset.range Numerics.mu, (((∑ r ∈ Finset.range Numerics.s2_, (Numerics.Gu g i k s r x z)) * (Numerics.Ku g i k x z)) - (((Numerics.Gu g i k s s x z) + (Numerics.Gv g i k s x z)) * (Numerics.Ju g i k x z)))) - (((Numerics.Fu g s (Numerics.oi g i) (Numerics.oi g k)) * ((Numerics.Gu g i k s s x x) + (Numerics.Gv g i k s x x))) / (2 : ℝ))))))) := by
  unfold Numerics.E2u; /-> ⊢ … = ∑ i ∈ range Numerics.n10, ∑ k ∈ range Numerics.n10, ∑ s ∈ range Numerics.s2_, ∑ x ∈ range Numerics.mu, (∑ z ∈ range Numerics.mu, ((∑ r ∈ range Numerics.s2_, Numerics.Gu g i k s r x z) * Numerics.Ku g i k x z - (Numerics.Gu g i k s s x z + Numerics.Gv g i k s x z) * Numerics.Ju g i k x z) - Numerics.Fu g s (Numerics.oi g i) (Numerics.oi g k) * (Numerics.Gu g i k s s x x + Numerics.Gv g i k s x x) / 2) -/ exact (Eq.refl (∑ i ∈ Finset.range Numerics.n10, (∑ k ∈ Finset.range Numerics.n10, (∑ s ∈ Finset.range Numerics.s2_, (∑ x ∈ Finset.range Numerics.mu, ((∑ z ∈ Finset.range Numerics.mu, (((∑ r ∈ Finset.range Numerics.s2_, (Numerics.Gu g i k s r x z)) * (Numerics.Ku g i k x z)) - (((Numerics.Gu g i k s s x z) + (Numerics.Gv g i k s x z)) * (Numerics.Ju g i k x z)))) - (((Numerics.Fu g s (Numerics.oi g i) (Numerics.oi g k)) * ((Numerics.Gu g i k s s x x) + (Numerics.Gv g i k s x x))) / (2 : ℝ))))))))
theorem E3u_eq  : (Numerics.E3u g)  = (((∑ i ∈ Finset.range Numerics.n10, (∑ s ∈ Finset.range Numerics.s2_, (∑ x ∈ Finset.range Numerics.mu, (∑ z ∈ Finset.range Numerics.mu, (((Numerics.Gu g i i s s x z) * (Numerics.Fu g s x z)) + ((Numerics.Gv g i i s x z) * ((∑ t ∈ Finset.range Numerics.s2_, (Numerics.Fu g t x z)) - (Numerics.Fu g s x z)))))))) / (2 : ℝ)) + (∑ i ∈ Finset.range Numerics.n10, (∑ j ∈ Finset.range Numerics.n10, (∑ k ∈ Finset.range Numerics.n10, (∑ l ∈ Finset.range Numerics.n10, ((Numerics.Hu g i j k l) * (Numerics.Ku g i j (Numerics.oi g k) (Numerics.oi g l)))))))) := by
  unfold Numerics.E3u; exact (e_add (Eq.refl ((∑ i ∈ Finset.range Numerics.n10, (∑ s ∈ Finset.range Numerics.s2_, (∑ x ∈ Finset.range Numerics.mu, (∑ z ∈ Finset.range Numerics.mu, (((Numerics.Gu g i i s s x z) * (Numerics.Fu g s x z)) + ((Numerics.Gv g i i s x z) * ((∑ t ∈ Finset.range Numerics.s2_, (Numerics.Fu g t x z)) - (Numerics.Fu g s x z)))))))) / (2 : ℝ))) (e_sum Numerics.n10 fun i => (e_sum Numerics.n10 fun j => (e_sum Numerics.n10 fun k => (e_lst (lst_n10 g) (Numerics.po g i + Numerics.po g j + Numerics.po g k) (fun l => Gr.cast (Gr.mr (Hu_gr g i j k l) (Numerics.Ku g i j (Numerics.oi g k) (Numerics.oi g l))) (by paru)) fun l => (Eq.refl ((Numerics.Hu g i j k l) * (Numerics.Ku g i j (Numerics.oi g k) (Numerics.oi g l)))))))))
theorem Etot_eq  : (Numerics.Etot g)  = (((((Numerics.E0u g) * (Numerics.Nu g)) + (Numerics.E1u g)) + (((Numerics.E2u g) + (Numerics.E3u g)) / (268435456 : ℝ))) + (Numerics.Lad g)) := by
  unfold Numerics.Etot; /-> ⊢ … = Numerics.E0u g * Numerics.Nu g + Numerics.E1u g + (Numerics.E2u g + Numerics.E3u g) / 268435456 + Numerics.Lad g -/ exact (Eq.refl (((((Numerics.E0u g) * (Numerics.Nu g)) + (Numerics.E1u g)) + (((Numerics.E2u g) + (Numerics.E3u g)) / (268435456 : ℝ))) + (Numerics.Lad g)))
omit k0 in
theorem up_aux («UC_Ff» : ℕ → ℕ → ℕ → ℝ) (h_UC_Ff : «UC_Ff» = fun («s» : ℕ) («r» : ℕ) («n» : ℕ)  => ((Numerics.«cPhi» (Numerics.«DU_p» «g» «s») (Numerics.«DU_p» «g» «r») (((((Numerics.«DU_x» «g» «s» (0 : ℕ)) - (Numerics.«DU_x» «g» «r» (0 : ℕ))) ^ (2 : ℕ)) + (((Numerics.«DU_x» «g» «s» (1 … (the rest restates the numerics in Lean)
omit k0 in
theorem upfun_eq : (Numerics.upfun g) = (Numerics.Etot g) - (Numerics.upper g) * (Numerics.Nu g) := by
  unfold Numerics.upfun
  extract_lets -underBinder x_UC_Ff x_UC_Ft x_UC_F x_UC_rx x_UC_ry x_UC_rz x_UC_Rp x_UC_Rc x_UC_d1 x_UC_Rt x_UC_Rm x_UC_R x_hCu x_El x_Eu x_Co x_Qu x_Ja x_Ka x_Jb x_Kb x_Ju x_Ku x_Fu x_Gu_f x_Gu_t x_Gu x_Gv_f x_Gv_t x_Gv x_Hu x_tcc x_uB x_uA x_un_n x_un x_unn x_LaP x_LaE x_LaF x_Lad x_Nu x_E0u x_E1u x_E2u x_E3u x_Etot
  --> x_UC_Ff : ℕ → ℕ → ℕ → ℝ;  x_UC_Ft : ℕ → ℕ → ℝ;  x_UC_F : ℕ → ℕ → ℕ → ℝ
  --> x_UC_rx : ℕ → ℕ → ℕ → ℝ → ℕ → ℝ;  x_UC_ry : ℕ → ℕ → ℕ → ℕ → ℝ → ℝ → ℕ → ℝ
  --> x_UC_rz : ℕ → ℕ → ℕ → ℕ → ℕ → ℝ → ℝ → ℝ → ℕ → ℝ;  x_UC_Rp : ℕ → ℕ → ℕ → ℕ → ℕ → ℝ
  --> x_UC_Rc : ℕ → ℕ → ℝ;  x_UC_d1 : ℕ → ℕ → ℕ;  x_UC_Rt x_UC_Rm x_UC_R x_hCu x_El x_Eu x_Co : ℕ → ℕ → ℝ
  --> x_Qu x_Ja : ℕ → ℕ → ℕ → ℝ;  x_Ka x_Jb x_Kb x_Ju x_Ku : ℕ → ℕ → ℕ → ℕ → ℝ;  x_Fu : ℕ → ℕ → ℕ → ℝ
  --> x_Gu_f x_Gu_t x_Gu : ℕ → ℕ → ℕ → ℕ → ℕ → ℕ → ℝ;  x_Gv_f x_Gv_t x_Gv : ℕ → ℕ → ℕ → ℕ → ℕ → ℝ
  --> x_Hu : ℕ → ℕ → ℕ → ℕ → ℝ;  x_tcc x_uB x_uA : ℕ → ℕ → ℕ → ℝ;  x_un_n : ℕ → ℕ → ℕ → ℕ
  --> x_un : ℕ → ℕ → ℕ → ℝ;  x_unn : ℕ → ℕ → ℕ → ℕ → ℝ;  x_LaP : ℕ → ℝ;  x_LaE : ℝ;  x_LaF : ℕ → ℝ
  --> x_Lad x_Nu x_E0u x_E1u x_E2u x_E3u x_Etot : ℝ
  --> ⊢ x_Etot - Numerics.upper g * x_Nu = Numerics.Etot g - Numerics.upper g * Numerics.Nu g
  exact up_aux g x_UC_Ff rfl x_UC_Ft rfl x_UC_F rfl x_UC_rx rfl x_UC_ry rfl x_UC_rz rfl x_UC_Rp rfl x_UC_Rc rfl x_UC_d1 rfl x_UC_Rt rfl x_UC_Rm rfl x_UC_R rfl x_hCu rfl x_El rfl x_Eu rfl x_Co rfl x_Qu rfl x_Ja rfl x_Ka rfl x_Jb rfl x_Kb rfl x_Ju rfl x_Ku rfl x_Fu rfl x_Gu_f rfl x_Gu_t rfl x_Gu rfl x_Gv_f rfl x_Gv_t rfl x_Gv rfl x_Hu rfl x_tcc rfl x_uB rfl x_uA rfl x_un_n rfl x_un rfl x_unn rfl x_LaP rfl x_LaE rfl x_LaF rfl x_Lad rfl x_Nu rfl x_E0u rfl x_E1u rfl x_E2u rfl x_E3u rfl x_Etot rfl
end TN
end
end

-- Module UpA
section
set_option maxHeartbeats 250000
noncomputable section
namespace TN
open Finset QM Real
open Numerics (mu mq fW tri pp pq nco)
def dk {α : Type} [DecidableEq α] (a b : α) : ℝ := if a = b then 1 else 0
theorem dk_ite {α : Type} [DecidableEq α] (a b : α) (x : ℝ) : (if a = b then x else 0) = dk a b * x := by simp [dk]
theorem dk_self {α : Type} [DecidableEq α] (a : α) : dk a a = 1 := if_pos rfl
theorem dk_l {α : Type} [DecidableEq α] (a b : α) (h : a ≠ b) : dk a b = 0 := if_neg h
theorem dk_r {α : Type} [DecidableEq α] (a b : α) (h : b ≠ a) : dk a b = 0 := if_neg h.symm
theorem z_l (a b : ℝ) (h : a = 0) : a * b = 0 := by simp [h]
theorem z_r (a b : ℝ) (h : b = 0) : a * b = 0 := by simp [h]
theorem k_el {α : Type} [Fintype α] (f : α → ℝ) (e : α) (h : ∀ x, x ≠ e → f x = 0) : univ.sum f = f e := Fintype.sum_eq_single e h
section
open Lean Meta Elab Tactic
def zeroP (a p : Expr) : Nat → Expr → Expr
  | 0, _ => p
  | n + 1, e =>
    if e == a then p else
    let l := e.appFn!.appArg!
    if (atoms 50 l).contains a then mkApp3 (mkConst ``z_l) l e.appArg! (zeroP a p n l) else mkApp3 (mkConst ``z_r) l e.appArg! (zeroP a p n e.appArg!)
def elim1 (ds : List Bd) (b : Expr) : Nat → MetaM Simp.Result
  | 0 => throwError "deep"
  | n + 1 => do
    for d in ds.reverse do
      for a in atoms 50 b do
        if a.isAppOfArity ``dk 4 && a.getArg! 2 != a.getArg! 3 && (a.getArg! 2 == d.x || a.getArg! 3 == d.x) then
          let left := a.getArg! 2 == d.x
          let e := if left then a.getArg! 3 else a.getArg! 2
          let r := ds.filter (·.x != d.x)
          let xs := (ds.map (·.x)).toArray
          let p ← withLocalDeclD `F (← mkForallFVars xs (mkConst ``Real)) fun F => do
            return mkApp (← mkLambdaFVars #[F] (← perm (mkAppN F xs) ds (r ++ [d]))) (← mkLambdaFVars xs b)
          let z ← withLocalDeclD `h (mkApp3 (mkConst ``Ne [1]) d.ty d.x e) fun h =>
            mkLambdaFVars #[d.x, h] (zeroP a (mkApp (mkAppN (mkConst (if left then ``dk_l else ``dk_r)) a.getAppArgs) h) 50 b)
          let b' := b.replaceFVar d.x e
          let f ← mkLambdaFVars #[d.x] b
          let (_, m, q) ← r.foldrM (fun d (l, r, q) => do
            let l ← mkLambdaFVars #[d.x] l
            let r ← mkLambdaFVars #[d.x] r
            return (mkApp d.hd l, mkApp d.hd r, mkAppN (mkConst ``sc) #[d.ty, d.s, l, r, ← mkLambdaFVars #[d.x] q]))
            (mkApp d.hd f, b', mkAppN (mkConst ``k_el) #[d.ty, d.s.appArg!, f, e, z])
          let s ← elim1 r b' n
          let tr (x y z p q : Expr) := mkAppN (mkConst ``Eq.trans [1]) #[mkConst ``Real, x, y, z, p, q]
          let mid ← mkS (r ++ [d]) b
          return { expr := s.expr, proof? := some (tr (← mkS ds b) mid s.expr p (tr mid m s.expr q (← s.getProof))) }
    return { expr := ← mkS ds b }
def elim0 : Nat → List Bd → Expr → MetaM Simp.Result
  | 0, _, _ => throwError "deep"
  | n + 1, ds, e =>
    if e.isAppOfArity ``Finset.sum 5 then
      withLocalDeclD `i (e.getArg! 0) fun x => elim0 n (ds ++ [⟨x, e.getArg! 0, e.getArg! 3, e.appFn!⟩]) (e.appArg!.beta #[x])
    else elim1 ds e 50
elab "kelim" : tactic => withMainContext do
  let g ← getMainGoal
  let t ← instantiateMVars (← g.getType)
  let pre : Simp.Simproc := fun e => do
    if e.isAppOfArity ``Finset.sum 5 then return .done (← elim0 50 [] e) else return .continue
  let (r, _) ← Simp.main t (← Simp.mkContext { maxSteps := 10000000 }) (methods := { pre })
  replaceMainGoal [← applySimpResultToTarget g t r]
end
def bu (g a : ℕ) : Fn := pf g (fW + a + 1)
def mo (g x : ℕ) : Fn := cmb mu (bu g) ((Numerics.Cu g) x)
def gE (f : ℕ → Fn) (a b c d : ℕ) : ℝ := kerC.f ((f a).mul (f b)) ((f c).mul (f d))
theorem gE1 (f a b c d) : gE f a b c d = gE f b a c d := by rw [gE, gE, Fn.mul_comm]
theorem gE2 (f a b c d) : gE f a b c d = gE f c d a b := BF.symm ..
theorem cmb_mul (n) (f : ℕ → Fn) (x y : ℕ → ℝ) : (cmb n f x).mul (cmb n f y) = ∑ a ∈ range n, ∑ b ∈ range n, (x a * y b) • (f a).mul (f b) := by ext; simp only [cmb, v_mul, v_sum, v_smul]; /-> x✝ : Space  ⊢ (∑ i ∈ range n, x i * (f i).v x✝) * ∑ i ∈ range n, y i * (f i).v x✝ = ∑ x_1 ∈ range n, ∑ i ∈ range n, x x_1 * y i * ((f x_1).v x✝ * (f i).v x✝) -/ tens
theorem gE_mo (g p q r s) : gE (mo g) p q r s = ∑ a ∈ range mu, ∑ b ∈ range mu, ∑ c ∈ range mu, ∑ d ∈ range mu, (Numerics.Cu g) p a * (Numerics.Cu g) q b * (Numerics.Cu g) r c * (Numerics.Cu g) s d * gE (bu g) a b c d := by simp only [gE, mo, cmb_mul]; lin; /-> ⊢ ∑ x ∈ range mu, ∑ x_1 ∈ range mu, Numerics.Cu g r x * Numerics.Cu g s x_1 * ∑ x_2 ∈ range mu, ∑ x_3 ∈ range mu, Numerics.Cu g p x_2 * Numerics.Cu g q x_3 * kerC.f ((bu g x_2).mul (bu g x_3)) ((bu g x).mul (bu g x_1)) = ∑ a ∈ range mu, ∑ b ∈ range mu, ∑ c ∈ range mu, ∑ d ∈ range mu, … * kerC.f ((bu g a).mul (bu g b)) ((bu g c).mul (bu g d)) -/ tens
variable (g : ℕ) [k0 : OkUp g]
include k0
theorem pairU {a c} (ha : a ∈ range mu) (hc : c ∈ range mu) : (bu g a).mul (bu g c) = ∑ e ∈ range ((Numerics.nW_ln g) (tri a c)), (Numerics.nW_co g) (tri a c) e • DU_D g ((Numerics.nW_ix g) (tri a c) e) := by
  rw [← nW_ex g (tri a c) (tri_lt (mem_range.1 ha) (mem_range.1 hc)), ← pf_mul, Numerics.pu1, Numerics.pu2, pp_tri, pq_tri, bu, bu]
  --> ⊢ (pf g (fW + a + 1)).mul (pf g (fW + c + 1)) = (pf g ((fW + if Numerics.fsh g (fW + min a c + 1) ≤ Numerics.fsh g (fW + max a c + 1) then max a c else min a c) + 1)).mul (pf g ((fW + if Numerics.fsh g (fW + min a c + 1) ≤ Numerics.fsh g (fW + max a c + 1) then min a c else max a c) + 1))
  rcases le_total a c with h | h <;> simp only [h, max_eq_left, max_eq_right, min_eq_left, min_eq_right] <;> split <;> first | rfl | exact Fn.mul_comm ..
theorem Eu_ok {a b c d} (ha : a ∈ range mu) (hb : b ∈ range mu) (hc : c ∈ range mu) (hd : d ∈ range mu) : (Numerics.Eu g) (tri a b) (tri c d) = gE (bu g) a b c d := by
  have e {a b c d} (ha : a ∈ range mu) (hb : b ∈ range mu) (hc : c ∈ range mu) (hd : d ∈ range mu) (h : tri c d ≤ tri a b ∧ ((Numerics.pQ g) (tri a b) + (Numerics.pQ g) (tri c d)) % 2 = 0) : (Numerics.El g) (tri a b) (tri c d) = gE (bu g) a b c d := by
    rw [Numerics.El, if_pos h, gE2, gE, pairU g hc hd]; lin; refine sum_congr rfl fun e he => ?_
    --> e : ℕ;  he : e ∈ range (Numerics.nW_ln g (tri c d))
    --> ⊢ Numerics.nW_co g (tri c d) e * Numerics.hCu g (tri a b) (Numerics.nW_ix g (tri c d) e) = Numerics.nW_co g (tri c d) e * kerC.f (DU_D g (Numerics.nW_ix g (tri c d) e)) ((bu g a).mul (bu g b))
    have := a_upar g _ (tri_lt (mem_range.1 hc) (mem_range.1 hd)) e (mem_range.1 he)
    --> this : (Numerics.pQ g (tri c d) + Numerics.DU_ht g (Numerics.nW_ix g (tri c d) e) 2) % 2 = 0
    rw [Numerics.hCu, if_pos (by omega), pairU g ha hb]; lin; /-> ⊢ Numerics.nW_co g (tri c d) e * ∑ e_1 ∈ range (Numerics.nW_ln g (tri a b)), Numerics.nW_co g (tri a b) e_1 * Numerics.UC_R g (Numerics.nW_ix g (tri c d) e) (Numerics.nW_ix g (tri a b) e_1) = Numerics.nW_co g (tri c d) e * ∑ x ∈ range (Numerics.nW_ln g (tri a b)), Numerics.nW_co g (tri a b) x * kerC.f … (DU_D g (Numerics.nW_ix g (tri a b) x)) -/ simp only [UC_R_eq]
  have p {a} (ha : a ∈ range mu) : Par (bu g a) ((Numerics.pu g) a) := par_pf g (a_uplanar g a (mem_range.1 ha))
  unfold Numerics.Eu; split_ifs with h k
  --> h : (Numerics.pu g (pp (tri a b)) + Numerics.pu g (pq (tri a b)) + Numerics.pu g (pp (tri c d)) + Numerics.pu g (pq (tri c d))) % 2 = 0
  --> k : tri c d ≤ tri a b  ⊢ Numerics.El g (tri a b) (tri c d) = gE (bu g) a b c d
  · exact e ha hb hc hd ⟨k, by revert h; /-> ⊢ (Numerics.pu g (pp (tri a b)) + Numerics.pu g (pq (tri a b)) + Numerics.pu g (pp (tri c d)) + Numerics.pu g (pq (tri c d))) % 2 = 0 → (Numerics.pQ g (tri a b) + Numerics.pQ g (tri c d)) % 2 = 0 -/ paru⟩
  --> h : (Numerics.pu g (pp (tri a b)) + Numerics.pu g (pq (tri a b)) + Numerics.pu g (pp (tri c d)) + Numerics.pu g (pq (tri c d))) % 2 = 0
  --> k : ¬tri c d ≤ tri a b  ⊢ Numerics.El g (tri c d) (tri a b) = gE (bu g) a b c d
  · rw [gE2]; /-> ⊢ Numerics.El g (tri c d) (tri a b) = gE (bu g) c d a b -/ exact e hc hd ha hb ⟨by omega, by revert h; /-> ⊢ (Numerics.pu g (pp (tri a b)) + Numerics.pu g (pq (tri a b)) + Numerics.pu g (pp (tri c d)) + Numerics.pu g (pq (tri c d))) % 2 = 0 → (Numerics.pQ g (tri c d) + Numerics.pQ g (tri a b)) % 2 = 0 -/ paru⟩
  --> h : ¬(Numerics.pu g (pp (tri a b)) + Numerics.pu g (pq (tri a b)) + Numerics.pu g (pp (tri c d)) + Numerics.pu g (pq (tri c d))) % 2 = 0
  --> ⊢ 0 = gE (bu g) a b c d
  · exact (inv_C.zero ((p ha).mul (p hb)) ((p hc).mul (p hd)) (by revert h; paru)).symm
theorem hSu_ok (h) {f} (hf : f < mu) : ov.f (DU_D g h) (bu g f) = (Numerics.hSu g) h f := by rw [bu, pf, sW_ex g f hf 0 (by omega)]; lin; simp only [US_R_eq]; /-> ⊢ ∑ x ∈ range (Numerics.sW_ln g f 0), Numerics.sW_co g f 0 x * Numerics.US_R g h (Numerics.sW_ix g f 0 x) = Numerics.hSu g h f -/ rfl
theorem orb : Orbitals mu fun p => (mo g p).v := by
  have k := orbitals_of_gramSchmidt (M := mu) (n := mu) (b := fun a => (bu g a).v) (U := (Numerics.GU g)) (fun _ _ => (snd_pf g 0 _).1) (Numerics.Su g) (Numerics.CU g) (Numerics.GWu g)
    (fun p a q b => show ov.f _ _ = _ by rw [bu, pf, sW_ex g p a 0 (by omega)]; lin; simp only [hSu_ok g _ b]; /-> ⊢ ∑ x ∈ range (Numerics.sW_ln g p 0), Numerics.sW_co g p 0 x * Numerics.hSu g (Numerics.sW_ix g p 0 x) q = Numerics.Su g p q -/ rfl)
    (fun j _ i _ => by rw [Numerics.GWu]; rfl) (fun i p => by rw [Numerics.GU]) (a_GW g)
  --> k : Orbitals mu (combine mu (fun a => (bu g a).v) (Numerics.GU g))
  have e (p) (h : p < mu) : (mo g p).v = combine mu (fun a => (bu g a).v) (Numerics.GU g) p := by
    ext x; simp only [mo, cmb, v_sum, v_smul, combine]; /-> x : Space  ⊢ ∑ i ∈ range mu, Numerics.Cu g p i * (bu g i).v x = ∑ x_1 ∈ range mu, Numerics.GU g p x_1 * (bu g x_1).v x -/ exact sum_congr rfl fun a ha => e_mul (e_top (a_GU g p h a (mem_range.1 ha)).resolve_left rfl) rfl
  exact ⟨fun i h => e i h ▸ k.1 i h, fun i a j b => by rw [e i a, e j b]; /-> i : ℕ;  a : i < mu;  j : ℕ;  b : j < mu  ⊢ ∫ (y : Space), combine mu (fun a => (bu g a).v) (Numerics.GU g) i y * combine mu (fun a => (bu g a).v) (Numerics.GU g) j y = if i = j then 1 else 0 -/ exact k.2 i a j b⟩
theorem hm_ok (x y : Fin mu) : form₁ (fun r => -((nucleiOf 5 (Numerics.ZA g) (Numerics.XA g)).map fun n => n.1 / ‖r - n.2‖).sum) (mo g x).v (mo g y).v = (Numerics.hm g) x y := by
  rw [show (Numerics.hm g) x y = _ from e_top (a_hm g x x.2 y y.2).resolve_left rfl]; simp only [sum_nucleiOf]
  --> ⊢ form₁ (fun r => -∑ x ∈ range 5, Numerics.ZA g x / ‖r - !₂[Numerics.XA g x 0, Numerics.XA g x 1, Numerics.XA g x 2]‖) (mo g ↑x).v (mo g ↑y).v = ∑ b ∈ range mu, Numerics.hm1 g (↑x) b * Numerics.Cu g (↑y) b
  have w : Weight fun r : Space => ∑ A ∈ range 5, (Numerics.ZA g) A / ‖r - !₂[(Numerics.XA g) A 0, (Numerics.XA g) A 1, (Numerics.XA g) A 2]‖ := by fun_prop
  have e (x) : (mo g x).v = fun r => ∑ a ∈ range mu, (Numerics.Cu g) x a * (bu g a).v r := by ext; /-> x✝ : Space  ⊢ (mo g x).v x✝ = ∑ a ∈ range mu, Numerics.Cu g x a * (bu g a).v x✝ -/ simp [mo, cmb]
  have T (a) : Trial (bu g a).v := (snd_pf g 0 _).1
  have V (h) : ∫ r, (∑ A ∈ range 5, (Numerics.ZA g) A / ‖r - !₂[(Numerics.XA g) A 0, (Numerics.XA g) A 1, (Numerics.XA g) A 2]‖) * (DU_D g h).v r = (Numerics.hVu g) h := by
    have := (DU_D g h).rapid
    --> this : Rapid (DU_D g h).v
    simp only [sum_mul, div_eq_mul_one_div ((Numerics.ZA g) _), mul_assoc]; rw [integral_finsetSum _ fun _ _ => by fun_prop]
    --> ⊢ ∑ i ∈ range 5, ∫ (a : WithLp 2 (Fin 3 → ℝ)), Numerics.ZA g i * (1 / ‖a - !₂[Numerics.XA g i 0, Numerics.XA g i 1, Numerics.XA g i 2]‖ * (DU_D g h).v a) = Numerics.hVu g h
    simp only [integral_const_mul, DU_D, HD, v_hg (spos ..), hermiteGauss_coulomb (spos ..), hermiteCoulomb_eq]; rfl
  have H : ∀ a ∈ range mu, ∀ b ∈ range mu, form₁ (fun r => -∑ A ∈ range 5, (Numerics.ZA g) A / ‖r - !₂[(Numerics.XA g) A 0, (Numerics.XA g) A 1, (Numerics.XA g) A 2]‖) (bu g a).v (bu g b).v = (Numerics.hu g) a b := fun a ha b hb => by
    --> a : ℕ;  ha : a ∈ range mu;  b : ℕ;  hb : b ∈ range mu
    --> ⊢ form₁ (fun r => -∑ A ∈ range 5, Numerics.ZA g A / ‖r - !₂[Numerics.XA g A 0, Numerics.XA g A 1, Numerics.XA g A 2]‖) (bu g a).v (bu g b).v = Numerics.hu g a b
    have k := (snd_pf g 0 (fW + a + 1)).2 _ (T b)
    --> k : ov.f (Tf g 0 (fW + a + 1)) (bu g b) = form₁ (fun x => 0) (pf g (fW + a + 1)).v (bu g b).v
    rw [← bu, form₁_eq (by fun_prop) (T a) (T b)] at k; simp only [zero_mul, integral_zero, add_zero] at k
    --> k : ov.f (Tf g 0 (fW + a + 1)) (bu g b) = ∑ k, (∫ (x : Space), pd (unit k) (bu g a).v x * pd (unit k) (bu g b).v x) / 2
    rw [form₁_eq w.neg (T a) (T b), ← k, Numerics.hu, sub_eq_add_neg]; congr 1
    --> ⊢ ov.f (Tf g 0 (fW + a + 1)) (bu g b) = -(1 / 2 * ∑ d ∈ range 3, ∑ e ∈ range (Numerics.sW_ln g a (d + 1)), Numerics.sW_co g a (d + 1) e * Numerics.hSu g (Numerics.sW_ix g a (d + 1) e) b)
    · simp +contextual only [Tf, sW_ex g a (mem_range.1 ha), ← mem_range, show ∀ d ∈ range 3, d + 1 ∈ range 4 by decide, zero_smul, zero_sub]; lin; /-> ⊢ -(1 / 2 * ∑ x ∈ range 3, ∑ x_1 ∈ range (Numerics.sW_ln g a (x + 1)), Numerics.sW_co g a (x + 1) x_1 * ov.f (DU_D g (Numerics.sW_ix g a (x + 1) x_1)) (bu g b)) = … -/ simp only [hSu_ok g _ (mem_range.1 hb)]
    --> ⊢ ∫ (x : Space), (-∑ A ∈ range 5, Numerics.ZA g A / ‖x - …‖) * ((bu g a).v x * (bu g b).v x) = -∑ e ∈ range (Numerics.nW_ln g (tri a b)), Numerics.nW_co g (tri a b) e * Numerics.hVu g (Numerics.nW_ix g (tri a b) e)
    · simp only [neg_mul, integral_neg, ← v_mul, pairU g ha hb, v_sum, v_smul, ← V, ← integral_const_mul]
      rw [← integral_finsetSum _ fun e _ => by have := (DU_D g ((Numerics.nW_ix g) (tri a b) e)).rapid; fun_prop]; congr 2; ext r; rw [mul_sum]; /-> r : Space  ⊢ ∑ i ∈ range (Numerics.nW_ln g (tri a b)), (∑ A ∈ range 5, Numerics.ZA g A / ‖r - …‖) * (Numerics.nW_co g (tri a b) i * (DU_D g (Numerics.nW_ix g (tri a b) i)).v r) = ∑ i ∈ range (Numerics.nW_ln g (tri a b)), Numerics.nW_co g (tri a b) i * ((∑ A ∈ range 5, Numerics.ZA g A / ‖r - !₂[Numerics.XA g A 0, Numerics.XA g A 1, Numerics.XA g A 2]‖) * (DU_D g (Numerics.nW_ix g (tri a b) i)).v r) -/ exact sum_congr rfl fun _ _ => mul_left_comm ..
  rw [e, e, form₁_sum_sum w.neg _ _ _ _ (fun a _ => T a) fun a _ => T a]; simp +contextual only [H, Numerics.hm1]; /-> ⊢ ∑ x_1 ∈ range mu, ∑ x_2 ∈ range mu, Numerics.Cu g (↑x) x_1 * Numerics.hu g x_1 x_2 * Numerics.Cu g (↑y) x_2 = ∑ b ∈ range mu, (∑ a ∈ range mu, Numerics.Cu g (↑x) a * Numerics.hu g a b) * Numerics.Cu g (↑y) b -/ tens
theorem lad_ok : ∑ s ∈ range 2, ∑ t ∈ range 2, ∑ i ∈ range 10, ∑ j ∈ range 10, (Numerics.ws g) s t * ∑ x ∈ range mu, ∑ y ∈ range mu, ∑ z ∈ range mu, ∑ w ∈ range mu, (Numerics.tn g) s t i j x y * (Numerics.tn g) s t i j z w * gE (mo g) x z y w / 268435456 ≤ (Numerics.Lad g) := by
  obtain ⟨L, hL⟩ : ∃ L : (ℕ → ℕ → ℝ) → ℝ, ∀ t, L t = ∑ a ∈ range mu, ∑ b ∈ range mu, t a b * ∑ c ∈ range mu, ∑ d ∈ range mu, t c d * gE (bu g) a c b d := ⟨_, fun _ => rfl⟩
  have sw (n) (f : ℕ → ℕ → ℝ) (h : ∀ p ∈ range n, ∀ q ∈ range n, f q p = f p q) : ∑ i ∈ range (Numerics.tr n), 2 * (Numerics.wq2 g) i * f (pp i) (pq i) = ∑ p ∈ range n, ∑ q ∈ range n, f p q := by
    rw [sum_tri]; refine sum_congr rfl fun i k => ?_
    --> i : ℕ;  k : i ∈ range (Numerics.tr n)
    --> ⊢ … = (if pp i = pq i then 1 / 2 else 1) * (f (pp i) (pq i) + f (pq i) (pp i))
    have := pp_lt (mem_range.1 k); rw [h _ (mem_range.2 this.1) _ (mem_range.2 this.2), Numerics.wq2]; /-> this : pp i < n ∧ pq i < n  ⊢ (2 * if pp i = pq i then 1 / 2 else 1) * f (pp i) (pq i) = (if pp i = pq i then 1 / 2 else 1) * (f (pp i) (pq i) + f (pp i) (pq i)) -/ ring
  trans ∑ k ∈ range nco, L ((Numerics.uA g) · · k)
  --> ⊢ … ≤ ∑ k ∈ range nco, L fun x1 x2 => Numerics.uA g x1 x2 k
  · obtain ⟨F, hF⟩ : ∃ F : ℕ → ℕ → ℕ → ℕ → ℝ, ∀ s t i j, (Numerics.ws g) s t * ∑ x ∈ range mu, ∑ y ∈ range mu, ∑ z ∈ range mu, ∑ w ∈ range mu, (Numerics.tn g) s t i j x y * (Numerics.tn g) s t i j z w * gE (mo g) x z y w / 268435456 = F s t i j := ⟨_, fun _ _ _ _ => rfl⟩
    have e (k) : L ((Numerics.uA g) · · k) = 2 * (Numerics.wq2 g) k * F (pp k % 2) (pq k % 2) (pp k / 2) (pq k / 2) := by
      have a (x y) : (Numerics.tc g) k x y = (Numerics.tn g) (pp k % 2) (pq k % 2) (pp k / 2) (pq k / 2) x y * (Numerics.wcs g) k := e_top (((tn_gr g _ _ _ _ _ _).mr _).cast (by unfold Numerics.pco; omega)) rfl
      have b : 2 * (Numerics.wq2 g) k * (Numerics.ws g) (pp k % 2) (pq k % 2) = (Numerics.wcs g) k ^ 2 * 268435456 := by
        rw [Numerics.wcs, div_pow, sq_sqrt (by unfold Numerics.wq2 Numerics.ws; positivity)]; /-> ⊢ … = 2 * Numerics.wq2 g k * Numerics.ws g (pp k % 2) (pq k % 2) / 16384 ^ 2 * 268435456 -/ ring
      rw [← hF, ← mul_assoc, b]; simp only [hL, uA_eq, uB_eq, tcc_eq, a, gE_mo]; tens
    have s20 (f : ℕ → ℕ → ℝ) : ∑ p ∈ range 20, f (p % 2) (p / 2) = ∑ i ∈ range 10, ∑ s ∈ range 2, f s i := sum_range_div_mod 10 2 fun i s => f s i
    simp only [hF, e, Numerics.nco]; rw [sw 20 (fun p q => F (p % 2) (q % 2) (p / 2) (q / 2)) fun p hp q hq => by
      --> p : ℕ;  hp : p ∈ range 20;  q : ℕ;  hq : q ∈ range 20
      --> ⊢ F (q % 2) (p % 2) (q / 2) (p / 2) = F (p % 2) (q % 2) (p / 2) (q / 2)
      have k := fun x (a : x ∈ range mu) y (b : y ∈ range mu) => (a_tn g (q / 2) (by grind) (p / 2) (by grind) (q % 2) (by omega) (p % 2) (by omega) x (mem_range.1 a) y (mem_range.1 b)).1
      --> k : ∀ x ∈ range mu, ∀ y ∈ range mu, Numerics.tn g (q % 2) (p % 2) (q / 2) (p / 2) x y = Numerics.tn g (p % 2) (q % 2) (p / 2) (q / 2) y x
      simp +contextual only [← hF, k, Numerics.ws, @eq_comm _ (q % 2)]; congr 1; tens [gE2 (mo g)], s20 fun s i => ∑ q ∈ range 20, F s (q % 2) i (q / 2)]
    --> ⊢ ∑ x ∈ range 2, ∑ x_1 ∈ range 2, ∑ x_2 ∈ range 10, ∑ x_3 ∈ range 10, F x x_1 x_2 x_3 ≤ ∑ i ∈ range 10, ∑ s ∈ range 2, ∑ q ∈ range 20, F s (q % 2) i (q / 2)
    simp only [fun s i => s20 fun t j => F s t i j]; /-> ⊢ … ≤ ∑ x ∈ range 10, ∑ x_1 ∈ range 2, ∑ i ∈ range 10, ∑ s ∈ range 2, F x_1 s x i -/ tens
  --> ⊢ (∑ k ∈ range nco, L fun x1 x2 => Numerics.uA g x1 x2 k) ≤ Numerics.Lad g
  have e1 : ∑ P ∈ range mq, 2 * (Numerics.wq2 g) P * (Numerics.LaP g) P = ∑ a ∈ range mu, ∑ c ∈ range mu, ∑ b ∈ range mu, ∑ d ∈ range mu, (Numerics.Eu g) (tri a c) (tri b d) * ∑ k ∈ range nco, (Numerics.un g) a b k * (Numerics.un g) c d k := by
    rw [← sw mu _ fun a ha c hc => by simp +contextual only [Eu_ok g ha hc, Eu_ok g hc ha]; tens [gE1 (bu g), gE2 (bu g)]]; simp only [LaP_eq, unn_eq, tri_pp]; /-> ⊢ ∑ x ∈ range mq, 2 * Numerics.wq2 g x * ∑ x_1 ∈ range mu, ∑ x_2 ∈ range mu, Numerics.Eu g x (tri x_1 x_2) * ∑ cc ∈ range nco, Numerics.un g (pp x) x_1 cc * Numerics.un g (pq x) x_2 cc = ∑ x ∈ range (Numerics.tr mu), 2 * Numerics.wq2 g x * ∑ x_1 ∈ range mu, ∑ x_2 ∈ range mu, Numerics.Eu g x (tri x_1 x_2) * ∑ cc ∈ range nco, Numerics.un g (pp x) x_1 cc * Numerics.un g (pq x) x_2 cc -/ rfl
  have e2 : ∑ P ∈ range mq, 2 * (Numerics.wq2 g) P * (Numerics.LaF g) P = ∑ a ∈ range mu, ∑ c ∈ range mu, ∑ b ∈ range mu, ∑ d ∈ range mu, (Numerics.Eu g) (tri a c) (tri b d) * (Numerics.Eu g) (tri a c) (tri b d) := by
    rw [← sw mu _ fun a ha c hc => by rw [tri_comm]]; simp only [LaF_eq, tri_pp]; /-> ⊢ ∑ x ∈ range mq, 2 * Numerics.wq2 g x * ∑ b ∈ range mu, ∑ d ∈ range mu, Numerics.Eu g x (tri b d) * Numerics.Eu g x (tri b d) = ∑ x ∈ range (Numerics.tr mu), 2 * Numerics.wq2 g x * ∑ b ∈ range mu, ∑ d ∈ range mu, Numerics.Eu g x (tri b d) * Numerics.Eu g x (tri b d) -/ rfl
  obtain ⟨δ, hδ⟩ : ∃ δ : ℕ → ℕ → ℕ → ℝ, ∀ a b k, (Numerics.uA g) a b k = δ a b k + (Numerics.un g) a b k / 134217728 := ⟨fun a b k => _ - _, fun _ _ _ => (sub_add_cancel ..).symm⟩
  have p1 : 0 ≤ ∑ k ∈ range nco, L (fun a b => (Numerics.un g) a b k / 134217728 - 1000 * δ a b k) / 1000 := sum_nonneg fun k _ => div_nonneg (hL _ ▸ kerC_pos mu (bu g) _) (by norm_num)
  have p2 : 0 ≤ ∑ a ∈ range mu, ∑ b ∈ range mu, ∑ c ∈ range mu, ∑ d ∈ range mu, (10000000000000 * ((∑ k ∈ range nco, δ a b k ^ 2) * ∑ k ∈ range nco, δ c d k ^ 2) + gE (bu g) a c b d ^ 2 / 10000000000000 - 2 * (∑ k ∈ range nco, δ a b k * δ c d k) * gE (bu g) a c b d) :=
    sum_nonneg fun a _ => sum_nonneg fun b _ => sum_nonneg fun c _ => sum_nonneg fun d _ => by
      --> a : ℕ;  x✝³ : a ∈ range mu;  b : ℕ;  x✝² : b ∈ range mu;  c : ℕ;  x✝¹ : c ∈ range mu;  d : ℕ
      --> x✝ : d ∈ range mu
      --> ⊢ 0 ≤ 10000000000000 * ((∑ k ∈ range nco, δ a b k ^ 2) * ∑ k ∈ range nco, δ c d k ^ 2) + gE (bu g) a c b d ^ 2 / 10000000000000 - (2 * ∑ k ∈ range nco, δ a b k * δ c d k) * gE (bu g) a c b d
      linarith [sum_mul_sq_le_sq_mul_sq (range nco) (δ a b) (δ c d), sq_nonneg (10000000000000 * (∑ k ∈ range nco, δ a b k * δ c d k) - gE (bu g) a c b d)]
  refine (le_add_of_nonneg_right (add_nonneg p1 (mul_nonneg (show (0 : ℝ) ≤ 1001 / 2 by norm_num) p2))).trans ?_
  --> ⊢ … + (∑ k ∈ range nco, (L fun a b => Numerics.un g a b k / 134217728 - 1000 * δ a b k) / 1000 + 1001 / 2 * ∑ a ∈ range mu, ∑ b ∈ range mu, ∑ c ∈ range mu, ∑ d ∈ range mu, (10000000000000 * ((∑ k ∈ range nco, δ a b k ^ 2) * ∑ k ∈ range nco, δ c d k ^ 2) + gE (bu g) a c b d ^ 2 / 10000000000000 - (2 * ∑ k ∈ range nco, δ a b k * δ c d k) * gE (bu g) a c b d)) ≤ Numerics.Lad g
  rw [Lad_eq, e1, e2]; simp +contextual only [LaE_eq, hδ, add_sub_cancel_right, Eu_ok, hL]; clear * -; tens
end TN
end
end

-- Module Upper
section
set_option maxHeartbeats 250000
noncomputable section
namespace TN
open Finset QM Real
open Numerics (mu)
theorem mf_add (a b x y : ℝ) (p : a = x) (q : b = y) : a + b = x + y := by rw [p, q]
theorem mf_sub (a b x : ℝ) (p : a + -b = x) : a - b = x := p
theorem mf_neg (a x : ℝ) (p : -1 * a = x) : -a = x := by linarith
theorem mf_div (a b x : ℝ) (p : a * b⁻¹ = x) : a / b = x := p
theorem mf_mul (a b x y z : ℝ) (p : a = x) (q : b = y) (r : x * y = z) : a * b = z := by rw [p, q, r]
theorem mf_al (a b c x y : ℝ) (p : a * c = x) (q : b * c = y) : (a + b) * c = x + y := by rw [add_mul, p, q]
theorem mf_ar (a b c x y : ℝ) (p : c * a = x) (q : c * b = y) : c * (a + b) = x + y := by rw [mul_add, p, q]
theorem mf_sl {ι : Type} (s : Finset ι) (f g : ι → ℝ) (c : ℝ) (h : ∀ i, f i * c = g i) : s.sum f * c = s.sum g := by rw [sum_mul]; exact sc _ _ _ h
theorem mf_sr {ι : Type} (s : Finset ι) (f g : ι → ℝ) (c : ℝ) (h : ∀ i, c * f i = g i) : c * s.sum f = s.sum g := by rw [mul_sum]; exact sc _ _ _ h
theorem mf_sa {ι : Type} (s : Finset ι) (f g : ι → ℝ) (x y : ℝ) (p : s.sum f = x) (q : s.sum g = y) : ∑ i ∈ s, (f i + g i) = x + y := by rw [sum_add_distrib, p, q]
theorem mf_s {ι : Type} (s : Finset ι) (f g : ι → ℝ) (x : ℝ) (h : ∀ i, f i = g i) (p : s.sum g = x) : s.sum f = x := (sc _ _ _ h).trans p
theorem mf_two (f : Fin 2 → ℝ) (x : ℝ) (p : f 0 + f 1 = x) : univ.sum f = x := (Fin.sum_univ_two f).trans p
section
open Lean Meta Elab Tactic
def fMul (mul : Expr) : Nat → Expr → Expr → MetaM (Expr × Expr)
  | 0, _, _ => throwError "deep"
  | n + 1, a, b => do
    if a.isAppOfArity ``HAdd.hAdd 6 then
      let (x, p) ← fMul mul n (a.getArg! 4) b
      let (y, q) ← fMul mul n a.appArg! b
      return (mkApp2 a.appFn!.appFn! x y, mkAppN (mkConst ``mf_al) #[a.getArg! 4, a.appArg!, b, x, y, p, q])
    else if b.isAppOfArity ``HAdd.hAdd 6 then
      let (x, p) ← fMul mul n a (b.getArg! 4)
      let (y, q) ← fMul mul n a b.appArg!
      return (mkApp2 b.appFn!.appFn! x y, mkAppN (mkConst ``mf_ar) #[b.getArg! 4, b.appArg!, a, x, y, p, q])
    else if a.isAppOfArity ``Finset.sum 5 then
      withLocalDeclD `i (a.getArg! 0) fun i => do
        let (x, p) ← fMul mul n (a.appArg!.beta #[i]) b
        let g ← mkLambdaFVars #[i] x
        return (mkApp a.appFn! g, mkAppN (mkConst ``mf_sl) #[a.getArg! 0, a.getArg! 3, a.appArg!, g, b, ← mkLambdaFVars #[i] p])
    else if b.isAppOfArity ``Finset.sum 5 then
      withLocalDeclD `i (b.getArg! 0) fun i => do
        let (x, p) ← fMul mul n a (b.appArg!.beta #[i])
        let g ← mkLambdaFVars #[i] x
        return (mkApp b.appFn! g, mkAppN (mkConst ``mf_sr) #[b.getArg! 0, b.getArg! 3, b.appArg!, g, a, ← mkLambdaFVars #[i] p])
    else return (mkApp2 mul a b, mkApp2 (mkConst ``Eq.refl [1]) (mkConst ``Real) (mkApp2 mul a b))
def fSum (d : Bd) : Nat → Expr → MetaM (Expr × Expr)
  | 0, _ => throwError "deep"
  | n + 1, a => do
    if a.isAppOfArity ``HAdd.hAdd 6 then
      let (x, p) ← fSum d n (a.getArg! 4)
      let (y, q) ← fSum d n a.appArg!
      return (mkApp2 a.appFn!.appFn! x y, mkAppN (mkConst ``mf_sa) #[d.ty, d.s, ← mkLambdaFVars #[d.x] (a.getArg! 4), ← mkLambdaFVars #[d.x] a.appArg!, x, y, p, q])
    else
      let r ← mkS [d] a
      return (r, mkApp2 (mkConst ``Eq.refl [1]) (mkConst ``Real) r)
def fAll (two : Bool) (rs : Array Expr) : Nat → Expr → MetaM (Expr × Expr)
  | 0, _ => throwError "deep"
  | n + 1, e => do
    let e := e.consumeMData.headBeta
    let via (h : Expr) : MetaM (Expr × Expr) := do
      let (x, p) ← fAll two rs n ((← inferType h).bindingBody!.bindingDomain!.getArg! 1)
      return (x, mkApp2 h x p)
    if e.isAppOfArity ``HAdd.hAdd 6 then
      let (x, p) ← fAll two rs n (e.getArg! 4)
      let (y, q) ← fAll two rs n e.appArg!
      return (mkApp2 e.appFn!.appFn! x y, mkAppN (mkConst ``mf_add) #[e.getArg! 4, e.appArg!, x, y, p, q])
    else if e.isAppOfArity ``HMul.hMul 6 then
      let (x, p) ← fAll two rs n (e.getArg! 4)
      let (y, q) ← fAll two rs n e.appArg!
      let (z, r) ← fMul e.appFn!.appFn! 200 x y
      return (z, mkAppN (mkConst ``mf_mul) #[e.getArg! 4, e.appArg!, x, y, z, p, q, r])
    else if e.isAppOfArity ``HSub.hSub 6 then via (mkApp2 (mkConst ``mf_sub) (e.getArg! 4) e.appArg!)
    else if e.isAppOfArity ``HDiv.hDiv 6 then via (mkApp2 (mkConst ``mf_div) (e.getArg! 4) e.appArg!)
    else if e.isAppOfArity ``Neg.neg 3 && !e.appArg!.isAppOf ``OfNat.ofNat then via (mkApp (mkConst ``mf_neg) e.appArg!)
    else if e.isAppOfArity ``Finset.sum 5 then
      if two && (e.getArg! 0).isAppOfArity ``Fin 1 && (e.getArg! 0).appArg!.nat? == some 2 then via (mkApp (mkConst ``mf_two) e.appArg!) else
      withLocalDeclD `i (e.getArg! 0) fun i => do
        let (x, p) ← fAll two rs n (e.appArg!.beta #[i])
        let (y, q) ← fSum ⟨i, e.getArg! 0, e.getArg! 3, e.appFn!⟩ 200 x
        return (y, mkAppN (mkConst ``mf_s) #[e.getArg! 0, e.getArg! 3, e.appArg!, ← mkLambdaFVars #[i] x, y, ← mkLambdaFVars #[i] p, q])
    else
      for s in rs do
        let (ms, _, t) ← forallMetaTelescope (← inferType s)
        if (t.getArg! 1).getAppFn == e.getAppFn then
          if ← withReducibleAndInstances (isDefEq (t.getArg! 1) e) then return (← instantiateMVars t.appArg!, ← instantiateMVars (mkAppN s ms))
      return (e.replace fun x => if x.isAppOfArity ``Fin.val 2 then x.appArg!.nat?.map mkNatLit else none, mkApp2 (mkConst ``Eq.refl [1]) (mkConst ``Real) e)
theorem mf_eq (a b x y : ℝ) (p : a = x) (q : b = y) (r : x = y) : a = b := by rw [p, q, r]
elab "mflat" k:num "[" ts:term,* "]" : tactic => withMainContext do
  let rs ← ts.getElems.mapM fun t => do instantiateMVars (← elabTerm t none)
  let g ← getMainGoal
  let t := (← instantiateMVars (← g.getType)).consumeMData
  let (x, p) ← fAll (k.getNat == 2) rs 200 (t.getArg! 1)
  let (y, q) ← fAll (k.getNat == 2) rs 200 t.appArg!
  let m ← mkFreshExprSyntheticOpaqueMVar (mkApp2 t.appFn!.appFn! x y)
  g.assign (mkAppN (mkConst ``mf_eq) #[t.getArg! 1, t.appArg!, x, y, p, q, m])
  replaceMainGoal [m.mvarId!]
def gHash : Nat → Expr → UInt64
  | 0, _ => 0
  | n + 1, e =>
    let e := e.consumeMData
    if e.isLambda then gHash n e.bindingBody!
    else if e.isAppOfArity ``OfNat.ofNat 3 then (e.getArg! 1).hash
    else if e.isAppOfArity ``Finset.sum 5 then mixHash (gHash n (e.getArg! 0)) (gHash n e.appArg!)
    else if e.isAppOfArity ``HMul.hMul 6 then mixHash (gHash n (e.getArg! 4)) (gHash n e.appArg!)
    else e.getAppArgs.foldl (fun h a => mixHash h (gHash n a)) e.getAppFn.hash
def gSums : Nat → Expr → Array Expr → Array Expr
  | 0, _, r => r
  | n + 1, e, r => if e.isAppOfArity ``Finset.sum 5 then r.push e else e.getAppArgs.foldl (fun r a => gSums n a r) r
elab "gsums" : tactic => withMainContext do
  let g ← getMainGoal
  let t := (← instantiateMVars (← g.getType)).consumeMData
  let mut hs : Array UInt64 := #[]
  let mut es : Array Expr := #[]
  for e in gSums 1000 t #[] do
    let h := gHash 100 e
    unless hs.contains h do
      hs := hs.push h
      es := es.push e
  let ks := hs
  let t' ← withLocalDeclsDND (es.map fun _ => (`x, mkConst ``Real)) fun xs =>
    mkForallFVars xs (t.replace fun e => if e.isAppOfArity ``Finset.sum 5 then some xs[ks.idxOf (gHash 100 e)]! else none)
  let m ← mkFreshExprSyntheticOpaqueMVar t'
  g.assign (mkAppN m es)
  replaceMainGoal [(← m.mvarId!.introN es.size).2]
end
variable (g : ℕ) [k0 : OkUp g]
include k0
set_option maxHeartbeats 6000000 in
theorem upper_ok : (molecule 19 10 (nucleiOf 5 (Numerics.ZA g) (Numerics.XA g))).groundEnergy < (Numerics.upper g) := by
  have O (i) (h : i < 10) := (a_oi g i h i h).1
  --> O : ∀ i < 10, Numerics.oi g i < mu
  obtain ⟨o, ho⟩ : ∃ o : ℕ → Fin mu, ∀ i ∈ range 10, (Numerics.oi g) i = o i := ⟨fun i => ⟨(Numerics.oi g) (i % 10), O _ (by omega)⟩, fun i h => by simp [Nat.mod_eq_of_lt (mem_range.1 h)]⟩
  have inj : ∀ i ∈ range 10, ∀ j ∈ range 10, (o i = o j ↔ i = j) := fun i a j b => ⟨fun h => (a_oi g i (mem_range.1 a) j (mem_range.1 b)).2.resolve_left (by simp [ho i a, ho j b, h]), congrArg _⟩
  obtain ⟨u, sy, z, e⟩ : ∃ u : Fin 2 → Fin 2 → ℕ → ℕ → ℕ → ℕ → ℝ, (∀ s t i j a b, u s t i j a b = u t s j i b a) ∧
      (∀ s t, ∀ i < 10, ∀ j < 10, ∀ a b : Fin mu, u s t i j a b ≠ 0 → 2 * i + s < 19 ∧ ∀ k : ℕ, 2 * k + s < 19 → a ≠ o k) ∧
      ∀ s t : Fin 2, ∀ i ∈ range 10, ∀ j ∈ range 10, ∀ a b : Fin mu, (Numerics.tn g) s t i j a b = 16384 * (u s t i j a b - if s = t then u s t i j b a else 0) := by
    refine ⟨fun s t i j a b => ((Numerics.tn g) s t i j a b + (Numerics.tn g) t s j i b a) / 32768 / if s = t then 2 else 1, fun s t i j a b => by simp only [@eq_comm _ t s, add_comm], fun s t i hi j hj a b k => ?_, fun s t i hi j hj a b => ?_⟩
    --> s t : Fin 2;  i : ℕ;  hi : i < 10;  j : ℕ;  hj : j < 10;  a b : Fin mu
    --> k : (fun s t i j a b => (Numerics.tn g (↑s) (↑t) i j a b + Numerics.tn g (↑t) (↑s) j i b a) / 32768 / if s = t then 2 else 1) s t i j ↑a ↑b ≠ 0
    --> ⊢ 2 * i + ↑s < 19 ∧ ∀ (k : ℕ), 2 * k + ↑s < 19 → a ≠ o k
    · obtain ⟨p, _, q⟩ := a_tn g i hi j hj s s.2 t t.2 a a.2 b b.2
      --> p : Numerics.tn g (↑s) (↑t) i j ↑a ↑b = Numerics.tn g (↑t) (↑s) j i ↑b ↑a
      --> left✝ : ↑s ≠ ↑t ∨ Numerics.tn g (↑s) (↑t) i j ↑a ↑b = -Numerics.tn g (↑s) (↑t) i j ↑b ↑a
      --> q : Numerics.tn g (↑s) (↑t) i j ↑a ↑b = 0 ∨ 2 * i + ↑s < 19 ∧ ∀ k < 10, 19 ≤ 2 * k + ↑s ∨ ↑a ≠ Numerics.oi g k
      obtain ⟨x, y⟩ := q.resolve_left fun h => k (by simp [← p, h])
      --> x : 2 * i + ↑s < 19;  y : ∀ k < 10, 19 ≤ 2 * k + ↑s ∨ ↑a ≠ Numerics.oi g k
      exact ⟨x, fun k h c => (y k (by omega)).resolve_left (by omega) (by rw [c, ho k (by grind)])⟩
    --> s t : Fin 2;  i : ℕ;  hi : i ∈ range 10;  j : ℕ;  hj : j ∈ range 10;  a b : Fin mu
    --> ⊢ Numerics.tn g (↑s) (↑t) i j ↑a ↑b = 16384 * ((fun s t i j a b => (Numerics.tn g (↑s) (↑t) i j a b + Numerics.tn g (↑t) (↑s) j i b a) / 32768 / if s = t then 2 else 1) s t i j ↑a ↑b - if s = t then (fun s t i j a b => (Numerics.tn g (↑s) (↑t) i j a b + Numerics.tn g (↑t) (↑s) j i b a) / 32768 / if s = t then 2 else 1) s t i j ↑b ↑a else 0)
    · obtain ⟨p, q, _⟩ := a_tn g i (mem_range.1 hi) j (mem_range.1 hj) s s.2 t t.2 a a.2 b b.2
      --> p : Numerics.tn g (↑s) (↑t) i j ↑a ↑b = Numerics.tn g (↑t) (↑s) j i ↑b ↑a
      --> q : ↑s ≠ ↑t ∨ Numerics.tn g (↑s) (↑t) i j ↑a ↑b = -Numerics.tn g (↑s) (↑t) i j ↑b ↑a
      --> right✝ : Numerics.tn g (↑s) (↑t) i j ↑a ↑b = 0 ∨ 2 * i + ↑s < 19 ∧ ∀ k < 10, 19 ≤ 2 * k + ↑s ∨ ↑a ≠ Numerics.oi g k
      have r := (a_tn g i (mem_range.1 hi) j (mem_range.1 hj) s s.2 t t.2 b b.2 a a.2).1
      --> r : Numerics.tn g (↑s) (↑t) i j ↑b ↑a = Numerics.tn g (↑t) (↑s) j i ↑a ↑b
      dsimp only; rw [← p, ← r]; split
      --> h✝ : s = t
      --> ⊢ Numerics.tn g (↑s) (↑t) i j ↑a ↑b = 16384 * ((Numerics.tn g (↑s) (↑t) i j ↑a ↑b + Numerics.tn g (↑s) (↑t) i j ↑a ↑b) / 32768 / 2 - (Numerics.tn g (↑s) (↑t) i j ↑b ↑a + Numerics.tn g (↑s) (↑t) i j ↑b ↑a) / 32768 / 2)
      · next h => rw [q.resolve_left (by simp [h])]; /-> h : s = t  ⊢ -Numerics.tn g (↑s) (↑t) i j ↑b ↑a = 16384 * ((-Numerics.tn g (↑s) (↑t) i j ↑b ↑a + -Numerics.tn g (↑s) (↑t) i j ↑b ↑a) / 32768 / 2 - …) -/ ring
      --> h✝ : ¬s = t
      --> ⊢ Numerics.tn g (↑s) (↑t) i j ↑a ↑b = 16384 * ((Numerics.tn g (↑s) (↑t) i j ↑a ↑b + Numerics.tn g (↑s) (↑t) i j ↑a ↑b) / 32768 / 1 - 0)
      · ring
  refine cid _ (mo g) (orb g) o (fun i a j b => (inj i (mem_range.2 a) j (mem_range.2 b)).1) u sy z ?_
  have J (i j x y) : (Numerics.Ju g) i j x y = gE (mo g) x y ((Numerics.oi g) i) ((Numerics.oi g) j) := by simp +contextual only [Ju_eq, Jb_eq, Ja_eq, Qu_eq, Co_eq, Eu_ok, gE_mo]; /-> ⊢ ∑ x_1 ∈ range mu, Numerics.Cu g y x_1 * ∑ x_2 ∈ range mu, Numerics.Cu g x x_2 * ∑ x ∈ range mu, Numerics.Cu g (Numerics.oi g j) x * ∑ x_3 ∈ range mu, Numerics.Cu g (Numerics.oi g i) x_3 * gE (bu g) x_2 x_1 x x_3 = ∑ a ∈ range mu, ∑ b ∈ range mu, ∑ c ∈ range mu, ∑ d ∈ range mu, Numerics.Cu g x a * Numerics.Cu g y b * Numerics.Cu g (Numerics.oi g i) c * Numerics.Cu g (Numerics.oi g j) d * gE (bu g) a b c d -/ tens [gE1 (bu g), gE2 (bu g)]
  have K (i j x y) : (Numerics.Ku g) i j x y = gE (mo g) x ((Numerics.oi g) i) y ((Numerics.oi g) j) := by simp +contextual only [Ku_eq, Kb_eq, Ka_eq, Qu_eq, Co_eq, Eu_ok, gE_mo]; /-> ⊢ ∑ x_1 ∈ range mu, Numerics.Cu g y x_1 * ∑ x_2 ∈ range mu, Numerics.Cu g x x_2 * ∑ x ∈ range mu, Numerics.Cu g (Numerics.oi g i) x * ∑ x_3 ∈ range mu, Numerics.Cu g (Numerics.oi g j) x_3 * gE (bu g) x_2 x x_1 x_3 = ∑ a ∈ range mu, ∑ b ∈ range mu, ∑ c ∈ range mu, ∑ d ∈ range mu, Numerics.Cu g x a * Numerics.Cu g (Numerics.oi g i) b * Numerics.Cu g y c * Numerics.Cu g (Numerics.oi g j) d * gE (bu g) a b c d -/ tens
  have M (s i j x y) : (Numerics.tm g) s i j x y = (Numerics.tn g) s (1 - s) i j y x := by
    unfold Numerics.tm Numerics.tm_n; split; rfl; /-> h✝ : ¬(Numerics.po g i + Numerics.po g j + Numerics.pu g x + Numerics.pu g y) % 2 = 0  ⊢ Numerics.ival 16384 16384 = Numerics.tn g s (1 - s) i j y x -/ rw [ival_self, tn_gr g _ _ _ _ _ _ (by omega)]
  have U := a_upper g; rw [upfun_eq, Etot_eq] at U
  --> U : Numerics.E0u g * Numerics.Nu g + Numerics.E1u g + (Numerics.E2u g + Numerics.E3u g) / 268435456 + Numerics.Lad g - Numerics.upper g * Numerics.Nu g < 0
  --> ⊢ (long)
  have L := lad_ok g
  --> L : ∑ s ∈ range 2, ∑ t ∈ range 2, ∑ i ∈ range 10, ∑ j ∈ range 10, Numerics.ws g s t * ∑ x ∈ range mu, ∑ y ∈ range mu, ∑ z ∈ range mu, ∑ w ∈ range mu, Numerics.tn g s t i j x y * Numerics.tn g s t i j z w * gE (mo g) x z y w / 268435456 ≤ Numerics.Lad g
  --> ⊢ (long)
  replace e (s t : Fin 2) (i j : Fin 10) := e s t i (mem_range.2 i.2) j (mem_range.2 j.2)
  --> e : ∀ (s t : Fin 2) (i j : Fin 10) (a b : Fin mu), Numerics.tn g ↑s ↑t ↑i ↑j ↑a ↑b = 16384 * (u s t ↑i ↑j ↑a ↑b - if s = t then u s t ↑i ↑j ↑b ↑a else 0)
  --> ⊢ (long)
  replace ho (i : Fin 10) := ho i (mem_range.2 i.2)
  --> ho : ∀ (i : Fin 10), Numerics.oi g ↑i = ↑(o ↑i)  ⊢ (long)
  replace inj (i j : Fin 10) := (inj i (mem_range.2 i.2) j (mem_range.2 j.2)).trans Fin.val_inj
  --> inj : ∀ (i j : Fin 10), o ↑i = o ↑j ↔ i = j  ⊢ (long)
  have dko (i j : Fin 10) : dk (o i) (o j) = dk i j := by simp only [dk, inj]
  simp only [Fin.forall_fin_two, Fin.val_zero, Fin.val_one, zero_ne_one, one_ne_zero, if_true, if_false, sub_zero] at e
  --> e : ((∀ (i j : Fin 10) (a b : Fin mu), Numerics.tn g 0 0 ↑i ↑j ↑a ↑b = 16384 * (u 0 0 ↑i ↑j ↑a ↑b - u 0 0 ↑i ↑j ↑b ↑a)) ∧ ∀ (i j : Fin 10) (a b : Fin mu), Numerics.tn g 0 1 ↑i ↑j ↑a ↑b = 16384 * u 0 1 ↑i ↑j ↑a ↑b) ∧ (∀ (i j : Fin 10) (a b : Fin mu), Numerics.tn g 1 0 ↑i ↑j ↑a ↑b = 16384 * u 1 0 ↑i ↑j ↑a ↑b) ∧ ∀ (i j : Fin 10) (a b : Fin mu), Numerics.tn g 1 1 ↑i ↑j ↑a ↑b = 16384 * (u 1 1 ↑i ↑j ↑a ↑b - u 1 1 ↑i ↑j ↑b ↑a)
  --> ⊢ (long)
  have s2 (f : ℕ → ℝ) : ∑ s ∈ range 2, f s = f 0 + f 1 := by simp [sum_range_succ]
  have eN : cN (TU mu o u) = (Numerics.Nu g) := by
    simp only [Nu_eq, Hu_eq, Numerics.s2_, Numerics.n10, s2, sum_range (n := mu), sum_range (n := 10), e, Numerics.ws, zero_ne_one, one_ne_zero, if_true, if_false, cN, TU, Fintype.sum_prod_type]
    simp +singlePass only [dk_ite]; mflat 0 []; kelim; mflat 0 [dko]; kelim; mflat 0 [@dk_self]
    mflat 2 []; tcanon [sy]; ring1
  refine lt_of_eq_of_lt (b := (Numerics.E0u g) * (Numerics.Nu g) + (Numerics.E1u g) + ((Numerics.E2u g) + (Numerics.E3u g)) / 268435456 + ∑ s ∈ range 2, ∑ t ∈ range 2, ∑ i ∈ range 10, ∑ j ∈ range 10, (Numerics.ws g) s t * ∑ x ∈ range mu, ∑ y ∈ range mu, ∑ z ∈ range mu, ∑ w ∈ range mu, (Numerics.tn g) s t i j x y * (Numerics.tn g) s t i j z w * gE (mo g) x z y w / 268435456) ?_ (by rw [eN]; /-> ⊢ Numerics.E0u g * Numerics.Nu g + Numerics.E1u g + (Numerics.E2u g + Numerics.E3u g) / 268435456 + ∑ s ∈ range 2, ∑ t ∈ range 2, ∑ i ∈ range 10, ∑ j ∈ range 10, Numerics.ws g s t * ∑ x ∈ range mu, ∑ y ∈ range mu, ∑ z ∈ range mu, ∑ w ∈ range mu, Numerics.tn g s t i j x y * Numerics.tn g s t i j z w * gE (mo g) x z y w / 268435456 < Numerics.upper g * Numerics.Nu g -/ linarith only [U, L])
  have hs (x y : Fin mu) : (Numerics.hm g) x y = (Numerics.hm g) y x := by rw [← hm_ok, ← hm_ok, form₁_comm]
  simp only [E0u_eq, E1u_eq, E2u_eq, E3u_eq, Fu_eq, Gu_eq, Gv_eq, Hu_eq, J, K, M]
  rw [show Numerics.s2_ = 2 from rfl, show Numerics.n10 = 10 from rfl]
  simp (maxSteps := 10000000) +singlePass only [s2, sum_range (n := mu), sum_range (n := 10)]
  simp (maxSteps := 10000000) only [Nat.sub_self, Nat.sub_zero, e, ho, Numerics.ws, zero_ne_one, one_ne_zero, if_true, if_false]
  rw [show (fun (s : Fin 2) (i : ℕ) => if 2 * i + s < 19 then (1 : ℝ) else 0) = fun (s : Fin 2) i => (Numerics.wo g) s i from rfl]
  rw [show nuclearRepulsion (nucleiOf 5 (Numerics.ZA g) (Numerics.XA g)) = (Numerics.enuc g) from nuclearRepulsion_nucleiOf]
  have ge (a b c d) := (gE.eq_1 (mo g) a b c d).symm
  --> ge : ∀ (a b c d : ℕ), kerC.f ((mo g a).mul (mo g b)) ((mo g c).mul (mo g d)) = gE (mo g) a b c d
  --> ⊢ (long)
  unfold cΓ; rw [eN]; unfold cD cG
  simp (maxSteps := 10000000) +singlePass only [hm_ok, ge, Fintype.sum_prod_type]
  have tu (a s b t c r d q) := TU.eq_1 mu o u (a, s) (b, t) (c, r) (d, q)
  have ru (w a s b t) := RU.eq_1 mu o w (a, s) (b, t)
  --> ru : ∀ (w : Fin 2 → ℕ → ℝ) (a : Fin mu) (s : Fin 2) (b : Fin mu) (t : Fin 2), RU mu o w (a, s) (b, t) = ∑ i ∈ range 10, if (a, s).1 = o i then if (b, t).1 = o i then if (b, t).2 = (a, s).2 then w (a, s).2 i else 0 else 0 else 0
  --> ⊢ (long)
  simp only [sum_range (n := 10), dk_ite] at tu ru
  --> tu : ∀ (a : Fin mu) (s : Fin 2) (b : Fin mu) (t : Fin 2) (c : Fin mu) (r : Fin 2) (d : Fin mu) (q : Fin 2), TU mu o u (a, s) (b, t) (c, r) (d, q) = ∑ i, ∑ i_1, dk a (o ↑i) * (dk b (o ↑i_1) * (dk r s * (dk q t * u s t ↑i ↑i_1 ↑c ↑d) - dk q s * (dk r t * u s t ↑i ↑i_1 ↑d ↑c)))
  --> ru : ∀ (w : Fin 2 → ℕ → ℝ) (a : Fin mu) (s : Fin 2) (b : Fin mu) (t : Fin 2), RU mu o w (a, s) (b, t) = ∑ i, dk a (o ↑i) * (dk b (o ↑i) * (dk t s * w s ↑i))
  --> ⊢ (long)
  simp (maxSteps := 10000000) +singlePass only [tu, ru]
  clear * - sy hs dko
  mflat 0 []; kelim; mflat 0 [dko]; kelim; mflat 0 [@dk_self]
  mflat 2 []; tcanon [sy, hs, gE1 (mo g), gE2 (mo g)]; gsums; ring1
end TN
end
end

-- Module Main
def Main.Facts : Prop :=
  (Numerics.«ng» = (2 : ℕ)) ∧
  (((-(2.04454 : ℝ)) ≤ ((Numerics.«lower» (0 : ℕ)) - (Numerics.«upper» (1 : ℕ)))) ∧ (((Numerics.«upper» (0 : ℕ)) - (Numerics.«lower» (1 : ℕ))) ≤ (2.08219 : ℝ))) ∧
  True
theorem Facts.Core (h : _root_.Facts) : Core.Facts :=
  ⟨h.1, trivial⟩
theorem Facts.Up (h : _root_.Facts) : Up.Facts := …  -- left out, as it's much like another proof
theorem Facts.Low (h : _root_.Facts) : Low.Facts :=
  ⟨h.2.2.2.2.2.2.2.2.2.2.2.2.2.2.1, h.2.2.2.2.2.2.2.2.2.2.2.2.2.2.2.1, h.2.2.2.2.2.2.2.2.2.2.2.2.2.2.2.2.1, h.2.2.2.2.2.2.2.2.2.2.2.2.2.2.2.2.2.1, h.2.2.2.2.2.2.2.2.2.2.2.2.2.2.2.2.2.2.1, h.2.2.2.2.2.2.2.2.2.2.2.2.2.2.2.2.2.2.2.1, h.2.2.2.2.2.2.2.2.2.2.2.2.2.2.2.2.2.2.2.2.1, h.2.2.2.2.2.2.2.2.2.2.2.2.2.2.2.2.2.2.2.2.2.1, h.2.2.2.2.2.2.2.2.2.2.2.2.2.2.2.2.2.2.2.2.2.2.1, h.2.2.2.2.2.2.2.2.2.2.2.2.2.2.2.2.2.2.2.2.2.2.2.1, … (the rest is mostly numbers)
theorem Facts.Main (h : _root_.Facts) : Main.Facts :=
  ⟨h.2.2.2.2.2.2.2.2.2.2.2.2.2.2.2.2.2.2.2.2.2.2.2.2.2.2.2.2.2.2.2.2.2.2.2.2.2.2.2.2.2.2.2.2.2.2.2.2.2.2.2.2.2.2.2.2.2.2.2.2.2.2.2.2.2.2.2.2.2.2.2.2.2.2.2.2.2.2.2.2.2.2.2.1, h.2.2.2.2.2.2.2.2.2.2.2.2.2.2.2.2.2.2.2.2.2.2.2.2.2.2.2.2.2.2.2.2.2.2.2.2.2.2.2.2.2.2.2.2.2.2.2.2.2.2.2.2.2.2.2.2.2.2.2.2.2.2.2.2.2.2.2.2.2.2.2.2.2.2.2.2.2.2.2.2.2.2.2.2.1, trivial⟩
section
theorem main : Facts → Claim (-2.04454) ∧ ¬Claim (2.08219) := fun h => by
  --> ⊢ Claim (-2.04454) ∧ ¬Claim 2.08219
  obtain ⟨n, ⟨p, q⟩, _⟩ := h.Main
  --> n : Numerics.ng = 2;  right✝ : True;  p : -2.04454 ≤ Numerics.lower 0 - Numerics.upper 1
  --> q : Numerics.upper 0 - Numerics.lower 1 ≤ 2.08219
  have c (k : ℕ) (hk : k < 2) : TN.OkCore k := ⟨h.Core, n ▸ hk⟩
  have l (k : ℕ) (hk : k < 2) := @TN.lower_ok k { c k hk with fLow := h.Low }
  --> l : ∀ k < 2, Numerics.lower k ≤ (molecule 19 10 (QM.nucleiOf 5 (Numerics.ZA k) (Numerics.XA k))).groundEnergy
  have u (k : ℕ) (hk : k < 2) := @TN.upper_ok k { c k hk with fUp := h.Up }
  --> u : ∀ k < 2, (molecule 19 10 (QM.nucleiOf 5 (Numerics.ZA k) (Numerics.XA k))).groundEnergy < Numerics.upper k
  have a : QM.nucleiOf 5 (Numerics.ZA 0) (Numerics.XA 0) = geometryA := rfl
  have b : QM.nucleiOf 5 (Numerics.ZA 1) (Numerics.XA 1) = geometryB := rfl
  have l0 := l 0 (by norm_num); have l1 := l 1 (by norm_num); have u0 := u 0 (by norm_num); have u1 := u 1 (by norm_num)
  --> l0 : Numerics.lower 0 ≤ (molecule 19 10 (QM.nucleiOf 5 (Numerics.ZA 0) (Numerics.XA 0))).groundEnergy
  --> l1 : Numerics.lower 1 ≤ (molecule 19 10 (QM.nucleiOf 5 (Numerics.ZA 1) (Numerics.XA 1))).groundEnergy
  --> u0 : (molecule 19 10 (QM.nucleiOf 5 (Numerics.ZA 0) (Numerics.XA 0))).groundEnergy < Numerics.upper 0
  --> u1 : (molecule 19 10 (QM.nucleiOf 5 (Numerics.ZA 1) (Numerics.XA 1))).groundEnergy < Numerics.upper 1
  rw [a] at l0 u0; rw [b] at l1 u1
  --> l0 : Numerics.lower 0 ≤ (molecule 19 10 geometryA).groundEnergy
  --> l1 : Numerics.lower 1 ≤ (molecule 19 10 geometryB).groundEnergy
  --> u0 : (molecule 19 10 geometryA).groundEnergy < Numerics.upper 0
  --> u1 : (molecule 19 10 geometryB).groundEnergy < Numerics.upper 1
  unfold Claim quantity
  --> ⊢ -2.04454 ≤ (molecule 19 10 geometryA).groundEnergy - (molecule 19 10 geometryB).groundEnergy ∧ ¬2.08219 ≤ (molecule 19 10 geometryA).groundEnergy - (molecule 19 10 geometryB).groundEnergy
  exact ⟨by linarith only [p, l0, u1], not_le.2 (by linarith only [q, l1, u0])⟩
end
```
